# Pressure of repelling electrons on the cubic lattice at positive temperature: bounds proved in Lean

## Problem

Fermions with spin s = ↑ or ↓ on an L by L by L torus have the Hamiltonian

H = −Σ over neighbouring pairs {x, y} and s of [ c†(x,s) c(y,s) + c†(y,s) c(x,s) ] + (9/5) Σ over x of n(x,↑) n(x,↓),

where n = c† c. At temperature 1 and chemical potential 0, the partition function is Z(L) = trace of exp(−H), over all particle numbers. The number is the pressure: the limit of log Z(L) / L³, with the natural logarithm.

## Result

The exact value is between 2.11333214894 and 2.11333259964. The gap is 2.1e-7 of its size. This result is probabilistic: some of the numerical facts use random numbers, and the proof shows that the chance of a false bound passing is at most 10⁻⁹.

## The claim in Lean 4

```lean
import Mathlib

namespace Problem

noncomputable section

open Matrix

abbrev Site (L : ℕ) := Fin 3 → ZMod L

/-- A site and a spin. -/
abbrev Mode (L : ℕ) := Site L × Fin 2

/-- The basis states are the sets of occupied modes. -/
abbrev Operator (L : ℕ) := Matrix (Finset (Mode L)) (Finset (Mode L)) ℝ

variable (L : ℕ) [NeZero L]

/-- A numbering of the modes, which fixes the fermionic signs. -/
def rank (a : Mode L) : ℕ := a.2.val + 2 * ((a.1 0).val + L * ((a.1 1).val + L * (a.1 2).val))

/-- The annihilation operator of mode `a`. Its transpose is the creation operator. -/
def c (a : Mode L) : Operator L := Matrix.of fun S T =>
  if a ∉ S ∧ T = insert a S then (-1) ^ (S.filter fun b => rank L b < rank L a).card else 0

def occupation (a : Mode L) : Operator L := (c L a)ᵀ * c L a

def hop (a b : Mode L) : Operator L := (c L a)ᵀ * c L b + (c L b)ᵀ * c L a

def hamiltonian : Operator L :=
  ∑ x : Site L, ((9 / 5 : ℝ) • (occupation L (x, 0) * occupation L (x, 1))
    - ∑ i : Fin 3, ∑ s : Fin 2, hop L (x, s) (x + Pi.single i 1, s))

def partition : ℝ := (NormedSpace.exp (-hamiltonian L)).trace

end

end Problem

noncomputable def value : ℝ :=
  Filter.limsup (fun n : ℕ => Real.log (Problem.partition (n + 1)) / ((n : ℝ) + 1) ^ 3) Filter.atTop

def Lower (b : ℝ) : Prop := b ≤ value

def Upper (b : ℝ) : Prop := value ≤ b
```

## Numerical facts for the lower bound

The proof assumes some finite numerical facts, as the proposition `Facts`, with their definitions in the namespace `Numerics`. They were checked in ball arithmetic by a generated program, which isn't shown.

Some assertions are random. `Passes d` says that those hold for a draw `d` of independent uniform numbers, whose law is `Chance.law`. Of them, `Facts` says only that they hold with probability above 10⁻⁹.

## Proof for the lower bound

Comments that start with `-->` or `/->` are Lean's own output: what is new in the first goal and its hypotheses before the next tactic, apart from very long entries. In them, … is a subterm that hasn't changed since that goal or hypothesis was last shown.

```lean
section -- H.Lin

noncomputable section
namespace Hub
open Finset Matrix
open scoped BigOperators ComplexConjugate
set_option autoImplicit false
set_option maxHeartbeats 400000
variable {n α R Λ T : Type*} [Fintype n] [DecidableEq n] [Fintype α] [DecidableEq α] [CommRing R]
  [Fintype Λ] [DecidableEq Λ] [Fintype T] [DecidableEq T]

def pmin (X : Matrix n n R) (S : Finset n) : R := det (X.submatrix (↑) (↑) : Matrix S S R)

lemma det_inj (X : Matrix n n R) {f : α → n} (hf : f.Injective) {S : Finset n}
    (h : ∀ i, i ∈ S ↔ ∃ a, f a = i) : det (X.submatrix f f) = pmin X S :=
  det_submatrix_equiv_self (Equiv.ofBijective (fun a => (⟨f a, (h _).2 ⟨a, rfl⟩⟩ : S))
    ⟨fun a b e => hf (congrArg Subtype.val e), fun i => ((h i).1 i.2).imp fun _ e => Subtype.ext e⟩)
    (X.submatrix (↑) (↑))

lemma det_noninj {β γ : Type*} (X : Matrix β γ R) {f : α → β} (g : α → γ) (hf : ¬ f.Injective) :
    det (X.submatrix f g) = 0 := by
  obtain ⟨a, b, e, h⟩ := Function.not_injective_iff.1 hf
  --> a b : α;  e : f a = f b;  h : a ≠ b
  exact det_zero_of_row_eq h (by ext; /-> ⊢ X.submatrix f g a x✝ = X.submatrix f g b x✝ -/ simp [e])

lemma pmin_eq (X : Matrix n n R) (S : Finset n) :
    pmin X S = det (of fun i j => if i ∈ S then X i j else (1 : Matrix n n R) i j) := by
  rw [pmin, ← det_piecewise_one_eq_submatrix_det]
  --> ⊢ (of (S.piecewise X.row (row 1))).det = (of fun i j => if i ∈ S then X i j else 1 i j).det
  congr 1; ext i j; /-> i j : n  ⊢ of (S.piecewise X.row (row 1)) i j = of (fun i j => if i ∈ S then X i j else 1 i j) i j -/ by_cases h : i ∈ S <;> simp [h]

lemma det_rows_add (p : n → R) (X Y : Matrix n n R) : det (Y + diagonal p * X) =
    ∑ S : Finset n, (∏ i ∈ S, p i) * det (of fun i j => if i ∈ S then X i j else Y i j) := by
  rw [add_comm]
  --> ⊢ (diagonal p * X + Y).det = ∑ S, (∏ i ∈ S, p i) * (of fun i j => if i ∈ S then X i j else Y i j).det
  refine (detRowAlternating.map_add_univ _ _).trans (sum_congr rfl fun S _ => ?_)
  --> S : Finset n;  x✝ : S ∈ univ  ⊢ detRowAlternating (S.piecewise (diagonal p * X) Y) = …
  rw [← Fintype.prod_ite_mem S, ← det_mul_column]
  --> ⊢ … = (of fun i j => (if i ∈ S then p i else 1) * of (fun i j => if i ∈ S then X i j else Y i j) i j).det
  congr 1; ext i j; /-> i j : n  ⊢ S.piecewise (diagonal p * X) Y i j = of (fun i j => …) i j -/ by_cases h : i ∈ S <;> simp [h, Finset.piecewise]

lemma det_one_add_diag (p : n → R) (X : Matrix n n R) :
    det (1 + diagonal p * X) = ∑ S : Finset n, (∏ i ∈ S, p i) * pmin X S := by
  simp only [det_rows_add, pmin_eq]

lemma det_fiber (X : Matrix n n R) (b : n → Λ) (h : ∀ i j, b i ≠ b j → X i j = 0)
    {β : Λ → Type*} [∀ x, Fintype (β x)] [∀ x, DecidableEq (β x)] (f : ∀ x, β x → n)
    (hf : ∀ x, (f x).Injective) (hr : ∀ x i, b i = x ↔ ∃ a, f x a = i) :
    det X = ∏ x, det (X.submatrix (f x) (f x)) := by
  let _ : LinearOrder Λ := LinearOrder.lift' _ (Fintype.equivFin Λ).injective
  rw [BlockTriangular.det_fintype (b := b) fun i j e => h i j e.ne']
  --> ⊢ ∏ k, (X.toSquareBlock b k).det = ∏ x, (X.submatrix (f x) (f x)).det
  refine prod_congr rfl fun x _ => ?_
  --> x : Λ;  x✝ : x ∈ univ  ⊢ (X.toSquareBlock b x).det = (X.submatrix (f x) (f x)).det
  rw [det_inj X (hf x) (S := {i | b i = x}) (by simp [hr])]
  --> ⊢ (X.toSquareBlock b x).det = pmin X {i | b i = x}
  exact det_inj X Subtype.val_injective (by simp)

lemma sum_tuples (k : ℕ) (F : (Fin k → n) → R) (G : Finset n → R)
    (h0 : ∀ f, ¬ f.Injective → F f = 0) (h1 : ∀ f, f.Injective → F f = G (univ.image f)) :
    ∑ f, F f = k.factorial * ∑ S ∈ powersetCard k univ, G S := by
  rw [← sum_filter_of_ne (p := fun f : Fin k → n => f.Injective) (fun f _ => not_imp_comm.1 (h0 f)),
    ← sum_fiberwise_of_maps_to (g := fun f => univ.image f) (t := powersetCard k univ)
      (fun f hf => by simp [card_image_of_injective _ (mem_filter.1 hf).2]), Finset.mul_sum]
  --> ⊢ ∑ j ∈ powersetCard k univ, ∑ i ∈ {x | Function.Injective x} with image i univ = j, F i = ∑ i ∈ powersetCard k univ, ↑k.factorial * G i
  refine sum_congr rfl fun S hS => ?_
  --> S : Finset n;  hS : S ∈ powersetCard k univ
  --> ⊢ ∑ i ∈ {x | Function.Injective x} with image i univ = S, F i = ↑k.factorial * G S
  have hk := (mem_powersetCard.1 hS).2
  --> hk : #S = k
  rw [sum_congr rfl (g := fun _ => G S) (by aesop), sum_const, nsmul_eq_mul]
  --> ⊢ ↑(#({i ∈ {x | Function.Injective x} | image i univ = S})) * G S = ↑k.factorial * G S
  congr 2
  --> ⊢ #({i ∈ {x | Function.Injective x} | image i univ = S}) = k.factorial
  have : #(univ : Finset (Fin k ↪ S)) = k.factorial := by simp [hk, Nat.descFactorial_self]
  rw [← this]; symm
  --> ⊢ #univ = #({i ∈ {x | Function.Injective x} | image i univ = S})
  refine card_bij (fun e _ i => (e i).1) (fun e _ => ?_) (fun a _ b _ e => ?_) fun f hf => ?_
  --> e : Fin k ↪ ↥S;  x✝ : e ∈ univ
  --> ⊢ (fun i => ↑(e i)) ∈ {i ∈ {x | Function.Injective x} | image i univ = S}
  · have hi : Function.Injective fun i => (e i).1 := Subtype.val_injective.comp e.injective
    simp only [mem_filter, mem_univ, true_and, hi]
    --> ⊢ image (fun i => ↑(e i)) univ = S
    exact eq_of_subset_of_card_le (by simp [image_subset_iff]) (by simp [card_image_of_injective _ hi, hk])
  --> a : Fin k ↪ ↥S;  x✝¹ : a ∈ univ;  b : Fin k ↪ ↥S;  x✝ : b ∈ univ
  --> e : (fun i => ↑(a i)) = fun i => ↑(b i)  ⊢ a = b
  · ext i; /-> i : Fin k  ⊢ ↑(a i) = ↑(b i) -/ exact congrFun e i
  --> f : Fin k → n;  hf : f ∈ {i ∈ {x | Function.Injective x} | image i univ = S}
  --> ⊢ ∃ a, ∃ (_ : a ∈ univ), (fun i => ↑(a i)) = f
  · simp only [mem_filter, mem_univ, true_and] at hf
    --> hf : Function.Injective f ∧ image f univ = S
    exact ⟨⟨fun i => ⟨f i, by simp [← hf.2]⟩, fun a b e => hf.1 (congrArg Subtype.val e)⟩, mem_univ _, rfl⟩

lemma sum_by_card {A : Type*} [AddCommMonoid A] (G : Finset n → A) {N : ℕ} (h : Fintype.card n < N) :
    ∑ S, G S = ∑ k ∈ range N, ∑ S ∈ powersetCard k univ, G S := by
  rw [← sum_fiberwise_of_maps_to (g := Finset.card) (t := range N)
    fun S _ => mem_range.2 ((card_le_univ S).trans_lt h)]
  --> ⊢ ∑ j ∈ range N, ∑ i with #i = j, G i = ∑ k ∈ range N, ∑ S ∈ powersetCard k univ, G S
  simp

def slices : Finset (Λ × T) ≃ (Λ → Finset T) where
  toFun A x := {t | (x, t) ∈ A}
  invFun A := {i | i.2 ∈ A i.1}
  left_inv A := by simp
  right_inv A := by simp

@[simp] lemma mem_slices (A : Finset (Λ × T)) (x t) : t ∈ slices A x ↔ (x, t) ∈ A := by simp [slices]

lemma prod_slices {R : Type*} [CommMonoid R] (A : Finset (Λ × T)) (f : Λ × T → R) :
    ∏ i ∈ A, f i = ∏ x, ∏ t ∈ slices A x, f (x, t) := prod_finset_product _ _ _ (by simp)

lemma pow_slices (A : Finset (Λ × T)) (u : R) : u ^ #A = ∏ x, u ^ #(slices A x) := by
  simpa using prod_slices A fun _ => u

def siteD (g : Λ → Matrix T T R) : Matrix (Λ × T) (Λ × T) R :=
  of fun i j => if i.1 = j.1 then g i.1 i.2 j.2 else 0

lemma det_siteD (g : Λ → Matrix T T R) : det (siteD g) = ∏ x, det (g x) := by
  rw [det_fiber (siteD g) Prod.fst (fun i j h => if_neg h) Prod.mk Prod.mk_right_injective (by aesop)]
  --> ⊢ ∏ x, ((siteD g).submatrix (Prod.mk x) (Prod.mk x)).det = ∏ x, (g x).det
  congr! with x; ext; /-> x : Λ;  a✝ : x ∈ univ;  i✝ j✝ : T  ⊢ (siteD g).submatrix (Prod.mk x) (Prod.mk x) i✝ j✝ = g x i✝ j✝ -/ simp [siteD]

lemma pmin_siteD (g : Λ → Matrix T T R) (A) : pmin (siteD g) A = ∏ x, pmin (g x) (slices A x) := by
  simp only [pmin_eq, ← det_siteD]
  --> ⊢ (of fun i j => if i ∈ A then siteD g i j else 1 i j).det = (siteD fun x => of fun i j => if i ∈ slices A x then g x i j else 1 i j).det
  congr 1; ext ⟨x, t⟩ ⟨y, s⟩; /-> x : Λ;  t : T;  y : Λ;  s : T  ⊢ of (fun i j => …) (x, t) (y, s) = siteD (fun x => …) (x, t) (y, s) -/ by_cases h : x = y <;> simp [siteD, one_apply, h]

def Xi (X Y : Matrix n n R) (u : R) : R := ∑ A : Finset n, u ^ #A * (pmin X A * pmin Y A)

lemma Xi_siteD (X Y : Matrix T T R) (u : R) :
    Xi (siteD fun _ : Λ => X) (siteD fun _ => Y) u = Xi X Y u ^ Fintype.card Λ := by
  rw [← card_univ, ← prod_const, Xi, Xi, Fintype.prod_sum, ← slices.sum_comp]
  --> ⊢ ∑ A, u ^ #A * (pmin (siteD fun x => X) A * pmin (siteD fun x => Y) A) = ∑ i, ∏ i_1, u ^ #(slices i i_1) * (pmin X (slices i i_1) * pmin Y (slices i i_1))
  simp only [pmin_siteD, pow_slices, prod_mul_distrib]

lemma map_pmin {R' : Type*} [CommRing R'] (f : R →+* R') (X : Matrix n n R) (A) :
    f (pmin X A) = pmin (X.map f) A := f.map_det _

lemma map_Xi {R' : Type*} [CommRing R'] (f : R →+* R') (X Y : Matrix n n R) (u : R) :
    f (Xi X Y u) = Xi (X.map f) (Y.map f) (f u) := by simp [Xi, map_pmin]

def pmv (v : R) (b : Bool) : R := if b then v else -v

lemma Xi_HS (X Y : Matrix n n R) (v : R) :
    ∑ ξ : n → Bool, det (1 + diagonal (fun i => pmv v (ξ i)) * X) *
      det (1 + diagonal (fun i => -pmv v (ξ i)) * Y) = 2 ^ Fintype.card n * Xi X Y (-v ^ 2) := by
  have key (A B : Finset n) : ∑ ξ : n → Bool, (∏ i ∈ A, pmv v (ξ i)) * ∏ i ∈ B, -pmv v (ξ i) =
      if A = B then 2 ^ Fintype.card n * (-v ^ 2) ^ #A else 0 := by
    simp only [← Fintype.prod_ite_mem A, ← Fintype.prod_ite_mem B, ← prod_mul_distrib]
    --> ⊢ (∑ x, ∏ x_1, (if x_1 ∈ A then pmv v (x x_1) else 1) * if x_1 ∈ B then -pmv v (x x_1) else 1) = …
    rw [← Fintype.prod_sum fun i b => (if i ∈ A then pmv v b else 1) * if i ∈ B then -pmv v b else 1]
    --> ⊢ (∏ i, ∑ j, (if i ∈ A then pmv v j else 1) * if i ∈ B then -pmv v j else 1) = …
    split_ifs with h
    --> h : A = B  ⊢ … = 2 ^ Fintype.card n * (-v ^ 2) ^ #A
    · subst h
      --> ⊢ (∏ i, ∑ j, (if i ∈ A then pmv v j else 1) * if i ∈ A then -pmv v j else 1) = 2 ^ Fintype.card n * (-v ^ 2) ^ #A
      rw [← card_univ, ← prod_const, ← prod_const, ← Fintype.prod_ite_mem A, ← prod_mul_distrib]
      --> ⊢ … = ∏ x, 2 * if x ∈ A then -v ^ 2 else 1
      refine prod_congr rfl fun i _ => ?_
      --> i : n;  x✝ : i ∈ univ
      --> ⊢ (∑ j, (if i ∈ A then pmv v j else 1) * if i ∈ A then -pmv v j else 1) = 2 * if i ∈ A then -v ^ 2 else 1
      split_ifs <;> simp [pmv]; /-> h✝ : i ∈ A  ⊢ -(v * v) + -(v * v) = -(2 * v ^ 2) -/ ring
    --> h : ¬A = B  ⊢ (∏ i, ∑ j, (if i ∈ A then pmv v j else 1) * if i ∈ B then -pmv v j else 1) = 0
    · obtain ⟨i, hi⟩ := not_forall.1 (mt Finset.ext h)
      --> i : n;  hi : ¬(i ∈ A ↔ i ∈ B)
      refine prod_eq_zero (mem_univ i) ?_
      --> ⊢ (∑ j, (if i ∈ A then pmv v j else 1) * if i ∈ B then -pmv v j else 1) = 0
      split_ifs <;> simp_all [pmv]
  simp only [det_one_add_diag, sum_mul_sum]
  --> ⊢ ∑ x, ∑ i, ∑ j, (∏ i ∈ i, pmv v (x i)) * pmin X i * ((∏ i ∈ j, -pmv v (x i)) * pmin Y j) = …
  rw [sum_comm, Xi, Finset.mul_sum]
  --> ⊢ ∑ y, ∑ x, ∑ j, (∏ i ∈ y, pmv v (x i)) * pmin X y * … = ∑ i, 2 ^ Fintype.card n * ((-v ^ 2) ^ #i * (pmin X i * pmin Y i))
  refine sum_congr rfl fun A _ => ?_
  --> A : Finset n;  x✝ : A ∈ univ
  --> ⊢ ∑ x, ∑ j, (∏ i ∈ A, pmv v (x i)) * pmin X A * … = 2 ^ Fintype.card n * ((-v ^ 2) ^ #A * (pmin X A * pmin Y A))
  rw [sum_comm]
  --> ⊢ ∑ y, ∑ x, (∏ i ∈ A, pmv v (x i)) * pmin X A * ((∏ i ∈ y, -pmv v (x i)) * pmin Y y) = …
  simp only [mul_mul_mul_comm _ (pmin X A), ← Finset.sum_mul, key]
  --> ⊢ ∑ x, (if A = x then 2 ^ Fintype.card n * (-v ^ 2) ^ #A else 0) * (pmin X A * pmin Y x) = …
  simp [mul_assoc]

lemma Xi_boost (G H : Matrix n n ℂ) (v a : ℂ) (h : H * (1 - (v ^ 2 * a) • G) = G - a • 1)
    (hd : det (1 - (v ^ 2 * a) • G) ≠ 0) (h0 : Xi G G (-v ^ 2) = 0) : Xi H H (-v ^ 2) = 0 := by
  have key (p : n → ℂ) (hp : ∀ i, p i ^ 2 = v ^ 2) : det (1 + diagonal p * H) * det (1 - (v ^ 2 * a) • G) =
      (∏ i, (1 - p i * a)) * det (1 + diagonal p * G) := by
    rw [← det_diagonal, ← det_mul, ← det_mul, add_mul, mul_assoc, h, one_mul]
    --> ⊢ (1 - (v ^ 2 * a) • G + diagonal p * (G - a • 1)).det = ((diagonal fun i => 1 - p i * a) * (1 + diagonal p * G)).det
    congr 1; ext i j
    --> i j : n
    --> ⊢ (1 - (v ^ 2 * a) • G + diagonal p * (G - a • 1)) i j = ((diagonal fun i => 1 - p i * a) * (1 + diagonal p * G)) i j
    simp only [Matrix.add_apply, diagonal_mul, Matrix.sub_apply, Matrix.smul_apply, smul_eq_mul, ← hp i]; /-> ⊢ 1 i j - p i ^ 2 * a * G i j + p i * (G i j - a * 1 i j) = (1 - p i * a) * (1 i j + p i * G i j) -/ ring
  have hs (b) : pmv v b ^ 2 = v ^ 2 := by cases b <;> simp [pmv]
  suffices 2 ^ Fintype.card n * Xi H H (-v ^ 2) * (det (1 - (v ^ 2 * a) • G) * det (1 - (v ^ 2 * a) • G)) =
      (∏ _i : n, (1 - v ^ 2 * a ^ 2)) * (2 ^ Fintype.card n * Xi G G (-v ^ 2)) by simpa [h0, hd]
  rw [← Xi_HS, ← Xi_HS, Finset.sum_mul, Finset.mul_sum]
  --> ⊢ ∑ i, (1 + (diagonal fun i_1 => pmv v (i i_1)) * H).det * (1 + (diagonal fun i_1 => -pmv v (i i_1)) * H).det * … = ∑ i, (∏ _i, (1 - v ^ 2 * a ^ 2)) * ((1 + (diagonal fun i_1 => pmv v (i i_1)) * G).det * (1 + (diagonal fun i_1 => -pmv v (i i_1)) * G).det)
  refine sum_congr rfl fun ξ _ => ?_
  --> ξ : n → Bool;  x✝ : ξ ∈ univ
  --> ⊢ (1 + (diagonal fun i => pmv v (ξ i)) * H).det * (1 + (diagonal fun i => -pmv v (ξ i)) * H).det * … = (∏ _i, (1 - v ^ 2 * a ^ 2)) * ((1 + (diagonal fun i => pmv v (ξ i)) * G).det * (1 + (diagonal fun i => -pmv v (ξ i)) * G).det)
  rw [mul_mul_mul_comm, key _ (by simp [hs]), key _ (by simp [hs]), mul_mul_mul_comm, ← prod_mul_distrib]
  --> ⊢ (∏ x, (1 - pmv v (ξ x) * a) * (1 - -pmv v (ξ x) * a)) * … = (∏ _i, (1 - v ^ 2 * a ^ 2)) * ((1 + (diagonal fun i => pmv v (ξ i)) * G).det * (1 + (diagonal fun i => -pmv v (ξ i)) * G).det)
  congr! 2 with i; rw [← hs (ξ i)]; /-> i : n;  a✝ : i ∈ univ  ⊢ (1 - pmv v (ξ i) * a) * (1 - -pmv v (ξ i) * a) = 1 - pmv v (ξ i) ^ 2 * a ^ 2 -/ ring

lemma amgm {ι : Type*} (s : Finset ι) (f : ι → ℝ) (h : ∀ i ∈ s, 0 ≤ f i) {m : ℝ}
    (hm : ∑ i ∈ s, f i ≤ #s * m) : ∏ i ∈ s, f i ≤ m ^ #s := by
  rcases s.eq_empty_or_nonempty with rfl | hs
  --> h : ∀ i ∈ ∅, 0 ≤ f i;  hm : ∑ i ∈ ∅, f i ≤ ↑(#∅) * m  ⊢ ∏ i ∈ ∅, f i ≤ m ^ #∅
  · simp
  --> hs : s.Nonempty
  have hc : (0 : ℝ) < #s := by simpa
  have := Real.geom_mean_le_arith_mean_weighted s (fun _ => (#s : ℝ)⁻¹) f (by simp) (by simp [hc.ne']) h
  --> this : ∏ i ∈ s, f i ^ (↑(#s))⁻¹ ≤ ∑ i ∈ s, (↑(#s))⁻¹ * f i
  rw [Real.finset_prod_rpow _ _ h, ← Finset.mul_sum] at this
  --> this : (∏ i ∈ s, f i) ^ (↑(#s))⁻¹ ≤ (↑(#s))⁻¹ * ∑ i ∈ s, f i
  rw [← Real.rpow_inv_natCast_pow (prod_nonneg h) hs.card_ne_zero]
  --> ⊢ ((∏ i ∈ s, f i) ^ (↑(#s))⁻¹) ^ #s ≤ m ^ #s
  exact pow_le_pow_left₀ (Real.rpow_nonneg (prod_nonneg h) _) (this.trans ((inv_mul_le_iff₀ hc).2 hm)) _

end Hub
end
end

section -- H.Bord

noncomputable section
namespace Hub
open Finset Matrix
open scoped BigOperators ComplexConjugate
set_option autoImplicit false
set_option maxHeartbeats 400000
variable {n α β Λ T Ω : Type} [Fintype n] [DecidableEq n] [Fintype α] [DecidableEq α] [Fintype β] [DecidableEq β]
  [Fintype Λ] [DecidableEq Λ] [Fintype T] [DecidableEq T] [Fintype Ω] [DecidableEq Ω]

def bmat (X : Matrix n n ℂ) (a b : α → n → ℂ) : Matrix (n ⊕ α) (n ⊕ α) ℂ :=
  fromBlocks X (of fun i e => a e i) (of fun e i => -b e i) 0
def bd (X : Matrix n n ℂ) (a b : α → n → ℂ) : ℂ := det (bmat X a b)

lemma bmat_comp (X : Matrix n n ℂ) (a b : α → n → ℂ) (f g : β → α) :
    bmat X (a ∘ f) (b ∘ g) = (bmat X a b).submatrix (Sum.map id g) (Sum.map id f) := by ext (i | i) (j | j) <;> rfl

lemma bd_equiv (X : Matrix n n ℂ) (a b : α → n → ℂ) (f : β ≃ α) : bd X (a ∘ f) (b ∘ f) = bd X a b := by
  rw [bd, bmat_comp]; /-> ⊢ ((bmat X a b).submatrix (Sum.map id ⇑f) (Sum.map id ⇑f)).det = bd X a b -/ exact det_submatrix_equiv_self ((Equiv.refl n).sumCongr f) _

lemma bd_star (X : Matrix n n ℂ) (a b : α → n → ℂ) : conj (bd X a (star b)) = bd Xᴴ b (star a) := by
  let G : Matrix (n ⊕ α) (n ⊕ α) ℂ := diagonal (Sum.elim 1 (-1))
  refine mul_left_cancel₀ (a := det G) (by simp [G]) ?_
  --> ⊢ G.det * (starRingEnd ℂ) (bd X a (star b)) = G.det * bd Xᴴ b (star a)
  rw [mul_comm, bd, bd, starRingEnd_apply, ← det_conjTranspose, ← det_mul, ← det_mul]
  --> ⊢ ((bmat X a (star b))ᴴ * G).det = (G * bmat Xᴴ b (star a)).det
  congr 1; /-> ⊢ (bmat X a (star b))ᴴ * G = G * bmat Xᴴ b (star a) -/ ext (i | i) (j | j) <;> simp [G, bmat]

lemma bd_sets (X : Matrix n n ℂ) (z : α → ℂ) (a b : α → n → ℂ) : ∃ F : Finset α → ℂ,
    det (X + of fun i j => ∑ e, z e * (a e i * b e j)) = ∑ S, F S ∧
    ∀ (β : Type) [Fintype β] [DecidableEq β] (f : β → α),
      (∏ i, z (f i)) * bd X (a ∘ f) (b ∘ f) = if f.Injective then F (univ.image f) else 0 := by
  refine ⟨fun S => (∏ i ∈ S, z i) * pmin (bmat X a b) (univ.disjSum S), ?_, fun β _ _ f => ?_⟩
  --> ⊢ … = ∑ S, (fun S => (∏ i ∈ S, z i) * pmin (bmat X a b) (univ.disjSum S)) S
  · trans det (fromBlocks X (of fun i e => a e i) (of fun e i => z e * -b e i) 1)
    --> ⊢ … = (fromBlocks X (of fun i e => a e i) (of fun e i => z e * -b e i) 1).det
    · rw [det_fromBlocks_one₂₂]; congr 1; ext; /-> i✝ j✝ : n  ⊢ … i✝ j✝ = (X - (of fun i e => a e i) * of fun e i => z e * -b e i) i✝ j✝ -/ simp [Matrix.mul_apply, mul_left_comm]
    --> ⊢ (fromBlocks X (of fun i e => a e i) (of fun e i => z e * -b e i) 1).det = …
    trans det (fromBlocks X (of fun i e => a e i) 0 1 + diagonal (Sum.elim 0 z) * bmat X a b)
    --> ⊢ … = (fromBlocks X (of fun i e => a e i) 0 1 + diagonal (0 ⊕ᵥ z) * bmat X a b).det
    · congr 1; /-> ⊢ fromBlocks X (of fun i e => a e i) (of fun e i => z e * -b e i) 1 = … + diagonal (0 ⊕ᵥ z) * bmat X a b -/ ext (i | i) (j | j) <;> simp [bmat]
    --> ⊢ (fromBlocks X (of fun i e => a e i) 0 1 + diagonal (0 ⊕ᵥ z) * bmat X a b).det = …
    rw [det_rows_add]; symm
    --> ⊢ … = ∑ S, (∏ i ∈ S, (0 ⊕ᵥ z) i) * (of fun i j => if i ∈ S then bmat X a b i j else fromBlocks X (of fun i e => a e i) 0 1 i j).det
    refine Fintype.sum_of_injective (disjSum ∅) (fun _ _ => by simp) _ _ (fun S h => ?_) fun S => ?_
    --> S : Finset (n ⊕ α);  h : S ∉ Set.range ∅.disjSum
    --> ⊢ (∏ i ∈ S, (0 ⊕ᵥ z) i) * (of fun i j => if i ∈ S then bmat X a b i j else fromBlocks X (of fun i e => a e i) 0 1 i j).det = 0
    · obtain ⟨i, hi⟩ : S.toLeft.Nonempty := nonempty_iff_ne_empty.2 fun e => h ⟨_, e ▸ toLeft_disjSum_toRight⟩
      rw [prod_eq_zero (mem_toLeft.1 hi) rfl, zero_mul]
    --> S : Finset α
    --> ⊢ … = (∏ i ∈ ∅.disjSum S, (0 ⊕ᵥ z) i) * (of fun i j => if i ∈ ∅.disjSum S then bmat X a b i j else …).det
    rw [pmin_eq]; refine congrArg₂ (· * det ·) (by simp) ?_
    --> ⊢ (of fun i j => if i ∈ univ.disjSum S then bmat X a b i j else 1 i j) = of …
    ext (i | i) (j | j) <;> simp [bmat, one_apply]
  --> β : Type;  x✝¹ : Fintype β;  x✝ : DecidableEq β;  f : β → α
  --> ⊢ … = if Function.Injective f then (fun S => (∏ i ∈ S, z i) * pmin (bmat X a b) (univ.disjSum S)) (image f univ) else 0
  rw [bd, bmat_comp]
  --> ⊢ (∏ i, z (f i)) * ((bmat X a b).submatrix (Sum.map id f) (Sum.map id f)).det = …
  split_ifs with h
  --> h : Function.Injective f
  --> ⊢ (∏ i, z (f i)) * ((bmat X a b).submatrix (Sum.map id f) (Sum.map id f)).det = (fun S => (∏ i ∈ S, z i) * pmin (bmat X a b) (univ.disjSum S)) (image f univ)
  · exact congrArg₂ _ (prod_image h.injOn).symm (det_inj _ (by simp [h, Function.injective_id]) (by simp))
  --> h : ¬Function.Injective f
  --> ⊢ (∏ i, z (f i)) * ((bmat X a b).submatrix (Sum.map id f) (Sum.map id f)).det = 0
  · rw [det_noninj _ _ (by simp [h]), mul_zero]

lemma bd_expand (X : Matrix n n ℂ) (z : α → ℂ) (a b : α → n → ℂ) {N} (h : Fintype.card α < N) :
    det (X + of fun i j => ∑ e, z e * (a e i * b e j)) =
    ∑ k ∈ range N, (k.factorial : ℂ)⁻¹ * ∑ f : Fin k → α, (∏ i, z (f i)) * bd X (a ∘ f) (b ∘ f) := by
  obtain ⟨F, h1, h2⟩ := bd_sets X z a b
  --> F : Finset α → ℂ;  h1 : (X + of fun i j => ∑ e, z e * (a e i * b e j)).det = ∑ S, F S
  --> h2 : ∀ (β : Type) [inst : Fintype β] [inst_1 : DecidableEq β] (f : β → α), (∏ i, z (f i)) * bd X (a ∘ f) (b ∘ f) = if Function.Injective f then F (image f univ) else 0
  rw [h1, sum_by_card _ h]; congr! 1 with k
  --> k : ℕ;  a✝ : k ∈ range N
  --> ⊢ ∑ S ∈ powersetCard k univ, F S = (↑k.factorial)⁻¹ * ∑ f, (∏ i, z (f i)) * bd X (a ∘ f) (b ∘ f)
  rw [sum_tuples k _ F (by simp +contextual [h2]) (by simp +contextual [h2])]; /-> ⊢ ∑ S ∈ powersetCard k univ, F S = (↑k.factorial)⁻¹ * (↑k.factorial * ∑ S ∈ powersetCard k univ, F S) -/ simp [k.factorial_ne_zero]

def loc (s : α → Λ) (a : α → T → ℂ) (e : α) (i : Λ × T) : ℂ := if s e = i.1 then a e i.2 else 0

lemma bd_unbal (X : Λ → Matrix T T ℂ) (s t : α → Λ) (a b) (x) (h : #{i | s i = x} ≠ #{i | t i = x}) :
    bd (siteD X) (loc s a) (loc t b) = 0 := by
  let G (s : α → Λ) : Matrix _ _ ℂ := diagonal fun i : Λ × T ⊕ α => if Sum.elim Prod.fst s i = x then 2 else 1
  have : G t * bmat (siteD X) (loc s a) (loc t b) = bmat (siteD X) (loc s a) (loc t b) * G s := by
    ext (i | i) (j | j) <;> simp [G, bmat, siteD, loc] <;> grind
  apply congrArg det at this
  --> this : (G t * bmat (siteD X) (loc s a) (loc t b)).det = (bmat (siteD X) (loc s a) (loc t b) * G s).det
  rw [det_mul, det_mul, mul_comm, mul_eq_mul_left_iff] at this
  --> this : (G t).det = (G s).det ∨ (bmat (siteD X) (loc s a) (loc t b)).det = 0
  refine this.resolve_left fun e => h ?_
  --> e : (G t).det = (G s).det  ⊢ #{i | s i = x} = #{i | t i = x}
  simp only [G, det_diagonal, prod_ite, prod_const, one_pow, mul_one] at e
  --> e : 2 ^ #{x_1 | (Prod.fst ⊕ᵥ t) x_1 = x} = 2 ^ #{x_1 | (Prod.fst ⊕ᵥ s) x_1 = x}
  norm_cast at e
  replace e := Nat.pow_right_injective le_rfl e
  --> e : #{x_1 | (Prod.fst ⊕ᵥ t) x_1 = x} = #{x_1 | (Prod.fst ⊕ᵥ s) x_1 = x}
  simp only [card_filter, Fintype.sum_sum_type] at e ⊢
  --> e : ((∑ a₁, if (Prod.fst ⊕ᵥ t) (Sum.inl a₁) = x then 1 else 0) + ∑ a₂, if (Prod.fst ⊕ᵥ t) (Sum.inr a₂) = x then 1 else 0) = (∑ a₁, if (Prod.fst ⊕ᵥ s) (Sum.inl a₁) = x then 1 else 0) + ∑ a₂, if (Prod.fst ⊕ᵥ s) (Sum.inr a₂) = x then 1 else 0
  --> ⊢ (∑ i, if s i = x then 1 else 0) = ∑ i, if t i = x then 1 else 0
  exact Nat.add_left_cancel e.symm

lemma bd_factor (X : Λ → Matrix T T ℂ) (s t : α → Λ) (a b) (π : Equiv.Perm α) (hπ : ∀ i, s (π i) = t i) {k : Λ → ℕ}
    (f : ∀ x, Fin (k x) → α) (f1 : ∀ x, (f x).Injective) (f2 : ∀ x i, t i = x ↔ ∃ j, f x j = i) :
    bd (siteD X) (loc s a) (loc t b) = π.sign * ∏ x, bd (X x) (a ∘ π ∘ f x) (b ∘ f x) := by
  have := det_permute' (.sumCongr 1 π) (bmat (siteD X) (loc s a) (loc t b))
  --> this : ((bmat (siteD X) (loc s a) (loc t b)).submatrix id ⇑(Equiv.Perm.sumCongr 1 π)).det = ↑↑(Equiv.Perm.sign (Equiv.Perm.sumCongr 1 π)) * (bmat (siteD X) (loc s a) (loc t b)).det
  rw [det_fiber _ (Sum.elim Prod.fst t) (by rintro (i | i) (j | j) <;> simp [bmat, siteD, loc, hπ] <;> grind)
    (fun x => Sum.map (Prod.mk x) (f x)) (by simp [f1, Prod.mk_right_injective]) (by
      --> ⊢ ∀ (x : Λ) (i : Λ × T ⊕ α), (Prod.fst ⊕ᵥ t) i = x ↔ ∃ a, Sum.map (Prod.mk x) (f x) a = i
      rintro x (⟨y, i⟩ | i); exacts [by simp [eq_comm], by simp [f2]])] at this
  --> this : ∏ x, (….submatrix (Sum.map (Prod.mk x) (f x)) (Sum.map (Prod.mk x) (f x))).det = …
  refine Eq.trans ?_ (congrArg _ (this.symm.trans (prod_congr rfl fun x _ => congrArg det ?_)))
  --> ⊢ bd (siteD X) (loc s a) (loc t b) = ↑↑(Equiv.Perm.sign π) * (↑↑(Equiv.Perm.sign (Equiv.Perm.sumCongr 1 π)) * (bmat (siteD X) (loc s a) (loc t b)).det)
  · rw [← mul_assoc]; norm_cast; /-> ⊢ bd (siteD X) (loc s a) (loc t b) = ↑↑(Equiv.Perm.sign π * Equiv.Perm.sign (Equiv.Perm.sumCongr 1 π)) * … -/ simp [bd]
  --> x : Λ;  x✝ : x ∈ univ
  --> ⊢ ((bmat (siteD X) (loc s a) (loc t b)).submatrix id ⇑(Equiv.Perm.sumCongr 1 π)).submatrix (Sum.map (Prod.mk x) (f x)) (Sum.map (Prod.mk x) (f x)) = bmat (X x) (a ∘ ⇑π ∘ f x) (b ∘ f x)
  have this (j) := (f2 x _).2 ⟨j, rfl⟩
  --> this : ∀ (j : Fin (k x)), t (f x j) = x
  ext (i | i) (j | j) <;> simp [bmat, siteD, loc, hπ, this]

lemma bd_split (X Y : Λ → Matrix T T ℂ) (s t : α → Λ) (s' t' : β → Λ) (a b a' b') (P : Λ → Prop) [DecidablePred P]
    (h : ∀ i, P (s i) ∧ P (t i)) (h' : ∀ i, ¬ P (s' i) ∧ ¬ P (t' i)) :
    bd (siteD X) (Sum.elim (loc s a) (loc s' a')) (Sum.elim (loc t b) (loc t' b')) * det (siteD Y) =
    bd (siteD fun x => if P x then X x else Y x) (loc s a) (loc t b) *
      bd (siteD fun x => if P x then Y x else X x) (loc s' a') (loc t' b') := by
  simp only [bd, ← det_fromBlocks_zero₁₂ _ 0]
  --> ⊢ (fromBlocks (bmat (siteD X) (loc s a ⊕ᵥ loc s' a') (loc t b ⊕ᵥ loc t' b')) 0 0 (siteD Y)).det = (fromBlocks (bmat … (loc s a) (loc t b)) 0 0 (bmat … (loc s' a') (loc t' b'))).det
  let f (i : Λ × T) : (Λ × T ⊕ α ⊕ β) ⊕ Λ × T := if P i.1 then .inl (.inl i) else .inr i
  let g (i : Λ × T) : (Λ × T ⊕ α ⊕ β) ⊕ Λ × T := if P i.1 then .inr i else .inl (.inl i)
  rw [← det_submatrix_equiv_self (Equiv.ofBijective
    (Sum.elim (Sum.elim f fun i => .inl (.inr (.inl i))) (Sum.elim g fun i => .inl (.inr (.inr i))))
    ((Fintype.bijective_iff_injective_and_card _).2 ⟨by rintro ((i | i) | (i | i)) ((j | j) | (j | j)) <;> simp [f, g] <;> grind, by simp; /-> ⊢ Fintype.card Λ * Fintype.card T + Fintype.card α + (Fintype.card Λ * Fintype.card T + Fintype.card β) = Fintype.card Λ * Fintype.card T + (Fintype.card α + Fintype.card β) + Fintype.card Λ * Fintype.card T -/ ring⟩))]
  --> ⊢ (….submatrix ⇑(Equiv.ofBijective ((f ⊕ᵥ fun i => Sum.inl (Sum.inr (Sum.inl i))) ⊕ᵥ (g ⊕ᵥ fun i => Sum.inl (Sum.inr (Sum.inr i)))) ⋯) ⇑(Equiv.ofBijective ((f ⊕ᵥ fun i => Sum.inl (Sum.inr (Sum.inl i))) ⊕ᵥ (g ⊕ᵥ fun i => Sum.inl (Sum.inr (Sum.inr i)))) ⋯)).det = …
  congr 1
  --> ⊢ … … … = fromBlocks … 0 0 …
  ext ((i | i) | (i | i)) ((j | j) | (j | j)) <;> dsimp [f, g] <;> (try split_ifs) <;> simp [bmat, siteD, loc] <;> grind

def two2 (X Y Z W : Matrix T T ℂ) : Matrix (Fin 2 × T) (Fin 2 × T) ℂ := of fun i j => ![![X, Y], ![Z, W]] i.1 j.1 i.2 j.2

lemma bd_two (X Y : Matrix T T ℂ) (z z' : Ω → ℂ) (a b a' b' : Ω → T → ℂ) {N} (h : Fintype.card Ω < N) :
    det (two2 X (of fun i j => ∑ e, z e * (a e i * b' e j)) (of fun i j => ∑ e, z' e * (a' e i * b e j)) Y) =
    ∑ k ∈ range N, (-1) ^ k / (k.factorial : ℂ) ^ 2 * ∑ f : Fin k → Ω, ∑ g : Fin k → Ω,
      (∏ i, z (f i) * z' (g i)) * (bd X (a ∘ f) (b ∘ g) * bd Y (a' ∘ g) (b' ∘ f)) := by
  obtain ⟨F, h1, h2⟩ := bd_sets (siteD ![X, Y]) (Sum.elim z z') (loc (Sum.elim 0 1) (Sum.elim a a')) (loc (Sum.elim 1 0) (Sum.elim b' b))
  --> F : Finset (Ω ⊕ Ω) → ℂ
  --> h1 : (siteD ![X, Y] + of fun i j => ∑ e, (z ⊕ᵥ z') e * (loc (0 ⊕ᵥ 1) (a ⊕ᵥ a') e i * loc (1 ⊕ᵥ 0) (b' ⊕ᵥ b) e j)).det = ∑ S, F S
  --> h2 : ∀ (β : Type) [inst : Fintype β] [inst_1 : DecidableEq β] (f : β → Ω ⊕ Ω), (∏ i, (z ⊕ᵥ z') (f i)) * bd (siteD ![X, Y]) (loc (0 ⊕ᵥ 1) (a ⊕ᵥ a') ∘ f) (loc (1 ⊕ᵥ 0) (b' ⊕ᵥ b) ∘ f) = if Function.Injective f then F (image f univ) else 0
  refine Eq.trans (congrArg det ?_) (h1.trans ?_)
  --> ⊢ two2 X … … Y = siteD ![X, Y] + of fun i j => ∑ e, (z ⊕ᵥ z') e * (loc (0 ⊕ᵥ 1) (a ⊕ᵥ a') e i * loc (1 ⊕ᵥ 0) (b' ⊕ᵥ b) e j)
  · ext ⟨x, i⟩ ⟨y, j⟩; /-> x : Fin 2;  i : T;  y : Fin 2;  j : T  ⊢ two2 X … … Y (x, i) (y, j) = (siteD ![X, Y] + …) (x, i) (y, j) -/ fin_cases x <;> fin_cases y <;> simp [two2, siteD, loc]
  --> ⊢ ∑ S, F S = …
  have st (G : Finset Ω → ℂ) : ∑ S, G S =
      ∑ k ∈ range N, (k.factorial : ℂ)⁻¹ * ∑ f : Fin k → Ω, (if f.Injective then 1 else 0) * G (univ.image f) := by
    rw [sum_by_card _ h]; congr! 1 with k
    --> k : ℕ;  a✝ : k ∈ range N  ⊢ ∑ S ∈ powersetCard k univ, G S = …
    rw [sum_tuples k _ G (by simp +contextual) (by simp +contextual)]; /-> ⊢ ∑ S ∈ powersetCard k univ, G S = (↑k.factorial)⁻¹ * (↑k.factorial * ∑ S ∈ powersetCard k univ, G S) -/ simp [k.factorial_ne_zero]
  have e {k l} (f : Fin k → Ω) (g : Fin l → Ω) := (h2 _ (Sum.map f g)).trans (c := (if f.Injective then 1 else 0) *
    ((if g.Injective then 1 else 0) * F (sumEquiv.symm.toEquiv (univ.image f, univ.image g)))) (by
      --> k l : ℕ;  f : Fin k → Ω;  g : Fin l → Ω
      --> ⊢ (if Function.Injective (Sum.map f g) then F (image (Sum.map f g) univ) else 0) = (if Function.Injective f then 1 else 0) * ((if Function.Injective g then 1 else 0) * F (sumEquiv.symm.toEquiv (image f univ, image g univ)))
      simp only [boole_mul, ← ite_and, Sum.map_injective]; congr 2; /-> ⊢ image (Sum.map f g) univ = sumEquiv.symm.toEquiv (image f univ, image g univ) -/ ext (i | i) <;> simp)
  --> e : ∀ {k l : ℕ} (f : Fin k → Ω) (g : Fin l → Ω), (∏ i, (z ⊕ᵥ z') (Sum.map f g i)) * bd (siteD ![X, Y]) (loc (0 ⊕ᵥ 1) (a ⊕ᵥ a') ∘ Sum.map f g) (loc (1 ⊕ᵥ 0) (b' ⊕ᵥ b) ∘ Sum.map f g) = (if Function.Injective f then 1 else 0) * ((if Function.Injective g then 1 else 0) * F (sumEquiv.symm.toEquiv (image f univ, image g univ)))
  rw [← sumEquiv.symm.toEquiv.sum_comp, Fintype.sum_prod_type]
  --> ⊢ ∑ x, ∑ y, F (sumEquiv.symm.toEquiv (x, y)) = …
  simp only [st]
  --> ⊢ ∑ k ∈ range N, (↑k.factorial)⁻¹ * ∑ f, (if Function.Injective f then 1 else 0) * ∑ k_1 ∈ range N, (↑k_1.factorial)⁻¹ * ∑ f_1, (if Function.Injective f_1 then 1 else 0) * F (sumEquiv.symm.toEquiv (image f univ, image f_1 univ)) = …
  refine sum_congr rfl fun k hk => ?_
  --> k : ℕ;  hk : k ∈ range N
  --> ⊢ (↑k.factorial)⁻¹ * ∑ f, (if Function.Injective f then 1 else 0) * ∑ k_1 ∈ range N, (↑k_1.factorial)⁻¹ * ∑ f_1, (if Function.Injective f_1 then 1 else 0) * F (sumEquiv.symm.toEquiv (image f univ, image f_1 univ)) = (-1) ^ k / ↑k.factorial ^ 2 * ∑ f, ∑ g, (∏ i, z (f i) * z' (g i)) * (bd X (a ∘ f) (b ∘ g) * bd Y (a' ∘ g) (b' ∘ f))
  simp only [Finset.mul_sum, mul_left_comm (ite _ _ _) (_⁻¹ : ℂ), ← e]
  --> ⊢ ∑ x, ∑ x_1 ∈ range N, ∑ i, (↑k.factorial)⁻¹ * ((↑x_1.factorial)⁻¹ * ((∏ i_1, (z ⊕ᵥ z') (Sum.map x i i_1)) * bd (siteD ![X, Y]) (loc (0 ⊕ᵥ 1) (a ⊕ᵥ a') ∘ Sum.map x i) (loc (1 ⊕ᵥ 0) (b' ⊕ᵥ b) ∘ Sum.map x i))) = ∑ x, ∑ i, (-1) ^ k / ↑k.factorial ^ 2 * ((∏ i_1, z (x i_1) * z' (i i_1)) * (bd X (a ∘ x) (b ∘ i) * bd Y (a' ∘ i) (b' ∘ x)))
  refine sum_congr rfl fun f _ => (sum_eq_single_of_mem k hk fun l _ hl => sum_eq_zero fun g _ => ?_).trans (sum_congr rfl fun g _ => ?_)
  --> f : Fin k → Ω;  x✝² : f ∈ univ;  l : ℕ;  x✝¹ : l ∈ range N;  hl : l ≠ k;  g : Fin l → Ω
  --> x✝ : g ∈ univ
  --> ⊢ (↑k.factorial)⁻¹ * ((↑l.factorial)⁻¹ * ((∏ i, (z ⊕ᵥ z') (Sum.map f g i)) * bd (siteD ![X, Y]) (loc (0 ⊕ᵥ 1) (a ⊕ᵥ a') ∘ Sum.map f g) (loc (1 ⊕ᵥ 0) (b' ⊕ᵥ b) ∘ Sum.map f g))) = 0
  · iterate 3 apply mul_eq_zero_of_right
    --> ⊢ bd (siteD ![X, Y]) (loc (0 ⊕ᵥ 1) (a ⊕ᵥ a') ∘ Sum.map f g) (loc (1 ⊕ᵥ 0) (b' ⊕ᵥ b) ∘ Sum.map f g) = 0
    exact bd_unbal _ (Sum.elim 0 1 ∘ Sum.map f g) (Sum.elim 1 0 ∘ Sum.map f g) (_ ∘ _) (_ ∘ _) 0 (by
      --> ⊢ #{i | ((0 ⊕ᵥ 1) ∘ Sum.map f g) i = 0} ≠ #{i | ((1 ⊕ᵥ 0) ∘ Sum.map f g) i = 0}
      simp only [card_filter, Fintype.sum_sum_type]; /-> ⊢ ((∑ a₁, if ((0 ⊕ᵥ 1) ∘ Sum.map f g) (Sum.inl a₁) = 0 then 1 else 0) + ∑ a₂, if ((0 ⊕ᵥ 1) ∘ Sum.map f g) (Sum.inr a₂) = 0 then 1 else 0) ≠ (∑ a₁, if ((1 ⊕ᵥ 0) ∘ Sum.map f g) (Sum.inl a₁) = 0 then 1 else 0) + ∑ a₂, if ((1 ⊕ᵥ 0) ∘ Sum.map f g) (Sum.inr a₂) = 0 then 1 else 0 -/ simp [hl.symm])
  --> f : Fin k → Ω;  x✝¹ : f ∈ univ;  g : Fin k → Ω;  x✝ : g ∈ univ
  --> ⊢ (↑k.factorial)⁻¹ * ((↑k.factorial)⁻¹ * ((∏ i, (z ⊕ᵥ z') (Sum.map f g i)) * bd (siteD ![X, Y]) (loc (0 ⊕ᵥ 1) (a ⊕ᵥ a') ∘ Sum.map f g) (loc (1 ⊕ᵥ 0) (b' ⊕ᵥ b) ∘ Sum.map f g))) = (-1) ^ k / ↑k.factorial ^ 2 * ((∏ i, z (f i) * z' (g i)) * (bd X (a ∘ f) (b ∘ g) * bd Y (a' ∘ g) (b' ∘ f)))
  have := bd_factor ![X, Y] (Sum.elim 0 1 ∘ Sum.map f g) (Sum.elim 1 0 ∘ Sum.map f g) (Sum.elim a a' ∘ Sum.map f g)
    (Sum.elim b' b ∘ Sum.map f g) (Equiv.sumComm _ _) (by simp) ![.inr, .inl]
    (by simp [Sum.inl_injective, Sum.inr_injective]) (by simp)
  --> this : bd (siteD ![X, Y]) (loc ((0 ⊕ᵥ 1) ∘ Sum.map f g) ((a ⊕ᵥ a') ∘ Sum.map f g)) (loc ((1 ⊕ᵥ 0) ∘ Sum.map f g) ((b' ⊕ᵥ b) ∘ Sum.map f g)) = ↑↑(Equiv.Perm.sign (Equiv.sumComm (Fin k) (Fin k))) * ∏ x, bd (![X, Y] x) (((a ⊕ᵥ a') ∘ Sum.map f g) ∘ ⇑(Equiv.sumComm (Fin k) (Fin k)) ∘ ![Sum.inr, Sum.inl] x) (((b' ⊕ᵥ b) ∘ Sum.map f g) ∘ ![Sum.inr, Sum.inl] x)
  have sg : Equiv.Perm.sign (Equiv.sumComm (Fin k) (Fin k)) = (-1) ^ k := by
    rw [← Equiv.Perm.sign_eq_sign_of_equiv (Equiv.prodCongrLeft fun _ => Equiv.swap false true) _
      (Equiv.boolProdEquivSum _) (by simp), Equiv.Perm.sign_prodCongrLeft]; /-> ⊢ ∏ k, Equiv.Perm.sign (Equiv.swap false true) = (-1) ^ k -/ simp
  rw [sg, Fin.prod_univ_two] at this
  --> this : … = ↑↑((-1) ^ k) * (bd (![X, Y] 0) (((a ⊕ᵥ a') ∘ Sum.map f g) ∘ ⇑(Equiv.sumComm (Fin k) (Fin k)) ∘ ![Sum.inr, Sum.inl] 0) (((b' ⊕ᵥ b) ∘ Sum.map f g) ∘ ![Sum.inr, Sum.inl] 0) * bd (![X, Y] 1) (((a ⊕ᵥ a') ∘ Sum.map f g) ∘ ⇑(Equiv.sumComm (Fin k) (Fin k)) ∘ ![Sum.inr, Sum.inl] 1) (((b' ⊕ᵥ b) ∘ Sum.map f g) ∘ ![Sum.inr, Sum.inl] 1))
  erw [this]
  --> ⊢ (↑k.factorial)⁻¹ * ((↑k.factorial)⁻¹ * ((∏ i, (z ⊕ᵥ z') (Sum.map f g i)) * (↑↑((-1) ^ k) * (bd (![X, Y] 0) (((a ⊕ᵥ a') ∘ Sum.map f g) ∘ ⇑(Equiv.sumComm (Fin k) (Fin k)) ∘ ![Sum.inr, Sum.inl] 0) (((b' ⊕ᵥ b) ∘ Sum.map f g) ∘ ![Sum.inr, Sum.inl] 0) * bd (![X, Y] 1) (((a ⊕ᵥ a') ∘ Sum.map f g) ∘ ⇑(Equiv.sumComm (Fin k) (Fin k)) ∘ ![Sum.inr, Sum.inl] 1) (((b' ⊕ᵥ b) ∘ Sum.map f g) ∘ ![Sum.inr, Sum.inl] 1))))) = …
  simp [prod_mul_distrib, Function.comp_def]; /-> ⊢ (↑k.factorial)⁻¹ * ((↑k.factorial)⁻¹ * (((∏ a₁, z (f a₁)) * ∏ a₂, z' (g a₂)) * ((-1) ^ k * ((bd X (fun x => a (f x)) fun x => b (g x)) * bd Y (fun x => a' (g x)) fun x => b' (f x))))) = (-1) ^ k / ↑k.factorial ^ 2 * (((∏ a₁, z (f a₁)) * ∏ a₂, z' (g a₂)) * ((bd X (fun x => a (f x)) fun x => b (g x)) * bd Y (fun x => a' (g x)) fun x => b' (f x))) -/ ring

lemma expect_inj [Nonempty Ω] {E : Type} [AddCommMonoid E] [Module ℚ≥0 E] {j : β → α} (hj : j.Injective) (F : (β → Ω) → E) : 𝔼 ω : α → Ω, F (ω ∘ j) = 𝔼 η, F η := by
  rw [Fintype.expect_equiv ((Equiv.piEquivPiSubtypeProd (· ∈ Set.range j) _).trans
    (((Equiv.ofInjective j hj).symm.arrowCongr (.refl Ω)).prodCongr (.refl _))) (fun ω => F (ω ∘ j)) (fun p => F p.1) fun _ => rfl,
    ← univ_product_univ, expect_product]
  --> ⊢ 𝔼 i, 𝔼 j_1, F (i, j_1).1 = 𝔼 η, F η
  simp

lemma expect_update [Nonempty Ω] (i : α) (F : (α → Ω) → ℝ) : 𝔼 ω, 𝔼 v, F (Function.update ω i v) = 𝔼 ω, F ω := by
  rw [← expect_product', univ_product_univ, Fintype.expect_bijective (fun p => (Function.update p.1 i p.2, p.1 i))
    (Function.Involutive.bijective fun p => by simp) (fun p : (α → Ω) × Ω => F (Function.update p.1 i p.2)) (fun p => F p.1) fun _ => rfl,
    ← univ_product_univ, expect_product]
  --> ⊢ 𝔼 i, 𝔼 j, F (i, j).1 = 𝔼 ω, F ω
  simp

lemma finner0 [Nonempty Ω] (s t : α → Λ) (hs : ∀ i, s i ≠ t i) (B : Finset α) (f : Λ → (α → Ω) → ℝ) (f0 : ∀ x ω, 0 ≤ f x ω)
    (h : ∀ x ω η, (∀ i ∈ B, s i = x ∨ t i = x → ω i = η i) → f x ω = f x η) :
    𝔼 ω, ∏ x, √(f x ω) ≤ ∏ x, √(𝔼 ω, f x ω) := by
  inhabit Ω
  --> inhabited_h : Inhabited Ω
  induction B using Finset.induction generalizing f with
  --> h : ∀ (x : Λ) (ω η : α → Ω), (∀ i ∈ ∅, s i = x ∨ t i = x → ω i = η i) → f x ω = f x η
  | empty => rw [show f = fun x _ => f x default from funext₂ fun x ω => h _ _ _ (by simp)]; /-> ⊢ 𝔼 ω, ∏ x, √((fun x x_1 => f x default) x ω) ≤ ∏ x, √(𝔼 ω, (fun x x_1 => f x default) x ω) -/ simp
  | insert i B hi ih =>
    --> i : α;  hi : i ∉ B
    --> ih : ∀ (f : Λ → (α → Ω) → ℝ), (∀ (x : Λ) (ω : α → Ω), 0 ≤ f x ω) → (∀ (x : Λ) (ω η : α → Ω), (∀ i ∈ B, s i = x ∨ t i = x → ω i = η i) → f x ω = f x η) → 𝔼 ω, ∏ x, √(f x ω) ≤ ∏ x, √(𝔼 ω, f x ω)
    --> h : ∀ (x : Λ) (ω η : α → Ω), (∀ i_1 ∈ insert i B, s i_1 = x ∨ t i_1 = x → ω i_1 = η i_1) → f x ω = f x η
    refine le_trans ?_ ((ih (fun x ω => 𝔼 v, f x (Function.update ω i v)) (fun _ _ => expect_nonneg fun _ _ => f0 _ _)
      fun x ω η e => expect_congr rfl fun v _ => h _ _ _ (by grind)).trans_eq (by simp only [expect_update]))
    --> ⊢ 𝔼 ω, ∏ x, √(f x ω) ≤ 𝔼 ω, ∏ x, √(𝔼 v, f x (Function.update ω i v))
    rw [← expect_update i]
    --> ⊢ 𝔼 ω, 𝔼 v, ∏ x, √(f x (Function.update ω i v)) ≤ 𝔼 ω, ∏ x, √(𝔼 v, f x (Function.update ω i v))
    refine expect_le_expect fun ω _ => ?_
    --> ω : α → Ω;  x✝ : ω ∈ univ
    --> ⊢ 𝔼 v, ∏ x, √(f x (Function.update ω i v)) ≤ ∏ x, √(𝔼 v, f x (Function.update ω i v))
    have e (x) (hx : x ∈ ({s i, t i}ᶜ : Finset Λ)) (v) : f x (Function.update ω i v) = f x ω :=
      h _ _ _ (by simp at hx; /-> x : Λ;  v : Ω;  hx : ¬x = s i ∧ ¬x = t i  ⊢ ∀ i_1 ∈ insert i B, s i_1 = x ∨ t i_1 = x → Function.update ω i v i_1 = ω i_1 -/ grind)
    simp +contextual only [← prod_mul_prod_compl {s i, t i}, prod_pair (hs i), e, Fintype.expect_const, ← expect_mul]
    --> ⊢ (𝔼 i_1, √(f (s i) (Function.update ω i i_1)) * √(f (t i) (Function.update ω i i_1))) * ∏ x ∈ {s i, t i}ᶜ, √(f x ω) ≤ √(𝔼 v, f (s i) (Function.update ω i v)) * √(𝔼 v, f (t i) (Function.update ω i v)) * ∏ x ∈ {s i, t i}ᶜ, √(f x ω)
    gcongr
    --> ⊢ 𝔼 i_1, … ≤ …
    simp only [Fintype.expect_eq_sum_div_card]
    --> ⊢ (∑ i_1, …) / ↑(Fintype.card Ω) ≤ √((∑ v, f (s i) (Function.update ω i v)) / ↑(Fintype.card Ω)) * √((∑ v, f (t i) (Function.update ω i v)) / ↑(Fintype.card Ω))
    grw [Real.sum_sqrt_mul_sqrt_le _ (fun _ => f0 _ _) fun _ => f0 _ _]
    --> ⊢ √(∑ i_1, f (s i) (Function.update ω i i_1)) * √(∑ i_1, f (t i) (Function.update ω i i_1)) / ↑(Fintype.card Ω) ≤ …
    simp [div_mul_div_comm]

lemma finner [Nonempty Ω] (s t : α → Λ) (hs : ∀ i, s i ≠ t i) {γ : Λ → Type} [∀ x, Fintype (γ x)] [∀ x, DecidableEq (γ x)]
    (j : ∀ x, γ x → α) (j1 : ∀ x, (j x).Injective) (j2 : ∀ x i, (∃ l, j x l = i) ↔ s i = x ∨ t i = x)
    (F : ∀ x, (γ x → Ω) → ℂ) : ∑ ω : α → Ω, ∏ x, ‖F x (ω ∘ j x)‖ ≤ ∏ x, √(∑ η, ‖F x η‖ ^ 2) := by
  have := finner0 s t hs univ (fun x ω => ‖F x (ω ∘ j x)‖ ^ 2) (by simp) fun x ω η e => by
    --> x : Λ;  ω η : α → Ω;  e : ∀ i ∈ univ, s i = x ∨ t i = x → ω i = η i
    --> ⊢ ‖F x (ω ∘ j x)‖ ^ 2 = ‖F x (η ∘ j x)‖ ^ 2
    congr 3; /-> ⊢ ω ∘ j x = η ∘ j x -/ exact funext fun l => e _ (mem_univ _) ((j2 _ _).1 ⟨l, rfl⟩)
  --> this : 𝔼 ω, ∏ x, √(‖F x (ω ∘ j x)‖ ^ 2) ≤ ∏ x, √(𝔼 ω, ‖F x (ω ∘ j x)‖ ^ 2)
  have c : ∑ x, Fintype.card (γ x) = 2 * Fintype.card α := by
    trans ∑ x, ∑ i, ((if s i = x then 1 else 0) + if t i = x then 1 else 0)
    --> ⊢ ∑ x, Fintype.card (γ x) = ∑ x, ∑ i, ((if s i = x then 1 else 0) + if t i = x then 1 else 0)
    · congr! 1 with x
      --> x : Λ;  a✝ : x ∈ univ
      --> ⊢ Fintype.card (γ x) = ∑ i, ((if s i = x then 1 else 0) + if t i = x then 1 else 0)
      rw [← card_univ, ← card_image_of_injective _ (j1 x), card_eq_sum_ones, ← Fintype.sum_ite_mem]
      --> ⊢ (∑ i, if i ∈ image (j x) univ then 1 else 0) = ∑ i, ((if s i = x then 1 else 0) + if t i = x then 1 else 0)
      congr! 1 with i; simp only [mem_image, mem_univ, true_and, j2]; have := hs i; /-> i : α;  a✝ : i ∈ univ;  this : s i ≠ t i  ⊢ (if s i = x ∨ t i = x then 1 else 0) = (if s i = x then 1 else 0) + if t i = x then 1 else 0 -/ split_ifs <;> grind only
    --> ⊢ ∑ x, ∑ i, ((if s i = x then 1 else 0) + if t i = x then 1 else 0) = 2 * Fintype.card α
    rw [sum_comm]; simp only [sum_add_distrib, Fintype.sum_ite_eq]; /-> ⊢ ∑ x, 1 + ∑ x, 1 = 2 * Fintype.card α -/ simp [two_mul]
  simp only [fun x => expect_inj (j1 x) fun η => ‖F x η‖ ^ 2] at this
  --> this : 𝔼 ω, ∏ x, √(‖F x (ω ∘ j x)‖ ^ 2) ≤ ∏ x, √(𝔼 η, ‖F x η‖ ^ 2)
  simp only [Fintype.expect_eq_sum_div_card, Real.sqrt_div' _ (Nat.cast_nonneg _), prod_div_distrib] at this
  --> this : (∑ ω, ∏ x, √(‖F x (ω ∘ j x)‖ ^ 2)) / ↑(Fintype.card (α → Ω)) ≤ (∏ x, √(∑ η, ‖F x η‖ ^ 2)) / ∏ x, √↑(Fintype.card (γ x → Ω))
  rw [← Real.sqrt_prod _ fun _ _ => Nat.cast_nonneg _] at this
  --> this : … ≤ (∏ x, √(∑ η, ‖F x η‖ ^ 2)) / √(∏ i, ↑(Fintype.card (γ i → Ω)))
  simp [prod_pow_eq_pow_sum, c, pow_mul'] at this
  --> this : (∑ x, ∏ x_1, ‖F x_1 (x ∘ j x_1)‖) / ↑(Fintype.card Ω) ^ Fintype.card α ≤ (∏ x, √(∑ η, ‖F x η‖ ^ 2)) / ↑(Fintype.card Ω) ^ Fintype.card α
  rwa [div_le_div_iff_of_pos_right (by positivity)] at this

end Hub
end
end

section -- H.Val

noncomputable section
namespace Hub
open Finset Matrix
open scoped BigOperators ComplexConjugate
set_option autoImplicit false
set_option maxHeartbeats 400000
variable {α β Λ T I : Type} [Fintype I] [DecidableEq I] [Fintype α] [DecidableEq α] [Fintype β] [DecidableEq β]
  [Fintype Λ] [DecidableEq Λ] [Fintype T] [DecidableEq T]

structure Sys (Λ T I : Type) where
  g : Finset T → Matrix I I ℂ
  (a b : Finset T → T → I → ℂ)
  o : Λ → Λ → T → ℂ

abbrev Ed (Λ : Type) := Fin 2 × Λ × Λ
def src (e : Ed Λ) : Λ × Fin 2 := (e.2.1, e.1)
def tgt (e : Ed Λ) : Λ × Fin 2 := (e.2.2, e.1)
def dg1 (e : Ed Λ) (x : Λ) (c : ℕ) : ℕ := if e.2.1 = x ∧ c = 2 * e.1.1 ∨ e.2.2 = x ∧ c = 2 * e.1.1 + 1 then 1 else 0
def deg (m : Multiset (Ed Λ)) (x : Λ) (c : ℕ) : ℕ := (m.map (dg1 · x c)).sum
def Bal (m : Multiset (Ed Λ)) : Prop := ∀ x, deg m x 1 = deg m x 0 ∧ deg m x 3 = deg m x 2
def ms (e : α → Ed Λ) : Multiset (Ed Λ) := univ.val.map e
def bprod (b : Λ → Λ → ℝ) (m : Multiset (Ed Λ)) : ℝ := (m.map fun e => b e.2.1 e.2.2).prod

lemma deg_src (e : α → Ed Λ) (p) : #{i | src (e i) = p} = deg (ms e) p.1 (2 * p.2.1) := by
  rw [deg, ms, Multiset.map_map, card_filter]; /-> ⊢ (∑ i, if src (e i) = p then 1 else 0) = (Multiset.map ((fun x => dg1 x p.1 (2 * ↑p.2)) ∘ e) univ.val).sum -/ exact sum_congr rfl fun i _ => by simp only [Function.comp, dg1, src]; /-> i : α;  x✝ : i ∈ univ  ⊢ (if ((e i).2.1, (e i).1) = p then 1 else 0) = if (e i).2.1 = p.1 ∧ 2 * ↑p.2 = 2 * ↑(e i).1 ∨ (e i).2.2 = p.1 ∧ 2 * ↑p.2 = 2 * ↑(e i).1 + 1 then 1 else 0 -/ grind
lemma deg_tgt (e : α → Ed Λ) (p) : #{i | tgt (e i) = p} = deg (ms e) p.1 (2 * p.2.1 + 1) := by
  rw [deg, ms, Multiset.map_map, card_filter]; /-> ⊢ (∑ i, if tgt (e i) = p then 1 else 0) = (Multiset.map ((fun x => dg1 x p.1 (2 * ↑p.2 + 1)) ∘ e) univ.val).sum -/ exact sum_congr rfl fun i _ => by simp only [Function.comp, dg1, tgt]; /-> i : α;  x✝ : i ∈ univ  ⊢ (if ((e i).2.2, (e i).1) = p then 1 else 0) = if (e i).2.1 = p.1 ∧ 2 * ↑p.2 + 1 = 2 * ↑(e i).1 ∨ (e i).2.2 = p.1 ∧ 2 * ↑p.2 + 1 = 2 * ↑(e i).1 + 1 then 1 else 0 -/ grind
lemma bal_iff (e : α → Ed Λ) : Bal (ms e) ↔ ∀ p, #{i | tgt (e i) = p} = #{i | src (e i) = p} := by
  simp [deg_src, deg_tgt, Bal]

def msk (g : Matrix T T ℂ) (A : Finset T) : Matrix T T ℂ := of fun t s => if t ∈ A ∧ s ∈ A then g t s else if t = s then 1 else 0
lemma pmin_msk (g : Matrix T T ℂ) (A) : pmin g A = det (msk g A) := by
  refine Eq.trans (congrArg det ?_) ((pmin_eq (msk g A) A).trans (congrArg det ?_)) <;> ext <;>
    simp +contextual [msk, one_apply, ite_and]

instance decToType (m : Multiset α) : DecidableEq m := inferInstanceAs (DecidableEq (Σ x, Fin (m.count x)))

abbrev Lg (k j : ℕ) := (Fin k ⊕ Fin k) ⊕ Fin j ⊕ Fin j
abbrev Ten (T γ : Type) := EuclideanSpace ℂ (γ → T)
structure Wire (e : α → Ed Λ) (k : Λ × Fin 2 → ℕ) where
  π : Equiv.Perm α
  hπ : ∀ i, src (e (π i)) = tgt (e i)
  f : ∀ x, Fin (k x) → α
  f1 : ∀ x, (f x).Injective
  f2 : ∀ x i, tgt (e i) = x ↔ ∃ j, f x j = i
lemma enum {Λ} [DecidableEq Λ] (t : α → Λ) {k : Λ → ℕ} (h : ∀ p, #{i | t i = p} = k p) (p) : ∃ f : Fin (k p) → α, f.Injective ∧ ∀ i, t i = p ↔ ∃ j, f j = i :=
  have q := (Finset.equivFinOfCardEq (h p)).symm
  ⟨_, Subtype.val_injective.comp q.injective, by simp [q.exists_congr_left]⟩
namespace Wire
variable {e : α → Ed Λ} {k : Λ × Fin 2 → ℕ} (w : Wire e k)
lemma nonempty (a : ∀ p, #{i | src (e i) = p} = k p) (b : ∀ p, #{i | tgt (e i) = p} = k p) : Nonempty (Wire e k) := by
  choose f f1 f2 using enum _ b
  --> f : (p : Λ × Fin 2) → Fin (k p) → α;  f1 : ∀ (p : Λ × Fin 2), Function.Injective (f p)
  --> f2 : ∀ (p : Λ × Fin 2) (i : α), tgt (e i) = p ↔ ∃ j, f p j = i
  exact ⟨_, Equiv.ofFiberEquiv_map (g := fun i => src (e i)) fun c => Fintype.equivOfCardEq (by simp only [Fintype.card_subtype, a, b]), f, f1, f2⟩
def leg (x) : Lg (k (x, 0)) (k (x, 1)) → α := Sum.elim (Sum.elim (w.π ∘ w.f _) (w.f _)) (Sum.elim (w.π ∘ w.f _) (w.f _))
def N (o : α → T → ℂ) : MultilinearMap ℂ (fun x => Ten T (Lg (k (x, 0)) (k (x, 1)))) ℂ := ∑ ω : α → T,
  (w.π.sign * ∏ i, o i (ω i) : ℂ) • (MultilinearMap.mkPiAlgebra ℂ Λ ℂ).compLinearMap fun x => EuclideanSpace.projₗ (ω ∘ w.leg x)
lemma N_eq (o F) : w.N o F = w.π.sign * ∑ ω : α → T, (∏ i, o i (ω i)) * ∏ x, F x (ω ∘ w.leg x) := by simp [N, Finset.mul_sum, mul_assoc]
lemma f3 (x j) : ((e (w.f x j)).2.2 = x.1 ∧ (e (w.f x j)).1 = x.2) ∧ (e (w.π (w.f x j))).2.1 = x.1 :=
  have := (w.f2 x _).2 ⟨j, rfl⟩
  ⟨Prod.ext_iff.1 this, congrArg Prod.fst ((w.hπ _).trans this)⟩
lemma leg_inj (hs : ∀ i, (e i).2.1 ≠ (e i).2.2) (x) : (w.leg x).Injective := by
  have d (a b) (i j) (k : w.f (x, a) i = w.f (x, b) j) : a = b := (w.f3 (x, a) i).1.2.symm.trans (k ▸ (w.f3 (x, b) j).1.2)
  have c (a b) (i j) : w.π (w.f (x, a) i) ≠ w.f (x, b) j := fun k => hs _ ((w.f3 (x, a) i).2.trans (k ▸ (w.f3 (x, b) j).1.1.symm))
  rintro ((i | i) | (i | i)) ((j | j) | (j | j)) k
  --> w : Wire e k✝
  --> d : ∀ (a b : Fin 2) (i : Fin (k✝ (x, a))) (j : Fin (k✝ (x, b))), w.f (x, a) i = w.f (x, b) j → a = b
  --> c : ∀ (a b : Fin 2) (i : Fin (k✝ (x, a))) (j : Fin (k✝ (x, b))), w.π (w.f (x, a) i) ≠ w.f (x, b) j
  --> i j : Fin (k✝ (x, 0));  k : w.leg x (Sum.inl (Sum.inl i)) = w.leg x (Sum.inl (Sum.inl j))
  --> ⊢ Sum.inl (Sum.inl i) = Sum.inl (Sum.inl j)
  all_goals first | rw [w.f1 _ k] | rw [w.f1 _ (w.π.injective k)] | (cases c _ _ _ _ k) | (cases c _ _ _ _ k.symm) |
    (cases d _ _ _ _ k) | (cases d _ _ _ _ (w.π.injective k))
lemma leg_range (x i) : (∃ l, w.leg x l = i) ↔ (e i).2.1 = x ∨ (e i).2.2 = x := by
  refine ⟨by rintro ⟨(j | j) | (j | j), rfl⟩ <;> simp [leg, w.f3], fun k => ?_⟩
  --> w : Wire e k✝;  k : (e i).2.1 = x ∨ (e i).2.2 = x  ⊢ ∃ l, w.leg x l = i
  have : ∃ s j, w.π (w.f (x, s) j) = i ∨ w.f (x, s) j = i := ⟨(e i).1, by
    --> ⊢ ∃ j, w.π (w.f (x, (e i).1) j) = i ∨ w.f (x, (e i).1) j = i
    rcases k with rfl | rfl
    --> k : Λ × Fin 2 → ℕ;  w : Wire e k
    --> ⊢ ∃ j, w.π (w.f ((e i).2.1, (e i).1) j) = i ∨ w.f ((e i).2.1, (e i).1) j = i
    · exact ((w.f2 (src (e i)) (w.π.symm i)).1 (by simp [← w.hπ])).imp fun _ k => .inl (w.π.eq_symm_apply.1 k)
    --> k : Λ × Fin 2 → ℕ;  w : Wire e k
    --> ⊢ ∃ j, w.π (w.f ((e i).2.2, (e i).1) j) = i ∨ w.f ((e i).2.2, (e i).1) j = i
    · exact ((w.f2 _ i).1 rfl).imp fun _ => .inr⟩
  obtain ⟨j, k | k⟩ | ⟨j, k | k⟩ := Fin.exists_fin_two.1 this
  --> w : Wire e k✝¹;  j : Fin (k✝¹ (x, 0));  k : w.π (w.f (x, 0) j) = i
  exacts [⟨.inl (.inl j), k⟩, ⟨.inl (.inr j), k⟩, ⟨.inr (.inl j), k⟩, ⟨.inr (.inr j), k⟩]
end Wire

namespace Sys
variable (S : Sys Λ T I)
def vtx (A : Finset T) {k} (η : Fin k ⊕ Fin k → T) : ℂ :=
  bd (S.g A) (fun i => S.a A (η (.inl i))) fun i => S.b A (η (.inr i))
def Fv (ρ : Finset T → ℝ) (k j) (η : (Fin k ⊕ Fin k) ⊕ Fin j ⊕ Fin j → T) : ℂ :=
  ∑ A, ρ A * (S.vtx A (η ∘ .inl) * S.vtx A (η ∘ .inr))

def big (A : Λ → Finset T) (e : α → Ed Λ) (ω : α → T) : ℂ := bd (siteD fun p : Λ × Fin 2 => S.g (A p.1))
  (loc (fun i => src (e i)) fun i => S.a (A (src (e i)).1) (ω i))
  (loc (fun i => tgt (e i)) fun i => S.b (A (tgt (e i)).1) (ω i))
def avg (ρ : Finset T → ℝ) (e : α → Ed Λ) (ω : α → T) : ℂ := ∑ A : Λ → Finset T, (∏ x, (ρ (A x) : ℂ)) * S.big A e ω
def valT (ρ : Finset T → ℝ) (e : α → Ed Λ) : ℂ := ∑ ω : α → T, (∏ i, S.o (e i).2.1 (e i).2.2 (ω i)) * S.avg ρ e ω
def val (ρ : Finset T → ℝ) (m : Multiset (Ed Λ)) : ℂ := S.valT ρ fun i : m => i.1

lemma val_ms (ρ) (e : α → Ed Λ) : S.val ρ (ms e) = S.valT ρ e := by
  have key {β : Type} [Fintype β] [DecidableEq β] (f : β → Ed Λ) (h : ms f = ms e) : S.valT ρ f = S.valT ρ e := by
    obtain ⟨π, rfl⟩ : ∃ π : α ≃ β, f ∘ π = e := ⟨_, funext (Equiv.ofFiberEquiv_map fun c => Fintype.equivOfCardEq (by
      --> c : Ed Λ  ⊢ Fintype.card { a // e a = c } = Fintype.card { b // f b = c }
      have := congrArg (Multiset.count c) h.symm
      --> this : Multiset.count c (ms e) = Multiset.count c (ms f)
      simp only [ms, Multiset.count_map, eq_comm (a := c), Fintype.card_subtype] at this ⊢; /-> this : (Multiset.filter (fun x => e x = c) univ.val).card = (Multiset.filter (fun x => f x = c) univ.val).card  ⊢ #{x | e x = c} = #{x | f x = c} -/ exact this))⟩
    --> ⊢ S.valT ρ f = S.valT ρ (f ∘ ⇑π)
    refine Fintype.sum_equiv (π.symm.arrowCongr (.refl T)) _ _ fun ω => congrArg₂ _ (π.prod_comp _).symm ?_
    --> ω : β → T  ⊢ S.avg ρ f ω = S.avg ρ (f ∘ ⇑π) ((π.symm.arrowCongr (Equiv.refl T)) ω)
    exact sum_congr rfl fun A _ => congrArg _ (bd_equiv _ _ _ π).symm
  exact key _ (Multiset.map_univ_coe _)

lemma ms_coe (m : Multiset (Ed Λ)) : ms (fun i : m => i.1) = m := Multiset.map_univ_coe _
lemma ms_surj (m : Multiset (Ed Λ)) : ∃ (α : Type) (_ : Fintype α) (_ : DecidableEq α) (e : α → Ed Λ), ms e = m :=
  ⟨m, _, inferInstance, _, ms_coe m⟩

lemma val_unbal (ρ) {m} (h : ¬ Bal m) : S.val ρ m = 0 := by
  rw [← ms_coe m, bal_iff, not_forall] at h
  --> h : ∃ x, ¬#{i | tgt i.fst = x} = #{i | src i.fst = x}
  obtain ⟨p, h⟩ := h
  --> p : Λ × Fin 2;  h : ¬#{i | tgt i.fst = p} = #{i | src i.fst = p}
  exact sum_eq_zero fun _ _ => mul_eq_zero_of_right _ (sum_eq_zero fun _ _ =>
    mul_eq_zero_of_right _ (bd_unbal _ _ _ _ _ p (Ne.symm h)))



lemma bd_empty [IsEmpty α] (X : Matrix T T ℂ) (a b : α → T → ℂ) : bd X a b = det X :=
  (det_submatrix_equiv_self (Equiv.sumEmpty T α).symm _).symm

structure Normal (ρ : Finset T → ℝ) : Prop where
  eq : ∑ A, ρ A * det (S.g A) ^ 2 = 1

variable {S} {ρ : Finset T → ℝ}
lemma Normal.wire (h : S.Normal ρ) {e : α → Ed β} {k} (w : Wire e k) {ι : β → Λ} (hι : ι.Injective) :
    S.val ρ (ms fun i => ((e i).1, ι (e i).2.1, ι (e i).2.2)) = w.N (fun i => S.o (ι (e i).2.1) (ι (e i).2.2)) fun _ => .toLp 2 (S.Fv ρ _ _) := by
  have pm {n} {f : Fin n → α} (a : f.Injective) {P} [DecidablePred P] (b : ∀ i, P i ↔ ∃ j, f j = i) (X : Matrix I I ℂ) (u v) :
      bd X (u ∘ f) (v ∘ f) = pmin (bmat X u v) (univ.disjSum {i | P i}) := by
    rw [bd, bmat_comp]; /-> ⊢ ((bmat X u v).submatrix (Sum.map id f) (Sum.map id f)).det = pmin (bmat X u v) (univ.disjSum {i | P i}) -/ exact det_inj _ (by simp [a, Function.injective_id]) (by simp [b])
  choose f f1 f2 using enum (fun i => (ι (e i).2.2, (e i).1)) fun _ => rfl
  --> f : (p : Λ × Fin 2) → Fin #{i | (ι (e i).2.2, (e i).1) = p} → α
  --> f1 : ∀ (p : Λ × Fin 2), Function.Injective (f p)
  --> f2 : ∀ (p : Λ × Fin 2) (i : α), (ι (e i).2.2, (e i).1) = p ↔ ∃ j, f p j = i
  rw [val_ms, w.N_eq, Finset.mul_sum]
  --> ⊢ (S.valT ρ …) = ∑ i, ↑↑(Equiv.Perm.sign w.π) * ((∏ i_1, S.o (ι (e i_1).2.1) (ι (e i_1).2.2) (i i_1)) * ∏ x, (WithLp.toLp 2 (S.Fv ρ (k (x, 0)) (k (x, 1)))).ofLp (i ∘ w.leg x))
  refine sum_congr rfl fun ω _ => (congrArg _ ?_).trans (mul_left_comm ..)
  --> ω : α → T;  x✝ : ω ∈ univ
  --> ⊢ S.avg ρ (fun i => ((e i).1, ι (e i).2.1, ι (e i).2.2)) ω = ↑↑(Equiv.Perm.sign w.π) * ∏ x, … (ω ∘ w.leg x)
  have p (i) := Prod.mk.inj (w.hπ i)
  --> p : ∀ (i : α), (e (w.π i)).2.1 = (e i).2.2 ∧ (e (w.π i)).1 = (e i).1
  have q (x j) := Prod.mk.inj ((f2 x _).2 ⟨j, rfl⟩)
  --> q : ∀ (x : Λ × Fin 2) (j : Fin #{i | (ι (e i).2.2, (e i).1) = x}), ι (e (f x j)).2.2 = x.1 ∧ (e (f x j)).1 = x.2
  trans w.π.sign * ∏ x, ∑ A, ρ A * ∏ s, bd (S.g A) ((fun i => S.a A (ω (w.π i))) ∘ f (x, s)) ((fun i => S.b A (ω i)) ∘ f (x, s))
  --> ⊢ … = ↑↑(Equiv.Perm.sign w.π) * ∏ x, ∑ A, ↑(ρ A) * ∏ s, bd (S.g A) ((fun i => S.a A (ω (w.π i))) ∘ f (x, s)) ((fun i => S.b A (ω i)) ∘ f (x, s))
  · simp only [Fintype.prod_sum, Finset.mul_sum, avg, big, src, tgt]
    --> ⊢ ∑ A, (∏ x, ↑(ρ (A x))) * bd (siteD fun p => S.g (A p.1)) (loc (fun i => (ι (e i).2.1, (e i).1)) fun i => S.a (A (ι (e i).2.1)) (ω i)) (loc (fun i => (ι (e i).2.2, (e i).1)) fun i => S.b (A (ι (e i).2.2)) (ω i)) = ∑ i, ↑↑(Equiv.Perm.sign w.π) * ∏ i_1, ↑(ρ (i i_1)) * ∏ s, bd (S.g (i i_1)) ((fun i_2 => S.a (i i_1) (ω (w.π i_2))) ∘ f (i_1, s)) ((fun i_2 => S.b (i i_1) (ω i_2)) ∘ f (i_1, s))
    congr! 1 with A
    --> A : Λ → Finset T;  a✝ : A ∈ univ
    --> ⊢ … = ↑↑(Equiv.Perm.sign w.π) * ∏ i, ↑(ρ (A i)) * ∏ s, bd (S.g (A i)) ((fun i_1 => S.a (A i) (ω (w.π i_1))) ∘ f (i, s)) ((fun i_1 => S.b (A i) (ω i_1)) ∘ f (i, s))
    rw [bd_factor _ _ _ _ _ w.π (by simp [p]) f f1 f2, mul_left_comm, Fintype.prod_prod_type, ← prod_mul_distrib]
    --> ⊢ ↑↑(Equiv.Perm.sign w.π) * ∏ x, ↑(ρ (A x)) * ∏ y, bd (S.g (A (x, y).1)) ((fun i => S.a (A (ι (e i).2.1)) (ω i)) ∘ ⇑w.π ∘ f (x, y)) ((fun i => S.b (A (ι (e i).2.2)) (ω i)) ∘ f (x, y)) = …
    simp only [Function.comp_def, p, q]
  --> ⊢ ↑↑(Equiv.Perm.sign w.π) * ∏ x, ∑ A, ↑(ρ A) * ∏ s, bd (S.g A) ((fun i => S.a A (ω (w.π i))) ∘ f (x, s)) ((fun i => S.b A (ω i)) ∘ f (x, s)) = …
  refine congrArg _ (Fintype.prod_of_injective ι hι _ _ (fun x k => ?_) fun x => ?_).symm
  --> w : Wire e k✝;  x : Λ;  k : x ∉ Set.range ι
  --> ⊢ ∑ A, ↑(ρ A) * ∏ s, bd (S.g A) ((fun i => S.a A (ω (w.π i))) ∘ f (x, s)) ((fun i => S.b A (ω i)) ∘ f (x, s)) = 1
  · have this (s) : IsEmpty _ := ⟨fun j => k ⟨_, (q (x, s) j).1⟩⟩
    --> this : ∀ (s : Fin 2), IsEmpty (Fin #{i | (ι (e i).2.2, (e i).1) = (x, s)})
    simp only [bd_empty]; /-> ⊢ ∑ x, ↑(ρ x) * ∏ x_1, (S.g x).det = 1 -/ simpa using h.eq
  --> x : β
  --> ⊢ … = ∑ A, ↑(ρ A) * ∏ s, bd (S.g A) ((fun i => S.a A (ω (w.π i))) ∘ f (ι x, s)) ((fun i => S.b A (ω i)) ∘ f (ι x, s))
  have this (s) := @pm _ _ (f1 (ι x, s)) (fun i => tgt (e i) = (x, s)) _ fun i => by rw [← f2]; /-> s : Fin 2;  i : α  ⊢ tgt (e i) = (x, s) ↔ (ι (e i).2.2, (e i).1) = (ι x, s) -/ simp [tgt, hι.eq_iff]
  --> this : ∀ (s : Fin 2) (X : Matrix I I ℂ) (u v : α → I → ℂ), bd X (u ∘ f (ι x, s)) (v ∘ f (ι x, s)) = pmin (bmat X u v) (univ.disjSum {i | tgt (e i) = (x, s)})
  simp only [this, ← pm (w.f1 _) (w.f2 _), Fin.prod_univ_two]; /-> ⊢ S.Fv ρ (k (x, 0)) (k (x, 1)) (ω ∘ w.leg x) = ∑ x_1, ↑(ρ x_1) * (bd (S.g x_1) ((fun i => S.a x_1 (ω (w.π i))) ∘ w.f (x, 0)) ((fun i => S.b x_1 (ω i)) ∘ w.f (x, 0)) * bd (S.g x_1) ((fun i => S.a x_1 (ω (w.π i))) ∘ w.f (x, 1)) ((fun i => S.b x_1 (ω i)) ∘ w.f (x, 1))) -/ rfl

lemma Normal.one (h : S.Normal ρ) : ∑ A : Λ → Finset T, (∏ x, (ρ (A x) : ℂ)) * det (siteD fun p : Λ × Fin 2 => S.g (A p.1)) = 1 := by
  have := Fintype.prod_sum fun (_ : Λ) (A : Finset T) => ρ A * det (S.g A) ^ 2
  --> this : ∏ i, ∑ j, ↑(ρ j) * (S.g j).det ^ 2 = ∑ x, ∏ i, ↑(ρ (x i)) * (S.g (x i)).det ^ 2
  simpa [h.eq, det_siteD, Fintype.prod_prod_type, prod_mul_distrib, ← pmin_msk] using this.symm

lemma Normal.val_zero (h : S.Normal ρ) : S.val ρ 0 = 1 := by simp [val, valT, avg, big, bd_empty, h.one]

lemma Normal.val_add (h : S.Normal ρ) (X : Finset Λ) {m m' : Multiset (Ed Λ)} (h1 : ∀ e ∈ m, e.2.1 ∈ X ∧ e.2.2 ∈ X)
    (h2 : ∀ e ∈ m', e.2.1 ∉ X ∧ e.2.2 ∉ X) : S.val ρ (m + m') = S.val ρ m * S.val ρ m' := by
  obtain ⟨α, _, _, e, rfl⟩ := ms_surj m
  --> α : Type;  w✝¹ : Fintype α;  w✝ : DecidableEq α;  e : α → Ed Λ
  --> h1 : ∀ e_1 ∈ ms e, e_1.2.1 ∈ X ∧ e_1.2.2 ∈ X  ⊢ S.val ρ (ms e + m') = S.val ρ (ms e) * S.val ρ m'
  obtain ⟨β, _, _, f, rfl⟩ := ms_surj m'
  --> β : Type;  w✝¹ : Fintype β;  w✝ : DecidableEq β;  f : β → Ed Λ
  --> h2 : ∀ e ∈ ms f, e.2.1 ∉ X ∧ e.2.2 ∉ X  ⊢ S.val ρ (ms e + ms f) = S.val ρ (ms e) * S.val ρ (ms f)
  rw [show ms e + ms f = ms (Sum.elim e f) by simp [ms, ← univ_disjSum_univ, Multiset.disjSum]]
  --> ⊢ S.val ρ (ms (e ⊕ᵥ f)) = S.val ρ (ms e) * S.val ρ (ms f)
  simp only [val_ms, valT, sum_mul_sum]
  --> ⊢ ∑ ω, (∏ i, S.o ((e ⊕ᵥ f) i).2.1 ((e ⊕ᵥ f) i).2.2 (ω i)) * S.avg ρ (e ⊕ᵥ f) ω = ∑ i, ∑ j, (∏ i_1, S.o (e i_1).2.1 (e i_1).2.2 (i i_1)) * S.avg ρ e i * ((∏ i, S.o (f i).2.1 (f i).2.2 (j i)) * S.avg ρ f j)
  rw [← (Equiv.sumArrowEquivProdArrow _ _ _).symm.sum_comp, Fintype.sum_prod_type]
  --> ⊢ ∑ x, ∑ y, (∏ i, S.o ((e ⊕ᵥ f) i).2.1 ((e ⊕ᵥ f) i).2.2 ((Equiv.sumArrowEquivProdArrow α β T).symm (x, y) i)) * S.avg ρ (e ⊕ᵥ f) ((Equiv.sumArrowEquivProdArrow α β T).symm (x, y)) = …
  congr! 2 with ω _ η
  --> ω : α → T;  a✝¹ : ω ∈ univ;  η : β → T;  a✝ : η ∈ univ
  --> ⊢ (∏ i, S.o ((e ⊕ᵥ f) i).2.1 ((e ⊕ᵥ f) i).2.2 (… (ω, η) i)) * S.avg ρ (e ⊕ᵥ f) (… (ω, η)) = (∏ i, S.o (e i).2.1 (e i).2.2 (ω i)) * S.avg ρ e ω * ((∏ i, S.o (f i).2.1 (f i).2.2 (η i)) * S.avg ρ f η)
  rw [mul_mul_mul_comm, Fintype.prod_sum_type]; congr 1
  --> ⊢ S.avg ρ (e ⊕ᵥ f) ((Equiv.sumArrowEquivProdArrow α β T).symm (ω, η)) = S.avg ρ e ω * S.avg ρ f η
  rw [← mul_one (S.avg _ (Sum.elim e f) _), ← h.one]
  --> ⊢ … * ∑ A, (∏ x, ↑(ρ (A x))) * (siteD fun p => S.g (A p.1)).det = S.avg ρ e ω * S.avg ρ f η
  simp only [avg, sum_mul_sum, ← Fintype.sum_prod_type']
  --> ⊢ ∑ x, (∏ x_1, ↑(ρ (x.1 x_1))) * S.big x.1 (e ⊕ᵥ f) … * ((∏ x_1, ↑(ρ (x.2 x_1))) * (siteD fun p => S.g (x.2 p.1)).det) = ∑ x, (∏ x_1, ↑(ρ (x.1 x_1))) * S.big x.1 e ω * ((∏ x_1, ↑(ρ (x.2 x_1))) * S.big x.2 f η)
  refine Fintype.sum_bijective (fun p => (fun x => if x ∈ X then p.1 x else p.2 x, fun x => if x ∈ X then p.2 x else p.1 x))
    (Function.Involutive.bijective fun p => by simp +contextual) _ _ fun ⟨A, B⟩ => ?_
  --> x✝ : (Λ → Finset T) × (Λ → Finset T);  A B : Λ → Finset T  ⊢ (long)
  simp only [mul_mul_mul_comm _ (S.big _ _ _), ← prod_mul_distrib]
  --> ⊢ (∏ x, ↑(ρ (A x)) * ↑(ρ (B x))) * (S.big A (e ⊕ᵥ f) … * (siteD fun p => S.g (B p.1)).det) = (∏ x, ↑(ρ (if x ∈ X then A x else B x)) * ↑(ρ (if x ∈ X then B x else A x))) * (S.big (fun x => if x ∈ X then A x else B x) e ω * S.big (fun x => if x ∈ X then B x else A x) f η)
  have k1 (i) := h1 (e i) (by simp [ms])
  --> k1 : ∀ (i : α), (e i).2.1 ∈ X ∧ (e i).2.2 ∈ X
  have k2 (i) := h2 (f i) (by simp [ms])
  --> k2 : ∀ (i : β), (f i).2.1 ∉ X ∧ (f i).2.2 ∉ X
  congr 1
  --> ⊢ ∏ x, ↑(ρ (A x)) * ↑(ρ (B x)) = ∏ x, ↑(ρ (if x ∈ X then A x else B x)) * ↑(ρ (if x ∈ X then B x else A x))
  · congr! 1; /-> x✝ : Λ;  a✝ : x✝ ∈ univ  ⊢ ↑(ρ (A x✝)) * ↑(ρ (B x✝)) = ↑(ρ (if x✝ ∈ X then A x✝ else B x✝)) * ↑(ρ (if x✝ ∈ X then B x✝ else A x✝)) -/ split_ifs <;> ring
  --> ⊢ … * (siteD fun p => S.g (B p.1)).det = … * …
  convert bd_split (fun p => S.g (A p.1)) (fun p => S.g (B p.1)) (fun i => src (e i)) (fun i => tgt (e i))
    (fun i => src (f i)) (fun i => tgt (f i)) (fun i => S.a (A (e i).2.1) (ω i)) (fun i => S.b (A (e i).2.2) (ω i))
    (fun i => S.a (A (f i).2.1) (η i)) (fun i => S.b (A (f i).2.2) (η i)) (·.1 ∈ X) k1 k2 using 2
  --> ⊢ … = bd (siteD fun p => S.g (A p.1)) ((loc (fun i => src (e i)) fun i => S.a (A (e i).2.1) (ω i)) ⊕ᵥ loc (fun i => src (f i)) fun i => S.a (A (f i).2.1) (η i)) ((loc (fun i => tgt (e i)) fun i => S.b (A (e i).2.2) (ω i)) ⊕ᵥ loc (fun i => tgt (f i)) fun i => S.b (A (f i).2.2) (η i))
  · simp only [big]; /-> ⊢ bd (siteD fun p => S.g (A p.1)) (loc (fun i => src ((e ⊕ᵥ f) i)) fun i => S.a (A (src ((e ⊕ᵥ f) i)).1) (… (ω, η) i)) (loc (fun i => tgt ((e ⊕ᵥ f) i)) fun i => S.b (A (tgt ((e ⊕ᵥ f) i)).1) ((Equiv.sumArrowEquivProdArrow α β T).symm (ω, η) i)) = … -/ congr 1 <;> ext (i | i) <;> rfl
  --> ⊢ … = bd (siteD fun x => if x.1 ∈ X then S.g (A x.1) else S.g (B x.1)) (loc (fun i => src (e i)) fun i => S.a (A (e i).2.1) (ω i)) (loc (fun i => tgt (e i)) fun i => S.b (A (e i).2.2) (ω i))
  all_goals simp [big, src, tgt, k1, k2, apply_ite (S.g)]

variable (S)
def full (A : Λ → Finset T) (c : ℂ) : Matrix (Λ × I) (Λ × I) ℂ :=
  siteD (S.g ∘ A) + of fun i j => ∑ ω, c * S.o i.1 j.1 ω * (S.a (A i.1) ω i.2 * S.b (A j.1) ω j.2)

theorem expand (c) {N} (h : Fintype.card (Ed Λ × T) < N) : ∑ A : Λ → _, (∏ x, (ρ (A x) : ℂ)) * det (S.full A c) ^ 2 = ∑ l ∈ range N, (l.factorial : ℂ)⁻¹ *
    ∑ e : Fin l → Ed Λ, c ^ l * S.val ρ (ms e) := by
  have key (A) : det (S.full A c) ^ 2 = ∑ l ∈ range N, (l.factorial : ℂ)⁻¹ * ∑ e : Fin l → Ed Λ, ∑ ω : Fin l → T,
      (∏ i, c * S.o (e i).2.1 (e i).2.2 (ω i)) * S.big A e ω := by
    convert bd_expand (siteD fun p : Λ × Fin 2 => S.g (A p.1)) (fun e => c * S.o e.1.2.1 e.1.2.2 e.2)
      (loc (fun e => src e.1) fun e => S.a (A e.1.2.1) e.2) (loc (fun e => tgt e.1) fun e => S.b (A e.1.2.2) e.2) h using 1
    --> ⊢ (S.full A c).det ^ 2 = ((siteD fun p => S.g (A p.1)) + of fun i j => ∑ e, c * S.o e.1.2.1 e.1.2.2 e.2 * (loc (fun e => src e.1) (fun e => S.a (A e.1.2.1) e.2) e i * loc (fun e => tgt e.1) (fun e => S.b (A e.1.2.2) e.2) e j)).det
    · rw [← Fin.prod_const, ← det_siteD, ← det_submatrix_equiv_self
        (((Equiv.prodComm _ _).prodCongr (.refl _)).trans (Equiv.prodAssoc _ _ _))]
      --> ⊢ ((siteD fun _i => S.full A c).submatrix ⇑(((Equiv.prodComm Λ (Fin 2)).prodCongr (Equiv.refl I)).trans (Equiv.prodAssoc (Fin 2) Λ I)) ⇑(((Equiv.prodComm Λ (Fin 2)).prodCongr (Equiv.refl I)).trans (Equiv.prodAssoc (Fin 2) Λ I))).det = …
      congr 1; ext ⟨⟨x, a⟩, t⟩ ⟨⟨y, b⟩, s⟩
      --> t : I;  x : Λ;  a : Fin 2;  s : I;  y : Λ;  b : Fin 2
      --> ⊢ … … … ((x, a), t) ((y, b), s) = … ((x, a), t) ((y, b), s)
      simp only [Matrix.add_apply, of_apply]
      --> ⊢ … = siteD (fun p => S.g (A p.1)) ((x, a), t) ((y, b), s) + ∑ e, c * S.o e.1.2.1 e.1.2.2 e.2 * (loc (fun e => src e.1) (fun e => S.a (A e.1.2.1) e.2) e ((x, a), t) * loc (fun e => tgt e.1) (fun e => S.b (A e.1.2.2) e.2) e ((y, b), s))
      rw [Fintype.sum_prod_type, Fintype.sum_eq_single (a, x, y) fun e k => sum_eq_zero fun _ _ => by simp only [loc, src, tgt]; /-> e : Fin 2 × Λ × Λ;  k : e ≠ (a, x, y);  x✝¹ : T;  x✝ : x✝¹ ∈ univ  ⊢ c * S.o e.2.1 e.2.2 x✝¹ * ((if (e.2.1, e.1) = (x, a) then S.a (A e.2.1) x✝¹ t else 0) * if (e.2.2, e.1) = (y, b) then S.b (A e.2.2) x✝¹ s else 0) = 0 -/ grind]
      --> ⊢ … = … + ∑ x_1, c * S.o ((a, x, y), x_1).1.2.1 ((a, x, y), x_1).1.2.2 ((a, x, y), x_1).2 * (loc (fun e => src e.1) (fun e => S.a (A e.1.2.1) e.2) ((a, x, y), x_1) ((x, a), t) * loc (fun e => tgt e.1) (fun e => S.b (A e.1.2.2) e.2) ((a, x, y), x_1) ((y, b), s))
      by_cases e : a = b <;> simp [siteD, full, loc, src, tgt, e]
    --> ⊢ … = ∑ k ∈ range N, (↑k.factorial)⁻¹ * ∑ f, (∏ i, c * S.o (f i).1.2.1 (f i).1.2.2 (f i).2) * bd (siteD fun p => S.g (A p.1)) ((loc (fun e => src e.1) fun e => S.a (A e.1.2.1) e.2) ∘ f) ((loc (fun e => tgt e.1) fun e => S.b (A e.1.2.2) e.2) ∘ f)
    simp only [← Fintype.sum_prod_type']; congr! 2
    --> a✝ : x✝ ∈ range N  ⊢ ∑ x, (∏ i, c * S.o (x.1 i).2.1 (x.1 i).2.2 (x.2 i)) * S.big A x.1 x.2 = …
    exact (Fintype.sum_equiv (Equiv.arrowProdEquivProdArrow _ _ _) _ _ fun _ => rfl).symm
  simp only [key, val_ms, valT, avg, Finset.mul_sum]
  --> ⊢ ∑ x, ∑ x_1 ∈ range N, ∑ x_2, ∑ i, (∏ x_3, ↑(ρ (x x_3))) * ((↑x_1.factorial)⁻¹ * ((∏ i_1, c * S.o (x_2 i_1).2.1 (x_2 i_1).2.2 (i i_1)) * S.big x x_2 i)) = ∑ x ∈ range N, ∑ x_1, ∑ x_2, ∑ i, (↑x.factorial)⁻¹ * (c ^ x * ((∏ i, S.o (x_1 i).2.1 (x_1 i).2.2 (x_2 i)) * ((∏ x, ↑(ρ (i x))) * S.big i x_1 x_2)))
  iterate 3 refine sum_comm.trans (sum_congr rfl fun _ _ => ?_)
  --> x✝⁴ : x✝⁵ ∈ range N;  x✝³ : Fin x✝⁵ → Ed Λ;  x✝² : x✝³ ∈ univ;  x✝¹ : Fin x✝⁵ → T;  x✝ : x✝¹ ∈ univ
  --> ⊢ ∑ x, (∏ x_1, ↑(ρ (x x_1))) * ((↑x✝⁵.factorial)⁻¹ * ((∏ i, c * S.o (x✝³ i).2.1 (x✝³ i).2.2 (x✝¹ i)) * S.big x x✝³ x✝¹)) = ∑ i, (↑x✝⁵.factorial)⁻¹ * (c ^ x✝⁵ * ((∏ i, S.o (x✝³ i).2.1 (x✝³ i).2.2 (x✝¹ i)) * ((∏ x, ↑(ρ (i x))) * S.big i x✝³ x✝¹)))
  congr! 1; rw [prod_mul_distrib, Fin.prod_const]; /-> x✝⁵ : x✝⁶ ∈ range N;  x✝⁴ : Fin x✝⁶ → Ed Λ;  x✝³ : x✝⁴ ∈ univ;  x✝² : Fin x✝⁶ → T;  x✝¹ : x✝² ∈ univ;  x✝ : Λ → Finset T;  a✝ : x✝ ∈ univ  ⊢ (∏ x, ↑(ρ (x✝ x))) * ((↑x✝⁶.factorial)⁻¹ * ((c ^ x✝⁶ * ∏ x, S.o (x✝⁴ x).2.1 (x✝⁴ x).2.2 (x✝² x)) * S.big x✝ x✝⁴ x✝²)) = (↑x✝⁶.factorial)⁻¹ * (c ^ x✝⁶ * ((∏ i, S.o (x✝⁴ i).2.1 (x✝⁴ i).2.2 (x✝² i)) * ((∏ x, ↑(ρ (x✝ x))) * S.big x✝ x✝⁴ x✝²))) -/ ring
end Sys

end Hub
end
end

section -- H.Clus

noncomputable section
namespace Hub
open Finset Matrix
open scoped BigOperators ComplexConjugate
set_option autoImplicit false
set_option maxHeartbeats 400000
variable {Λ : Type} [Fintype Λ] [DecidableEq Λ]
abbrev Gr (Λ : Type) := Multiset (Ed Λ)
abbrev Al (Λ : Type) := MvPolynomial (Ed Λ) ℝ
def mon (m : Gr Λ) : Al Λ := MvPolynomial.monomial m.toFinsupp 1
@[simp] lemma mon_zero : mon (0 : Gr Λ) = 1 := by simp [mon]
lemma mon_add (m n : Gr Λ) : mon (m + n) = mon m * mon n := by simp [mon]
def ev : (Gr Λ → ℝ) →ₗ[ℝ] Al Λ →ₗ[ℝ] ℝ :=
  ((MvPolynomial.basisMonomials _ ℝ).constr ℝ).toLinearMap.comp (LinearMap.funLeft ℝ ℝ Finsupp.toMultiset)
@[simp] lemma ev_mon (f) (m : Gr Λ) : ev f (mon m) = f m :=
  ((MvPolynomial.basisMonomials _ ℝ).constr_basis ℝ _ _).trans (by simp)

@[simp] lemma ev_one (f : Gr Λ → ℝ) : ev f 1 = f 0 := by rw [← mon_zero, ev_mon]

inductive Pos (P : Gr Λ → Prop) : Al Λ → Prop
  | zero : Pos P 0
  | one {m} : P m → Pos P (mon m)
  | add {p q} : Pos P p → Pos P q → Pos P (p + q)
  | smul {p} {c : ℝ} : 0 ≤ c → Pos P p → Pos P (c • p)

section
variable {P Q R : Gr Λ → Prop} {p q : Al Λ} {f g : Gr Λ → ℝ}
lemma Pos.le (h : Pos P p) (k : ∀ m, P m → f m ≤ g m) : ev f p ≤ ev g p := by
  induction h <;> simp [add_le_add, mul_le_mul_of_nonneg_left, *]
lemma Pos.congr (h : Pos P p) (k : ∀ m, P m → f m = g m) : ev f p = ev g p := by
  induction h <;> simp [*]
lemma Pos.null (h : Pos P p) (k : ∀ m, P m → f m = 0) : ev f p = 0 := by simpa using h.congr (g := 0) k
lemma Pos.abs (h : Pos P p) : |ev f p| ≤ ev (|f ·|) p :=
  abs_le'.2 ⟨h.le fun _ _ => le_abs_self _, by simpa using h.le (f := -f) fun _ _ => neg_le_abs _⟩
lemma Pos.mul (h : Pos P p) (k : Pos Q q) (e : ∀ m n, P m → Q n → R (m + n)) : Pos R (p * q) := by
  induction h <;> try simp [add_mul, Pos.zero, Pos.add, Pos.smul, *]
  --> m✝ : Gr Λ;  a✝ : P m✝  ⊢ Pos R (mon m✝ * q)
  induction k <;> simp [mul_add, ← mon_add, Pos.zero, Pos.add, Pos.smul, Pos.one, *]
lemma Pos.ev_mul (h : Pos P p) (k : Pos Q q) {F : Gr Λ → ℝ} (e : ∀ m n, P m → Q n → F (m + n) = f m * g n) :
    ev F (p * q) = ev f p * ev g q := by
  induction h <;> simp [add_mul, mul_assoc, *]
  --> m✝ : Gr Λ;  a✝ : P m✝  ⊢ (ev F) (mon m✝ * q) = f m✝ * (ev g) q
  induction k <;> simp [mul_add, ← mon_add, mul_left_comm, *]
lemma Pos.sum {ι : Type*} {s : Finset ι} {p : ι → Al Λ} (h : ∀ i ∈ s, Pos P (p i)) : Pos P (∑ i ∈ s, p i) :=
  sum_induction _ _ (fun _ _ => .add) .zero h
end

def dp (p : Al Λ) (n : ℕ) : Al Λ := (n.factorial : ℝ)⁻¹ • p ^ n
@[simp] lemma dp_zero (p : Al Λ) : dp p 0 = 1 := by simp [dp]
lemma dp_add (p q : Al Λ) (n) : dp (p + q) n = ∑ i ∈ antidiagonal n, dp p i.1 * dp q i.2 := by
  rw [dp, (Commute.all p q).add_pow', Finset.smul_sum]
  --> ⊢ ∑ x ∈ HasAntidiagonal.antidiagonal n, (↑n.factorial)⁻¹ • n.choose x.1 • (p ^ x.1 * q ^ x.2) = …
  refine sum_congr rfl fun i h => ?_
  --> i : ℕ × ℕ;  h : i ∈ HasAntidiagonal.antidiagonal n
  --> ⊢ (↑n.factorial)⁻¹ • n.choose i.1 • (p ^ i.1 * q ^ i.2) = dp p i.1 * dp q i.2
  rw [dp, dp, smul_mul_smul_comm, ← Nat.cast_smul_eq_nsmul ℝ, smul_smul, ← mem_antidiagonal.1 h, Nat.cast_add_choose]
  --> ⊢ ((↑(i.1 + i.2).factorial)⁻¹ * (↑(i.1 + i.2).factorial / (↑i.1.factorial * ↑i.2.factorial))) • (p ^ i.1 * q ^ i.2) = ((↑i.1.factorial)⁻¹ * (↑i.2.factorial)⁻¹) • (p ^ i.1 * q ^ i.2)
  congr 1; /-> ⊢ (↑(i.1 + i.2).factorial)⁻¹ * … = (↑i.1.factorial)⁻¹ * (↑i.2.factorial)⁻¹ -/ field_simp

open Classical in
def ZP (P : Ed Λ → Prop) : Al Λ := ∑ e with P e, mon {e}

variable {P Q R : Ed Λ → Prop} {f g : Gr Λ → ℝ}
lemma pos_pow (P : Ed Λ → Prop) (n) : Pos (fun m => m.card = n ∧ ∀ e ∈ m, P e) (ZP P ^ n) := by
  induction n with
  --> ⊢ Pos (fun m => Multiset.card m = 0 ∧ ∀ e ∈ m, P e) (ZP P ^ 0)
  | zero => rw [pow_zero, ← mon_zero]; /-> ⊢ Pos (fun m => Multiset.card m = 0 ∧ ∀ e ∈ m, P e) (mon 0) -/ exact .one (by simp)
  | succ n ih =>
    --> ih : Pos (fun m => Multiset.card m = n ∧ ∀ e ∈ m, P e) (ZP P ^ n)
    --> ⊢ Pos (fun m => Multiset.card m = n + 1 ∧ ∀ e ∈ m, P e) (ZP P ^ (n + 1))
    rw [pow_succ]
    --> ⊢ Pos (fun m => Multiset.card m = n + 1 ∧ ∀ e ∈ m, P e) (ZP P ^ n * ZP P)
    exact ih.mul (Q := fun m => m.card = 1 ∧ ∀ e ∈ m, P e) (.sum fun e h => .one (by simpa using h)) (by grind [Multiset.card_add])
lemma pos_dp (P : Ed Λ → Prop) (n) : Pos (fun m => m.card = n ∧ ∀ e ∈ m, P e) (dp (ZP P) n) :=
  .smul (by positivity) (pos_pow P n)

lemma ZP_add (h : ∀ e, (R e ↔ P e ∨ Q e) ∧ (P e → ¬ Q e)) : ZP R = ZP P + ZP Q := by
  simp only [ZP, sum_filter, ← sum_add_distrib]; /-> ⊢ (∑ a, if R a then mon {a} else 0) = ∑ x, ((if P x then mon {x} else 0) + if Q x then mon {x} else 0) -/ exact sum_congr rfl fun e _ => by grind

open PowerSeries (coeff)
open scoped PowerSeries
def GF (P : Ed Λ → Prop) (f : Gr Λ → ℝ) : ℝ⟦X⟧ := .mk fun l => ev f (dp (ZP P) l)
lemma GF_coeff (l) : coeff l (GF P f) = ev f (dp (ZP P) l) := PowerSeries.coeff_mk _ _
lemma GF_congr (h : ∀ m, (∀ e ∈ m, P e) → f m = g m) : GF P f = GF P g :=
  congrArg PowerSeries.mk (funext fun _ => (pos_dp _ _).congr fun m k => h m k.2)
@[simp] lemma GF_zero : GF P 0 = 0 := by ext; /-> n✝ : ℕ  ⊢ (coeff n✝) (GF P 0) = (coeff n✝) 0 -/ simp [GF]
lemma GF_sum {ι : Type*} (s : Finset ι) (f : ι → Gr Λ → ℝ) : GF P (∑ i ∈ s, f i) = ∑ i ∈ s, GF P (f i) := by ext; /-> n✝ : ℕ  ⊢ (coeff n✝) (GF P (∑ i ∈ s, f i)) = (coeff n✝) (∑ i ∈ s, GF P (f i)) -/ simp [GF]
lemma GF_mul {F} (h : ∀ e, (R e ↔ P e ∨ Q e) ∧ (P e → ¬ Q e))
    (k : ∀ m n, (∀ e ∈ m, P e) → (∀ e ∈ n, Q e) → F (m + n) = f m * g n) : GF R F = GF P f * GF Q g := by
  ext l; simp only [GF_coeff, PowerSeries.coeff_mul, ZP_add h, dp_add, map_sum]
  --> l : ℕ
  --> ⊢ ∑ x ∈ HasAntidiagonal.antidiagonal l, (ev F) (dp (ZP P) x.1 * dp (ZP Q) x.2) = ∑ x ∈ HasAntidiagonal.antidiagonal l, (ev f) (dp (ZP P) x.1) * (ev g) (dp (ZP Q) x.2)
  exact sum_congr rfl fun i _ => (pos_dp _ _).ev_mul (pos_dp _ _) fun m n a b => k m n a.2 b.2
lemma GF_sub (h : ∀ e, Q e → P e) (k : ∀ m, f m ≠ 0 → ∀ e ∈ m, P e → Q e) : GF P f = GF Q f := by
  rw [GF_mul (P := Q) (Q := fun e => P e ∧ ¬ Q e) (f := f) (g := fun m => if m = 0 then 1 else 0) (by grind)]
  --> ⊢ (GF Q f * GF (fun e => P e ∧ ¬Q e) fun m => if m = 0 then 1 else 0) = GF Q f
  · convert mul_one (GF Q f)
    --> ⊢ (GF (fun e => P e ∧ ¬Q e) fun m => if m = 0 then 1 else 0) = 1
    ext (_ | l) <;> rw [GF_coeff]
    --> ⊢ (ev fun m => if m = 0 then 1 else 0) (dp (ZP fun e => P e ∧ ¬Q e) 0) = (coeff 0) 1
    · simp
    --> l : ℕ
    --> ⊢ (ev fun m => if m = 0 then 1 else 0) (dp (ZP fun e => P e ∧ ¬Q e) (l + 1)) = (coeff (l + 1)) 1
    · rw [(pos_dp _ _).null] <;> aesop
  --> ⊢ ∀ (m n : Gr Λ), (∀ e ∈ m, Q e) → (∀ e ∈ n, P e ∧ ¬Q e) → f (m + n) = f m * if n = 0 then 1 else 0
  intro m n _ b
  --> m n : Gr Λ;  a✝ : ∀ e ∈ m, Q e;  b : ∀ e ∈ n, P e ∧ ¬Q e
  rcases n.empty_or_exists_mem with rfl | ⟨e, he⟩
  --> b : ∀ e ∈ 0, P e ∧ ¬Q e  ⊢ f (m + 0) = f m * if 0 = 0 then 1 else 0
  · simp
  --> e : Ed Λ;  he : e ∈ n
  · rw [if_neg (by aesop), mul_zero]; by_contra c; /-> c : ¬f (m + n) = 0  ⊢ False -/ exact (b e he).2 (k _ c e (by simp [he]) (b e he).1)

def In (S : Finset Λ) (e : Ed Λ) : Prop := e.2.1 ∈ S ∧ e.2.2 ∈ S ∧ e.2.1 ≠ e.2.2
def Shut (m : Gr Λ) (X : Finset Λ) : Prop := ∀ e ∈ m, e.2.1 ∈ X ↔ e.2.2 ∈ X
open Classical in
def cpt (m : Gr Λ) (x : Λ) : Finset Λ := {y | ∀ X, Shut m X → x ∈ X → y ∈ X}
lemma cpt_self (m) (x : Λ) : x ∈ cpt m x := by simp [cpt]
lemma cpt_shut (m) (x : Λ) : Shut m (cpt m x) := fun e h => by
  --> ⊢ e.2.1 ∈ cpt m x ↔ e.2.2 ∈ cpt m x
  simp only [cpt, mem_filter_univ]; /-> ⊢ (∀ (X : Finset Λ), Shut m X → x ∈ X → e.2.1 ∈ X) ↔ ∀ (X : Finset Λ), Shut m X → x ∈ X → e.2.2 ∈ X -/ exact forall₂_congr fun X k => by rw [k e h]
lemma cpt_le {m X} {x : Λ} (h : Shut m X) (k : x ∈ X) : cpt m x ⊆ X := fun y e => by
  --> ⊢ y ∈ X
  simp only [cpt, mem_filter_univ] at e; /-> e : ∀ (X : Finset Λ), Shut m X → x ∈ X → y ∈ X -/ exact e X h k
def cval (val : Gr Λ → ℝ) (x : Λ) (m : Gr Λ) : ℝ := if ∀ e ∈ m, e.2.1 ∈ cpt m x then val m else 0
def rdeg (m : Gr Λ) (x : Λ) : ℕ := deg m x 0 + deg m x 2
@[simp] lemma deg_add (m n : Gr Λ) (x c) : deg (m + n) x c = deg m x c + deg n x c := by simp [deg]
@[simp] lemma deg_zero (x : Λ) (c) : deg 0 x c = 0 := rfl
lemma deg_null {m : Gr Λ} {x} (h : ∀ e ∈ m, e.2.1 ≠ x ∧ e.2.2 ≠ x) (c) : deg m x c = 0 :=
  Multiset.sum_eq_zero (Multiset.forall_mem_map_iff.2 fun e k => by simp [dg1, h e k])
lemma Bal.null {m : Gr Λ} (h : Bal m) {x} (k : rdeg m x = 0) (e) (he : e ∈ m) : e.2.1 ≠ x ∧ e.2.2 ≠ x := by
  obtain ⟨n, rfl⟩ := Multiset.exists_cons_of_mem he
  --> n : Multiset (Ed Λ);  h : Bal (e ::ₘ n);  k : rdeg (e ::ₘ n) x = 0;  he : e ∈ e ::ₘ n
  have := h x; simp only [rdeg, deg, Multiset.map_cons, Multiset.sum_cons] at this k
  --> this : dg1 e x 1 + (Multiset.map (fun x_1 => dg1 x_1 x 1) n).sum = dg1 e x 0 + (Multiset.map (fun x_1 => dg1 x_1 x 0) n).sum ∧ dg1 e x 3 + (Multiset.map (fun x_1 => dg1 x_1 x 3) n).sum = dg1 e x 2 + (Multiset.map (fun x_1 => dg1 x_1 x 2) n).sum
  --> k : dg1 e x 0 + (Multiset.map (fun x_1 => dg1 x_1 x 0) n).sum + (dg1 e x 2 + (Multiset.map (fun x_1 => dg1 x_1 x 2) n).sum) = 0
  simp only [dg1.eq_1 e] at this k; grind
lemma sum_rdeg (m : Gr Λ) : ∑ x, rdeg m x = m.card := by
  induction m using Multiset.induction with
  --> ⊢ ∑ x, rdeg 0 x = Multiset.card 0
  | empty => simp [rdeg]
  --> e : Ed Λ;  m : Multiset (Ed Λ);  ih : ∑ x, rdeg m x = m.card
  --> ⊢ ∑ x, rdeg (e ::ₘ m) x = (e ::ₘ m).card
  | cons e m ih => obtain ⟨s, e⟩ := e; /-> s : Fin 2;  e : Λ × Λ  ⊢ ∑ x, rdeg ((s, e) ::ₘ m) x = ((s, e) ::ₘ m).card -/ fin_cases s <;> simp [← ih, rdeg, deg, dg1.eq_1 (_, e), sum_add_distrib] <;> omega

structure IsVal (val : Gr Λ → ℝ) : Prop where
  zero : val 0 = 1
  bal : ∀ m, val m ≠ 0 → Bal m
  add : ∀ (X : Finset Λ) m n, (∀ e ∈ m, e.2.1 ∈ X ∧ e.2.2 ∈ X) → (∀ e ∈ n, e.2.1 ∉ X ∧ e.2.2 ∉ X) → val (m + n) = val m * val n

variable {val : Gr Λ → ℝ}
def Wt (val : Gr Λ → ℝ) (φ : ℕ → ℝ) (x : Λ) (X : Finset Λ) : ℝ⟦X⟧ :=
  GF (In univ) fun m => if cpt m x = X then φ (rdeg m x) * cval val x m else 0

lemma IsVal.split (h : IsVal val) (φ : ℕ → ℝ) {x S} (hx : x ∈ S) :
    GF (In S) (fun m => φ (rdeg m x) * val m) = ∑ X, if X ⊆ S then Wt val φ x X * GF (In (S \ X)) val else 0 := by
  rw [GF_congr (g := ∑ X, fun m => if cpt m x = X then φ (rdeg m x) * val m else 0) (by simp), GF_sum]
  --> ⊢ (∑ i, GF (In S) fun m => if cpt m x = i then φ (rdeg m x) * val m else 0) = …
  congr! 1 with X
  --> X : Finset Λ;  a✝ : X ∈ univ
  --> ⊢ (GF (In S) fun m => if cpt m x = X then φ (rdeg m x) * val m else 0) = …
  have c1 := (cpt_self · x)
  --> c1 : ∀ (x_1 : Gr Λ), x ∈ cpt x_1 x
  have c2 := (cpt_shut · x)
  --> c2 : ∀ (x_1 : Gr Λ), Shut x_1 (cpt x_1 x)
  unfold Shut at c2
  --> c2 : ∀ (x_1 : Gr Λ), ∀ e ∈ x_1, e.2.1 ∈ cpt x_1 x ↔ e.2.2 ∈ cpt x_1 x
  split_ifs with k
  swap; /-> k : ¬X ⊆ S  ⊢ (GF (In S) fun m => if cpt m x = X then φ (rdeg m x) * val m else 0) = 0 -/ · exact Eq.trans (GF_congr fun m a => if_neg fun e : cpt m x = X => k (e ▸ cpt_le (by grind [Shut, In]) hx)) GF_zero
  --> k : X ⊆ S
  --> ⊢ (GF (In S) fun m => if cpt m x = X then φ (rdeg m x) * val m else 0) = Wt val φ x X * GF (In (S \ X)) val
  by_cases j : x ∉ X
  --> j : x ∉ X
  · simp [Wt, show ∀ m, cpt m x ≠ X by grind, ← Pi.zero_def]
  --> j : ¬x ∉ X
  rw [GF_sub (Q := fun e => In X e ∨ In (S \ X) e) (by grind [In]) (by grind [In]), Wt,
    GF_sub (P := In univ) (Q := In X) (by grind [In]) (by grind [In, cval])]
  --> ⊢ (GF (fun e => In X e ∨ In (S \ X) e) …) = (GF (In X) fun m => if cpt m x = X then φ (rdeg m x) * cval val x m else 0) * GF (In (S \ X)) val
  refine GF_mul (by grind [In]) fun m n a b => ?_
  --> m n : Gr Λ;  a : ∀ e ∈ m, In X e;  b : ∀ e ∈ n, In (S \ X) e
  --> ⊢ (if cpt (m + n) x = X then φ (rdeg (m + n) x) * val (m + n) else 0) = (if cpt m x = X then φ (rdeg m x) * cval val x m else 0) * val n
  have e : cpt (m + n) x = cpt m x := by
    have := cpt_le (m := m) (by grind [Shut, In]) (not_not.1 j)
    --> this : cpt m x ⊆ X
    exact (cpt_le (by grind [Shut, In]) (c1 _)).antisymm (cpt_le (fun e k => c2 _ e (by simp [k])) (c1 _))
  simp only [e, rdeg, deg_add, deg_null (m := n) (x := x) (by grind [In]), h.add X m n (by grind [In]) (by grind [In]), cval]
  --> ⊢ (if cpt m x = X then φ (deg m x 0 + 0 + (deg m x 2 + 0)) * (val m * val n) else 0) = (if cpt m x = X then φ (deg m x 0 + deg m x 2) * if ∀ e ∈ m, e.2.1 ∈ cpt m x then val m else 0 else 0) * val n
  grind [In]

def nm (t : ℕ → ℝ) (n : ℕ) (F : ℝ⟦X⟧) : ℝ := ∑ l ∈ range n, |t l * coeff l F|
variable {t a b : ℕ → ℝ} {n : ℕ} {F G : ℝ⟦X⟧}
lemma nm_nonneg : 0 ≤ nm t n F := by unfold nm; /-> ⊢ 0 ≤ ∑ l ∈ range n, |t l * (coeff l) F| -/ positivity
@[simp] lemma nm_zero : nm t n 0 = 0 := by simp [nm]
lemma nm_add : nm t n (F + G) ≤ nm t n F + nm t n G := by
  simp only [nm, ← sum_add_distrib, map_add, mul_add]; gcongr; /-> x : ℕ;  a✝ : x ∈ range n  ⊢ |t x * (coeff x) F + t x * (coeff x) G| ≤ |t x * (coeff x) F| + |t x * (coeff x) G| -/ apply abs_add_le
lemma nm_sum {ι : Type*} (s : Finset ι) (F : ι → _) : nm t n (∑ i ∈ s, F i) ≤ ∑ i ∈ s, nm t n (F i) :=
  le_sum_of_subadditive _ (by simp) (fun _ _ => nm_add) _ _
lemma nm_mul {m} (h : ∀ i j, i + j < n → coeff i F ≠ 0 → coeff j G ≠ 0 → j < m ∧ |t (i + j)| ≤ a i * b j) :
    nm t n (F * G) ≤ nm a n F * nm b m G := by
  simp only [nm, PowerSeries.coeff_mul, Finset.mul_sum _ _ (t _)]
  --> ⊢ ∑ x ∈ range n, |∑ i ∈ HasAntidiagonal.antidiagonal x, t x * ((coeff i.1) F * (coeff i.2) G)| ≤ (∑ l ∈ range n, |a l * (coeff l) F|) * ∑ l ∈ range m, |b l * (coeff l) G|
  refine (sum_le_sum fun _ _ => abs_sum_le_sum_abs _ _).trans ?_
  --> ⊢ ∑ i ∈ range n, ∑ i_1 ∈ HasAntidiagonal.antidiagonal i, |t i * ((coeff i_1.1) F * (coeff i_1.2) G)| ≤ …
  rw [sum_mul_sum, ← sum_product', sum_sigma', ← sum_filter_ne_zero]
  --> ⊢ ∑ x ∈ (range n).sigma HasAntidiagonal.antidiagonal with |t x.fst * ((coeff x.snd.1) F * (coeff x.snd.2) G)| ≠ 0, |t x.fst * ((coeff x.snd.1) F * (coeff x.snd.2) G)| ≤ ∑ x ∈ range n ×ˢ range m, |a x.1 * (coeff x.1) F| * |b x.2 * (coeff x.2) G|
  refine (sum_le_sum ?_).trans ((sum_image (g := fun p : Σ _ : ℕ, ℕ × ℕ => p.2) ?_).ge.trans
    (sum_le_sum_of_subset_of_nonneg ?_ (by intros; /-> i✝ : ℕ × ℕ;  a✝¹ : i✝ ∈ range n ×ˢ range m;  a✝ : i✝ ∉ image (fun p => p.snd) ({x ∈ (range n).sigma HasAntidiagonal.antidiagonal | |t x.fst * ((coeff x.snd.1) F * (coeff x.snd.2) G)| ≠ 0})  ⊢ 0 ≤ |a i✝.1 * (coeff i✝.1) F| * |b i✝.2 * (coeff i✝.2) G| -/ positivity)))
  rotate_left
  --> ⊢ Set.InjOn (fun p => p.snd) ↑({x ∈ … | …})
  · rintro ⟨l, i⟩ a ⟨k, j⟩ b rfl; simp at a b ⊢; /-> h : ∀ (i j : ℕ), i + j < n → (coeff i) F ≠ 0 → (coeff j) G ≠ 0 → j < m ∧ |t (i + j)| ≤ a✝ i * b✝ j;  l : ℕ;  i : ℕ × ℕ;  k : ℕ;  a : (l < n ∧ i.1 + i.2 = l) ∧ ¬t l = 0 ∧ ¬(coeff i.1) F = 0 ∧ ¬(coeff i.2) G = 0;  b : (k < n ∧ i.1 + i.2 = k) ∧ ¬t k = 0 ∧ ¬(coeff i.1) F = 0 ∧ ¬(coeff i.2) G = 0  ⊢ l = k -/ omega
  --> ⊢ image (fun p => p.snd) ({x ∈ … | …}) ⊆ range n ×ˢ range m
  · rw [image_subset_iff]; rintro ⟨l, i, j⟩ e; simp at e ⊢; /-> l i j : ℕ;  e : (l < n ∧ i + j = l) ∧ ¬t l = 0 ∧ ¬(coeff i) F = 0 ∧ ¬(coeff j) G = 0  ⊢ i < n ∧ j < m -/ grind
  --> ⊢ ∀ i ∈ {x ∈ … | …}, |t i.fst * ((coeff i.snd.1) F * (coeff i.snd.2) G)| ≤ |a i.snd.1 * (coeff i.snd.1) F| * |b i.snd.2 * (coeff i.snd.2) G|
  · rintro ⟨l, i, j⟩ e
    --> l i j : ℕ
    --> e : ⟨l, (i, j)⟩ ∈ {x ∈ (range n).sigma HasAntidiagonal.antidiagonal | |t x.fst * ((coeff x.snd.1) F * (coeff x.snd.2) G)| ≠ 0}
    --> ⊢ |t ⟨l, (i, j)⟩.fst * ((coeff ⟨l, (i, j)⟩.snd.1) F * (coeff ⟨l, (i, j)⟩.snd.2) G)| ≤ |a ⟨l, (i, j)⟩.snd.1 * (coeff ⟨l, (i, j)⟩.snd.1) F| * |b ⟨l, (i, j)⟩.snd.2 * (coeff ⟨l, (i, j)⟩.snd.2) G|
    simp at e; obtain ⟨⟨e1, rfl⟩, -, e2, e3⟩ := e
    --> e1 : i + j < n;  e2 : ¬(coeff i) F = 0;  e3 : ¬(coeff j) G = 0
    --> ⊢ |t ⟨i + j, (i, j)⟩.fst * ((coeff ⟨i + j, (i, j)⟩.snd.1) F * (coeff ⟨i + j, (i, j)⟩.snd.2) G)| ≤ |a ⟨i + j, (i, j)⟩.snd.1 * (coeff ⟨i + j, (i, j)⟩.snd.1) F| * |b ⟨i + j, (i, j)⟩.snd.2 * (coeff ⟨i + j, (i, j)⟩.snd.2) G|
    dsimp only; grw [abs_mul, (h i j e1 e2 e3).2, le_abs_self (a i * b j)]; /-> ⊢ |a i * b j| * |(coeff i) F * (coeff j) G| ≤ |a i * (coeff i) F| * |b j * (coeff j) G| -/ simp [mul_mul_mul_comm]

lemma nm_Wt (φ : ℕ → ℝ) (x : Λ) (w : ℕ → ℝ) (w0 : ∀ v, 0 ≤ w v) : ∑ X, nm t n (Wt val φ x X) * w #X ≤
    ∑ l ∈ range n, ev (fun m => |t l| * w #(cpt m x) * |φ (rdeg m x) * cval val x m|) (dp (ZP (In univ)) l) := by
  simp only [nm, Finset.sum_mul, Wt, GF_coeff]
  --> ⊢ ∑ x_1, ∑ i ∈ range n, |t i * (ev fun m => if cpt m x = x_1 then φ (rdeg m x) * cval val x m else 0) (dp (ZP (In univ)) i)| * w #x_1 ≤ …
  rw [sum_comm]; gcongr with l
  --> l : ℕ;  a✝ : l ∈ range n  ⊢ ∑ x_1, |t l * … (dp (ZP (In univ)) l)| * w #x_1 ≤ …
  refine (sum_le_sum (g := fun X => ev ((|t l| * w #X) • fun m => |if cpt m x = X then φ (rdeg m x) * cval val x m else 0|)
    (dp (ZP (In univ)) l)) fun X _ => ?_).trans_eq ?_
  --> X : Finset Λ;  x✝ : X ∈ univ
  --> ⊢ |t l * (ev fun m => if cpt m x = X then φ (rdeg m x) * cval val x m else 0) (dp (ZP (In univ)) l)| * w #X ≤ (ev ((|t l| * w #X) • fun m => |if cpt m x = X then φ (rdeg m x) * cval val x m else 0|)) (dp (ZP (In univ)) l)
  · have := w0 #X; grw [abs_mul, (pos_dp _ _).abs, mul_right_comm, map_smul]; /-> this : 0 ≤ w #X  ⊢ |t l| * w #X * (ev fun x_1 => |if cpt x_1 x = X then φ (rdeg x_1 x) * cval val x x_1 else 0|) (dp (ZP (In univ)) l) ≤ ((|t l| * w #X) • ev …) (dp (ZP (In univ)) l) -/ rfl
  --> ⊢ ∑ i, (ev ((|t l| * w #i) • fun m => |if cpt m x = i then φ (rdeg m x) * cval val x m else 0|)) (dp (ZP (In univ)) l) = …
  rw [← LinearMap.sum_apply, ← map_sum]; congr 2; ext m; /-> m : Gr Λ  ⊢ (∑ x_1, (|t l| * w #x_1) • fun m => |if cpt m x = x_1 then φ (rdeg m x) * cval val x m else 0|) m = … -/ simp [apply_ite abs]

theorem IsVal.ks (h : IsVal val) {A : ℝ} (A0 : 0 ≤ A) (a0 : a 0 = 1) (a1 : ∀ i j, i + j < n → |a (i + j)| ≤ a i * a j)
    (H : ∀ x, ∑ X, nm a n (Wt val (fun k => if k = 0 then 0 else -1) x X) * (1 + A) ^ #X ≤ A) (S X : Finset Λ) :
    nm a n (GF (In (S \ X)) val * (GF (In S) val)⁻¹ - 1) ≤ (1 + A) ^ #X - 1 := by
  have inv (S) : GF (In S) val * (GF (In S) val)⁻¹ = 1 := PowerSeries.mul_inv_cancel _ (by simp [GF, h.zero])
  induction n generalizing S X with
  --> a1 : ∀ (i j : ℕ), i + j < 0 → |a (i + j)| ≤ a i * a j
  --> H : ∀ (x : Λ), ∑ X, nm a 0 (Wt val (fun k => if k = 0 then 0 else -1) x X) * (1 + A) ^ #X ≤ A
  --> ⊢ nm a 0 (GF (In (S \ X)) val * (GF (In S) val)⁻¹ - 1) ≤ (1 + A) ^ #X - 1
  | zero => simp [nm, one_le_pow₀, A0]
  | succ n ih =>
  --> ih : (∀ (i j : ℕ), i + j < n → |a (i + j)| ≤ a i * a j) → (∀ (x : Λ), ∑ X, nm a n (Wt val (fun k => if k = 0 then 0 else -1) x X) * (1 + A) ^ #X ≤ A) → ∀ (S X : Finset Λ), nm a n (GF (In (S \ X)) val * (GF (In S) val)⁻¹ - 1) ≤ (1 + A) ^ #X - 1
  --> a1 : ∀ (i j : ℕ), i + j < n + 1 → |a (i + j)| ≤ a i * a j
  --> H : ∀ (x : Λ), ∑ X, nm a (n + 1) (Wt val (fun k => if k = 0 then 0 else -1) x X) * (1 + A) ^ #X ≤ A
  --> ⊢ nm a (n + 1) (GF (In (S \ X)) val * (GF (In S) val)⁻¹ - 1) ≤ (1 + A) ^ #X - 1
  specialize ih (by grind) fun x => le_trans (by unfold nm; gcongr; omega) (H x)
  --> ih : ∀ (S X : Finset Λ), nm a n (GF (In (S \ X)) val * (GF (In S) val)⁻¹ - 1) ≤ (1 + A) ^ #X - 1
  have one (S x) : nm a (n + 1) (GF (In (erase S x)) val * (GF (In S) val)⁻¹ - 1) ≤ A := by
    by_cases! hx : x ∉ S
    --> hx : x ∉ S
    · simp [hx, inv, A0]
    --> hx : x ∈ S
    have e : GF (In (S.erase x)) val = GF (In S) val + GF (In S) fun m => (if rdeg m x = 0 then 0 else -1) * val m := by
      trans GF (In S) (val + fun m => (if rdeg m x = 0 then 0 else -1) * val m)
      swap; /-> ⊢ GF (In S) (val + …) = GF (In S) val + GF (In S) fun m => (if rdeg m x = 0 then 0 else -1) * val m -/ · ext; /-> ⊢ (coeff n✝) (GF (In S) …) = (coeff n✝) (GF (In S) val + …) -/ simp [GF]
      --> ⊢ GF (In (S.erase x)) val = GF (In S) (val + fun m => (if rdeg m x = 0 then 0 else -1) * val m)
      rw [GF_sub (P := In S) (Q := In (S.erase x)) (by grind [In]) fun m k => ?_]
      --> ⊢ GF (In (S.erase x)) val = GF (In (S.erase x)) (val + fun m => (if rdeg m x = 0 then 0 else -1) * val m)
      · exact GF_congr fun m k => by simp [rdeg, deg_null (m := m) (x := x) (by grind [In])]
      --> m : Gr Λ;  k : (val + fun m => (if rdeg m x = 0 then 0 else -1) * val m) m ≠ 0
      --> ⊢ ∀ e ∈ m, In S e → In (S.erase x) e
      dsimp at k; have := (h.bal m (by grind)).null (x := x) (by grind); /-> k : ¬val m + (if rdeg m x = 0 then 0 else -1) * val m = 0;  this : ∀ e ∈ m, e.2.1 ≠ x ∧ e.2.2 ≠ x -/ grind [In]
    rw [e, add_mul, inv, add_sub_cancel_left, h.split (fun k => if k = 0 then 0 else -1) hx, Finset.sum_mul]
    --> ⊢ nm a (n + 1) (∑ i, (if i ⊆ S then Wt val (fun k => if k = 0 then 0 else -1) x i * GF (In (S \ i)) val else 0) * (GF (In S) val)⁻¹) ≤ A
    refine (nm_sum _ _).trans ((sum_le_sum fun X _ => ?_).trans (H x))
    --> x✝ : X ∈ univ
    --> ⊢ nm a (n + 1) ((if X ⊆ S then Wt val (fun k => if k = 0 then 0 else -1) x X * GF (In (S \ X)) val else 0) * (GF (In S) val)⁻¹) ≤ nm a (n + 1) (Wt val (fun k => if k = 0 then 0 else -1) x X) * (1 + A) ^ #X
    split_ifs
    swap; /-> h✝ : ¬X ⊆ S  ⊢ nm a (n + 1) (0 * (GF (In S) val)⁻¹) ≤ … -/ · rw [zero_mul, nm_zero]; /-> ⊢ 0 ≤ nm a (n + 1) (Wt val (fun k => if k = 0 then 0 else -1) x X) * (1 + A) ^ #X -/ exact mul_nonneg nm_nonneg (by positivity)
    --> h✝ : X ⊆ S  ⊢ nm a (n + 1) (… * (GF (In S) val)⁻¹) ≤ …
    rw [mul_assoc]
    --> ⊢ nm a (n + 1) (… * (GF (In (S \ X)) val * (GF (In S) val)⁻¹)) ≤ …
    refine (nm_mul (m := n) fun i j e k _ => ⟨?_, a1 i j e⟩).trans (mul_le_mul_of_nonneg_left ?_ nm_nonneg)
    --> i j : ℕ;  e : i + j < n + 1;  k : (coeff i) (Wt val (fun k => if k = 0 then 0 else -1) x X) ≠ 0
    --> x✝ : (coeff j) (GF (In (S \ X)) val * (GF (In S) val)⁻¹) ≠ 0  ⊢ j < n
    · cases i; /-> e : 0 + j < n + 1;  k : (coeff 0) (Wt val (fun k => if k = 0 then 0 else -1) x X) ≠ 0 -/ exacts [by simp [Wt, GF, rdeg] at k, by omega]
    --> ⊢ nm a n (GF (In (S \ X)) val * (GF (In S) val)⁻¹) ≤ (1 + A) ^ #X
    · grw [← sub_add_cancel (_ * _) 1, nm_add, ih]; simp [nm, PowerSeries.coeff_one, apply_ite abs, a0]; /-> ⊢ ((1 + A) ^ #X - 1 + if 0 < n then 1 else 0) ≤ (1 + A) ^ #X -/ grind
  induction X using Finset.induction with
  --> ⊢ nm a (n + 1) (GF (In (S \ ∅)) val * (GF (In S) val)⁻¹ - 1) ≤ (1 + A) ^ #∅ - 1
  | empty => simp [inv]
  | insert x X hx ih =>
    --> x : Λ;  hx : x ∉ X
    --> ih : nm a (n + 1) (GF (In (S \ X)) val * (GF (In S) val)⁻¹ - 1) ≤ (1 + A) ^ #X - 1
    --> ⊢ nm a (n + 1) (GF (In (S \ insert x X)) val * (GF (In S) val)⁻¹ - 1) ≤ (1 + A) ^ #(insert x X) - 1
    have e (p q r s : ℝ⟦X⟧) (h : q * r = 1) : p * s - 1 = (p * r - 1) * (q * s - 1) + (p * r - 1) + (q * s - 1) := by
      linear_combination -p * s * h
    grw [sdiff_insert, e _ _ _ _ (inv (S \ X)), nm_add, nm_add, nm_mul (m := n + 1) fun i j e _ _ => ⟨by omega, a1 i j e⟩,
      one, ih, card_insert_of_notMem hx]
    --> ⊢ A * ((1 + A) ^ #X - 1) + A + ((1 + A) ^ #X - 1) ≤ (1 + A) ^ (#X + 1) - 1
    exacts [by apply Eq.le; ring, nm_nonneg]

theorem IsVal.linked (h : IsVal val) {A : ℝ} (A0 : 0 ≤ A) (a0 : a 0 = 1) (a1 : ∀ i j, i + j < n → |a (i + j)| ≤ a i * a j)
    (a2 : ∀ i j, i + j < n → i ≠ 0 → j ≠ 0 → |t (i + j)| ≤ b i * a j)
    (H : ∀ x, ∑ l ∈ range n, ev (fun m => |a l| * (1 + A) ^ #(cpt m x) * |(if rdeg m x = 0 then 0 else -1) * cval val x m|)
      (dp (ZP (In univ)) l) ≤ A) :
    ∃ U, (∀ l, coeff l (U * GF (In univ) val) = l * coeff l (GF (In univ) val)) ∧ ∑ l ∈ range n, t l * coeff l U ≤
      ∑ x, ∑ l ∈ range n, ev (fun m => t l * (rdeg m x * cval val x m) +
        |b l| * ((1 + A) ^ #(cpt m x) - 1) * |rdeg m x * cval val x m|) (dp (ZP (In univ)) l) := by
  have ks := h.ks A0 a0 a1 (fun x => (nm_Wt _ x ((1 + A) ^ ·) (by intro; positivity)).trans (H x)) univ
  --> ks : ∀ (X : Finset Λ), nm a n (GF (In (univ \ X)) val * (GF (In univ) val)⁻¹ - 1) ≤ (1 + A) ^ #X - 1
  refine ⟨(∑ x, GF (In univ) fun m => rdeg m x * val m) * (GF (In univ) val)⁻¹, fun l => ?_, ?_⟩
  --> l : ℕ
  --> ⊢ (coeff l) ((∑ x, GF (In univ) fun m => ↑(rdeg m x) * val m) * (GF (In univ) val)⁻¹ * GF (In univ) val) = ↑l * (coeff l) (GF (In univ) val)
  · rw [mul_assoc, PowerSeries.inv_mul_cancel _ (by simp [GF, h.zero]), mul_one, ← GF_sum, GF_coeff, GF_coeff,
      (pos_dp _ _).congr (g := (l : ℝ) • val) fun m k => by simp [← k.1, ← sum_rdeg, Finset.sum_mul]]
    --> ⊢ (ev (↑l • val)) (dp (ZP (In univ)) l) = ↑l * (ev val) (dp (ZP (In univ)) l)
    simp
  --> ⊢ ∑ l ∈ range n, t l * (coeff l) ((∑ x, GF (In univ) fun m => ↑(rdeg m x) * val m) * (GF (In univ) val)⁻¹) ≤ …
  simp only [Finset.sum_mul, map_sum, Finset.mul_sum]
  --> ⊢ ∑ x ∈ range n, ∑ i, t x * (coeff x) ((GF (In univ) fun m => ↑(rdeg m i) * val m) * (GF (In univ) val)⁻¹) ≤ …
  rw [sum_comm]; refine sum_le_sum fun x _ => ?_
  --> x : Λ;  x✝ : x ∈ univ
  --> ⊢ ∑ x_1 ∈ range n, t x_1 * (coeff x_1) ((GF (In univ) fun m => ↑(rdeg m x) * val m) * (GF (In univ) val)⁻¹) ≤ …
  have k := nm_Wt (val := val) (t := b) (n := n) (↑) x ((1 + A) ^ · - 1) (by simp [one_le_pow₀, A0])
  --> k : ∑ X, nm b n (Wt val Nat.cast x X) * ((1 + A) ^ #X - 1) ≤ ∑ l ∈ range n, (ev fun m => |b l| * ((1 + A) ^ #(cpt m x) - 1) * |↑(rdeg m x) * cval val x m|) (dp (ZP (In univ)) l)
  replace k := (nm_sum (t := t) (n := n) _ _).trans ((sum_le_sum fun X _ => (nm_mul fun i j e p q => ⟨by omega, a2 i j e
    (by rintro rfl; simp [Wt, GF, rdeg] at p) (by rintro rfl; simp [GF, h.zero] at q)⟩).trans
      (mul_le_mul_of_nonneg_left (ks X) nm_nonneg)).trans k)
  --> k : nm t n (∑ i, Wt val Nat.cast x i * (GF (In (univ \ i)) val * (GF (In univ) val)⁻¹ - 1)) ≤ …
  generalize hG : ∑ X, Wt val _ x X * _ = G at k
  --> G : ℝ⟦X⟧;  hG : ∑ X, Wt val Nat.cast x X * (GF (In (univ \ X)) val * (GF (In univ) val)⁻¹ - 1) = G
  --> k : nm t n G ≤ …
  have e : GF (In univ) (fun m => rdeg m x * val m) * (GF (In univ) val)⁻¹ = GF (In univ) (fun m => rdeg m x * cval val x m) + G := by
    rw [h.split (↑) (mem_univ x), GF_congr (f := fun m => _ * _) (g := ∑ X, fun m => if cpt m x = X then rdeg m x * cval val x m else 0)
      (by simp), GF_sum, ← hG, Finset.sum_mul, ← sum_add_distrib]
    --> ⊢ ∑ i, (if i ⊆ univ then Wt val Nat.cast x i * GF (In (univ \ i)) val else 0) * (GF (In univ) val)⁻¹ = ∑ x_1, ((GF (In univ) fun m => if cpt m x = x_1 then ↑(rdeg m x) * cval val x m else 0) + Wt val Nat.cast x x_1 * (GF (In (univ \ x_1)) val * (GF (In univ) val)⁻¹ - 1))
    congr! 1; simp only [Wt, subset_univ, if_true]; /-> x✝ : Finset Λ;  a✝ : x✝ ∈ univ  ⊢ (GF (In univ) fun m => if cpt m x = x✝ then ↑(rdeg m x) * cval val x m else 0) * GF (In (univ \ x✝)) val * (GF (In univ) val)⁻¹ = (GF (In univ) fun m => if cpt m x = x✝ then ↑(rdeg m x) * cval val x m else 0) + (GF (In univ) fun m => if cpt m x = x✝ then ↑(rdeg m x) * cval val x m else 0) * (GF (In (univ \ x✝)) val * (GF (In univ) val)⁻¹ - 1) -/ ring
  have lin (t : ℝ) (f g : Gr Λ → ℝ) (p) : ev (fun m => t * f m + g m) p = t * ev f p + ev g p := by
    change ev (t • f + g) p = _; /-> ⊢ (ev (t • f + g)) p = t * (ev f) p + (ev g) p -/ simp
  simp only [e, lin, map_add, mul_add, sum_add_distrib, GF_coeff]
  --> ⊢ ∑ x_1 ∈ range n, t x_1 * (ev fun m => ↑(rdeg m x) * cval val x m) (dp (ZP (In univ)) x_1) + ∑ x ∈ range n, t x * (coeff x) G ≤ ∑ x_1 ∈ range n, t x_1 * (ev fun m => ↑(rdeg m x) * cval val x m) (dp (ZP (In univ)) x_1) + ∑ x_1 ∈ range n, (ev fun m => |b x_1| * ((1 + A) ^ #(cpt m x) - 1) * |↑(rdeg m x) * cval val x m|) (dp (ZP (In univ)) x_1)
  grw [← k, nm]; gcongr; apply le_abs_self

end Hub
end
end

section -- H.Expl

noncomputable section
namespace Hub
open Finset Matrix
open scoped BigOperators ComplexConjugate
set_option autoImplicit false
set_option maxHeartbeats 400000
variable {Λ : Type} [Fintype Λ] [DecidableEq Λ]

def edge (c : ℕ) (x y : Λ) : Ed Λ := (if c < 2 then 0 else 1, if c % 2 = 0 then (x, y) else (y, x))
def colr (i a b c : ℕ) : ℕ := if i < a then 0 else if i < a + b then 1 else if i < a + b + c then 2 else 3
@[to_additive] lemma prod_colr {A : Type*} [CommMonoid A] (F : ℕ → A) (a b c d) :
    ∏ i ∈ range (a + b + c + d), F (colr i a b c) = F 0 ^ a * F 1 ^ b * F 2 ^ c * F 3 ^ d := by
  simp only [prod_range_add, pow_eq_prod_const]; /-> ⊢ (((∏ i ∈ range a, F (colr i a b c)) * ∏ x ∈ range b, F (colr (a + x) a b c)) * ∏ x ∈ range c, F (colr (a + b + x) a b c)) * ∏ x ∈ range d, F (colr (a + b + c + x) a b c) = (((∏ _k ∈ range a, F 0) * ∏ _k ∈ range b, F 1) * ∏ _k ∈ range c, F 2) * ∏ _k ∈ range d, F 3 -/ congr! 5 <;> grind [colr]

def fac (X : Finset Λ) (c : ℕ) (x : Λ) : Option Λ → Al Λ
  | none => ∑ y ∈ Xᶜ, mon {edge c x y}
  | some y => mon {edge c x y}
def tdg (c : ℕ) (p : Λ) (q : Option Λ) (x : Λ) (o : ℕ) : ℕ :=
  if p = x ∧ c = o ∨ q = some x ∧ c = o + 1 - 2 * (o % 2) then 1 else 0
lemma dg_edge {c} (h : c < 4) (p q x : Λ) (o) : deg {edge c p q} x o = tdg c p q x o := by
  interval_cases c <;> simp [deg, dg1, edge, tdg] <;> grind

lemma ZP_insert {X : Finset Λ} {x} (h : x ∉ X) : ZP (In Xᶜ) = fac (insert x X) 0 x none + (fac (insert x X) 1 x none +
    (fac (insert x X) 2 x none + (fac (insert x X) 3 x none + ZP (In (insert x X)ᶜ)))) := by
  have e (S : Finset Λ) : ZP (In S) = ∑ s, ∑ a ∈ S, ∑ b ∈ S, if a = b then 0 else mon {(s, a, b)} := by
    classical
    rw [ZP, sum_congr (s₂ := {e ∈ univ ×ˢ S ×ˢ S | e.2.1 ≠ e.2.2}) (by ext; rw [mem_filter, In]; simp [and_assoc]) fun _ _ => rfl, sum_filter]
    --> ⊢ (∑ a ∈ univ ×ˢ S ×ˢ S, if a.2.1 ≠ a.2.2 then mon {a} else 0) = …
    simp only [sum_product, ite_not]
  have k : x ∉ (insert x X)ᶜ := by simp
  simp only [e, fac, ← insert_compl_insert h, sum_insert k, sum_add_distrib]
  generalize (insert x X)ᶜ = S at k
  --> S : Finset Λ;  k : x ∉ S  ⊢ (long)
  simp [sum_ite_of_false (s := S) (p := (x = ·)) (by grind), sum_ite_of_false (s := S) (p := (· = x)) (by grind), edge]; ring

structure Cfg (Λ : Type) where
  X : Finset Λ
  z : ℕ
  C : ℕ → ℕ
  P : ℕ → Λ
  Q : ℕ → Option Λ

namespace Cfg
variable (s : Cfg Λ) {J : Finset ℕ} {x : Λ} {k j t : ℕ} {F : Gr Λ → ℝ}
def opn : Finset ℕ := {i ∈ range s.z | s.Q i = none}
def cnt (J : Finset ℕ) (c : ℕ) : ℕ := #{i ∈ J | s.C i = c}
def St (t : ℕ) : Al Λ := (∏ i ∈ range s.z, fac s.X (s.C i) (s.P i) (s.Q i)) * dp (ZP (In s.Xᶜ)) t
def td (x : Λ) (o : ℕ) : ℕ := ∑ i ∈ range s.z, tdg (s.C i) (s.P i) (s.Q i) x o
def WF : Prop := ∀ i < s.z, s.C i < 4 ∧ s.P i ∈ s.X ∧ ∀ y, s.Q i = some y → y ∈ s.X
def next (J : Finset ℕ) (x : Λ) (a b c d : ℕ) : Cfg Λ := ⟨insert x s.X, s.z + (a + b + c + d),
  fun i => if i < s.z then s.C i else colr (i - s.z) a b c, fun i => if i < s.z then s.P i else x,
  fun i => if i < s.z then if i ∈ J then some x else s.Q i else none⟩
def go (J x) (k j : ℕ) := s.next J x (k - s.cnt J 1) (k - s.cnt J 0) (j - s.cnt J 3) (j - s.cnt J 2)
abbrev Fit (J : Finset ℕ) (k j : ℕ) : Prop := (s.cnt J 0 ≤ k ∧ s.cnt J 1 ≤ k) ∧ s.cnt J 2 ≤ j ∧ s.cnt J 3 ≤ j
def Nx (F : Gr Λ → ℝ) (t : ℕ) (J : Finset ℕ) (x : Λ) (a b c d : ℕ) : ℝ := if a + b + c + d ≤ t then
  (a.factorial * b.factorial * c.factorial * d.factorial : ℝ)⁻¹ * ev F ((s.next J x a b c d).St (t - (a + b + c + d))) else 0
def Go (F t J x) (k j : ℕ) := s.Nx F t J x (k - s.cnt J 1) (k - s.cnt J 0) (j - s.cnt J 3) (j - s.cnt J 2)
variable {s}

lemma WF.next (h : s.WF) {a b c d} : (s.next J x a b c d).WF := by
  intro i _; have := h i; simp only [Cfg.next, colr]; /-> i : ℕ;  a✝ : i < (s.next J x a b c d).z;  this : i < s.z → s.C i < 4 ∧ s.P i ∈ s.X ∧ ∀ (y : Λ), s.Q i = some y → y ∈ s.X  ⊢ (if i < s.z then s.C i else if i - s.z < a then 0 else if i - s.z < a + b then 1 else if i - s.z < a + b + c then 2 else 3) < 4 ∧ (if i < s.z then s.P i else x) ∈ insert x s.X ∧ ∀ (y : Λ), (if i < s.z then if i ∈ J then some x else s.Q i else none) = some y → y ∈ insert x s.X -/ grind
lemma WF.card (h : s.WF) (hJ : J ⊆ s.opn) : #J = s.cnt J 0 + s.cnt J 1 + s.cnt J 2 + s.cnt J 3 := by
  simp [card_eq_sum_card_fiberwise (s := J) (f := s.C) (t := range 4) fun i k => by grind [WF, opn], sum_range_succ, cnt]

lemma WF.pos (h : s.WF) (t) : Pos (fun m => ∀ x ∈ s.X, ∀ o, deg m x o = s.td x o) (s.St t) := by
  refine Pos.mul (P := fun m => ∀ x ∈ s.X, ∀ o, deg m x o = s.td x o) ?_ (pos_dp _ _) fun m n a b x hx o => by
    --> m n : Gr Λ;  a : ∀ x ∈ s.X, ∀ (o : ℕ), deg m x o = s.td x o
    --> b : Multiset.card n = t ∧ ∀ e ∈ n, In s.Xᶜ e;  x : Λ;  hx : x ∈ s.X;  o : ℕ
    --> ⊢ deg (m + n) x o = s.td x o
    rw [deg_add, a x hx, deg_null (by grind [In, mem_compl])]; /-> ⊢ s.td x o + 0 = s.td x o -/ rfl
  --> ⊢ Pos (fun m => ∀ x ∈ s.X, ∀ (o : ℕ), deg m x o = s.td x o) (∏ i ∈ range s.z, fac s.X (s.C i) (s.P i) (s.Q i))
  obtain ⟨X, z, C, P, Q⟩ := s
  --> X : Finset Λ;  z : ℕ;  C : ℕ → ℕ;  P : ℕ → Λ;  Q : ℕ → Option Λ
  --> h : { X := X, z := z, C := C, P := P, Q := Q }.WF
  --> ⊢ Pos (fun m => ∀ x ∈ { X := X, z := z, C := C, P := P, Q := Q }.X, ∀ (o : ℕ), deg m x o = { X := X, z := z, C := C, P := P, Q := Q }.td x o) (∏ i ∈ range { X := X, z := z, C := C, P := P, Q := Q }.z, fac { X := X, z := z, C := C, P := P, Q := Q }.X ({ X := X, z := z, C := C, P := P, Q := Q }.C i) ({ X := X, z := z, C := C, P := P, Q := Q }.P i) ({ X := X, z := z, C := C, P := P, Q := Q }.Q i))
  simp only [WF, td] at *
  --> h : ∀ i < z, C i < 4 ∧ P i ∈ X ∧ ∀ (y : Λ), Q i = some y → y ∈ X
  --> ⊢ Pos (fun m => ∀ x ∈ X, ∀ (o : ℕ), deg m x o = ∑ x_1 ∈ range z, tdg (C x_1) (P x_1) (Q x_1) x o) (∏ x ∈ range z, fac X (C x) (P x) (Q x))
  induction z with
  --> h : ∀ i < 0, C i < 4 ∧ P i ∈ X ∧ ∀ (y : Λ), Q i = some y → y ∈ X
  --> ⊢ Pos (fun m => ∀ x ∈ X, ∀ (o : ℕ), deg m x o = ∑ x_1 ∈ range 0, tdg (C x_1) (P x_1) (Q x_1) x o) (∏ x ∈ range 0, fac X (C x) (P x) (Q x))
  | zero => rw [prod_range_zero, ← mon_zero]; /-> ⊢ Pos (fun m => ∀ x ∈ X, ∀ (o : ℕ), deg m x o = ∑ x_1 ∈ range 0, tdg (C x_1) (P x_1) (Q x_1) x o) (mon 0) -/ exact .one (by simp)
  | succ z ih =>
    --> ih : (∀ i < z, C i < 4 ∧ P i ∈ X ∧ ∀ (y : Λ), Q i = some y → y ∈ X) → Pos (fun m => ∀ x ∈ X, ∀ (o : ℕ), deg m x o = ∑ x_1 ∈ range z, tdg (C x_1) (P x_1) (Q x_1) x o) (∏ x ∈ range z, fac X (C x) (P x) (Q x))
    --> h : ∀ i < z + 1, C i < 4 ∧ P i ∈ X ∧ ∀ (y : Λ), Q i = some y → y ∈ X
    --> ⊢ Pos (fun m => ∀ x ∈ X, ∀ (o : ℕ), deg m x o = ∑ x_1 ∈ range (z + 1), tdg (C x_1) (P x_1) (Q x_1) x o) (∏ x ∈ range (z + 1), fac X (C x) (P x) (Q x))
    rw [prod_range_succ]
    --> ⊢ Pos … ((∏ x ∈ range z, fac X (C x) (P x) (Q x)) * fac X (C z) (P z) (Q z))
    refine (ih (by grind)).mul (Q := fun m => ∀ x ∈ X, ∀ o, deg m x o = tdg (C z) (P z) (Q z) x o) ?_ (by simp +contextual [sum_range_succ])
    --> ⊢ Pos (fun m => ∀ x ∈ X, ∀ (o : ℕ), deg m x o = tdg (C z) (P z) (Q z) x o) (fac X (C z) (P z) (Q z))
    have c := (h z (by simp)).1
    --> c : C z < 4
    cases Q z
    --> ⊢ Pos (fun m => ∀ x ∈ X, ∀ (o : ℕ), deg m x o = tdg (C z) (P z) none x o) (fac X (C z) (P z) none)
    exacts [.sum fun y k => .one (by simp only [dg_edge c, tdg]; grind [mem_compl]), .one (by simp [dg_edge c])]

lemma WF.td_new (h : s.WF) (hJ : J ⊆ s.opn) (hx : x ∉ s.X) (a b c d o) : (s.next J x a b c d).td x o =
    s.cnt J (o + 1 - 2 * (o % 2)) + (a • tdg 0 x none x o + b • tdg 1 x none x o + c • tdg 2 x none x o + d • tdg 3 x none x o) := by
  rw [td, Cfg.next, sum_range_add, ← sum_colr (tdg · x none x o)]; congr 1
  · simp only [tdg, ← card_filter, cnt]; congr 1; ext i; have := h i; /-> i : ℕ;  this : i < s.z → s.C i < 4 ∧ s.P i ∈ s.X ∧ ∀ (y : Λ), s.Q i = some y → y ∈ s.X  ⊢ i ∈ {i ∈ range s.z | (if i < s.z then s.P i else x) = x ∧ (if i < s.z then s.C i else colr (i - s.z) a b c) = o ∨ (if i < s.z then if i ∈ J then some x else s.Q i else none) = some x ∧ (if i < s.z then s.C i else colr (i - s.z) a b c) = o + 1 - 2 * (o % 2)} ↔ i ∈ {i ∈ J | s.C i = o + 1 - 2 * (o % 2)} -/ grind [opn]
  · simp
lemma td_old (hJ : J ⊆ s.opn) {y} (hy : y ≠ x) (a b c d o) : (s.next J x a b c d).td y o = s.td y o := by
  rw [td, td, Cfg.next, sum_range_add, sum_eq_zero (s := range (_ + d)) (by simp [tdg, hy.symm]), add_zero]
  exact sum_congr rfl fun i _ => by simp only [tdg]; /-> i : ℕ;  x✝ : i ∈ range s.z  ⊢ (if (if i < s.z then s.P i else x) = y ∧ (if i < s.z then s.C i else colr (i - s.z) a b c) = o ∨ (if i < s.z then if i ∈ J then some x else s.Q i else none) = some y ∧ (if i < s.z then s.C i else colr (i - s.z) a b c) = o + 1 - 2 * (o % 2) then 1 else 0) = if s.P i = y ∧ s.C i = o ∨ s.Q i = some y ∧ s.C i = o + 1 - 2 * (o % 2) then 1 else 0 -/ grind [opn]

lemma WF.vertex (h : s.WF) (hF : ∀ m, F m ≠ 0 → Bal m) (hJ : J ⊆ s.opn) (hx : x ∉ s.X) {K} (hK : t + #J < 2 * K) :
    ev F ((∏ i ∈ range s.z, fac (insert x s.X) (s.C i) (s.P i) (if i ∈ J then some x else s.Q i)) * dp (ZP (In s.Xᶜ)) t) =
    ∑ k ∈ range K, ∑ j ∈ range K, if s.Fit J k j then s.Go F t J x k j else 0 := by
  trans ∑ p ∈ range (t + 1) ×ˢ range (t + 1) ×ˢ range (t + 1) ×ˢ range (t + 1), s.Nx F t J x p.1 p.2.1 p.2.2.1 p.2.2.2
  --> ⊢ … = ∑ p ∈ range (t + 1) ×ˢ range (t + 1) ×ˢ range (t + 1) ×ˢ range (t + 1), s.Nx F t J x p.1 p.2.1 p.2.2.1 p.2.2.2
  · have e (p q : Al Λ) (a) : (if a ≤ t then dp (p + q) (t - a) else 0) =
        ∑ b ∈ range (t + 1), dp p b * if a + b ≤ t then dp q (t - (a + b)) else 0 := by
      simp only [mul_ite, mul_zero, ← sum_filter, dp_add, Nat.sum_antidiagonal_eq_sum_range_succ_mk, Nat.sub_sub]
      --> ⊢ (if a ≤ t then ∑ x ∈ range (t - a).succ, dp p x * dp q (t - (a + x)) else 0) = ∑ x ∈ range (t + 1) with a + x ≤ t, dp p x * dp q (t - (a + x))
      split_ifs
      --> h✝ : a ≤ t
      --> ⊢ ∑ x ∈ range (t - a).succ, dp p x * dp q (t - (a + x)) = ∑ x ∈ range (t + 1) with a + x ≤ t, dp p x * dp q (t - (a + x))
      exacts [by congr 1; grind, (sum_eq_zero (by grind)).symm]
    rw [show dp (ZP (In s.Xᶜ)) t = if 0 ≤ t then dp (ZP (In s.Xᶜ)) (t - 0) else 0 by simp, ZP_insert hx]
    --> ⊢ (ev F) (… * if 0 ≤ t then dp (fac (insert x s.X) 0 x none + (fac (insert x s.X) 1 x none + (fac (insert x s.X) 2 x none + (fac (insert x s.X) 3 x none + ZP (In (insert x s.X)ᶜ))))) (t - 0) else 0) = …
    simp only [e, Finset.mul_sum, map_sum, sum_product, Nx, zero_add]
    congr! 4 with a _ b _ c _ d
    --> a : ℕ;  a✝³ : a ∈ range (t + 1);  b : ℕ;  a✝² : b ∈ range (t + 1);  c : ℕ;  a✝¹ : c ∈ range (t + 1)
    --> d : ℕ;  a✝ : d ∈ range (t + 1)
    --> ⊢ (ev F) (… * (dp (fac (insert x s.X) 0 x none) a * (dp (fac (insert x s.X) 1 x none) b * (dp (fac (insert x s.X) 2 x none) c * (dp (fac (insert x s.X) 3 x none) d * if a + b + c + d ≤ t then dp (ZP (In (insert x s.X)ᶜ)) (t - (a + b + c + d)) else 0))))) = if a + b + c + d ≤ t then (↑a.factorial * ↑b.factorial * ↑c.factorial * ↑d.factorial)⁻¹ * (ev F) ((s.next J x a b c d).St (t - (a + b + c + d))) else 0
    split_ifs
    swap; /-> h✝ : ¬a + b + c + d ≤ t  ⊢ (ev F) (… * (dp (fac (insert x s.X) 0 x none) a * (dp (fac (insert x s.X) 1 x none) b * (dp (fac (insert x s.X) 2 x none) c * (dp (fac (insert x s.X) 3 x none) d * 0))))) = 0 -/ · simp
    --> h✝ : a + b + c + d ≤ t
    --> ⊢ (ev F) (… * (dp (fac (insert x s.X) 0 x none) a * (dp (fac (insert x s.X) 1 x none) b * (dp (fac (insert x s.X) 2 x none) c * (dp (fac (insert x s.X) 3 x none) d * …))))) = …
    rw [← smul_eq_mul (_⁻¹ : ℝ), ← map_smul, St, Cfg.next, prod_range_add]
    congr 1
    simp +contextual [prod_colr (fac (insert x s.X) · x none), dp, smul_smul, prod_range (n := s.z), mul_assoc]
    congr 1; /-> ⊢ (↑(t - (a + b + c + d)).factorial)⁻¹ * ((↑d.factorial)⁻¹ * ((↑c.factorial)⁻¹ * ((↑b.factorial)⁻¹ * (↑a.factorial)⁻¹))) = (↑d.factorial)⁻¹ * ((↑c.factorial)⁻¹ * ((↑b.factorial)⁻¹ * ((↑a.factorial)⁻¹ * (↑(t - (a + b + c + d)).factorial)⁻¹))) -/ ring
  --> ⊢ ∑ p ∈ range (t + 1) ×ˢ range (t + 1) ×ˢ range (t + 1) ×ˢ range (t + 1), s.Nx F t J x p.1 p.2.1 p.2.2.1 p.2.2.2 = …
  have b (a b c d) (e : s.Nx F t J x a b c d ≠ 0) : a + b + c + d ≤ t ∧ s.cnt J 0 + b = s.cnt J 1 + a ∧ s.cnt J 2 + d = s.cnt J 3 + c := by
    obtain ⟨e1, e2⟩ := ite_ne_right_iff.1 e
    --> e1 : a + b + c + d ≤ t
    --> e2 : (↑a.factorial * ↑b.factorial * ↑c.factorial * ↑d.factorial)⁻¹ * (ev F) ((s.next J x a b c d).St (t - (a + b + c + d))) ≠ 0
    refine ⟨e1, by_contra fun k => e2 (mul_eq_zero_of_right _ ((h.next.pos _).null fun m p => by_contra fun q => k ?_))⟩
    --> k : ¬(s.cnt J 0 + b = s.cnt J 1 + a ∧ s.cnt J 2 + d = s.cnt J 3 + c);  m : Gr Λ
    --> p : ∀ x_1 ∈ (s.next J x a b c d).X, ∀ (o : ℕ), deg m x_1 o = (s.next J x a b c d).td x_1 o
    --> q : ¬F m = 0  ⊢ s.cnt J 0 + b = s.cnt J 1 + a ∧ s.cnt J 2 + d = s.cnt J 3 + c
    simpa [p x (mem_insert_self _ _), h.td_new hJ hx, tdg] using hF m q x
  rw [h.card hJ] at hK
  --> hK : t + (s.cnt J 0 + s.cnt J 1 + s.cnt J 2 + s.cnt J 3) < 2 * K
  rw [← sum_product', ← sum_filter]; symm
  --> ⊢ ∑ a ∈ range K ×ˢ range K with s.Fit J a.1 a.2, s.Go F t J x a.1 a.2 = …
  refine sum_bij_ne_zero (fun p _ _ => (p.1 - s.cnt J 1, p.1 - s.cnt J 0, p.2 - s.cnt J 3, p.2 - s.cnt J 2))
    (fun p _ e => by have := b _ _ _ _ e; simp; omega) (by simp [Fit]; omega) (fun ⟨p, q, r, u⟩ _ e => ?_) fun _ _ _ => rfl
  --> x✝¹ : ℕ × ℕ × ℕ × ℕ;  p q r u : ℕ
  --> x✝ : (p, q, r, u) ∈ range (t + 1) ×ˢ range (t + 1) ×ˢ range (t + 1) ×ˢ range (t + 1)
  --> e : s.Nx F t J x (p, q, r, u).1 (p, q, r, u).2.1 (p, q, r, u).2.2.1 (p, q, r, u).2.2.2 ≠ 0
  --> ⊢ ∃ a, ∃ (_ : a ∈ {a ∈ range K ×ˢ range K | s.Fit J a.1 a.2}) (_ : s.Go F t J x a.1 a.2 ≠ 0), (a.1 - s.cnt J 1, a.1 - s.cnt J 0, a.2 - s.cnt J 3, a.2 - s.cnt J 2) = (p, q, r, u)
  have := b p q r u e
  --> this : p + q + r + u ≤ t ∧ s.cnt J 0 + q = s.cnt J 1 + p ∧ s.cnt J 2 + u = s.cnt J 3 + r
  refine ⟨(s.cnt J 1 + p, s.cnt J 3 + r), by simp [Fit]; omega, fun k => e (k ▸ ?_), by simp; /-> ⊢ s.cnt J 1 + p - s.cnt J 0 = q ∧ s.cnt J 3 + r - s.cnt J 2 = u -/ omega⟩
  --> k : s.Go F t J x (s.cnt J 1 + p, s.cnt J 3 + r).1 (s.cnt J 1 + p, s.cnt J 3 + r).2 = 0
  --> ⊢ s.Nx F t J x (p, q, r, u).1 (p, q, r, u).2.1 (p, q, r, u).2.2.1 (p, q, r, u).2.2.2 = s.Go F t J x (s.cnt J 1 + p, s.cnt J 3 + r).1 (s.cnt J 1 + p, s.cnt J 3 + r).2
  simp only [Go]; /-> ⊢ s.Nx F t J x p q r u = s.Nx F t J x (s.cnt J 1 + p - s.cnt J 1) (s.cnt J 1 + p - s.cnt J 0) (s.cnt J 3 + r - s.cnt J 3) (s.cnt J 3 + r - s.cnt J 2) -/ congr 1 <;> omega

theorem WF.step (h : s.WF) (hF : ∀ m, F m ≠ 0 → Bal m) {K} (hK : t + #s.opn < 2 * K) {π} (p : π ∈ s.opn) : ev F (s.St t) =
    ∑ k ∈ range K, ∑ j ∈ range K, ∑ J ∈ s.opn.powerset, if π ∈ J ∧ s.Fit J k j then ∑ x ∈ s.Xᶜ, s.Go F t J x k j else 0 := by
  let G (i) (x : Λ) := ∏ l ∈ range s.z, fac s.X (s.C l) (s.P l) (if l = i then some x else s.Q l)
  have e1 (i) (hi : i ∈ s.opn) : ∏ l ∈ range s.z, fac s.X (s.C l) (s.P l) (s.Q l) = ∑ x ∈ s.Xᶜ, G i x := by
    obtain ⟨a, b⟩ := mem_filter.1 hi
    --> a : i ∈ range s.z;  b : s.Q i = none
    simp only [G, ← mul_prod_erase _ _ a, b, fac.eq_1, Finset.sum_mul, if_true, fac.eq_2]
    --> ⊢ ∑ i_1 ∈ s.Xᶜ, mon {edge (s.C i) (s.P i) i_1} * ∏ l ∈ (range s.z).erase i, fac s.X (s.C l) (s.P l) (s.Q l) = ∑ x ∈ s.Xᶜ, mon {edge (s.C i) (s.P i) x} * ∏ x_1 ∈ (range s.z).erase i, fac s.X (s.C x_1) (s.P x_1) (if x_1 = i then some x else s.Q x_1)
    congr! 4; /-> x✝¹ : Λ;  a✝¹ : x✝¹ ∈ s.Xᶜ;  a✝ : x✝ ∈ (range s.z).erase i  ⊢ s.Q x✝ = if x✝ = i then some x✝¹ else s.Q x✝ -/ grind
  have e2 (i) (hi : i ∈ s.opn) (x) (hx : x ∉ s.X) : G i x = ∑ J ∈ s.opn.powerset with i ∈ J,
      ∏ l ∈ range s.z, fac (insert x s.X) (s.C l) (s.P l) (if l ∈ J then some x else s.Q l) := by
    trans ∏ l ∈ range s.z, ((if s.Q l = none then fac (insert x s.X) (s.C l) (s.P l) (some x) else 0) +
      if l ≠ i then fac (insert x s.X) (s.C l) (s.P l) (s.Q l) else 0)
    --> ⊢ G i x = ∏ l ∈ range s.z, ((if s.Q l = none then fac (insert x s.X) (s.C l) (s.P l) (some x) else 0) + if l ≠ i then fac (insert x s.X) (s.C l) (s.P l) (s.Q l) else 0)
    · refine prod_congr rfl fun l _ => ?_
      --> l : ℕ;  x✝ : l ∈ range s.z  ⊢ fac s.X (s.C l) (s.P l) (if l = i then some x else s.Q l) = … + …
      by_cases e : l = i
      --> e : l = i
      · simp [e, (mem_filter.1 hi).2, fac]
      --> e : ¬l = i
      cases s.Q l <;> simp [e, fac, hx]
    --> ⊢ ∏ l ∈ range s.z, ((if s.Q l = none then fac (insert x s.X) (s.C l) (s.P l) (some x) else 0) + if l ≠ i then fac (insert x s.X) (s.C l) (s.P l) (s.Q l) else 0) = …
    simp only [prod_add, prod_ite_zero, ite_zero_mul_ite_zero, ← sum_filter]
    --> ⊢ ∑ a ∈ (range s.z).powerset with (∀ i ∈ a, s.Q i = none) ∧ ∀ i_1 ∈ range s.z \ a, i_1 ≠ i, (∏ i ∈ a, fac (insert x s.X) (s.C i) (s.P i) (some x)) * ∏ i ∈ range s.z \ a, fac (insert x s.X) (s.C i) (s.P i) (s.Q i) = …
    refine sum_congr (by ext J; simp only [mem_filter, mem_powerset, subset_iff, opn] at hi ⊢; clear e1; grind) fun J k => ?_
    --> J : Finset ℕ;  k : J ∈ {J ∈ s.opn.powerset | i ∈ J}  ⊢ (∏ i ∈ J, …) * ∏ i ∈ range s.z \ J, … = …
    rw [← prod_sdiff (s₂ := range s.z) ((mem_powerset.1 (mem_filter.1 k).1).trans (filter_subset _ _)), mul_comm]
    --> ⊢ (∏ i ∈ range s.z \ J, …) * ∏ i ∈ J, fac (insert x s.X) (s.C i) (s.P i) (some x) = (∏ x_1 ∈ range s.z \ J, fac (insert x s.X) (s.C x_1) (s.P x_1) (if x_1 ∈ J then some x else s.Q x_1)) * ∏ x_1 ∈ J, fac (insert x s.X) (s.C x_1) (s.P x_1) (if x_1 ∈ J then some x else s.Q x_1)
    congr! 3 with l a l a; /-> l : ℕ;  a : l ∈ range s.z \ J  ⊢ s.Q l = if l ∈ J then some x else s.Q l -/ exacts [by simp [(mem_sdiff.1 a).2], by simp [a]]
  trans ∑ J ∈ s.opn.powerset with π ∈ J, ∑ x ∈ s.Xᶜ, ∑ k ∈ range K, ∑ j ∈ range K, if s.Fit J k j then s.Go F t J x k j else 0
  --> ⊢ (ev F) (s.St t) = ∑ J ∈ s.opn.powerset with π ∈ J, ∑ x ∈ s.Xᶜ, ∑ k ∈ range K, ∑ j ∈ range K, if s.Fit J k j then s.Go F t J x k j else 0
  · rw [St, e1 π p, Finset.sum_mul, map_sum, sum_comm]
    --> ⊢ ∑ x ∈ s.Xᶜ, (ev F) (G π x * dp (ZP (In s.Xᶜ)) t) = ∑ y ∈ s.Xᶜ, ∑ x ∈ s.opn.powerset with π ∈ x, ∑ k ∈ range K, ∑ j ∈ range K, if s.Fit x k j then s.Go F t x y k j else 0
    refine sum_congr rfl fun x hx => ?_
    --> x : Λ;  hx : x ∈ s.Xᶜ
    --> ⊢ … = ∑ x_1 ∈ s.opn.powerset with π ∈ x_1, ∑ k ∈ range K, ∑ j ∈ range K, if s.Fit x_1 k j then s.Go F t x_1 x k j else 0
    rw [mem_compl] at hx; rw [e2 π p x hx, Finset.sum_mul, map_sum]
    --> hx : x ∉ s.X
    --> ⊢ ∑ x_1 ∈ s.opn.powerset with π ∈ x_1, (ev F) ((∏ l ∈ range s.z, fac (insert x s.X) (s.C l) (s.P l) (if l ∈ x_1 then some x else s.Q l)) * dp (ZP (In s.Xᶜ)) t) = …
    exact sum_congr rfl fun J k => have k := mem_powerset.1 (mem_filter.1 k).1; h.vertex hF k hx (by have := card_le_card k; /-> J : Finset ℕ;  k✝ : J ∈ {J ∈ s.opn.powerset | π ∈ J};  k : J ⊆ s.opn;  this : #J ≤ #s.opn  ⊢ t + #J < 2 * K -/ omega)
  --> ⊢ (∑ J ∈ s.opn.powerset with π ∈ J, ∑ x ∈ s.Xᶜ, ∑ k ∈ range K, ∑ j ∈ range K, if s.Fit J k j then s.Go F t J x k j else 0) = …
  simp only [Finset.mul_sum, sum_comm (s := s.Xᶜ) (t := range K), sum_comm (s := filter _ _) (t := range K)]
  --> ⊢ (∑ x ∈ range K, ∑ y ∈ range K, ∑ x_1 ∈ s.opn.powerset with π ∈ x_1, ∑ x_2 ∈ s.Xᶜ, if s.Fit x_1 x y then s.Go F t x_1 x_2 x y else 0) = …
  simp [sum_filter, ite_and (P := π ∈ _)]
def inc (s : Cfg Λ) (x) := #{i ∈ range s.z | s.Q i = some x}

def wgt (s : Cfg Λ) (b : Λ → Λ → ℝ) (H : ℕ → ℕ → ℕ → ℝ) : ℝ :=
  (∏ i ∈ range s.z, (s.Q i).elim 1 (b (s.P i))) * ∏ x ∈ s.X, H (s.td x 0) (s.td x 2) (s.inc x)

lemma WF.wgt_go (h : s.WF) (hJ : J ⊆ s.opn) (hx : x ∉ s.X) (f : s.Fit J k j) (b H) :
    (s.go J x k j).wgt b H = s.wgt b H * H k j #J * ∏ i ∈ J, b (s.P i) x := by
  rw [wgt, wgt, mul_assoc _ _ (H k j #J), mul_right_comm]; congr 1
  --> ⊢ ∏ i ∈ range (s.go J x k j).z, ((s.go J x k j).Q i).elim 1 (b ((s.go J x k j).P i)) = (∏ i ∈ range s.z, (s.Q i).elim 1 (b (s.P i))) * ∏ i ∈ J, b (s.P i) x
  · rw [go, Cfg.next, prod_range_add]
    conv_rhs => rw [← inter_eq_right.2 (hJ.trans (filter_subset _ _)), ← prod_ite_mem, ← prod_mul_distrib]
    simp; /-> ⊢ ∏ x_1 ∈ range s.z, (if x_1 < s.z then if x_1 ∈ J then some x else s.Q x_1 else none).elim 1 (b (if x_1 < s.z then s.P x_1 else x)) = ∏ x_1 ∈ range s.z, if x_1 ∈ J then (s.Q x_1).elim 1 (b (s.P x_1)) * b (s.P x_1) x else (s.Q x_1).elim 1 (b (s.P x_1)) -/ exact prod_congr rfl fun i _ => by grind [opn]
  --> ⊢ ∏ x_1 ∈ (s.go J x k j).X, H ((s.go J x k j).td x_1 0) ((s.go J x k j).td x_1 2) ((s.go J x k j).inc x_1) = (∏ x ∈ s.X, H (s.td x 0) (s.td x 2) (s.inc x)) * H k j #J
  refine (prod_insert hx).trans ((mul_comm _ _).trans (congrArg₂ _ (prod_congr rfl fun y hy => ?_) ?_))
  --> y : Λ;  hy : y ∈ s.X
  --> ⊢ H ((s.go J x k j).td y 0) ((s.go J x k j).td y 2) ((s.go J x k j).inc y) = H (s.td y 0) (s.td y 2) (s.inc y)
  · simp only [go, td_old hJ (ne_of_mem_of_not_mem hy hx), inc]; congr 2; ext; simp only [Cfg.next, mem_filter]; /-> ⊢ a✝ ∈ {i ∈ range (s.z + (k - s.cnt J 1 + (k - s.cnt J 0) + (j - s.cnt J 3) + (j - s.cnt J 2))) | (if i < s.z then if i ∈ J then some x else s.Q i else none) = some y} ↔ a✝ ∈ range s.z ∧ s.Q a✝ = some y -/ grind [opn]
  --> ⊢ H ((s.go J x k j).td x 0) ((s.go J x k j).td x 2) ((s.go J x k j).inc x) = H k j #J
  · simp [go, h.td_new hJ hx, tdg, f.1.2, f.2.2, inc]; congr 2; ext i; have := h i; simp only [Cfg.next, mem_filter]; /-> i : ℕ;  this : i < s.z → s.C i < 4 ∧ s.P i ∈ s.X ∧ ∀ (y : Λ), s.Q i = some y → y ∈ s.X  ⊢ i ∈ {i ∈ range (s.z + (k - s.cnt J 1 + (k - s.cnt J 0) + (j - s.cnt J 3) + (j - s.cnt J 2))) | (if i < s.z then if i ∈ J then some x else s.Q i else none) = some x} ↔ i ∈ J -/ grind [opn]

lemma cnt_next (hJ : J ⊆ s.opn) (a b c d o) : s.cnt J o + (s.next J x a b c d).cnt (s.next J x a b c d).opn o =
    s.cnt s.opn o + (a • tdg 0 x none x o + b • tdg 1 x none x o + c • tdg 2 x none x o + d • tdg 3 x none x o) := by
  rw [← sum_colr (tdg · x none x o), show s.cnt J o = s.cnt {i ∈ range s.z | i ∈ J} o by congr 1; /-> ⊢ J = {i ∈ range s.z | i ∈ J} -/ grind [opn]]
  --> ⊢ s.cnt ({i ∈ range s.z | i ∈ J}) o + … = s.cnt s.opn o + ∑ i ∈ range (a + b + c + d), tdg (colr i a b c) x none x o
  simp only [cnt, opn, card_filter, sum_filter]
  --> ⊢ ((∑ a ∈ range s.z, if a ∈ J then if s.C a = o then 1 else 0 else 0) + ∑ a_1 ∈ range (s.next J x a b c d).z, if (s.next J x a b c d).Q a_1 = none then if (s.next J x a b c d).C a_1 = o then 1 else 0 else 0) = (∑ a ∈ range s.z, if s.Q a = none then if s.C a = o then 1 else 0 else 0) + …
  rw [Cfg.next, sum_range_add, ← add_assoc (∑ _ ∈ _, _), ← sum_add_distrib]
  congr! 2 with i <;> grind [opn, tdg]

def nil (x : Λ) : Cfg Λ := ⟨∅, 0, 0, fun _ => x, fun _ => none⟩
inductive Reach (r : Λ) (n : ℕ) : Cfg Λ → Prop
  | root {k j : ℕ} : k + j = n → Reach r n ((nil r).go ∅ r k j)
  | step {s : Cfg Λ} {J : Finset ℕ} {x : Λ} {k j : ℕ} : Reach r n s → J ⊆ s.opn → J.Nonempty → x ∉ s.X → s.Fit J k j → Reach r n (s.go J x k j)
variable {r : Λ} {n : ℕ}
lemma nil_wf (r : Λ) : (nil r).WF := by simp [WF, nil]
lemma Reach.wf (h : Reach r n s) : s.WF := by induction h; /-> a✝ : k✝ + j✝ = n  ⊢ ((nil r).go ∅ r k✝ j✝).WF -/ exacts [(nil_wf r).next, WF.next ‹_›]
lemma Reach.mem (h : Reach r n s) (y) : y ∈ s.X ↔ y = r ∨ ∃ i < s.z, s.Q i = some y := by
  induction h with
  --> a✝ : k✝ + j✝ = n
  --> ⊢ y ∈ ((nil r).go ∅ r k✝ j✝).X ↔ y = r ∨ ∃ i < ((nil r).go ∅ r k✝ j✝).z, ((nil r).go ∅ r k✝ j✝).Q i = some y
  | root => simp [go, Cfg.next, nil]
  | step _ a b _ _ ih =>
    --> J✝ : Finset ℕ;  a✝² : Reach r n s✝;  a : J✝ ⊆ s✝.opn;  b : J✝.Nonempty;  a✝¹ : x✝ ∉ s✝.X
    --> a✝ : s✝.Fit J✝ k✝ j✝;  ih : y ∈ s✝.X ↔ y = r ∨ ∃ i < s✝.z, s✝.Q i = some y
    --> ⊢ y ∈ (s✝.go J✝ x✝ k✝ j✝).X ↔ y = r ∨ ∃ i < (s✝.go J✝ x✝ k✝ j✝).z, (s✝.go J✝ x✝ k✝ j✝).Q i = some y
    obtain ⟨l, b⟩ := b
    --> l : ℕ;  b : l ∈ J✝
    simp only [go, Cfg.next, mem_insert, ih]
    --> ⊢ (y = x✝ ∨ y = r ∨ ∃ i < s✝.z, s✝.Q i = some y) ↔ y = r ∨ ∃ i < s✝.z + (k✝ - s✝.cnt J✝ 1 + (k✝ - s✝.cnt J✝ 0) + (j✝ - s✝.cnt J✝ 3) + (j✝ - s✝.cnt J✝ 2)), (if i < s✝.z then if i ∈ J✝ then some x✝ else s✝.Q i else none) = some y
    refine ⟨?_, by grind⟩
    --> ⊢ (y = x✝ ∨ y = r ∨ ∃ i < s✝.z, s✝.Q i = some y) → y = r ∨ ∃ i < s✝.z + (k✝ - s✝.cnt J✝ 1 + (k✝ - s✝.cnt J✝ 0) + (j✝ - s✝.cnt J✝ 3) + (j✝ - s✝.cnt J✝ 2)), (if i < s✝.z then if i ∈ J✝ then some x✝ else s✝.Q i else none) = some y
    rintro (e | e | ⟨i, e⟩)
    --> e : y = x✝
    exacts [.inr ⟨l, by grind [opn]⟩, .inl e, .inr ⟨i, by grind [opn]⟩]
lemma Reach.conn (h : Reach r n s) {Y : Finset Λ} (hr : r ∈ Y) (c : ∀ i < s.z, ∀ y, s.Q i = some y → s.P i ∈ Y → y ∈ Y) : s.X ⊆ Y := by
  induction h with
  --> a✝ : k✝ + j✝ = n
  --> c : ∀ i < ((nil r).go ∅ r k✝ j✝).z, ∀ (y : Λ), ((nil r).go ∅ r k✝ j✝).Q i = some y → ((nil r).go ∅ r k✝ j✝).P i ∈ Y → y ∈ Y
  --> ⊢ ((nil r).go ∅ r k✝ j✝).X ⊆ Y
  | root => simpa [go, Cfg.next, nil]
  | step h a b _ _ ih =>
    --> J✝ : Finset ℕ;  h : Reach r n s✝;  a : J✝ ⊆ s✝.opn;  b : J✝.Nonempty;  a✝¹ : x✝ ∉ s✝.X
    --> a✝ : s✝.Fit J✝ k✝ j✝;  ih : (∀ i < s✝.z, ∀ (y : Λ), s✝.Q i = some y → s✝.P i ∈ Y → y ∈ Y) → s✝.X ⊆ Y
    --> c : ∀ i < (s✝.go J✝ x✝ k✝ j✝).z, ∀ (y : Λ), (s✝.go J✝ x✝ k✝ j✝).Q i = some y → (s✝.go J✝ x✝ k✝ j✝).P i ∈ Y → y ∈ Y
    --> ⊢ (s✝.go J✝ x✝ k✝ j✝).X ⊆ Y
    obtain ⟨l, b⟩ := b
    --> l : ℕ;  b : l ∈ J✝
    simp only [go, Cfg.next] at c ⊢
    --> c : ∀ i < s✝.z + (k✝ - s✝.cnt J✝ 1 + (k✝ - s✝.cnt J✝ 0) + (j✝ - s✝.cnt J✝ 3) + (j✝ - s✝.cnt J✝ 2)), ∀ (y : Λ), (if i < s✝.z then if i ∈ J✝ then some x✝ else s✝.Q i else none) = some y → (if i < s✝.z then s✝.P i else x✝) ∈ Y → y ∈ Y
    --> ⊢ insert x✝ s✝.X ⊆ Y
    specialize ih fun i _ y _ => by have := c i (by omega) y; /-> a✝¹ : x✝² ∉ s✝.X;  c : ∀ i < …, ∀ (y : Λ), (if i < s✝.z then if i ∈ J✝ then some x✝² else s✝.Q i else none) = some y → (if i < s✝.z then s✝.P i else x✝²) ∈ Y → y ∈ Y;  i : ℕ;  x✝¹ : i < s✝.z;  y : Λ;  x✝ : s✝.Q i = some y;  this : (if i < s✝.z then if i ∈ J✝ then some x✝² else s✝.Q i else none) = some y → (if i < s✝.z then s✝.P i else x✝²) ∈ Y → y ∈ Y  ⊢ s✝.P i ∈ Y → y ∈ Y -/ grind [opn]
    --> ih : s✝.X ⊆ Y
    have := h.wf l; have := c l; /-> this✝ : l < s✝.z → s✝.C l < 4 ∧ s✝.P l ∈ s✝.X ∧ ∀ (y : Λ), s✝.Q l = some y → y ∈ s✝.X;  this : l < s✝.z + (k✝ - s✝.cnt J✝ 1 + (k✝ - s✝.cnt J✝ 0) + (j✝ - s✝.cnt J✝ 3) + (j✝ - s✝.cnt J✝ 2)) → ∀ (y : Λ), (if l < s✝.z then if l ∈ J✝ then some x✝ else s✝.Q l else none) = some y → (if l < s✝.z then s✝.P l else x✝) ∈ Y → y ∈ Y -/ exact insert_subset (by grind [opn]) ih
lemma Reach.bal (h : Reach r n s) : s.td r 0 + s.td r 2 = n ∧ ∀ y ∈ s.X, s.td y 1 = s.td y 0 ∧ s.td y 3 = s.td y 2 := by
  induction h with
  | root =>
    --> a✝ : k✝ + j✝ = n
    --> ⊢ ((nil r).go ∅ r k✝ j✝).td r 0 + ((nil r).go ∅ r k✝ j✝).td r 2 = n ∧ ∀ y ∈ ((nil r).go ∅ r k✝ j✝).X, ((nil r).go ∅ r k✝ j✝).td y 1 = ((nil r).go ∅ r k✝ j✝).td y 0 ∧ ((nil r).go ∅ r k✝ j✝).td y 3 = ((nil r).go ∅ r k✝ j✝).td y 2
    rw [show (go ..).X = {r} from rfl]
    --> ⊢ … ∧ ∀ y ∈ {r}, …
    simpa [go, (nil_wf r).td_new (empty_subset _) (notMem_empty r), cnt, tdg]
  | step h a _ b c ih =>
    --> J✝ : Finset ℕ;  h : Reach r n s✝;  a : J✝ ⊆ s✝.opn;  a✝ : J✝.Nonempty;  b : x✝ ∉ s✝.X
    --> c : s✝.Fit J✝ k✝ j✝
    --> ih : s✝.td r 0 + s✝.td r 2 = n ∧ ∀ y ∈ s✝.X, s✝.td y 1 = s✝.td y 0 ∧ s✝.td y 3 = s✝.td y 2
    --> ⊢ (s✝.go J✝ x✝ k✝ j✝).td r 0 + (s✝.go J✝ x✝ k✝ j✝).td r 2 = n ∧ ∀ y ∈ (s✝.go J✝ x✝ k✝ j✝).X, (s✝.go J✝ x✝ k✝ j✝).td y 1 = (s✝.go J✝ x✝ k✝ j✝).td y 0 ∧ (s✝.go J✝ x✝ k✝ j✝).td y 3 = (s✝.go J✝ x✝ k✝ j✝).td y 2
    refine ⟨?_, (forall_mem_insert ..).2 ⟨?_, fun y e => ?_⟩⟩
    --> ⊢ (s✝.go J✝ x✝ k✝ j✝).td r 0 + (s✝.go J✝ x✝ k✝ j✝).td r 2 = n
    · simp only [go, td_old a (ne_of_mem_of_not_mem ((h.mem r).2 (.inl rfl)) b), ih.1]
    --> ⊢ (s✝.go J✝ x✝ k✝ j✝).td x✝ 1 = (s✝.go J✝ x✝ k✝ j✝).td x✝ 0 ∧ (s✝.go J✝ x✝ k✝ j✝).td x✝ 3 = (s✝.go J✝ x✝ k✝ j✝).td x✝ 2
    · simp [go, h.wf.td_new a b, tdg]; /-> ⊢ s✝.cnt J✝ 0 + (k✝ - s✝.cnt J✝ 0) = s✝.cnt J✝ 1 + (k✝ - s✝.cnt J✝ 1) ∧ s✝.cnt J✝ 2 + (j✝ - s✝.cnt J✝ 2) = s✝.cnt J✝ 3 + (j✝ - s✝.cnt J✝ 3) -/ omega
    --> y : Λ;  e : y ∈ s✝.X
    · simpa only [go, td_old a (ne_of_mem_of_not_mem e b)] using ih.2 y e

def gr (s : Cfg Λ) : Gr Λ := ∑ i ∈ range s.z, {edge (s.C i) (s.P i) ((s.Q i).getD (s.P i))}

lemma Reach.closed (h : Reach r n s) (o : s.opn = ∅) : (∀ t, s.St t = mon s.gr * dp (ZP (In s.Xᶜ)) t) ∧
    (∀ x c, deg s.gr x c = s.td x c) ∧ (∀ e ∈ s.gr, e.2.1 ∈ s.X ∧ e.2.2 ∈ s.X) ∧ cpt s.gr r = s.X ∧
    ∀ b : Λ → Λ → ℝ, (∀ x y, b x y = b y x) → bprod b s.gr = ∏ i ∈ range s.z, (s.Q i).elim 1 (b (s.P i)) := by
  have : Nonempty Λ := ⟨r⟩
  choose! y hy using fun i k => Option.ne_none_iff_exists'.1 (filter_eq_empty_iff.1 o (x := i) k)
  --> y : ℕ → Λ;  hy : ∀ i ∈ range s.z, s.Q i = some (y i)
  have g : s.gr = ∑ i ∈ range s.z, {edge (s.C i) (s.P i) (y i)} := sum_congr rfl fun i k => by simp [hy i k]
  have w (i k) := h.wf i (mem_range.1 k)
  --> w : ∀ i ∈ range s.z, s.C i < 4 ∧ s.P i ∈ s.X ∧ ∀ (y : Λ), s.Q i = some y → y ∈ s.X
  have a (P : Ed Λ → Prop) : (∀ e ∈ s.gr, P e) ↔ ∀ i ∈ range s.z, P (edge (s.C i) (s.P i) (y i)) := by
    simp only [g, Multiset.mem_sum, Multiset.mem_singleton]; /-> ⊢ (∀ (e : Ed Λ), (∃ i ∈ range s.z, e = edge (s.C i) (s.P i) (y i)) → P e) ↔ … -/ grind
  have m : ∀ e ∈ s.gr, e.2.1 ∈ s.X ∧ e.2.2 ∈ s.X := (a _).2 (by clear a; /-> ⊢ ∀ i ∈ range s.z, (edge (s.C i) (s.P i) (y i)).2.1 ∈ s.X ∧ (edge (s.C i) (s.P i) (y i)).2.2 ∈ s.X -/ grind [edge])
  refine ⟨fun t => ?_, fun x c => ?_, m, (cpt_le (fun e k => by simp [m e k]) ((h.mem r).2 (.inl rfl))).antisymm
    (h.conn (cpt_self _ _) fun i k => ?_), fun b k => ?_⟩
  --> t : ℕ  ⊢ s.St t = mon s.gr * dp (ZP (In s.Xᶜ)) t
  · rw [St, g, show ∀ (s : Finset ℕ) (f : ℕ → Gr Λ), mon (∑ i ∈ s, f i) = ∏ i ∈ s, mon (f i) from
      fun s f => by induction s using Finset.induction <;> simp [mon_add, *]]
    --> ⊢ (∏ i ∈ range s.z, fac s.X (s.C i) (s.P i) (s.Q i)) * dp (ZP (In s.Xᶜ)) t = (∏ i ∈ range s.z, mon {edge (s.C i) (s.P i) (y i)}) * dp (ZP (In s.Xᶜ)) t
    congr! 2 with i k; /-> i : ℕ;  k : i ∈ range s.z  ⊢ fac s.X (s.C i) (s.P i) (s.Q i) = mon {edge (s.C i) (s.P i) (y i)} -/ rw [hy i k, fac]
  --> x : Λ;  c : ℕ  ⊢ deg s.gr x c = s.td x c
  · rw [g]
    --> ⊢ deg (∑ i ∈ range s.z, {edge (s.C i) (s.P i) (y i)}) x c = s.td x c
    exact (map_sum (⟨⟨(deg · x c), rfl⟩, by simp⟩ : Gr Λ →+ ℕ) _ _).trans (sum_congr rfl fun i k => hy i k ▸ dg_edge (w i k).1 ..)
  --> i : ℕ;  k : i < s.z  ⊢ ∀ (y : Λ), s.Q i = some y → s.P i ∈ cpt s.gr r → y ∈ cpt s.gr r
  · have := (a _).1 (cpt_shut s.gr r) i (mem_range.2 k); clear a m; /-> this : (edge (s.C i) (s.P i) (y i)).2.1 ∈ cpt s.gr r ↔ (edge (s.C i) (s.P i) (y i)).2.2 ∈ cpt s.gr r -/ grind [edge]
  --> b : Λ → Λ → ℝ;  k : ∀ (x y : Λ), b x y = b y x
  · rw [g, show ∀ (s : Finset ℕ) (f : ℕ → Ed Λ), bprod b (∑ i ∈ s, {f i}) = ∏ i ∈ s, b (f i).2.1 (f i).2.2 from
      fun s f => by unfold bprod; induction s using Finset.induction <;> simp [*, -k]]
    --> ⊢ ∏ i ∈ range s.z, b (edge (s.C i) (s.P i) (y i)).2.1 (edge (s.C i) (s.P i) (y i)).2.2 = …
    congr! 1 with i e; rw [hy i e, edge]; dsimp; split_ifs; /-> i : ℕ;  e : i ∈ range s.z;  h✝ : s.C i % 2 = 0  ⊢ b (s.P i, y i).1 (s.P i, y i).2 = b (s.P i) (y i) -/ exacts [rfl, k _ _]

lemma Reach.dead (h : Reach r n s) (o : s.opn = ∅) (hF : ∀ m, F m ≠ 0 → ∀ e ∈ m, e.2.1 ∈ cpt m r) (ht : t ≠ 0) : ev F (s.St t) = 0 := by
  obtain ⟨a, -, b, -⟩ := h.closed o
  --> a : ∀ (t : ℕ), s.St t = mon s.gr * dp (ZP (In s.Xᶜ)) t;  b : ∀ e ∈ s.gr, e.2.1 ∈ s.X ∧ e.2.2 ∈ s.X
  rw [a]
  --> ⊢ (ev F) (mon s.gr * dp (ZP (In s.Xᶜ)) t) = 0
  refine ((Pos.one (P := (· = s.gr)) rfl).mul (R := (F · = 0)) (pos_dp _ _) ?_).null fun _ => id
  --> ⊢ ∀ (m n : Gr Λ), m = s.gr → (Multiset.card n = t ∧ ∀ e ∈ n, In s.Xᶜ e) → F (m + n) = 0
  rintro _ m rfl ⟨c, d⟩
  --> m : Gr Λ;  c : Multiset.card m = t;  d : ∀ e ∈ m, In s.Xᶜ e  ⊢ F (s.gr + m) = 0
  by_contra k
  --> k : ¬F (s.gr + m) = 0  ⊢ False
  obtain ⟨e, he⟩ := Multiset.card_pos_iff_exists_mem.1 (show 0 < m.card by omega)
  --> e : Ed Λ;  he : e ∈ m
  exact mem_compl.1 (d e he).1 (cpt_le (by clear hF; grind [Shut, In, mem_compl]) ((h.mem r).2 (.inl rfl)) (hF _ k e (by simp [he])))
end Cfg

lemma sum_pow_split (O : Finset ℕ) (p : ℕ → Prop) [DecidablePred p] (F : Finset ℕ → ℝ) :
    ∑ J ∈ O.powerset, F J = ∑ A ∈ (O.filter p).powerset, ∑ B ∈ (O.filter (¬ p ·)).powerset, F (A ∪ B) := by
  rw [← sum_product']
  --> ⊢ ∑ J ∈ O.powerset, F J = ∑ x ∈ (filter p O).powerset ×ˢ {x ∈ O | ¬p x}.powerset, F (x.1 ∪ x.2)
  refine sum_nbij' (fun J => (J.filter p, J.filter (¬ p ·))) (fun p => p.1 ∪ p.2) ?_ ?_ ?_ ?_ ?_ <;>
    simp [filter_union_filter_not_eq] <;> grind


end Hub
end
end

section -- H.Prob


noncomputable section
namespace Hub
open Finset Matrix
open scoped BigOperators ComplexConjugate
set_option autoImplicit false
set_option maxHeartbeats 400000
open Chance MeasureTheory ProbabilityTheory
variable {ι : Type*} [DecidableEq ι] {f : Draw → ℝ} {μ v B c : ℝ} {s : Finset ι} {p : Draw → ι} {w : ι → ℝ}

structure Mean (f : Draw → ℝ) (μ : ℝ) : Prop where
  meas : Measurable f
  int : Integrable f law
  eq : ∫ d, f d ∂law = μ
lemma Mean.const (c) : Mean (fun _ => c) c := ⟨by fun_prop, by simp, by simp⟩
lemma Mean.mul (h : Mean f μ) (c) : Mean (c * f ·) (c * μ) := ⟨h.1.const_mul _, h.2.const_mul _, by rw [integral_const_mul, h.3]⟩
lemma Mean.add {g} (h : Mean f μ) (k : Mean g v) : Mean (fun d => f d + g d) (μ + v) :=
  ⟨h.1.add k.1, h.2.add k.2, by rw [integral_add h.2 k.2, h.3, k.3]⟩
lemma Mean.sum {f : ι → Draw → ℝ} (h : ∀ i ∈ s, Mean (f i) (w i)) : Mean (∑ i ∈ s, f i ·) (∑ i ∈ s, w i) :=
  ⟨measurable_sum _ fun i k => (h i k).1, integrable_finset_sum _ fun i k => (h i k).2,
    (integral_finset_sum _ fun i k => (h i k).2).trans (sum_congr rfl fun i k => (h i k).3)⟩
lemma Mean.comp (h : Mean f μ) {a} (k : MeasurePreserving a law law) : Mean (fun d => f (a d)) μ :=
  ⟨h.1.comp k.1, k.integrable_comp_of_integrable h.2, by rw [← integral_map k.aemeasurable h.1.aestronglyMeasurable, k.2, h.3]⟩
lemma Mean.mono {g} (h : Mean f μ) (k : Mean g v) (e : ∀ d, f d ≤ g d) : μ ≤ v := h.3 ▸ k.3 ▸ integral_mono h.2 k.2 e
structure Split (a b : Draw → Draw) : Prop where
  l : MeasurePreserving a law law
  r : MeasurePreserving b law law
  i : IndepFun a b law
lemma split {f g : List ℕ × ℕ → List ℕ × ℕ} (h : ∀ x y, (f x = f y → x = y) ∧ (g x = g y → x = y) ∧ f x ≠ g y) : Split (· ∘ f) (· ∘ g) := by
  have m (b) : MeasurePreserving (fun (d : Draw) k => d (cond b f g k)) law law :=
    ⟨by fun_prop, Measure.map_infinitePi_infinitePi_of_inj fun x y => by cases b; /-> x y : List ℕ × ℕ  ⊢ (bif false then f else g) x = (bif false then f else g) y → x = y -/ exacts [(h x y).2.1, (h x y).1]⟩
  refine ⟨m true, m false, ((iIndepFun_iff_map_fun_eq_infinitePi_map (m · |>.1)).2 ?_).indepFun Bool.false_ne_true.symm⟩
  --> ⊢ Measure.map (fun ω i k => ω ((bif i then f else g) k)) law = Measure.infinitePi fun i => Measure.map (fun d k => d ((bif i then f else g) k)) law
  simp only [(m _).2]; unfold law
  … (left out)
  rfl
def tl (d : Draw) : Draw := d ∘ fun | ([], j) => ([], j + 1) | (i :: l, j) => ((i + 1) :: l, j)
def hd (d : Draw) : Draw := d ∘ fun | ([], 0) => ([], 0) | (l, j) => (0 :: l, j)
def own (d : Draw) : Draw := d ∘ fun | ([], j) => ([], j) | (l, j) => (1 :: l, j)
lemma hd_tl : Split hd tl := split (by rintro ⟨_ | _, _ | _⟩ ⟨_ | _, _ | _⟩ <;> simp)
lemma own_part : Split own (part · 0) := split (by rintro ⟨_ | _, _⟩ ⟨_ | _, _⟩ <;> simp)
lemma Mean.indep {g a b} (h : Mean f μ) (k : Mean g v) (S : Split a b) : Mean (fun d => f (a d) * g (b d)) (μ * v) := by
  have i := S.3.comp h.1 k.1
  --> i : (f ∘ a) ⟂ᵢ[law] g ∘ b
  have h := h.comp S.1; have k := k.comp S.2
  --> h : Mean (fun d => f (a d)) μ;  k : Mean (fun d => g (b d)) v
  exact ⟨h.1.mul k.1, i.integrable_mul h.2 k.2, (i.integral_fun_mul_eq_mul_integral h.2.1 k.2.1).trans (congrArg₂ _ h.3 k.3)⟩
lemma Mean.prod (h : Mean f μ) : ∀ n, Mean (fun d => ∏ i ∈ range n, f (part d i)) (μ ^ n)
  | 0 => .const 1
  | n + 1 => by
    --> ⊢ Mean (fun d => ∏ i ∈ range (n + 1), f (part d i)) (μ ^ (n + 1))
    simp only [prod_range_succ']
    --> ⊢ Mean (fun d => (∏ k ∈ range n, f (part d (k + 1))) * f (part d 0)) (μ ^ (n + 1))
    exact (h.prod n).indep h (a := tl) (b := (part · 0)) (split (by rintro ⟨_ | _, _⟩ ⟨_ | _, _⟩ <;> simp))

def Law (p : Draw → ι) (s : Finset ι) (w : ι → ℝ) : Prop :=
  (∀ d, p d ∈ s) ∧ ∀ i ∈ s, MeasurableSet {d | p d = i} ∧ law.real {d | p d = i} = w i
lemma Law.ind (h : Law p s w) {i} (k : i ∈ s) : Mean (fun d => if p d = i then 1 else 0) (w i) := by
  obtain ⟨a, b⟩ := h.2 i k
  --> a : MeasurableSet {d | p d = i};  b : law.real {d | p d = i} = w i
  rw [show (fun d => _) = {d | p d = i}.indicator (1 : Draw → ℝ) by ext; /-> x✝ : Draw  ⊢ (if p x✝ = i then 1 else 0) = {d | p d = i}.indicator 1 x✝ -/ simp [Set.indicator]]
  --> ⊢ Mean ({d | p d = i}.indicator 1) (w i)
  exact ⟨measurable_one.indicator a, (integrable_const _).indicator a, by rw [integral_indicator_one a, b]⟩
lemma Law.map (h : Law p s w) (g : ι → ℝ) : Mean (fun d => g (p d)) (∑ i ∈ s, g i * w i) := by
  simpa [h.1] using Mean.sum fun i k => (h.ind k).mul (g i)
lemma Law.bind (h : Law p s w) {a b} (S : Split a b) {f : ι → Draw → ℝ} {μ : ι → ℝ} (k : ∀ d, Mean (f (p d)) (μ (p d)))
    (e : ∀ d, p (a d) = p d := by intro; rfl) : Mean (fun d => f (p d) (b d)) (∑ i ∈ s, w i * μ i) := by
  convert Mean.sum (s := s) (f := fun i d => (if p (a d) = i then 1 else 0) * f i (b d)) fun i m => ?_
  --> x✝ : Draw  ⊢ f (p x✝) (b x✝) = ∑ i ∈ s, (if p (a x✝) = i then 1 else 0) * f i (b x✝)
  · simp [e, h.1]
  --> i : ι;  m : i ∈ s  ⊢ Mean (fun d => (if p (a d) = i then 1 else 0) * f i (b d)) (w i * μ i)
  by_cases! z : ∃ d, p d = i
  --> z : ∃ d, p d = i
  · obtain ⟨d, rfl⟩ := z; /-> d : Draw;  m : p d ∈ s  ⊢ Mean (fun d_1 => (if p (a d_1) = p d then 1 else 0) * f (p d) (b d_1)) (w (p d) * μ (p d)) -/ exact (h.ind m).indep (k d) S
  --> z : ∀ (d : Draw), p d ≠ i
  · simpa [← (h.2 i m).2, z] using .const 0

lemma law_rand (j) {n} (h : 0 < n) : Law (randint · j n) (range n) fun _ => 1 / n :=
  ⟨fun _ => mem_range.2 (randint_lt _ _ h), fun i k => ⟨measurable_randint _ _ (.singleton i), law_randint _ (mem_range.1 k)⟩⟩

section
variable {α β : Type} [Fintype α] [DecidableEq α] [Fintype β] [DecidableEq β] {p : Draw → α}
def Unif (p : Draw → α) := Law p univ fun _ => (Fintype.card α : ℝ)⁻¹
def rfin (M : ℕ) [NeZero M] (d : Draw) (i : ℕ) : Fin M := ⟨randint d i M, randint_lt _ _ (NeZero.pos M)⟩
lemma unif (M) [NeZero M] {j : α → ℕ} (h : j.Injective) : Unif fun d i => rfin M d (j i) := by
  refine ⟨by simp, fun t _ => ?_⟩
  --> t : α → Fin M;  x✝ : t ∈ univ
  --> ⊢ MeasurableSet {d | (fun d i => rfin M d (j i)) d = t} ∧ law.real {d | (fun d i => rfin M d (j i)) d = t} = (fun x => (↑(Fintype.card (α → Fin M)))⁻¹) t
  rw [show {d : Draw | _} = ⋂ i, {d | randint d (j i) M = t i} by ext; /-> x✝ : Draw  ⊢ x✝ ∈ {d | (fun d i => rfin M d (j i)) d = t} ↔ x✝ ∈ ⋂ i, {d | randint d (j i) M = ↑(t i)} -/ simp [funext_iff, Fin.ext_iff, rfin]]
  --> ⊢ MeasurableSet (⋂ i, {d | randint d (j i) M = ↑(t i)}) ∧ law.real (⋂ i, {d | randint d (j i) M = ↑(t i)}) = …
  refine ⟨.iInter fun i => measurable_randint _ _ (.singleton _), ?_⟩
  --> ⊢ law.real (⋂ i, {d | randint d (j i) M = ↑(t i)}) = (fun x => (↑(Fintype.card (α → Fin M)))⁻¹) t
  rw [measureReal_def, (indep_uniform.precomp h).meas_iInter (s := fun i => {d | randint d (j i) M = t i}) fun i =>
    ⟨_, (measurable_from_nat (f := … (left out)
  --> ⊢ (∏ i, law {d | randint d (j i) M = ↑(t i)}).toReal = (fun x => (↑(Fintype.card (α → Fin M)))⁻¹) t
  simp [← measureReal_def, law_randint]
lemma Unif.mean (h : Unif p) (F : α → ℝ) : Mean (fun d => F (p d)) (𝔼 t, F t) := by
  simpa [Fintype.expect_eq_sum_div_card, div_eq_mul_inv, Finset.sum_mul] using Law.map h F
lemma Unif.equiv (h : Unif p) (e : α ≃ β) : Unif fun d => e (p d) :=
  ⟨by simp, fun t _ => by simpa [e.eq_symm_apply, Fintype.card_congr e] using h.2 (e.symm t)⟩
def Low (f : Draw → ℝ) (v : ℝ) := ∃ μ, Mean f μ ∧ v ≤ μ
lemma Low.mono (h : Low f μ) (k : v ≤ μ) : Low f v := h.imp fun _ e => ⟨e.1, k.trans e.2⟩
lemma factor_le {G : α → ℝ} (e : ∀ d d', p d = p d' → f d = f d') (k : ∀ d, G (p d) ≤ f d) : ∃ F ≥ G, f = fun d => F (p d) :=
  ⟨p.extend f G, fun t => by rw [Function.extend]; split_ifs with a; /-> a : ∃ a, p a = t  ⊢ G t ≤ f (Classical.choose a) -/ exacts [a.choose_spec ▸ k _ |>.trans (e _ _ (by grind)).le, le_rfl],
    (Function.FactorsThrough.extend_comp _ e).symm⟩
lemma Unif.low (h : Unif p) {G : α → ℝ} (e : ∀ d d', p d = p d' → f d = f d') (k : ∀ d, G (p d) ≤ f d) : Low f (𝔼 t, G t) := by
  obtain ⟨F, a, rfl⟩ := factor_le e k
  --> F : α → ℝ;  a : F ≥ G;  e : ∀ (d d' : Draw), p d = p d' → (fun d => F (p d)) d = (fun d => F (p d)) d'
  --> k : ∀ (d : Draw), G (p d) ≤ (fun d => F (p d)) d  ⊢ Low (fun d => F (p d)) (𝔼 t, G t)
  exact ⟨_, h.mean F, expect_le_expect fun t _ => a t⟩
lemma sum_thin {a n : ℕ} (h : a ≤ n) (x : ℝ) : ∑ i ∈ range n, 1 / (n : ℝ) * (if i < a then x else 0) = a / n * x := by
  rw [← Finset.mul_sum, ← sum_filter, show filter _ _ = range a by grind]; simp; /-> ⊢ (↑n)⁻¹ * (↑a * x) = ↑a / ↑n * x -/ ring
end

def scan (w : ℕ → ℝ) : ℕ → ℕ → ℝ → ℕ
  | 0, i, _ => i
  | f + 1, i, r => if r - w i < 0 then i else scan w f (i + 1) (r - w i)
def pk (w : ℕ → ℝ) (n : ℕ) (B : ℝ) (d : Draw) : ℕ := scan w n 0 (uniform d 0 * B)
lemma law_pk {w : ℕ → ℝ} {n} (hB : ∑ i ∈ range n, w i ≤ B) (w0 : ∀ i ∈ range n, 0 ≤ w i) :
    ∃ q, (∀ d, pk w n B d < n → 0 < w (pk w n B d)) ∧ Law (pk w n B) (range (n + 1)) q ∧ ∀ i ∈ range n, B * q i = w i := by
  let c (k) := ∑ i ∈ range k, w i
  have cm {i j} (a : i ≤ j) (b : j ≤ n) : c i ≤ c j := sum_le_sum_of_subset_of_nonneg (by simpa) (by grind)
  have k (r f) : ∀ i k, scan w f i (r - c i) = k → c i ≤ r → k ≤ i + f ∧ c k ≤ r ∧ (k = i + f ∨ r < c (k + 1)) := by
    induction f with
    --> ⊢ ∀ (i k : ℕ), scan w 0 i (r - c i) = k → c i ≤ r → k ≤ i + 0 ∧ c k ≤ r ∧ (k = i + 0 ∨ r < c (k + 1))
    | zero => simp [scan]
    --> ih : ∀ (i k : ℕ), scan w f i (r - c i) = k → c i ≤ r → k ≤ i + f ∧ c k ≤ r ∧ (k = i + f ∨ r < c (k + 1))
    --> ⊢ ∀ (i k : ℕ), scan w (f + 1) i (r - c i) = k → c i ≤ r → k ≤ i + (f + 1) ∧ c k ≤ r ∧ (k = i + (f + 1) ∨ r < c (k + 1))
    | succ f ih => intro i k; rw [scan, sub_sub, show c i + w i = c (i + 1) from (sum_range_succ _ _).symm]; have := ih (i + 1) k; clear ih cm; /-> i k : ℕ;  this : scan w f (i + 1) (r - c (i + 1)) = k → c (i + 1) ≤ r → k ≤ i + 1 + f ∧ c k ≤ r ∧ (k = i + 1 + f ∨ r < c (k + 1))  ⊢ (if r - c (i + 1) < 0 then i else scan w f (i + 1) (r - c (i + 1))) = k → … -/ grind
  have B0 : 0 ≤ B := (sum_nonneg w0).trans hB
  replace k (d) := k (uniform d 0 * B) n 0 (pk w n B d) (by simp [c, pk]) (mul_nonneg (uniform_mem d 0).1 B0)
  --> k : ∀ (d : Draw), pk w n B d ≤ 0 + n ∧ c (pk w n B d) ≤ uniform d 0 * B ∧ (pk w n B d = 0 + n ∨ uniform d 0 * B < c (pk w n B d + 1))
  have m (f) : ∀ i, Measurable (scan w f i) := by
    induction f with
    --> ⊢ ∀ (i : ℕ), Measurable (scan w 0 i)
    | zero => exact fun _ => measurable_const
    --> ih : ∀ (i : ℕ), Measurable (scan w f i)  ⊢ ∀ (i : ℕ), Measurable (scan w (f + 1) i)
    | succ f ih => exact fun i => .ite (by measurability) measurable_const ((ih _).comp (by fun_prop))
  refine ⟨_, fun d e => by have := k d; simp [c, sum_range_succ, e.ne] at this; linarith, ⟨fun d => by have := (k d).1; rw [mem_range]; omega, fun i _ =>
    ⟨(m n 0).comp ((measurable_uniform 0).mul_const B) (.singleton i), rfl⟩⟩, fun i hi => ?_⟩
  --> i : ℕ;  hi : i ∈ range n  ⊢ B * law.real {d | pk w n B d = i} = w i
  obtain rfl | B1 := B0.eq_or_lt
  --> hB : ∑ i ∈ range n, w i ≤ 0;  B0 : 0 ≤ 0
  --> k : ∀ (d : Draw), pk w n 0 d ≤ 0 + n ∧ c (pk w n 0 d) ≤ uniform d 0 * 0 ∧ (pk w n 0 d = 0 + n ∨ uniform d 0 * 0 < c (pk w n 0 d + 1))
  --> ⊢ 0 * law.real {d | pk w n 0 d = i} = w i
  · rw [zero_mul, (sum_eq_zero_iff_of_nonneg w0).1 (hB.antisymm (sum_nonneg w0)) i hi]
  --> B1 : 0 < B
  have hj := mem_range.1 hi
  --> hj : i < n
  have l := law_uniform 0
  --> l : MeasurePreserving (fun x => uniform x 0) law (ℙ.restrict (Set.Icc 0 1))
  rw [← restrict_Ico_eq_restrict_Icc] at l
  --> l : MeasurePreserving (fun x => uniform x 0) law (ℙ.restrict (Set.Ico 0 1))
  rw [measureReal_congr (t := (uniform · 0) ⁻¹' Set.Ico (c i / B) (c (i + 1) / B)), l.measureReal_preimage (by simp),
    measureReal_restrict_apply (by simp), Set.inter_eq_left.2 (Set.Ico_subset_Ico (div_nonneg (cm i.zero_le hj.le) B0)
      ((div_le_one B1).2 ((cm hj le_rfl).trans hB))), Real.volume_real_Ico, ← sub_div]
  --> ⊢ B * max ((c i.succ - c i) / B) 0 = w i
  · simp [c, sum_range_succ, div_nonneg (w0 i hi) B0, mul_div_cancel₀, B1.ne']
  --> ⊢ {d | pk w n B d = i} =ᵐ[law] (fun x => uniform x 0) ⁻¹' Set.Ico (c i / B) (c (i + 1) / B)
  filter_upwards [l.quasiMeasurePreserving.ae (ae_restrict_mem measurableSet_Ico)] with d hd
  --> d : Draw;  hd : uniform d 0 ∈ Set.Ico 0 1
  --> ⊢ {d | pk w n B d = i} d = ((fun x => uniform x 0) ⁻¹' Set.Ico (c i / B) (c (i + 1) / B)) d
  obtain ⟨k1, k2, k3⟩ := k d
  --> k1 : pk w n B d ≤ 0 + n;  k2 : c (pk w n B d) ≤ uniform d 0 * B
  --> k3 : pk w n B d = 0 + n ∨ uniform d 0 * B < c (pk w n B d + 1)
  refine propext (show _ = i ↔ c i / B ≤ _ ∧ _ < c (i + 1) / B from ?_)
  --> ⊢ pk w n B d = i ↔ c i / B ≤ (fun x => uniform x 0) d ∧ (fun x => uniform x 0) d < c (i + 1) / B
  rw [div_le_iff₀ B1, lt_div_iff₀ B1]
  --> ⊢ pk w n B d = i ↔ c i ≤ (fun x => uniform x 0) d * B ∧ (fun x => uniform x 0) d * B < c (i + 1)
  refine ⟨fun e => e ▸ ⟨k2, k3.resolve_left (by omega)⟩, fun ⟨a, b⟩ => le_antisymm (not_lt.1 fun e => ?_) (not_lt.1 fun e =>
    have := k3.resolve_left (by omega); ?_)⟩ <;> linarith [cm (Nat.add_one_le_of_lt e) (by omega)]
lemma rand_mem {d i n} (h : 0 < randint d i n) : randint d i n ≤ n * uniform d i ∧ n * uniform d i < randint d i n + 1 := by
  have u := uniform_mem d i
  --> u : uniform d i ∈ Set.Icc 0 1
  rw [randint] at h ⊢
  rw [Nat.mod_eq_of_lt ((Nat.floor_le_of_le (mul_le_of_le_one_right n.cast_nonneg u.2)).lt_of_ne fun e => by simp [e] at h)]
  --> ⊢ ↑⌊↑n * uniform d i⌋₊ ≤ ↑n * uniform d i ∧ ↑n * uniform d i < ↑⌊↑n * uniform d i⌋₊ + 1
  exact ⟨Nat.floor_le (mul_nonneg n.cast_nonneg u.1), Nat.lt_floor_add_one _⟩

def Bet (f : Draw → ℝ) (μ : ℝ) := Mean f μ ∧ ∀ d, f d < 1
lemma Bet.part (h : Bet f μ) (i) : Bet (fun d => f (part d i)) μ := ⟨h.1.comp (law_part i), fun _ => h.2 _⟩
def Est (b : ℝ) (f : Draw → ℝ) (B v : ℝ) := ∃ μ, v ≤ B * (μ - b) ∧ (B ≠ 0 → Bet f μ)
def bnd (p : Draw → ℕ) (f : ℕ → Draw → ℝ) (d) := f (p d) (tl d)
section
variable {b : ℝ} {F : ℕ → Draw → ℝ} {V w : ℕ → ℝ} {n : ℕ}
lemma Est.const (h : c < 1) (k : v ≤ B * (c - b)) : Est b (fun _ => c) B v := ⟨c, k, fun _ => ⟨.const c, fun _ => h⟩⟩
lemma Est.zero (h : B = 0) (k : v ≤ 0) : Est b f B v := by simpa [Est, h]
lemma Est.smul {B' v'} (h : Est b f B v) (c0 : 0 ≤ c) (e : B' = c * B) (k : v' ≤ c * v) : Est b f B' v' :=
  e ▸ h.imp fun _ a => ⟨by grw [k, a.1, mul_assoc], a.2 ∘ right_ne_zero_of_mul⟩
lemma Est.mono {B' v'} (h : Est b f B v) (e : B' = B) (k : v' ≤ v) : Est b f B' v' := h.smul zero_le_one (by simpa) (by simpa)
lemma Est.pk (k : ∀ i < n, Est b (F i) (c * w i) (V i)) (hB : ∑ i ∈ range n, w i ≤ B) (w0 : ∀ i ∈ range n, 0 ≤ w i) (z : Bet (F n) b) :
    Est b (bnd (pk w n B) F) (c * B) (∑ i ∈ range n, V i) := by
  obtain ⟨q, p, l, e⟩ := law_pk hB w0
  --> q : ℕ → ℝ;  p : ∀ (d : Draw), Hub.pk w n B d < n → 0 < w (Hub.pk w n B d)
  --> l : Law (Hub.pk w n B) (range (n + 1)) q;  e : ∀ i ∈ range n, B * q i = w i
  choose! μ x y using k
  --> μ : ℕ → ℝ;  x : ∀ i < n, V i ≤ c * w i * (μ i - b);  y : ∀ i < n, c * w i ≠ 0 → Bet (F i) (μ i)
  let ν (i) := if i < n then μ i else b
  have this (a : c * B ≠ 0) (d) : Bet (F (Hub.pk w n B d)) (ν (Hub.pk w n B d)) := by
    obtain k | k := (mem_range_succ_iff.1 (l.1 d)).eq_or_lt <;> simp only [ν, k, lt_irrefl, if_true, if_false]
    --> k : Hub.pk w n B d = n  ⊢ Bet (F n) b
    exacts [z, y _ k (mul_ne_zero (left_ne_zero_of_mul a) (p d k).ne')]
  refine ⟨∑ i ∈ range (n + 1), q i * ν i, ?_, fun a => ⟨l.bind hd_tl (this a · |>.1), fun d => (this a d).2 _⟩⟩
  --> ⊢ ∑ i ∈ range n, V i ≤ c * B * (∑ i ∈ range (n + 1), q i * ν i - b)
  grw [(Mean.const b).mono (l.map fun _ => b) (by simp) |>.antisymm ((l.map fun _ => b).mono (.const b) (by simp)), ← sum_sub_distrib, Finset.mul_sum, sum_range_succ]
  --> ⊢ ∑ i ∈ range n, V i ≤ ∑ x ∈ range n, c * B * (q x * ν x - b * q x) + c * B * (q n * ν n - b * q n)
  refine le_add_of_le_of_nonneg (sum_le_sum fun i k => ?_) (by simp [ν, mul_comm])
  --> i : ℕ;  k : i ∈ range n  ⊢ V i ≤ c * B * (q i * ν i - b * q i)
  have := mem_range.1 k
  --> this : i < n
  grw [x i this, ← e i k]; simp only [ν, this, if_true]; /-> ⊢ c * (B * q i) * (μ i - b) ≤ c * B * (q i * μ i - b * q i) -/ linarith
lemma Est.rand (k : ∀ i < n, Est b (F i) c (V i)) : Est b (bnd (if n = 1 then 0 else randint · 0 n) F) (c * n) (∑ i ∈ range n, V i) := by
  obtain rfl | h := n.eq_zero_or_pos; /-> k : ∀ i < 0, Est b (F i) c (V i)  ⊢ Est b (bnd (fun x => if 0 = 1 then 0 else randint x 0 0) F) (c * ↑0) (∑ i ∈ range 0, V i) -/ exact .zero (by simp) le_rfl
  --> h : n > 0
  choose! μ x y using k
  --> μ : ℕ → ℝ;  x : ∀ i < n, V i ≤ c * (μ i - b);  y : ∀ i < n, c ≠ 0 → Bet (F i) (μ i)
  rw [show (fun d => _) = (randint · 0 n) by ext; /-> x✝ : Draw  ⊢ (if n = 1 then 0 else randint x✝ 0 n) = randint x✝ 0 n -/ simp +contextual [randint, Nat.mod_one]]
  --> ⊢ Est b (bnd (fun x => randint x 0 n) F) (c * ↑n) (∑ i ∈ range n, V i)
  refine ⟨_, ?_, fun a => have y (d) := y _ (randint_lt d 0 h) (left_ne_zero_of_mul a); ⟨(law_rand 0 h).bind (μ := μ) hd_tl (y · |>.1), fun d => (y d).2 _⟩⟩
  --> ⊢ ∑ i ∈ range n, V i ≤ c * ↑n * (∑ i ∈ range n, 1 / ↑n * μ i - b)
  grw [sum_le_sum fun i k => x i (mem_range.1 k)]; simp [← Finset.mul_sum]; field_simp; /-> ⊢ c * (∑ x ∈ range n, μ x - ↑n * b) ≤ c * (∑ x ∈ range n, μ x - ↑n * b) -/ rfl
lemma Low.bet {u} (h : Low f (v - b)) (k : ∀ d, f d ≤ B) (J : ℕ) (a : B + b < n) (n0 : 0 < n) (e : |v| ≤ u) (u1 : u < 1) : ∃ μ ≥ v, Bet (fun d => 1 -
    (∏ i ∈ range n, (1 - b / n - 1 / (n * (J + 1) : ℕ) * ∑ j ∈ range (J + 1), f (part (part d i) j))) * if n = 1 then 1 else Real.exp (-(u ^ 2 / 2 + u ^ 3 / (1 - u)))) μ := by
  obtain ⟨μ, h, l⟩ := h
  --> μ : ℝ;  h : Mean f μ;  l : v - b ≤ μ
  have m := (Mean.const (1 - b / n)).add ((Mean.sum (s := range (J + 1)) fun j _ => h.comp (law_part j)).mul (-(1 / (n * (J + 1) : ℕ))))
  --> m : Mean (fun d => 1 - b / ↑n + -(1 / ↑(n * (J + 1))) * ∑ i ∈ range (J + 1), f (part d i)) (1 - b / ↑n + -(1 / ↑(n * (J + 1))) * ∑ i ∈ range (J + 1), μ)
  simp only [neg_mul, ← sub_eq_add_neg] at m
  --> m : Mean (fun d => 1 - b / ↑n - 1 / ↑(n * (J + 1)) * ∑ i ∈ range (J + 1), f (part d i)) (1 - b / ↑n - 1 / ↑(n * (J + 1)) * ∑ i ∈ range (J + 1), μ)
  rw [show 1 - b / n - _ * _ = 1 - (b + μ) / n by simp; field_simp; ring] at m
  --> m : Mean (fun d => 1 - b / ↑n - 1 / ↑(n * (J + 1)) * ∑ i ∈ range (J + 1), f (part d i)) (1 - (b + μ) / ↑n)
  have p (d) : 0 < 1 - b / n - 1 / (n * (J + 1) : ℕ) * ∑ j ∈ range (J + 1), f (part d j) := by
    grw [sum_le_sum fun _ _ => k _]; simp; field_simp; /-> ⊢ B < ↑n - b -/ linarith
  generalize hc : ite (n = 1) (1 : ℝ) _ = c
  --> c : ℝ;  hc : (if n = 1 then 1 else Real.exp (-(u ^ 2 / 2 + u ^ 3 / (1 - u)))) = c
  --> ⊢ ∃ μ ≥ v, Bet (fun d => 1 - … * c) μ
  have c0 : 0 < c := by subst c; /-> ⊢ 0 < if n = 1 then 1 else Real.exp (-(u ^ 2 / 2 + u ^ 3 / (1 - u))) -/ positivity
  refine ⟨1 + -c * (1 - (b + μ) / n) ^ n, ?_, by convert (Mean.const 1).add ((m.prod n).mul (-c)) using 2; /-> x✝ : Draw  ⊢ 1 - (∏ i ∈ range n, (1 - b / ↑n - 1 / ↑(n * (J + 1)) * ∑ j ∈ range (J + 1), f (part (part x✝ i) j))) * c = 1 + -c * ∏ i ∈ range n, (1 - b / ↑n - 1 / ↑(n * (J + 1)) * ∑ i_1 ∈ range (J + 1), f (part (part x✝ i) i_1)) -/ ring,
    fun d => sub_lt_self _ (mul_pos (prod_pos fun _ _ => p _) c0)⟩
  --> ⊢ 1 + -c * (1 - (b + μ) / ↑n) ^ n ≥ v
  have q := (Mean.const 0).mono m (p · |>.le)
  --> q : 0 ≤ 1 - (b + μ) / ↑n
  suffices c * (1 - v / n) ^ n ≤ 1 - v by nth_grw 1 [show v ≤ b + μ by linarith] at this; /-> this : c * (1 - (b + μ) / ↑n) ^ n ≤ 1 - v -/ linarith
  have v1 := (le_abs_self v).trans_lt (e.trans_lt u1)
  --> v1 : v < 1
  subst c; split_ifs with z; /-> c0 : 0 < if n = 1 then 1 else Real.exp (-(u ^ 2 / 2 + u ^ 3 / (1 - u)));  z : n = 1  ⊢ 1 * (1 - v / ↑n) ^ n ≤ 1 - v -/ simp [z]
  --> c0 : 0 < if n = 1 then 1 else Real.exp (-(u ^ 2 / 2 + u ^ 3 / (1 - u)));  z : ¬n = 1
  --> ⊢ Real.exp (-(u ^ 2 / 2 + u ^ 3 / (1 - u))) * (1 - v / ↑n) ^ n ≤ 1 - v
  grw [Real.one_sub_div_pow_le_exp_neg (v1.le.trans (mod_cast n0)), ← Real.exp_add, ← Real.le_log_iff_exp_le (by linarith), ← e, ← e]
  --> ⊢ -(|v| ^ 2 / 2 + |v| ^ 3 / (1 - |v|)) + -v ≤ Real.log (1 - v)
  · have := (abs_le.1 (Real.abs_log_sub_add_sum_range_le (e.trans_lt u1) 2)).1
    --> this : -(|v| ^ (2 + 1) / (1 - |v|)) ≤ ∑ i ∈ range 2, v ^ (i + 1) / (↑i + 1) + Real.log (1 - v)
    norm_num [sum_range_succ] at this ⊢; /-> this : -(|v| ^ 3 / (1 - |v|)) ≤ v + v ^ 2 / 2 + Real.log (1 - v)  ⊢ -(|v| ^ 3 / (1 - |v|)) ≤ Real.log (1 - v) + v + v ^ 2 / 2 -/ linarith
  --> ⊢ 0 < 1 - u
  all_goals have := (abs_nonneg v).trans e; first | positivity | linarith
end

def Ub (l : ℝ) (f : Draw → ℝ) (μ : ℝ) : Prop := Measurable f ∧ ∫⁻ d, .ofReal (Real.exp (l * (μ - f d))) ∂law ≤ 1
variable {l : ℝ}
lemma Ub.const (c) : Ub l (fun _ => c) c := ⟨by fun_prop, by simp⟩
lemma Ub.mono (h : Ub l f μ) (l0 : 0 < l) (k : v ≤ μ) : Ub l f v := ⟨h.1, le_trans (by gcongr) h.2⟩
lemma Ub.sum {s : Finset ℕ} {f : ℕ → Draw → ℝ} {μ : ℕ → ℝ} (h : ∀ i ∈ s, Ub l (f i) (μ i)) :
    Ub l (fun d => ∑ i ∈ s, f i (part d i)) (∑ i ∈ s, μ i) := by
  refine ⟨measurable_sum _ fun i k => (h i k).1.comp (measurable_part i), ?_⟩
  --> ⊢ ∫⁻ (d : Draw), ENNReal.ofReal (Real.exp (l * (∑ i ∈ s, μ i - (fun d => ∑ i ∈ s, f i (part d i)) d))) ∂law ≤ 1
  have m (i : s) : Measurable fun d => ENNReal.ofReal (Real.exp (l * (μ i - f i d))) := by have := (h i i.2).1; /-> this : Measurable (f ↑i) -/ fun_prop
  simp only [← sum_sub_distrib, Finset.mul_sum, Real.exp_sum, ENNReal.ofReal_prod_of_nonneg fun _ _ => Real.exp_nonneg _, ← prod_coe_sort s]
  --> ⊢ ∫⁻ (d : Draw), ∏ i, ENNReal.ofReal (Real.exp (l * (μ ↑i - f (↑i) (part d ↑i)))) ∂law ≤ 1
  exact (lintegral_prod_eq_prod_lintegral_of_indepFun _ _ ((indep_part.precomp Subtype.val_injective).comp _ m)
    fun i => (m i).comp (measurable_part i)).trans_le (prod_le_one' fun i _ => ((law_part i).lintegral_comp (m i)).trans_le (h i i.2).2)
lemma Ub.smul (h : Ub l f μ) (c0 : 0 ≤ c) (c1 : c ≤ 1) : Ub l (f · * c) (μ * c) := by
  refine ⟨h.1.mul_const _, (lintegral_mono (g := fun d => .ofReal (1 - c) + .ofReal c * .ofReal (Real.exp (l * (μ - f d)))) fun d => ?_).trans ?_⟩
  --> d : Draw
  --> ⊢ ENNReal.ofReal (Real.exp (l * (μ * c - (fun x => f x * c) d))) ≤ (fun d => ENNReal.ofReal (1 - c) + ENNReal.ofReal c * ENNReal.ofReal (Real.exp (l * (μ - f d)))) d
  · dsimp only; grw [← ENNReal.ofReal_mul c0, ← ENNReal.ofReal_add_le]; gcongr
    --> ⊢ Real.exp (l * (μ * c - f d * c)) ≤ 1 - c + c * Real.exp (l * (μ - f d))
    simpa [← sub_mul, mul_comm c, mul_assoc] using convexOn_exp.2 (Set.mem_univ 0) (Set.mem_univ (l * (μ - f d))) (sub_nonneg.2 c1) c0
  --> ⊢ ∫⁻ (a : Draw), ENNReal.ofReal (1 - c) + ENNReal.ofReal c * ENNReal.ofReal (Real.exp (l * (μ - f a))) ∂law ≤ 1
  · grw [lintegral_add_left (by fun_prop), lintegral_const_mul' _ _ (by simp), h.2]
    --> ⊢ ∫⁻ (a : Draw), ENNReal.ofReal (1 - c) ∂law + ENNReal.ofReal c * 1 ≤ 1
    simp [← ENNReal.ofReal_add, c0, c1]

lemma Bet.ub (h : Bet f μ) (l0 : 0 < l) (n) : Ub l (fun d => -Real.log (∏ i ∈ range n, (1 - f (Chance.part d i))) / l) (n * (μ / l)) := by
  have p (d) := sub_pos.2 (h.2 d)
  --> p : ∀ (d : Draw), 0 < 1 - f d
  have m := (Mean.const 1).add (h.1.mul (-1))
  --> m : Mean (fun d => 1 + -1 * f d) (1 + -1 * μ)
  simp only [neg_one_mul, ← sub_eq_add_neg] at m
  --> m : Mean (fun d => 1 - f d) (1 - μ)
  have : Ub l (fun d => -(Real.log (1 - f d) / l)) (μ / l) := by
    refine ⟨(m.1.log.div_const _).neg, ?_⟩
    --> ⊢ ∫⁻ (d : Draw), ENNReal.ofReal (Real.exp (l * (μ / l - (fun d => -(Real.log (1 - f d) / l)) d))) ∂law ≤ 1
    simp only [sub_neg_eq_add, mul_add, mul_div_cancel₀ _ l0.ne', Real.exp_add, Real.exp_log (p _)]
    --> ⊢ ∫⁻ (d : Draw), ENNReal.ofReal (Real.exp μ * (1 - f d)) ∂law ≤ 1
    rw [← ofReal_integral_eq_lintegral_ofReal (m.mul _).2 (.of_forall fun d => (mul_pos (Real.exp_pos _) (p d)).le), (m.mul _).3,
      ENNReal.ofReal_le_one, ← le_inv_mul_iff₀ (Real.exp_pos _), ← Real.exp_neg]
    --> ⊢ 1 - μ ≤ Real.exp (-μ) * 1
    linear_combination Real.add_one_le_exp (-μ)
  simpa [Real.log_prod fun _ _ => (p _).ne', neg_div, sum_div] using Ub.sum (s := range n) fun _ _ => this
lemma Ub.add (h : Ub l f μ) (c) : Ub l (f · + c) (μ + c) := ⟨h.1.add_const _, by simpa using h.2⟩
def blk (X : Draw → ℝ) (l : ℝ) (n : ℕ) (c R : ℝ) (d : Draw) : ℝ := if n = 0 ∨ n ≤ l * (R - c) then R else
  c - Real.log (∏ i ∈ range n, (1 + l / n * c - l / n * X (part d i))) / l
lemma Low.blk {R n c} (h : Low f v) (le : ∀ d, f d ≤ R) (l0 : 0 < l) : Ub l (blk f l n c R) v := by
  obtain ⟨μ, h, e⟩ := h
  --> μ : ℝ;  h : Mean f μ;  e : v ≤ μ
  refine .mono ?_ l0 e
  --> ⊢ Ub l (Hub.blk f l n c R) μ
  unfold Hub.blk
  --> ⊢ Ub l (fun d => if n = 0 ∨ ↑n ≤ l * (R - c) then R else c - Real.log (∏ i ∈ range n, (1 + l / ↑n * c - l / ↑n * f (part d i))) / l) μ
  split_ifs with k
  --> k : n = 0 ∨ ↑n ≤ l * (R - c)  ⊢ Ub l (fun d => R) μ
  · exact (Ub.const R).mono l0 (h.mono (.const R) le)
  --> k : ¬(n = 0 ∨ ↑n ≤ l * (R - c))
  --> ⊢ Ub l (fun d => c - Real.log (∏ i ∈ range n, (1 + l / ↑n * c - l / ↑n * f (part d i))) / l) μ
  push Not at k
  --> k : n ≠ 0 ∧ l * (R - c) < ↑n
  have n0 : (0:ℝ) < n := by have := k.1; /-> this : n ≠ 0 -/ positivity
  convert (Bet.ub ⟨(h.add (.const (-c))).mul (l / n), fun d => by grw [le]; field_simp; linarith [k.2]⟩ l0 n).add c using 1
  --> ⊢ … = fun x => -Real.log (∏ i ∈ range n, (1 - l / ↑n * (f (part x i) + -c))) / l + c
  · ext; /-> x✝ : Draw  ⊢ c - Real.log (∏ i ∈ range n, (1 + l / ↑n * c - l / ↑n * f (part x✝ i))) / l = -Real.log (∏ i ∈ range n, (1 - l / ↑n * (f (part x✝ i) + -c))) / l + c -/ ring_nf
  --> ⊢ μ = ↑n * (l / ↑n * (μ + -c) / l) + c
  · field_simp; /-> ⊢ μ = μ + -c + c -/ ring

def Likely (P : Draw → Prop) : Prop := (1:ℝ) / 10 ^ 9 < law.real {d | P d}
lemma Likely.mono {P Q} (h : Likely P) (k : ∀ d, P d → Q d) : Likely Q := h.trans_le (measureReal_mono k)
lemma Likely.elim {P} {Q : Prop} (h : Likely P) (k : ∀ d, P d → Q) : Q := by
  by_contra e; have := h.mono k; /-> e : ¬Q;  this : Likely fun d => Q  ⊢ False -/ norm_num [Likely, e] at this
lemma Ub.le (h : Ub l f μ) (l0 : 0 < l) (k : Likely fun d => f d + 20.76 / l ≤ c) : μ ≤ c := by
  by_contra! e
  --> e : c < μ  ⊢ False
  have k := k.mono (Q := fun d => ENNReal.ofReal (10 ^ 9) ≤ .ofReal (Real.exp (l * (μ - f d)))) fun d k => by
    --> d : Draw;  k : f d + 20.76 / l ≤ c
    --> ⊢ ENNReal.ofReal (10 ^ 9) ≤ ENNReal.ofReal (Real.exp (l * (μ - f d)))
    gcongr; grw [← e, ← k, add_sub_cancel_left, mul_div_cancel₀ _ l0.ne', show (20.76 : ℝ) = 21 + -0.24 by norm_num, Real.exp_add, ← Real.add_one_le_exp (-_), ← Real.exp_one_rpow, ← Real.exp_one_gt_d9]; /-> ⊢ 10 ^ 9 ≤ 2.7182818283 ^ 21 * (-0.24 + 1) -/ norm_num
  --> k : Likely fun d => ENNReal.ofReal (10 ^ 9) ≤ ENNReal.ofReal (Real.exp (l * (μ - f d)))
  have := ENNReal.toReal_mono (by simp) ((mul_meas_ge_le_lintegral (by have := h.1; fun_prop) (.ofReal (10 ^ 9))).trans h.2)
  --> this : (ENNReal.ofReal (10 ^ 9) * law {x | ENNReal.ofReal (10 ^ 9) ≤ ENNReal.ofReal (Real.exp (l * (μ - f x)))}).toReal ≤ ENNReal.toReal 1
  rw [ENNReal.toReal_mul, ENNReal.toReal_ofReal (by simp), ENNReal.toReal_one] at this
  --> this : 10 ^ 9 * (law {x | ENNReal.ofReal (10 ^ 9) ≤ ENNReal.ofReal (Real.exp (l * (μ - f x)))}).toReal ≤ 1
  exact this.not_gt ((div_lt_iff₀' (by simp)).1 k)
lemma Likely.test (k : Likely fun d => 0 < l ∧ ∑ i ∈ range 8, f (part d i) + 20.76 / l ≤ 8 * c) (h : 0 < l → Ub l f μ) : μ ≤ c := by
  have l0 := k.elim fun _ => And.left
  --> l0 : 0 < l
  simpa using (Ub.sum (s := range 8) fun _ _ => h l0).le l0 (k.mono fun _ => And.right)

section LU
variable {K : Type*} [Field K] {N : ℕ} {A : Matrix (Fin N) (Fin N) K} {T : ℕ → ℕ → K}
def LU (A : Matrix (Fin N) (Fin N) K) (T : ℕ → ℕ → K) : Prop := ∀ i (hi : i < N) j (hj : j < N),
  T i j = (A ⟨i, hi⟩ ⟨j, hj⟩ - ∑ k ∈ range (min i j), T i k * T k j) / if j < i then T j j else 1
open Classical in
def ldet (A : Matrix (Fin N) (Fin N) K) : K := if h : ∃ T, LU A T then ∏ i ∈ range N, h.choose i i else 0
lemma LU.eq (h : LU A T) : ∏ i ∈ range N, T i i = ldet A := by
  have (S) (k : LU A S) (i) : ∀ j, i < N → j < N → T i j = S i j := by
    induction i using Nat.strong_induction_on with | _ i a
    --> a : ∀ m < i, ∀ (j : ℕ), m < N → j < N → T m j = S m j
    intro j
    --> j : ℕ
    induction j using Nat.strong_induction_on with | _ j b
    --> b : ∀ m < j, i < N → m < N → T i m = S i m
    intro hi hj
    --> hi : i < N;  hj : j < N
    rw [h i hi j hj, k i hi j hj]
    --> ⊢ ((A ⟨i, hi⟩ ⟨j, hj⟩ - ∑ k ∈ range (min i j), T i k * T k j) / if j < i then T j j else 1) = (A ⟨i, hi⟩ ⟨j, hj⟩ - ∑ k ∈ range (min i j), S i k * S k j) / if j < i then S j j else 1
    refine congrArg₂ _ (congrArg _ (sum_congr rfl fun k e => ?_)) (ite_congr rfl (fun e => a j e j hj hj) fun _ => rfl)
    --> k : ℕ;  e : k ∈ range (min i j)  ⊢ T i k * T k j = S i k * S k j
    rw [mem_range] at e; /-> e : k < min i j -/ rw [b, a] <;> omega
  have e : ∃ T, LU A T := ⟨T, h⟩
  rw [ldet, dif_pos e]
  --> ⊢ ∏ i ∈ range N, T i i = ∏ i ∈ range N, e.choose i i
  exact prod_congr rfl fun i k => this _ e.choose_spec _ _ (mem_range.1 k) (mem_range.1 k)
lemma ldet_eq (h : ldet A ≠ 0) : ldet A = det A := by
  obtain ⟨T, k⟩ : ∃ T, LU A T := by_contra fun e => h (dif_neg e)
  rw [← k.eq, prod_range] at h ⊢
  --> h : ∏ i, T ↑i ↑i ≠ 0  ⊢ ∏ i, T ↑i ↑i = A.det
  have e : A = (of fun i j : Fin N => if j < i then T i j else if j = i then 1 else 0) * of fun i j : Fin N => if j < i then 0 else T i j := by
    ext i j
    --> i j : Fin N  ⊢ A i j = (… * …) i j
    have a := k i i.2 j j.2
    --> a : T ↑i ↑j = (A ⟨↑i, ⋯⟩ ⟨↑j, ⋯⟩ - ∑ k ∈ range (min ↑i ↑j), T (↑i) k * T k ↑j) / if ↑j < ↑i then T ↑j ↑j else 1
    have b := prod_ne_zero_iff.1 h j (mem_univ _)
    --> b : T ↑j ↑j ≠ 0
    simp only [Matrix.mul_apply, of_apply, Fin.lt_def, Fin.ext_iff]
    --> ⊢ A i j = ∑ j_1, (if ↑j_1 < ↑i then T ↑i ↑j_1 else if ↑j_1 = ↑i then 1 else 0) * if ↑j < ↑j_1 then 0 else T ↑j_1 ↑j
    rw [← sum_range fun k => (if k < i then T i k else if k = i then 1 else 0) * if j < k then 0 else T k j,
      ← sum_subset (s₁ := range (min i.1 j + 1)) (by simp) (by grind), sum_range_succ, sum_congr rfl (g := fun k => T i k * T k j) (by grind)]
    --> ⊢ A i j = ∑ k ∈ range (min ↑i ↑j), T (↑i) k * T k ↑j + (if min ↑i ↑j < ↑i then T (↑i) (min ↑i ↑j) else if min ↑i ↑j = ↑i then 1 else 0) * if ↑j < min ↑i ↑j then 0 else T (min ↑i ↑j) ↑j
    generalize ∑ k ∈ range (min i.1 j), T i k * T k j = s at a
    --> s : K;  a : T ↑i ↑j = (A ⟨↑i, ⋯⟩ ⟨↑j, ⋯⟩ - s) / if ↑j < ↑i then T ↑j ↑j else 1  ⊢ A i j = s + …
    grind
  rw [e, det_mul, det_of_lowerTriangular _ fun i j (h : i < j) => by simp [h.not_gt, h.ne'],
    det_of_upperTriangular fun i j (h : j < i) => by simp [h]]
  --> ⊢ ∏ i, T ↑i ↑i = (∏ i, of (fun i j => if j < i then T ↑i ↑j else if j = i then 1 else 0) i i) * ∏ i, of (fun i j => if j < i then 0 else T ↑i ↑j) i i
  simp
end LU

def ndet (n : ℕ) (A : ℕ → ℕ → ℝ) := det (of fun i j : Fin n => A i j)
lemma ndet_lu {n m} {A T : ℕ → ℕ → ℝ} (h : ∀ i j, T i j = let s := A i j - ∑ k ∈ range (min (min i j) n), T i k * T k j; if j < min i n then s / T j j else s)
    (z : ∏ i ∈ range n, T i i ≠ 0) : ndet (n + m) A = (∏ i ∈ range n, T i i) * ndet m fun i j => T (n + i) (n + j) := by
  let L (i j) := if j < min i n then T i j else if j = i then 1 else 0
  let U (i j) := if j < min i n then 0 else T i j
  trans ndet (n + m) L * ndet (n + m) U
  --> ⊢ ndet (n + m) A = ndet (n + m) L * ndet (n + m) U
  · refine (congrArg det (ext fun i j => ?_)).trans (det_mul ..)
    --> i j : Fin (n + m)
    --> ⊢ of (fun i j => A ↑i ↑j) i j = ((of fun i j => L ↑i ↑j) * of fun i j => U ↑i ↑j) i j
    rw [Matrix.mul_apply]; simp only [of_apply]
    --> ⊢ A ↑i ↑j = ∑ j_1, L ↑i ↑j_1 * U ↑j_1 ↑j
    rw [← sum_range fun k => L i k * U k j, sum_congr rfl (g := fun k => (if k ∈ range (min (min i.1 j) n) then T i k * T k j else 0) +
      if k = (if j < min i.1 n then j.1 else i) then L i k * U k j else 0) (by clear h; grind), sum_add_distrib, sum_ite_mem, inter_eq_right.2 (by simp), sum_ite_eq']
    --> ⊢ A ↑i ↑j = ∑ i_1 ∈ range (min (min ↑i ↑j) n), T (↑i) i_1 * T i_1 ↑j + if (if ↑j < min (↑i) n then ↑j else ↑i) ∈ range (n + m) then L (↑i) (if ↑j < min (↑i) n then ↑j else ↑i) * U (if ↑j < min (↑i) n then ↑j else ↑i) ↑j else 0
    have a := h i j
    --> a : T ↑i ↑j = let s := A ↑i ↑j - ∑ k ∈ range (min (min ↑i ↑j) n), T (↑i) k * T k ↑j; if ↑j < min (↑i) n then s / T ↑j ↑j else s
    have b := prod_ne_zero_iff.1 z j
    --> b : ↑j ∈ range n → T ↑j ↑j ≠ 0
    generalize ∑ k ∈ range _, T i k * T k j = s at a
    --> s : ℝ;  a : T ↑i ↑j = let s := A ↑i ↑j - s; if ↑j < min (↑i) n then s / T ↑j ↑j else s
    --> ⊢ A ↑i ↑j = s + …
    clear h; grind
  --> ⊢ ndet (n + m) L * ndet (n + m) U = (∏ i ∈ range n, T i i) * ndet m fun i j => T (n + i) (n + j)
  rw [ndet, det_of_lowerTriangular _ fun i j (h : i < j) => by simp [L, Fin.val_inj, h.not_gt, h.ne'], ndet, ← det_submatrix_equiv_self finSumFinEquiv,
    ← fromBlocks_toBlocks (submatrix _ _ _), show toBlocks₂₁ _ = 0 from Matrix.ext fun i j => by exact if_pos (by simp), det_fromBlocks_zero₂₁,
    det_of_upperTriangular fun i j (h : j < i) => by exact if_pos (by simpa)]
  --> ⊢ (∏ i, of (fun i j => L ↑i ↑j) i i) * ((∏ i, ((of fun i j => U ↑i ↑j).submatrix ⇑finSumFinEquiv ⇑finSumFinEquiv).toBlocks₁₁ i i) * ((of fun i j => U ↑i ↑j).submatrix ⇑finSumFinEquiv ⇑finSumFinEquiv).toBlocks₂₂.det) = …
  simp [L, U, toBlocks₁₁, toBlocks₂₂, prod_range, ndet]
lemma ndet_eq (n) {A T : ℕ → ℕ → ℝ} (h : ∀ i j, T i j = let s := A i j - ∑ k ∈ range (min i j), T i k * T k j; if j < i then s / T j j else s) :
    let m (r i j) := A r i * A (r + 1) j - A r j * A (r + 1) i
    (if n = 0 then 1 else if n = 1 then A 0 0 else if n = 2 then m 0 0 1 else if n = 3 then A 0 0 * m 1 1 2 + A 0 1 * m 1 2 0 + A 0 2 * m 1 0 1 else
    if n = 4 then m 0 0 1 * m 2 2 3 + m 0 0 2 * m 2 3 1 + m 0 0 3 * m 2 1 2 + m 0 1 2 * m 2 0 3 + m 0 1 3 * m 2 2 0 + m 0 2 3 * m 2 0 1 else
    if ∏ i ∈ range n, T i i ≠ 0 then ∏ i ∈ range n, T i i else (∑ c ∈ range (n ^ n), (∏ i ∈ range n, A (c / n ^ i % n) i) *
      ∏ j ∈ range n, ∏ i ∈ range j, (↑(c / n ^ j % n) - ↑(c / n ^ i % n) : ℝ)) / ∏ j ∈ range n, ∏ i ∈ range j, (j - i : ℝ)) = ndet n A := by
  intro m; split_ifs with _ _ _ _ _ z
  --> m : ℕ → ℕ → ℕ → ℝ;  _ : n = 0  ⊢ 1 = ndet n A
  iterate 5 subst n; simp [ndet, m, det_succ_row_zero, Fin.sum_univ_succ, Fin.succAbove]; try ring
  --> m : ℕ → ℕ → ℕ → ℝ;  _✝³ : ¬n = 0;  _✝² : ¬n = 1;  _✝¹ : ¬n = 2;  _✝ : ¬n = 3;  _ : ¬n = 4
  --> z : ∏ i ∈ range n, T i i ≠ 0  ⊢ ∏ i ∈ range n, T i i = ndet n A
  · simp only [ndet]
    --> ⊢ ∏ i ∈ range n, T i i = (of fun i j => A ↑i ↑j).det
    have := LU.eq (A := of fun i j : Fin n => A i j) (T := T) fun i _ j _ => by rw [h]; /-> i : ℕ;  x✝¹ : i < n;  j : ℕ;  x✝ : j < n  ⊢ (let s := A i j - ∑ k ∈ range (min i j), T i k * T k j; if j < i then s / T j j else s) = (of (fun i j => A ↑i ↑j) ⟨i, x✝¹⟩ ⟨j, x✝⟩ - ∑ k ∈ range (min i j), T i k * T k j) / if j < i then T j j else 1 -/ split_ifs <;> simp
    --> this : ∏ i ∈ range n, T i i = ldet (of fun i j => A ↑i ↑j)
    rw [this] at z ⊢; /-> z : ldet (of fun i j => A ↑i ↑j) ≠ 0  ⊢ ldet (of fun i j => A ↑i ↑j) = (of fun i j => A ↑i ↑j).det -/ exact ldet_eq z
  --> m : ℕ → ℕ → ℕ → ℝ;  _✝³ : ¬n = 0;  _✝² : ¬n = 1;  _✝¹ : ¬n = 2;  _✝ : ¬n = 3;  _ : ¬n = 4
  --> z : ¬∏ i ∈ range n, T i i ≠ 0  ⊢ … = ndet n A
  have e (f : ℕ → ℕ) : ∏ j ∈ range n, ∏ i ∈ range j, (f j - f i : ℝ) = det (vandermonde fun i : Fin n => (f i : ℝ)) := by
    rw [det_vandermonde, prod_comm' (s := univ) (t' := univ) (s' := Iio) (by simp), prod_range]
    --> ⊢ ∏ i, ∏ i_1 ∈ range ↑i, (↑(f ↑i) - ↑(f i_1)) = ∏ y, ∏ x < y, (↑(f ↑y) - ↑(f ↑x))
    simp only [← Nat.Iio_eq_range, ← Fin.map_valEmbedding_Iio, prod_map]; /-> ⊢ ∏ x, ∏ x_1 < x, (↑(f ↑x) - ↑(f (Fin.valEmbedding x_1))) = ∏ y, ∏ x < y, (↑(f ↑y) - ↑(f ↑x)) -/ rfl
  simp only [e]
  --> ⊢ (∑ x ∈ range (n ^ n), (∏ i ∈ range n, A (x / n ^ i % n) i) * (vandermonde fun i => ↑(x / n ^ ↑i % n)).det) / (vandermonde fun i => ↑↑i).det = ndet n A
  rw [div_eq_iff (det_vandermonde_ne_zero_iff.2 fun _ _ => by simp [Fin.ext_iff]), ndet, ← det_transpose (of _), ← det_mul, sum_range, ← finFunctionFinEquiv.sum_comp]
  --> ⊢ ∑ i, (∏ i_1 ∈ range n, A (↑(finFunctionFinEquiv i) / n ^ i_1 % n) i_1) * (vandermonde fun i_1 => ↑(↑(finFunctionFinEquiv i) / n ^ ↑i_1 % n)).det = ((of fun i j => A ↑i ↑j)ᵀ * vandermonde fun i => ↑↑i).det
  simp only [prod_range, ← finFunctionFinEquiv_symm_apply_val, Equiv.symm_apply_apply, ← det_mul_column]
  --> ⊢ ∑ x, (of fun i j => A ↑(x i) ↑i * vandermonde (fun i => ↑↑(x i)) i j).det = …
  exact (detRowAlternating.toMultilinearMap.map_sum fun i k j : Fin n => A k i * (k : ℝ) ^ j.1).symm.trans (congrArg det (by ext; /-> i✝ j✝ : Fin n  ⊢ (∑ j, fun j_1 => A ↑j ↑i✝ * ↑↑j ^ ↑j_1) j✝ = ((of fun i j => A ↑i ↑j)ᵀ * vandermonde fun i => ↑↑i) i✝ j✝ -/ simp [Matrix.mul_apply]))

-- Left out here: 30 repetitive declarations (model, sym, cmax, …, ks).
end Hub
end
theorem Facts.fin (h : Facts) : (((Numerics.«side») = 1) ∧ (Numerics.bound ≤ -2.11333214894)) := h.2.2.2.2.2.2.2.2.2.2.2.2.2.2.2.2.2.2.2.2.2.2.1
theorem Facts.main (h : Facts) : Hub.Likely fun draw => ((Numerics.«mtest» «draw») = (1 : ℕ)) := Hub.Likely.mono h.2.2.2.2.2.2.2.2.2.2.2.2.2.2.2.2.2.2.2.2.2.2.2.1 fun _ k => k.2.2.2.2.2.2.2.2.1
namespace Hub
open Numerics
def cx (f : ℕ → ℝ) : ℂ := ⟨f 0, f 1⟩
@[simp] lemma cx_re (f) : (cx f).re = f 0 := rfl
@[simp] lemma cx_im (f) : (cx f).im = f 1 := rfl
lemma cin_eq (z : ℂ) : cx (cin z.re z.im) = z⁻¹ := Complex.ext z.inv_re.symm z.inv_im.symm
lemma cx_de (j) : cx (de j) = ((1) + ((cx (Tt j)) * ((cx (al j)) - (cx (gh j))))) := by (try simp only [← cin_eq]); simp [Complex.ext_iff, Numerics.de, cm]
lemma cx_al2 (j) : cx (al2 j) = (((cx (al j)) - (cx (gh j))) * ((cx (de j))⁻¹)) := by (try simp only [← cin_eq]); /-> ⊢ cx (al2 j) = (cx (al j) - cx (gh j)) * cx (cin (cx (de j)).re (cx (de j)).im) -/ simp [Complex.ext_iff, Numerics.al2, cm]
lemma cx_ga2 (j) : cx (ga2 j) = ((Complex.ofReal (ga j)) * (((cx (de j)) * (cx (de j)))⁻¹)) := by (try simp only [← cin_eq]); /-> ⊢ cx (ga2 j) = ↑(ga j) * cx (cin (cx (de j) * cx (de j)).re (cx (de j) * cx (de j)).im) -/ simp [Complex.ext_iff, Numerics.ga2, cm]
lemma cx_zz2 (j) : cx (zz2 j) = ((⟨-mu, Om j⟩) + (((cx (Tt j)) * (Complex.ofReal (ga j))) * ((cx (de j))⁻¹))) := by (try simp only [← cin_eq]); /-> ⊢ cx (zz2 j) = { re := -mu, im := Om j } + cx (Tt j) * ↑(ga j) * cx (cin (cx (de j)).re (cx (de j)).im) -/ simp [Complex.ext_iff, Numerics.zz2, cm]
lemma cx_qr (j) : cx (qr j) = (((((cx (zl j)) * (cx (ql j))) * ((Complex.ofReal (3))⁻¹)) - (1)) - ((cx (ql j)) * (cx (ql j)))) := by (try simp only [← cin_eq]); /-> ⊢ cx (qr j) = cx (zl j) * cx (ql j) * cx (cin (↑3).re (↑3).im) - 1 - cx (ql j) * cx (ql j) -/ simp [Complex.ext_iff, Numerics.qr, cm]
lemma cx_qc (j) : cx (qc j) = ((cx (ga2 j)) * (((Complex.ofReal (3)) * ((1) - (cx (qp j 2))))⁻¹)) := by (try simp only [← cin_eq]); /-> ⊢ cx (qc j) = cx (ga2 j) * cx (cin (↑3 * (1 - cx (qp j 2))).re (↑3 * (1 - cx (qp j 2))).im) -/ simp [Complex.ext_iff, Numerics.qc, cm]
lemma cx_mn1 (j) : cx (mn1 j) = ((1) - ((cx (Tt j)) * ((cx (gh j)) - (Complex.ofReal (ba))))) := by (try simp only [← cin_eq]); simp [Complex.ext_iff, Numerics.mn1, cm]
lemma cx_md1 (j) : cx (md1 j) = (((cx (Tt j)) * (((Complex.ofReal (bk)) * (cx (gh j))) - (1))) - (Complex.ofReal (bk))) := by (try simp only [← cin_eq]); simp [Complex.ext_iff, Numerics.md1, cm]
lemma cx_mn0 (b j) : cx (mn0 b j) = (((cx (gh j)) - (Complex.ofReal (ba))) - ((cx (mn1 j)) * (cx (yc b j)))) := by (try simp only [← cin_eq]); simp [Complex.ext_iff, Numerics.mn0, cm]
lemma cx_md0 (b j) : cx (md0 b j) = (((1) - ((Complex.ofReal (bk)) * (cx (gh j)))) - ((cx (md1 j)) * (cx (yc b j)))) := by (try simp only [← cin_eq]); simp [Complex.ext_iff, Numerics.md0, cm]
lemma cx_yka (j) : cx (yka j) = (((Complex.ofReal (2)) * (starRingEnd ℂ (cx (al2 j)))) + (((Complex.I) * (starRingEnd ℂ (cx (ga2 j)))) * ((Complex.ofReal (zz2 j 1))⁻¹))) := by (try simp only [← cin_eq]); /-> ⊢ cx (yka j) = ↑2 * (starRingEnd ℂ) (cx (al2 j)) + … * cx (cin (↑(zz2 j 1)).re (↑(zz2 j 1)).im) -/ simp [Complex.ext_iff, Numerics.yka, cm]

end Hub
end

section -- H.Cx

noncomputable section
namespace Hub
open Finset Matrix
open scoped BigOperators ComplexConjugate
set_option autoImplicit false
set_option maxHeartbeats 400000
open Metric Filter Topology Polynomial

lemma max_mod {f : ℂ → ℂ} {C : ℝ} (hd : ∀ z, ‖z‖ ≤ 1 → DifferentiableAt ℂ f z)
    (h : ∀ z, ‖z‖ = 1 → ‖f z‖ ≤ C) {z : ℂ} (hz : ‖z‖ ≤ 1) : ‖f z‖ ≤ C :=
  Complex.norm_le_of_forall_mem_frontier_norm_le (U := ball 0 1) isBounded_ball
    (DifferentiableOn.diffContOnCl fun z hz => (hd z (by simpa [closure_ball] using hz)).differentiableWithinAt)
    (by simpa [frontier_ball] using h) (by simpa [closure_ball] using hz)

lemma homotopy (f : ℝ → ℂ → ℂ) (hc : Continuous fun p : ℝ × ℂ => f p.1 p.2) (hd : ∀ t, Differentiable ℂ (f t))
    (h0 : ∀ z, ‖z‖ ≤ 1 → f 0 z ≠ 0) (h : ∀ t ∈ Set.Icc 0 1, ∀ z, ‖z‖ = 1 → f t z ≠ 0) :
    ∀ z, ‖z‖ ≤ 1 → f 1 z ≠ 0 := by
  obtain ⟨m, hm, hb⟩ := ((isCompact_Icc (a := (0:ℝ)) (b := 1)).prod (isCompact_sphere (0:ℂ) 1)).exists_forall_le'
    hc.norm.continuousOn (a := 0) fun p hp => norm_pos_iff.2 (h _ hp.1 _ (by simpa using hp.2))
  --> m : ℝ;  hm : 0 < m;  hb : ∀ b ∈ Set.Icc 0 1 ×ˢ sphere 0 1, m ≤ ‖f b.1 b.2‖
  let S : Set unitInterval := {t | ∀ z ∈ closedBall 0 1, f t z ≠ 0}
  have hc' : Continuous fun p : unitInterval × ℂ => f p.1 p.2 :=
    hc.comp (f := fun p : unitInterval × ℂ => (p.1.1, p.2)) (by fun_prop)
  have ho : IsOpen S := isOpen_iff_eventually.2 fun t ht =>
    (isCompact_closedBall _ _).eventually_forall_of_forall_eventually fun z hz =>
      hc'.continuousAt.eventually_ne (ht z hz)
  have e : S = ⋂ z ∈ closedBall 0 1, {t : unitInterval | m ≤ ‖f t z‖} := by
    ext t
    --> t : ↑unitInterval  ⊢ t ∈ S ↔ t ∈ ⋂ z ∈ closedBall 0 1, {t | m ≤ ‖f (↑t) z‖}
    simp only [S, Set.mem_iInter, mem_closedBall_zero_iff, Set.mem_setOf_eq]
    --> ⊢ (∀ (z : ℂ), ‖z‖ ≤ 1 → f (↑t) z ≠ 0) ↔ ∀ (i : ℂ), ‖i‖ ≤ 1 → m ≤ ‖f (↑t) i‖
    refine ⟨fun ht z hz => ?_, fun ht z hz => norm_pos_iff.1 (hm.trans_le (ht z hz))⟩
    --> ht : ∀ (z : ℂ), ‖z‖ ≤ 1 → f (↑t) z ≠ 0;  z : ℂ;  hz : ‖z‖ ≤ 1  ⊢ m ≤ ‖f (↑t) z‖
    rw [← inv_le_inv₀ (norm_pos_iff.2 (ht z hz)) hm, ← norm_inv]
    --> ⊢ ‖(f (↑t) z)⁻¹‖ ≤ m⁻¹
    exact max_mod (f := fun z => (f t z)⁻¹) (fun z hz => (hd t z).inv (ht z hz))
      (fun z hz => by simpa using inv_anti₀ hm (hb (t, z) ⟨t.2, by simpa⟩)) hz
  have hcl : IsClosed S := e ▸ isClosed_biInter fun z _ =>
    isClosed_le continuous_const (hc'.comp (Continuous.prodMk_left z)).norm
  simpa [S] using Set.eq_univ_iff_forall.1 (IsClopen.eq_univ ⟨hcl, ho⟩ ⟨0, by simpa [S] using h0⟩) 1

lemma min_re {f : ℂ → ℂ} (hd : ∀ z, ‖z‖ ≤ 1 → DifferentiableAt ℂ f z)
    (h : ∀ z, ‖z‖ = 1 → 0 ≤ (f z).re) {z : ℂ} (hz : ‖z‖ ≤ 1) : 0 ≤ (f z).re := by
  simpa [Complex.norm_exp] using max_mod (f := fun z => Complex.exp (-f z)) (C := 1)
    (fun z hz => (hd z hz).neg.cexp) (by simpa [Complex.norm_exp] using h) hz

lemma exists_log (P : ℂ[X]) (h : ∀ z, ‖z‖ ≤ 1 → P.eval z ≠ 0) : ∃ f : ℂ → ℂ, f 0 = 0 ∧
    ∀ z, ‖z‖ ≤ 1 → AnalyticAt ℂ f z ∧ P.eval z = P.eval 0 * Complex.exp (f z) := by
  simp only [(IsAlgClosed.splits P).eval_eq_prod_roots] at h ⊢
  --> h : ∀ (z : ℂ), ‖z‖ ≤ 1 → P.leadingCoeff * (Multiset.map (fun x => z - x) P.roots).prod ≠ 0
  --> ⊢ ∃ f, f 0 = 0 ∧ ∀ (z : ℂ), ‖z‖ ≤ 1 → AnalyticAt ℂ f z ∧ P.leadingCoeff * (Multiset.map (fun x => z - x) P.roots).prod = P.leadingCoeff * (Multiset.map (fun x => 0 - x) P.roots).prod * Complex.exp (f z)
  generalize P.roots = s at h ⊢
  --> s : Multiset ℂ;  h : ∀ (z : ℂ), ‖z‖ ≤ 1 → P.leadingCoeff * (Multiset.map (fun x => z - x) s).prod ≠ 0
  --> ⊢ ∃ f, f 0 = 0 ∧ ∀ (z : ℂ), ‖z‖ ≤ 1 → AnalyticAt ℂ f z ∧ P.leadingCoeff * (Multiset.map (fun x => z - x) s).prod = P.leadingCoeff * (Multiset.map (fun x => 0 - x) s).prod * Complex.exp (f z)
  induction s using Multiset.induction with
  --> h : ∀ (z : ℂ), ‖z‖ ≤ 1 → P.leadingCoeff * (Multiset.map (fun x => z - x) 0).prod ≠ 0
  --> ⊢ ∃ f, f 0 = 0 ∧ ∀ (z : ℂ), ‖z‖ ≤ 1 → AnalyticAt ℂ f z ∧ P.leadingCoeff * (Multiset.map (fun x => z - x) 0).prod = P.leadingCoeff * (Multiset.map (fun x => 0 - x) 0).prod * Complex.exp (f z)
  | empty => exact ⟨fun _ => 0, rfl, fun z _ => ⟨by fun_prop, by simp⟩⟩
  | cons a s ih =>
    --> a : ℂ
    --> ih : (∀ (z : ℂ), ‖z‖ ≤ 1 → P.leadingCoeff * (Multiset.map (fun x => z - x) s).prod ≠ 0) → ∃ f, f 0 = 0 ∧ ∀ (z : ℂ), ‖z‖ ≤ 1 → AnalyticAt ℂ f z ∧ P.leadingCoeff * (Multiset.map (fun x => z - x) s).prod = P.leadingCoeff * (Multiset.map (fun x => 0 - x) s).prod * Complex.exp (f z)
    --> h : ∀ (z : ℂ), ‖z‖ ≤ 1 → P.leadingCoeff * (Multiset.map (fun x => z - x) (a ::ₘ s)).prod ≠ 0
    --> ⊢ ∃ f, f 0 = 0 ∧ ∀ (z : ℂ), ‖z‖ ≤ 1 → AnalyticAt ℂ f z ∧ P.leadingCoeff * (Multiset.map (fun x => z - x) (a ::ₘ s)).prod = P.leadingCoeff * (Multiset.map (fun x => 0 - x) (a ::ₘ s)).prod * Complex.exp (f z)
    obtain ⟨f, f0, hf⟩ := ih fun z hz e => h z hz (by
      --> z : ℂ;  hz : ‖z‖ ≤ 1;  e : P.leadingCoeff * (Multiset.map (fun x => z - x) s).prod = 0
      --> ⊢ P.leadingCoeff * (Multiset.map (fun x => z - x) (a ::ₘ s)).prod = 0
      rw [Multiset.map_cons, Multiset.prod_cons, mul_left_comm, e, mul_zero])
    --> f : ℂ → ℂ;  f0 : f 0 = 0
    --> hf : ∀ (z : ℂ), ‖z‖ ≤ 1 → AnalyticAt ℂ f z ∧ P.leadingCoeff * (Multiset.map (fun x => z - x) s).prod = P.leadingCoeff * (Multiset.map (fun x => 0 - x) s).prod * Complex.exp (f z)
    have ha : 1 < ‖a‖ := not_le.1 fun e => h a e (by simp)
    have a0 : a ≠ 0 := norm_pos_iff.1 (by linarith)
    refine ⟨fun z => f z + Complex.log (1 + -z / a), by simp [f0], fun z hz => ?_⟩
    --> z : ℂ;  hz : ‖z‖ ≤ 1
    --> ⊢ AnalyticAt ℂ (fun z => f z + Complex.log (1 + -z / a)) z ∧ … = … * Complex.exp ((fun z => f z + Complex.log (1 + -z / a)) z)
    have hs : 1 + -z / a ∈ Complex.slitPlane := Complex.mem_slitPlane_of_norm_lt_one (by
      --> ⊢ ‖-z / a‖ < 1
      rw [norm_div, norm_neg, div_lt_one] <;> linarith)
    refine ⟨(hf z hz).1.add (AnalyticAt.clog (by fun_prop) hs), ?_⟩
    --> ⊢ P.leadingCoeff * (Multiset.map (fun x => z - x) (a ::ₘ s)).prod = P.leadingCoeff * (Multiset.map (fun x => 0 - x) (a ::ₘ s)).prod * Complex.exp ((fun z => f z + Complex.log (1 + -z / a)) z)
    simp only [Multiset.map_cons, Multiset.prod_cons]
    --> ⊢ P.leadingCoeff * ((z - a) * (Multiset.map (fun x => z - x) s).prod) = P.leadingCoeff * ((0 - a) * (Multiset.map (fun x => 0 - x) s).prod) * Complex.exp (f z + Complex.log (1 + -z / a))
    rw [mul_left_comm, (hf z hz).2, Complex.exp_add, Complex.exp_log (Complex.slitPlane_ne_zero hs)]
    --> ⊢ (z - a) * (P.leadingCoeff * … * Complex.exp (f z)) = P.leadingCoeff * ((0 - a) * (Multiset.map (fun x => 0 - x) s).prod) * (Complex.exp (f z) * (1 + -z / a))
    field_simp; /-> ⊢ a * (z - a) * P.leadingCoeff * … = P.leadingCoeff * … * (0 - a) * (a + -z) -/ ring

def IsLog (L : ℕ) (V P : ℝ[X]) : Prop := X ^ L ∣ derivative P - derivative V * P

lemma exists_rem (L : ℕ) (P V : ℝ[X]) (h : ∀ z : ℂ, ‖z‖ ≤ 1 → aeval z P ≠ 0) (P0 : aeval (0:ℂ) P = 1)
    (V0 : aeval (0:ℂ) V = 0) (hV : IsLog L V P) : ∃ g : ℂ → ℂ,
    ∀ z, ‖z‖ ≤ 1 → DifferentiableAt ℂ g z ∧ aeval z P = Complex.exp (aeval z V + z ^ (L + 1) * g z) := by
  obtain ⟨f, f0, hf⟩ := exists_log (P.map (algebraMap ℝ ℂ)) (by simpa only [eval_map_algebraMap])
  --> f : ℂ → ℂ;  f0 : f 0 = 0
  --> hf : ∀ (z : ℂ), ‖z‖ ≤ 1 → AnalyticAt ℂ f z ∧ eval z (Polynomial.map (algebraMap ℝ ℂ) P) = eval 0 (Polynomial.map (algebraMap ℝ ℂ) P) * Complex.exp (f z)
  simp only [eval_map_algebraMap, P0, one_mul] at hf
  --> hf : ∀ (z : ℂ), ‖z‖ ≤ 1 → AnalyticAt ℂ f z ∧ (aeval z) P = Complex.exp (f z)
  obtain ⟨Q, hQ⟩ := hV
  --> Q : ℝ[X];  hQ : derivative P - derivative V * P = X ^ L * Q
  have an (Q : ℝ[X]) (z : ℂ) : AnalyticAt ℂ (fun z => aeval z Q) z := analyticAt_id.aeval_polynomial Q
  have ha : AnalyticAt ℂ (fun z => f z - aeval z V) 0 := (hf 0 (by simp)).1.sub (an _ _)
  have hb (z : ℂ) (hz : ‖z‖ < 1) : ∀ᶠ y in 𝓝 z, ‖y‖ < 1 :=
    continuous_norm.continuousAt.eventually_lt continuousAt_const hz
  have h1 : L ≤ analyticOrderAt (deriv fun z => f z - aeval z V) 0 := by
    refine (natCast_le_analyticOrderAt ha.deriv).2 ⟨_, (an Q 0).div (an P 0) (h 0 (by simp)), ?_⟩
    --> ⊢ ∀ᶠ (z : ℂ) in 𝓝 0, deriv (fun z => f z - (aeval z) V) z = (z - 0) ^ L • ((fun z => (aeval z) Q) / fun z => (aeval z) P) z
    filter_upwards [hb 0 (by simp)] with z hz
    --> z : ℂ;  hz : ‖z‖ < 1
    have d := (hf z hz.le).1.differentiableAt.hasDerivAt
    --> d : HasDerivAt f (deriv f z) z
    have e := (P.hasDerivAt_aeval z).unique
      (d.cexp.congr_of_eventuallyEq ((hb z hz).mono fun y hy => (hf y hy.le).2))
    --> e : (aeval z) (derivative P) = Complex.exp (f z) * deriv f z
    have q := congrArg (aeval z) hQ
    --> q : (aeval z) (derivative P - derivative V * P) = (aeval z) (X ^ L * Q)
    simp only [map_sub, map_mul, map_pow, aeval_X, e, ← (hf z hz.le).2] at q
    --> q : (aeval z) P * deriv f z - (aeval z) (derivative V) * (aeval z) P = z ^ L * (aeval z) Q
    rw [(d.fun_sub (V.hasDerivAt_aeval z)).deriv]
    --> ⊢ deriv f z - (aeval z) (derivative V) = (z - 0) ^ L • ((fun z => (aeval z) Q) / fun z => (aeval z) P) z
    have := h z hz.le
    --> this : (aeval z) P ≠ 0
    simp only [sub_zero, Pi.div_apply, smul_eq_mul]; field_simp; /-> ⊢ (deriv f z - (aeval z) (derivative V)) * (aeval z) P = z ^ L * (aeval z) Q -/ linear_combination q
  obtain ⟨g, hg, e⟩ := (natCast_le_analyticOrderAt ha (n := L + 1)).1 (by
    --> ⊢ ↑(L + 1) ≤ analyticOrderAt (fun z => f z - (aeval z) V) 0
    have := ha.analyticOrderAt_deriv_add_one
    --> this : analyticOrderAt (deriv fun z => f z - (aeval z) V) 0 + 1 = analyticOrderAt (fun x => f x - (aeval x) V - (f 0 - (aeval 0) V)) 0
    simp only [f0, V0, sub_zero] at this
    --> this : analyticOrderAt (deriv fun z => f z - (aeval z) V) 0 + 1 = analyticOrderAt (fun z => f z - (aeval z) V) 0
    rw [← this]; push_cast; /-> ⊢ ↑L + 1 ≤ analyticOrderAt (deriv fun z => f z - (aeval z) V) 0 + 1 -/ gcongr)
  --> g : ℂ → ℂ;  hg : AnalyticAt ℂ g 0;  e : ∀ᶠ (z : ℂ) in 𝓝 0, f z - (aeval z) V = (z - 0) ^ (L + 1) • g z
  refine ⟨fun z => if z = 0 then g 0 else (f z - aeval z V) / z ^ (L + 1), fun z hz => ?_⟩
  --> z : ℂ;  hz : ‖z‖ ≤ 1
  --> ⊢ DifferentiableAt ℂ (fun z => if z = 0 then g 0 else (f z - (aeval z) V) / z ^ (L + 1)) z ∧ (aeval z) P = Complex.exp ((aeval z) V + z ^ (L + 1) * (fun z => if z = 0 then g 0 else (f z - (aeval z) V) / z ^ (L + 1)) z)
  rcases eq_or_ne z 0 with rfl | z0
  --> hz : ‖0‖ ≤ 1  ⊢ DifferentiableAt ℂ … 0 ∧ (aeval 0) P = Complex.exp ((aeval 0) V + 0 ^ (L + 1) * … 0)
  · refine ⟨hg.differentiableAt.congr_of_eventuallyEq (e.mono fun y hy => ?_), by simp [P0, V0]⟩
    --> y : ℂ;  hy : f y - (aeval y) V = (y - 0) ^ (L + 1) • g y
    --> ⊢ (fun z => if z = 0 then g 0 else (f z - (aeval z) V) / z ^ (L + 1)) y = g y
    by_cases y0 : y = 0 <;> simp [hy, y0]
  --> z0 : z ≠ 0
  · refine ⟨(((hf z hz).1.sub (an V z)).differentiableAt.div (differentiableAt_pow (L + 1))
      (pow_ne_zero _ z0)).congr_of_eventuallyEq ((eventually_ne_nhds z0).mono fun y hy => by simp [hy]), ?_⟩
    --> ⊢ (aeval z) P = Complex.exp ((aeval z) V + z ^ (L + 1) * (fun z => if z = 0 then g 0 else (f z - (aeval z) V) / z ^ (L + 1)) z)
    simp [z0, (hf z hz).2, mul_div_cancel₀]

lemma caratheodory (L : ℕ) (P V : ℝ[X]) (C w s : ℝ) (h : ∀ z : ℂ, ‖z‖ ≤ 1 → aeval z P ≠ 0)
    (hC : ∀ z : ℂ, ‖z‖ = 1 → ‖aeval z P‖ ≤ Real.exp C) (P0 : aeval (0:ℂ) P = 1) (V0 : V.coeff 0 = 0)
    (hV : IsLog L V P) (w0 : 0 ≤ w) (w1 : w ≤ 1) (hs : s = 1 ∨ s = -1) :
    s * Real.log (P.eval w) * (1 + s * w ^ (L + 1)) ^ 2 ≤
      s * ∑ j ∈ range (L + 1), V.coeff j * (w ^ j - w ^ (L + 1) * w ^ (L + 1 - j)) +
        2 * w ^ (L + 1) * C * (1 + s * w ^ (L + 1)) := by
  obtain ⟨g, hg⟩ := exists_rem L P V h P0 (by simp [← coeff_zero_eq_aeval_zero', V0]) hV
  --> g : ℂ → ℂ
  --> hg : ∀ (z : ℂ), ‖z‖ ≤ 1 → DifferentiableAt ℂ g z ∧ (aeval z) P = Complex.exp ((aeval z) V + z ^ (L + 1) * g z)
  generalize L + 1 = n at *
  --> n : ℕ
  --> hg : ∀ (z : ℂ), ‖z‖ ≤ 1 → DifferentiableAt ℂ g z ∧ (aeval z) P = Complex.exp ((aeval z) V + z ^ n * g z)
  --> ⊢ s * Real.log (eval w P) * (1 + s * w ^ n) ^ 2 ≤ s * ∑ j ∈ range n, V.coeff j * (w ^ j - w ^ n * w ^ (n - j)) + 2 * w ^ n * C * (1 + s * w ^ n)
  obtain ⟨Q, hQ⟩ : X ^ n ∣ V - ∑ j ∈ range n, monomial j (V.coeff j) :=
    X_pow_dvd_iff.2 fun d hd => by simp [coeff_monomial, hd]
  let G (z : ℂ) := g z + aeval z Q
  let f (z : ℂ) := ∑ j ∈ range n, V.coeff j * z ^ j + z ^ n * G z
  have hf (z : ℂ) (hz : ‖z‖ ≤ 1) : ‖aeval z P‖ = Real.exp (f z).re := by
    have q := congrArg (aeval z) hQ
    --> q : (aeval z) (V - ∑ j ∈ range n, (monomial j) (V.coeff j)) = (aeval z) (X ^ n * Q)
    simp at q
    --> q : (aeval z) V - ∑ x ∈ range n, ↑(V.coeff x) * z ^ x = z ^ n * (aeval z) Q
    rw [(hg z hz).2, Complex.norm_exp]; congr 2; simp only [f, G]; /-> ⊢ (aeval z) V + z ^ n * g z = ∑ j ∈ range n, ↑(V.coeff j) * z ^ j + z ^ n * (g z + (aeval z) Q) -/ linear_combination q
  have hw : ‖(w : ℂ)‖ ≤ 1 := by simpa [abs_of_nonneg w0]
  have key := min_re (f := fun z => 2 * (C - f z) -
      s * (z ^ n * (f z - C) + (G z + ∑ j ∈ range n, V.coeff j * z ^ (n - j) - z ^ n * C)))
    (fun z hz => by have := (hg z hz).1; have := Q.differentiableAt_aeval (x := z); fun_prop) (fun z hz => by
      --> z : ℂ;  hz : ‖z‖ = 1
      --> ⊢ 0 ≤ (2 * (↑C - f z) - ↑s * (z ^ n * (f z - ↑C) + (G z + ∑ j ∈ range n, ↑(V.coeff j) * z ^ (n - j) - z ^ n * ↑C))).re
      have e (k : ℕ) : conj z ^ k * z ^ k = 1 := by simp [← mul_pow, Complex.conj_mul', hz]
      have e1 : conj (z ^ n) * (f z - C) = G z + conj (∑ j ∈ range n, V.coeff j * z ^ (n - j)) - conj (z ^ n) * C := by
        have : conj (∑ j ∈ range n, V.coeff j * z ^ (n - j)) = conj z ^ n * ∑ j ∈ range n, V.coeff j * z ^ j := by
          rw [map_sum, Finset.mul_sum]
          --> ⊢ ∑ x ∈ range n, (starRingEnd ℂ) (↑(V.coeff x) * z ^ (n - x)) = ∑ i ∈ range n, (starRingEnd ℂ) z ^ n * (↑(V.coeff i) * z ^ i)
          refine sum_congr rfl fun j hj => ?_
          --> j : ℕ;  hj : j ∈ range n
          --> ⊢ (starRingEnd ℂ) (↑(V.coeff j) * z ^ (n - j)) = (starRingEnd ℂ) z ^ n * (↑(V.coeff j) * z ^ j)
          rw [← pow_sub_mul_pow (conj z) (mem_range.1 hj).le, map_mul, map_pow, Complex.conj_ofReal]
          --> ⊢ ↑(V.coeff j) * (starRingEnd ℂ) z ^ (n - j) = (starRingEnd ℂ) z ^ (n - j) * (starRingEnd ℂ) z ^ j * (↑(V.coeff j) * z ^ j)
          linear_combination -V.coeff j * conj z ^ (n - j) * e j
        rw [this, map_pow]; simp only [f]; /-> ⊢ (starRingEnd ℂ) z ^ n * (∑ j ∈ range n, ↑(V.coeff j) * z ^ j + z ^ n * G z - ↑C) = G z + (starRingEnd ℂ) z ^ n * ∑ j ∈ range n, ↑(V.coeff j) * z ^ j - (starRingEnd ℂ) z ^ n * ↑C -/ linear_combination G z * e n
      have e2 := congrArg Complex.re e1
      --> e2 : ((starRingEnd ℂ) (z ^ n) * (f z - ↑C)).re = (G z + (starRingEnd ℂ) (∑ j ∈ range n, ↑(V.coeff j) * z ^ (n - j)) - (starRingEnd ℂ) (z ^ n) * ↑C).re
      have b := abs_le.1 ((Complex.abs_re_le_norm (z ^ n)).trans_eq (show _ = 1 by simp [hz]))
      --> b : -1 ≤ (z ^ n).re ∧ (z ^ n).re ≤ 1
      have c := Real.exp_le_exp.1 ((hf z hz.le).ge.trans (hC z hz))
      --> c : (f z).re ≤ C
      generalize ∑ j ∈ range n, V.coeff j * z ^ (n - j) = A at e2 ⊢
      --> A : ℂ
      --> e2 : ((starRingEnd ℂ) (z ^ n) * (f z - ↑C)).re = (G z + (starRingEnd ℂ) A - (starRingEnd ℂ) (z ^ n) * ↑C).re
      --> ⊢ 0 ≤ (2 * (↑C - f z) - ↑s * (z ^ n * (f z - ↑C) + (G z + A - z ^ n * ↑C))).re
      generalize z ^ n = y at e2 b ⊢
      --> y : ℂ
      --> e2 : ((starRingEnd ℂ) y * (f z - ↑C)).re = (G z + (starRingEnd ℂ) A - (starRingEnd ℂ) y * ↑C).re
      --> b : -1 ≤ y.re ∧ y.re ≤ 1  ⊢ 0 ≤ (2 * (↑C - f z) - ↑s * (y * (f z - ↑C) + (G z + A - y * ↑C))).re
      rcases hs with rfl | rfl <;> simp at e2 ⊢ <;> nlinarith [b.1, b.2]) hw
  --> key : 0 ≤ (2 * (↑C - f ↑w) - ↑s * (↑w ^ n * (f ↑w - ↑C) + (G ↑w + ∑ j ∈ range n, ↑(V.coeff j) * ↑w ^ (n - j) - ↑w ^ n * ↑C))).re
  have e : Real.log (P.eval w) = (f w).re := by
    rw [← Real.log_exp (f w).re, ← hf _ hw, ← Complex.coe_algebraMap, aeval_algebraMap_apply]; /-> ⊢ Real.log (eval w P) = Real.log ‖(algebraMap ℝ ℂ) ((aeval w) P)‖ -/ simp
  simp only [f, ← Complex.ofReal_pow, ← Complex.ofReal_mul, ← Complex.ofReal_sum, Complex.sub_re, Complex.add_re,
    Complex.re_ofReal_mul, Complex.ofReal_re, two_mul] at key e
  --> key : 0 ≤ C - (∑ i ∈ range n, V.coeff i * w ^ i + w ^ n * (G ↑w).re) + (C - (∑ i ∈ range n, V.coeff i * w ^ i + w ^ n * (G ↑w).re)) - s * (w ^ n * (∑ i ∈ range n, V.coeff i * w ^ i + w ^ n * (G ↑w).re - C) + ((G ↑w).re + ∑ i ∈ range n, V.coeff i * w ^ (n - i) - w ^ n * C))
  --> e : Real.log (eval w P) = ∑ i ∈ range n, V.coeff i * w ^ i + w ^ n * (G ↑w).re
  simp only [e, mul_sub, sum_sub_distrib, mul_left_comm _ (w ^ n), ← Finset.mul_sum]
  --> ⊢ s * (∑ i ∈ range n, V.coeff i * w ^ i + w ^ n * (G ↑w).re) * (1 + s * w ^ n) ^ 2 ≤ s * ∑ x ∈ range n, V.coeff x * w ^ x - w ^ n * (s * ∑ i ∈ range n, V.coeff i * w ^ (n - i)) + 2 * w ^ n * C * (1 + s * w ^ n)
  have := mul_nonneg (pow_nonneg w0 n) key
  --> this : 0 ≤ w ^ n * (C - (∑ i ∈ range n, V.coeff i * w ^ i + w ^ n * (G ↑w).re) + (C - (∑ i ∈ range n, V.coeff i * w ^ i + w ^ n * (G ↑w).re)) - s * (w ^ n * (∑ i ∈ range n, V.coeff i * w ^ i + w ^ n * (G ↑w).re - C) + ((G ↑w).re + ∑ i ∈ range n, V.coeff i * w ^ (n - i) - w ^ n * C)))
  rcases hs with rfl | rfl <;> linarith

end Hub
end
end

section -- H.Game

noncomputable section
namespace Hub
open Finset Matrix
open scoped BigOperators ComplexConjugate
set_option autoImplicit false
set_option maxHeartbeats 400000
open Function
open scoped ComplexOrder Matrix.Norms.L2Operator MatrixOrder
variable {n : Type*} [Fintype n] [DecidableEq n]

lemma transport {S : Type*} (P : (n → S) → Prop) (good : S → Prop) (f₀ : n → S) (h0 : P f₀)
    (h : ∀ f i, f i = f₀ i → P f → ∃ s, good s ∧ P (update f i s)) : ∃ f, P f ∧ ∀ i, good (f i) := by
  suffices ∀ B : Finset n, ∃ f, P f ∧ ∀ i, if i ∈ B then good (f i) else f i = f₀ i by simpa using this univ
  intro B
  --> B : Finset n
  induction B using Finset.induction with
  --> ⊢ ∃ f, P f ∧ ∀ (i : n), if i ∈ ∅ then good (f i) else f i = f₀ i
  | empty => exact ⟨f₀, h0, by simp⟩
  | insert i B hi ih =>
    --> i : n;  hi : i ∉ B;  ih : ∃ f, P f ∧ ∀ (i : n), if i ∈ B then good (f i) else f i = f₀ i
    --> ⊢ ∃ f, P f ∧ ∀ (i_1 : n), if i_1 ∈ insert i B then good (f i_1) else f i_1 = f₀ i_1
    obtain ⟨f, h1, h2⟩ := ih
    --> f : n → S;  h1 : P f;  h2 : ∀ (i : n), if i ∈ B then good (f i) else f i = f₀ i
    obtain ⟨s, h3, h4⟩ := h f i (by simpa [hi] using h2 i) h1
    --> s : S;  h3 : good s;  h4 : P (update f i s)
    refine ⟨_, h4, fun j => ?_⟩
    --> j : n  ⊢ if j ∈ insert i B then good (update f i s j) else update f i s j = f₀ j
    by_cases e : j = i <;> simp [e, h3, h2]

def gV (H : Matrix (n ⊕ n) (n ⊕ n) ℂ) (i : n) : Fin 4 → n ⊕ n → ℂ :=
  ![Pi.single (.inl i) 1, Pi.single (.inr i) 1, H (.inl i), H (.inr i)]

def gD (H : Matrix (n ⊕ n) (n ⊕ n) ℂ) (κ : n → Fin 4 × Fin 4) : ℂ :=
  det (of (Sum.elim (fun i => gV H i (κ i).1) fun i => gV H i (κ i).2))

def gZ (H : Matrix (n ⊕ n) (n ⊕ n) ℂ) (p : n → Fin 4 → Fin 4 → ℂ) : ℂ :=
  ∑ κ : n → Fin 4 × Fin 4, (∏ i, p i (κ i).1 (κ i).2) * gD H κ

lemma gZ_slot (H : Matrix (n ⊕ n) (n ⊕ n) ℂ) (p i) : ∃ l : Fin 4 × Fin 4 → ℂ,
    ∀ q, gZ H (update p i q) = ∑ k, (q k.1 k.2 - q k.2 k.1) * l k := by
  let R (κ : n → Fin 4 × Fin 4) := (∏ j ∈ univ.erase i, p j (κ j).1 (κ j).2) * gD H κ
  let σ (κ : n → Fin 4 × Fin 4) := update κ i (κ i).swap
  have hR (κ) : R (σ κ) = -R κ := by
    simp only [R, ← mul_neg]; congr 1
    --> ⊢ ∏ j ∈ univ.erase i, p j (σ κ j).1 (σ κ j).2 = ∏ j ∈ univ.erase i, p j (κ j).1 (κ j).2
    · exact prod_congr rfl fun j hj => by simp [σ, ne_of_mem_erase hj]
    --> ⊢ gD H (σ κ) = -gD H κ
    · refine Eq.trans (congrArg det ?_) ((det_permute (Equiv.swap (.inl i) (.inr i))
        (of (Sum.elim (fun i => gV H i (κ i).1) fun i => gV H i (κ i).2))).trans (by simp [gD]))
      --> ⊢ of ((fun i => gV H i (σ κ i).1) ⊕ᵥ fun i => gV H i (σ κ i).2) = (of ((fun i => gV H i (κ i).1) ⊕ᵥ fun i => gV H i (κ i).2)).submatrix (⇑(Equiv.swap (Sum.inl i) (Sum.inr i))) id
      ext (j | j) k <;> by_cases e : j = i <;> simp [σ, e, Equiv.swap_apply_def]
  refine ⟨fun k => ∑ κ, if κ i = k then R κ / 2 else 0, fun q => ?_⟩
  --> q : Fin 4 → Fin 4 → ℂ
  --> ⊢ gZ H (update p i q) = ∑ k, (q k.1 k.2 - q k.2 k.1) * (fun k => ∑ κ, if κ i = k then R κ / 2 else 0) k
  have h1 : gZ H (update p i q) = ∑ κ, q (κ i).1 (κ i).2 * R κ := sum_congr rfl fun κ _ => by
    --> κ : n → Fin 4 × Fin 4;  x✝ : κ ∈ univ
    --> ⊢ (∏ i_1, update p i q i_1 (κ i_1).1 (κ i_1).2) * gD H κ = q (κ i).1 (κ i).2 * R κ
    rw [← mul_prod_erase _ _ (mem_univ i), update_self, mul_assoc]
    --> ⊢ q (κ i).1 (κ i).2 * ((∏ x ∈ univ.erase i, update p i q x (κ x).1 (κ x).2) * gD H κ) = q (κ i).1 (κ i).2 * R κ
    congr 2; /-> ⊢ ∏ x ∈ univ.erase i, update p i q x (κ x).1 (κ x).2 = ∏ j ∈ univ.erase i, p j (κ j).1 (κ j).2 -/ exact prod_congr rfl fun j hj => by simp [ne_of_mem_erase hj]
  have h2 := (show Involutive σ from fun κ => by simp [σ]).bijective.sum_comp fun κ => q (κ i).1 (κ i).2 * R κ
  --> h2 : ∑ i_1, q (σ i_1 i).1 (σ i_1 i).2 * R (σ i_1) = ∑ i_1, q (i_1 i).1 (i_1 i).2 * R i_1
  simp only [hR] at h2
  --> h2 : ∑ x, q (σ x i).1 (σ x i).2 * -R x = ∑ i_1, q (i_1 i).1 (i_1 i).2 * R i_1
  simp only [σ, update_self, Prod.fst_swap, Prod.snd_swap, mul_neg, sum_neg_distrib] at h2
  --> h2 : -∑ x, q (x i).2 (x i).1 * R x = ∑ i_1, q (i_1 i).1 (i_1 i).2 * R i_1
  simp only [Finset.mul_sum]
  --> ⊢ gZ H (update p i q) = ∑ x, ∑ i_1, (q x.1 x.2 - q x.2 x.1) * if i_1 i = x then R i_1 / 2 else 0
  rw [sum_comm, h1]
  --> ⊢ ∑ κ, q (κ i).1 (κ i).2 * R κ = ∑ y, ∑ x, (q x.1 x.2 - q x.2 x.1) * if y i = x then R y / 2 else 0
  simp [sub_mul, ← mul_div_assoc, ← sum_div]
  --> ⊢ ∑ κ, q (κ i).1 (κ i).2 * R κ = (∑ x, q (x i).1 (x i).2 * R x - ∑ x, q (x i).2 (x i).1 * R x) / 2
  linear_combination -h2 / 2

lemma gZ_prod (H : Matrix (n ⊕ n) (n ⊕ n) ℂ) (a b : n → Fin 4 → ℂ) : gZ H (fun i k l => a i k * b i l) =
    det (of fun r => ∑ k, Sum.elim a b r k • gV H (Sum.elim id id r) k) := by
  refine Eq.trans ?_ (detRowAlternating.toMultilinearMap.map_sum
    fun r k => Sum.elim a b r k • gV H (Sum.elim id id r) k).symm
  --> ⊢ (gZ H fun i k l => a i k * b i l) = ∑ r, ↑detRowAlternating fun i => (a ⊕ᵥ b) i (r i) • gV H ((id ⊕ᵥ id) i) (r i)
  refine Fintype.sum_equiv ((Equiv.arrowProdEquivProdArrow _ _ _).trans
    (Equiv.sumArrowEquivProdArrow _ _ _).symm) _ _ fun κ => ?_
  --> κ : n → Fin 4 × Fin 4
  --> ⊢ (∏ i, (fun i k l => a i k * b i l) i (κ i).1 (κ i).2) * gD H κ = ↑detRowAlternating fun i => (a ⊕ᵥ b) i (((Equiv.arrowProdEquivProdArrow n (fun a => Fin 4) fun a => Fin 4).trans (Equiv.sumArrowEquivProdArrow n n (Fin 4)).symm) κ i) • gV H ((id ⊕ᵥ id) i) (((Equiv.arrowProdEquivProdArrow n (fun a => Fin 4) fun a => Fin 4).trans (Equiv.sumArrowEquivProdArrow n n (Fin 4)).symm) κ i)
  rw [MultilinearMap.map_smul_univ, Fintype.prod_sum_type, prod_mul_distrib]
  --> ⊢ ((∏ x, a x (κ x).1) * ∏ x, b x (κ x).2) * gD H κ = ((∏ a₁, (a ⊕ᵥ b) (Sum.inl a₁) (… κ (Sum.inl a₁))) * ∏ a₂, (a ⊕ᵥ b) (Sum.inr a₂) (… κ (Sum.inr a₂))) • ↑detRowAlternating fun i => gV H ((id ⊕ᵥ id) i) (((Equiv.arrowProdEquivProdArrow n (fun a => Fin 4) fun a => Fin 4).trans (Equiv.sumArrowEquivProdArrow n n (Fin 4)).symm) κ i)
  refine congrArg₂ (· * det ·) rfl ?_
  --> ⊢ of ((fun i => gV H i (κ i).1) ⊕ᵥ fun i => gV H i (κ i).2) = …
  ext (i | i) j <;> rfl

def bloch (v : ℂ × ℝ) : Fin 4 → Fin 4 → ℂ := ![![0, 1 + v.2, 0, conj v.1], 0, ![0, v.1, 0, 1 - v.2], 0]

def bnorm (v : ℂ × ℝ) : ℝ := Complex.normSq v.1 + v.2 ^ 2

lemma gZ_neg (A B C D : Matrix n n ℂ) (v : n → ℂ × ℝ) :
    gZ (fromBlocks A (-B) (-C) D) (bloch ∘ v) = gZ (fromBlocks A B C D) (bloch ∘ v) := by
  refine sum_congr rfl fun κ _ => mul_eq_mul_left_iff.2 (or_iff_not_imp_right.2 fun h => ?_)
  --> κ : n → Fin 4 × Fin 4;  x✝ : κ ∈ univ;  h : ¬∏ i, (bloch ∘ v) i (κ i).1 (κ i).2 = 0
  --> ⊢ gD (fromBlocks A (-B) (-C) D) κ = gD (fromBlocks A B C D) κ
  have h1 (v k l) : bloch v k l ≠ 0 → (k = 0 ∨ k = 2) ∧ (l = 1 ∨ l = 3) := by
    fin_cases k <;> fin_cases l <;> simp [bloch]
  have h2 (i) := h1 _ _ _ (prod_ne_zero_iff.1 h i (mem_univ _))
  --> h2 : ∀ (i : n), ((κ i).1 = 0 ∨ (κ i).1 = 2) ∧ ((κ i).2 = 1 ∨ (κ i).2 = 3)
  let G : Matrix (n ⊕ n) (n ⊕ n) ℂ := diagonal (Sum.elim 1 (-1))
  refine mul_left_cancel₀ (a := det G) (by simp [G]) ?_
  --> ⊢ G.det * gD (fromBlocks A (-B) (-C) D) κ = G.det * gD (fromBlocks A B C D) κ
  rw [mul_comm _ (gD (fromBlocks A B C D) κ), gD, gD, ← det_mul, ← det_mul]
  --> ⊢ (G * of ((fun i => gV (fromBlocks A (-B) (-C) D) i (κ i).1) ⊕ᵥ fun i => gV (fromBlocks A (-B) (-C) D) i (κ i).2)).det = (of ((fun i => gV (fromBlocks A B C D) i (κ i).1) ⊕ᵥ fun i => gV (fromBlocks A B C D) i (κ i).2) * G).det
  congr 1
  --> ⊢ G * of ((fun i => gV (fromBlocks A (-B) (-C) D) i (κ i).1) ⊕ᵥ fun i => gV (fromBlocks A (-B) (-C) D) i (κ i).2) = of ((fun i => gV (fromBlocks A B C D) i (κ i).1) ⊕ᵥ fun i => gV (fromBlocks A B C D) i (κ i).2) * G
  ext (i | i) (j | j) <;> obtain ⟨e | e, f | f⟩ := h2 i <;> simp [G, gV, e, f]

lemma gZ_diag (A B C D : Matrix n n ℂ) {y : ℝ} (hy : 0 ≤ y) :
    gZ (fromBlocks A B C D) (bloch ∘ fun _ => (0, (1 - y) / (1 + y))) = 0 ↔
    ∑ S : Finset n, (y : ℂ) ^ #S * det (fromBlocks (A.submatrix (↑) (↑)) (B.submatrix (↑) (↑))
      (C.submatrix (↑) (↑)) (D.submatrix (↑) (↑)) : Matrix (S ⊕ S) (S ⊕ S) ℂ) = 0 := by
  have h1 : 1 - (1 - y) / (1 + y) = (1 + (1 - y) / (1 + y)) * y := by field_simp; /-> ⊢ 1 + y - (1 - y) = y * (1 + y + (1 - y)) -/ ring
  generalize (1 - y) / (1 + y) = t at *
  --> t : ℝ;  h1 : 1 - t = (1 + t) * y  ⊢ gZ (fromBlocks A B C D) (bloch ∘ fun x => (0, t)) = 0 ↔ …
  have h2 : (1 + t : ℂ) ≠ 0 := by norm_cast; intro e; rw [e] at h1; /-> h1 : 1 - t = 0 * y;  e : 1 + t = 0  ⊢ False -/ linarith
  replace h1 : (1 - t : ℂ) = (1 + t) * y := mod_cast h1
  refine Iff.trans (Eq.congr_left ?_) (mul_eq_zero_iff_left (pow_ne_zero (Fintype.card n) h2))
  --> ⊢ … = (1 + ↑t) ^ Fintype.card n * …
  rw [Finset.mul_sum]; symm
  --> ⊢ ∑ i, (1 + ↑t) ^ Fintype.card n * (↑y ^ #i * …) = gZ (fromBlocks A B C D) (bloch ∘ fun x => (0, t))
  refine Fintype.sum_of_injective (fun S i => if i ∈ S then (2, 3) else (0, 1)) (fun S T e => ?_) _ _
    (fun κ => not_imp_comm.1 fun h => ⟨({i | κ i = (2, 3)} : Finset n), funext fun i => ?_⟩) fun S => ?_
  --> S T : Finset n
  --> e : (fun i => if i ∈ S then (2, 3) else (0, 1)) = fun i => if i ∈ T then (2, 3) else (0, 1)  ⊢ S = T
  · ext i; have := congrFun e i; /-> i : n;  this : (if i ∈ S then (2, 3) else (0, 1)) = if i ∈ T then (2, 3) else (0, 1)  ⊢ i ∈ S ↔ i ∈ T -/ grind
  --> κ : n → Fin 4 × Fin 4
  --> h : ¬(∏ i, (bloch ∘ fun x => (0, t)) i (κ i).1 (κ i).2) * gD (fromBlocks A B C D) κ = 0;  i : n
  --> ⊢ (if i ∈ {i | κ i = (2, 3)} then (2, 3) else (0, 1)) = κ i
  · have := prod_ne_zero_iff.1 (left_ne_zero_of_mul h) i (mem_univ _)
    --> this : (bloch ∘ fun x => (0, t)) i (κ i).1 (κ i).2 ≠ 0
    simp only [mem_filter_univ]
    --> ⊢ (if κ i = (2, 3) then (2, 3) else (0, 1)) = κ i
    revert this; obtain ⟨k, l⟩ := κ i
    --> k l : Fin 4
    --> ⊢ (bloch ∘ fun x => (0, t)) i (k, l).1 (k, l).2 ≠ 0 → (if (k, l) = (2, 3) then (2, 3) else (0, 1)) = (k, l)
    fin_cases k <;> fin_cases l <;> simp [bloch]
  --> S : Finset n
  --> ⊢ (1 + ↑t) ^ Fintype.card n * (↑y ^ #S * …) = (∏ i, (bloch ∘ fun x => (0, t)) i ((fun i => if i ∈ S then (2, 3) else (0, 1)) i).1 ((fun i => if i ∈ S then (2, 3) else (0, 1)) i).2) * gD (fromBlocks A B C D) fun i => if i ∈ S then (2, 3) else (0, 1)
  rw [← mul_assoc]; congr 1
  --> ⊢ (1 + ↑t) ^ Fintype.card n * ↑y ^ #S = ∏ i, …
  · rw [← card_univ, ← prod_const, ← prod_const, ← Fintype.prod_ite_mem S, ← prod_mul_distrib]
    --> ⊢ (∏ x, (1 + ↑t) * if x ∈ S then ↑y else 1) = …
    exact prod_congr rfl fun i _ => by by_cases e : i ∈ S <;> simp [bloch, h1, e]
  --> ⊢ (fromBlocks (A.submatrix Subtype.val Subtype.val) (B.submatrix Subtype.val Subtype.val) (C.submatrix Subtype.val Subtype.val) (D.submatrix Subtype.val Subtype.val)).det = gD (fromBlocks A B C D) fun i => if i ∈ S then (2, 3) else (0, 1)
  refine Eq.trans (congrArg det ?_) ((det_inj (fromBlocks A B C D) (f := Sum.map ((↑) : S → n) ((↑) : S → n))
    (S := S.disjSum S) (by simp) (by simp)).trans ((pmin_eq _ _).trans (congrArg det ?_)))
  --> ⊢ fromBlocks … … … … = (fromBlocks A B C D).submatrix (Sum.map Subtype.val Subtype.val) (Sum.map Subtype.val Subtype.val)
  · ext (i | i) (j | j) <;> rfl
  --> ⊢ (of fun i j => if i ∈ S.disjSum S then fromBlocks A B C D i j else 1 i j) = of ((fun i => gV (fromBlocks A B C D) i ((fun i => if i ∈ S then (2, 3) else (0, 1)) i).1) ⊕ᵥ fun i => gV (fromBlocks A B C D) i ((fun i => if i ∈ S then (2, 3) else (0, 1)) i).2)
  · ext (i | i) j <;> by_cases e : i ∈ S <;> simp [e, gV, one_eq_pi_single]

lemma quad_root (B L : ℂ) (y : ℝ) {v : ℝ} (hv : 0 ≤ v) : ∃ z : ℂ, B * z = L * (z ^ 2 + v) ∧ y * z.im ≤ 0 := by
  by_cases h : L = 0
  --> h : L = 0
  · exact ⟨0, by simp [h]⟩
  --> h : ¬L = 0
  obtain ⟨z, hz⟩ := exists_quadratic_eq_zero (b := -B) (c := L * v) h (IsAlgClosed.exists_eq_mul_self _)
  --> z : ℂ;  hz : L * (z * z) + -B * z + L * ↑v = 0
  rcases le_or_gt (y * z.im) 0 with e | e
  --> e : y * z.im ≤ 0
  · exact ⟨z, by linear_combination -hz, e⟩
  --> e : 0 < y * z.im
  have z0 : z ≠ 0 := by rintro rfl; /-> hz : L * (0 * 0) + -B * 0 + L * ↑v = 0;  e : 0 < y * Complex.im 0  ⊢ False -/ simp at e
  refine ⟨v * z⁻¹, by field_simp; linear_combination -v * hz, ?_⟩
  --> ⊢ y * (↑v * z⁻¹).im ≤ 0
  have := div_nonneg (mul_nonneg hv e.le) z.normSq_nonneg
  --> this : 0 ≤ v * (y * z.im) / Complex.normSq z
  rw [Complex.im_ofReal_mul, Complex.inv_im]; /-> ⊢ y * (v * (-z.im / Complex.normSq z)) ≤ 0 -/ linear_combination this

lemma bnorm_cases {p : ℂ} {t : ℝ} (h : bnorm (p, t) ≤ 1) : t = -1 ∧ p = 0 ∨ 0 < 1 + t := by
  have := p.normSq_nonneg
  --> this : 0 ≤ Complex.normSq p
  simp only [bnorm] at h
  --> h : Complex.normSq p + t ^ 2 ≤ 1
  refine (le_or_gt (1 + t) 0).imp_left fun e => ⟨by nlinarith, Complex.normSq_eq_zero.1 (by nlinarith)⟩

lemma gZ_real (c r : Matrix n n ℂ) (hr : r.PosDef) (v : n → ℂ × ℝ) (hv : ∀ i, bnorm (v i) ≤ 1) {x : ℂ}
    (h : gZ (fromBlocks c (x • r) (x • r) cᴴ) (bloch ∘ v) = 0) : x.im = 0 := by
  set H := fromBlocks c (x • r) (x • r) cᴴ
  obtain ⟨p, h1, h2⟩ := transport (gZ H · = 0) (fun q => ∃ a b : Fin 4 → ℂ, q = (fun k l => a k * b l) ∧
      ∀ v, a ⬝ᵥ v = 0 → b ⬝ᵥ v = 0 → x.im * (conj (v 1) * v 2 + conj (v 0) * v 3).im ≤ 0) _ h fun f i e h => by
    --> f : n → Fin 4 → Fin 4 → ℂ;  i : n;  e : f i = (bloch ∘ v) i;  h : gZ H f = 0
    --> ⊢ ∃ s, (∃ a b, (s = fun k l => a k * b l) ∧ ∀ (v : Fin 4 → ℂ), a ⬝ᵥ v = 0 → b ⬝ᵥ v = 0 → x.im * ((starRingEnd ℂ) (v 1) * v 2 + (starRingEnd ℂ) (v 0) * v 3).im ≤ 0) ∧ gZ H (update f i s) = 0
    obtain ⟨l, hl⟩ := gZ_slot H f i
    --> l : Fin 4 × Fin 4 → ℂ
    --> hl : ∀ (q : Fin 4 → Fin 4 → ℂ), gZ H (update f i q) = ∑ k, (q k.1 k.2 - q k.2 k.1) * l k
    rw [← update_eq_self i f, hl, e, Function.comp_apply] at h
    --> h : ∑ k, (bloch (v i) k.1 k.2 - bloch (v i) k.2 k.1) * l k = 0
    specialize hv i
    --> hv : bnorm (v i) ≤ 1
    generalize v i = y at h hv
    --> y : ℂ × ℝ;  h : ∑ k, (bloch y k.1 k.2 - bloch y k.2 k.1) * l k = 0;  hv : bnorm y ≤ 1
    obtain ⟨p, t⟩ := y
    --> p : ℂ;  t : ℝ;  h : ∑ k, (bloch (p, t) k.1 k.2 - bloch (p, t) k.2 k.1) * l k = 0
    --> hv : bnorm (p, t) ≤ 1
    simp [Fintype.sum_prod_type, Fin.sum_univ_four, bloch] at h
    --> h : (1 + ↑t) * l (0, 1) + (starRingEnd ℂ) p * l (0, 3) + ((-↑t + -1) * l (1, 0) + -(p * l (1, 2))) + (p * l (2, 1) + (1 - ↑t) * l (2, 3)) + (-((starRingEnd ℂ) p * l (3, 0)) + (↑t - 1) * l (3, 2)) = 0
    obtain ⟨rfl, rfl⟩ | ht := bnorm_cases hv
    --> hv : bnorm (0, -1) ≤ 1
    --> h : (1 + ↑(-1)) * l (0, 1) + (starRingEnd ℂ) 0 * l (0, 3) + ((-↑(-1) + -1) * l (1, 0) + -(0 * l (1, 2))) + (0 * l (2, 1) + (1 - ↑(-1)) * l (2, 3)) + (-((starRingEnd ℂ) 0 * l (3, 0)) + (↑(-1) - 1) * l (3, 2)) = 0
    · refine ⟨_, ⟨![0, 0, 2, 0], ![0, 0, 0, 1], rfl, by simp +contextual [dotProduct, Fin.sum_univ_four]⟩, ?_⟩
      --> ⊢ gZ H (update f i fun k l => ![0, 0, 2, 0] k * ![0, 0, 0, 1] l) = 0
      simp [hl, Fintype.sum_prod_type, Fin.sum_univ_four] at h ⊢; /-> h : (1 + 1) * l (2, 3) + (-1 - 1) * l (3, 2) = 0  ⊢ 2 * l (2, 3) + -(2 * l (3, 2)) = 0 -/ linear_combination h
    --> ht : 0 < 1 + t
    obtain ⟨z, z1, z2⟩ := quad_root ((1 + t) * (l (0, 2) - l (2, 0) + l (3, 1) - l (1, 3))) (l (2, 3) - l (3, 2))
      x.im (sub_nonneg.2 hv)
    --> z : ℂ
    --> z1 : (1 + ↑t) * (l (0, 2) - l (2, 0) + l (3, 1) - l (1, 3)) * z = (l (2, 3) - l (3, 2)) * (z ^ 2 + ↑(1 - bnorm (p, t)))
    --> z2 : x.im * z.im ≤ 0
    refine ⟨_, ⟨![1 + t, 0, p, z], ![0, 1 + t, z, conj p], rfl, fun v a b => ?_⟩, ?_⟩
    --> h✝ : gZ H (bloch ∘ v✝) = 0;  e : f i = (bloch ∘ v✝) i;  v : Fin 4 → ℂ
    --> a : ![1 + ↑t, 0, p, z] ⬝ᵥ v = 0;  b : ![0, 1 + ↑t, z, (starRingEnd ℂ) p] ⬝ᵥ v = 0
    --> ⊢ x.im * ((starRingEnd ℂ) (v 1) * v 2 + (starRingEnd ℂ) (v 0) * v 3).im ≤ 0
    · apply congrArg conj at a; apply congrArg conj at b
      --> a : (starRingEnd ℂ) (![1 + ↑t, 0, p, z] ⬝ᵥ v) = (starRingEnd ℂ) 0
      --> b : (starRingEnd ℂ) (![0, 1 + ↑t, z, (starRingEnd ℂ) p] ⬝ᵥ v) = (starRingEnd ℂ) 0
      have := congrArg Complex.im (congrArg₂ (· * v 3 + · * v 2) a b)
      --> this : ((starRingEnd ℂ) (![1 + ↑t, 0, p, z] ⬝ᵥ v) * v 3 + (starRingEnd ℂ) (![0, 1 + ↑t, z, (starRingEnd ℂ) p] ⬝ᵥ v) * v 2).im = ((starRingEnd ℂ) 0 * v 3 + (starRingEnd ℂ) 0 * v 2).im
      have k := mul_nonpos_of_nonpos_of_nonneg z2 (add_nonneg (v 2).normSq_nonneg (v 3).normSq_nonneg)
      --> k : x.im * z.im * (Complex.normSq (v 2) + Complex.normSq (v 3)) ≤ 0
      refine nonpos_of_mul_nonpos_right ?_ ht
      --> ⊢ (1 + t) * (x.im * ((starRingEnd ℂ) (v 1) * v 2 + (starRingEnd ℂ) (v 0) * v 3).im) ≤ 0
      simp [dotProduct, Fin.sum_univ_four, Complex.normSq_apply] at this k ⊢
      --> k : x.im * z.im * ((v 2).re * (v 2).re + (v 2).im * (v 2).im + ((v 3).re * (v 3).re + (v 3).im * (v 3).im)) ≤ 0
      --> ⊢ (1 + t) * (x.im * ((v 1).re * (v 2).im + -((v 1).im * (v 2).re) + ((v 0).re * (v 3).im + -((v 0).im * (v 3).re)))) ≤ 0
      linear_combination k + x.im * this
    --> ⊢ gZ H (update f i fun k l => ![1 + ↑t, 0, p, z] k * ![0, 1 + ↑t, z, (starRingEnd ℂ) p] l) = 0
    · simp [hl, Fintype.sum_prod_type, Fin.sum_univ_four, bnorm, ← Complex.mul_conj] at z1 ⊢
      --> z1 : … = (l (2, 3) - l (3, 2)) * (z ^ 2 + (1 - (p * (starRingEnd ℂ) p + ↑t ^ 2)))
      --> ⊢ (1 + ↑t) * (1 + ↑t) * l (0, 1) + (1 + ↑t) * z * l (0, 2) + (1 + ↑t) * (starRingEnd ℂ) p * l (0, 3) + (-((1 + ↑t) * (1 + ↑t) * l (1, 0)) + -(p * (1 + ↑t) * l (1, 2)) + -(z * (1 + ↑t) * l (1, 3))) + (-((1 + ↑t) * z * l (2, 0)) + p * (1 + ↑t) * l (2, 1) + (p * (starRingEnd ℂ) p - z * z) * l (2, 3)) + (-((1 + ↑t) * (starRingEnd ℂ) p * l (3, 0)) + z * (1 + ↑t) * l (3, 1) + (z * z - p * (starRingEnd ℂ) p) * l (3, 2)) = 0
      linear_combination (1 + t) * h + z1
  --> p : n → Fin 4 → Fin 4 → ℂ;  h1 : gZ H p = 0
  --> h2 : ∀ (i : n), ∃ a b, (p i = fun k l => a k * b l) ∧ ∀ (v : Fin 4 → ℂ), a ⬝ᵥ v = 0 → b ⬝ᵥ v = 0 → x.im * ((starRingEnd ℂ) (v 1) * v 2 + (starRingEnd ℂ) (v 0) * v 3).im ≤ 0
  choose a b e h2 using h2
  --> a b : n → Fin 4 → ℂ;  e : ∀ (i : n), p i = fun k l => a i k * b i l
  --> h2 : ∀ (i : n) (v : Fin 4 → ℂ), a i ⬝ᵥ v = 0 → b i ⬝ᵥ v = 0 → …
  rw [funext e, gZ_prod] at h1
  --> h1 : (of fun r => ∑ k, (a ⊕ᵥ b) r k • gV H ((id ⊕ᵥ id) r) k).det = 0
  obtain ⟨f, f0, hf⟩ := exists_mulVec_eq_zero_iff.2 h1
  --> f : n ⊕ n → ℂ;  f0 : f ≠ 0;  hf : (of fun r => ∑ k, (a ⊕ᵥ b) r k • gV H ((id ⊕ᵥ id) r) k) *ᵥ f = 0
  have h3 (j) : Sum.elim a b j ⬝ᵥ (fun k => gV H (Sum.elim id id j) k ⬝ᵥ f) = 0 := by
    have : (∑ k, Sum.elim a b j k • gV H (Sum.elim id id j) k) ⬝ᵥ f = 0 := congrFun hf j
    simp only [sum_dotProduct, smul_dotProduct] at this; /-> this : ∑ x, (a ⊕ᵥ b) j x • (gV H ((id ⊕ᵥ id) j) x ⬝ᵥ f) = 0 -/ exact this
  have h4 : x.im * (star (f ∘ .inr) ⬝ᵥ (H *ᵥ f) ∘ .inl + star (f ∘ .inl) ⬝ᵥ (H *ᵥ f) ∘ .inr).im ≤ 0 := by
    rw [dotProduct, dotProduct, ← sum_add_distrib, Complex.im_sum, Finset.mul_sum]
    --> ⊢ ∑ i, x.im * (star (f ∘ Sum.inr) i * ((H *ᵥ f) ∘ Sum.inl) i + star (f ∘ Sum.inl) i * ((H *ᵥ f) ∘ Sum.inr) i).im ≤ 0
    exact sum_nonpos fun i _ => by simpa [gV, mulVec] using h2 i _ (h3 (.inl i)) (h3 (.inr i))
  have h5 : f ∘ .inl ≠ 0 ∨ f ∘ .inr ≠ 0 := by
    contrapose! f0; ext (i | i); /-> f0 : f ∘ Sum.inl = 0 ∧ f ∘ Sum.inr = 0;  i : n  ⊢ f (Sum.inl i) = 0 (Sum.inl i) -/ exacts [congrFun f0.1 i, congrFun f0.2 i]
  simp only [H, fromBlocks_mulVec, Sum.elim_comp_inl, Sum.elim_comp_inr, dotProduct_add, smul_mulVec,
    dotProduct_smul] at h4
  --> h4 : x.im * (star (f ∘ Sum.inr) ⬝ᵥ c *ᵥ f ∘ Sum.inl + x • (star (f ∘ Sum.inr) ⬝ᵥ r *ᵥ f ∘ Sum.inr) + (x • (star (f ∘ Sum.inl) ⬝ᵥ r *ᵥ f ∘ Sum.inl) + star (f ∘ Sum.inl) ⬝ᵥ cᴴ *ᵥ f ∘ Sum.inr)).im ≤ 0
  generalize f ∘ Sum.inl = y, f ∘ Sum.inr = z at h4 h5
  --> y z : n → ℂ
  --> h4 : x.im * (star z ⬝ᵥ c *ᵥ y + x • (star z ⬝ᵥ r *ᵥ z) + (x • (star y ⬝ᵥ r *ᵥ y) + star y ⬝ᵥ cᴴ *ᵥ z)).im ≤ 0
  --> h5 : y ≠ 0 ∨ z ≠ 0
  have h6 : 0 < star y ⬝ᵥ r *ᵥ y + star z ⬝ᵥ r *ᵥ z := h5.elim
    (fun h => add_pos_of_pos_of_nonneg (hr.dotProduct_mulVec_pos h) (hr.posSemidef.dotProduct_mulVec_nonneg _))
    (fun h => add_pos_of_nonneg_of_pos (hr.posSemidef.dotProduct_mulVec_nonneg _) (hr.dotProduct_mulVec_pos h))
  rw [dotProduct_mulVec _ cᴴ, ← star_mulVec, star_dotProduct (c *ᵥ y)] at h4
  --> h4 : x.im * (star z ⬝ᵥ c *ᵥ y + x • (star z ⬝ᵥ r *ᵥ z) + (x • (star y ⬝ᵥ r *ᵥ y) + star (star z ⬝ᵥ c *ᵥ y))).im ≤ 0
  obtain ⟨h6, h7⟩ := Complex.pos_iff.1 h6
  --> h6 : 0 < (star y ⬝ᵥ r *ᵥ y + star z ⬝ᵥ r *ᵥ z).re;  h7 : 0 = (star y ⬝ᵥ r *ᵥ y + star z ⬝ᵥ r *ᵥ z).im
  by_contra hx
  --> hx : ¬x.im = 0  ⊢ False
  have := mul_pos (mul_self_pos.2 hx) h6
  --> this : 0 < x.im * x.im * (star y ⬝ᵥ r *ᵥ y + star z ⬝ᵥ r *ᵥ z).re
  simp only [Complex.add_re, Complex.add_im, smul_eq_mul, Complex.mul_im, Complex.star_def, Complex.conj_im,
    Complex.zero_im] at this h4 h7
  --> h7 : 0 = (star y ⬝ᵥ r *ᵥ y).im + (star z ⬝ᵥ r *ᵥ z).im
  --> this : 0 < x.im * x.im * ((star y ⬝ᵥ r *ᵥ y).re + (star z ⬝ᵥ r *ᵥ z).re)
  --> h4 : x.im * ((star z ⬝ᵥ c *ᵥ y).im + (x.re * (star z ⬝ᵥ r *ᵥ z).im + x.im * (star z ⬝ᵥ r *ᵥ z).re) + (x.re * (star y ⬝ᵥ r *ᵥ y).im + x.im * (star y ⬝ᵥ r *ᵥ y).re + -(star z ⬝ᵥ c *ᵥ y).im)) ≤ 0
  exact this.not_ge (by linear_combination h4 + x.im * x.re * h7)

def gOK (c r : Matrix n n ℂ) (v : n → ℂ × ℝ) : Prop :=
  (∀ i, bnorm (v i) ≤ 1) ∧ ∀ x : ℂ, ‖x‖ ≤ 1 → gZ (fromBlocks c (x • r) (x • r) cᴴ) (bloch ∘ v) ≠ 0

lemma gOK_path (c r : Matrix n n ℂ) (hr : r.PosDef) (v : ℝ → n → ℂ × ℝ) (hv : Continuous v) (h0 : gOK c r (v 0))
    (h : ∀ t ∈ Set.Icc 0 1, (∀ i, bnorm (v t i) ≤ 1) ∧ gZ (fromBlocks c r r cᴴ) (bloch ∘ v t) ≠ 0) :
    gOK c r (v 1) := by
  have d0 (i k j) : Differentiable ℂ fun x : ℂ => gV (fromBlocks c (x • r) (x • r) cᴴ) i k j := by
    fin_cases k <;> cases j <;> simp [gV]
  have d1 (κ) : Differentiable ℂ fun x : ℂ => gD (fromBlocks c (x • r) (x • r) cᴴ) κ := by
    simp only [gD, det_apply']
    --> ⊢ Differentiable ℂ fun x => ∑ σ, ↑↑(Equiv.Perm.sign σ) * ∏ i, of ((fun i => gV (fromBlocks c (x • r) (x • r) cᴴ) i (κ i).1) ⊕ᵥ fun i => gV (fromBlocks c (x • r) (x • r) cᴴ) i (κ i).2) (σ i) i
    refine .fun_sum fun σ _ => .const_mul (.fun_finset_prod fun j _ => ?_) _
    --> σ : Equiv.Perm (n ⊕ n);  x✝¹ : σ ∈ univ;  j : n ⊕ n;  x✝ : j ∈ univ
    --> ⊢ Differentiable ℂ fun x => of … (σ j) j
    cases σ j <;> apply d0
  have c1 (k l) : Continuous fun v => bloch v k l := by
    fin_cases k <;> fin_cases l <;> simp [bloch] <;> fun_prop
  refine ⟨(h 1 (by simp)).1, homotopy (fun t x => gZ (fromBlocks c (x • r) (x • r) cᴴ) (bloch ∘ v t))
    (continuous_finset_sum _ fun κ _ => .mul (continuous_finset_prod _ fun i _ =>
      (c1 _ _).comp' (by fun_prop)) ((d1 κ).continuous.comp continuous_snd))
    (fun t => .fun_sum fun κ _ => (d1 κ).const_mul _) h0.2 fun t ht x hx e => (h t ht).2 ?_⟩
  --> t : ℝ;  ht : t ∈ Set.Icc 0 1;  x : ℂ;  hx : ‖x‖ = 1
  --> e : gZ (fromBlocks c (x • r) (x • r) cᴴ) (bloch ∘ v t) = 0
  --> ⊢ gZ (fromBlocks c r r cᴴ) (bloch ∘ v t) = 0
  lift x to ℝ using gZ_real c r hr _ (h t ht).1 e
  --> x : ℝ;  hx : ‖↑x‖ = 1;  e : gZ (fromBlocks c (↑x • r) (↑x • r) cᴴ) (bloch ∘ v t) = 0
  obtain rfl | rfl := (abs_eq zero_le_one).1 (by simpa using hx : |x| = 1) <;> simpa [gZ_neg] using e

lemma gZ_affine (H : Matrix (n ⊕ n) (n ⊕ n) ℂ) (v : n → ℂ × ℝ) (i) : ∃ l : ℂ × ℝ →ₗ[ℝ] ℂ,
    ∀ e, gZ H (bloch ∘ update v i (v i + e)) = gZ H (bloch ∘ v) + l e := by
  obtain ⟨l, hl⟩ := gZ_slot H (bloch ∘ v) i
  --> l : Fin 4 × Fin 4 → ℂ
  --> hl : ∀ (q : Fin 4 → Fin 4 → ℂ), gZ H (update (bloch ∘ v) i q) = ∑ k, (q k.1 k.2 - q k.2 k.1) * l k
  refine ⟨⟨⟨fun e => e.1 * (l (2, 1) - l (1, 2)) + conj e.1 * (l (0, 3) - l (3, 0)) +
    e.2 * (l (0, 1) - l (1, 0) - l (2, 3) + l (3, 2)), fun _ _ => by simp; ring⟩, fun _ _ => by simp; ring⟩, fun e => ?_⟩
  --> e : ℂ × ℝ
  --> ⊢ gZ H (bloch ∘ update v i (v i + e)) = gZ H (bloch ∘ v) + { toFun := fun e => e.1 * (l (2, 1) - l (1, 2)) + (starRingEnd ℂ) e.1 * (l (0, 3) - l (3, 0)) + ↑e.2 * (l (0, 1) - l (1, 0) - l (2, 3) + l (3, 2)), map_add' := ⋯, map_smul' := ⋯ } e
  rw [← update_eq_self i (bloch ∘ v), hl, comp_update, hl]
  --> ⊢ ∑ k, (bloch (v i + e) k.1 k.2 - bloch (v i + e) k.2 k.1) * l k = ∑ k, ((bloch ∘ v) i k.1 k.2 - (bloch ∘ v) i k.2 k.1) * l k + …
  simp [Fintype.sum_prod_type, Fin.sum_univ_four, bloch]; ring

lemma bloch_ray {v e : ℂ × ℝ} (hv : bnorm v ≤ 1) (he : e ≠ 0) :
    ∃ s : ℝ, 0 ≤ s ∧ bnorm (v + s • e) = 1 ∧ ∀ t ∈ Set.Icc (0:ℝ) 1, bnorm (v + (t * s) • e) ≤ 1 := by
  have a : 0 < bnorm e := by
    contrapose! he
    --> he : bnorm e ≤ 0  ⊢ e = 0
    have := e.1.normSq_nonneg; unfold bnorm at he
    --> he : Complex.normSq e.1 + e.2 ^ 2 ≤ 0;  this : 0 ≤ Complex.normSq e.1
    exact Prod.ext (Complex.normSq_eq_zero.1 (by nlinarith)) (show e.2 = 0 by nlinarith)
  obtain ⟨b, hb⟩ : ∃ b, ∀ s : ℝ, bnorm (v + s • e) = bnorm v + 2 * b * s + bnorm e * s ^ 2 :=
    ⟨(v.1 * conj e.1).re + v.2 * e.2, fun s => by simp [bnorm, Complex.normSq_apply]; /-> s : ℝ  ⊢ (v.1.re + s * e.1.re) * (v.1.re + s * e.1.re) + (v.1.im + s * e.1.im) * (v.1.im + s * e.1.im) + (v.2 + s * e.2) ^ 2 = v.1.re * v.1.re + v.1.im * v.1.im + v.2 ^ 2 + 2 * (v.1.re * e.1.re + v.1.im * e.1.im + v.2 * e.2) * s + (e.1.re * e.1.re + e.1.im * e.1.im + e.2 ^ 2) * s ^ 2 -/ ring⟩
  have d : b ^ 2 ≤ b ^ 2 + bnorm e * (1 - bnorm v) := by nlinarith
  obtain ⟨s, s0, s1⟩ : ∃ s : ℝ, 0 ≤ s ∧ bnorm (v + s • e) = 1 :=
    ⟨_, div_nonneg (sub_nonneg.2 (Real.le_sqrt_of_sq_le d)) a.le, by
      --> ⊢ bnorm (v + ((√(b ^ 2 + bnorm e * (1 - bnorm v)) - b) / bnorm e) • e) = 1
      rw [hb]; field_simp; /-> ⊢ bnorm v * bnorm e + 2 * b * … + (√(b ^ 2 + bnorm e * (1 - bnorm v)) - b) ^ 2 = bnorm e -/ linear_combination Real.sq_sqrt ((sq_nonneg b).trans d)⟩
  refine ⟨s, s0, s1, fun t ⟨t0, t1⟩ => ?_⟩
  --> t : ℝ;  x✝ : t ∈ Set.Icc 0 1;  t0 : 0 ≤ t;  t1 : t ≤ 1
  rw [hb] at s1 ⊢
  --> s1 : bnorm v + 2 * b * s + bnorm e * s ^ 2 = 1
  --> ⊢ bnorm v + 2 * b * (t * s) + bnorm e * (t * s) ^ 2 ≤ 1
  have := sub_nonneg.2 t1
  --> this : 0 ≤ 1 - t
  linear_combination t * s1 + (1 - t) * hv + t * (1 - t) * s ^ 2 * a.le

lemma gOK_pure (c r : Matrix n n ℂ) (hr : r.PosDef) (H) (v : n → ℂ × ℝ) (h : gOK c r v ∧ gZ H (bloch ∘ v) = 0) :
    ∃ v, (gOK c r v ∧ gZ H (bloch ∘ v) = 0) ∧ ∀ i, bnorm (v i) = 1 := by
  refine transport (fun v => gOK c r v ∧ gZ H (bloch ∘ v) = 0) (bnorm · = 1) v h ?_
  --> ⊢ ∀ (f : n → ℂ × ℝ) (i : n), f i = v i → gOK c r f ∧ gZ H (bloch ∘ f) = 0 → ∃ s, bnorm s = 1 ∧ gOK c r (update f i s) ∧ gZ H (bloch ∘ update f i s) = 0
  rintro v i - ⟨h1, h2⟩
  --> h : gOK c r v✝ ∧ gZ H (bloch ∘ v✝) = 0;  i : n;  h1 : gOK c r v;  h2 : gZ H (bloch ∘ v) = 0
  --> ⊢ ∃ s, bnorm s = 1 ∧ gOK c r (update v i s) ∧ gZ H (bloch ∘ update v i s) = 0
  obtain ⟨l, hl⟩ := gZ_affine H v i
  --> l : ℂ × ℝ →ₗ[ℝ] ℂ;  hl : ∀ (e : ℂ × ℝ), gZ H (bloch ∘ update v i (v i + e)) = gZ H (bloch ∘ v) + l e
  obtain ⟨m, hm⟩ := gZ_affine (fromBlocks c r r cᴴ) v i
  --> m : ℂ × ℝ →ₗ[ℝ] ℂ
  --> hm : ∀ (e : ℂ × ℝ), gZ (fromBlocks c r r cᴴ) (bloch ∘ update v i (v i + e)) = gZ (fromBlocks c r r cᴴ) (bloch ∘ v) + m e
  have z0 : gZ (fromBlocks c r r cᴴ) (bloch ∘ v) ≠ 0 := by simpa using h1.2 1 (by simp)
  generalize gZ (fromBlocks c r r cᴴ) (bloch ∘ v) = z at *
  --> z : ℂ;  hm : ∀ (e : ℂ × ℝ), gZ (fromBlocks c r r cᴴ) (bloch ∘ update v i (v i + e)) = z + m e
  --> z0 : z ≠ 0
  obtain ⟨e, e0, e1, e2⟩ : ∃ e, e ≠ 0 ∧ l e = 0 ∧ 0 ≤ (m e / z).re := by
    obtain ⟨e, e1, e0⟩ := (Submodule.ne_bot_iff _).1 (l.ker_ne_bot_of_finrank_lt (by simp))
    --> e : ℂ × ℝ;  e1 : e ∈ l.ker;  e0 : e ≠ 0
    rcases le_total 0 (m e / z).re with k | k
    --> k : 0 ≤ (m e / z).re
    exacts [⟨e, e0, e1, k⟩, ⟨-e, by simpa, by simpa using e1, by simpa [neg_div]⟩]
  obtain ⟨s, s0, s1, s2⟩ := bloch_ray (h1.1 i) e0
  --> s : ℝ;  s0 : 0 ≤ s;  s1 : bnorm (v i + s • e) = 1
  --> s2 : ∀ t ∈ Set.Icc 0 1, bnorm (v i + (t * s) • e) ≤ 1
  refine ⟨v i + (1 * s) • e, by simpa, gOK_path c r hr (fun t => update v i (v i + (t * s) • e)) (by fun_prop)
    (by simpa) fun t ht => ⟨fun j => ?_, fun k => ?_⟩, by simp [hl, h2, e1]⟩
  --> t : ℝ;  ht : t ∈ Set.Icc 0 1;  j : n  ⊢ bnorm (update v i (v i + (t * s) • e) j) ≤ 1
  · by_cases k : j = i <;> simp [k, s2 t ht, h1.1]
  --> t : ℝ;  ht : t ∈ Set.Icc 0 1
  --> k : gZ (fromBlocks c r r cᴴ) (bloch ∘ update v i (v i + (t * s) • e)) = 0  ⊢ False
  · have := congrArg (fun x => (x / z).re) k
    --> this : (gZ (fromBlocks c r r cᴴ) (bloch ∘ update v i (v i + (t * s) • e)) / z).re = (0 / z).re
    simp [hm, add_div, z0, mul_div_assoc] at this
    --> this : 1 + t * s * (m e / z).re = 0
    nlinarith [mul_nonneg ht.1 s0]

lemma gZ_pure (v : n → ℂ × ℝ) (h : ∀ i, bnorm (v i) = 1) : ∃ W Z : Matrix n n ℂ, Z * W = W * Z ∧ ∀ A B C D,
    gZ (fromBlocks A B C D) (bloch ∘ v) = det (fromBlocks (W + Z * A) (Z * B) (Zᴴ * C) (Wᴴ + Zᴴ * D)) := by
  have (v) (h : bnorm v = 1) : ∃ w z : ℂ, bloch v = fun k l => ![w, 0, z, 0] k * ![0, conj w, 0, conj z] l := by
    obtain ⟨p, t⟩ := v
    --> v : n → ℂ × ℝ;  p : ℂ;  t : ℝ;  h : bnorm (p, t) = 1
    --> ⊢ ∃ w z, bloch (p, t) = fun k l => ![w, 0, z, 0] k * ![0, (starRingEnd ℂ) w, 0, (starRingEnd ℂ) z] l
    obtain ⟨w, z, a, b, rfl⟩ : ∃ w z : ℂ, 1 + t = w * conj w ∧ 1 - t = z * conj z ∧ p = z * conj w := by
      simp only [Complex.mul_conj]; norm_cast
      --> ⊢ ∃ w z, 1 + t = Complex.normSq w ∧ 1 - t = Complex.normSq z ∧ p = z * (starRingEnd ℂ) w
      obtain ⟨rfl, rfl⟩ | ht := bnorm_cases h.le
      --> h : bnorm (0, -1) = 1
      --> ⊢ ∃ w z, 1 + -1 = Complex.normSq w ∧ 1 - -1 = Complex.normSq z ∧ 0 = z * (starRingEnd ℂ) w
      · exact ⟨0, √2, by norm_num⟩
      --> ht : 0 < 1 + t
      refine ⟨√(1 + t), p / √(1 + t), by simp [ht.le], ?_, by simp [(Real.sqrt_pos.2 ht).ne']⟩
      --> ⊢ 1 - t = Complex.normSq (p / ↑√(1 + t))
      simp [ht.le, bnorm] at h ⊢; field_simp; /-> h : Complex.normSq p + t ^ 2 = 1  ⊢ (1 - t) * (1 + t) = Complex.normSq p -/ linarith
    --> ⊢ ∃ w_1 z_1, bloch (z * (starRingEnd ℂ) w, t) = fun k l => ![w_1, 0, z_1, 0] k * ![0, (starRingEnd ℂ) w_1, 0, (starRingEnd ℂ) z_1] l
    use w, z; ext k l
    --> k l : Fin 4
    --> ⊢ bloch (z * (starRingEnd ℂ) w, t) k l = ![w, 0, z, 0] k * ![0, (starRingEnd ℂ) w, 0, (starRingEnd ℂ) z] l
    fin_cases k <;> fin_cases l <;> simp [bloch, a, b, mul_comm]
  choose w z e using fun i => this _ (h i)
  --> w z : n → ℂ
  --> e : ∀ (i : n), bloch (v i) = fun k l => ![w i, 0, z i, 0] k * ![0, (starRingEnd ℂ) (w i), 0, (starRingEnd ℂ) (z i)] l
  refine ⟨diagonal w, diagonal z, by simp [mul_comm], fun A B C D => ?_⟩
  --> A B C D : Matrix n n ℂ
  --> ⊢ gZ (fromBlocks A B C D) (bloch ∘ v) = (fromBlocks (diagonal w + diagonal z * A) (diagonal z * B) ((diagonal z)ᴴ * C) ((diagonal w)ᴴ + (diagonal z)ᴴ * D)).det
  rw [show bloch ∘ v = _ from funext e, gZ_prod]; congr 1
  --> ⊢ (of fun r => ∑ k, ((fun x => ![w x, 0, z x, 0]) ⊕ᵥ fun x => ![0, (starRingEnd ℂ) (w x), 0, (starRingEnd ℂ) (z x)]) r k • gV (fromBlocks A B C D) ((id ⊕ᵥ id) r) k) = fromBlocks (diagonal w + diagonal z * A) (diagonal z * B) ((diagonal z)ᴴ * C) ((diagonal w)ᴴ + (diagonal z)ᴴ * D)
  ext (i | i) (j | j) <;> simp [Fin.sum_univ_four, gV, Pi.single_apply, diagonal_apply, eq_comm]

lemma det_ne_of_norm {B : Matrix n n ℂ} (h : ‖B‖ < 1) : det (1 + B) ≠ 0 := by
  simpa [isUnit_iff_isUnit_det] using isUnit_one_sub_of_norm_lt_one (x := -B) (by simpa)

lemma game_end [Nonempty n] (W Z c s K : Matrix n n ℂ) (hW : Z * W = W * Z) (hs : sᴴ = s) (hK : ‖K‖ ≤ 1)
    (h : ∀ x : ℂ, ‖x‖ ≤ 1 → det (fromBlocks (W + Z * c) (Z * x • (s * s)) (Zᴴ * x • (s * s)) (Wᴴ + Zᴴ * cᴴ)) ≠ 0) :
    det (W + Z * (c + s * K * s)) ≠ 0 ∧ det (Wᴴ + Zᴴ * (cᴴ + s * K * s)) ≠ 0 := by
  obtain ⟨h1, h2⟩ : det (W + Z * c) ≠ 0 ∧ det (Wᴴ + Zᴴ * cᴴ) ≠ 0 := by simpa using h 0
  have e : Z * (Wᴴ + Zᴴ * cᴴ)ᴴ = (W + Z * c) * Z := by simp [mul_add, add_mul, hW, mul_assoc]
  simp only [mul_add, ← add_assoc]
  --> ⊢ (W + Z * c + Z * (s * K * s)).det ≠ 0 ∧ (Wᴴ + Zᴴ * cᴴ + Zᴴ * (s * K * s)).det ≠ 0
  generalize W + Z * c = X, Wᴴ + Zᴴ * cᴴ = Y at *
  --> X Y : Matrix n n ℂ
  --> h : ∀ (x : ℂ), ‖x‖ ≤ 1 → (fromBlocks X (Z * x • (s * s)) (Zᴴ * x • (s * s)) Y).det ≠ 0
  --> h1 : X.det ≠ 0;  h2 : Y.det ≠ 0;  e : Z * Yᴴ = X * Z
  --> ⊢ (X + Z * (s * K * s)).det ≠ 0 ∧ (Y + Zᴴ * (s * K * s)).det ≠ 0
  obtain ⟨T, t1, t2⟩ : ∃ T, X * T = Z ∧ T * Yᴴ = Z := ⟨X⁻¹ * Z, by simp [h1], by simp [mul_assoc, e, h1]⟩
  replace t2 : Y * Tᴴ = Zᴴ := by simp [← t2]
  have key : ‖s * T * s‖ < 1 := by
    by_contra! k
    --> k : 1 ≤ ‖s * T * s‖  ⊢ False
    have := CStarAlgebra.norm_mem_spectrum_of_nonneg (star_mul_self_nonneg (s * T * s))
    --> this : ‖star (s * T * s) * (s * T * s)‖ ∈ spectrum ℝ (star (s * T * s) * (s * T * s))
    rw [CStarRing.norm_star_mul_self, spectrum.mem_iff, isUnit_iff_isUnit_det, isUnit_iff_ne_zero, not_not] at this
    --> this : ((algebraMap ℝ (Matrix n n ℂ)) (‖s * T * s‖ * ‖s * T * s‖) - star (s * T * s) * (s * T * s)).det = 0
    generalize ‖s * T * s‖ = b at k this
    --> b : ℝ;  k : 1 ≤ b
    --> this : ((algebraMap ℝ (Matrix n n ℂ)) (b * b) - star (s * T * s) * (s * T * s)).det = 0
    have b0 : (b : ℂ) ≠ 0 := by norm_cast; /-> ⊢ ¬b = 0 -/ positivity
    refine h (b⁻¹) (by simpa using inv_le_one_of_one_le₀ (k.trans (le_abs_self _))) ?_
    --> ⊢ (fromBlocks X (Z * (↑b)⁻¹ • (s * s)) (Zᴴ * (↑b)⁻¹ • (s * s)) Y).det = 0
    trans det (fromBlocks X 0 0 Y * fromBlocks 1 (T * (b⁻¹ : ℂ) • (s * s)) (Tᴴ * (b⁻¹ : ℂ) • (s * s)) 1)
    --> ⊢ … = (fromBlocks X 0 0 Y * fromBlocks 1 (T * (↑b)⁻¹ • (s * s)) (Tᴴ * (↑b)⁻¹ • (s * s)) 1).det
    · simp [fromBlocks_multiply, ← mul_assoc, t1, t2]
    --> ⊢ (fromBlocks X 0 0 Y * fromBlocks 1 (T * (↑b)⁻¹ • (s * s)) (Tᴴ * (↑b)⁻¹ • (s * s)) 1).det = 0
    rw [det_mul, det_fromBlocks_one₁₁, ← smul_mul_assoc, ← mul_assoc T, ← mul_assoc, det_one_sub_mul_comm]
    --> ⊢ (fromBlocks X 0 0 Y).det * (1 - s * (Tᴴ * ((↑b)⁻¹ • s * s) * (T * (↑b)⁻¹ • s))).det = 0
    refine mul_eq_zero_of_right _ (Eq.trans (congrArg det ?_)
      ((det_smul _ ((b : ℂ)⁻¹ * (b : ℂ)⁻¹)).trans (mul_eq_zero_of_right _ this)))
    --> ⊢ 1 - … = ((↑b)⁻¹ * (↑b)⁻¹) • ((algebraMap ℝ (Matrix n n ℂ)) (b * b) - star (s * T * s) * (s * T * s))
    simp [star_eq_conjTranspose, hs, mul_assoc, smul_sub, Algebra.algebraMap_eq_smul_one, ← Complex.coe_smul,
      smul_smul, b0]
  have fin (X T : Matrix n n ℂ) (h : det X ≠ 0) (k : ‖s * T * s‖ < 1) : det (X + X * T * (s * K * s)) ≠ 0 := by
    rw [mul_assoc, ← mul_one_add, det_mul, ← mul_assoc, det_one_add_mul_comm, ← mul_assoc, ← mul_assoc]
    --> ⊢ X.det * (1 + s * T * s * K).det ≠ 0
    exact mul_ne_zero h (det_ne_of_norm ((norm_mul_le _ _).trans_lt (by nlinarith [norm_nonneg (s * T * s)])))
  refine ⟨t1 ▸ fin X T h1 key, t2 ▸ fin Y Tᴴ h2 ?_⟩
  --> ⊢ ‖s * Tᴴ * s‖ < 1
  rw [← l2_opNorm_conjTranspose]; /-> ⊢ ‖(s * Tᴴ * s)ᴴ‖ < 1 -/ simpa [hs, mul_assoc] using key

lemma det_pair (h r : Matrix n n ℂ) :
    det (fromBlocks (Complex.I • h) r r (-Complex.I • h)) = det (h + r) * det (h - r) := by
  have : fromBlocks 1 0 (-Complex.I • 1) 1 * fromBlocks (Complex.I • h) r r (-Complex.I • h) *
      (fromBlocks 1 0 (-Complex.I • 1) 1 : Matrix (n ⊕ n) (n ⊕ n) ℂ) =
      fromBlocks (Complex.I • (h - r)) r 0 (-Complex.I • (h + r)) := by
    simp [fromBlocks_multiply, smul_smul, sub_eq_add_neg, add_comm]; /-> ⊢ h + r + (-h + -r) = 0 -/ abel
  apply congrArg det at this
  --> this : (… * fromBlocks 1 0 (-Complex.I • 1) 1).det = (fromBlocks (Complex.I • (h - r)) r 0 (-Complex.I • (h + r))).det
  simp only [det_mul, det_fromBlocks_zero₁₂, det_fromBlocks_zero₂₁, det_one, one_mul, mul_one, det_smul] at this
  --> this : (fromBlocks (Complex.I • h) r r (-Complex.I • h)).det = Complex.I ^ Fintype.card n * (h - r).det * ((-Complex.I) ^ Fintype.card n * (h + r).det)
  rw [this, mul_mul_mul_comm, ← mul_pow]; /-> ⊢ (Complex.I * -Complex.I) ^ Fintype.card n * ((h - r).det * (h + r).det) = (h + r).det * (h - r).det -/ simp [mul_comm]

theorem game [Nonempty n] (h s K : Matrix n n ℂ) (hh : hᴴ = h) (hs : sᴴ = s) (hu : IsUnit s) (hK : ‖K‖ ≤ 1)
    {u : ℝ} (u0 : 0 ≤ u) (hq : ∀ t ∈ Set.Icc (0:ℝ) 1, Xi (h + s * s) (h - s * s) (t * u) ≠ 0) :
    Xi (Complex.I • h + s * K * s) (Complex.I • h + s * K * s) (-u) ≠ 0 := by
  intro e
  --> e : Xi (Complex.I • h + s * K * s) (Complex.I • h + s * K * s) (-↑u) = 0  ⊢ False
  have hr : (s * s).PosDef := by
    simpa [hs] using PosDef.conjTranspose_mul_self s (mulVec_injective_of_isUnit hu)
  have hc : (Complex.I • h)ᴴ = -Complex.I • h := by simp [hh]
  have p (t : ℝ) : 0 ≤ |t| * u := by positivity
  have b (t : ℝ) : bnorm (0, (1 - |t| * u) / (1 + |t| * u)) ≤ 1 := by
    simp only [bnorm, map_zero, zero_add]; field_simp; /-> ⊢ (1 - |t| * u) ^ 2 ≤ (1 + |t| * u) ^ 2 -/ nlinarith [p t]
  obtain ⟨v, ⟨v1, v2⟩, v3⟩ := gOK_pure _ _ hr (fromBlocks (Complex.I • h + s * K * s) 0 0 (-(Complex.I • h + s * K * s))) _
    ⟨gOK_path (Complex.I • h) _ hr (fun t _ => (0, (1 - |t| * u) / (1 + |t| * u)))
      (by fun_prop (disch := intro; /-> i : n  ⊢ 1 + |x✝| * u ≠ 0 -/ positivity))
      ⟨fun _ => b 0, fun x _ => by rw [Ne, gZ_diag _ _ _ _ (p 0)]; /-> x : ℂ;  x✝ : ‖x‖ ≤ 1  ⊢ ¬∑ S, ↑(|0| * u) ^ #S * (fromBlocks ((Complex.I • h).submatrix Subtype.val Subtype.val) ((x • (s * s)).submatrix Subtype.val Subtype.val) ((x • (s * s)).submatrix Subtype.val Subtype.val) ((Complex.I • h)ᴴ.submatrix Subtype.val Subtype.val)).det = 0 -/ simp [zero_pow_eq]⟩
      fun t ht => ⟨fun _ => b t, by
        --> t : ℝ;  ht : t ∈ Set.Icc 0 1
        --> ⊢ gZ (fromBlocks (Complex.I • h) (s * s) (s * s) (Complex.I • h)ᴴ) (bloch ∘ fun x => (0, (1 - |t| * u) / (1 + |t| * u))) ≠ 0
        rw [Ne, gZ_diag _ _ _ _ (p t), hc, abs_of_nonneg ht.1]
        --> ⊢ ¬∑ S, ↑(t * u) ^ #S * (fromBlocks ((Complex.I • h).submatrix Subtype.val Subtype.val) ((s * s).submatrix Subtype.val Subtype.val) ((s * s).submatrix Subtype.val Subtype.val) ((-Complex.I • h).submatrix Subtype.val Subtype.val)).det = 0
        simpa only [submatrix_smul, Pi.smul_apply, det_pair, Complex.ofReal_mul, Xi, pmin, submatrix_add, Pi.add_apply, submatrix_sub, Pi.sub_apply] using hq t ht⟩, by
      --> ⊢ gZ (fromBlocks (Complex.I • h + s * K * s) 0 0 (-(Complex.I • h + s * K * s))) (bloch ∘ fun x => (0, (1 - |1| * u) / (1 + |1| * u))) = 0
      rw [gZ_diag _ _ _ _ (p 1), ← e]
      --> ⊢ ∑ S, ↑(|1| * u) ^ #S * (fromBlocks ((Complex.I • h + s * K * s).submatrix Subtype.val Subtype.val) (submatrix 0 Subtype.val Subtype.val) (submatrix 0 Subtype.val Subtype.val) ((-(Complex.I • h + s * K * s)).submatrix Subtype.val Subtype.val)).det = Xi (Complex.I • h + s * K * s) (Complex.I • h + s * K * s) (-↑u)
      refine sum_congr rfl fun S _ => ?_
      --> S : Finset n;  x✝ : S ∈ univ
      --> ⊢ … = (-↑u) ^ #S * (pmin (Complex.I • h + s * K * s) S * pmin (Complex.I • h + s * K * s) S)
      simp only [submatrix_zero, Pi.zero_apply, det_fromBlocks_zero₁₂, submatrix_neg, Pi.neg_apply, det_neg,
        Fintype.card_coe, abs_one, one_mul, pmin]; /-> ⊢ ↑u ^ #S * (….det * ((-1) ^ #S * ((Complex.I • h + s * K * s).submatrix Subtype.val Subtype.val).det)) = (-↑u) ^ #S * (((Complex.I • h + s * K * s).submatrix Subtype.val Subtype.val).det * ((Complex.I • h + s * K * s).submatrix Subtype.val Subtype.val).det) -/ ring⟩
  --> v : n → ℂ × ℝ;  v3 : ∀ (i : n), bnorm (v i) = 1;  v1 : gOK (Complex.I • h) (s * s) v
  --> v2 : gZ (fromBlocks (Complex.I • h + s * K * s) 0 0 (-(Complex.I • h + s * K * s))) (bloch ∘ v) = 0
  obtain ⟨W, Z, hW, k⟩ := gZ_pure v v3
  --> W Z : Matrix n n ℂ;  hW : Z * W = W * Z
  --> k : ∀ (A B C D : Matrix n n ℂ), gZ (fromBlocks A B C D) (bloch ∘ v) = (fromBlocks (W + Z * A) (Z * B) (Zᴴ * C) (Wᴴ + Zᴴ * D)).det
  have f (K hK) := game_end W Z (Complex.I • h) s K hW hs hK fun x hx => k _ _ _ _ ▸ v1.2 x hx
  --> f : ∀ (K : Matrix n n ℂ), ‖K‖ ≤ 1 → (W + Z * (Complex.I • h + s * K * s)).det ≠ 0 ∧ (Wᴴ + Zᴴ * ((Complex.I • h)ᴴ + s * K * s)).det ≠ 0
  rw [k, mul_zero, det_fromBlocks_zero₁₂] at v2
  --> v2 : (W + Z * (Complex.I • h + s * K * s)).det * (Wᴴ + Zᴴ * -(Complex.I • h + s * K * s)).det = 0
  refine mul_ne_zero (f K hK).1 ?_ v2
  --> ⊢ (Wᴴ + Zᴴ * -(Complex.I • h + s * K * s)).det ≠ 0
  simpa only [hc, neg_add, neg_smul, mul_neg, neg_mul] using (f (-K) (by simpa)).2

end Hub
end
end

section -- H.Four

noncomputable section
namespace Hub
open Finset Matrix
open scoped BigOperators ComplexConjugate
set_option autoImplicit false
set_option maxHeartbeats 400000
variable {n Λ : Type*} [Fintype n] [DecidableEq n] [Fintype Λ] [DecidableEq Λ] {M : ℕ} [NeZero M]
open scoped Kronecker Matrix.Norms.L2Operator

def Jm (M : ℕ) : Matrix (Fin M) (Fin M) ℂ := of fun t s =>
  if t.1 + 1 = M then if s.1 = 0 then -1 else 0 else if s.1 = t.1 + 1 then 1 else 0

lemma Jm_sum (t : Fin M) (f : Fin M → ℂ) :
    ∑ s, Jm M t s * f s = if h : t.1 + 1 = M then -f 0 else f ⟨t.1 + 1, by omega⟩ := by
  split_ifs with h
  --> h : ↑t + 1 = M  ⊢ ∑ s, Jm M t s * f s = -f 0
  · simp [Jm, h]
  --> h : ¬↑t + 1 = M  ⊢ ∑ s, Jm M t s * f s = f ⟨↑t + 1, ⋯⟩
  · rw [Fintype.sum_eq_single ⟨t.1 + 1, by omega⟩] <;> simp only [Jm, of_apply] <;> grind

lemma det_cyclic (X : Fin M → Matrix Λ Λ ℂ) :
    det (1 - of fun i j : Λ × Fin M => X i.2 i.1 j.1 * Jm M i.2 j.2) = det (1 + (List.ofFn X).prod) := by
  let N : Matrix (Λ × Fin M) (Λ × Fin M) ℂ := of fun i j => if i.2.1 + 1 = M then 0 else X i.2 i.1 j.1 * Jm M i.2 j.2
  let P : Matrix (Λ × Fin M) Λ ℂ := of fun i => ((List.ofFn X).drop i.2).prod i.1
  let b : Matrix Λ (Λ × Fin M) ℂ := of fun y j => if j = (y, 0) then 1 else 0
  have h1 : (1 - N) * P = of fun i y => if i.2.1 + 1 = M then X i.2 i.1 y else 0 := by
    ext i y
    --> i : Λ × Fin M;  y : Λ
    --> ⊢ ((1 - N) * P) i y = of (fun i y => if ↑i.2 + 1 = M then X i.2 i.1 y else 0) i y
    simp only [Matrix.sub_mul, Matrix.one_mul, Matrix.sub_apply, P, of_apply]
    --> ⊢ (List.drop (↑i.2) (List.ofFn X)).prod i.1 y - (N * of fun i => (List.drop (↑i.2) (List.ofFn X)).prod i.1) i y = …
    rw [List.drop_eq_getElem_cons (by simp), List.prod_cons]
    --> ⊢ ((List.ofFn X)[↑i.2] * (List.drop (↑i.2 + 1) (List.ofFn X)).prod) i.1 y - … = …
    split_ifs with h
    --> h : ↑i.2 + 1 = M  ⊢ … = X i.2 i.1 y
    · rw [h, List.drop_of_length_le (by simp), List.prod_nil, mul_one]; /-> ⊢ (List.ofFn X)[↑i.2] i.1 y - (N * of fun i => (List.drop (↑i.2) (List.ofFn X)).prod i.1) i y = X i.2 i.1 y -/ simp [Matrix.mul_apply, N, h]
    --> h : ¬↑i.2 + 1 = M
    --> ⊢ ((List.ofFn X)[↑i.2] * (List.drop (↑i.2 + 1) (List.ofFn X)).prod) i.1 y - (N * of fun i => (List.drop (↑i.2) (List.ofFn X)).prod i.1) i y = 0
    · simp [Matrix.mul_apply, N, h, Fintype.sum_prod_type, mul_assoc, ← Finset.mul_sum, Jm_sum]
  have h2 : det (1 - N) = 1 := by
    have z (i j) (h : j.2 ≤ i.2) : N i j = 0 := by simp only [N, Jm, of_apply]; /-> ⊢ (if ↑i.2 + 1 = M then 0 else X i.2 i.1 j.1 * if ↑i.2 + 1 = M then if ↑j.2 = 0 then -1 else 0 else if ↑j.2 = ↑i.2 + 1 then 1 else 0) = 0 -/ grind
    rw [BlockTriangular.det_fintype (M := 1 - N) (b := Prod.snd) fun i j h => by
      --> i j : Λ × Fin M;  h : j.2 < i.2  ⊢ (1 - N) i j = 0
      simp [z i j h.le, show i ≠ j by grind]]
    --> ⊢ ∏ k, ((1 - N).toSquareBlock Prod.snd k).det = 1
    refine prod_eq_one fun t _ => (congrArg det ?_).trans det_one
    --> t : Fin M;  x✝ : t ∈ univ  ⊢ (1 - N).toSquareBlock Prod.snd t = 1
    ext ⟨i, hi⟩ ⟨j, hj⟩; /-> i : Λ × Fin M;  hi : i.2 = t;  j : Λ × Fin M;  hj : j.2 = t  ⊢ (1 - N).toSquareBlock Prod.snd t ⟨i, hi⟩ ⟨j, hj⟩ = 1 ⟨i, hi⟩ ⟨j, hj⟩ -/ simp [toSquareBlock_def, z i j (by omega), one_apply]
  trans det (1 - N + (1 - N) * P * b)
  --> ⊢ (1 - of fun i j => X i.2 i.1 j.1 * Jm M i.2 j.2).det = (1 - N + (1 - N) * P * b).det
  · rw [h1]; congr 1; ext i ⟨y, s⟩
    --> i : Λ × Fin M;  y : Λ;  s : Fin M
    --> ⊢ … i (y, s) = (1 - N + (of fun i y => if ↑i.2 + 1 = M then X i.2 i.1 y else 0) * b) i (y, s)
    by_cases h : i.2.1 + 1 = M <;> by_cases k : s = 0 <;> simp [Matrix.mul_apply, N, b, h, k, Jm]
  --> ⊢ (1 - N + (1 - N) * P * b).det = (1 + (List.ofFn X).prod).det
  rw [Matrix.mul_assoc, ← mul_one_add, det_mul, h2, one_mul, det_one_add_mul_comm]
  --> ⊢ (1 + b * P).det = (1 + (List.ofFn X).prod).det
  congr 2; ext x y; /-> x y : Λ  ⊢ (b * P) x y = (List.ofFn X).prod x y -/ simp [Matrix.mul_apply, b, P]

def zt (M : ℕ) : ℂ := Complex.exp ((Real.pi / M : ℝ) * Complex.I)
def ew (M j t : ℕ) : ℂ := zt M ^ ((2 * j + 1) * t)
@[simp] lemma zt_pow : zt M ^ M = -1 := by
  rw [zt, ← Complex.exp_nat_mul, ← mul_assoc]; /-> ⊢ Complex.exp (↑M * ↑(Real.pi / ↑M) * Complex.I) = -1 -/ simp [mul_div_cancel₀, NeZero.ne M]
@[simp] lemma norm_zt : ‖zt M‖ = 1 := Complex.norm_exp_ofReal_mul_I _
@[simp] lemma norm_ew (j t) : ‖ew M j t‖ = 1 := by simp [ew]
@[simp] lemma ew_zero (j) : ew M j 0 = 1 := by simp [ew]
@[simp] lemma ew_M (j) : ew M j M = -1 := by simp [ew, pow_mul' _ _ M, pow_succ]
lemma ew_add (j t s) : ew M j (t + s) = ew M j t * ew M j s := by simp only [ew]; /-> ⊢ zt M ^ ((2 * j + 1) * (t + s)) = zt M ^ ((2 * j + 1) * t) * zt M ^ ((2 * j + 1) * s) -/ ring
@[simp] lemma ew_conj (j t) : ew M j t * conj (ew M j t) = 1 := by simp [Complex.mul_conj']
lemma ew_sub (j) {t s} (h : s ≤ t) : ew M j t * conj (ew M j s) = ew M j (t - s) := by
  obtain ⟨d, rfl⟩ := Nat.exists_eq_add_of_le' h; /-> d : ℕ;  h : s ≤ d + s  ⊢ ew M j (d + s) * (starRingEnd ℂ) (ew M j s) = ew M j (d + s - s) -/ simp [ew_add, mul_assoc]
lemma ew_rev (j : Fin M) (t) : ew M j.rev t = conj (ew M j t) := by
  refine left_inv_eq_right_inv ?_ (ew_conj j t)
  --> ⊢ ew M (↑j.rev) t * ew M (↑j) t = 1
  rw [ew, ew, ← pow_add, ← add_mul, show 2 * j.rev.1 + 1 + (2 * j.1 + 1) = M * 2 by grind]; /-> ⊢ zt M ^ (M * 2 * t) = 1 -/ simp [pow_mul]

def kern (f : Fin M → ℂ) : Matrix (Fin M) (Fin M) ℂ := of fun t s => ∑ j, f j * (ew M j t * conj (ew M j s))

lemma kern_eq (f : Fin M → ℂ) (t s : Fin M) : kern f t s =
    if s.1 ≤ t then ∑ j, f j * ew M j (t - s) else -∑ j, f j * ew M j (t + M - s) := by
  split_ifs with h
  --> h : ↑s ≤ ↑t  ⊢ kern f t s = ∑ j, f j * ew M (↑j) (↑t - ↑s)
  · simp [kern, ew_sub _ h]
  --> h : ¬↑s ≤ ↑t  ⊢ kern f t s = -∑ j, f j * ew M (↑j) (↑t + M - ↑s)
  · simp [kern, ← ew_sub _ (show s.1 ≤ t + M by omega), ew_add]

lemma kern_star (f : Fin M → ℂ) (t s) : conj (kern f s t) = kern (fun j => conj (f j)) t s := by
  simp [kern, mul_comm]

lemma ew_orth (t s : Fin M) : ∑ j : Fin M, ew M j t * conj (ew M j s) = if t = s then (M : ℂ) else 0 := by
  split_ifs with e
  --> e : t = s  ⊢ ∑ j, ew M ↑j ↑t * (starRingEnd ℂ) (ew M ↑j ↑s) = ↑M
  · simp [e]
  --> e : ¬t = s  ⊢ ∑ j, ew M ↑j ↑t * (starRingEnd ℂ) (ew M ↑j ↑s) = 0
  wlog h : s.1 ≤ t generalizing t s
  --> this : ∀ (t s : Fin M), ¬t = s → ↑s ≤ ↑t → ∑ j, ew M ↑j ↑t * (starRingEnd ℂ) (ew M ↑j ↑s) = 0
  --> h : ¬↑s ≤ ↑t
  · simpa [mul_comm] using congrArg conj (this s t (Ne.symm e) (by omega))
  --> h : ↑s ≤ ↑t
  have p : IsPrimitiveRoot (zt M ^ 2) M := by
    convert Complex.isPrimitiveRoot_exp M (NeZero.ne M); rw [zt, ← Complex.exp_nat_mul]; push_cast; /-> ⊢ Complex.exp (2 * (↑Real.pi / ↑M * Complex.I)) = Complex.exp (2 * ↑Real.pi * Complex.I / ↑M) -/ ring_nf
  have := geom_sum_eq (p.pow_ne_one_of_pos_of_lt (l := t - s) (by omega) (by omega)) M
  --> this : ∑ i ∈ range M, ((zt M ^ 2) ^ (↑t - ↑s)) ^ i = (((zt M ^ 2) ^ (↑t - ↑s)) ^ M - 1) / ((zt M ^ 2) ^ (↑t - ↑s) - 1)
  rw [pow_right_comm _ _ M, p.1, one_pow, sub_self, zero_div, sum_range] at this
  --> this : ∑ i, ((zt M ^ 2) ^ (↑t - ↑s)) ^ ↑i = 0
  rw [← mul_zero (zt M ^ (t - s : ℕ)), ← this, Finset.mul_sum]
  --> ⊢ ∑ j, ew M ↑j ↑t * (starRingEnd ℂ) (ew M ↑j ↑s) = ∑ i, zt M ^ (↑t - ↑s) * ((zt M ^ 2) ^ (↑t - ↑s)) ^ ↑i
  exact sum_congr rfl fun j _ => by rw [ew_sub _ h, ew]; /-> j : Fin M;  x✝ : j ∈ univ  ⊢ zt M ^ ((2 * ↑j + 1) * (↑t - ↑s)) = zt M ^ (↑t - ↑s) * ((zt M ^ 2) ^ (↑t - ↑s)) ^ ↑j -/ ring

lemma Jm_ew (j) (t : Fin M) : ∑ s, Jm M t s * ew M j s = ew M j 1 * ew M j t := by
  rw [mul_comm, ← ew_add, Jm_sum]; /-> ⊢ (if h : ↑t + 1 = M then -ew M j ↑0 else ew M j ↑⟨↑t + 1, ⋯⟩) = ew M j (↑t + 1) -/ split_ifs with h <;> simp [h]

lemma kern_const (c : ℂ) : kern (fun _ : Fin M => c / M) = c • 1 := by
  ext t s; /-> t s : Fin M  ⊢ kern (fun x => c / ↑M) t s = (c • 1) t s -/ simp [kern, ← Finset.mul_sum, ew_orth, one_apply, NeZero.ne M]

lemma Jm_kern (f : Fin M → ℂ) : Jm M * kern f = kern fun j => ew M j 1 * f j := by
  ext t s
  --> t s : Fin M  ⊢ (Jm M * kern f) t s = kern (fun j => ew M (↑j) 1 * f j) t s
  simp only [Matrix.mul_apply, kern, of_apply, Finset.mul_sum]
  --> ⊢ ∑ j, ∑ i, Jm M t j * (f i * (ew M ↑i ↑j * (starRingEnd ℂ) (ew M ↑i ↑s))) = ∑ x, ew M (↑x) 1 * f x * (ew M ↑x ↑t * (starRingEnd ℂ) (ew M ↑x ↑s))
  refine sum_comm.trans (sum_congr rfl fun j _ => ?_)
  --> j : Fin M;  x✝ : j ∈ univ
  --> ⊢ ∑ x, Jm M t x * (f j * (ew M ↑j ↑x * (starRingEnd ℂ) (ew M ↑j ↑s))) = ew M (↑j) 1 * f j * (ew M ↑j ↑t * (starRingEnd ℂ) (ew M ↑j ↑s))
  simp only [mul_left_comm _ (f j), ← Finset.mul_sum]
  --> ⊢ f j * ∑ i, Jm M t i * (ew M ↑j ↑i * (starRingEnd ℂ) (ew M ↑j ↑s)) = …
  simp only [← mul_assoc, ← Finset.sum_mul, Jm_ew]; /-> ⊢ f j * ew M (↑j) 1 * ew M ↑j ↑t * (starRingEnd ℂ) (ew M ↑j ↑s) = ew M (↑j) 1 * f j * ew M ↑j ↑t * (starRingEnd ℂ) (ew M ↑j ↑s) -/ ring

def cspc (U : Matrix Λ Λ ℝ) (f : Λ → ℂ) (x y : Λ) : ℂ := ∑ k, f k * (U k x * U k y)

def opm (U : Matrix Λ Λ ℝ) (f : Λ → Fin M → ℂ) : Matrix (Λ × Fin M) (Λ × Fin M) ℂ :=
  of fun a b => kern (fun j => cspc U (f · j) a.1 b.1) a.2 b.2

variable {U : Matrix Λ Λ ℝ} (hU : Uᵀ * U = 1)
include hU
lemma cspc_const (c : ℂ) (x y) : cspc U (fun _ => c) x y = if x = y then c else 0 := by
  have : ∑ k, U k x * U k y = if x = y then 1 else 0 := congrFun₂ hU x y
  rw [cspc, ← Finset.mul_sum]; norm_cast; rw [this]; /-> ⊢ c * ↑(if x = y then 1 else 0) = if x = y then c else 0 -/ split_ifs <;> simp

lemma opm_const (f : Fin M → ℂ) : opm U (fun _ => f) = siteD fun _ => kern f := by
  ext a b; /-> a b : Λ × Fin M  ⊢ opm U (fun x => f) a b = siteD (fun x => kern f) a b -/ simp [opm, cspc_const hU, siteD, kern]

lemma exists_diag : ∃ Φ : (Λ × Fin M → ℂ) →ₐ[ℂ] Matrix (Λ × Fin M) (Λ × Fin M) ℂ,
    (∀ f, (Φ f)ᴴ = Φ (star f)) ∧ (∀ f, det (Φ f) = ∏ i, f i) ∧ (∀ f, ‖Φ f‖ = ‖f‖) ∧
    ∀ f, opm U f = Φ fun i => M * f i.1 i.2 := by
  let W : Matrix (Λ × Fin M) (Λ × Fin M) ℂ := of fun a i => U i.1 a.1 * ew M i.2 a.2 / √M
  have key (f) : opm U f = W * diagonal (fun i => M * f i.1 i.2) * star W := by
    ext a b
    --> a b : Λ × Fin M  ⊢ opm U f a b = ((W * diagonal fun i => ↑M * f i.1 i.2) * star W) a b
    rw [Matrix.mul_apply, Fintype.sum_prod_type_right]
    --> ⊢ opm U f a b = ∑ y, ∑ x, (W * diagonal fun i => ↑M * f i.1 i.2) a (x, y) * star W (x, y) b
    simp only [opm, kern, cspc, of_apply, Finset.sum_mul]
    --> ⊢ ∑ x, ∑ i, f i x * (↑(U i a.1) * ↑(U i b.1)) * (ew M ↑x ↑a.2 * (starRingEnd ℂ) (ew M ↑x ↑b.2)) = …
    congr! 2
    --> x✝¹ : Fin M;  a✝¹ : x✝¹ ∈ univ;  x✝ : Λ;  a✝ : x✝ ∈ univ
    --> ⊢ f x✝ x✝¹ * (↑(U x✝ a.1) * ↑(U x✝ b.1)) * (ew M ↑x✝¹ ↑a.2 * (starRingEnd ℂ) (ew M ↑x✝¹ ↑b.2)) = … a (x✝, x✝¹) * star W (x✝, x✝¹) b
    have : (√M : ℂ) ≠ 0 := by simp [NeZero.ne M]
    simp [W, show (M : ℂ) = √M * √M by norm_cast; simp]; /-> ⊢ … = ↑(U x✝ a.1) * ew M ↑x✝¹ ↑a.2 / ↑√↑M * (↑√↑M * ↑√↑M * f x✝ x✝¹) * (↑(U x✝ b.1) * (starRingEnd ℂ) (ew M ↑x✝¹ ↑b.2) / ↑√↑M) -/ field_simp
  have u : W ∈ unitaryGroup _ ℂ := mem_unitaryGroup_iff.2 (by
    --> ⊢ W * star W = 1
    have := key fun _ _ => 1 / M
    --> this : (opm U fun x x_1 => 1 / ↑M) = (W * diagonal fun i => ↑M * (1 / ↑M)) * star W
    rw [opm_const hU, kern_const] at this
    --> this : (siteD fun x => 1 • 1) = (W * diagonal fun i => ↑M * (1 / ↑M)) * star W
    simp [NeZero.ne M] at this
    --> this : (siteD fun x => 1) = W * star W
    rw [← this]; ext; /-> i✝ j✝ : Λ × Fin M  ⊢ siteD (fun x => 1) i✝ j✝ = 1 i✝ j✝ -/ simp [siteD, one_apply, Prod.ext_iff, ite_and])
  --> u : W ∈ unitaryGroup (Λ × Fin M) ℂ
  refine ⟨(Unitary.conjStarAlgAut ℂ _ ⟨W, u⟩).toAlgEquiv.toAlgHom.comp (diagonalAlgHom ℂ), fun f => ?_, fun f => ?_, fun f => ?_, key⟩
  --> f : Λ × Fin M → ℂ
  --> ⊢ (((↑((Unitary.conjStarAlgAut ℂ (Matrix (Λ × Fin M) (Λ × Fin M) ℂ)) ⟨W, u⟩).toAlgEquiv).comp (diagonalAlgHom ℂ)) f)ᴴ = ((↑((Unitary.conjStarAlgAut ℂ (Matrix (Λ × Fin M) (Λ × Fin M) ℂ)) ⟨W, u⟩).toAlgEquiv).comp (diagonalAlgHom ℂ)) (star f)
  · simp [star_eq_conjTranspose, mul_assoc]
  --> f : Λ × Fin M → ℂ
  --> ⊢ (((↑((Unitary.conjStarAlgAut ℂ (Matrix (Λ × Fin M) (Λ × Fin M) ℂ)) ⟨W, u⟩).toAlgEquiv).comp (diagonalAlgHom ℂ)) f).det = ∏ i, f i
  · change det (W * diagonal f * star W) = _
    --> ⊢ (W * diagonal f * star W).det = ∏ i, f i
    rw [det_mul_right_comm, u.2]; /-> ⊢ (1 * diagonal f).det = ∏ i, f i -/ simp
  --> f : Λ × Fin M → ℂ
  --> ⊢ ‖((↑((Unitary.conjStarAlgAut ℂ (Matrix (Λ × Fin M) (Λ × Fin M) ℂ)) ⟨W, u⟩).toAlgEquiv).comp (diagonalAlgHom ℂ)) f‖ = ‖f‖
  · change ‖W * diagonal f * star W‖ = _
    --> ⊢ ‖W * diagonal f * star W‖ = ‖f‖
    rw [CStarRing.norm_mul_mem_unitary _ (Unitary.star_mem u), CStarRing.norm_mem_unitary_mul _ u, l2_opNorm_diagonal]

theorem game_op [Nonempty Λ] (G : Λ → Fin M → ℂ) (h r : Fin M → ℝ) (a : ℂ) {u : ℝ} (u0 : 0 ≤ u) (r0 : ∀ j, 0 < r j)
    (hG : ∀ k j, ‖G k j - a / M - Complex.I * h j * (1 - u * M * a * G k j)‖ < r j * ‖1 - u * M * a * G k j‖)
    (hq : ∀ t ∈ Set.Icc (0:ℝ) 1, Xi (kern fun j => h j + r j) (kern fun j => h j - r j) (t * u) ≠ 0) :
    Xi (opm U G) (opm U G) (-u) ≠ 0 := by
  obtain ⟨Φ, p1, p2, p3, p4⟩ := exists_diag (M := M) hU
  --> Φ : (Λ × Fin M → ℂ) →ₐ[ℂ] Matrix (Λ × Fin M) (Λ × Fin M) ℂ
  --> p1 : ∀ (f : Λ × Fin M → ℂ), (Φ f)ᴴ = Φ (star f);  p2 : ∀ (f : Λ × Fin M → ℂ), (Φ f).det = ∏ i, f i
  --> p3 : ∀ (f : Λ × Fin M → ℂ), ‖Φ f‖ = ‖f‖
  --> p4 : ∀ (f : Λ → Fin M → ℂ), opm U f = Φ fun i => ↑M * f i.1 i.2
  have d (k j) : 1 - u * M * a * G k j ≠ 0 := fun e => (norm_nonneg _).not_gt ((hG k j).trans_eq (by simp [e]))
  obtain ⟨s, s1, s2⟩ : ∃ s : Λ × Fin M → ℂ, star s = s ∧ s * s = fun i => (M * r i.2 : ℂ) :=
    ⟨fun i => √(M * r i.2), by ext; simp, by
      --> ⊢ ((fun i => ↑√(↑M * r i.2)) * fun i => ↑√(↑M * r i.2)) = fun i => ↑M * ↑(r i.2)
      ext i; have := r0 i.2; dsimp; norm_cast; /-> i : Λ × Fin M;  this : 0 < r i.2  ⊢ √(↑M * r i.2) * √(↑M * r i.2) = ↑M * r i.2 -/ exact Real.mul_self_sqrt (by positivity)⟩
  have r1 (j) : (r j : ℂ) ≠ 0 := mod_cast (r0 j).ne'
  intro e
  --> e : Xi (opm U G) (opm U G) (-↑u) = 0  ⊢ False
  refine game (Φ fun i => M * h i.2) (Φ s) (Φ fun i => (G i.1 i.2 - a / M - Complex.I * h i.2 * (1 - u * M * a * G i.1 i.2)) /
    (r i.2 * (1 - u * M * a * G i.1 i.2))) (by simp [p1, Pi.star_def]) (by rw [p1, s1])
    ((isUnit_mul_self_iff.1 (by simp [s2, Pi.isUnit_iff, NeZero.ne M, r1])).map Φ) ?_ u0 (fun t ht => ?_) ?_
  --> ⊢ ‖Φ fun i => (G i.1 i.2 - a / ↑M - Complex.I * ↑(h i.2) * (1 - ↑u * ↑M * a * G i.1 i.2)) / (↑(r i.2) * (1 - ↑u * ↑M * a * G i.1 i.2))‖ ≤ 1
  · rw [p3, pi_norm_le_iff_of_nonneg zero_le_one]
    --> ⊢ ∀ (i : Λ × Fin M), ‖…‖ ≤ 1
    intro i
    --> i : Λ × Fin M
    rw [norm_div, norm_mul, Complex.norm_of_nonneg (r0 _).le]
    --> ⊢ ‖G i.1 i.2 - a / ↑M - …‖ / (r i.2 * ‖1 - ↑u * ↑M * a * G i.1 i.2‖) ≤ 1
    exact div_le_one_of_le₀ (hG _ _).le ((norm_nonneg _).trans (hG _ _).le)
  --> t : ℝ;  ht : t ∈ Set.Icc 0 1
  --> ⊢ Xi ((Φ fun i => ↑M * ↑(h i.2)) + Φ s * Φ s) ((Φ fun i => ↑M * ↑(h i.2)) - Φ s * Φ s) (↑t * ↑u) ≠ 0
  · have := pow_ne_zero (Fintype.card Λ) (hq t ht)
    --> this : Xi (kern fun j => ↑(h j) + ↑(r j)) (kern fun j => ↑(h j) - ↑(r j)) (↑t * ↑u) ^ Fintype.card Λ ≠ 0
    simp only [← Xi_siteD, ← opm_const hU, p4, mul_add, mul_sub] at this
    --> this : Xi (Φ fun i => ↑M * ↑(h i.2) + ↑M * ↑(r i.2)) (Φ fun i => ↑M * ↑(h i.2) - ↑M * ↑(r i.2)) (↑t * ↑u) ≠ 0
    rwa [← map_mul, s2, ← map_add, ← map_sub]
  --> ⊢ Xi ((Complex.I • Φ fun i => ↑M * ↑(h i.2)) + (Φ s * Φ fun i => (G i.1 i.2 - a / ↑M - Complex.I * ↑(h i.2) * (1 - ↑u * ↑M * a * G i.1 i.2)) / (↑(r i.2) * (1 - ↑u * ↑M * a * G i.1 i.2))) * Φ s) ((Complex.I • Φ fun i => ↑M * ↑(h i.2)) + (Φ s * Φ fun i => (G i.1 i.2 - a / ↑M - Complex.I * ↑(h i.2) * (1 - ↑u * ↑M * a * G i.1 i.2)) / (↑(r i.2) * (1 - ↑u * ↑M * a * G i.1 i.2))) * Φ s) (-↑u) = 0
  have hu : (√u : ℂ) ^ 2 = u := mod_cast Real.sq_sqrt u0
  have b := fun H => Xi_boost (opm U G) H √u a
  --> b : ∀ (H : Matrix (Λ × Fin M) (Λ × Fin M) ℂ), H * (1 - (↑√u ^ 2 * a) • opm U G) = opm U G - a • 1 → (1 - (↑√u ^ 2 * a) • opm U G).det ≠ 0 → Xi (opm U G) (opm U G) (-↑√u ^ 2) = 0 → Xi H H (-↑√u ^ 2) = 0
  rw [hu] at b
  --> b : ∀ (H : Matrix (Λ × Fin M) (Λ × Fin M) ℂ), H * (1 - (↑u * a) • opm U G) = opm U G - a • 1 → (1 - (↑u * a) • opm U G).det ≠ 0 → Xi (opm U G) (opm U G) (-↑u) = 0 → Xi H H (-↑u) = 0
  refine b _ ?_ ?_ e <;> simp only [p4, ← map_one Φ, ← map_mul, ← map_smul, ← map_add, ← map_sub]
  --> ⊢ Φ (((Complex.I • fun i => ↑M * ↑(h i.2)) + (s * …) * s) * (1 - (↑u * a) • fun i => ↑M * G i.1 i.2)) = Φ ((fun i => ↑M * G i.1 i.2) - a • 1)
  · rw [mul_right_comm s, s2]; congr 1; ext i
    --> i : Λ × Fin M  ⊢ ((… + (fun i => ↑M * ↑(r i.2)) * …) * …) i = ((fun i => ↑M * G i.1 i.2) - a • 1) i
    have := d i.1 i.2; have := r1 i.2; have := NeZero.ne (M : ℂ)
    --> this✝¹ : 1 - ↑u * ↑M * a * G i.1 i.2 ≠ 0;  this✝ : ↑(r i.2) ≠ 0;  this : ↑M ≠ 0
    dsimp
    --> ⊢ (Complex.I * (↑M * ↑(h i.2)) + ↑M * ↑(r i.2) * (… / …)) * (1 - ↑u * a * (↑M * G i.1 i.2)) = ↑M * G i.1 i.2 - a * 1
    rw [show u * a * (M * G i.1 i.2) = u * M * a * G i.1 i.2 by ring]
    --> ⊢ … * (1 - ↑u * ↑M * a * G i.1 i.2) = ↑M * G i.1 i.2 - a * 1
    generalize 1 - u * M * a * G i.1 i.2 = y at *
    --> y : ℂ;  this : y ≠ 0
    --> ⊢ (Complex.I * (↑M * ↑(h i.2)) + ↑M * ↑(r i.2) * ((G i.1 i.2 - a / ↑M - Complex.I * ↑(h i.2) * y) / (↑(r i.2) * y))) * y = ↑M * G i.1 i.2 - a * 1
    field_simp; /-> ⊢ Complex.I * ↑M * ↑(h i.2) * y + (↑M * G i.1 i.2 - a - Complex.I * ↑M * ↑(h i.2) * y) = ↑M * G i.1 i.2 - a -/ ring
  --> ⊢ (Φ (1 - (↑u * a) • fun i => ↑M * G i.1 i.2)).det ≠ 0
  · rw [p2]; /-> ⊢ ∏ i, (1 - (↑u * a) • fun i => ↑M * G i.1 i.2) i ≠ 0 -/ exact prod_ne_zero_iff.2 fun i _ e => d i.1 i.2 (by dsimp at e; /-> i : Λ × Fin M;  x✝ : i ∈ univ;  e : 1 - ↑u * a * (↑M * G i.1 i.2) = 0  ⊢ 1 - ↑u * ↑M * a * G i.1 i.2 = 0 -/ linear_combination e)

end Hub
end
end

section -- H.Det

noncomputable section
namespace Hub
open Finset Matrix
open scoped BigOperators ComplexConjugate
set_option autoImplicit false
set_option maxHeartbeats 400000
open scoped ComplexOrder MatrixOrder
variable {n κ Λ : Type} [Fintype n] [DecidableEq n] [Fintype κ] [Fintype Λ] [DecidableEq Λ] {M : ℕ} [NeZero M]

lemma row_norm (A : Matrix n κ ℂ) (i) : ((A * Aᴴ) i i).re = ∑ k, ‖A i k‖ ^ 2 := by
  simp [Matrix.mul_apply, Complex.sq_norm, Complex.normSq_apply]

lemma gram_one (A B : Matrix n κ ℂ) (hA : ∀ i, ∑ k, ‖A i k‖ ^ 2 ≤ 1) (hB : ∀ i, ∑ k, ‖B i k‖ ^ 2 ≤ 1) :
    ‖det (A * Bᴴ)‖ ≤ 1 := by
  generalize hX : A * Bᴴ = X
  --> X : Matrix n n ℂ;  hX : A * Bᴴ = X  ⊢ ‖X.det‖ ≤ 1
  obtain ⟨S, s1, s2⟩ : ∃ S : Matrix n n ℂ, S.PosSemidef ∧ S * S = X * Xᴴ :=
    ⟨_, (CFC.sqrt_nonneg _).posSemidef, CFC.sqrt_mul_sqrt_self _ (posSemidef_self_mul_conjTranspose X).nonneg⟩
  have s3 : ‖det S‖ = ‖det X‖ := by simpa [mul_self_inj] using congrArg (‖det ·‖) s2
  by_cases x0 : det X = 0
  --> x0 : X.det = 0
  · simp [x0]
  --> x0 : ¬X.det = 0
  obtain ⟨U, rfl⟩ : ∃ U, X * U = S := ⟨X⁻¹ * S, by simp [x0]⟩
  have u : U * Uᴴ = 1 := by
    nth_rw 2 [← s1.1] at s2
    --> s2 : X * U * (X * U)ᴴ = X * Xᴴ
    simpa [mul_assoc, x0] using congrArg (X⁻¹ * · * Xᴴ⁻¹) s2
  have t (A : Matrix n κ ℂ) (h : ∀ i, ∑ k, ‖A i k‖ ^ 2 ≤ 1) : (trace (A * Aᴴ)).re ≤ Fintype.card n := by
    simpa [trace, row_norm] using sum_le_sum (s := univ) fun i _ => h i
  have := (posSemidef_self_mul_conjTranspose (A - Uᴴ * B)).trace_nonneg.1
  --> this : Complex.re 0 ≤ ((A - Uᴴ * B) * (A - Uᴴ * B)ᴴ).trace.re
  rw [conjTranspose_sub, Matrix.sub_mul, Matrix.mul_sub, Matrix.mul_sub,
    show A * (Uᴴ * B)ᴴ = X * U by simp [← hX, Matrix.mul_assoc],
    show Uᴴ * B * Aᴴ = (X * U)ᴴ by simp [← hX, Matrix.mul_assoc], s1.1,
    conjTranspose_mul, ← Matrix.mul_assoc, trace_sub, trace_sub, trace_sub, trace_mul_cycle] at this
  --> this : Complex.re 0 ≤ ((A * Aᴴ).trace - (X * U).trace - ((X * U).trace - (Uᴴᴴ * (Uᴴ * B) * Bᴴ).trace)).re
  simp [← Matrix.mul_assoc, u, s1.1.trace_eq_sum_eigenvalues] at this
  --> this : ∑ x, ⋯.eigenvalues x ≤ (A * Aᴴ).trace.re - ∑ x, ⋯.eigenvalues x + (B * Bᴴ).trace.re
  simpa [← s3, s1.1.det_eq_prod_eigenvalues, abs_of_nonneg (s1.eigenvalues_nonneg _)] using
    amgm univ _ (fun i _ => s1.eigenvalues_nonneg i) (m := 1) (by simp; /-> ⊢ ∑ i, ⋯.eigenvalues i ≤ ↑(Fintype.card n) -/ linarith [t A hA, t B hB])

def Gram (X : Matrix n n ℂ) (a : n → ℝ) : Prop := ∃ (κ : Type) (_ : Fintype κ) (A B : Matrix n κ ℂ),
  X = A * Bᴴ ∧ (∀ i, ∑ k, ‖A i k‖ ^ 2 ≤ a i) ∧ ∀ i, ∑ k, ‖B i k‖ ^ 2 ≤ a i

variable {X Y : Matrix n n ℂ} {a b : n → ℝ}
lemma Gram.scale (h : Gram X a) (f : κ → n) (c : κ → ℂ) :
    Gram (of fun i j => c i * conj (c j) * X (f i) (f j)) fun i => ‖c i‖ ^ 2 * a (f i) := by
  obtain ⟨κ, _, A, B, rfl, h1, h2⟩ := h
  --> f : κ✝ → n;  c : κ✝ → ℂ;  A B : Matrix n κ ℂ;  h1 : ∀ (i : n), ∑ k, ‖A i k‖ ^ 2 ≤ a i
  --> h2 : ∀ (i : n), ∑ k, ‖B i k‖ ^ 2 ≤ a i
  --> ⊢ Gram (of fun i j => c i * (starRingEnd ℂ) (c j) * (A * Bᴴ) (f i) (f j)) fun i => ‖c i‖ ^ 2 * a (f i)
  refine ⟨κ, ‹_›, of fun i k => c i * A (f i) k, of fun i k => c i * B (f i) k, ?_, fun i => ?_, fun i => ?_⟩
  --> ⊢ … = (of fun i k => c i * A (f i) k) * (of fun i k => c i * B (f i) k)ᴴ
  · ext; /-> i✝ j✝ : κ✝  ⊢ of (fun i j => …) i✝ j✝ = ((of fun i k => c i * A (f i) k) * (of fun i k => c i * B (f i) k)ᴴ) i✝ j✝ -/ simp [Matrix.mul_apply, Finset.mul_sum, mul_mul_mul_comm]
  --> i : κ✝  ⊢ ∑ k, ‖of (fun i k => c i * A (f i) k) i k‖ ^ 2 ≤ (fun i => ‖c i‖ ^ 2 * a (f i)) i
  all_goals simp only [of_apply, norm_mul, mul_pow, ← Finset.mul_sum]; gcongr; simp [*]

lemma Gram.add (h : Gram X a) (k : Gram Y b) : Gram (X + Y) (a + b) := by
  obtain ⟨κ, _, A, B, rfl, h1, h2⟩ := h
  --> κ : Type;  w✝ : Fintype κ;  A B : Matrix n κ ℂ;  h1 : ∀ (i : n), ∑ k, ‖A i k‖ ^ 2 ≤ a i
  --> h2 : ∀ (i : n), ∑ k, ‖B i k‖ ^ 2 ≤ a i  ⊢ Gram (A * Bᴴ + Y) (a + b)
  obtain ⟨ι, _, C, D, rfl, k1, k2⟩ := k
  --> ι : Type;  w✝ : Fintype ι;  C D : Matrix n ι ℂ;  k1 : ∀ (i : n), ∑ k, ‖C i k‖ ^ 2 ≤ b i
  --> k2 : ∀ (i : n), ∑ k, ‖D i k‖ ^ 2 ≤ b i  ⊢ Gram (A * Bᴴ + C * Dᴴ) (a + b)
  exact ⟨_, inferInstance, fromCols A C, fromCols B D, by ext; /-> i✝ j✝ : n  ⊢ (A * Bᴴ + C * Dᴴ) i✝ j✝ = (A.fromCols C * (B.fromCols D)ᴴ) i✝ j✝ -/ simp [Matrix.mul_apply],
    by simp [add_le_add, *], by simp [add_le_add, *]⟩

lemma Gram.sum (s : Finset κ) {X : κ → Matrix n n ℂ} {a : κ → _} (h : ∀ j, Gram (X j) (a j)) :
    Gram (∑ j ∈ s, X j) (∑ j ∈ s, a j) := by
  induction s using Finset.cons_induction with
  --> ⊢ Gram (∑ j ∈ ∅, X j) (∑ j ∈ ∅, a j)
  | empty => exact ⟨n, ‹_›, 0, 0, by simp⟩
  --> j : κ;  h✝ : j ∉ s;  ih : Gram (∑ j ∈ s, X j) (∑ j ∈ s, a j)
  --> ⊢ Gram (∑ j ∈ cons j s h✝, X j) (∑ j ∈ cons j s h✝, a j)
  | cons j s _ ih => simpa only [Finset.sum_cons] using (h j).add ih

lemma Gram.det_le (h : Gram X a) (a0 : ∀ i, 0 < a i) : ‖det X‖ ≤ ∏ i, a i := by
  obtain ⟨κ, _, A, B, e, h1, h2⟩ := h.scale id fun i => (√(a i))⁻¹
  --> κ : Type;  w✝ : Fintype κ;  A B : Matrix n κ ℂ
  --> e : (of fun i j => (↑√(a i))⁻¹ * (starRingEnd ℂ) (↑√(a j))⁻¹ * X (id i) (id j)) = A * Bᴴ
  --> h1 : ∀ (i : n), ∑ k, ‖A i k‖ ^ 2 ≤ (fun i => ‖(↑√(a i))⁻¹‖ ^ 2 * a (id i)) i
  --> h2 : ∀ (i : n), ∑ k, ‖B i k‖ ^ 2 ≤ (fun i => ‖(↑√(a i))⁻¹‖ ^ 2 * a (id i)) i
  simp [(a0 _).le, (a0 _).ne'] at h1 h2
  --> h1 : ∀ (i : n), ∑ k, ‖A i k‖ ^ 2 ≤ 1;  h2 : ∀ (i : n), ∑ k, ‖B i k‖ ^ 2 ≤ 1
  have := gram_one A B h1 h2
  --> this : ‖(A * Bᴴ).det‖ ≤ 1
  rw [show A * Bᴴ = diagonal (fun i => (√(a i) : ℂ)⁻¹) * X * diagonal fun i => (√(a i) : ℂ)⁻¹ by
    ext; simp [← e]; ring, det_mul_right_comm, diagonal_mul_diagonal] at this
  --> this : ‖((diagonal fun i => (↑√(a i))⁻¹ * (↑√(a i))⁻¹) * X).det‖ ≤ 1
  rw [← inv_mul_le_one₀ (prod_pos fun i _ => a0 i)]
  --> ⊢ (∏ i, a i)⁻¹ * ‖X.det‖ ≤ 1
  simpa [← mul_inv, ← Complex.ofReal_mul, (a0 _).le, abs_of_pos (a0 _)] using this

lemma gram_row {r : ℝ} (r0 : 0 ≤ r) (h : ∀ i, ∑ k, ‖X i k‖ ^ 2 ≤ r ^ 2) : Gram X fun _ => r := by
  obtain rfl | r1 := r0.eq_or_lt
  --> r0 : 0 ≤ 0;  h : ∀ (i : n), ∑ k, ‖X i k‖ ^ 2 ≤ 0 ^ 2  ⊢ Gram X fun x => 0
  · refine ⟨n, ‹_›, 0, 0, ?_, by simp⟩
    --> ⊢ X = 0 * 0ᴴ
    ext i k; /-> i k : n  ⊢ X i k = (0 * 0ᴴ) i k -/ simpa using (single_le_sum (by simp) (mem_univ k)).trans (h i)
  --> r1 : 0 < r
  refine ⟨n, ‹_›, (√r)⁻¹ • X, √r • 1, by simp [(Real.sqrt_pos.2 r1).ne'], fun i => ?_, by simp [one_apply, apply_ite, r0]⟩
  --> i : n  ⊢ ∑ k, ‖((√r)⁻¹ • X) i k‖ ^ 2 ≤ (fun x => r) i
  simpa [mul_pow, ← Finset.mul_sum, r0, inv_mul_le_iff₀ r1, ← sq] using h i

lemma det_one_sub_Jm : det (1 - Jm M) = 2 := by
  rw [← det_submatrix_equiv_self (Equiv.uniqueProd _ Unit)]
  --> ⊢ ((1 - Jm M).submatrix ⇑(Equiv.uniqueProd (Fin M) Unit) ⇑(Equiv.uniqueProd (Fin M) Unit)).det = 2
  convert det_cyclic (Λ := Unit) fun _ : Fin M => 1
  --> ⊢ (1 - Jm M).submatrix ⇑(Equiv.uniqueProd (Fin M) Unit) ⇑(Equiv.uniqueProd (Fin M) Unit) = 1 - of fun i j => 1 i.1 j.1 * Jm M i.2 j.2
  · ext; /-> i✝ j✝ : Unit × Fin M  ⊢ (1 - Jm M).submatrix (⇑(Equiv.uniqueProd (Fin M) Unit)) (⇑(Equiv.uniqueProd (Fin M) Unit)) i✝ j✝ = (1 - …) i✝ j✝ -/ simp [one_apply, Prod.ext_iff]
  --> ⊢ 2 = (1 + (List.ofFn fun x => 1).prod).det
  · simp; /-> ⊢ 2 = 1 + 1 -/ norm_num

def Sm (M : ℕ) : Matrix (Fin M) (Fin M) ℂ := of fun t s => if s < t then 1 / 2 else if t < s then -1 / 2 else 0

lemma Jm_Sm : (1 - Jm M) * Sm M = (-1 / 2 : ℂ) • (1 + Jm M) := by
  ext t s
  --> t s : Fin M  ⊢ ((1 - Jm M) * Sm M) t s = ((-1 / 2) • (1 + Jm M)) t s
  rw [sub_mul, one_mul, Matrix.sub_apply, Matrix.mul_apply, Jm_sum]
  --> ⊢ (Sm M t s - if h : ↑t + 1 = M then -Sm M 0 s else Sm M ⟨↑t + 1, ⋯⟩ s) = ((-1 / 2) • (1 + Jm M)) t s
  simp only [Sm, Jm, Matrix.smul_apply, Matrix.add_apply, of_apply, one_apply, smul_eq_mul]
  --> ⊢ ((if s < t then 1 / 2 else if t < s then -1 / 2 else 0) - if h : ↑t + 1 = M then -if s < 0 then 1 / 2 else if 0 < s then -1 / 2 else 0 else if s < ⟨↑t + 1, ⋯⟩ then 1 / 2 else if ⟨↑t + 1, ⋯⟩ < s then -1 / 2 else 0) = -1 / 2 * ((if t = s then 1 else 0) + if ↑t + 1 = M then if ↑s = 0 then -1 else 0 else if ↑s = ↑t + 1 then 1 else 0)
  have := Fin.val_zero M
  --> this : ↑0 = 0
  grind

lemma kern_Sm {s : Fin M → ℂ} (h : ∀ j, (1 - ew M j.1 1) * s j = -1 / 2 * ((1 + ew M j 1) * (1 / M))) : kern s = Sm M := by
  refine ((isUnit_iff_isUnit_det (1 - Jm M)).2 (by simp [det_one_sub_Jm])).mul_left_cancel ?_
  --> ⊢ (1 - Jm M) * kern s = (1 - Jm M) * Sm M
  rw [Jm_Sm, show 1 + Jm M = (1 + Jm M) * kern fun _ => 1 / M by rw [kern_const]; /-> ⊢ 1 + Jm M = (1 + Jm M) * 1 • 1 -/ simp]
  --> ⊢ (1 - Jm M) * kern s = (-1 / 2) • ((1 + Jm M) * kern fun x => 1 / ↑M)
  simp only [sub_mul, add_mul, one_mul, Jm_kern] at h ⊢
  --> h : ∀ (j : Fin M), s j - ew M (↑j) 1 * s j = -1 / 2 * (1 / ↑M + ew M (↑j) 1 * (1 / ↑M))
  --> ⊢ (kern s - kern fun j => ew M (↑j) 1 * s j) = (-1 / 2) • ((kern fun x => 1 / ↑M) + kern fun j => ew M (↑j) 1 * (1 / ↑M))
  ext; simp only [kern, Matrix.sub_apply, Matrix.smul_apply, Matrix.add_apply, of_apply, ← sum_sub_distrib,
    ← sum_add_distrib, ← sub_mul, ← add_mul, h, smul_eq_mul, Finset.mul_sum]
  --> i✝ j✝ : Fin M
  --> ⊢ ∑ x, -1 / 2 * (1 / ↑M + ew M (↑x) 1 * (1 / ↑M)) * (ew M ↑x ↑i✝ * (starRingEnd ℂ) (ew M ↑x ↑j✝)) = ∑ i, -1 / 2 * ((1 / ↑M + ew M (↑i) 1 * (1 / ↑M)) * (ew M ↑i ↑i✝ * (starRingEnd ℂ) (ew M ↑i ↑j✝)))
  simp only [mul_assoc]

def gam (n : ℕ) : ℝ := if n = 1 then 0.4 else if n = 2 then 1.02 else 0.749
lemma gam_pos (n) : 0 < gam n := by unfold gam; /-> ⊢ 0 < if n = 1 then 0.4 else if n = 2 then 1.02 else 0.749 -/ positivity

lemma Sm_row {η : ℝ} (h : |η| ≤ 0.1) (i) : ∑ k, ‖((1 - Jm M) * (Sm M + (η : ℂ) • 1) * (1 - Jm M)ᴴ : Matrix _ _ ℂ) i k‖ ^ 2 ≤ gam M ^ 2 := by
  have j1 : Jm M * (Jm M)ᴴ = 1 := by
    ext t s; rw [Matrix.mul_apply, Jm_sum]
    --> t s : Fin M  ⊢ (if h : ↑t + 1 = M then -(Jm M)ᴴ 0 s else (Jm M)ᴴ ⟨↑t + 1, ⋯⟩ s) = 1 t s
    simp only [Jm, conjTranspose_apply, of_apply, one_apply, Fin.ext_iff, Fin.val_zero]
    --> ⊢ (if h : ↑t + 1 = M then -star (if ↑s + 1 = M then if True then -1 else 0 else if 0 = ↑s + 1 then 1 else 0) else star (if ↑s + 1 = M then if ↑t + 1 = 0 then -1 else 0 else if ↑t + 1 = ↑s + 1 then 1 else 0)) = if ↑t = ↑s then 1 else 0
    split_ifs <;> first | omega | contradiction | norm_num
  have j2 := mul_eq_one_comm.1 j1
  --> j2 : (Jm M)ᴴ * Jm M = 1
  have j3 : Jm M i i = if M = 1 then -1 else 0 := by simp only [Jm, of_apply]; /-> ⊢ (if ↑i + 1 = M then if ↑i = 0 then -1 else 0 else if ↑i = ↑i + 1 then 1 else 0) = if M = 1 then -1 else 0 -/ split_ifs <;> first | omega | rfl
  have j4 : (Jm M * Jm M) i i = if M = 1 then 1 else if M = 2 then -1 else 0 := by
    rw [Matrix.mul_apply, Jm_sum]; simp only [Jm, of_apply]; have := Fin.val_zero M; /-> this : ↑0 = 0  ⊢ (if h : ↑i + 1 = M then -if ↑0 + 1 = M then if ↑i = 0 then -1 else 0 else if ↑i = ↑0 + 1 then 1 else 0 else if ↑i + 1 + 1 = M then if ↑i = 0 then -1 else 0 else if ↑i = ↑i + 1 + 1 then 1 else 0) = … -/ grind
  rw [← row_norm, mul_add, Jm_Sm]
  --> ⊢ ((((-1 / 2) • (1 + Jm M) + (1 - Jm M) * ↑η • 1) * (1 - Jm M)ᴴ * (((-1 / 2) • (1 + Jm M) + (1 - Jm M) * ↑η • 1) * (1 - Jm M)ᴴ)ᴴ) i i).re ≤ gam M ^ 2
  generalize Jm M = J at *
  --> J : Matrix (Fin M) (Fin M) ℂ;  j1 : J * Jᴴ = 1;  j2 : Jᴴ * J = 1
  --> j3 : J i i = if M = 1 then -1 else 0;  j4 : (J * J) i i = if M = 1 then 1 else if M = 2 then -1 else 0
  --> ⊢ ((((-1 / 2) • (1 + J) + (1 - J) * ↑η • 1) * (1 - J)ᴴ * (((-1 / 2) • (1 + J) + (1 - J) * ↑η • 1) * (1 - J)ᴴ)ᴴ) i i).re ≤ gam M ^ 2
  rw [show _ * (1 - J)ᴴ = (2 * η : ℂ) • 1 - (1 / 2 + η : ℂ) • J + (1 / 2 - η : ℂ) • Jᴴ by
    simp [mul_sub, sub_mul, add_mul, j1]; /-> ⊢ (-1 / 2) • 1 + (-1 / 2) • J + η • (1 - J) - ((-1 / 2) • Jᴴ + (-1 / 2) • 1 + η • (Jᴴ - 1)) = (2 * ↑η) • 1 - (2⁻¹ + ↑η) • J + (2⁻¹ - ↑η) • Jᴴ -/ module,
    show _ * (_ + _ : Matrix _ _ ℂ)ᴴ = (1 / 2 + 6 * η ^ 2 : ℂ) • 1 - (4 * η ^ 2 : ℂ) • (J + Jᴴ) - (1 / 4 - η ^ 2 : ℂ) • (J * J + (J * J)ᴴ) by
    simp [mul_sub, sub_mul, add_mul, mul_add, j1, j2]; /-> ⊢ (2 * ↑η) • ((2 * ↑η) • 1 - (2⁻¹ + ↑η) • J) + (2 * ↑η) • (2⁻¹ - ↑η) • Jᴴ - ((2⁻¹ + ↑η) • ((2 * ↑η) • Jᴴ - (2⁻¹ + ↑η) • 1) + (2⁻¹ + ↑η) • (2⁻¹ - ↑η) • (Jᴴ * Jᴴ)) + ((2⁻¹ - ↑η) • ((2 * ↑η) • J - (2⁻¹ + ↑η) • (J * J)) + (2⁻¹ - ↑η) • (2⁻¹ - ↑η) • 1) = (2⁻¹ + 6 * ↑η ^ 2) • 1 - ((4 * ↑η ^ 2) • J + (4 * ↑η ^ 2) • Jᴴ) - ((4⁻¹ - ↑η ^ 2) • (J * J) + (4⁻¹ - ↑η ^ 2) • (Jᴴ * Jᴴ)) -/ module]
  --> ⊢ (((1 / 2 + 6 * ↑η ^ 2) • 1 - (4 * ↑η ^ 2) • (J + Jᴴ) - (1 / 4 - ↑η ^ 2) • (J * J + (J * J)ᴴ)) i i).re ≤ gam M ^ 2
  have := sq_le_sq' (abs_le.1 h).1 (abs_le.1 h).2
  --> this : η ^ 2 ≤ 0.1 ^ 2
  simp only [Matrix.sub_apply, Matrix.smul_apply, Matrix.add_apply, conjTranspose_apply, j3, j4, gam]
  --> ⊢ ((1 / 2 + 6 * ↑η ^ 2) • 1 i i - (4 * ↑η ^ 2) • ((if M = 1 then -1 else 0) + star (if M = 1 then -1 else 0)) - (1 / 4 - ↑η ^ 2) • ((if M = 1 then 1 else if M = 2 then -1 else 0) + star (if M = 1 then 1 else if M = 2 then -1 else 0))).re ≤ (if M = 1 then 0.4 else if M = 2 then 1.02 else 0.749) ^ 2
  split_ifs <;> simp [sq] <;> linarith

def dbd (va vb : ℕ → ℝ) (n : ℕ) : ℝ := if n = 0 then 1 else (gam n + va n + vb n / n) ^ n / 4

def Vario (R : Fin M → ℝ) (db : ℕ → ℝ) : Prop := (∀ j, 0 ≤ R j) ∧ ∃ va vb, db = dbd va vb ∧
  ∀ n, ∀ t ≤ M, ∑ j : Fin M, ‖ew M j t - 1‖ ^ 2 * R j ≤ va n + vb n * t / M

lemma Vario.site {R : Fin M → ℝ} {db} (h : Vario R db) {m} (t : Fin m → Fin M) (ht : Monotone t) :
    ∏ i, (gam m + ∑ j : Fin M, ‖((1 - Jm m) *ᵥ fun i => ew M j (t i)) i‖ ^ 2 * R j) ≤
      ‖det (1 - Jm m)‖ * db m * ‖det (1 - Jm m)‖ := by
  obtain ⟨r0, va, vb, rfl, h⟩ := h
  --> r0 : ∀ (j : Fin M), 0 ≤ R j;  va vb : ℕ → ℝ
  --> h : ∀ (n t : ℕ), t ≤ M → ∑ j, ‖ew M (↑j) t - 1‖ ^ 2 * R j ≤ va n + vb n * ↑t / ↑M
  --> ⊢ … ≤ ‖(1 - Jm m).det‖ * dbd va vb m * ‖(1 - Jm m).det‖
  obtain _ | m := m
  --> t : Fin 0 → Fin M
  --> ⊢ ∏ i, (gam 0 + ∑ j, ‖((1 - Jm 0) *ᵥ fun i => ew M ↑j ↑(t i)) i‖ ^ 2 * R j) ≤ ‖(1 - Jm 0).det‖ * dbd va vb 0 * ‖(1 - Jm 0).det‖
  · simp [dbd]
  --> t : Fin (m + 1) → Fin M
  --> ⊢ ∏ i, (gam (m + 1) + ∑ j, ‖((1 - Jm (m + 1)) *ᵥ fun i => ew M ↑j ↑(t i)) i‖ ^ 2 * R j) ≤ ‖(1 - Jm (m + 1)).det‖ * dbd va vb (m + 1) * ‖(1 - Jm (m + 1)).det‖
  refine (amgm _ _ (fun i _ => add_nonneg (gam_pos _).le (sum_nonneg fun j _ => mul_nonneg (sq_nonneg _) (r0 j)))
    (m := gam (m + 1) + va (m + 1) + vb (m + 1) / (m + 1)) ?_).trans_eq (by simp [dbd, det_one_sub_Jm]; /-> ⊢ (gam (m + 1) + va (m + 1) + vb (m + 1) / (↑m + 1)) ^ (m + 1) = 2 * ((gam (m + 1) + va (m + 1) + vb (m + 1) / (↑m + 1)) ^ (m + 1) / 4) * 2 -/ ring)
  --> ⊢ ∑ i, (gam (m + 1) + ∑ i_1, ‖((1 - Jm (m + 1)) *ᵥ fun i => ew M ↑i_1 ↑(t i)) i‖ ^ 2 * R i_1) ≤ ↑(#univ) * (gam (m + 1) + va (m + 1) + vb (m + 1) / (↑m + 1))
  have k {a b} (h1 : a ≤ b) (h2 : b - a ≤ M) :
      ∑ j : Fin M, ‖ew M j a - ew M j b‖ ^ 2 * R j ≤ va (m + 1) + vb (m + 1) / M * (b - a) := by
    obtain ⟨d, rfl⟩ := Nat.exists_eq_add_of_le h1
    --> d : ℕ;  h1 : a ≤ a + d;  h2 : a + d - a ≤ M
    --> ⊢ ∑ j, ‖ew M (↑j) a - ew M (↑j) (a + d)‖ ^ 2 * R j ≤ va (m + 1) + vb (m + 1) / ↑M * (↑(a + d) - ↑a)
    simpa [ew_add, ← mul_one_sub, norm_sub_rev (1:ℂ), div_mul_eq_mul_div] using h (m + 1) _ h2
  simp only [sub_mulVec, one_mulVec, Pi.sub_apply, sum_add_distrib]
  --> ⊢ ∑ x, gam (m + 1) + ∑ x, ∑ x_1, ‖ew M ↑x_1 ↑(t x) - (Jm (m + 1) *ᵥ fun i => ew M ↑x_1 ↑(t i)) x‖ ^ 2 * R x_1 ≤ …
  simp only [mulVec, dotProduct, Jm_sum, sum_const]
  --> ⊢ #univ • gam (m + 1) + ∑ x, ∑ x_1, ‖ew M ↑x_1 ↑(t x) - if h : ↑x + 1 = m + 1 then -ew M ↑x_1 ↑(t 0) else ew M ↑x_1 ↑(t ⟨↑x + 1, ⋯⟩)‖ ^ 2 * R x_1 ≤ …
  simp [Fin.sum_univ_castSucc (n := m), (Fin.is_lt _).ne]
  --> ⊢ (↑m + 1) * gam (m + 1) + (∑ x, ∑ x_1, ‖ew M ↑x_1 ↑(t x.castSucc) - ew M ↑x_1 ↑(t ⟨↑x + 1, ⋯⟩)‖ ^ 2 * R x_1 + ∑ x, ‖ew M ↑x ↑(t (Fin.last m)) + ew M ↑x ↑(t 0)‖ ^ 2 * R x) ≤ (↑m + 1) * …
  have k1 := k (a := t (.last m)) (b := t 0 + M) (by omega) (by have := ht (Fin.zero_le (.last m)); /-> this : t 0 ≤ t (Fin.last m)  ⊢ ↑(t 0) + M - ↑(t (Fin.last m)) ≤ M -/ omega)
  --> k1 : ∑ j, ‖ew M ↑j ↑(t (Fin.last m)) - ew M (↑j) (↑(t 0) + M)‖ ^ 2 * R j ≤ va (m + 1) + vb (m + 1) / ↑M * (↑(↑(t 0) + M) - ↑↑(t (Fin.last m)))
  have k2 := sum_le_sum (s := univ) fun (i : Fin m) _ => k (a := t i.castSucc) (b := t i.succ) (ht i.castSucc_le_succ) (by omega)
  --> k2 : ∑ i, ∑ j, ‖ew M ↑j ↑(t i.castSucc) - ew M ↑j ↑(t i.succ)‖ ^ 2 * R j ≤ ∑ i, (va (m + 1) + vb (m + 1) / ↑M * (↑↑(t i.succ) - ↑↑(t i.castSucc)))
  have k3 := (Fin.sum_univ_succ fun i => (t i : ℝ)).symm.trans (Fin.sum_univ_castSucc _)
  --> k3 : ↑↑(t 0) + ∑ i, ↑↑(t i.succ) = ∑ i, ↑↑(t i.castSucc) + ↑↑(t (Fin.last m))
  simp [ew_add, sum_add_distrib, ← Finset.mul_sum] at k1 k2
  --> k1 : ∑ x, ‖ew M ↑x ↑(t (Fin.last m)) + ew M ↑x ↑(t 0)‖ ^ 2 * R x ≤ va (m + 1) + vb (m + 1) / ↑M * (↑↑(t 0) + ↑M - ↑↑(t (Fin.last m)))
  --> k2 : … ≤ ↑m * va (m + 1) + vb (m + 1) / ↑M * (∑ x, ↑↑(t x.succ) - ∑ x, ↑↑(t x.castSucc))
  have k4 := div_mul_cancel₀ (vb (m + 1)) (NeZero.ne (M : ℝ))
  --> k4 : vb (m + 1) / ↑M * ↑M = vb (m + 1)
  have k5 := div_mul_cancel₀ (vb (m + 1)) (Nat.cast_add_one_ne_zero m)
  --> k5 : vb (m + 1) / (↑m + 1) * (↑m + 1) = vb (m + 1)
  simp only [Fin.succ] at k2 k3
  --> k2 : ∑ x, ∑ x_1, ‖ew M ↑x_1 ↑(t x.castSucc) - ew M ↑x_1 ↑(t ⟨↑x + 1, ⋯⟩)‖ ^ 2 * R x_1 ≤ ↑m * va (m + 1) + vb (m + 1) / ↑M * (∑ x, ↑↑(t ⟨↑x + 1, ⋯⟩) - ∑ x, ↑↑(t x.castSucc))
  --> k3 : ↑↑(t 0) + ∑ x, ↑↑(t ⟨↑x + 1, ⋯⟩) = ∑ i, ↑↑(t i.castSucc) + ↑↑(t (Fin.last m))
  linear_combination k1 + k2 + vb (m + 1) / M * k3 + k4 - k5

theorem Vario.bound {R : Fin M → ℝ} {db} (h : Vario R db) (η : Λ → ℝ) (hη : ∀ x, |η x| ≤ 0.1)
    (X : Fin M → Matrix Λ Λ ℂ) (hX : ∀ j x, ∑ y, ‖X j x y‖ ^ 2 ≤ R j ^ 2) (G : Matrix (Λ × Fin M) (Λ × Fin M) ℂ)
    (hG : ∀ x y t s, G (x, t) (y, s) = (if x = y then Sm M t s + (if t = s then η x else 0 : ℂ) else 0) + kern (X · x y) t s) (A) :
    ‖pmin G A‖ ≤ ∏ x, db #(slices A x) := by
  let t (x) := (slices A x).orderEmbOfFin rfl
  rw [← det_inj G (f := fun i : Σ x, Fin #(slices A x) => (i.1, t i.1 i.2)) (by
    --> ⊢ Function.Injective fun i => (i.fst, (t i.fst) i.snd)
    rintro ⟨x, i⟩ ⟨y, j⟩ e; obtain rfl : x = y := congrArg Prod.fst e; simpa using e) fun ⟨x, s⟩ => by
      --> x✝ : Λ × Fin M;  x : Λ;  s : Fin M  ⊢ (x, s) ∈ A ↔ ∃ a, (a.fst, (t a.fst) a.snd) = (x, s)
      simpa [-range_orderEmbOfFin] using Set.ext_iff.1 ((slices A x).range_orderEmbOfFin rfl).symm s]
  --> ⊢ ‖(G.submatrix (fun i => (i.fst, (t i.fst) i.snd)) fun i => (i.fst, (t i.fst) i.snd)).det‖ ≤ ∏ x, db #(slices A x)
  generalize hY : G.submatrix _ _ = Y
  --> Y : Matrix ((x : Λ) × Fin #(slices A x)) ((x : Λ) × Fin #(slices A x)) ℂ
  --> hY : (G.submatrix (fun i => (i.fst, (t i.fst) i.snd)) fun i => (i.fst, (t i.fst) i.snd)) = Y
  --> ⊢ ‖Y.det‖ ≤ ∏ x, db #(slices A x)
  let D := blockDiagonal' fun x => 1 - Jm #(slices A x)
  have d : det D = ∏ x, det (1 - Jm #(slices A x)) := by
    rw [det_fiber D Sigma.fst (fun i j h => blockDiagonal'_apply_ne _ _ _ h) Sigma.mk (fun _ => sigma_mk_injective) (by aesop)]
    --> ⊢ ∏ x, (D.submatrix (Sigma.mk x) (Sigma.mk x)).det = ∏ x, (1 - Jm #(slices A x)).det
    congr! with x; ext; /-> x : Λ;  a✝ : x ∈ univ;  i✝ j✝ : Fin #(slices A x)  ⊢ D.submatrix (Sigma.mk x) (Sigma.mk x) i✝ j✝ = (1 - Jm #(slices A x)) i✝ j✝ -/ simp [D]
  have g1 := (gram_row zero_le_one (X := blockDiagonal' fun x => (gam #(slices A x))⁻¹ •
    ((1 - Jm #(slices A x)) * (Sm _ + (η x : ℂ) • 1) * (1 - Jm _)ᴴ)) fun ⟨x, i⟩ => by
      --> x✝ : (i : Λ) × Fin #(slices A i);  x : Λ;  i : Fin #(slices A x)
      --> ⊢ ∑ k, ‖blockDiagonal' (fun x => (gam #(slices A x))⁻¹ • ((1 - Jm #(slices A x)) * (Sm #(slices A x) + ↑(η x) • 1) * (1 - Jm #(slices A x))ᴴ)) ⟨x, i⟩ k‖ ^ 2 ≤ 1 ^ 2
      have := i.neZero
      --> this : NeZero #(slices A x)
      rw [Fintype.sum_sigma, Fintype.sum_eq_single x fun y e => by simp [blockDiagonal'_apply_ne _ _ _ e.symm]]
      --> ⊢ ∑ y, ‖blockDiagonal' … ⟨x, i⟩ ⟨x, y⟩‖ ^ 2 ≤ 1 ^ 2
      simp only [blockDiagonal'_apply_eq, Matrix.smul_apply, norm_smul, mul_pow, ← Finset.mul_sum]
      --> ⊢ ‖(gam #(slices A x))⁻¹‖ ^ 2 * ∑ i_1, ‖… i i_1‖ ^ 2 ≤ 1 ^ 2
      grw [Sm_row (hη x)]; simp [(gam_pos _).ne']).scale id fun i => √(gam #(slices A i.1))
  --> g1 : Gram (of fun i j => ↑√(gam #(slices A i.fst)) * (starRingEnd ℂ) ↑√(gam #(slices A j.fst)) * blockDiagonal' (fun x => (gam #(slices A x))⁻¹ • ((1 - Jm #(slices A x)) * (Sm #(slices A x) + ↑(η x) • 1) * (1 - Jm #(slices A x))ᴴ)) (id i) (id j)) fun i => ‖↑√(gam #(slices A i.fst))‖ ^ 2 * 1
  have g2 := g1.add (Gram.sum univ fun j => (gram_row (h.1 j) (hX j)).scale Sigma.fst
    fun i => ((1 - Jm _) *ᵥ fun k => ew M j (t i.1 k)) i.2)
  have d0 : 0 < ‖det D‖ := by
    rw [d, norm_prod]; refine prod_pos fun x _ => ?_
    --> x : Λ;  x✝ : x ∈ univ  ⊢ 0 < ‖(1 - Jm #(slices A x)).det‖
    cases #(slices A x) <;> simp [det_one_sub_Jm]
  rw [← mul_le_mul_iff_right₀ d0, ← mul_le_mul_iff_left₀ d0]
  --> ⊢ ‖D.det‖ * ‖Y.det‖ * ‖D.det‖ ≤ (‖D.det‖ * ∏ x, db #(slices A x)) * ‖D.det‖
  refine le_trans (Eq.le ?_) ((g2.det_le fun i => ?_).trans ?_)
  · trans ‖det (D * Y * Dᴴ)‖
    --> ⊢ ‖D.det‖ * ‖Y.det‖ * ‖D.det‖ = ‖(D * Y * Dᴴ).det‖
    · simp
    rw [show Y = blockDiagonal' (fun x => Sm _ + (η x : ℂ) • 1) + ∑ j, of fun i k =>
      X j i.1 k.1 * (ew M j (t i.1 i.2) * conj (ew M j (t k.1 k.2))) by
        ext ⟨x, i⟩ ⟨y, k⟩; /-> x : Λ;  i : Fin #(slices A x);  y : Λ;  k : Fin #(slices A y)  ⊢ Y ⟨x, i⟩ ⟨y, k⟩ = (… + …) ⟨x, i⟩ ⟨y, k⟩ -/ obtain rfl | e := eq_or_ne x y <;> simp [← hY, kern, Matrix.sum_apply, Sm, one_apply, blockDiagonal'_apply, hG, *, -hY],
      mul_add, add_mul, Finset.mul_sum, Finset.sum_mul]
    congr 3
    --> ⊢ (D * blockDiagonal' fun x => Sm #(slices A x) + ↑(η x) • 1) * Dᴴ = of fun i j => ↑√(gam #(slices A i.fst)) * (starRingEnd ℂ) ↑√(gam #(slices A j.fst)) * blockDiagonal' (fun x => (gam #(slices A x))⁻¹ • ((1 - Jm #(slices A x)) * (Sm #(slices A x) + ↑(η x) • 1) * (1 - Jm #(slices A x))ᴴ)) (id i) (id j)
    · simp only [D, blockDiagonal'_conjTranspose, ← blockDiagonal'_mul]
      --> ⊢ (blockDiagonal' fun k => (1 - Jm #(slices A k)) * (Sm #(slices A k) + ↑(η k) • 1) * (1 - Jm #(slices A k))ᴴ) = …
      ext ⟨x, i⟩ ⟨y, k⟩; obtain rfl | e := eq_or_ne x y
      --> x : Λ;  i k : Fin #(slices A x)
      --> ⊢ blockDiagonal' (fun k => …) ⟨x, i⟩ ⟨x, k⟩ = of (fun i j => …) ⟨x, i⟩ ⟨x, k⟩
      · simp [← Complex.ofReal_mul, (gam_pos _).le, (gam_pos _).ne']
      --> x : Λ;  i : Fin #(slices A x);  y : Λ;  k : Fin #(slices A y);  e : x ≠ y
      --> ⊢ blockDiagonal' (fun k => …) ⟨x, i⟩ ⟨y, k⟩ = of (fun i j => …) ⟨x, i⟩ ⟨y, k⟩
      · simp [blockDiagonal'_apply, e]
    --> ⊢ ∑ i, (D * of fun i_1 k => X i i_1.fst k.fst * (ew M ↑i ↑((t i_1.fst) i_1.snd) * (starRingEnd ℂ) (ew M ↑i ↑((t k.fst) k.snd)))) * Dᴴ = ∑ j, of fun i j_1 => ((1 - Jm #(slices A i.fst)) *ᵥ fun k => ew M ↑j ↑((t i.fst) k)) i.snd * (starRingEnd ℂ) (((1 - Jm #(slices A j_1.fst)) *ᵥ fun k => ew M ↑j ↑((t j_1.fst) k)) j_1.snd) * X j i.fst j_1.fst
    refine sum_congr rfl fun j _ => ?_
    --> j : Fin M;  x✝ : j ∈ univ
    --> ⊢ (D * of fun i k => X j i.fst k.fst * (ew M ↑j ↑((t i.fst) i.snd) * (starRingEnd ℂ) (ew M ↑j ↑((t k.fst) k.snd)))) * Dᴴ = …
    ext ⟨x, i⟩ ⟨y, k⟩
    --> x : Λ;  i : Fin #(slices A x);  y : Λ;  k : Fin #(slices A y)
    --> ⊢ (… * Dᴴ) ⟨x, i⟩ ⟨y, k⟩ = of (fun i j_1 => …) ⟨x, i⟩ ⟨y, k⟩
    simp only [Matrix.mul_apply, Fintype.sum_sigma, of_apply, mulVec, dotProduct, D, conjTranspose_apply]
    --> ⊢ ∑ x_1, ∑ x_2, (∑ x_3, ∑ x_4, blockDiagonal' (fun x => 1 - Jm #(slices A x)) ⟨x, i⟩ ⟨x_3, x_4⟩ * (X j x_3 x_1 * (ew M ↑j ↑((t x_3) x_4) * (starRingEnd ℂ) (ew M ↑j ↑((t x_1) x_2))))) * star (blockDiagonal' (fun x => 1 - Jm #(slices A x)) ⟨y, k⟩ ⟨x_1, x_2⟩) = (∑ x_1, (1 - Jm #(slices A x)) i x_1 * ew M ↑j ↑((t x) x_1)) * (starRingEnd ℂ) (∑ x, (1 - Jm #(slices A y)) k x * ew M ↑j ↑((t y) x)) * X j x y
    rw [Fintype.sum_eq_single y fun _ e => by simp [blockDiagonal'_apply, e.symm], map_sum, Finset.mul_sum, Finset.sum_mul]
    --> ⊢ ∑ x_1, (∑ x_2, ∑ x_3, blockDiagonal' (fun x => 1 - Jm #(slices A x)) ⟨x, i⟩ ⟨x_2, x_3⟩ * (X j x_2 y * (ew M ↑j ↑((t x_2) x_3) * (starRingEnd ℂ) (ew M ↑j ↑((t y) x_1))))) * star (blockDiagonal' (fun x => 1 - Jm #(slices A x)) ⟨y, k⟩ ⟨y, x_1⟩) = ∑ i_1, … * (starRingEnd ℂ) ((1 - Jm #(slices A y)) k i_1 * ew M ↑j ↑((t y) i_1)) * X j x y
    refine sum_congr rfl fun l _ => ?_
    --> l : Fin #(slices A y);  x✝ : l ∈ univ
    --> ⊢ (∑ x_1, ∑ x_2, blockDiagonal' (fun x => 1 - Jm #(slices A x)) ⟨x, i⟩ ⟨x_1, x_2⟩ * (X j x_1 y * (ew M ↑j ↑((t x_1) x_2) * (starRingEnd ℂ) (ew M ↑j ↑((t y) l))))) * star (blockDiagonal' (fun x => 1 - Jm #(slices A x)) ⟨y, k⟩ ⟨y, l⟩) = … * (starRingEnd ℂ) ((1 - Jm #(slices A y)) k l * ew M ↑j ↑((t y) l)) * X j x y
    rw [Fintype.sum_eq_single x fun _ e => by simp [blockDiagonal'_apply, e.symm]]
    --> ⊢ (∑ x_1, blockDiagonal' (fun x => 1 - Jm #(slices A x)) ⟨x, i⟩ ⟨x, x_1⟩ * (X j x y * (ew M ↑j ↑((t x) x_1) * …))) * … = …
    simp only [Finset.sum_mul]; congr! 1; simp; /-> a✝ : x✝ ∈ univ  ⊢ (1 i x✝ - Jm (#(slices A x)) i x✝) * (X j x y * (ew M ↑j ↑((t x) x✝) * …)) * ((starRingEnd ℂ) (1 k l) - (starRingEnd ℂ) (Jm (#(slices A y)) k l)) = (1 i x✝ - Jm (#(slices A x)) i x✝) * ew M ↑j ↑((t x) x✝) * (((starRingEnd ℂ) (1 k l) - (starRingEnd ℂ) (Jm (#(slices A y)) k l)) * (starRingEnd ℂ) (ew M ↑j ↑((t y) l))) * X j x y -/ ring
  --> i : (i : Λ) × Fin #(slices A i)
  --> ⊢ 0 < ((fun i => ‖↑√(gam #(slices A i.fst))‖ ^ 2 * 1) + ∑ j, fun i => ‖((1 - Jm #(slices A i.fst)) *ᵥ fun k => ew M ↑j ↑((t i.fst) k)) i.snd‖ ^ 2 * R j) i
  · simp [(gam_pos _).le]
    --> ⊢ 0 < gam #(slices A i.fst) + ∑ c, ‖((1 - Jm #(slices A i.fst)) *ᵥ fun k => ew M ↑c ↑((t i.fst) k)) i.snd‖ ^ 2 * R c
    exact add_pos_of_pos_of_nonneg (gam_pos _) (sum_nonneg fun j _ => mul_nonneg (sq_nonneg _) (h.1 j))
  --> ⊢ ∏ i, ((fun i => ‖↑√(gam #(slices A i.fst))‖ ^ 2 * 1) + ∑ j, fun i => ‖((1 - Jm #(slices A i.fst)) *ᵥ fun k => ew M ↑j ↑((t i.fst) k)) i.snd‖ ^ 2 * R j) i ≤ …
  · simp [(gam_pos _).le, d, ← prod_mul_distrib, Fintype.prod_sigma]
    --> ⊢ ∏ x, ∏ x_1, (gam #(slices A x) + ∑ x_2, ‖((1 - Jm #(slices A x)) *ᵥ fun k => ew M ↑x_2 ↑((t x) k)) x_1‖ ^ 2 * R x_2) ≤ ∏ x, ‖(1 - Jm #(slices A x)).det‖ * db #(slices A x) * ‖(1 - Jm #(slices A x)).det‖
    exact prod_le_prod (fun x _ => prod_nonneg fun i _ => add_nonneg (gam_pos _).le
      (sum_nonneg fun j _ => mul_nonneg (sq_nonneg _) (h.1 j))) fun x _ => h.site _ (t x).monotone

end Hub
end
end

section -- H.Sym


noncomputable section
namespace Hub
open Finset Matrix
open scoped BigOperators ComplexConjugate
set_option autoImplicit false
set_option maxHeartbeats 400000
open Numerics
lemma M_ge : 8192 ≤ M := by have := mex.two_pow_pos; rw [M, M0]; /-> this : 0 < 2 ^ mex  ⊢ 8192 ≤ 16384 * 2 ^ mex -/ omega
instance neM : NeZero M := ⟨by linarith [M_ge]⟩
lemma M_pos : (0:ℝ) < M := mod_cast NeZero.pos M
abbrev FM := Fin M
lemma cx_cm (a b c d) : cx (cm a b c d) = ⟨a, b⟩ * ⟨c, d⟩ := rfl
lemma cx_sum (s : Finset ℕ) (f : ℕ → ℕ → ℝ) : cx (fun p => ∑ i ∈ s, f i p) = ∑ i ∈ s, cx (f i) := by simp [Complex.ext_iff]
lemma sq_norm (a b) : √(Numerics.sq a b) = ‖(⟨a, b⟩ : ℂ)‖ := rfl
lemma sgn_eq (n) : sgn n = (-1) ^ n := by simp [sgn, neg_one_pow_eq_ite, Nat.even_iff]
lemma exp_pow (t : ℝ) (n : ℕ) : Complex.exp (t * Complex.I) ^ n = ⟨Real.cos (n * t), Real.sin (n * t)⟩ := by
  simp [← Complex.exp_nat_mul, Complex.ext_iff, Complex.exp_re, Complex.exp_im]
lemma cx_ze (n) : cx (ze n) = zt M ^ n := (exp_pow _ _).symm
lemma cx_rot (a b n) : cx (rot a b n) = ⟨a, b⟩ * zt M ^ n := by
  rw [pow_eq_pow_mod (n := 2 * M) n (by simp [pow_mul']), ← cx_ze]; unfold rot; split_ifs with h; simp [h, cx_ze]; rfl; /-> h : ¬n = 0  ⊢ (cx fun p => have k := n % (2 * M); cm a b (ze k 0) (ze k 1) p) = { re := a, im := b } * cx (ze (n % (2 * M))) -/ rfl

def FF (f : ℕ → ℂ) (m n : ℕ) (F : ℕ → ℕ → ℕ → ℝ) := m * n = M ∧ ∀ i t, cx (F i t) = ∑ j ∈ range n, f (i + j * m) * zt M ^ (2 * (j * m) * t)
lemma FF.step {f F} (m n) (h : FF f (4 * m) (M0 * n) F) : FF f m (M0 * (n * 4)) fun i t p =>
    ∑ r ∈ range 4, rot (F (i + r * m) (t % (M0 * n)) 0) (F (i + r * m) (t % (M0 * n)) 1) (2 * (r * m) * t) p := by
  refine ⟨by rw [← h.1]; ring, fun i t => ?_⟩
  --> i t : ℕ
  --> ⊢ cx ((fun i t p => …) i t) = ∑ j ∈ range (M0 * (n * 4)), f (i + j * m) * zt M ^ (2 * (j * m) * t)
  rw [cx_sum, ← mul_assoc, sum_range, sum_range, ← finProdFinEquiv.sum_comp, Fintype.sum_prod_type_right]
  --> ⊢ ∑ i_1, cx (rot (F (i + ↑i_1 * m) (t % (M0 * n)) 0) (F (i + ↑i_1 * m) (t % (M0 * n)) 1) (2 * (↑i_1 * m) * t)) = ∑ y, ∑ x, f (i + ↑(finProdFinEquiv (x, y)) * m) * zt M ^ (2 * (↑(finProdFinEquiv (x, y)) * m) * t)
  refine sum_congr rfl fun r _ => (cx_rot ..).trans ((congrArg (· * _) (h.2 ..)).trans ?_)
  --> r : Fin 4;  x✝ : r ∈ univ
  --> ⊢ (∑ j ∈ range (M0 * n), f (i + ↑r * m + j * (4 * m)) * zt M ^ (2 * (j * (4 * m)) * (t % (M0 * n)))) * zt M ^ (2 * (↑r * m) * t) = ∑ x, f (i + ↑(finProdFinEquiv (x, r)) * m) * zt M ^ (2 * (↑(finProdFinEquiv (x, r)) * m) * t)
  rw [sum_range, Finset.sum_mul]
  --> ⊢ ∑ i_1, f (i + ↑r * m + ↑i_1 * (4 * m)) * zt M ^ (2 * (↑i_1 * (4 * m)) * (t % (M0 * n))) * zt M ^ (2 * (↑r * m) * t) = …
  refine sum_congr rfl fun j _ => ?_
  --> j : Fin (M0 * n);  x✝ : j ∈ univ
  --> ⊢ f (i + ↑r * m + ↑j * (4 * m)) * zt M ^ (2 * (↑j * (4 * m)) * (t % (M0 * n))) * zt M ^ (2 * (↑r * m) * t) = f (i + ↑(finProdFinEquiv (j, r)) * m) * zt M ^ (2 * (↑(finProdFinEquiv (j, r)) * m) * t)
  rw [pow_mul, ← pow_eq_pow_mod _ (by rw [← pow_mul, show 2 * _ * _ = M * 2 * j by rw [← h.1]; ring]; /-> ⊢ zt M ^ (M * 2 * ↑j) = 1 -/ simp [pow_mul])]
  --> ⊢ f (i + ↑r * m + ↑j * (4 * m)) * (zt M ^ (2 * (↑j * (4 * m)))) ^ t * zt M ^ (2 * (↑r * m) * t) = …
  simp; /-> ⊢ … = f (i + (↑r + 4 * ↑j) * m) * zt M ^ (2 * ((↑r + 4 * ↑j) * m) * t) -/ ring_nf
lemma fft1 (a t) : cx (ff0 a t) = ∑ j : FM, cx (fsym a j) * ew M j t := by
  have : FF (fun j => cx (fsym a j)) 16384 (M0 * 1) (ff7 a) := ⟨by rw [M]; ring, fun i t => (cx_sum ..).trans (sum_congr (by simp) fun _ _ => cx_rot ..)⟩
  have : FF (fun j => cx (fsym a j)) 4 (M0 * 4096) (ff1 a) := (((((this.step 4096 1).step 1024 4).step 256 16).step 64 64).step 16 256).step 4 1024
  convert congrArg (· * zt M ^ t) ((this.step 1 4096).2 0 t) using 1
  --> ⊢ cx (ff0 a t) = cx ((fun i t p => ∑ r ∈ range 4, rot (ff1 a (i + r * 1) (t % (M0 * 4096)) 0) (ff1 a (i + r * 1) (t % (M0 * 4096)) 1) (2 * (r * 1) * t) p) 0 t) * zt M ^ t
  · unfold ff0; simp only [cx_sum, cx_rot, Finset.sum_mul]; congr! 1; /-> a✝ : x✝ ∈ range 4  ⊢ { re := ff1 a x✝ (t % (M0 * 4096)) 0, im := ff1 a x✝ (t % (M0 * 4096)) 1 } * zt M ^ ((2 * x✝ + 1) * t) = { re := ff1 a (0 + x✝ * 1) (t % (M0 * 4096)) 0, im := ff1 a (0 + x✝ * 1) (t % (M0 * 4096)) 1 } * zt M ^ (2 * (x✝ * 1) * t) * zt M ^ t -/ ring_nf
  --> ⊢ ∑ j, cx (fsym a ↑j) * ew M (↑j) t = (∑ j ∈ range (M0 * (4096 * 4)), (fun j => cx (fsym a j)) (0 + j * 1) * zt M ^ (2 * (j * 1) * t)) * zt M ^ t
  · rw [show M0 * (4096 * 4) = M by rw [M]; ring, sum_range, Finset.sum_mul]; /-> ⊢ ∑ j, cx (fsym a ↑j) * ew M (↑j) t = ∑ i, (fun j => cx (fsym a j)) (0 + ↑i * 1) * zt M ^ (2 * (↑i * 1) * t) * zt M ^ t -/ exact sum_congr rfl fun _ _ => by rw [ew]; /-> x✝¹ : FM;  x✝ : x✝¹ ∈ univ  ⊢ cx (fsym a ↑x✝¹) * zt M ^ ((2 * ↑x✝¹ + 1) * t) = (fun j => cx (fsym a j)) (0 + ↑x✝¹ * 1) * zt M ^ (2 * (↑x✝¹ * 1) * t) * zt M ^ t -/ ring_nf
lemma kn_eq (a) (t s : FM) : cx (kn a t s) = kern (fun j => cx (fsym a j)) t s := by
  rw [kern_eq, ← fft1, ← fft1]; unfold kn; /-> ⊢ (cx fun p => if ↑s ≤ ↑t then ff0 a (↑t - ↑s) p else -ff0 a (↑t + M - ↑s) p) = if ↑s ≤ ↑t then cx (ff0 a (↑t - ↑s)) else -cx (ff0 a (↑t + M - ↑s)) -/ split_ifs <;> rfl
lemma qK_eq (a) (t s : FM) : cx (qK a t s) = kern (fun j => qdat a j) t s :=
  (kn_eq ..).trans (by congr! 2; /-> x✝ : Fin M  ⊢ cx (fsym (40 + NR + a) ↑x✝) = ↑(qdat a ↑x✝) -/ simp [Complex.ext_iff, fsym, add_assoc, Nat.add_sub_add_left])
lemma gk_eq (t s : FM) : gk (t + M - s) = kn 0 t s 0 := by
  rw [gk, kn, kn]; /-> ⊢ (if M ≤ ↑t + M - ↑s then ff0 0 (↑t + M - ↑s - M) 0 else -ff0 0 (↑t + M - ↑s + M - M) 0) = if ↑s ≤ ↑t then ff0 0 (↑t - ↑s) 0 else -ff0 0 (↑t + M - ↑s) 0 -/ exact ite_congr (by simp; omega) (fun _ => by congr 1; omega) (by simp)

lemma kern_real {f : Fin M → ℂ} (h : ∀ j, f j.rev = conj (f j)) (t s) : ((kern f t s).re : ℂ) = kern f t s := by
  rw [← Complex.conj_eq_iff_re, kern, of_apply, map_sum]
  --> ⊢ ∑ x, (starRingEnd ℂ) (f x * (ew M ↑x ↑t * (starRingEnd ℂ) (ew M ↑x ↑s))) = ∑ j, f j * (ew M ↑j ↑t * (starRingEnd ℂ) (ew M ↑j ↑s))
  exact Fintype.sum_equiv Fin.revPerm _ _ fun j => by simp [h, ew_rev, -Fin.val_rev]

def chb (e : ℝ) : ℕ → ℝ
  | 0 => 1
  | a + 1 => e / 3 * chb e a - ec a * chb e (a - 1)
lemma chb_cos (t) : ∀ a, chb (6 * Real.cos t) a = (if a = 0 then 1 else 2) * Real.cos (a * t)
  | 0 => by simp [chb]
  | 1 => by simp [chb, ec]; /-> ⊢ 6 * Real.cos t / 3 = 2 * Real.cos t -/ ring
  | a + 2 => by
    --> ⊢ chb (6 * Real.cos t) (a + 2) = (if a + 2 = 0 then 1 else 2) * Real.cos (↑(a + 2) * t)
    rw [chb, Nat.add_sub_cancel, chb_cos t a, chb_cos t (a + 1)]
    --> ⊢ 6 * Real.cos t / 3 * ((if a + 1 = 0 then 1 else 2) * Real.cos (↑(a + 1) * t)) - ec (a + 1) * ((if a = 0 then 1 else 2) * Real.cos (↑a * t)) = …
    have := Real.two_mul_cos_mul_cos ((a + 1) * t) t
    --> this : 2 * Real.cos ((↑a + 1) * t) * Real.cos t = Real.cos ((↑a + 1) * t - t) + Real.cos ((↑a + 1) * t + t)
    simp [ec]; ring_nf at this ⊢; /-> this : Real.cos (↑a * t + t) * Real.cos t * 2 = Real.cos (↑a * t) + Real.cos (↑a * t + t * 2)  ⊢ (Real.cos (↑a * t + t) * Real.cos t * 4 - if a = 0 then if a = 0 then Real.cos (↑a * t) * 2 else Real.cos (↑a * t) else if a = 0 then Real.cos (↑a * t) * 4 else Real.cos (↑a * t) * 2) = Real.cos (↑a * t + t * 2) * 2 -/ split_ifs <;> linarith
lemma ex_cos {e : ℝ} (he : |e| ≤ 6) : ∃ t ∈ Set.Icc 0 Real.pi, 6 * Real.cos t = e :=
  (Real.surjOn_cos (a := e / 6) (by grind)).imp (by grind)

def zz (j : ℕ) : ℂ := ⟨-mu, Om j⟩
def Gt (j : ℕ) (e : ℝ) : ℂ := cx (al j) + (1 + ta j ^ 2) / (zz j - e)
def Yt (j : ℕ) (e : ℝ) : ℂ := cx (al2 j) + cx (ga2 j) / (cx (zz2 j) - e)
def GD (j : ℕ) (e : ℝ) : ℂ := ∑ a ∈ range (nD j), chb e a * cx (cdat j a)
def Yf (s η : ℂ) (j : ℕ) (e : ℝ) : ℂ := s * (GD j e - cx (kh 0 0 0 j)) + η * (Yt j e - GD j e + cx (kh 0 0 0 j))
def Df (s η j e) := 1 - cx (Tt j) * Yf s η j e
def Gf (s η j e) := cx (gh j) + Yf s η j e / Df s η j e
lemma nD_le (j) : nD j ≠ 0 ∧ nD j ≤ D := by unfold nD; /-> ⊢ (if fo j < 128 then D else 8) ≠ 0 ∧ (if fo j < 128 then D else 8) ≤ D -/ split_ifs <;> decide
def Bc (e : ℝ) : ℝ := (1 - (e + mu) / (2 * M)) / (1 + (e + mu) / (2 * M))
def sP : Polynomial ℝ := ∑ i ∈ range (LL + 1), Polynomial.monomial i (sc i)
def sw0 (w : ℂ) : ℂ := ∑ i ∈ range (LL + 1), sc i * w ^ i
lemma sw0_le {w : ℂ} (h : ‖w‖ = 1) : ‖sw0 w‖ ≤ smax := norm_sum_le_of_le _ (by simp [h])

lemma sw0_near {w : ℂ} (h : ‖w‖ = 1) (k : 0 ≤ w.im) : ∃ n < 1575, ‖sw0 w - cx (sv n)‖ ≤ ds := by
  have a := Complex.arg_nonneg_iff.2 k
  --> a : 0 ≤ w.arg
  have b := Nat.floor_le (a := 500 * w.arg) (by positivity)
  --> b : ↑⌊500 * w.arg⌋₊ ≤ 500 * w.arg
  have c := Nat.lt_floor_add_one (500 * w.arg)
  --> c : 500 * w.arg < ↑⌊500 * w.arg⌋₊ + 1
  generalize ⌊500 * w.arg⌋₊ = n at b c
  --> n : ℕ;  b : ↑n ≤ 500 * w.arg;  c : 500 * w.arg < ↑n + 1
  refine ⟨n, by rify; linarith [w.arg_le_pi, Real.pi_lt_d2], ?_⟩
  --> ⊢ ‖sw0 w - cx (sv n)‖ ≤ ds
  rw [show cx (sv n) = sw0 (Complex.exp (((2 * n + 1) * 0.001 : ℝ) * Complex.I)) by
    simp only [sw0, exp_pow]; simp [Complex.ext_iff, sv], ← w.norm_mul_exp_arg_mul_I, h, sw0, sw0, ← sum_sub_distrib, ds, Finset.sum_mul]
  --> ⊢ ‖∑ x ∈ range (LL + 1), (↑(sc x) * (↑1 * Complex.exp (↑w.arg * Complex.I)) ^ x - ↑(sc x) * Complex.exp (↑((2 * ↑n + 1) * 1e-3) * Complex.I) ^ x)‖ ≤ ∑ i ∈ range (LL + 1), |sc i| * ↑i * 1e-3
  refine norm_sum_le_of_le _ fun i _ => ?_
  --> i : ℕ;  x✝ : i ∈ range (LL + 1)  ⊢ ‖↑(sc i) * … ^ i - ↑(sc i) * … ^ i‖ ≤ |sc i| * ↑i * 1e-3
  have (x y : ℝ) : ‖Complex.exp (x * Complex.I) ^ i - Complex.exp (y * Complex.I) ^ i‖ ≤ ‖i * (x - y)‖ := by
    refine le_trans (Eq.le ?_) Real.norm_exp_I_mul_ofReal_sub_one_le
    --> ⊢ … = ‖Complex.exp (Complex.I * ↑(↑i * (x - y))) - 1‖
    conv_rhs => rw [← mul_one ‖_‖, ← Complex.norm_exp_ofReal_mul_I (i * y), ← norm_mul, sub_mul, ← Complex.exp_add]
    --> ⊢ … = ‖Complex.exp (Complex.I * ↑(↑i * (x - y)) + ↑(↑i * y) * Complex.I) - 1 * Complex.exp (↑(↑i * y) * Complex.I)‖
    simp only [← Complex.exp_nat_mul]; push_cast; /-> ⊢ ‖Complex.exp (↑i * (↑x * Complex.I)) - Complex.exp (↑i * (↑y * Complex.I))‖ = ‖Complex.exp (Complex.I * (↑i * (↑x - ↑y)) + ↑i * ↑y * Complex.I) - 1 * Complex.exp (↑i * ↑y * Complex.I)‖ -/ ring_nf
  grw [← mul_sub, norm_mul, Complex.ofReal_one, one_mul, this, mul_assoc]
  --> ⊢ ‖↑(sc i)‖ * ‖↑i * (w.arg - (2 * ↑n + 1) * 1e-3)‖ ≤ |sc i| * (↑i * 1e-3)
  simp; gcongr; /-> ⊢ |w.arg - (2 * ↑n + 1) * 1e-3| ≤ 1e-3 -/ grind

lemma fits_le {j} {s c : ℂ} {r e : ℝ} (f : fits j s.re s.im c.re c.im r = 1) (he : |e| ≤ 6) (z : cx (zz2 j) - e ≠ 0) :
    ‖c + s * Yt j e‖ ≤ r := by
  let A := c + s * cx (al2 j)
  let F (x : ℝ) := r * r * Numerics.sq x (zz2 j 1) - Numerics.sq (A.re * x + ((s * cx (ga2 j)).re - A.im * zz2 j 1))
    (A.im * x + ((s * cx (ga2 j)).im + A.re * zz2 j 1))
  let p := F (zz2 j 0 - 6); let q := F (zz2 j 0 + 6); let m := 2 * F (zz2 j 0) - (p + q) / 2
  obtain ⟨r0, a, b, d⟩ : 0 < r ∧ 0 < p ∧ 0 < q ∧ (0 < m ∨ m * m < p * q) :=
    (ite_ne_right_iff.1 (ne_zero_of_eq_one f)).1
  have k : 0 ≤ (6 + e) ^ 2 * p + 2 * (6 + e) * (6 - e) * m + (6 - e) ^ 2 * q := by
    clear_value m p q
    rcases d with d | d
    --> d : 0 < m
    · have : 0 ≤ 6 + e := by linarith [neg_abs_le e]
      have : 0 ≤ 6 - e := by linarith [le_abs_self e]
      positivity
    --> d : m * m < p * q
    refine nonneg_of_mul_nonneg_right ?_ a
    --> ⊢ 0 ≤ p * ((6 + e) ^ 2 * p + 2 * (6 + e) * (6 - e) * m + (6 - e) ^ 2 * q)
    linear_combination sq_nonneg ((6 + e) * p + (6 - e) * m) + (6 - e) ^ 2 * d.le
  rw [show c + _ = A + s * cx (ga2 j) / (cx (zz2 j) - e) by simp only [A, Yt]; ring, add_div' _ _ _ z, norm_div,
    div_le_iff₀ (by simpa), ← sq_le_sq₀ (by simp) (by positivity), mul_pow]
  --> ⊢ ‖A * (cx (zz2 j) - ↑e) + s * cx (ga2 j)‖ ^ 2 ≤ r ^ 2 * ‖cx (zz2 j) - ↑e‖ ^ 2
  simp [Complex.sq_norm, Complex.normSq_apply, zz]
  --> ⊢ (A.re * (zz2 j 0 - e) - A.im * zz2 j 1 + (s.re * ga2 j 0 - s.im * ga2 j 1)) * (A.re * (zz2 j 0 - e) - A.im * zz2 j 1 + (s.re * ga2 j 0 - s.im * ga2 j 1)) + (A.re * zz2 j 1 + A.im * (zz2 j 0 - e) + (s.re * ga2 j 1 + s.im * ga2 j 0)) * (A.re * zz2 j 1 + A.im * (zz2 j 0 - e) + (s.re * ga2 j 1 + s.im * ga2 j 0)) ≤ r ^ 2 * ((zz2 j 0 - e) * (zz2 j 0 - e) + zz2 j 1 * zz2 j 1)
  simp only [m, p, q, F, Numerics.sq, Complex.mul_re, Complex.mul_im, cx_re, cx_im] at k
  linear_combination k / 144

lemma moebius {a b c d u : ℂ} {s m : ℝ} (h : ‖u‖ ≤ s) (e : m = c.normSq - d.normSq * s ^ 2) (k : 0 < m) : c + d * u ≠ 0 ∧
    ‖a + b * u - (a * conj c - b * conj d * s ^ 2) / m * (c + d * u)‖ ≤ s * ‖b * c - a * d‖ / m * ‖c + d * u‖ := by
  have s0 := (norm_nonneg _).trans h
  --> s0 : 0 ≤ s
  have : ‖u * conj c + conj d * s ^ 2‖ ≤ s * ‖c + d * u‖ := by
    rw [← sq_le_sq₀ (by simp) (by positivity)] at h ⊢
    --> h : ‖u‖ ^ 2 ≤ s ^ 2
    --> ⊢ ‖u * (starRingEnd ℂ) c + (starRingEnd ℂ) d * ↑s ^ 2‖ ^ 2 ≤ (s * ‖c + d * u‖) ^ 2
    replace h := mul_le_mul_of_nonneg_left h k.le
    --> h : m * ‖u‖ ^ 2 ≤ m * s ^ 2
    simp [e, mul_pow, Complex.sq_norm, Complex.normSq_apply, ← Complex.ofReal_pow] at h ⊢
    --> h : (c.re * c.re + c.im * c.im - (d.re * d.re + d.im * d.im) * s ^ 2) * (u.re * u.re + u.im * u.im) ≤ (c.re * c.re + c.im * c.im - (d.re * d.re + d.im * d.im) * s ^ 2) * s ^ 2
    --> ⊢ (u.re * c.re + u.im * c.im + d.re * s ^ 2) * (u.re * c.re + u.im * c.im + d.re * s ^ 2) + (-(u.re * c.im) + u.im * c.re + -(d.im * s ^ 2)) * (-(u.re * c.im) + u.im * c.re + -(d.im * s ^ 2)) ≤ s ^ 2 * ((c.re + (d.re * u.re - d.im * u.im)) * (c.re + (d.re * u.re - d.im * u.im)) + (c.im + (d.re * u.im + d.im * u.re)) * (c.im + (d.re * u.im + d.im * u.re)))
    linear_combination h
  refine ⟨fun z => k.not_ge ?_, ?_⟩
  --> z : c + d * u = 0  ⊢ m ≤ 0
  · grw [e, eq_neg_of_add_eq_zero_left z, ← h]; simp [Complex.sq_norm]; /-> ⊢ 0 ≤ Complex.normSq d -/ exact d.normSq_nonneg
  --> ⊢ ‖a + b * u - (a * (starRingEnd ℂ) c - b * (starRingEnd ℂ) d * ↑s ^ 2) / ↑m * (c + d * u)‖ ≤ s * ‖b * c - a * d‖ / m * ‖c + d * u‖
  convert norm_mul_le_of_le (le_refl ‖(b * c - a * d) / m‖) this using 1
  --> ⊢ … = ‖(b * c - a * d) / ↑m * (u * (starRingEnd ℂ) c + (starRingEnd ℂ) d * ↑s ^ 2)‖
  · have : (m : ℂ) ≠ 0 := mod_cast k.ne'
    congr 1; field_simp; push_cast [e, ← Complex.mul_conj]; /-> ⊢ (a + b * u) * (c * (starRingEnd ℂ) c - d * (starRingEnd ℂ) d * ↑s ^ 2) - … * (c + u * d) = (b * c - a * d) * … -/ ring
  --> ⊢ s * ‖b * c - a * d‖ / m * ‖c + d * u‖ = ‖(b * c - a * d) / ↑m‖ * (s * ‖c + d * u‖)
  · simp [abs_of_pos k]; /-> ⊢ s * ‖b * c - a * d‖ / m * ‖c + d * u‖ = ‖b * c - a * d‖ / m * (s * ‖c + d * u‖) -/ ring

variable (h : Facts) (j : Fin M) {e : ℝ} (he : |e| ≤ 6)
include h
lemma Om_ne : Om j ≠ 0 := by simp [Om, NeZero.ne M, (h.sym j j.2).2.1]
lemma zz_ne (e : ℝ) : zz j - e ≠ 0 := by simp [zz, Complex.ext_iff, Om_ne h]
lemma w_pos : 0 < wdat j := (h.sym j j.2).2.2.1
lemma wL_pos : 0 < wL := pow_pos h.map.2.2.1 _
lemma ew_ta : ew M j 1 * (1 - Complex.I * ta j) = 1 + Complex.I * ta j := by
  have := (h.sym j j.2).1.ne'
  --> this : 1 + ze (2 * ↑j + 1) 0 ≠ 0
  have : ze (2 * j + 1) 0 ^ 2 + ze (2 * j + 1) 1 ^ 2 = 1 := Real.cos_sq_add_sin_sq _
  simp [ew, ← cx_ze, Complex.ext_iff]; rw [ta]; /-> ⊢ ze (2 * ↑j + 1) 0 + ze (2 * ↑j + 1) 1 * (ze (2 * ↑j + 1) 1 / (1 + ze (2 * ↑j + 1) 0)) = 1 ∧ -(ze (2 * ↑j + 1) 0 * (ze (2 * ↑j + 1) 1 / (1 + ze (2 * ↑j + 1) 0))) + ze (2 * ↑j + 1) 1 = ze (2 * ↑j + 1) 1 / (1 + ze (2 * ↑j + 1) 0) -/ grind
lemma zz2_ne (e : ℝ) : cx (zz2 j) - e ≠ 0 := by simp [Complex.ext_iff, h.sym j j.2]
lemma Df_one : Df 1 1 j e * (cx (de j) * (cx (zz2 j) - e)) = zz j - e ∧ Gf 1 1 j e = Gt j e := by
  have a : cx (de j) ≠ 0 := by simp [Complex.ext_iff, h.sym j j.2]
  have b := zz2_ne h j e; have c := zz_ne h j e
  --> b : cx (zz2 ↑j) - ↑e ≠ 0;  c : zz ↑j - ↑e ≠ 0
  have d := cx_zz2 j; have f := cx_de j
  --> d : cx (zz2 ↑j) = { re := -mu, im := Om ↑j } + cx (Tt ↑j) * ↑(ga ↑j) * (cx (de ↑j))⁻¹
  --> f : cx (de ↑j) = 1 + cx (Tt ↑j) * (cx (al ↑j) - cx (gh ↑j))
  have y : Yf 1 1 j e * (cx (de j) * (cx (zz2 j) - e)) = (Gt j e - cx (gh j)) * (zz j - e) := by
    rw [show Yf 1 1 j e = Yt j e by rw [Yf]; ring, Yt, Gt, cx_al2, cx_ga2]; field_simp; rw [d]; field_simp; push_cast [f, zz, ga]; /-> ⊢ (cx (al ↑j) - cx (gh ↑j)) * ((1 + cx (Tt ↑j) * (cx (al ↑j) - cx (gh ↑j))) * { re := -mu, im := Om ↑j } + cx (Tt ↑j) * (1 + ↑(ta ↑j) ^ 2) - (1 + cx (Tt ↑j) * (cx (al ↑j) - cx (gh ↑j))) * ↑e) + (1 + ↑(ta ↑j) ^ 2) = (1 + cx (Tt ↑j) * (cx (al ↑j) - cx (gh ↑j))) * (cx (al ↑j) * ({ re := -mu, im := Om ↑j } - ↑e) + (1 + ↑(ta ↑j) ^ 2) - cx (gh ↑j) * ({ re := -mu, im := Om ↑j } - ↑e)) -/ ring
  refine (and_iff_left_of_imp fun k => ?_).2 ?_
  --> k : Df 1 1 (↑j) e * (cx (de ↑j) * (cx (zz2 ↑j) - ↑e)) = zz ↑j - ↑e  ⊢ Gf 1 1 (↑j) e = Gt (↑j) e
  · rw [Gf, ← mul_div_mul_right _ _ (mul_ne_zero a b), k, y]; /-> ⊢ cx (gh ↑j) + (Gt (↑j) e - cx (gh ↑j)) * (zz ↑j - ↑e) / (zz ↑j - ↑e) = Gt (↑j) e -/ simp [c]
  --> ⊢ Df 1 1 (↑j) e * (cx (de ↑j) * (cx (zz2 ↑j) - ↑e)) = zz ↑j - ↑e
  · rw [Df, sub_mul, mul_assoc, y, d, Gt]; field_simp; push_cast [f, zz, ga]; /-> ⊢ (1 + cx (Tt ↑j) * (cx (al ↑j) - cx (gh ↑j))) * { re := -mu, im := Om ↑j } + cx (Tt ↑j) * (1 + ↑(ta ↑j) ^ 2) - (1 + cx (Tt ↑j) * (cx (al ↑j) - cx (gh ↑j))) * ↑e - cx (Tt ↑j) * (cx (al ↑j) * ({ re := -mu, im := Om ↑j } - ↑e) + (1 + ↑(ta ↑j) ^ 2) - ({ re := -mu, im := Om ↑j } - ↑e) * cx (gh ↑j)) = { re := -mu, im := Om ↑j } - ↑e -/ ring
lemma revs : nD j.rev = nD j ∧ wdat j.rev = wdat j ∧ cx (gh j.rev) = conj (cx (gh j)) ∧ cx (Tt j.rev) = conj (cx (Tt j)) ∧
    (∀ e, Yt j.rev e = conj (Yt j e)) ∧ ∀ a, cx (cdat j.rev a) = conj (cx (cdat j a)) := by
  have := ew_rev j 1
  --> this : ew M (↑j.rev) 1 = (starRingEnd ℂ) (ew M (↑j) 1)
  have : fo j.rev = fo j ∧ (2 * j.rev.1 < M ↔ ¬ 2 * j.1 < M) := by have := M.eq_1; simp only [fo, Fin.val_rev]; /-> this : M = 16384 * M0  ⊢ min (M - (↑j + 1)) (M - 1 - (M - (↑j + 1))) = min (↑j) (M - 1 - ↑j) ∧ (2 * (M - (↑j + 1)) < M ↔ ¬2 * ↑j < M) -/ omega
  generalize j.rev = i at *
  --> i : Fin M;  this✝ : ew M (↑i) 1 = (starRingEnd ℂ) (ew M (↑j) 1)
  --> this : fo ↑i = fo ↑j ∧ (2 * ↑i < M ↔ ¬2 * ↑j < M)
  --> ⊢ nD ↑i = nD ↑j ∧ wdat ↑i = wdat ↑j ∧ cx (gh ↑i) = (starRingEnd ℂ) (cx (gh ↑j)) ∧ cx (Tt ↑i) = (starRingEnd ℂ) (cx (Tt ↑j)) ∧ (∀ (e : ℝ), Yt (↑i) e = (starRingEnd ℂ) (Yt (↑j) e)) ∧ ∀ (a : ℕ), cx (cdat (↑i) a) = (starRingEnd ℂ) (cx (cdat (↑j) a))
  rename_i t
  --> t : ew M (↑i) 1 = (starRingEnd ℂ) (ew M (↑j) 1)
  simp [ew, ← cx_ze, Complex.ext_iff] at t
  --> t : ze (2 * ↑i + 1) 0 = ze (2 * ↑j + 1) 0 ∧ ze (2 * ↑i + 1) 1 = -ze (2 * ↑j + 1) 1
  replace t : ta i = -ta j := by simp [ta, t, neg_div]
  have a : nD i = nD j ∧ ga i = ga j ∧ zz i = conj (zz j) ∧ ∀ f ∈ [gh, Tt, al], cx (f i) = conj (cx (f j)) := by
    simp [Complex.ext_iff, nD, ga, zz, Om, gh, Tt, al, t, this, neg_div, neg_ite]; /-> ⊢ ((if M ≤ 2 * ↑j then gdat (fo ↑j) 1 else -gdat (fo ↑j) 1) = if 2 * ↑j < M then -gdat (fo ↑j) 1 else gdat (fo ↑j) 1) ∧ (if M ≤ 2 * ↑j then tdat (fo ↑j) 1 else -tdat (fo ↑j) 1) = if 2 * ↑j < M then -tdat (fo ↑j) 1 else tdat (fo ↑j) 1 -/ simp only [← not_lt, ite_not, and_self]
  simp only [List.forall_mem_cons, zz] at a
  --> a : nD ↑i = nD ↑j ∧ ga ↑i = ga ↑j ∧ { re := -mu, im := Om ↑i } = (starRingEnd ℂ) { re := -mu, im := Om ↑j } ∧ cx (gh ↑i) = (starRingEnd ℂ) (cx (gh ↑j)) ∧ cx (Tt ↑i) = (starRingEnd ℂ) (cx (Tt ↑j)) ∧ cx (al ↑i) = (starRingEnd ℂ) (cx (al ↑j)) ∧ ∀ x ∈ [], cx (x ↑i) = (starRingEnd ℂ) (cx (x ↑j))
  have z : cx (zz2 i) = conj (cx (zz2 j)) := by simp [cx_zz2, cx_de, a]
  have q : cx (ql i) = conj (cx (ql j)) := by
    simp [Complex.ext_iff] at z ⊢
    --> z : zz2 (↑i) 0 = zz2 (↑j) 0 ∧ zz2 (↑i) 1 = -zz2 (↑j) 1
    --> ⊢ ql (↑i) 0 = ql (↑j) 0 ∧ ql (↑i) 1 = -ql (↑j) 1
    simp [ql, zl, z, qq, cin, cm, Numerics.sq, neg_div]; ring
  have p (n) : cx (qp i n) = conj (cx (qp j n)) := by
    simp [Complex.ext_iff] at q ⊢
    --> q : ql (↑i) 0 = ql (↑j) 0 ∧ ql (↑i) 1 = -ql (↑j) 1
    --> ⊢ qp (↑i) n 0 = qp (↑j) n 0 ∧ qp (↑i) n 1 = -qp (↑j) n 1
    induction n with
    --> ⊢ qp (↑i) 0 0 = qp (↑j) 0 0 ∧ qp (↑i) 0 1 = -qp (↑j) 0 1
    | zero => simp [qp.eq_1 _ 0]
    --> ih : qp (↑i) n 0 = qp (↑j) n 0 ∧ qp (↑i) n 1 = -qp (↑j) n 1
    --> ⊢ qp (↑i) (n + 1) 0 = qp (↑j) (n + 1) 0 ∧ qp (↑i) (n + 1) 1 = -qp (↑j) (n + 1) 1
    | succ n ih => simp [qp.eq_1 _ (n + 1), a, ih, q, cm, neg_ite, add_comm]
  have c (j n) : cx (cdat j n) = if n < nD j then cx (qc j) * cx (qp j (n + 1)) + if n = 0 then cx (al2 j) else 0 else 0 := by
    unfold cdat; /-> ⊢ (cx fun p => if n < nD j then cm (qc j 0) (qc j 1) (qp j (n + 1) 0) (qp j (n + 1) 1) p + if n = 0 then al2 j p else 0 else 0) = … -/ split_ifs <;> rfl
  simp [wdat, this, a, Yt, z, c, p, cx_qc, cx_al2, cx_ga2, cx_de, apply_ite conj, map_ofNat]

lemma Gt_eq (k : 1 + (e + mu) / (2 * M) ≠ 0) : (1 - nu - M * Gt j e) * (1 - Bc e * ew M j 1) = 1 := by
  have a := zz_ne h j e
  --> a : zz ↑j - ↑e ≠ 0
  have m := NeZero.ne (M : ℂ)
  --> m : ↑M ≠ 0
  have b : zz j - e = 2 * M * (Complex.I * ta j - ((e + mu) / (2 * M) : ℝ)) := by simp [zz, Complex.mk_eq_add_mul_I, Om]; field_simp; /-> ⊢ -↑mu + 2 * ↑M * ↑(ta ↑j) * Complex.I - ↑e = 2 * ↑M * ↑(ta ↑j) * Complex.I - (↑e + ↑mu) -/ ring
  have c : 1 - Complex.I * ta j ≠ 0 := by simp [Complex.ext_iff]
  replace a := right_ne_zero_of_mul (b ▸ a)
  --> a : Complex.I * ↑(ta ↑j) - ↑((e + mu) / (2 * ↑M)) ≠ 0
  rw [eq_div_of_mul_eq c (ew_ta h j), Gt, b, Bc, show cx (al j) = (1 / 2 - nu + Complex.I * ta j / 2) / M by
    simp [cx, Complex.mk_eq_add_mul_I, al, eta]; ring, show 1 + (ta j : ℂ) ^ 2 = 1 - (Complex.I * ta j) ^ 2 by simp [mul_pow]]
  --> ⊢ (1 - ↑nu - ↑M * ((1 / 2 - ↑nu + Complex.I * ↑(ta ↑j) / 2) / ↑M + (1 - (Complex.I * ↑(ta ↑j)) ^ 2) / (2 * ↑M * (Complex.I * ↑(ta ↑j) - ↑((e + mu) / (2 * ↑M)))))) * (1 - ↑((1 - (e + mu) / (2 * ↑M)) / (1 + (e + mu) / (2 * ↑M))) * ((1 + Complex.I * ↑(ta ↑j)) / (1 - Complex.I * ↑(ta ↑j)))) = 1
  generalize (e + mu) / (2 * M) = x, Complex.I * ta j = y at a k c
  --> x : ℝ;  y : ℂ;  a : y - ↑x ≠ 0;  k : 1 + x ≠ 0;  c : 1 - y ≠ 0
  --> ⊢ (1 - ↑nu - ↑M * ((1 / 2 - ↑nu + y / 2) / ↑M + (1 - y ^ 2) / (2 * ↑M * (y - ↑x)))) * (1 - ↑((1 - x) / (1 + x)) * ((1 + y) / (1 - y))) = 1
  have : (1 + x : ℂ) ≠ 0 := mod_cast k
  push_cast; field_simp; /-> ⊢ ((1 - ↑nu) * 2 * (y - ↑x) - ((1 - ↑nu * 2 + y) * (y - ↑x) + (1 - y ^ 2))) * ((1 + ↑x) * (1 - y) - (1 - ↑x) * (1 + y)) = 2 * (y - ↑x) * (1 + ↑x) * (1 - y) -/ ring

lemma kern_S (η : ℝ) (t s) : kern (fun j : Fin M => ⟨η / M, -(1 / Om j)⟩) t s = Sm M t s + (if t = s then η else 0 : ℂ) := by
  rw [← kern_Sm (s := fun j => -(1 / Om j) * Complex.I) fun j => ?_]
  --> ⊢ … = kern (fun j => -(1 / ↑(Om ↑j)) * Complex.I) t s + if t = s then ↑η else 0
  · simp [kern, Complex.mk_eq_add_mul_I, add_mul, sum_add_distrib, ← Finset.mul_sum, ew_orth, NeZero.ne M, add_comm]
  --> j : Fin M
  --> ⊢ (1 - ew M (↑j) 1) * (-(1 / ↑(Om ↑j)) * Complex.I) = -1 / 2 * ((1 + ew M (↑j) 1) * (1 / ↑M))
  have := NeZero.ne (M : ℂ)
  --> this : ↑M ≠ 0
  have : (ta j : ℂ) ≠ 0 := mod_cast (h.sym j j.2).2.1
  push_cast [Om]; field_simp; /-> ⊢ -((1 - ew M (↑j) 1) * Complex.I) = -(↑(ta ↑j) * (1 + ew M (↑j) 1)) -/ linear_combination Complex.I * ew_ta h j + ta j * (1 + ew M j 1) * Complex.I_sq

include he in
lemma err_le : ‖Yt j e - GD j e + cx (kh 0 0 0 j)‖ ≤ err j := by
  refine le_max_of_le_right (norm_add_le_of_le ?_ le_rfl)
  --> ⊢ ‖Yt (↑j) e - GD (↑j) e‖ ≤ (∑ a ∈ range (nD ↑j + 1), √(Numerics.sq (res a (↑j) 0) (res a (↑j) 1)) * 2) / |zz2 (↑j) 1|
  have r (a) : cx (res a j) = cx (zz2 j) * cx (cc a j) - 3 * ec (a + 1) * cx (cc (a + 1) j) -
      if a = 0 then cx (ga2 j) else 3 * cx (cc (a - 1) j) := by
    by_cases k : a = 0 <;> simp [Complex.ext_iff, res, k, cm]
  have a (n) : ∑ a ∈ range (n + 1), cx (res a j) * chb e a = (cx (zz2 j) - e) * ∑ a ∈ range (n + 1), chb e a * cx (cc a j) -
      cx (ga2 j) + 3 * (cx (cc n j) * chb e (n + 1) - ec (n + 1) * cx (cc (n + 1) j) * chb e n) := by
    induction n with
    --> ⊢ ∑ a ∈ range (0 + 1), cx (res a ↑j) * ↑(chb e a) = (cx (zz2 ↑j) - ↑e) * ∑ a ∈ range (0 + 1), ↑(chb e a) * cx (cc a ↑j) - cx (ga2 ↑j) + 3 * (cx (cc 0 ↑j) * ↑(chb e (0 + 1)) - ↑(ec (0 + 1)) * cx (cc (0 + 1) ↑j) * ↑(chb e 0))
    | zero => simp [r, chb, ec]; /-> ⊢ cx (zz2 ↑j) * cx (cc 0 ↑j) - 3 * 2 * cx (cc 1 ↑j) - cx (ga2 ↑j) = (cx (zz2 ↑j) - ↑e) * cx (cc 0 ↑j) - cx (ga2 ↑j) + 3 * (cx (cc 0 ↑j) * (↑e / 3) - 2 * cx (cc 1 ↑j)) -/ ring
    --> ih : ∑ a ∈ range (n + 1), cx (res a ↑j) * ↑(chb e a) = (cx (zz2 ↑j) - ↑e) * ∑ a ∈ range (n + 1), ↑(chb e a) * cx (cc a ↑j) - cx (ga2 ↑j) + 3 * (cx (cc n ↑j) * ↑(chb e (n + 1)) - ↑(ec (n + 1)) * cx (cc (n + 1) ↑j) * ↑(chb e n))
    --> ⊢ ∑ a ∈ range (n + 1 + 1), cx (res a ↑j) * ↑(chb e a) = (cx (zz2 ↑j) - ↑e) * ∑ a ∈ range (n + 1 + 1), ↑(chb e a) * cx (cc a ↑j) - cx (ga2 ↑j) + 3 * (cx (cc (n + 1) ↑j) * ↑(chb e (n + 1 + 1)) - ↑(ec (n + 1 + 1)) * cx (cc (n + 1 + 1) ↑j) * ↑(chb e (n + 1)))
    | succ n ih => rw [sum_range_succ, ih, sum_range_succ _ (n + 1), chb.eq_2 e (n + 1)]; simp [r]; ring
  have c (a) : cx (cc a j) = (if a < nD j then cx (cdat j a) else 0) - if a = 0 then cx (al2 j) else 0 := by
    unfold cc; /-> ⊢ (cx fun p => (if a < nD ↑j then cdat (↑j) a p else 0) - if a = 0 then al2 (↑j) p else 0) = … -/ split_ifs <;> rfl
  have z := zz2_ne h j e
  --> z : cx (zz2 ↑j) - ↑e ≠ 0
  have b : (GD j e - Yt j e) * (cx (zz2 j) - e) = ∑ a ∈ range (nD j + 1), cx (res a j) * chb e a := by
    rw [a]; simp only [c, mul_sub, sum_sub_distrib]
    rw [sum_range_succ, GD, sum_range, sum_range]; simp [nD_le, Yt, chb]; field_simp; /-> ⊢ (∑ x, ↑(chb e ↑x) * cx (cdat ↑j ↑x)) * (cx (zz2 ↑j) - ↑e) - (cx (al2 ↑j) * (cx (zz2 ↑j) - ↑e) + cx (ga2 ↑j)) = (cx (zz2 ↑j) - ↑e) * (∑ x, ↑(chb e ↑x) * cx (cdat ↑j ↑x) - cx (al2 ↑j)) - cx (ga2 ↑j) -/ ring
  rw [le_div_iff₀ (abs_pos.2 (h.sym j j.2).2.2.2.2), norm_sub_rev]
  --> ⊢ ‖GD (↑j) e - Yt (↑j) e‖ * |zz2 (↑j) 1| ≤ ∑ a ∈ range (nD ↑j + 1), …
  grw [show |zz2 j 1| ≤ ‖cx (zz2 j) - e‖ by simpa using (cx (zz2 j) - e).abs_im_le_norm, ← norm_mul, b]
  --> ⊢ ‖∑ a ∈ range (nD ↑j + 1), cx (res a ↑j) * ↑(chb e a)‖ ≤ …
  obtain ⟨t, -, rfl⟩ := ex_cos he
  --> t : ℝ;  he : |6 * Real.cos t| ≤ 6
  --> a : ∀ (n : ℕ), ∑ a ∈ range (n + 1), cx (res a ↑j) * ↑(chb (6 * Real.cos t) a) = (cx (zz2 ↑j) - ↑(6 * Real.cos t)) * ∑ a ∈ range (n + 1), ↑(chb (6 * Real.cos t) a) * cx (cc a ↑j) - cx (ga2 ↑j) + 3 * (cx (cc n ↑j) * ↑(chb (6 * Real.cos t) (n + 1)) - ↑(ec (n + 1)) * cx (cc (n + 1) ↑j) * ↑(chb (6 * Real.cos t) n))
  --> z : cx (zz2 ↑j) - ↑(6 * Real.cos t) ≠ 0
  --> b : (GD (↑j) (6 * Real.cos t) - Yt (↑j) (6 * Real.cos t)) * (cx (zz2 ↑j) - ↑(6 * Real.cos t)) = ∑ a ∈ range (nD ↑j + 1), cx (res a ↑j) * ↑(chb (6 * Real.cos t) a)
  --> ⊢ ‖∑ a ∈ range (nD ↑j + 1), cx (res a ↑j) * ↑(chb (6 * Real.cos t) a)‖ ≤ …
  refine norm_sum_le_of_le _ fun a _ => norm_mul_le_of_le le_rfl ?_
  --> a : ℕ;  x✝ : a ∈ range (nD ↑j + 1)  ⊢ ‖↑(chb (6 * Real.cos t) a)‖ ≤ 2
  grw [Complex.norm_real, chb_cos, Real.norm_eq_abs, abs_mul, Real.abs_cos_le_one]; /-> ⊢ |if a = 0 then 1 else 2| * 1 ≤ 2 -/ split_ifs <;> simp

include he in
lemma Gf_near {s η c : ℂ} {d} (a : ‖s‖ ≤ smax) (b : ‖η‖ ≤ 1 / wL) (k : ‖s - c‖ ≤ d) :
    ‖Yf s η j e - c * Yt j e‖ ≤ d * dev j + amp * err j := by
  refine le_trans (congrArg _ ?_).le (norm_add_le_of_le (norm_mul_le_of_le k
    (fits_le (s := 1) (c := 0) (h.dev j j.2).1 he (zz2_ne h j e))) (norm_mul_le_of_le (norm_sub_le_of_le b a) (err_le h j he)))
  --> ⊢ Yf s η (↑j) e - c * Yt (↑j) e = (s - c) * (0 + 1 * Yt (↑j) e) + (η - s) * (Yt (↑j) e - GD (↑j) e + cx (kh 0 0 0 ↑j))
  rw [Yf]; /-> ⊢ s * (GD (↑j) e - cx (kh 0 0 0 ↑j)) + η * … - c * Yt (↑j) e = (s - c) * (0 + 1 * Yt (↑j) e) + (η - s) * (Yt (↑j) e - GD (↑j) e + cx (kh 0 0 0 ↑j)) -/ ring
include he in
lemma Df_le {s η : ℂ} (a : ‖s‖ ≤ smax) (b : ‖η‖ ≤ 1 / wL) : Df s η j e ≠ 0 ∧ ‖Df s η j e‖ ≤ Real.exp (yt j) ∧ ‖Yf s η j e / Df s η j e‖ ≤ ym j / (1 - yt j) := by
  have c := Gf_near h j he a b (c := 0) (by simpa)
  --> c : ‖Yf s η (↑j) e - 0 * Yt (↑j) e‖ ≤ smax * dev ↑j + amp * err ↑j
  rw [zero_mul, sub_zero] at c
  --> c : ‖Yf s η (↑j) e‖ ≤ smax * dev ↑j + amp * err ↑j
  have d : ‖cx (Tt j) * _‖ ≤ yt j := norm_mul_le_of_le le_rfl c
  --> d : ‖cx (Tt ↑j) * Yf s η (↑j) e‖ ≤ yt ↑j
  have e := ((sub_le_sub norm_one.ge d).trans (norm_sub_norm_le (1 : ℂ) _))
  --> he : |e✝| ≤ 6;  c : ‖Yf s η (↑j) e✝‖ ≤ smax * dev ↑j + amp * err ↑j
  --> d : ‖cx (Tt ↑j) * Yf s η (↑j) e✝‖ ≤ yt ↑j;  e : 1 - yt ↑j ≤ ‖1 - cx (Tt ↑j) * Yf s η (↑j) e✝‖
  --> ⊢ Df s η (↑j) e✝ ≠ 0 ∧ ‖Df s η (↑j) e✝‖ ≤ Real.exp (yt ↑j) ∧ ‖Yf s η (↑j) e✝ / Df s η (↑j) e✝‖ ≤ ym ↑j / (1 - yt ↑j)
  have f := sub_pos.2 (h.dev j j.2).2.1
  --> f : 0 < 1 - yt ↑j
  exact ⟨norm_pos_iff.1 (f.trans_le e), (norm_sub_le_of_le norm_one.le d).trans (by linarith [Real.add_one_le_exp (yt j)]),
    (norm_div ..).trans_le (div_le_div₀ ((norm_nonneg _).trans c) c f e)⟩

lemma Gf_ball {w η : ℂ} (a : ‖w‖ = 1) (k : 0 ≤ w.im) (b : ‖η‖ ≤ 1 / wL) {t : ℝ} (ht : t ∈ Set.Icc 0 1) :
    ∃ b < NB, ∀ (j : Fin M) (e : ℝ), |e| ≤ 6 → ‖Yf (t * sw0 w) (t * η) j e + cx (yc b j)‖ ≤ ys b j := by
  obtain ⟨n, hn, c⟩ := sw0_near a k
  --> n : ℕ;  hn : n < 1575;  c : ‖sw0 w - cx (sv n)‖ ≤ ds
  obtain ⟨p, r, q⟩ := h.ball n hn
  --> p : ball n < NB;  r : √(Numerics.sq (sv n 0) (sv n 1)) ≤ Sb (ball n)
  --> q : ∀ j < M, 128 ≤ fo j ∨ fits j (sv n 0) (sv n 1) (yc (ball n) j 0) (yc (ball n) j 1) (yr (ball n) j) = 1
  refine ⟨_, p, fun j e he => ?_⟩
  --> j : Fin M;  e : ℝ;  he : |e| ≤ 6
  --> ⊢ ‖Yf (↑t * sw0 w) (↑t * η) (↑j) e + cx (yc (ball n) ↑j)‖ ≤ ys (ball n) ↑j
  have x : ‖cx (yc (ball n) j) + cx (sv n) * Yt j e‖ ≤ yr (ball n) j := (q j j.2).elim (fun z => by
    --> z : 128 ≤ fo ↑j  ⊢ ‖cx (yc (ball n) ↑j) + cx (sv n) * Yt (↑j) e‖ ≤ yr (ball n) ↑j
    simpa [yr, z.not_gt, show cx (yc (ball n) j) = 0 by simp [Complex.ext_iff, yc, z.not_gt]] using
      norm_mul_le_of_le (a₁ := cx (sv n)) r (fits_le (s := 1) (c := 0) (h.dev j j.2).1 he (zz2_ne h j e))) (fits_le · he (zz2_ne h j e))
  have y : ‖cx (yc (ball n) j)‖ ≤ _ := ((h.dev j j.2).2.2 _ p).1
  --> y : ‖cx (yc (ball n) ↑j)‖ ≤ ys (ball n) ↑j
  convert norm_add_le_of_le (norm_mul_le_of_le (Complex.norm_of_nonneg ht.1).le (norm_add_le_of_le x (Gf_near h j he (sw0_le a) b c)))
    (norm_mul_le_of_le (Complex.norm_of_nonneg (sub_nonneg.2 ht.2)).le y) using 1
  --> ⊢ … = ‖↑t * (cx (yc (ball n) ↑j) + cx (sv n) * Yt (↑j) e + (Yf (sw0 w) η (↑j) e - cx (sv n) * Yt (↑j) e)) + ↑(1 - t) * cx (yc (ball n) ↑j)‖
  · congr 1; push_cast [Yf]; /-> ⊢ ↑t * sw0 w * (GD (↑j) e - cx (kh 0 0 0 ↑j)) + ↑t * η * (Yt (↑j) e - GD (↑j) e + cx (kh 0 0 0 ↑j)) + cx (yc (ball n) ↑j) = ↑t * (… + (sw0 w * (GD (↑j) e - cx (kh 0 0 0 ↑j)) + η * (Yt (↑j) e - GD (↑j) e + cx (kh 0 0 0 ↑j)) - cx (sv n) * Yt (↑j) e)) + (1 - ↑t) * cx (yc (ball n) ↑j) -/ ring
  --> ⊢ ys (ball n) ↑j = t * (yr (ball n) ↑j + (ds * dev ↑j + amp * err ↑j)) + (1 - t) * ys (ball n) ↑j
  · rw [ys]; /-> ⊢ yr (ball n) ↑j + (ds * dev ↑j + amp * err ↑j) = … + (1 - t) * (yr (ball n) ↑j + (ds * dev ↑j + amp * err ↑j)) -/ ring
lemma Gf_lt {s η b} (hb : b < NB) (d : Df s η j e ≠ 0) (k : ‖Yf s η j e + cx (yc b j)‖ ≤ ys b j) : 0 < rr b j ∧
    ‖Gf s η j e - ba - Complex.I * mce b j 1 * (1 - bk * Gf s η j e)‖ < rr b j * ‖1 - bk * Gf s η j e‖ := by
  have m := ((h.dev j j.2).2.2 b hb).2
  --> m : 0 < mdd b ↑j
  obtain ⟨p, q⟩ := moebius (a := cx (mn0 b j)) (b := cx (mn1 j)) (c := cx (md0 b j)) (d := cx (md1 j)) k (mdd.eq_1 ..) m
  --> p : cx (md0 b ↑j) + cx (md1 ↑j) * (Yf s η (↑j) e + cx (yc b ↑j)) ≠ 0
  --> q : ‖cx (mn0 b ↑j) + cx (mn1 ↑j) * (Yf s η (↑j) e + cx (yc b ↑j)) - (cx (mn0 b ↑j) * (starRingEnd ℂ) (cx (md0 b ↑j)) - cx (mn1 ↑j) * (starRingEnd ℂ) (cx (md1 ↑j)) * ↑(ys b ↑j) ^ 2) / ↑(mdd b ↑j) * (cx (md0 b ↑j) + cx (md1 ↑j) * (Yf s η (↑j) e + cx (yc b ↑j)))‖ ≤ ys b ↑j * ‖cx (mn1 ↑j) * cx (md0 b ↑j) - cx (mn0 b ↑j) * cx (md1 ↑j)‖ / mdd b ↑j * ‖cx (md0 b ↑j) + cx (md1 ↑j) * (Yf s η (↑j) e + cx (yc b ↑j))‖
  have := (norm_nonneg _).trans k
  --> this : 0 ≤ ys b ↑j
  refine ⟨by rw [rr]; positivity, lt_of_mul_lt_mul_right ?_ (norm_nonneg (Df s η j e))⟩
  --> ⊢ … * ‖Df s η (↑j) e‖ < rr b ↑j * ‖1 - ↑bk * Gf s η (↑j) e‖ * ‖Df s η (↑j) e‖
  rw [show _ + _ = (1 - bk * Gf s η j e) * Df s η j e by rw [Gf, cx_md0, cx_md1]; field_simp; rw [Df]; ring] at p
  --> p : (1 - ↑bk * Gf s η (↑j) e) * Df s η (↑j) e ≠ 0
  rw [show _ / _ = cx (mce b j) by simp [Complex.ext_iff, mce, cm, ← Complex.ofReal_pow], show cx _ * _ - _ = (1 - bk * ba : ℝ) by
    push_cast [cx_md0, cx_md1, cx_mn0, cx_mn1]; ring, show cx (md0 b j) + _ = (1 - bk * Gf s η j e) * Df s η j e by rw [Gf, cx_md0, cx_md1]; field_simp; rw [Df]; ring] at q
  --> q : ‖… - cx (mce b ↑j) * ((1 - ↑bk * Gf s η (↑j) e) * Df s η (↑j) e)‖ ≤ ys b ↑j * ‖↑(1 - bk * ba)‖ / mdd b ↑j * ‖(1 - ↑bk * Gf s η (↑j) e) * Df s η (↑j) e‖
  rw [mul_assoc (rr b j), ← norm_mul, ← norm_mul]
  --> ⊢ ‖(Gf s η (↑j) e - ↑ba - …) * Df s η (↑j) e‖ < rr b ↑j * ‖(1 - ↑bk * Gf s η (↑j) e) * Df s η (↑j) e‖
  refine Eq.trans_lt (congrArg _ ?_) ((norm_add_le_of_le q (norm_mul_le (mce b j 0 : ℂ) ((1 - bk * Gf s η j e) * Df s η j e))).trans_lt ?_)
  --> ⊢ … = cx (mn0 b ↑j) + cx (mn1 ↑j) * (Yf s η (↑j) e + cx (yc b ↑j)) - cx (mce b ↑j) * ((1 - ↑bk * Gf s η (↑j) e) * Df s η (↑j) e) + ↑(mce b (↑j) 0) * ((1 - ↑bk * Gf s η (↑j) e) * Df s η (↑j) e)
  · rw [cx.eq_1 (mce b j), Complex.mk_eq_add_mul_I, Gf, cx_mn0, cx_mn1]; field_simp; rw [Df]; ring
  --> ⊢ ys b ↑j * ‖↑(1 - bk * ba)‖ / mdd b ↑j * … + ‖↑(mce b (↑j) 0)‖ * ‖(1 - ↑bk * Gf s η (↑j) e) * Df s η (↑j) e‖ < rr b ↑j * ‖(1 - ↑bk * Gf s η (↑j) e) * Df s η (↑j) e‖
  · simp only [rr, Complex.norm_real, Real.norm_eq_abs]; /-> ⊢ ys b ↑j * |1 - bk * ba| / mdd b ↑j * … + |mce b (↑j) 0| * … < (ys b ↑j * |1 - bk * ba| / mdd b ↑j + |mce b (↑j) 0| + 1e-12) * … -/ linarith [norm_pos_iff.2 p]

lemma vario {a} (k : a < NR) : Vario (fun j : Fin M => rad a j) (db a) := by
  refine ⟨fun j => ?_, fun n => va a (min n 8), fun n => vb a (min n 8) * M, rfl, fun n t ht =>
    le_trans (Eq.le ?_) (((h.vario a k (min n 8) (by omega)).2.2 t (by omega)).trans (by simp [mul_right_comm _ (M : ℝ), M_pos.ne']))⟩
  --> j : Fin M  ⊢ 0 ≤ (fun j => rad a ↑j) j
  · have := (norm_nonneg _).trans (Df_le h j (e := 0) (η := 0) (by simp) (sw0_le norm_one) (by simp [(wL_pos h).le])).2.2
    --> this : 0 ≤ ym ↑j / (1 - yt ↑j)
    simp only [rad, add_assoc, gx]; /-> ⊢ 0 ≤ if a < 16 then √(Numerics.sq (√(Numerics.sq (gh (↑j) 0 - eta / ↑M) (gh (↑j) 1 + 1 / Om ↑j))) (yv a * wdat ↑j)) else if a = 16 then √(yq ↑j) else |qdat (a - 17) ↑j + 1 / Om ↑j| -/ positivity
  --> n t : ℕ;  ht : t ≤ M  ⊢ ∑ j, ‖ew M (↑j) t - 1‖ ^ 2 * (fun j => rad a ↑j) j = vg a t
  have e (t) : ff0 (40 + a) t 0 = _ := congrArg Complex.re (fft1 _ t)
  --> e : ∀ (t : ℕ), ff0 (40 + a) t 0 = (∑ j, cx (fsym (40 + a) ↑j) * ew M (↑j) t).re
  simp [fsym, k] at e
  --> e : ∀ (t : ℕ), ff0 (40 + a) t 0 = ∑ x, rad a ↑x * (ew M (↑x) t).re
  rw [vg, show ite _ _ _ = ff0 (40 + a) t 0 from ite_eq_left_iff.2 fun _ => by simp [e, show t = M by omega]]
  --> ⊢ ∑ j, ‖ew M (↑j) t - 1‖ ^ 2 * (fun j => rad a ↑j) j = 2 * (ff0 (40 + a) 0 0 - ff0 (40 + a) t 0)
  simp [e, Complex.sq_norm, Complex.normSq_sub, ← sum_sub_distrib, Finset.mul_sum]
  --> ⊢ ∑ x, (Complex.normSq (ew M (↑x) t) + 1 - 2 * (ew M (↑x) t).re) * rad a ↑x = ∑ i, 2 * (rad a ↑i - rad a ↑i * (ew M (↑i) t).re)
  congr! 1; simp [← Complex.sq_norm]; /-> x✝ : Fin M;  a✝ : x✝ ∈ univ  ⊢ (1 + 1 - 2 * (ew M (↑x✝) t).re) * rad a ↑x✝ = 2 * (rad a ↑x✝ - rad a ↑x✝ * (ew M (↑x✝) t).re) -/ ring

include he in
lemma lg_le {j} (k : j < M + 1) : cx (zl j) - e ≠ 0 ∧
    |Real.log ‖cx (zl j) - e‖ - (-Real.log (‖cx (ql j)‖ / 3) - ∑ a ∈ range (nD j), qp j a 0 / a * chb e a)| ≤ lge j := by
  obtain ⟨t, -, rfl⟩ := ex_cos he
  --> t : ℝ;  he : |6 * Real.cos t| ≤ 6
  --> ⊢ cx (zl j) - ↑(6 * Real.cos t) ≠ 0 ∧ |Real.log ‖cx (zl j) - ↑(6 * Real.cos t)‖ - (-Real.log (‖cx (ql j)‖ / 3) - ∑ a ∈ range (nD j), qp j a 0 / ↑a * chb (6 * Real.cos t) a)| ≤ lge j
  obtain ⟨q1 : ‖cx (ql j)‖ < 1, l⟩ := h.free j k
  --> q1 : ‖cx (ql j)‖ < 1;  l : lge j ≤ 1
  have r := cx_qr j
  --> r : cx (qr j) = cx (zl j) * cx (ql j) * (↑3)⁻¹ - 1 - cx (ql j) * cx (ql j)
  have p (a) (k : a < nD j) : cx (qp j a) = cx (ql j) ^ a := by
    induction a with
    --> k : 0 < nD j  ⊢ cx (qp j 0) = cx (ql j) ^ 0
    | zero => simp [Complex.ext_iff, qp.eq_1 _ 0]
    --> n : ℕ;  ih : n < nD j → cx (qp j n) = cx (ql j) ^ n;  k : n + 1 < nD j
    --> ⊢ cx (qp j (n + 1)) = cx (ql j) ^ (n + 1)
    | succ n ih => simp [pow_succ, ← ih (by omega), Complex.ext_iff, qp.eq_1 _ (n + 1), k.not_gt, cm]
  set q := cx (ql j)
  --> ⊢ cx (zl j) - ↑(6 * Real.cos t) ≠ 0 ∧ |… - (-Real.log (‖q‖ / 3) - …)| ≤ lge j
  rw [show lge j = 2 * ‖q‖ ^ nD j / (1 - ‖q‖) + 2 * ‖cx (qr j)‖ / (1 - ‖q‖) ^ 2 from rfl, mul_div_assoc, mul_div_assoc] at l ⊢
  --> l : 2 * (‖q‖ ^ nD j / (1 - ‖q‖)) + 2 * (‖cx (qr j)‖ / (1 - ‖q‖) ^ 2) ≤ 1
  --> ⊢ cx (zl j) - ↑(6 * Real.cos t) ≠ 0 ∧ … ≤ 2 * (‖q‖ ^ nD j / (1 - ‖q‖)) + 2 * (‖cx (qr j)‖ / (1 - ‖q‖) ^ 2)
  have q2 := sub_pos.2 q1
  --> q2 : 0 < 1 - ‖q‖
  let F (t : ℝ) := 1 + -(q * Complex.exp (t * Complex.I))
  have f (t) : 1 - ‖q‖ ≤ ‖F t‖ := le_trans (by simp) (norm_sub_le_norm_add _ _)
  have f0 (t) := norm_pos_iff.1 (q2.trans_le (f t))
  --> f0 : ∀ (t : ℝ), F t ≠ 0
  have g (t) : |Real.log ‖F t‖ + ∑ a ∈ range (nD j), (q ^ a * Complex.exp (t * Complex.I) ^ a).re / a| ≤ ‖q‖ ^ nD j / (1 - ‖q‖) := by
    obtain ⟨n, e⟩ := Nat.exists_eq_succ_of_ne_zero (nD_le j).1
    --> n : ℕ;  e : nD j = n.succ
    simpa [e, F, Complex.logTaylor, pow_succ (-1 : ℂ), ← mul_pow, Complex.log_re, neg_div, ← div_eq_mul_inv] using (Complex.abs_re_le_norm _).trans
      ((Complex.norm_log_sub_logTaylor_le n (z := -(q * Complex.exp (t * Complex.I))) (by simpa)).trans (div_le_self (by simp; positivity) (by simp)))
  have a := mul_ne_zero (f0 t) (f0 (-t))
  --> a : F t * F (-t) ≠ 0
  have b : ‖cx (qr j) / (F t * F (-t))‖ ≤ ‖cx (qr j)‖ / (1 - ‖q‖) ^ 2 := by rw [norm_div, norm_mul, pow_two]; /-> ⊢ ‖cx (qr j)‖ / (‖F t‖ * ‖F (-t)‖) ≤ ‖cx (qr j)‖ / ((1 - ‖q‖) * (1 - ‖q‖)) -/ gcongr <;> apply f
  have c : q / 3 * (cx (zl j) - (6 * Real.cos t : ℝ)) = F t * F (-t) * (1 + cx (qr j) / (F t * F (-t))) := by
    rw [mul_one_add (_ * _), mul_div_cancel₀ _ a, r]; simp [F, Complex.cos, Complex.exp_neg]; field_simp; /-> ⊢ q * (cx (zl j) * Complex.exp (↑t * Complex.I) * 2 - 6 * (Complex.exp (↑t * Complex.I) ^ 2 + 1)) = 2 * (3 * (1 + -(q * Complex.exp (↑t * Complex.I))) * (Complex.exp (↑t * Complex.I) + -q) + Complex.exp (↑t * Complex.I) * (q * cx (zl j) - 3 - q ^ 2 * 3)) -/ ring
  generalize cx (qr j) / _ = z at b c
  --> z : ℂ;  b : ‖z‖ ≤ ‖cx (qr j)‖ / (1 - ‖q‖) ^ 2
  --> c : q / 3 * (cx (zl j) - ↑(6 * Real.cos t)) = F t * F (-t) * (1 + z)
  have : ‖z‖ ≤ 1 / 2 := by linarith [(abs_nonneg _).trans (g t)]
  have z0 : 1 + z ≠ 0 := fun e => by norm_num [← neg_eq_of_add_eq_zero_right e] at this
  have d := mul_ne_zero_iff.1 (c ▸ mul_ne_zero a z0)
  --> d : q / 3 ≠ 0 ∧ cx (zl j) - ↑(6 * Real.cos t) ≠ 0
  refine ⟨d.2, ?_⟩
  --> ⊢ |Real.log ‖cx (zl j) - ↑(6 * Real.cos t)‖ - (-Real.log (‖q‖ / 3) - ∑ a ∈ range (nD j), qp j a 0 / ↑a * chb (6 * Real.cos t) a)| ≤ 2 * (‖q‖ ^ nD j / (1 - ‖q‖)) + 2 * (‖cx (qr j)‖ / (1 - ‖q‖) ^ 2)
  apply congrArg (Real.log ‖·‖) at c
  --> c : Real.log ‖q / 3 * (cx (zl j) - ↑(6 * Real.cos t))‖ = Real.log ‖F t * F (-t) * (1 + z)‖
  simp only [norm_mul, Real.log_mul, ne_eq, norm_eq_zero, mul_eq_zero, d, f0, z0, or_self, not_false_eq_true] at c
  --> c : Real.log ‖q / 3‖ + Real.log ‖cx (zl j) - ↑(6 * Real.cos t)‖ = Real.log ‖F t‖ + Real.log ‖F (-t)‖ + Real.log ‖1 + z‖
  have u := (abs_add_le _ _).trans (add_le_add ((abs_add_le _ _).trans (add_le_add (g t) (g (-t)))) ((Complex.abs_re_le_norm _).trans (Complex.norm_log_one_add_half_le_self this)))
  --> u : |Real.log ‖F t‖ + ∑ a ∈ range (nD j), (q ^ a * Complex.exp (↑t * Complex.I) ^ a).re / ↑a + (Real.log ‖F (-t)‖ + ∑ a ∈ range (nD j), (q ^ a * Complex.exp (↑(-t) * Complex.I) ^ a).re / ↑a) + (Complex.log (1 + z)).re| ≤ ‖q‖ ^ nD j / (1 - ‖q‖) + ‖q‖ ^ nD j / (1 - ‖q‖) + 3 / 2 * ‖z‖
  rw [add_add_add_comm, ← sum_add_distrib, Complex.log_re, sum_congr rfl (g := fun a => qp j a 0 / a * chb (6 * Real.cos t) a) fun a k => by
    --> u : |Real.log ‖F t‖ + Real.log ‖F (-t)‖ + ∑ x ∈ range (nD j), ((q ^ x * Complex.exp (↑t * Complex.I) ^ x).re / ↑x + (q ^ x * Complex.exp (↑(-t) * Complex.I) ^ x).re / ↑x) + Real.log ‖1 + z‖| ≤ …
    --> a : ℕ;  k : a ∈ range (nD j)
    --> ⊢ (q ^ a * Complex.exp (↑t * Complex.I) ^ a).re / ↑a + (q ^ a * Complex.exp (↑(-t) * Complex.I) ^ a).re / ↑a = …
    rw [exp_pow, exp_pow, ← p a (mem_range.1 k), chb_cos]; cases a <;> simp; ring] at u
  --> u : |Real.log ‖F t‖ + Real.log ‖F (-t)‖ + ∑ a ∈ range (nD j), qp j a 0 / ↑a * chb (6 * Real.cos t) a + Real.log ‖1 + z‖| ≤ …
  rw [norm_div, Complex.norm_ofNat] at c
  --> c : Real.log (‖q‖ / 3) + … = …
  exact (congrArg abs (by linarith)).trans_le (u.trans (by linarith [norm_nonneg z]))

include he in
lemma Bc_le : 1 + (e + mu) / (2 * M) ≠ 0 ∧ ∃ y : ℝ, |y| ≤ 0.566 * (e + mu) ^ 2 / M ^ 2 ∧ Bc e = Real.exp ((y - e - mu) / M) := by
  have m := M_pos
  --> m : 0 < ↑M
  have a : |(e + mu) / (2 * M)| ≤ 3.39 / M := by
    grw [abs_div, abs_add_le, he, h.model.2.2.2.1]; simp; field_simp; /-> ⊢ 6 + 0.78 ≤ 2 * 3.39 -/ norm_num
  have b : |(e + mu) / (2 * M)| ≤ 0.001 := by grw [a, ← M_ge]; /-> ⊢ 3.39 / ↑8192 ≤ 1e-3 -/ norm_num
  rw [Bc]; simp only [sub_sub]
  --> ⊢ 1 + (e + mu) / (2 * ↑M) ≠ 0 ∧ ∃ y, |y| ≤ 0.566 * (e + mu) ^ 2 / ↑M ^ 2 ∧ (1 - (e + mu) / (2 * ↑M)) / (1 + (e + mu) / (2 * ↑M)) = Real.exp ((y - (e + mu)) / ↑M)
  obtain ⟨x, k⟩ : ∃ x, e + mu = x * (2 * M) := ⟨_, (div_mul_cancel₀ _ (by positivity)).symm⟩
  rw [k, mul_div_cancel_right₀ _ (by positivity)] at a b ⊢
  --> b : |x| ≤ 1e-3;  a : |x| ≤ 3.39 / ↑M
  --> ⊢ 1 + x ≠ 0 ∧ ∃ y, |y| ≤ 0.566 * (x * (2 * ↑M)) ^ 2 / ↑M ^ 2 ∧ (1 - x) / (1 + x) = Real.exp ((y - x * (2 * ↑M)) / ↑M)
  have : 0 < 1 + x := by linarith [neg_abs_le x]
  have : 0 < 1 - x := by linarith [le_abs_self x]
  have c := Real.sum_range_sub_log_div_le (x := x) (by linarith) 2
  --> c : |1 / 2 * Real.log ((1 + x) / (1 - x)) - ∑ i ∈ range 2, x ^ (2 * i + 1) / (2 * ↑i + 1)| ≤ |x| ^ (2 * 2 + 1) / (1 - x ^ 2)
  refine ⟨by positivity, 2 * M * (x - 1 / 2 * Real.log ((1 + x) / (1 - x))), ?_, ?_⟩
  --> ⊢ |2 * ↑M * (x - 1 / 2 * Real.log ((1 + x) / (1 - x)))| ≤ 0.566 * (x * (2 * ↑M)) ^ 2 / ↑M ^ 2
  · generalize 1 / 2 * Real.log _ = y at c
    --> y : ℝ;  c : |y - ∑ i ∈ range 2, x ^ (2 * i + 1) / (2 * ↑i + 1)| ≤ |x| ^ (2 * 2 + 1) / (1 - x ^ 2)
    --> ⊢ |2 * ↑M * (x - y)| ≤ 0.566 * (x * (2 * ↑M)) ^ 2 / ↑M ^ 2
    replace c := c.trans (c := |x| ^ 3 * 0.001 ^ 2 / (1 - 0.001 ^ 2)) (by rw [pow_add _ 3 2, ← sq_abs x]; /-> ⊢ |x| ^ 3 * |x| ^ 2 / (1 - |x| ^ 2) ≤ |x| ^ 3 * 1e-3 ^ 2 / (1 - 1e-3 ^ 2) -/ gcongr)
    --> c : |y - ∑ i ∈ range 2, x ^ (2 * i + 1) / (2 * ↑i + 1)| ≤ |x| ^ 3 * 1e-3 ^ 2 / (1 - 1e-3 ^ 2)
    grw [abs_mul, show x - y = -(y - ∑ i ∈ range 2, x ^ (2 * i + 1) / (2 * i + 1) + x ^ 3 / 3) by simp [sum_range_succ]; /-> ⊢ x - y = -(x ^ 3 / 3) + (x + x ^ 3 / (2 + 1) - y) -/ ring,
      abs_neg, abs_add_le, c, abs_div, abs_pow, pow_succ |x| 2, sq_abs, a]
    --> ⊢ |2 * ↑M| * (x ^ 2 * (3.39 / ↑M) * 1e-3 ^ 2 / (1 - 1e-3 ^ 2) + x ^ 2 * (3.39 / ↑M) / |3|) ≤ 0.566 * (x * (2 * ↑M)) ^ 2 / ↑M ^ 2
    norm_num; field_simp; norm_num; /-> ⊢ x ^ 2 * 339 * 1000002 * 500 ≤ 2 * x ^ 2 * 100 * 999999 * 3 * 283 -/ linarith [sq_nonneg x]
  --> ⊢ (1 - x) / (1 + x) = Real.exp ((2 * ↑M * (x - 1 / 2 * Real.log ((1 + x) / (1 - x))) - x * (2 * ↑M)) / ↑M)
  · rw [← inv_div, ← Real.exp_log (x := _⁻¹) (by positivity), Real.log_inv]; congr 1; field_simp; /-> ⊢ -Real.log ((1 + x) / (1 - x)) = x * 2 - Real.log ((1 + x) / (1 - x)) - x * 2 -/ ring

end Hub
end
end

section -- H.Trot

noncomputable section
namespace Hub
open Finset Matrix
open scoped BigOperators ComplexConjugate
set_option autoImplicit false
set_option maxHeartbeats 400000
open Filter Topology
open scoped Pointwise
variable {n : Type*} [Fintype n] [DecidableEq n]
local notation "Mat" => Matrix n n ℝ

def Orth (U : Mat) : Prop := U * Uᵀ = 1 ∧ Uᵀ * U = 1
def spc (U : Mat) (d : n → ℝ) : Mat := Uᵀ * diagonal d * U
def qf (Y : Mat) (v : n → ℝ) : ℝ := v ⬝ᵥ Y *ᵥ v
def ex (t : ℝ) (Y : Mat) : Mat := NormedSpace.exp (t • Y)

lemma spectral {Y : Mat} (h : Yᵀ = Y) : ∃ U d, Orth U ∧ Y = spc U d := by
  have h : Y.IsHermitian := h
  exact ⟨h.eigenvectorUnitary.1ᵀ, h.eigenvalues, h.eigenvectorUnitary.2, h.spectral_theorem⟩

variable {U : Matrix n n ℝ}
lemma Orth.mul (h : Orth U) (d e) : spc U d * spc U e = spc U (d * e) := by
  simp only [spc, mul_assoc]; rw [← mul_assoc U, h.1, one_mul, ← mul_assoc (diagonal d)]; /-> ⊢ Uᵀ * (diagonal d * diagonal e * U) = Uᵀ * (diagonal (d * e) * U) -/ simp [Pi.mul_def]
lemma Orth.pow (h : Orth U) (d) (k : ℕ) : spc U d ^ k = spc U (d ^ k) := by
  induction k with
  --> ⊢ spc U d ^ 0 = spc U (d ^ 0)
  | zero => simp [spc, h.2]
  --> ih : spc U d ^ k = spc U (d ^ k)  ⊢ spc U d ^ (k + 1) = spc U (d ^ (k + 1))
  | succ k ih => rw [pow_succ, ih, h.mul, pow_succ]
lemma Orth.exp (h : Orth U) (d) : NormedSpace.exp (spc U d) = spc U fun i => Real.exp (d i) :=
  (exp_units_conj ⟨Uᵀ, U, h.2, h.1⟩ _).trans (by simp [spc, exp_diagonal, Real.exp_eq_exp_ℝ, Pi.exp_def])
lemma Orth.trace (h : Orth U) (d) : trace (spc U d) = ∑ i, d i := by rw [spc, trace_mul_cycle]; /-> ⊢ (U * Uᵀ * diagonal d).trace = ∑ i, d i -/ simp [h.1]
lemma smul_spc (t : ℝ) (d) : t • spc U d = spc U (t • d) := by simp [spc]
lemma spc_tr (d) : (spc U d)ᵀ = spc U d := by simp [spc, mul_assoc]
lemma qf_conj (A Y : Mat) (v) : qf (Aᵀ * Y * A) v = qf Y (A *ᵥ v) := by
  rw [qf, ← mulVec_mulVec, ← mulVec_mulVec, dotProduct_mulVec, vecMul_transpose]; /-> ⊢ A *ᵥ v ⬝ᵥ Y *ᵥ A *ᵥ v = qf Y (A *ᵥ v) -/ rfl
lemma qf_spc (d v) : qf (spc U d) v = ∑ i, ((U *ᵥ v) i * (U *ᵥ v) i) * d i := by
  rw [spc, qf_conj]; /-> ⊢ qf (diagonal d) (U *ᵥ v) = ∑ i, (U *ᵥ v) i * (U *ᵥ v) i * d i -/ exact sum_congr rfl fun i _ => by rw [mulVec_diagonal]; /-> i : n;  x✝ : i ∈ univ  ⊢ (U *ᵥ v) i * (d i * (U *ᵥ v) i) = (U *ᵥ v) i * (U *ᵥ v) i * d i -/ ring
lemma qf_add (A B : Mat) (v) : qf (A + B) v = qf A v + qf B v := by simp [qf, add_mulVec]
lemma qf_smul (t : ℝ) (A : Mat) (v) : qf (t • A) v = t * qf A v := by simp [qf, smul_mulVec]
lemma qf_one (v : n → ℝ) : qf 1 v = v ⬝ᵥ v := by simp [qf]
lemma qf_sum {ι : Type*} (s : Finset ι) (A : ι → Mat) (v) : qf (∑ i ∈ s, A i) v = ∑ i ∈ s, qf (A i) v := by
  simp [qf, sum_mulVec, dotProduct_sum]
lemma qf_tr (A : Mat) (v) : qf Aᵀ v = qf A v := by
  rw [qf, dotProduct_mulVec, vecMul_transpose, dotProduct_comm]; /-> ⊢ v ⬝ᵥ A *ᵥ v = qf A v -/ rfl
lemma qf_nonneg (A : Mat) (v) : 0 ≤ qf (A * Aᵀ) v := (posSemidef_self_mul_conjTranspose A).dotProduct_mulVec_nonneg v
lemma Orth.norm (h : Orth U) {v} (hv : v ⬝ᵥ v = 1) : ∑ i, (U *ᵥ v) i * (U *ᵥ v) i = 1 := by
  simpa [spc, h.2, qf_one, hv] using (qf_spc (U := U) 1 v).symm
lemma Orth.dot (h : Orth U) (i j) : U i ⬝ᵥ U j = if i = j then 1 else 0 := congrFun₂ h.1 i j
lemma Orth.unit (h : Orth U) (i) : U i ⬝ᵥ U i = 1 := by simp [h.dot]
lemma Orth.eig (h : Orth U) (d i) : qf (spc U d) (U i) = d i := by simp [qf_spc, mulVec, h.dot]
lemma Orth.mem (h : Orth U) {d v} (hv : v ⬝ᵥ v = 1) {a b} (hd : ∀ i, d i ∈ Set.Icc a b) :
    qf (spc U d) v ∈ Set.Icc a b :=
  qf_spc d v ▸ (convex_Icc a b).sum_mem (fun _ _ => mul_self_nonneg _) (h.norm hv) fun i _ => hd i

def IsTr (P : Mat) (f : ℝ → ℝ) (t : ℝ) : Prop := ∃ U d, Orth U ∧ P = spc U d ∧ t = ∑ i, f (d i)
lemma isTr_pow {P : Mat} (h : Pᵀ = P) (k : ℕ) : IsTr P (· ^ k) (trace (P ^ k)) := by
  obtain ⟨U, d, h, e⟩ := spectral h; /-> U : Mat;  d : n → ℝ;  h : Orth U;  e : P = spc U d -/ exact ⟨U, d, h, e, by simp [e, h.pow, h.trace]⟩
lemma isTr_exp {P : Mat} (h : Pᵀ = P) : IsTr P Real.exp (trace (NormedSpace.exp P)) := by
  obtain ⟨U, d, h, e⟩ := spectral h; exact ⟨U, d, h, e, by simp [e, h.exp, h.trace]⟩
lemma IsTr.peierls {P : Mat} {f t s} (h : IsTr P f t) (hf : ConvexOn ℝ s f) (hs : ∀ v, qf P v ∈ s)
    (hU : Orth U) : ∑ i, f (qf P (U i)) ≤ t := by
  obtain ⟨V, d, h, rfl, rfl⟩ := h
  --> V : Mat;  d : n → ℝ;  h : Orth V;  hs : ∀ (v : n → ℝ), qf (spc V d) v ∈ s
  --> ⊢ ∑ i, f (qf (spc V d) (U i)) ≤ ∑ i, f (d i)
  simp only [qf_spc]
  --> ⊢ ∑ x, f (∑ i, (V *ᵥ U x) i * (V *ᵥ U x) i * d i) ≤ ∑ i, f (d i)
  refine (sum_le_sum fun i _ => hf.map_sum_le (fun _ _ => mul_self_nonneg _) (h.norm (hU.unit i))
    (p := d) fun j _ => h.eig d j ▸ hs _).trans_eq (sum_comm.trans (sum_congr rfl fun j _ => ?_))
  --> j : n;  x✝ : j ∈ univ  ⊢ ∑ x, ((V *ᵥ U x) j * (V *ᵥ U x) j) • f (d j) = f (d j)
  have := hU.norm (h.unit j)
  --> this : ∑ i, (U *ᵥ V j) i * (U *ᵥ V j) i = 1
  simp only [mulVec, dotProduct_comm _ (V j)] at this
  --> this : (∑ x, (V j ⬝ᵥ fun j => U x j) * V j ⬝ᵥ fun j => U x j) = 1
  simp [← Finset.sum_mul, mulVec, this]
lemma IsTr.le {P Q : Mat} {f g t t' s} (h : IsTr P f t) (h' : IsTr Q g t') (hg : ConvexOn ℝ s g)
    (hs : ∀ v, qf Q v ∈ s) {c} (c0 : 0 ≤ c) (H : ∀ v, v ⬝ᵥ v = 1 → f (qf P v) ≤ c * g (qf Q v)) : t ≤ c * t' := by
  obtain ⟨U, d, h, rfl, rfl⟩ := h
  --> U : Mat;  d : n → ℝ;  h : Orth U;  H : ∀ (v : n → ℝ), v ⬝ᵥ v = 1 → f (qf (spc U d) v) ≤ c * g (qf Q v)
  --> ⊢ ∑ i, f (d i) ≤ c * t'
  grw [← h'.peierls hg hs h, Finset.mul_sum]
  --> ⊢ ∑ i, f (d i) ≤ ∑ i, c * g (qf Q (U i))
  exact sum_le_sum fun i _ => h.eig d i ▸ H _ (h.unit i)

lemma trace_pow_comm (A B : Mat) (k : ℕ) : trace ((A * B) ^ k) = trace ((B * A) ^ k) := by
  cases k with
  --> ⊢ ((A * B) ^ 0).trace = ((B * A) ^ 0).trace
  | zero => rfl
  --> ⊢ ((A * B) ^ (k + 1)).trace = ((B * A) ^ (k + 1)).trace
  | succ k => rw [pow_succ, ← mul_assoc, mul_pow_mul, trace_mul_cycle, pow_succ']

lemma holder (b : ℝ) (k : ℕ) : ∀ Y ∈ {X : Mat | trace ((X * Xᵀ) ^ 2 ^ k) ≤ b} ^ 2 ^ (k + 1), trace Y ≤ b := by
  induction k with
  | zero =>
    --> ⊢ ∀ Y ∈ {X | ((X * Xᵀ) ^ 2 ^ 0).trace ≤ b} ^ 2 ^ (0 + 1), Y.trace ≤ b
    simp only [pow_zero, pow_one, zero_add, pow_two]
    --> ⊢ ∀ Y ∈ {X | (X * Xᵀ).trace ≤ b} * {X | (X * Xᵀ).trace ≤ b}, Y.trace ≤ b
    rintro _ ⟨X, hX : _ ≤ b, Y, hY : _ ≤ b, rfl⟩
    --> X : Mat;  hX : (X * Xᵀ).trace ≤ b;  Y : Mat;  hY : (Y * Yᵀ).trace ≤ b
    --> ⊢ ((fun x1 x2 => x1 * x2) X Y).trace ≤ b
    have := (posSemidef_self_mul_conjTranspose (X - Yᵀ)).trace_nonneg
    --> this : 0 ≤ ((X - Yᵀ) * (X - Yᵀ)ᴴ).trace
    simp [sub_mul, mul_sub, trace_transpose_mul X, trace_mul_comm Yᵀ] at this
    --> this : (X * Y).trace ≤ (X * Xᵀ).trace - (X * Y).trace + (Y * Yᵀ).trace
    linarith
  | succ k ih =>
    --> ih : ∀ Y ∈ {X | ((X * Xᵀ) ^ 2 ^ k).trace ≤ b} ^ 2 ^ (k + 1), Y.trace ≤ b
    --> ⊢ ∀ Y ∈ {X | ((X * Xᵀ) ^ 2 ^ (k + 1)).trace ≤ b} ^ 2 ^ (k + 1 + 1), Y.trace ≤ b
    rw [pow_succ' 2 (k + 1), pow_mul]
    --> ⊢ ∀ Y ∈ ({X | ((X * Xᵀ) ^ 2 ^ (k + 1)).trace ≤ b} ^ 2) ^ 2 ^ (k + 1), Y.trace ≤ b
    refine fun Y h => ih Y (Set.pow_subset_pow_left ?_ h)
    --> Y : Mat;  h : Y ∈ ({X | ((X * Xᵀ) ^ 2 ^ (k + 1)).trace ≤ b} ^ 2) ^ 2 ^ (k + 1)
    --> ⊢ {X | ((X * Xᵀ) ^ 2 ^ (k + 1)).trace ≤ b} ^ 2 ⊆ {X | ((X * Xᵀ) ^ 2 ^ k).trace ≤ b}
    rw [pow_two]
    --> ⊢ … * {X | ((X * Xᵀ) ^ 2 ^ (k + 1)).trace ≤ b} ⊆ {X | ((X * Xᵀ) ^ 2 ^ k).trace ≤ b}
    rintro _ ⟨X, hX : _ ≤ b, Y, hY : _ ≤ b, rfl⟩
    --> h : Y✝ ∈ ({X | ((X * Xᵀ) ^ 2 ^ (k + 1)).trace ≤ b} ^ 2) ^ 2 ^ (k + 1);  X : Mat
    --> hX : ((X * Xᵀ) ^ 2 ^ (k + 1)).trace ≤ b;  hY : ((Y * Yᵀ) ^ 2 ^ (k + 1)).trace ≤ b
    --> ⊢ (fun x1 x2 => x1 * x2) X Y ∈ {X | ((X * Xᵀ) ^ 2 ^ k).trace ≤ b}
    rw [trace_pow_comm] at hX
    --> hX : ((Xᵀ * X) ^ 2 ^ (k + 1)).trace ≤ b
    rw [pow_succ', pow_mul, pow_two] at ih hX hY
    --> ih : ∀ Y ∈ ({X | ((X * Xᵀ) ^ 2 ^ k).trace ≤ b} * {X | ((X * Xᵀ) ^ 2 ^ k).trace ≤ b}) ^ 2 ^ k, Y.trace ≤ b
    --> hX : ((Xᵀ * X * (Xᵀ * X)) ^ 2 ^ k).trace ≤ b;  hY : ((Y * Yᵀ * (Y * Yᵀ)) ^ 2 ^ k).trace ≤ b
    refine le_trans (Eq.le ?_) (ih _ (Set.pow_mem_pow (Set.mul_mem_mul (a := Xᵀ * X) (b := Y * Yᵀ) (by simpa) (by simpa))))
    --> ⊢ (((fun x1 x2 => x1 * x2) X Y * ((fun x1 x2 => x1 * x2) X Y)ᵀ) ^ 2 ^ k).trace = ((Xᵀ * X * (Y * Yᵀ)) ^ 2 ^ k).trace
    rw [mul_assoc Xᵀ, trace_pow_comm Xᵀ]; /-> ⊢ … = ((X * (Y * Yᵀ) * Xᵀ) ^ 2 ^ k).trace -/ simp [mul_assoc]

lemma ex_add (s t) (Y : Mat) : ex s Y * ex t Y = ex (s + t) Y := by
  rw [ex, ex, ex, add_smul, exp_add_of_commute _ _ (((Commute.refl Y).smul_left s).smul_right t)]
@[simp] lemma ex_zero (Y : Mat) : ex 0 Y = 1 := by simp [ex]
lemma ex_tr (t) (Y : Mat) : (ex t Y)ᵀ = ex t Yᵀ := by simp [ex, ← exp_transpose]
lemma ex_slope {Y : Mat} (hY : Yᵀ = Y) : ∃ Q : ℝ → Mat, Continuous Q ∧ Q 0 = Y ∧ ∀ t, ex t Y = 1 + t • Q t := by
  obtain ⟨U, d, h, rfl⟩ := spectral hY
  --> U : Mat;  d : n → ℝ;  h : Orth U;  hY : (spc U d)ᵀ = spc U d
  --> ⊢ ∃ Q, Continuous Q ∧ Q 0 = spc U d ∧ ∀ (t : ℝ), ex t (spc U d) = 1 + t • Q t
  have c : Continuous (dslope Real.exp 0) := continuousOn_univ.1
    ((continuousOn_dslope univ_mem).2 ⟨by fun_prop, by fun_prop⟩)
  refine ⟨fun t => spc U fun i => d i * dslope Real.exp 0 (t * d i), by unfold spc; fun_prop, by simp, fun t => ?_⟩
  --> t : ℝ  ⊢ ex t (spc U d) = 1 + t • (fun t => spc U fun i => d i * dslope Real.exp 0 (t * d i)) t
  rw [ex, smul_spc, smul_spc, h.exp, ← pow_zero (spc U d), h.pow]
  --> ⊢ (spc U fun i => Real.exp ((t • d) i)) = spc U (d ^ 0) + spc U (t • fun i => d i * dslope Real.exp 0 (t * d i))
  simp only [spc, ← add_mul, ← mul_add, diagonal_add]
  --> ⊢ (Uᵀ * diagonal fun i => Real.exp ((t • d) i)) * U = (Uᵀ * diagonal fun i => (d ^ 0) i + … i) * U
  congr! 4 with i
  --> i : n  ⊢ Real.exp ((t • d) i) = (d ^ 0) i + (t • fun i => d i * dslope Real.exp 0 (t * d i)) i
  have := sub_smul_dslope Real.exp 0 (t * d i)
  --> this : (t * d i - 0) • dslope Real.exp 0 (t * d i) = Real.exp (t * d i) - Real.exp 0
  simp only [sub_zero, smul_eq_mul, mul_assoc] at this; /-> this : t * (d i * dslope Real.exp 0 (t * d i)) = Real.exp (t * d i) - Real.exp 0 -/ simp [this]

def trot (V K : Mat) (k : ℕ) : ℝ := trace ((ex (2 ^ k)⁻¹ V * ex (2 ^ k)⁻¹ K) ^ 2 ^ k)

variable {V K : Matrix n n ℝ} (hV : Vᵀ = V) (hK : Kᵀ = K)
lemma eps_lim : Tendsto (fun k : ℕ => ((2:ℝ) ^ (k + 1))⁻¹) atTop (𝓝 0) :=
  ((tendsto_pow_atTop_atTop_of_one_lt one_lt_two).comp (tendsto_add_atTop_nat 1)).inv_tendsto_atTop
include hV hK

lemma trot_slope : ∃ q : ℝ × ℝ × (n → ℝ) → ℝ, Continuous q ∧
    (∀ t v, q (0, t, v) = qf V v + qf (ex t V * K * ex (-t) V) v) ∧ ∀ e t v, v ⬝ᵥ v = 1 →
    qf (ex e V * (ex t V * ex e K * ex (-t) V) * (ex e V * (ex t V * ex e K * ex (-t) V))ᵀ) v = 1 + 2 * e * q (e, t, v) := by
  obtain ⟨A, a1, a2, a3⟩ := ex_slope hV
  --> A : ℝ → Mat;  a1 : Continuous A;  a2 : A 0 = V;  a3 : ∀ (t : ℝ), ex t V = 1 + t • A t
  obtain ⟨B, b1, b2, b3⟩ := ex_slope hK
  --> B : ℝ → Mat;  b1 : Continuous B;  b2 : B 0 = K;  b3 : ∀ (t : ℝ), ex t K = 1 + t • B t
  let Q (e t : ℝ) := A e + ex e V * (ex t V * B e * ex (-t) V)
  refine ⟨fun p => qf (Q p.1 p.2.1) p.2.2 + p.1 / 2 * qf (Q p.1 p.2.1 * (Q p.1 p.2.1)ᵀ) p.2.2,
    by simp only [Q, a3, qf]; fun_prop, by simp [Q, a2, b2, qf_add], fun e t v hv => ?_⟩
  --> e t : ℝ;  v : n → ℝ;  hv : v ⬝ᵥ v = 1
  --> ⊢ … = 1 + 2 * e * (fun p => qf (Q p.1 p.2.1) p.2.2 + p.1 / 2 * qf (Q p.1 p.2.1 * (Q p.1 p.2.1)ᵀ) p.2.2) (e, t, v)
  have : ex e V * (ex t V * ex e K * ex (-t) V) = 1 + e • Q e t := by
    simp [Q, b3, mul_add, add_mul, ex_add, ← add_assoc, ← a3]
  simp [this, mul_add, add_mul, qf_add, qf_smul, qf_one, hv, qf_tr]; /-> ⊢ 1 + e * qf (Q e t) v + (e * qf (Q e t) v + e * (e * qf (Q e t * (Q e t)ᵀ) v)) = 1 + (2 * e * qf (Q e t) v + 2 * e * (e / 2 * qf (Q e t * (Q e t)ᵀ) v)) -/ ring

lemma trot_eq (k) : trot V K k = trace ((ex (2 ^ (k + 1))⁻¹ V * ex (2 ^ (k + 1))⁻¹ K *
    (ex (2 ^ (k + 1))⁻¹ V * ex (2 ^ (k + 1))⁻¹ K)ᵀ) ^ 2 ^ k) := by
  rw [transpose_mul, ← mul_assoc, trace_pow_comm, trot, show ((2:ℝ) ^ k)⁻¹ = (2 ^ (k + 1))⁻¹ + (2 ^ (k + 1))⁻¹ by ring]
  --> ⊢ ((ex ((2 ^ (k + 1))⁻¹ + (2 ^ (k + 1))⁻¹) V * ex ((2 ^ (k + 1))⁻¹ + (2 ^ (k + 1))⁻¹) K) ^ 2 ^ k).trace = (((ex (2 ^ (k + 1))⁻¹ V)ᵀ * (… * (ex (2 ^ (k + 1))⁻¹ K)ᵀ)) ^ 2 ^ k).trace
  simp only [← ex_add, ex_tr, hV, hK, mul_assoc]

theorem golden (k) : trace (NormedSpace.exp (V + K)) ≤ trot V K k := by
  have anti : Antitone (trot V K) := antitone_nat_of_succ_le fun k =>
    holder _ k _ (Set.pow_mem_pow (trot_eq hV hK k).ge)
  obtain ⟨q, q1, q2, q3⟩ := trot_slope hV hK
  --> q : ℝ × ℝ × (n → ℝ) → ℝ;  q1 : Continuous q
  --> q2 : ∀ (t : ℝ) (v : n → ℝ), q (0, t, v) = qf V v + qf (ex t V * K * ex (-t) V) v
  --> q3 : ∀ (e t : ℝ) (v : n → ℝ), v ⬝ᵥ v = 1 → qf (ex e V * (ex t V * ex e K * ex (-t) V) * (ex e V * (ex t V * ex e K * ex (-t) V))ᵀ) v = 1 + 2 * e * q (e, t, v)
  obtain ⟨U, d, h, e⟩ := spectral (Y := V + K) (by simp [hV, hK])
  --> U : Mat;  d : n → ℝ;  h : Orth U;  e : V + K = spc U d
  rw [e, h.exp, h.trace]
  --> ⊢ ∑ i, Real.exp (d i) ≤ trot V K k
  refine le_of_tendsto (x := atTop) (f := fun j : ℕ => ∑ i, (1 + 2 * (2 ^ (j + 1))⁻¹ * q ((2 ^ (j + 1))⁻¹, 0, U i)) ^ 2 ^ j)
    (tendsto_finset_sum _ fun i _ => ?_) ((eventually_ge_atTop k).mono fun j hj => le_trans ?_ (anti hj))
  --> i : n;  x✝ : i ∈ univ
  --> ⊢ Tendsto (fun j => (1 + 2 * (2 ^ (j + 1))⁻¹ * q ((2 ^ (j + 1))⁻¹, 0, U i)) ^ 2 ^ j) atTop (𝓝 (Real.exp (d i)))
  · refine ((Real.tendsto_one_add_pow_exp_of_tendsto (g := fun m => q (2⁻¹ / m, 0, U i) / m) ?_).comp
      (tendsto_pow_atTop_atTop_of_one_lt one_lt_two)).congr fun j => by simp; /-> j : ℕ  ⊢ (1 + q (2⁻¹ / 2 ^ j, 0, U i) / 2 ^ j) ^ 2 ^ j = … -/ ring_nf
    --> ⊢ Tendsto (fun n_1 => ↑n_1 * (q (2⁻¹ / ↑n_1, 0, U i) / ↑n_1)) atTop (𝓝 (d i))
    rw [show d i = q (0, 0, U i) by simp [q2, ← qf_add, e, h.eig]]
    --> ⊢ Tendsto (fun n_1 => ↑n_1 * (q (2⁻¹ / ↑n_1, 0, U i) / ↑n_1)) atTop (𝓝 (q (0, 0, U i)))
    refine ((q1.tendsto _).comp ((tendsto_const_div_atTop_nhds_zero_nat 2⁻¹).prodMk_nhds tendsto_const_nhds)).congr' ?_
    --> ⊢ (q ∘ fun c => (2⁻¹ / ↑c, 0, U i)) =ᶠ[atTop] fun n_1 => ↑n_1 * (q (2⁻¹ / ↑n_1, 0, U i) / ↑n_1)
    filter_upwards [eventually_ne_atTop 0] with m hm
    --> m : ℕ;  hm : m ≠ 0  ⊢ (q ∘ fun c => (2⁻¹ / ↑c, 0, U i)) m = ↑m * (q (2⁻¹ / ↑m, 0, U i) / ↑m)
    simp [mul_div_cancel₀, hm]
  --> j : ℕ;  hj : k ≤ j
  --> ⊢ ∑ i, (1 + 2 * (2 ^ (j + 1))⁻¹ * q ((2 ^ (j + 1))⁻¹, 0, U i)) ^ 2 ^ j ≤ trot V K j
  · rw [trot_eq hV hK]
    --> ⊢ … ≤ ((ex (2 ^ (j + 1))⁻¹ V * ex (2 ^ (j + 1))⁻¹ K * (ex (2 ^ (j + 1))⁻¹ V * ex (2 ^ (j + 1))⁻¹ K)ᵀ) ^ 2 ^ j).trace
    refine le_trans (Eq.le ?_) ((isTr_pow (by simp) _).peierls (convexOn_pow _) (qf_nonneg _) h)
    --> ⊢ … = ∑ i, qf … (U i) ^ 2 ^ j
    simp [← q3, h.unit]

theorem golden_rev (k) (c : ℝ) (H : ∀ t ∈ Set.Icc (0:ℝ) (2 ^ k)⁻¹, ∀ v, v ⬝ᵥ v = 1 →
    qf (ex t V * K * ex (-t) V) v < qf K v + c) : trot V K k ≤ Real.exp c * trace (NormedSpace.exp (V + K)) := by
  obtain ⟨q, q1, q2, q3⟩ := trot_slope hV hK
  --> q : ℝ × ℝ × (n → ℝ) → ℝ;  q1 : Continuous q
  --> q2 : ∀ (t : ℝ) (v : n → ℝ), q (0, t, v) = qf V v + qf (ex t V * K * ex (-t) V) v
  --> q3 : ∀ (e t : ℝ) (v : n → ℝ), v ⬝ᵥ v = 1 → qf (ex e V * (ex t V * ex e K * ex (-t) V) * (ex e V * (ex t V * ex e K * ex (-t) V))ᵀ) v = 1 + 2 * e * q (e, t, v)
  have cp : IsCompact {v : n → ℝ | v ⬝ᵥ v = 1} := (isCompact_closedBall 0 1).of_isClosed_subset
    (isClosed_eq (by fun_prop) (by fun_prop)) fun v hv => mem_closedBall_zero_iff.2 <|
      (pi_norm_le_iff_of_nonneg zero_le_one).2 fun i => abs_le_one_iff_mul_self_le_one.2
        ((single_le_sum (fun i _ => mul_self_nonneg (v i)) (mem_univ i)).trans_eq hv)
  have ev := (isCompact_Icc.prod cp).eventually_forall_of_forall_eventually (x₀ := (0:ℝ))
    (P := fun e p => q (e, p) < c + qf (V + K) p.2) fun p hp => q1.continuousAt.eventually_lt
      (by unfold qf; apply Continuous.continuousAt; fun_prop) (by rw [q2, qf_add]; /-> p : ℝ × (n → ℝ);  hp : p ∈ Set.Icc ?m.240 ?m.241 ×ˢ {v | v ⬝ᵥ v = 1}  ⊢ qf V p.2 + qf (ex p.1 V * K * ex (-p.1) V) p.2 < c + (qf V (0, p).2.2 + qf K (0, p).2.2) -/ linarith [H _ hp.1 _ hp.2])
  --> ev : ∀ᶠ (x : ℝ) in 𝓝 0, ∀ y ∈ Set.Icc 0 (2 ^ k)⁻¹ ×ˢ {v | v ⬝ᵥ v = 1}, q (x, y) < c + qf (V + K) y.2
  obtain ⟨j, hj⟩ := ((eps_lim.comp (tendsto_add_atTop_nat k)).eventually ev).exists
  --> j : ℕ
  --> hj : ∀ y ∈ Set.Icc 0 (2 ^ k)⁻¹ ×ˢ {v | v ⬝ᵥ v = 1}, q (((fun k => (2 ^ (k + 1))⁻¹) ∘ fun a => a + k) j, y) < c + qf (V + K) y.2
  obtain ⟨e, he⟩ : ∃ e : ℝ, e = (2 ^ (j + k + 1))⁻¹ := ⟨_, rfl⟩
  simp only [Function.comp_apply, ← he] at hj
  --> hj : ∀ y ∈ Set.Icc 0 (2 ^ k)⁻¹ ×ˢ {v | v ⬝ᵥ v = 1}, q (e, y) < c + qf (V + K) y.2
  have e0 : 0 < e := by rw [he]; /-> ⊢ 0 < (2 ^ (j + k + 1))⁻¹ -/ positivity
  have e1 : (2 ^ k)⁻¹ = (2 ^ (j + 1) : ℕ) * e := by rw [he]; push_cast; field_simp; /-> ⊢ 2 ^ (j + k + 1) = 2 ^ k * 2 ^ (j + 1) -/ ring
  apply holder _ (j + k)
  --> ⊢ (ex (2 ^ k)⁻¹ V * ex (2 ^ k)⁻¹ K) ^ 2 ^ k ∈ {X | ((X * Xᵀ) ^ 2 ^ (j + k)).trace ≤ …} ^ 2 ^ (j + k + 1)
  rw [add_right_comm, pow_add 2 (j + 1), pow_mul, e1]
  --> ⊢ (ex (↑(2 ^ (j + 1)) * e) V * ex (↑(2 ^ (j + 1)) * e) K) ^ 2 ^ k ∈ (… ^ 2 ^ (j + 1)) ^ 2 ^ k
  apply Set.pow_mem_pow
  --> ⊢ ex (↑(2 ^ (j + 1)) * e) V * ex (↑(2 ^ (j + 1)) * e) K ∈ … ^ 2 ^ (j + 1)
  rw [e1] at hj
  --> hj : ∀ y ∈ Set.Icc 0 (↑(2 ^ (j + 1)) * e) ×ˢ {v | v ⬝ᵥ v = 1}, q (e, y) < c + qf (V + K) y.2
  generalize 2 ^ (j + 1) = m at hj
  --> m : ℕ;  hj : ∀ y ∈ Set.Icc 0 (↑m * e) ×ˢ {v | v ⬝ᵥ v = 1}, q (e, y) < c + qf (V + K) y.2
  --> ⊢ ex (↑m * e) V * ex (↑m * e) K ∈ … ^ m
  induction m with
  --> hj : ∀ y ∈ Set.Icc 0 (↑0 * e) ×ˢ {v | v ⬝ᵥ v = 1}, q (e, y) < c + qf (V + K) y.2
  --> ⊢ ex (↑0 * e) V * ex (↑0 * e) K ∈ … ^ 0
  | zero => simp
  | succ m ih =>
    --> ih : (∀ y ∈ Set.Icc 0 (↑m * e) ×ˢ {v | v ⬝ᵥ v = 1}, q (e, y) < c + qf (V + K) y.2) → ex (↑m * e) V * ex (↑m * e) K ∈ {X | ((X * Xᵀ) ^ 2 ^ (j + k)).trace ≤ Real.exp c * (NormedSpace.exp (V + K)).trace} ^ m
    --> hj : ∀ y ∈ Set.Icc 0 (↑(m + 1) * e) ×ˢ {v | v ⬝ᵥ v = 1}, q (e, y) < c + qf (V + K) y.2
    --> ⊢ ex (↑(m + 1) * e) V * ex (↑(m + 1) * e) K ∈ … ^ (m + 1)
    have le : m * e ≤ (m + 1 : ℕ) * e := by gcongr; /-> ⊢ m ≤ m + 1 -/ omega
    rw [pow_succ']
    --> ⊢ … ∈ … * {X | ((X * Xᵀ) ^ 2 ^ (j + k)).trace ≤ Real.exp c * (NormedSpace.exp (V + K)).trace} ^ m
    refine ⟨ex e V * (ex (m * e) V * ex e K * ex (-(m * e)) V), ?_, _,
      ih fun p hp => hj p ⟨⟨hp.1.1, hp.1.2.trans le⟩, hp.2⟩, ?_⟩
    --> ⊢ ex e V * (ex (↑m * e) V * ex e K * ex (-(↑m * e)) V) ∈ …
    · refine (isTr_pow (by simp) _).le (isTr_exp (by simp [hV, hK])) convexOn_exp (by simp) (by positivity) fun v hv => ?_
      --> v : n → ℝ;  hv : v ⬝ᵥ v = 1
      --> ⊢ qf (… * (ex e V * (ex (↑m * e) V * ex e K * ex (-(↑m * e)) V))ᵀ) v ^ 2 ^ (j + k) ≤ Real.exp c * Real.exp (qf (V + K) v)
      refine (pow_le_pow_left₀ (qf_nonneg _ _) ((q3 _ _ _ hv).trans_le
        ((add_comm _ _).trans_le (Real.add_one_le_exp _))) _).trans ?_
      --> ⊢ Real.exp (2 * e * q (e, ↑m * e, v)) ^ 2 ^ (j + k) ≤ Real.exp c * Real.exp (qf (V + K) v)
      rw [← Real.exp_nat_mul, ← Real.exp_add, Real.exp_le_exp]
      --> ⊢ ↑(2 ^ (j + k)) * (2 * e * q (e, ↑m * e, v)) ≤ c + qf (V + K) v
      refine le_trans (Eq.le ?_) (hj (m * e, v) ⟨⟨by positivity, le⟩, hv⟩).le
      --> ⊢ ↑(2 ^ (j + k)) * (2 * e * q (e, ↑m * e, v)) = q (e, ↑m * e, v)
      generalize q _ = y; rw [he]; push_cast; field_simp; /-> y : ℝ  ⊢ 2 ^ (j + k) * 2 * y = 2 ^ (j + k + 1) * y -/ ring
    --> ⊢ (fun x1 x2 => x1 * x2) (ex e V * (ex (↑m * e) V * ex e K * ex (-(↑m * e)) V)) (ex (↑m * e) V * ex (↑m * e) K) = …
    · simp only [mul_assoc]
      --> ⊢ ex e V * (ex (↑m * e) V * (ex e K * (ex (-(↑m * e)) V * (ex (↑m * e) V * ex (↑m * e) K)))) = …
      rw [← mul_assoc (ex (-_) V)]
      --> ⊢ ex e V * (ex (↑m * e) V * (ex e K * (ex (-(↑m * e)) V * ex (↑m * e) V * ex (↑m * e) K))) = …
      simp [ex_add, ← mul_assoc, add_mul, add_comm]

lemma trace_pow_le (A B : Mat) (c : ℝ) (k : ℕ) (h : ∀ v, qf (B * Bᵀ) v ≤ Real.exp c * qf 1 v) :
    trace ((A * B * (A * B)ᵀ) ^ k) ≤ Real.exp c ^ k * trace ((A * Aᵀ) ^ k) := by
  refine (isTr_pow (by simp) _).le (isTr_pow (by simp) _) (convexOn_pow _) (qf_nonneg _) (by positivity) fun v _ => ?_
  --> v : n → ℝ;  x✝ : v ⬝ᵥ v = 1  ⊢ qf (A * B * (A * B)ᵀ) v ^ k ≤ Real.exp c ^ k * qf (A * Aᵀ) v ^ k
  rw [← mul_pow]
  --> ⊢ qf (A * B * (A * B)ᵀ) v ^ k ≤ (Real.exp c * qf (A * Aᵀ) v) ^ k
  refine pow_le_pow_left₀ (qf_nonneg _ _) ?_ _
  --> ⊢ qf (A * B * (A * B)ᵀ) v ≤ Real.exp c * qf (A * Aᵀ) v
  simpa [← qf_conj, mul_assoc] using h (Aᵀ *ᵥ v)

theorem trotter (k) (c a : ℝ) (H : ∀ t ∈ Set.Icc (0:ℝ) (2 ^ k)⁻¹, ∀ v, v ⬝ᵥ v = 1 →
    qf (ex t V * K * ex (-t) V) v < qf K v + c) {Y : Mat} (hY : Yᵀ = Y) (ha : ∀ v, v ⬝ᵥ v = 1 → |qf Y v| ≤ a) (c0 : 0 ≤ c) :
    let T := trace ((ex (2 ^ k)⁻¹ V * (ex (2 ^ (k + 1))⁻¹ K * ex (2 ^ k)⁻¹ Y * ex (2 ^ (k + 1))⁻¹ K)) ^ 2 ^ k)
    0 < T ∧ |Real.log (trace (NormedSpace.exp (V + K))) - Real.log T + c / 2| ≤ c / 2 + a ∨ IsEmpty n := by
  intro T
  --> T : ℝ
  --> ⊢ 0 < T ∧ |Real.log (NormedSpace.exp (V + K)).trace - Real.log T + c / 2| ≤ c / 2 + a ∨ IsEmpty n
  refine (isEmpty_or_nonempty n).symm.imp_left fun _ => ?_
  --> x✝ : Nonempty n
  --> ⊢ 0 < T ∧ |Real.log (NormedSpace.exp (V + K)).trace - Real.log T + c / 2| ≤ c / 2 + a
  have h1 := golden hV hK k
  --> h1 : (NormedSpace.exp (V + K)).trace ≤ trot V K k
  have h2 := golden_rev hV hK k c H
  --> h2 : trot V K k ≤ Real.exp c * (NormedSpace.exp (V + K)).trace
  rw [trot_eq hV hK] at h1 h2
  --> h1 : (NormedSpace.exp (V + K)).trace ≤ ((ex (2 ^ (k + 1))⁻¹ V * ex (2 ^ (k + 1))⁻¹ K * (ex (2 ^ (k + 1))⁻¹ V * ex (2 ^ (k + 1))⁻¹ K)ᵀ) ^ 2 ^ k).trace
  --> h2 : ((ex (2 ^ (k + 1))⁻¹ V * ex (2 ^ (k + 1))⁻¹ K * (ex (2 ^ (k + 1))⁻¹ V * ex (2 ^ (k + 1))⁻¹ K)ᵀ) ^ 2 ^ k).trace ≤ …
  have e2 : ((2:ℝ) ^ k)⁻¹ = (2 ^ (k + 1))⁻¹ + (2 ^ (k + 1))⁻¹ := by ring
  set e : ℝ := (2 ^ (k + 1))⁻¹
  have key (A : Mat) (t : ℝ) (ht : |t + t| = (2 ^ k)⁻¹) := trace_pow_le hV hK A (ex t Y) ((2 ^ k)⁻¹ * a) (2 ^ k) fun v => by
    --> A : Mat;  t : ℝ;  ht : |t + t| = (2 ^ k)⁻¹;  v : n → ℝ
    --> ⊢ qf (ex t Y * (ex t Y)ᵀ) v ≤ Real.exp ((2 ^ k)⁻¹ * a) * qf 1 v
    rw [ex_tr, hY, ex_add, ← pow_zero Y]
    --> ⊢ qf (ex (t + t) Y) v ≤ Real.exp ((2 ^ k)⁻¹ * a) * qf (Y ^ 0) v
    obtain ⟨U, d, h, rfl⟩ := spectral hY
    --> U : Mat;  d : n → ℝ;  h : Orth U;  hY : (spc U d)ᵀ = spc U d
    --> ha : ∀ (v : n → ℝ), v ⬝ᵥ v = 1 → |qf (spc U d) v| ≤ a
    --> ⊢ qf (ex (t + t) (spc U d)) v ≤ Real.exp ((2 ^ k)⁻¹ * a) * qf (spc U d ^ 0) v
    rw [ex, smul_spc, h.exp, h.pow, qf_spc, qf_spc, Finset.mul_sum]
    --> ⊢ ∑ i, (U *ᵥ v) i * (U *ᵥ v) i * Real.exp (((t + t) • d) i) ≤ ∑ i, Real.exp ((2 ^ k)⁻¹ * a) * ((U *ᵥ v) i * (U *ᵥ v) i * (d ^ 0) i)
    refine sum_le_sum fun i _ => ?_
    --> i : n;  x✝ : i ∈ univ
    --> ⊢ (U *ᵥ v) i * (U *ᵥ v) i * Real.exp (((t + t) • d) i) ≤ Real.exp ((2 ^ k)⁻¹ * a) * ((U *ᵥ v) i * (U *ᵥ v) i * (d ^ 0) i)
    rw [mul_left_comm]
    --> ⊢ … ≤ (U *ᵥ v) i * (U *ᵥ v) i * (Real.exp ((2 ^ k)⁻¹ * a) * (d ^ 0) i)
    refine mul_le_mul_of_nonneg_left ?_ (mul_self_nonneg _)
    --> ⊢ Real.exp (((t + t) • d) i) ≤ Real.exp ((2 ^ k)⁻¹ * a) * (d ^ 0) i
    grw [← ha _ (h.unit i), h.eig, ← ht, ← abs_mul, ← le_abs_self] <;> simp
  --> key : ∀ (A : Mat) (t : ℝ), |t + t| = (2 ^ k)⁻¹ → ((A * ex t Y * (A * ex t Y)ᵀ) ^ 2 ^ k).trace ≤ Real.exp ((2 ^ k)⁻¹ * a) ^ 2 ^ k * ((A * Aᵀ) ^ 2 ^ k).trace
  have h3 := key (ex e V * ex e K) e (by simp [← e2])
  --> h3 : ((ex e V * ex e K * ex e Y * (ex e V * ex e K * ex e Y)ᵀ) ^ 2 ^ k).trace ≤ Real.exp ((2 ^ k)⁻¹ * a) ^ 2 ^ k * ((ex e V * ex e K * (ex e V * ex e K)ᵀ) ^ 2 ^ k).trace
  have h4 := key (ex e V * ex e K * ex e Y) (-e) (by rw [← neg_add, ← e2]; /-> ⊢ |(-(2 ^ k)⁻¹)| = (2 ^ k)⁻¹ -/ simp)
  --> h4 : ((ex e V * ex e K * ex e Y * ex (-e) Y * (ex e V * ex e K * ex e Y * ex (-e) Y)ᵀ) ^ 2 ^ k).trace ≤ Real.exp ((2 ^ k)⁻¹ * a) ^ 2 ^ k * ((ex e V * ex e K * ex e Y * (ex e V * ex e K * ex e Y)ᵀ) ^ 2 ^ k).trace
  have hT : T = trace ((ex e V * ex e K * ex e Y * (ex e V * ex e K * ex e Y)ᵀ) ^ 2 ^ k) := by
    simp only [transpose_mul, ← mul_assoc]
    --> ⊢ T = ((ex e V * ex e K * ex e Y * (ex e Y)ᵀ * (ex e K)ᵀ * (ex e V)ᵀ) ^ 2 ^ k).trace
    rw [trace_pow_comm]; /-> ⊢ T = (((ex e V)ᵀ * (ex e V * ex e K * ex e Y * (ex e Y)ᵀ * (ex e K)ᵀ)) ^ 2 ^ k).trace -/ simp only [T, e2, ← ex_add, ex_tr, hV, hK, hY, mul_assoc, e]
  rw [mul_assoc _ _ (ex (-e) Y), ex_add, add_neg_cancel, ex_zero, mul_one] at h4
  --> h4 : ((ex e V * ex e K * (ex e V * ex e K)ᵀ) ^ 2 ^ k).trace ≤ …
  rw [← hT, show Real.exp ((2 ^ k)⁻¹ * a) ^ 2 ^ k = Real.exp a by simp [← Real.exp_nat_mul]] at h3 h4
  --> h3 : T ≤ Real.exp a * ((ex e V * ex e K * (ex e V * ex e K)ᵀ) ^ 2 ^ k).trace
  --> h4 : ((ex e V * ex e K * (ex e V * ex e K)ᵀ) ^ 2 ^ k).trace ≤ Real.exp a * T
  grw [h2] at h3; grw [← h1] at h4
  --> h3 : T ≤ Real.exp a * (Real.exp c * (NormedSpace.exp (V + K)).trace)
  --> h4 : (NormedSpace.exp (V + K)).trace ≤ Real.exp a * T
  have p : 0 < trace (NormedSpace.exp (V + K)) := by
    obtain ⟨_, d, -, -, e⟩ := isTr_exp (P := V + K) (by simp [hV, hK]); rw [e]; positivity
  have q : 0 < T := pos_of_mul_pos_right (p.trans_le h4) (by positivity)
  have a1 := Real.log_le_log p h4
  --> a1 : Real.log (NormedSpace.exp (V + K)).trace ≤ Real.log (Real.exp a * T)
  have a2 := Real.log_le_log q h3
  --> a2 : Real.log T ≤ Real.log (Real.exp a * (Real.exp c * (NormedSpace.exp (V + K)).trace))
  simp [Real.log_mul, p.ne', q.ne'] at a1 a2
  --> a1 : Real.log (NormedSpace.exp (V + K)).trace ≤ a + Real.log T
  --> a2 : Real.log T ≤ a + (c + Real.log (NormedSpace.exp (V + K)).trace)
  exact ⟨q, abs_le.2 ⟨by linarith, by linarith⟩⟩

end Hub
end
end

section -- H.Fock


noncomputable section
namespace Hub
open Finset Matrix
open scoped BigOperators ComplexConjugate
set_option autoImplicit false
set_option maxHeartbeats 400000
open Problem
variable {L : ℕ} [NeZero L]

lemma rank_inj : Function.Injective (Problem.rank L) := by
  have k {m a b x y : ℕ} (ha : a < m) (hb : b < m) (h : a + m * x = b + m * y) : a = b ∧ x = y := by
    obtain rfl : x = y := by nlinarith
    --> ⊢ a = b ∧ x = x
    omega
  intro a b h
  --> a b : Mode L;  h : Problem.rank L a = Problem.rank L b  ⊢ a = b
  obtain ⟨h1, h⟩ := k a.2.2 b.2.2 h
  --> h1 : ↑a.2 = ↑b.2
  --> h : (a.1 0).val + L * ((a.1 1).val + L * (a.1 2).val) = (b.1 0).val + L * ((b.1 1).val + L * (b.1 2).val)
  obtain ⟨h2, h⟩ := k (ZMod.val_lt _) (ZMod.val_lt _) h
  --> h2 : (a.1 0).val = (b.1 0).val;  h : (a.1 1).val + L * (a.1 2).val = (b.1 1).val + L * (b.1 2).val
  obtain ⟨h3, h⟩ := k (ZMod.val_lt _) (ZMod.val_lt _) h
  --> h3 : (a.1 1).val = (b.1 1).val;  h : (a.1 2).val = (b.1 2).val
  refine Prod.ext (funext fun i => ZMod.val_injective L ?_) (Fin.ext h1)
  --> i : Fin 3  ⊢ (a.1 i).val = (b.1 i).val
  fin_cases i <;> assumption

def fs (a : Mode L) (S : Finset (Mode L)) : ℝ := ∏ b ∈ S, if Problem.rank L b < Problem.rank L a then -1 else 1

@[simp] lemma fs_sq (a : Mode L) (S) : fs a S * fs a S = 1 := by
  rw [fs, ← prod_mul_distrib]; /-> ⊢ (∏ x ∈ S, (if Problem.rank L x < Problem.rank L a then -1 else 1) * if Problem.rank L x < Problem.rank L a then -1 else 1) = 1 -/ exact prod_eq_one fun _ _ => by split_ifs <;> simp
@[simp] lemma fs_erase (a : Mode L) (S : Finset _) : fs a (S.erase a) = fs a S := prod_erase _ (by simp)
@[simp] lemma fs_insert (a : Mode L) (S) : fs a (insert a S) = fs a S := prod_insert_one (by simp)

lemma c_row (a : Mode L) (S T) : c L a S T = if T = insert a S then if a ∈ S then 0 else fs a S else 0 := by
  by_cases h : a ∈ S <;> simp [c, fs, prod_ite, h]
lemma c_col (a : Mode L) (S) (T : Finset _) : c L a S T = if S = T.erase a then if a ∈ T then fs a T else 0 else 0 := by
  rw [c_row]; /-> ⊢ (if T = insert a S then if a ∈ S then 0 else fs a S else 0) = … -/ split_ifs <;> subst_vars <;> first | rfl | simp; done | exfalso; grind
lemma c_vec (a : Mode L) (v S) : (c L a *ᵥ v) S = if a ∈ S then 0 else fs a S * v (insert a S) := by
  simp [mulVec, dotProduct, c_row]
lemma ct_vec (a : Mode L) (v S) : ((c L a)ᵀ *ᵥ v) S = if a ∈ S then fs a S * v (S.erase a) else 0 := by
  simp [mulVec, dotProduct, c_col]

lemma fs_swap {a b : Mode L} (h : a ≠ b) {S} (ha : a ∉ S) (hb : b ∉ S) :
    ∃ e : ℝ, e * e = 1 ∧ fs a (insert b S) = e * fs a S ∧ fs b (insert a S) = -e * fs b S := by
  rcases (rank_inj.ne h).lt_or_gt with k | k
  --> k : Problem.rank L a < Problem.rank L b
  · use 1; /-> ⊢ 1 * 1 = 1 ∧ fs a (insert b S) = 1 * fs a S ∧ fs b (insert a S) = -1 * fs b S -/ simp [fs, ha, hb, k, k.not_gt]
  --> k : Problem.rank L b < Problem.rank L a
  · use -1; /-> ⊢ -1 * -1 = 1 ∧ fs a (insert b S) = -1 * fs a S ∧ fs b (insert a S) = - -1 * fs b S -/ simp [fs, ha, hb, k, k.not_gt]

lemma car1 (a b : Mode L) : c L a * c L b + c L b * c L a = 0 := by
  refine ext_iff_mulVec.2 fun v => funext fun S => ?_
  --> v : Finset (Mode L) → ℝ;  S : Finset (Mode L)
  --> ⊢ ((c L a * c L b + c L b * c L a) *ᵥ v) S = (0 *ᵥ v) S
  by_cases h : a = b
  --> h : a = b
  · simp [add_mulVec, ← mulVec_mulVec, c_vec, h]
  --> h : ¬a = b
  by_cases ha : a ∈ S <;> by_cases hb : b ∈ S <;> simp [add_mulVec, ← mulVec_mulVec, c_vec, h, Ne.symm h, ha, hb]
  --> ha : a ∉ S;  hb : b ∉ S
  --> ⊢ fs a S * (fs b (insert a S) * v (insert b (insert a S))) + fs b S * (fs a (insert b S) * v (insert a (insert b S))) = 0
  obtain ⟨e, -, e1, e2⟩ := fs_swap h ha hb
  --> e : ℝ;  e1 : fs a (insert b S) = e * fs a S;  e2 : fs b (insert a S) = -e * fs b S
  rw [e1, e2, insert_comm]; /-> ⊢ fs a S * (-e * fs b S * v (insert a (insert b S))) + fs b S * (e * fs a S * v (insert a (insert b S))) = 0 -/ ring

lemma car2 (a b : Mode L) : c L a * (c L b)ᵀ + (c L b)ᵀ * c L a = if a = b then 1 else 0 := by
  refine ext_iff_mulVec.2 fun v => funext fun S => ?_
  --> v : Finset (Mode L) → ℝ;  S : Finset (Mode L)
  --> ⊢ ((c L a * (c L b)ᵀ + (c L b)ᵀ * c L a) *ᵥ v) S = ((if a = b then 1 else 0) *ᵥ v) S
  by_cases h : a = b
  --> h : a = b
  · by_cases hb : b ∈ S <;> simp [add_mulVec, ← mulVec_mulVec, c_vec, ct_vec, h, hb, ← mul_assoc]
  --> h : ¬a = b
  by_cases ha : a ∈ S <;> by_cases hb : b ∈ S <;> simp [add_mulVec, ← mulVec_mulVec, c_vec, ct_vec, h, Ne.symm h, ha, hb]
  --> ha : a ∉ S;  hb : b ∈ S
  --> ⊢ fs a S * (fs b (insert a S) * v ((insert a S).erase b)) + fs b S * (fs a (S.erase b) * v (insert a (S.erase b))) = 0
  obtain ⟨e, e0, e1, e2⟩ := fs_swap h (S := S.erase b) (by simp [ha]) (by simp)
  --> e : ℝ;  e0 : e * e = 1;  e1 : fs a (insert b (S.erase b)) = e * fs a (S.erase b)
  --> e2 : fs b (insert a (S.erase b)) = -e * fs b (S.erase b)
  rw [insert_erase hb] at e1
  --> e1 : fs a S = e * fs a (S.erase b)
  rw [← fs_erase b, erase_insert_of_ne h, e1, e2, fs_erase]; /-> ⊢ e * fs a (S.erase b) * (-e * fs b S * v (insert a (S.erase b))) + … = 0 -/ grind

def anv (s : Fin 2) (v : Site L → ℝ) : Operator L := ∑ x, v x • c L (x, s)
lemma anv_smul (s) (t : ℝ) (v : Site L → ℝ) : anv s (t • v) = t • anv s v := by simp [anv, Finset.smul_sum, mul_smul]
lemma anti_sum (v w : Site L → ℝ) (A B : Site L → Operator L) : (∑ x, v x • A x) * ∑ y, w y • B y =
    ∑ x, ∑ y, (v x * w y) • (A x * B y + B y * A x) - (∑ y, w y • B y) * ∑ x, v x • A x := by
  rw [eq_sub_iff_add_eq', sum_mul_sum, sum_comm, sum_mul_sum, add_comm]
  --> ⊢ ∑ i, ∑ j, v i • A i * w j • B j + ∑ y, ∑ x, w x • B x * v y • A y = …
  simp [sum_add_distrib, smul_smul, mul_comm]
lemma carv1 (s t) (v w : Site L → ℝ) : anv s v * anv t w = -(anv t w * anv s v) := by
  rw [anv, anv, anti_sum]; /-> ⊢ ∑ x, ∑ y, (v x * w y) • (c L (x, s) * c L (y, t) + c L (y, t) * c L (x, s)) - (∑ y, w y • c L (y, t)) * ∑ x, v x • c L (x, s) = -((∑ x, w x • c L (x, t)) * ∑ x, v x • c L (x, s)) -/ simp [car1]
lemma carv2 (s t) (v w : Site L → ℝ) :
    anv s v * (anv t w)ᵀ = (if s = t then v ⬝ᵥ w else 0) • 1 - (anv t w)ᵀ * anv s v := by
  simp only [anv, transpose_sum, transpose_smul]; rw [anti_sum]
  --> ⊢ ∑ x, ∑ y, (v x * w y) • (c L (x, s) * (c L (y, t))ᵀ + (c L (y, t))ᵀ * c L (x, s)) - (∑ y, w y • (c L (y, t))ᵀ) * ∑ x, v x • c L (x, s) = (if s = t then v ⬝ᵥ w else 0) • 1 - (∑ i, w i • (c L (i, t))ᵀ) * ∑ x, v x • c L (x, s)
  by_cases h : s = t <;> simp [car2, h, dotProduct, sum_smul]

def dG (X : Matrix (Site L) (Site L) ℝ) : Operator L := ∑ s, ∑ x, ∑ y, X x y • ((c L (x, s))ᵀ * c L (y, s))

variable {U : Matrix (Site L) (Site L) ℝ}
lemma spc_apply {n : Type*} [Fintype n] [DecidableEq n] (U : Matrix n n ℝ) (d x y) :
    spc U d x y = ∑ i, d i * (U i x * U i y) := by
  rw [spc, Matrix.mul_apply]; /-> ⊢ ∑ j, (Uᵀ * diagonal d) x j * U j y = ∑ i, d i * (U i x * U i y) -/ exact sum_congr rfl fun i _ => by simp; /-> i : n;  x✝ : i ∈ univ  ⊢ U i x * d i * U i y = d i * (U i x * U i y) -/ ring
lemma dG_spc (d) : dG (spc U d) = ∑ s, ∑ i, d i • ((anv s (U i))ᵀ * anv s (U i)) := by
  refine sum_congr rfl fun s _ => ?_
  --> s : Fin 2;  x✝ : s ∈ univ
  --> ⊢ ∑ x, ∑ y, spc U d x y • ((c L (x, s))ᵀ * c L (y, s)) = ∑ i, d i • ((anv s (U i))ᵀ * anv s (U i))
  simp only [anv, transpose_sum, transpose_smul, sum_mul_sum, smul_mul_smul_comm, Finset.smul_sum, smul_smul, spc_apply, sum_smul]
  --> ⊢ ∑ x, ∑ x_1, ∑ i, (d i * (U i x * U i x_1)) • ((c L (x, s))ᵀ * c L (x_1, s)) = ∑ x, ∑ x_1, ∑ x_2, (d x * (U x x_1 * U x x_2)) • ((c L (x_1, s))ᵀ * c L (x_2, s))
  exact sum_comm_cycle
lemma dG_tr (d) : (dG (spc U d))ᵀ = dG (spc U d) := by simp [dG_spc, transpose_sum]

lemma car_mem {A : Operator L} (h : A * Aᵀ + Aᵀ * A = 1) {v} (hv : v ⬝ᵥ v = 1) : |qf (Aᵀ * A) v| ≤ 1 := by
  rw [abs_of_nonneg (by exact qf_nonneg Aᵀ v), ← hv, ← qf_one, ← h, qf_add]; /-> ⊢ qf (Aᵀ * A) v ≤ qf (A * Aᵀ) v + qf (Aᵀ * A) v -/ simp [qf_nonneg]

lemma dG_le (h : Orth U) {d a} (hd : ∑ i, |d i| ≤ L ^ 3 * (a : ℝ)) (v) (hv : v ⬝ᵥ v = 1) :
    |qf (dG (spc U d)) v| ≤ 2 * (L ^ 3 * a) := by
  simp only [dG_spc, qf_sum, qf_smul]
  --> ⊢ |∑ x, ∑ x_1, d x_1 * qf ((anv x (U x_1))ᵀ * anv x (U x_1)) v| ≤ 2 * (↑L ^ 3 * a)
  refine ((abs_sum_le_sum_abs _ _).trans (sum_le_sum fun s _ => (abs_sum_le_sum_abs _ _).trans
    (sum_le_sum (g := (|d ·|)) fun i _ => ?_))).trans (by simpa)
  --> s : Fin 2;  x✝¹ : s ∈ univ;  i : Site L;  x✝ : i ∈ univ
  --> ⊢ |d i * qf ((anv s (U i))ᵀ * anv s (U i)) v| ≤ |d i|
  grw [abs_mul, car_mem (by simp [carv2, h.unit]) hv, mul_one]

structure Impl (O : Operator L) (r : ℝ) (X : Fin 2 → Matrix (Site L) (Site L) ℝ) : Prop where
  vac : O ∅ = Pi.single ∅ r
  comm : ∀ s v, anv s v * O = O * anv s (v ᵥ* X s)

lemma Impl.mul {O O' : Operator L} {r r' X X'} (h : Impl O r X) (h' : Impl O' r' X') :
    Impl (O * O') (r * r') fun s => X s * X' s :=
  ⟨by ext T; /-> T : Finset (Mode L)  ⊢ (O * O') ∅ T = Pi.single ∅ (r * r') T -/ simp [Matrix.mul_apply, h.vac, h'.vac, Pi.single_apply],
    fun s v => by rw [← mul_assoc, h.comm, mul_assoc, h'.comm, vecMul_vecMul, mul_assoc]⟩

lemma Impl.prod {M : ℕ} {O : Fin M → Operator L} {r : Fin M → ℝ} {X : Fin M → _} (h : ∀ t, Impl (O t) (r t) (X t)) :
    Impl (List.ofFn O).prod (∏ t, r t) fun s => (List.ofFn (X · s)).prod := by
  induction M with
  --> O : Fin 0 → Operator L;  r : Fin 0 → ℝ;  X : Fin 0 → Fin 2 → Matrix (Site L) (Site L) ℝ
  --> h : ∀ (t : Fin 0), Impl (O t) (r t) (X t)
  | zero => exact ⟨by ext; simp [one_eq_pi_single], by simp⟩
  --> ih : ∀ {O : Fin M → Operator L} {r : Fin M → ℝ} {X : Fin M → Fin 2 → Matrix (Site L) (Site L) ℝ}, (∀ (t : Fin M), Impl (O t) (r t) (X t)) → Impl (List.ofFn O).prod (∏ t, r t) fun s => (List.ofFn fun x => X x s).prod
  --> O : Fin (M + 1) → Operator L;  r : Fin (M + 1) → ℝ
  --> X : Fin (M + 1) → Fin 2 → Matrix (Site L) (Site L) ℝ;  h : ∀ (t : Fin (M + 1)), Impl (O t) (r t) (X t)
  | succ M ih => simpa [Fin.prod_univ_succ] using (h 0).mul (ih fun t => h t.succ)

lemma impl_diag (r : ℝ) (d : Mode L → ℝ) :
    Impl (diagonal fun S => r * ∏ a ∈ S, d a) r fun s => diagonal fun x => d (x, s) := by
  refine ⟨by ext; simp [diagonal_apply, Pi.single_apply, eq_comm], fun s v => ?_⟩
  --> s : Fin 2;  v : Site L → ℝ
  --> ⊢ (anv s v * diagonal fun S => r * ∏ a ∈ S, d a) = … * anv s (v ᵥ* diagonal fun x => d (x, s))
  rw [anv, anv, Finset.sum_mul, Finset.mul_sum]
  --> ⊢ (∑ i, v i • c L (i, s) * diagonal fun S => r * ∏ a ∈ S, d a) = ∑ i, … * (v ᵥ* diagonal fun x => d (x, s)) i • c L (i, s)
  refine sum_congr rfl fun x _ => ?_
  --> x : Site L;  x✝ : x ∈ univ
  --> ⊢ (v x • c L (x, s) * diagonal fun S => r * ∏ a ∈ S, d a) = … * (v ᵥ* diagonal fun x => d (x, s)) x • c L (x, s)
  ext S T
  --> S T : Finset (Mode L)  ⊢ … S T = (… * …) S T
  simp only [mul_diagonal, diagonal_mul, Matrix.smul_apply, c_row, vecMul_diagonal]
  --> ⊢ (v x • if T = insert (x, s) S then if (x, s) ∈ S then 0 else fs (x, s) S else 0) * (r * ∏ a ∈ T, d a) = (r * ∏ a ∈ S, d a) * (v x * d (x, s)) • if T = insert (x, s) S then if (x, s) ∈ S then 0 else fs (x, s) S else 0
  split_ifs <;> simp [*]; /-> h✝¹ : T = insert (x, s) S;  h✝ : (x, s) ∉ S  ⊢ v x * fs (x, s) S * (r * (d (x, s) * ∏ x ∈ S, d x)) = (r * ∏ x ∈ S, d x) * (v x * d (x, s) * fs (x, s) S) -/ ring

lemma impl_exp (h : Orth U) (t d) : Impl (ex t (dG (spc U d))) 1 fun _ => spc U fun i => Real.exp (t * d i) := by
  have sc {A B C : Operator L} (e : A * B = C * A) : A * ex t B = ex t C * A := by
    open scoped Matrix.Norms.Operator in exact (SemiconjBy.smul_right e t).exp_right
  constructor
  --> ⊢ ex t (dG (spc U d)) ∅ = Pi.single ∅ 1
  · have z (a) : single (∅ : Finset (Mode L)) ∅ (1:ℝ) * (c L a)ᵀ = 0 := by
      ext S T; /-> S T : Finset (Mode L)  ⊢ (single ∅ ∅ 1 * (c L a)ᵀ) S T = 0 S T -/ by_cases e : S = ∅ <;> simp [e, c_col]
    ext T
    --> T : Finset (Mode L)  ⊢ ex t (dG (spc U d)) ∅ T = Pi.single ∅ 1 T
    simpa [ex, single_apply, Pi.single_apply, eq_comm (b := T)] using congrFun₂ (sc (A := single ∅ ∅ 1) (B := dG (spc U d)) (C := 0)
      (by simp only [dG, Finset.mul_sum]; simp [← mul_assoc, z])) ∅ T
  --> ⊢ ∀ (s : Fin 2) (v : Site L → ℝ), anv s v * ex t (dG (spc U d)) = ex t (dG (spc U d)) * anv s (v ᵥ* spc U fun i => Real.exp (t * d i))
  intro s v
  --> s : Fin 2;  v : Site L → ℝ
  have k (i) : anv s (U i) * ex t (dG (spc U d)) = Real.exp (t * d i) • (ex t (dG (spc U d)) * anv s (U i)) := by
    rw [sc (C := d i • 1 + dG (spc U d)), ex, smul_add, smul_smul, exp_add_of_commute _ _ ((Commute.one_left _).smul_left _),
      smul_one_eq_diagonal, exp_diagonal, Pi.exp_def, ← smul_one_eq_diagonal]
    --> ⊢ NormedSpace.exp (t * d i) • 1 * NormedSpace.exp (t • dG (spc U d)) * anv s (U i) = …
    · simp [ex, Real.exp_eq_exp_ℝ]
    --> ⊢ anv s (U i) * dG (spc U d) = (d i • 1 + dG (spc U d)) * anv s (U i)
    simp only [dG_spc, Finset.mul_sum, Matrix.mul_smul, ← mul_assoc, carv2, sub_mul, add_mul, Finset.sum_mul]
    --> ⊢ ∑ x, ∑ x_1, d x_1 • ((if s = x then U i ⬝ᵥ U x_1 else 0) • 1 * anv x (U x_1) - (anv x (U x_1))ᵀ * anv s (U i) * anv x (U x_1)) = d i • 1 * anv s (U i) + ∑ x, ∑ i_1, d i_1 • ((anv x (U i_1))ᵀ * anv x (U i_1)) * anv s (U i)
    simp [mul_assoc, carv1 s _ (U i), h.dot, sum_add_distrib, -Fin.sum_univ_two]
  have e (w) : anv s (w ᵥ* U) = ∑ i, w i • anv s (U i) := by
    simp only [anv, vecMul, dotProduct, sum_smul, Finset.smul_sum, mul_smul]; /-> ⊢ ∑ x, ∑ x_1, w x_1 • U x_1 x • c L (x, s) = ∑ i, ∑ x, w i • U i x • c L (x, s) -/ exact sum_comm
  conv_lhs => rw [← vecMul_one v, ← h.2]
  --> ⊢ anv s (v ᵥ* (Uᵀ * U)) * ex t (dG (spc U d)) = …
  generalize ex t (dG (spc U d)) = O at k
  --> O : Matrix (Finset (Mode L)) (Finset (Mode L)) ℝ
  --> k : ∀ (i : Site L), anv s (U i) * O = Real.exp (t * d i) • (O * anv s (U i))
  --> ⊢ anv s (v ᵥ* (Uᵀ * U)) * O = O * anv s (v ᵥ* spc U fun i => Real.exp (t * d i))
  simp [spc, ← vecMul_vecMul, e, Finset.sum_mul, Finset.mul_sum, k, vecMul_diagonal, mul_smul]

lemma Impl.minor {O : Operator L} {r X} (h : Impl O r X) {k : ℕ} (f g : Fin k → Mode L)
    (hf : StrictMono fun i => Problem.rank L (f i)) (hg : StrictMono fun i => Problem.rank L (g i)) :
    O (univ.image f) (univ.image g) = r * det ((blockDiagonal X).submatrix f g) := by
  induction k with
  --> f g : Fin 0 → Mode L
  | zero => simp [h.vac]
  | succ k ih =>
    --> ih : ∀ (f g : Fin k → Mode L), (StrictMono fun i => Problem.rank L (f i)) → (StrictMono fun i => Problem.rank L (g i)) → O (image f univ) (image g univ) = r * ((blockDiagonal X).submatrix f g).det
    --> f g : Fin (k + 1) → Mode L
    have aux (g : Fin (k + 1) → Mode L) (hg : StrictMono fun i => Problem.rank L (g i)) (j) :
        fs (g j) (univ.image g) = (-1) ^ j.1 ∧ (univ.image g).erase (g j) = univ.image (g ∘ j.succAbove) := by
      have gi : g.Injective := .of_comp (f := Problem.rank L) hg.injective
      constructor
      --> ⊢ fs (g j) (image g univ) = (-1) ^ ↑j
      · rw [fs, prod_image gi.injOn]; /-> ⊢ (∏ x, if Problem.rank L (g x) < Problem.rank L (g j) then -1 else 1) = (-1) ^ ↑j -/ simp [hg.lt_iff_lt, prod_ite, filter_gt_eq_Iio]
      --> ⊢ (image g univ).erase (g j) = image (g ∘ j.succAbove) univ
      · rw [← image_erase gi, ← image_image]; /-> ⊢ image g (univ.erase j) = image g (image j.succAbove univ) -/ simp [compl_singleton]
    have e (a) : c L a * O = ∑ b, blockDiagonal X a b • (O * c L b) := by
      simpa [anv, Fintype.sum_prod_type, blockDiagonal_apply, Finset.mul_sum, Pi.single_apply] using h.comm a.2 (Pi.single a.1 1)
    have e1 := congrFun₂ (e (f 0)) ((univ.image f).erase (f 0)) (univ.image g)
    --> e1 : (c L (f 0) * O) ((image f univ).erase (f 0)) (image g univ) = (∑ b, blockDiagonal X (f 0) b • (O * c L b)) ((image f univ).erase (f 0)) (image g univ)
    rw [show (c L (f 0) * O) ((univ.image f).erase (f 0)) (univ.image g) = O (univ.image f) (univ.image g) by
      simp [Matrix.mul_apply, c_row, (aux f hf 0).1]] at e1
    --> e1 : O (image f univ) (image g univ) = …
    rw [e1, Matrix.sum_apply, det_succ_row_zero, Finset.mul_sum]; symm
    --> ⊢ ∑ i, r * ((-1) ^ ↑i * (blockDiagonal X).submatrix f g 0 i * (((blockDiagonal X).submatrix f g).submatrix Fin.succ i.succAbove).det) = ∑ c, (blockDiagonal X (f 0) c • (O * Problem.c L c)) ((image f univ).erase (f 0)) (image g univ)
    refine Fintype.sum_of_injective g (.of_comp (f := Problem.rank L) hg.injective) _ _
      (fun b (hb : ¬ ∃ i, g i = b) => by simp [Matrix.mul_apply, c_col, hb]) fun j => ?_
    --> j : Fin (k + 1)
    --> ⊢ r * ((-1) ^ ↑j * (blockDiagonal X).submatrix f g 0 j * (… Fin.succ j.succAbove).det) = (blockDiagonal X (f 0) (g j) • (O * c L (g j))) ((image f univ).erase (f 0)) (image g univ)
    simp [Matrix.mul_apply, c_col, aux f hf, aux g hg,
      ih (f ∘ Fin.succ) (g ∘ j.succAbove) (hf.comp Fin.strictMono_succ) (hg.comp j.strictMono_succAbove)]
    --> ⊢ r * ((-1) ^ ↑j * blockDiagonal X (f 0) (g j) * ((blockDiagonal X).submatrix (f ∘ Fin.succ) (g ∘ j.succAbove)).det) = blockDiagonal X (f 0) (g j) * (r * ((blockDiagonal X).submatrix (f ∘ Fin.succ) (g ∘ j.succAbove)).det * (-1) ^ ↑j)
    ring

lemma exists_sorted {α : Type*} [DecidableEq α] (r : α → ℕ) (hr : r.Injective) (S : Finset α) :
    ∃ f : Fin #S → α, StrictMono (fun i => r (f i)) ∧ ∀ i, i ∈ S ↔ ∃ a, f a = i := by
  let _ := LinearOrder.lift' r hr
  exact ⟨S.orderEmbOfFin rfl, (S.orderEmbOfFin rfl).strictMono, Set.ext_iff.1 (S.range_orderEmbOfFin rfl).symm⟩

lemma Impl.trace {O : Operator L} {r X} (h : Impl O r X) : trace O = r * ∏ s, det (1 + X s) := by
  have := det_one_add_diag 1 (blockDiagonal X)
  --> this : (1 + diagonal 1 * blockDiagonal X).det = ∑ S, (∏ i ∈ S, 1 i) * pmin (blockDiagonal X) S
  rw [diagonal_one', one_mul, ← blockDiagonal_one, ← blockDiagonal_add, det_blockDiagonal] at this
  --> this : ∏ k, ((1 + X) k).det = ∑ S, (∏ i ∈ S, 1 i) * pmin (blockDiagonal X) S
  simp only [Pi.add_apply, Pi.one_apply, prod_const_one, one_mul] at this
  --> this : ∏ x, (1 + X x).det = ∑ x, pmin (blockDiagonal X) x
  rw [this, Finset.mul_sum]
  --> ⊢ Matrix.trace O = ∑ i, r * pmin (blockDiagonal X) i
  refine sum_congr rfl fun S _ => ?_
  --> S : Finset (Mode L);  x✝ : S ∈ univ  ⊢ Matrix.diag O S = r * pmin (blockDiagonal X) S
  obtain ⟨f, f1, f2⟩ := exists_sorted _ rank_inj S
  --> f : Fin #S → Mode L;  f1 : StrictMono fun i => Problem.rank L (f i)
  --> f2 : ∀ (i : Mode L), i ∈ S ↔ ∃ a, f a = i
  rw [← det_inj _ (.of_comp (f := Problem.rank L) f1.injective) f2, ← h.minor f f f1 f1, show univ.image f = S by ext; simp [f2]]; /-> ⊢ Matrix.diag O S = O S S -/ rfl

def hmat (L : ℕ) : Matrix (Site L) (Site L) ℝ := of fun x y =>
  -∑ i : Fin 3, ((if y = x + Pi.single i 1 then 1 else 0) + if x = y + Pi.single i 1 then 1 else 0)
lemma hmat_tr : (hmat L)ᵀ = hmat L := by ext; /-> i✝ j✝ : Site L  ⊢ (hmat L)ᵀ i✝ j✝ = hmat L i✝ j✝ -/ simp [hmat, add_comm]

def pot (S : Finset (Mode L)) : ℝ := ∑ x, if (x, 0) ∈ S ∧ (x, 1) ∈ S then -(9 / 5) else 0

lemma dG_hmat : dG (-hmat L) = ∑ x : Site L, ∑ i : Fin 3, ∑ s, hop L (x, s) (x + Pi.single i 1, s) := by
  rw [sum_comm_cycle]
  --> ⊢ dG (-hmat L) = ∑ z, ∑ x, ∑ y, hop L (x, z) (x + Pi.single y 1, z)
  refine sum_congr rfl fun s _ => ?_
  --> s : Fin 2;  x✝ : s ∈ univ
  --> ⊢ ∑ x, ∑ y, (-hmat L) x y • ((c L (x, s))ᵀ * c L (y, s)) = ∑ x, ∑ y, hop L (x, s) (x + Pi.single y 1, s)
  simp only [hmat, Matrix.neg_apply, of_apply, neg_neg, sum_smul]
  --> ⊢ ∑ x, ∑ x_1, ∑ i, ((if x_1 = x + Pi.single i 1 then 1 else 0) + if x = x_1 + Pi.single i 1 then 1 else 0) • ((c L (x, s))ᵀ * c L (x_1, s)) = …
  rw [sum_comm_cycle, sum_comm (t := (univ : Finset (Fin 3)))]
  --> ⊢ ∑ z, ∑ x, ∑ y, ((if y = x + Pi.single z 1 then 1 else 0) + if x = y + Pi.single z 1 then 1 else 0) • ((c L (x, s))ᵀ * c L (y, s)) = ∑ y, ∑ x, hop L (x, s) (x + Pi.single y 1, s)
  refine sum_congr rfl fun i _ => ?_
  --> i : Fin 3;  x✝ : i ∈ univ
  --> ⊢ ∑ x, ∑ y, ((if y = x + Pi.single i 1 then 1 else 0) + if x = y + Pi.single i 1 then 1 else 0) • ((c L (x, s))ᵀ * c L (y, s)) = ∑ x, hop L (x, s) (x + Pi.single i 1, s)
  simp [add_smul, sum_add_distrib, hop]
  --> ⊢ (∑ x, ∑ x_1, if x = x_1 + Pi.single i 1 then (c L (x, s))ᵀ * c L (x_1, s) else 0) = ∑ x, (c L (x + Pi.single i 1, s))ᵀ * c L (x, s)
  rw [sum_comm]; /-> ⊢ (∑ y, ∑ x, if x = y + Pi.single i 1 then (c L (x, s))ᵀ * c L (y, s) else 0) = … -/ simp

lemma ham_eq : -hamiltonian L = diagonal pot + dG (-hmat L) := by
  rw [dG_hmat, hamiltonian, sum_sub_distrib, neg_sub, sub_eq_neg_add, ← sum_neg_distrib]
  --> ⊢ ∑ x, -((9 / 5) • (occupation L (x, 0) * occupation L (x, 1))) + ∑ x, ∑ i, ∑ s, hop L (x, s) (x + Pi.single i 1, s) = diagonal pot + ∑ x, ∑ i, ∑ s, hop L (x, s) (x + Pi.single i 1, s)
  congr 1
  --> ⊢ ∑ x, -((9 / 5) • (occupation L (x, 0) * occupation L (x, 1))) = diagonal pot
  refine ext_iff_mulVec.2 fun v => funext fun S => ?_
  --> v : Finset (Mode L) → ℝ;  S : Finset (Mode L)
  --> ⊢ ((∑ x, -((9 / 5) • (occupation L (x, 0) * occupation L (x, 1)))) *ᵥ v) S = (diagonal pot *ᵥ v) S
  rw [mulVec_diagonal, pot, Finset.sum_mul, sum_mulVec, Finset.sum_apply]
  --> ⊢ ∑ c, (-((9 / 5) • (occupation L (c, 0) * occupation L (c, 1))) *ᵥ v) S = ∑ i, (if (i, 0) ∈ S ∧ (i, 1) ∈ S then -(9 / 5) else 0) * v S
  refine sum_congr rfl fun x _ => ?_
  --> x : Site L;  x✝ : x ∈ univ
  --> ⊢ (-((9 / 5) • (occupation L (x, 0) * occupation L (x, 1))) *ᵥ v) S = (if (x, 0) ∈ S ∧ (x, 1) ∈ S then -(9 / 5) else 0) * v S
  by_cases a : (x, 0) ∈ S <;> by_cases b : (x, 1) ∈ S <;>
    simp [neg_mulVec, smul_mulVec, occupation, ← mulVec_mulVec, c_vec, ct_vec, a, b, ← mul_assoc]

lemma pot_insert (a : Mode L) (S) : pot (insert a S) ≤ pot S ∧ pot S ≤ pot (insert a S) + 9 / 5 := by
  refine ⟨sum_le_sum fun x _ => by grind, ?_⟩
  --> ⊢ pot S ≤ pot (insert a S) + 9 / 5
  rw [← Fintype.sum_ite_eq a.1 fun _ => (9 / 5 : ℝ), pot, pot, ← sum_add_distrib]
  --> ⊢ (∑ x, if (x, 0) ∈ S ∧ (x, 1) ∈ S then -(9 / 5) else 0) ≤ ∑ x, ((if (x, 0) ∈ insert a S ∧ (x, 1) ∈ insert a S then -(9 / 5) else 0) + if a.1 = x then 9 / 5 else 0)
  exact sum_le_sum fun x _ => by grind

lemma hop_conj (a b : Mode L) {t d : ℝ} (ht : t ∈ Set.Icc 0 d) (hd : d ≤ 0.01) {v} (hv : v ⬝ᵥ v = 1) :
    qf (ex t (diagonal pot) * hop L a b * ex (-t) (diagonal pot)) v ≤ qf (hop L a b) v + 1.02 * (9 / 5 * d) ^ 2 := by
  have e (t a b) : qf (ex t (diagonal pot) * ((c L a)ᵀ * c L b) * ex (-t) (diagonal pot)) v =
      ∑ S, (c L a *ᵥ v) S * (c L b *ᵥ v) S * Real.exp (t * (pot (insert a S) - pot (insert b S))) := by
    simp only [qf, ex, ← diagonal_smul, exp_diagonal, ← mulVec_mulVec]
    --> ⊢ v ⬝ᵥ diagonal (NormedSpace.exp (t • pot)) *ᵥ (c L a)ᵀ *ᵥ c L b *ᵥ diagonal (NormedSpace.exp (-t • pot)) *ᵥ v = …
    rw [dotProduct_mulVec, dotProduct_mulVec, vecMul_transpose]
    --> ⊢ c L a *ᵥ v ᵥ* … ⬝ᵥ … = …
    refine sum_congr rfl fun S _ => ?_
    --> S : Finset (Mode L);  x✝ : S ∈ univ  ⊢ (c L a *ᵥ …) S * (c L b *ᵥ …) S = …
    simp only [c_vec, vecMul_diagonal, mulVec_diagonal]
    --> ⊢ ((if a ∈ S then 0 else fs a S * (v (insert a S) * NormedSpace.exp (t • pot) (insert a S))) * if b ∈ S then 0 else fs b S * (NormedSpace.exp (-t • pot) (insert b S) * v (insert b S))) = ((if a ∈ S then 0 else fs a S * v (insert a S)) * if b ∈ S then 0 else fs b S * v (insert b S)) * …
    split_ifs <;> simp [← Real.exp_eq_exp_ℝ, mul_sub, Real.exp_sub, Real.exp_neg]; /-> h✝¹ : a ∉ S;  h✝ : b ∉ S  ⊢ fs a S * (v (insert a S) * Real.exp (t * pot (insert a S))) * (fs b S * ((Real.exp (t * pot (insert b S)))⁻¹ * v (insert b S))) = fs a S * v (insert a S) * (fs b S * v (insert b S)) * (Real.exp (t * pot (insert a S)) / Real.exp (t * pot (insert b S))) -/ ring
  have e0 := e 0
  --> e0 : ∀ (a b : Mode L), qf (ex 0 (diagonal pot) * ((c L a)ᵀ * c L b) * ex (-0) (diagonal pot)) v = ∑ S, (c L a *ᵥ v) S * (c L b *ᵥ v) S * Real.exp (0 * (pot (insert a S) - pot (insert b S)))
  simp only [neg_zero, ex_zero, mul_one, one_mul, zero_mul, Real.exp_zero] at e0
  --> e0 : ∀ (a b : Mode L), qf ((c L a)ᵀ * c L b) v = ∑ x, (c L a *ᵥ v) x * (c L b *ᵥ v) x
  have n (a) := le_of_abs_le (car_mem (A := c L a) (by simp [car2]) hv)
  --> n : ∀ (a : Mode L), qf ((c L a)ᵀ * c L a) v ≤ 1
  trans qf (hop L a b) v + (qf ((c L a)ᵀ * c L a) v + qf ((c L b)ᵀ * c L b) v) * 0.51 * (9 / 5 * d) ^ 2
  swap; /-> ⊢ qf (hop L a b) v + (qf ((c L a)ᵀ * c L a) v + qf ((c L b)ᵀ * c L b) v) * 0.51 * (9 / 5 * d) ^ 2 ≤ … -/ · grw [n a, n b]; /-> ⊢ qf (hop L a b) v + (1 + 1) * 0.51 * (9 / 5 * d) ^ 2 ≤ qf (hop L a b) v + 1.02 * (9 / 5 * d) ^ 2 -/ norm_num
  --> ⊢ … ≤ qf (hop L a b) v + (qf ((c L a)ᵀ * c L a) v + qf ((c L b)ᵀ * c L b) v) * 0.51 * (9 / 5 * d) ^ 2
  simp only [hop, Matrix.mul_add, Matrix.add_mul, qf_add, e, e0, ← sum_add_distrib, Finset.sum_mul]
  --> ⊢ ∑ x, ((c L a *ᵥ v) x * (c L b *ᵥ v) x * Real.exp (t * (pot (insert a x) - pot (insert b x))) + (c L b *ᵥ v) x * (c L a *ᵥ v) x * Real.exp (t * (pot (insert b x) - pot (insert a x)))) ≤ ∑ x, ((c L a *ᵥ v) x * (c L b *ᵥ v) x + (c L b *ᵥ v) x * (c L a *ᵥ v) x + ((c L a *ᵥ v) x * (c L a *ᵥ v) x + (c L b *ᵥ v) x * (c L b *ᵥ v) x) * 0.51 * (9 / 5 * d) ^ 2)
  refine sum_le_sum fun S _ => ?_
  --> S : Finset (Mode L);  x✝ : S ∈ univ
  --> ⊢ (c L a *ᵥ v) S * (c L b *ᵥ v) S * Real.exp (t * (pot (insert a S) - pot (insert b S))) + (c L b *ᵥ v) S * (c L a *ᵥ v) S * Real.exp (t * (pot (insert b S) - pot (insert a S))) ≤ (c L a *ᵥ v) S * (c L b *ᵥ v) S + (c L b *ᵥ v) S * (c L a *ᵥ v) S + ((c L a *ᵥ v) S * (c L a *ᵥ v) S + (c L b *ᵥ v) S * (c L b *ᵥ v) S) * 0.51 * (9 / 5 * d) ^ 2
  have h : |t * (pot (insert a S) - pot (insert b S))| ≤ 9 / 5 * d := by
    grw [abs_mul, abs_of_nonneg ht.1, ← ht.2, mul_comm]
    --> ⊢ |pot (insert a S) - pot (insert b S)| * t ≤ 9 / 5 * t
    have := pot_insert a S; have := pot_insert b S
    --> this✝ : pot (insert a S) ≤ pot S ∧ pot S ≤ pot (insert a S) + 9 / 5
    --> this : pot (insert b S) ≤ pot S ∧ pot S ≤ pot (insert b S) + 9 / 5
    exact mul_le_mul_of_nonneg_right (by grind) ht.1
  rw [← neg_sub (pot (insert a S)) (pot (insert b S)), mul_neg]
  --> ⊢ … + (c L b *ᵥ v) S * (c L a *ᵥ v) S * Real.exp (-(t * (pot (insert a S) - pot (insert b S)))) ≤ …
  generalize t * (pot (insert a S) - pot (insert b S)) = z, (c L a *ᵥ v) S = x, (c L b *ᵥ v) S = y at h
  --> z x y : ℝ;  h : |z| ≤ 9 / 5 * d
  --> ⊢ x * y * Real.exp z + y * x * Real.exp (-z) ≤ x * y + y * x + (x * x + y * y) * 0.51 * (9 / 5 * d) ^ 2
  have h1 := le_of_abs_le (Real.exp_bound (n := 3) (x := z) (by linarith) three_pos)
  --> h1 : Real.exp z - ∑ m ∈ range 3, z ^ m / ↑m.factorial ≤ |z| ^ 3 * (↑(Nat.succ 3) / (↑(Nat.factorial 3) * ↑3))
  have h2 := le_of_abs_le (Real.exp_bound (n := 3) (x := -z) (by rw [abs_neg]; linarith) three_pos)
  --> h2 : Real.exp (-z) - ∑ m ∈ range 3, (-z) ^ m / ↑m.factorial ≤ |(-z)| ^ 3 * (↑(Nat.succ 3) / (↑(Nat.factorial 3) * ↑3))
  have h3 := add_le_add (Real.add_one_le_exp z) (Real.add_one_le_exp (-z))
  --> h3 : z + 1 + (-z + 1) ≤ Real.exp z + Real.exp (-z)
  have h4 := sq_le_sq' (abs_le.1 h).1 (abs_le.1 h).2
  --> h4 : z ^ 2 ≤ (9 / 5 * d) ^ 2
  simp only [abs_neg, pow_succ (abs z) 2, sq_abs] at h1 h2; grw [h, hd] at h1 h2; simp [Finset.sum_range_succ, Nat.factorial] at h1 h2
  --> h1 : Real.exp z ≤ z ^ 2 * (9 / 5 * 1e-2) * (4 / (6 * 3)) + (1 + z + z ^ 2 / 2)
  --> h2 : Real.exp (-z) ≤ z ^ 2 * (9 / 5 * 1e-2) * (4 / (6 * 3)) + (1 + -z + z ^ 2 / 2)
  linear_combination (x ^ 2 + y ^ 2) * (h4 * 0.504 + (h1 + h2) / 2) + (x - y) ^ 2 / 2 * h3 + 0.006 * sq_nonneg (x * (9 / 5 * d)) + 0.006 * sq_nonneg (y * (9 / 5 * d))

theorem fock (h : Orth U) {ε} (hε : hmat L = spc U ε) (k : ℕ) (hk : 7 ≤ k) (y : Site L → ℝ) {a} (hy : ∑ i, |y i| ≤ L ^ 3 * (a : ℝ)) :
    ∃ O, Impl O 1 (fun _ => spc U fun i => Real.exp ((y i - ε i) / 2 ^ k)) ∧
      0 < trace ((ex (2 ^ k)⁻¹ (diagonal pot) * O) ^ 2 ^ k) ∧
      |Real.log (partition L) - Real.log (trace ((ex (2 ^ k)⁻¹ (diagonal pot) * O) ^ 2 ^ k)) + 20 * (L ^ 3 * (2 ^ k)⁻¹ ^ 2) / 2| ≤
        20 * (L ^ 3 * (2 ^ k)⁻¹ ^ 2) / 2 + 2 * (L ^ 3 * a) := by
  have e : -hmat L = spc U (-ε) := by simpa [hε] using smul_spc (U := U) (-1) ε
  rw [partition, ham_eq]
  --> ⊢ ∃ O, … ∧ … ∧ |Real.log (trace (NormedSpace.exp (diagonal pot + dG (-hmat L)))) - … + 20 * (↑L ^ 3 * (2 ^ k)⁻¹ ^ 2) / 2| ≤ …
  refine ⟨_, ?_, (trotter (diagonal_transpose _) (K := dG (-hmat L)) (e ▸ dG_tr _) k _ _ (fun t ht v hv => ?_)
    (dG_tr _) (dG_le h hy) (by positivity)).resolve_right (by simp)⟩
  --> ⊢ Impl (ex (2 ^ (k + 1))⁻¹ (dG (-hmat L)) * ex (2 ^ k)⁻¹ (dG (spc U y)) * ex (2 ^ (k + 1))⁻¹ (dG (-hmat L))) 1 …
  · rw [e]
    --> ⊢ Impl (ex (2 ^ (k + 1))⁻¹ (dG (spc U (-ε))) * ex (2 ^ k)⁻¹ (dG (spc U y)) * ex (2 ^ (k + 1))⁻¹ (dG (spc U (-ε)))) 1 …
    convert ((impl_exp h _ _).mul (impl_exp h _ _)).mul (impl_exp h _ _) using 1
    --> ⊢ 1 = 1 * 1 * 1
    · simp
    --> ⊢ (fun x => …) = fun s => ((spc U fun i => Real.exp ((2 ^ (k + 1))⁻¹ * (-ε) i)) * spc U fun i => Real.exp ((2 ^ k)⁻¹ * y i)) * spc U fun i => Real.exp ((2 ^ (k + 1))⁻¹ * (-ε) i)
    simp only [h.mul, Pi.mul_def, ← Real.exp_add, Pi.neg_apply]; congr! 4; /-> x✝¹ : Fin 2;  x✝ : Site L  ⊢ (y x✝ - ε x✝) / 2 ^ k = (2 ^ (k + 1))⁻¹ * -ε x✝ + (2 ^ k)⁻¹ * y x✝ + (2 ^ (k + 1))⁻¹ * -ε x✝ -/ ring
  --> t : ℝ;  ht : t ∈ Set.Icc 0 (2 ^ k)⁻¹;  v : Finset (Mode L) → ℝ;  hv : v ⬝ᵥ v = 1
  --> ⊢ qf (ex t (diagonal pot) * dG (-hmat L) * ex (-t) (diagonal pot)) v < qf (dG (-hmat L)) v + 20 * (↑L ^ 3 * (2 ^ k)⁻¹ ^ 2)
  simp only [dG_hmat, Finset.mul_sum, Finset.sum_mul, qf_sum]
  --> ⊢ ∑ x, ∑ x_1, ∑ i, qf (ex t (diagonal pot) * hop L (x, i) (x + Pi.single x_1 1, i) * ex (-t) (diagonal pot)) v < ∑ x, ∑ x_1, ∑ i, qf (hop L (x, i) (x + Pi.single x_1 1, i)) v + 20 * (↑L ^ 3 * (2 ^ k)⁻¹ ^ 2)
  refine (sum_le_sum fun x _ => sum_le_sum fun i _ => sum_le_sum fun s _ =>
    hop_conj _ _ ht (by grw [← hk] <;> norm_num) hv).trans_lt ?_
  --> ⊢ ∑ i, ∑ i_1, ∑ i_2, (qf (hop L (i, i_2) (i + Pi.single i_1 1, i_2)) v + 1.02 * (9 / 5 * (2 ^ k)⁻¹) ^ 2) < …
  have : (0:ℝ) < L ^ 3 * (2 ^ k)⁻¹ ^ 2 := by have := NeZero.pos L; /-> this : 0 < L -/ positivity
  generalize ((2:ℝ) ^ k)⁻¹ = d at this
  --> d : ℝ;  this : 0 < ↑L ^ 3 * d ^ 2
  --> ⊢ ∑ i, ∑ i_1, ∑ i_2, (… + 1.02 * (9 / 5 * d) ^ 2) < … + 20 * (↑L ^ 3 * d ^ 2)
  simp [sum_add_distrib]; /-> ⊢ ↑L ^ 3 * (3 * (2 * (1.02 * (9 / 5 * d) ^ 2))) < 20 * (↑L ^ 3 * d ^ 2) -/ linarith

end Hub
end
end

section -- H.Model


noncomputable section
namespace Hub
open Finset Matrix
open scoped BigOperators ComplexConjugate
set_option autoImplicit false
set_option maxHeartbeats 400000
open Problem
variable {L M : ℕ} [NeZero L] [NeZero M] {U : Matrix (Site L) (Site L) ℝ}

lemma sum_pow_list {ι A : Type*} [Fintype ι] [Semiring A] (f : ι → A) (m : ℕ) :
    (∑ i, f i) ^ m = ∑ ξ : Fin m → ι, (List.ofFn fun t => f (ξ t)).prod := by
  induction m with
  --> ⊢ (∑ i, f i) ^ 0 = ∑ ξ, (List.ofFn fun t => f (ξ t)).prod
  | zero => simp
  | succ m ih =>
    --> ih : (∑ i, f i) ^ m = ∑ ξ, (List.ofFn fun t => f (ξ t)).prod
    --> ⊢ (∑ i, f i) ^ (m + 1) = ∑ ξ, (List.ofFn fun t => f (ξ t)).prod
    rw [pow_succ', ih, sum_mul_sum, ← (Fin.consEquiv fun _ => ι).sum_comp, Fintype.sum_prod_type]; /-> ⊢ ∑ i, ∑ j, f i * (List.ofFn fun t => f (j t)).prod = ∑ x, ∑ y, (List.ofFn fun t => f ((Fin.consEquiv fun x => ι) (x, y) t)).prod -/ simp

def bigB (M : ℕ) (B : Matrix (Site L) (Site L) ℝ) : Matrix (Site L × Fin M) (Site L × Fin M) ℂ :=
  of fun i j => B i.1 j.1 * Jm M i.2 j.2

lemma trace_HS {O : Operator L} {B} (h : Impl O 1 fun _ => B) (δ : ℝ) (d : Bool → ℝ)
    (d1 : d true + d false = 2) (d2 : d true * d false = Real.exp (δ * -(9 / 5))) :
    (2:ℂ) ^ Fintype.card (Site L × Fin M) * (trace ((ex δ (diagonal pot) * O) ^ M) : ℝ) = ∑ ξ : Site L × Fin M → Bool,
      det (1 - diagonal (fun i => (d (ξ i) : ℂ)) * bigB M B) * det (1 - diagonal (fun i => (d (!ξ i) : ℂ)) * bigB M B) := by
  have e : (∏ _x : Site L, 2 : ℝ) • ex δ (diagonal (pot (L := L))) =
      ∑ ξ : Site L → Bool, diagonal fun S => 1 * ∏ a ∈ S, d (if a.2 = 0 then ξ a.1 else !ξ a.1) := by
    rw [ex, ← diagonal_smul, exp_diagonal, ← diagonal_smul]
    --> ⊢ diagonal ((∏ _x, 2) • NormedSpace.exp (δ • pot)) = …
    refine (congrArg diagonal (funext fun S => ?_)).trans (map_sum (diagonalAddMonoidHom _ ℝ) _ _)
    --> S : Finset (Mode L)  ⊢ … S = (∑ x, fun S => 1 * ∏ a ∈ S, d (if a.2 = 0 then x a.1 else !x a.1)) S
    simp only [Finset.sum_apply, one_mul, prod_slices, Pi.smul_apply, Pi.coe_exp, ← Real.exp_eq_exp_ℝ, smul_eq_mul,
      pot, Finset.mul_sum, Real.exp_sum, ← prod_mul_distrib]
    --> ⊢ ∏ x, 2 * Real.exp (δ * if (x, 0) ∈ S ∧ (x, 1) ∈ S then -(9 / 5) else 0) = ∑ c, ∏ x, ∏ x_1 ∈ slices S x, d (if x_1 = 0 then c x else !c x)
    rw [← Fintype.prod_sum fun x b => ∏ s ∈ slices S x, d (if s = 0 then b else !b)]
    --> ⊢ … = ∏ i, ∑ j, ∏ s ∈ slices S i, d (if s = 0 then j else !j)
    refine prod_congr rfl fun x _ => ?_
    --> x : Site L;  x✝ : x ∈ univ  ⊢ … = ∑ j, ∏ s ∈ slices S x, d (if s = 0 then j else !j)
    simp only [← Fintype.prod_ite_mem (slices S x), Fin.prod_univ_two, mem_slices]
    --> ⊢ … = ∑ x_1, (if (x, 0) ∈ S then d (if True then x_1 else !x_1) else 1) * if (x, 1) ∈ S then d (if 1 = 0 then x_1 else !x_1) else 1
    by_cases a : (x, 0) ∈ S <;> by_cases b : (x, 1) ∈ S <;> simp [a, b] at d2 ⊢ <;> linarith
  replace e := congrArg (fun X => trace ((X * O) ^ M)) e
  --> e : (((∏ _x, 2) • ex δ (diagonal pot) * O) ^ M).trace = (((∑ ξ, …) * O) ^ M).trace
  simp only [smul_mul_assoc, smul_pow, trace_smul, Finset.sum_mul, sum_pow_list, trace_sum] at e
  --> e : (∏ _x, 2) ^ M • ((ex δ (diagonal pot) * O) ^ M).trace = ∑ i, (List.ofFn fun t => (diagonal fun S => 1 * ∏ a ∈ S, d (if a.2 = 0 then i t a.1 else !i t a.1)) * O).prod.trace
  rw [sum_congr rfl fun ξ _ => (Impl.prod fun t => (impl_diag 1 _).mul h).trace] at e
  --> e : … = ∑ ξ, (∏ t, 1 * 1) * ∏ s, (1 + (List.ofFn fun x => (diagonal fun x_1 => d (if (x_1, s).2 = 0 then ξ x (x_1, s).1 else !ξ x (x_1, s).1)) * B).prod).det
  refine ((congrArg Complex.ofReal e).symm.trans ?_).symm.trans ?_
  --> ⊢ ↑((∏ _x, 2) ^ M • …) = 2 ^ Fintype.card (Site L × Fin M) * ↑((ex δ (diagonal pot) * O) ^ M).trace
  · simp [pow_mul]
  --> ⊢ ↑(∑ ξ, (∏ t, 1 * 1) * ∏ s, (1 + (List.ofFn fun x => (diagonal fun x_1 => d (if (x_1, s).2 = 0 then ξ x (x_1, s).1 else !ξ x (x_1, s).1)) * B).prod).det) = …
  rw [Complex.ofReal_sum]
  --> ⊢ ∑ i, ↑((∏ t, 1 * 1) * ∏ s, (1 + (List.ofFn fun x => (diagonal fun x_1 => d (if (x_1, s).2 = 0 then i x (x_1, s).1 else !i x (x_1, s).1)) * B).prod).det) = …
  refine Fintype.sum_equiv ((Equiv.piComm _).trans (Equiv.curry _ _ _).symm) _ _ fun ξ => ?_
  --> ξ : Fin M → Site L → Bool
  --> ⊢ ↑((∏ t, 1 * 1) * ∏ s, (1 + (List.ofFn fun x => (diagonal fun x_1 => d (if (x_1, s).2 = 0 then ξ x (x_1, s).1 else !ξ x (x_1, s).1)) * B).prod).det) = (1 - (diagonal fun i => ↑(d (((Equiv.piComm fun a a_1 => Bool).trans (Equiv.curry (Site L) (Fin M) Bool).symm) ξ i))) * bigB M B).det * (1 - (diagonal fun i => ↑(d !((Equiv.piComm fun a a_1 => Bool).trans (Equiv.curry (Site L) (Fin M) Bool).symm) ξ i)) * bigB M B).det
  have k (p : Fin M → Site L → ℝ) : Complex.ofRealHom (det (1 + (List.ofFn fun t => diagonal (p t) * B).prod)) =
      det (1 - diagonal (fun i => (p i.2 i.1 : ℂ)) * bigB M B) := by
    rw [RingHom.map_det, map_add, map_one, map_list_prod, List.map_ofFn, ← det_cyclic]
    --> ⊢ (1 - of fun i j => (⇑Complex.ofRealHom.mapMatrix ∘ fun t => diagonal (p t) * B) i.2 i.1 j.1 * Jm M i.2 j.2).det = …
    congr 2; ext i j; /-> i j : Site L × Fin M  ⊢ of (fun i j => …) i j = ((diagonal fun i => ↑(p i.2 i.1)) * bigB M B) i j -/ simp [bigB, mul_assoc]
  simp only [mul_one, prod_const_one, one_mul, Fin.prod_univ_two, Complex.ofReal_mul]
  --> ⊢ ↑(1 + (List.ofFn fun x => (diagonal fun x_1 => d (if True then ξ x x_1 else !ξ x x_1)) * B).prod).det * ↑(1 + (List.ofFn fun x => (diagonal fun x_1 => d (if 1 = 0 then ξ x x_1 else !ξ x x_1)) * B).prod).det = …
  exact congrArg₂ (· * ·) (k _) (k _)

theorem trace_Xi (hU : Orth U) {O : Operator L} {b} (h : Impl O 1 fun _ => spc U b) (δ u ν l : ℝ) (u0 : 0 ≤ u)
    (k0 : 1 - u * ν ^ 2 ≠ 0) (k1 : l * (1 + u * ν * (1 - ν)) = 1 - u * ν ^ 2)
    (k2 : l ^ 2 * (1 - u * (1 - ν) ^ 2) = (1 - u * ν ^ 2) * Real.exp (δ * -(9 / 5))) (G : Site L → Fin M → ℂ)
    (hG : ∀ k j, (1 - ν - M * G k j) * (1 - l * b k * ew M j 1) = 1) :
    ((1 - u * ν ^ 2) ^ (L ^ 3 * M) * trace ((ex δ (diagonal pot) * O) ^ M) : ℝ) =
      (∏ k, (1 + (l * b k) ^ M) : ℝ) ^ 2 * Xi (opm U G) (opm U G) (-u) := by
  obtain ⟨v, rfl⟩ : ∃ v, v ^ 2 = u := ⟨_, Real.sq_sqrt u0⟩
  --> ⊢ ↑((1 - v ^ 2 * ν ^ 2) ^ (L ^ 3 * M) * …) = ↑(∏ k, (1 + (l * b k) ^ M)) ^ 2 * Xi (opm U G) (opm U G) (-↑(v ^ 2))
  have n1 : 1 - v * ν ≠ 0 := by grind
  have n2 : 1 - -v * ν ≠ 0 := by grind
  obtain ⟨Φ, -, -, -, p⟩ := exists_diag (M := M) hU.2
  --> Φ : (Site L × Fin M → ℂ) →ₐ[ℂ] Matrix (Site L × Fin M) (Site L × Fin M) ℂ
  --> p : ∀ (f : Site L → Fin M → ℂ), opm U f = Φ fun i => ↑M * f i.1 i.2
  have e0 : bigB M (spc U b) = opm U fun k j => b k * (ew M j 1 * (1 / M)) := by
    ext x y
    --> x y : Site L × Fin M
    --> ⊢ bigB M (spc U b) x y = opm U (fun k j => ↑(b k) * (ew M (↑j) 1 * (1 / ↑M))) x y
    have := Jm_kern (M := M) fun _ => 1 / M
    --> this : (Jm M * kern fun x => 1 / ↑M) = kern fun j => ew M (↑j) 1 * (1 / ↑M)
    rw [kern_const, one_smul, mul_one] at this
    --> this : Jm M = kern fun j => ew M (↑j) 1 * (1 / ↑M)
    simp only [bigB, this, opm, kern, of_apply, cspc, spc_apply, Complex.ofReal_sum, Finset.mul_sum, Finset.sum_mul]
    --> ⊢ ∑ x_1, ∑ i, ↑(b i * (U i x.1 * U i y.1)) * (ew M (↑x_1) 1 * (1 / ↑M) * (ew M ↑x_1 ↑x.2 * (starRingEnd ℂ) (ew M ↑x_1 ↑y.2))) = ∑ x_1, ∑ i, ↑(b i) * (ew M (↑x_1) 1 * (1 / ↑M)) * (↑(U i x.1) * ↑(U i y.1)) * (ew M ↑x_1 ↑x.2 * (starRingEnd ℂ) (ew M ↑x_1 ↑y.2))
    congr! 2; push_cast; /-> x✝¹ : Fin M;  a✝¹ : x✝¹ ∈ univ;  x✝ : Site L;  a✝ : x✝ ∈ univ  ⊢ ↑(b x✝) * (↑(U x✝ x.1) * ↑(U x✝ y.1)) * (ew M (↑x✝¹) 1 * (1 / ↑M) * (ew M ↑x✝¹ ↑x.2 * (starRingEnd ℂ) (ew M ↑x✝¹ ↑y.2))) = ↑(b x✝) * (ew M (↑x✝¹) 1 * (1 / ↑M)) * (↑(U x✝ x.1) * ↑(U x✝ y.1)) * (ew M ↑x✝¹ ↑x.2 * (starRingEnd ℂ) (ew M ↑x✝¹ ↑y.2)) -/ ring
  have e1 : opm U G * (1 - (l : ℂ) • bigB M (spc U b)) = (-ν : ℂ) • 1 - ((1 - ν) * l : ℂ) • bigB M (spc U b) := by
    simp only [e0, p, ← map_one Φ, ← map_mul, ← map_smul, ← map_sub]
    --> ⊢ Φ ((fun i => ↑M * G i.1 i.2) * (1 - ↑l • fun i => ↑M * (↑(b i.1) * (ew M (↑i.2) 1 * (1 / ↑M))))) = Φ (-↑ν • 1 - ((1 - ↑ν) * ↑l) • fun i => ↑M * (↑(b i.1) * (ew M (↑i.2) 1 * (1 / ↑M))))
    congr 1; ext i
    --> i : Site L × Fin M
    --> ⊢ ((fun i => ↑M * G i.1 i.2) * (1 - ↑l • fun i => ↑M * (↑(b i.1) * (ew M (↑i.2) 1 * (1 / ↑M))))) i = (-↑ν • 1 - ((1 - ↑ν) * ↑l) • fun i => ↑M * (↑(b i.1) * (ew M (↑i.2) 1 * (1 / ↑M)))) i
    have := NeZero.ne (M : ℂ)
    --> this : ↑M ≠ 0
    dsimp; field_simp; /-> ⊢ ↑M * G i.1 i.2 * (1 - ↑l * ↑(b i.1) * ew M (↑i.2) 1) = -↑ν - ↑l * ↑(b i.1) * ew M (↑i.2) 1 * (1 - ↑ν) -/ linear_combination -hG i.1 i.2
  have e2 : det (1 - (l : ℂ) • bigB M (spc U b)) = Complex.ofRealHom (det (1 + (l • spc U b) ^ M)) := by
    rw [RingHom.map_det, map_add, map_one, map_pow, ← List.prod_replicate, ← List.ofFn_const, ← det_cyclic]
    --> ⊢ (1 - ↑l • bigB M (spc U b)).det = (1 - of fun i j => Complex.ofRealHom.mapMatrix (l • spc U b) i.1 j.1 * Jm M i.2 j.2).det
    congr 2; ext; /-> i✝ j✝ : Site L × Fin M  ⊢ (↑l • bigB M (spc U b)) i✝ j✝ = of (fun i j => …) i✝ j✝ -/ simp [bigB, mul_assoc]
  rw [smul_spc, hU.pow, spc.eq_1 U (_ ^ _), det_one_add_mul_comm, ← mul_assoc, hU.1, one_mul,
    ← diagonal_one (n := Site L), diagonal_add, det_diagonal] at e2
  --> e2 : (1 - ↑l • bigB M (spc U b)).det = Complex.ofRealHom (∏ i, (1 + ((l • b) ^ M) i))
  have e3 (ξ : Site L × Fin M → Bool) : (∏ i, (1 - pmv (v : ℂ) (ξ i) * ν)) * det (1 - diagonal
      (fun i => ((l * (1 + pmv v (ξ i) * (1 - ν)) / (1 - pmv v (ξ i) * ν) : ℝ) : ℂ)) * bigB M (spc U b)) =
      det (1 + diagonal (fun i => pmv (v : ℂ) (ξ i)) * opm U G) * (∏ k, (1 + (l * b k) ^ M) : ℝ) := by
    refine Eq.trans ?_ (congrArg _ e2)
    --> ⊢ … = … * (1 - ↑l • bigB M (spc U b)).det
    rw [← det_diagonal, ← det_mul, ← det_mul, add_mul, mul_assoc, e1, one_mul]
    --> ⊢ ((diagonal fun i => 1 - pmv (↑v) (ξ i) * ↑ν) * …).det = (1 - ↑l • bigB M (spc U b) + (diagonal fun i => pmv (↑v) (ξ i)) * (-↑ν • 1 - ((1 - ↑ν) * ↑l) • bigB M (spc U b))).det
    congr 1; ext i j
    --> i j : Site L × Fin M
    --> ⊢ ((diagonal fun i => 1 - pmv (↑v) (ξ i) * ↑ν) * (1 - (diagonal fun i => ↑(l * (1 + pmv v (ξ i) * (1 - ν)) / (1 - pmv v (ξ i) * ν))) * bigB M (spc U b))) i j = (1 - ↑l • bigB M (spc U b) + (diagonal fun i => pmv (↑v) (ξ i)) * (-↑ν • 1 - ((1 - ↑ν) * ↑l) • bigB M (spc U b))) i j
    simp only [Matrix.add_apply, diagonal_mul, Matrix.sub_apply, Matrix.smul_apply, smul_eq_mul]
    --> ⊢ (1 - pmv (↑v) (ξ i) * ↑ν) * (1 i j - … * bigB M (spc U b) i j) = 1 i j - ↑l * bigB M (spc U b) i j + pmv (↑v) (ξ i) * (-↑ν * 1 i j - (1 - ↑ν) * ↑l * bigB M (spc U b) i j)
    have : (1 - v * ν : ℂ) ≠ 0 := mod_cast n1
    have : (1 - -v * ν : ℂ) ≠ 0 := mod_cast n2
    cases ξ i <;> simp [pmv] <;> grind
  apply mul_left_cancel₀ (pow_ne_zero (Fintype.card (Site L × Fin M)) (two_ne_zero' ℂ))
  --> ⊢ 2 ^ Fintype.card (Site L × Fin M) * … = 2 ^ Fintype.card (Site L × Fin M) * (↑(∏ k, (1 + (l * b k) ^ M)) ^ 2 * Xi (opm U G) (opm U G) (-↑(v ^ 2)))
  rw [Complex.ofReal_mul, mul_left_comm, trace_HS h δ (fun b => l * (1 + pmv v b * (1 - ν)) / (1 - pmv v b * ν))
    ((div_add_div _ _ n1 n2).trans (div_eq_of_eq_mul (mul_ne_zero n1 n2) (by simp [pmv]; /-> ⊢ l * (1 + v * (1 - ν)) * (1 + v * ν) + (1 - v * ν) * (l * (1 + -(v * (1 - ν)))) = 2 * ((1 - v * ν) * (1 + v * ν)) -/ linarith)))
    ((div_mul_div_comm ..).trans (div_eq_of_eq_mul (mul_ne_zero n1 n2) (by simp [pmv] at k2 ⊢; /-> k2 : l ^ 2 * (1 - v ^ 2 * (1 - ν) ^ 2) = (1 - v ^ 2 * ν ^ 2) * Real.exp (-(δ * (9 / 5)))  ⊢ l * (1 + v * (1 - ν)) * (l * (1 + -(v * (1 - ν)))) = Real.exp (-(δ * (9 / 5))) * ((1 - v * ν) * (1 + v * ν)) -/ linarith))),
    mul_left_comm, Complex.ofReal_pow v, ← Xi_HS, Finset.mul_sum, Finset.mul_sum]
  refine sum_congr rfl fun ξ _ => ?_
  --> ξ : Site L × Fin M → Bool;  x✝ : ξ ∈ univ
  --> ⊢ ↑((1 - v ^ 2 * ν ^ 2) ^ (L ^ 3 * M)) * ((1 - (diagonal fun i => ↑(l * (1 + pmv v (ξ i) * (1 - ν)) / (1 - pmv v (ξ i) * ν))) * bigB M (spc U b)).det * (1 - (diagonal fun i => ↑(l * (1 + (pmv v !ξ i) * (1 - ν)) / (1 - (pmv v !ξ i) * ν))) * bigB M (spc U b)).det) = ↑(∏ k, (1 + (l * b k) ^ M)) ^ 2 * ((1 + (diagonal fun i => pmv (↑v) (ξ i)) * opm U G).det * (1 + (diagonal fun i => -pmv (↑v) (ξ i)) * opm U G).det)
  have := congrArg₂ (· * ·) (e3 ξ) (e3 (!ξ ·))
  have s1 (b) : (1 - pmv (v : ℂ) b * ν) * (1 - pmv (v : ℂ) (!b) * ν) = 1 - v ^ 2 * ν ^ 2 := by cases b <;> simp [pmv] <;> ring
  have s2 (b) : pmv (v : ℂ) (!b) = -pmv (v : ℂ) b := by cases b <;> simp [pmv]
  rw [mul_mul_mul_comm, ← prod_mul_distrib] at this
  simp only [s1] at this
  exact Eq.trans (by simp) (this.trans (by simp only [s2]; /-> ⊢ … * ↑(∏ k, (1 + (l * b k) ^ M)) * (… * ↑(∏ k, (1 + (l * b k) ^ M))) = ↑(∏ k, (1 + (l * b k) ^ M)) ^ 2 * ((1 + (diagonal fun i => pmv (↑v) (ξ i)) * opm U G).det * (1 + (diagonal fun i => -pmv (↑v) (ξ i)) * opm U G).det) -/ ring))

end Hub
end
end

section -- H.Lat



noncomputable section
namespace Hub
open Finset Matrix
open scoped BigOperators ComplexConjugate
set_option autoImplicit false
set_option maxHeartbeats 400000
open Numerics Problem
set_option allowUnsafeReducibility true in attribute [irreducible] M Facts
variable {L : ℕ} [NeZero L]

def ab (x : ZMod L) : ℕ := x.valMinAbs.natAbs
def ds3 {α : Type} (f : ℕ → ℕ → ℕ → α) (x y : Site L) : α := f (ab (y 0 - x 0)) (ab (y 1 - x 1)) (ab (y 2 - x 2))
lemma ab_int (z : ℤ) (h : 2 * z.natAbs < L) : ab (z : ZMod L) = z.natAbs :=
  congrArg _ ((ZMod.valMinAbs_spec _ _).2 ⟨rfl, by omega, by omega⟩)
lemma ab_ex (x : ZMod L) : ∃ z : ℤ, z = x ∧ ab x = z.natAbs := ⟨_, x.coe_valMinAbs, rfl⟩
lemma ab_comm (x y : ZMod L) : ab (x - y) = ab (y - x) := by rw [← neg_sub]; /-> ⊢ ab (-(y - x)) = ab (y - x) -/ exact ZMod.natAbs_valMinAbs_neg _
lemma ds3_comm {α} (f : ℕ → ℕ → ℕ → α) (x y : Site L) : ds3 f x y = ds3 f y x := by simp only [ds3, ab_comm]
lemma ds3_self {α} (f : ℕ → ℕ → ℕ → α) (x : Site L) : ds3 f x x = f 0 0 0 := by simp [ds3, ab]
lemma ab_sum (x y : Site L) : ab (y 0 - x 0) + ab (y 1 - x 1) + ab (y 2 - x 2) = 0 ↔ x = y := by
  rw [eq_comm (a := x)]; /-> ⊢ ab (y 0 - x 0) + ab (y 1 - x 1) + ab (y 2 - x 2) = 0 ↔ y = x -/ simp [ab, sub_eq_zero, funext_iff, Fin.forall_fin_succ, and_assoc]

lemma ab_nb (hL : 20000 ≤ L) (f : ℕ → ℝ) (h : ∀ n, 99 < n → f n = 0) (x : ZMod L) :
    f (ab (x - 1)) + f (ab (x + 1)) = f (ab x + 1) + f (dn (ab x)) := by
  have k (x : ZMod L) (h : ab x < 200) : ∃ z : ℤ, ab x = z.natAbs ∧ ab (x - 1) = (z - 1).natAbs ∧ ab (x + 1) = (z + 1).natAbs := by
    obtain ⟨z, rfl, e⟩ := ab_ex x
    --> z : ℤ;  h : ab ↑z < 200;  e : ab ↑z = z.natAbs
    --> ⊢ ∃ z_1, ab ↑z = z_1.natAbs ∧ ab (↑z - 1) = (z_1 - 1).natAbs ∧ ab (↑z + 1) = (z_1 + 1).natAbs
    exact ⟨z, e, by simpa using ab_int (L := L) (z - 1) (by omega), by simpa using ab_int (L := L) (z + 1) (by omega)⟩
  by_cases c : ab x < 200
  --> c : ab x < 200
  · obtain ⟨z, a, b, c⟩ := k x c
    --> z : ℤ;  a : ab x = z.natAbs;  b : ab (x - 1) = (z - 1).natAbs;  c : ab (x + 1) = (z + 1).natAbs
    rcases le_or_gt z 0 with e | e
    --> e : z ≤ 0
    · congr 2 <;> grind [dn]
    --> e : 0 < z
    · rw [add_comm]; /-> ⊢ f (ab (x + 1)) + f (ab (x - 1)) = f (ab x + 1) + f (dn (ab x)) -/ congr 2 <;> grind [dn]
  --> c : ¬ab x < 200
  have a := k (x - 1); have b := k (x + 1)
  --> a : ab (x - 1) < 200 → ∃ z, ab (x - 1) = z.natAbs ∧ ab (x - 1 - 1) = (z - 1).natAbs ∧ ab (x - 1 + 1) = (z + 1).natAbs
  --> b : ab (x + 1) < 200 → ∃ z, ab (x + 1) = z.natAbs ∧ ab (x + 1 - 1) = (z - 1).natAbs ∧ ab (x + 1 + 1) = (z + 1).natAbs
  rw [sub_add_cancel] at a; rw [add_sub_cancel_right] at b
  --> a : ab (x - 1) < 200 → ∃ z, ab (x - 1) = z.natAbs ∧ ab (x - 1 - 1) = (z - 1).natAbs ∧ ab x = (z + 1).natAbs
  --> b : ab (x + 1) < 200 → ∃ z, ab (x + 1) = z.natAbs ∧ ab x = (z - 1).natAbs ∧ ab (x + 1 + 1) = (z + 1).natAbs
  rw [h, h, h, h] <;> clear k h <;> grind [dn]

lemma tt_zero {a x y z} (h : a < x + y + z) : tt a x y z = 0 := by rw [tt, if_pos h]
lemma hmat_vec (v : Site L → ℝ) (x) : ∑ y, hmat L x y * v y = -∑ i : Fin 3, (v (x + Pi.single i 1) + v (x - Pi.single i 1)) := by
  simp only [hmat, of_apply, neg_mul, sum_neg_distrib, Finset.sum_mul, ← sub_eq_iff_eq_add (a := x)]
  --> ⊢ -∑ x_1, ∑ i, ((if x_1 = x + Pi.single i 1 then 1 else 0) + if x - Pi.single i 1 = x_1 then 1 else 0) * v x_1 = …
  rw [sum_comm]; /-> ⊢ -∑ y, ∑ x_1, ((if x_1 = x + Pi.single y 1 then 1 else 0) + if x - Pi.single y 1 = x_1 then 1 else 0) * v x_1 = … -/ simp [add_mul, sum_add_distrib]

structure Eig (L : ℕ) [NeZero L] where
  U : Matrix (Site L) (Site L) ℝ
  ε : Site L → ℝ
  orth : Orth U
  eq : hmat L = spc U ε
  big : 20000 ≤ L

def oo (x y z : ℕ) (j : Fin M) : ℂ := if x + y + z = 0 then 0 else cx (kh x y z j) / wdat j
def gK : Matrix (Fin M) (Fin M) ℂ := kern fun j => cx (gh j)
def aw (j t : FM) : ℂ := √(wdat j) * ew M j t
def aA (A : Finset FM) (j t) := if t ∈ A then aw j t else 0
def TT (j : FM) := cx (Tt j)
def line (z : FM → ℂ) := kern fun j => z j * wdat j
def sys (L : ℕ) : Sys (Site L) FM (FM ⊕ FM) := ⟨fun A => fromBlocks (msk gK A) 0 0 1, fun A j => Sum.elim (aA A j) (-TT j / M * aw j ·),
  fun A j => Sum.elim (star (aA A j)) (star (aw j)), ds3 oo⟩
def ρ0 (A : Finset FM) : ℝ := uu ^ #A * sgn #A
lemma cx_kh (x y z j) : cx (kh x y z j) = ∑ a ∈ range (nD j), tt a x y z * cx (cdat j a) := by simp [Complex.ext_iff, kh]
lemma tt_perm {x y z u v w} (h : perm x y z u v w = 1) (a) : tt a x y z = tt a u v w ∧ x + y + z = u + v + w := by
  have this (x y z) : tt a x y z = tt a y x z ∧ tt a x y z = tt a x z y := by
    induction a using Nat.strong_induction_on generalizing x y z with | _ a ih
    --> ih : ∀ m < a, ∀ (x y z : ℕ), tt m x y z = tt m y x z ∧ tt m x y z = tt m x z y
    simp only [tt.eq_1 a, add_comm y x, add_right_comm x z]; split_ifs; simp; /-> h✝¹ : ¬a < x + y + z;  h✝ : a = 0  ⊢ 1 = 1 ∧ 1 = 1 -/ simp
    --> h✝¹ : ¬a < x + y + z;  h✝ : ¬a = 0  ⊢ (long)
    have p := ih (a - 1) (by omega); have q := ih (a - 1 - 1) (by omega) x y z
    --> p : ∀ (x y z : ℕ), tt (a - 1) x y z = tt (a - 1) y x z ∧ tt (a - 1) x y z = tt (a - 1) x z y
    --> q : tt (a - 1 - 1) x y z = tt (a - 1 - 1) y x z ∧ tt (a - 1 - 1) x y z = tt (a - 1 - 1) x z y
    --> ⊢ (long)
    constructor; simp only [q.1, p _ x _ |>.1, p _ (x + 1) _ |>.1, p _ (dn x) _ |>.1]; /-> ⊢ -(tt (a - 1) (x + 1) y z + tt (a - 1) (dn x) y z + (tt (a - 1) x (y + 1) z + tt (a - 1) x (dn y) z) + (tt (a - 1) x y (z + 1) + tt (a - 1) x y (dn z))) / 3 - ec (a - 1) * tt (a - 1 - 1) y x z = -(tt (a - 1) x (y + 1) z + tt (a - 1) x (dn y) z + (tt (a - 1) (x + 1) y z + tt (a - 1) (dn x) y z) + (tt (a - 1) x y (z + 1) + tt (a - 1) x y (dn z))) / 3 - ec (a - 1) * tt (a - 1 - 1) y x z -/ ring
    --> ⊢ -(tt (a - 1) (x + 1) y z + tt (a - 1) (dn x) y z + (tt (a - 1) x (y + 1) z + tt (a - 1) x (dn y) z) + (tt (a - 1) x y (z + 1) + tt (a - 1) x y (dn z))) / 3 - ec (a - 1) * tt (a - 1 - 1) x y z = -(tt (a - 1) (x + 1) z y + tt (a - 1) (dn x) z y + (tt (a - 1) x (z + 1) y + tt (a - 1) x (dn z) y) + (tt (a - 1) x z (y + 1) + tt (a - 1) x z (dn y))) / 3 - ec (a - 1) * tt (a - 1 - 1) x z y
    simp only [q.2, p _ _ y |>.2, p _ _ (y + 1) |>.2, p _ _ (dn y) |>.2]; /-> ⊢ … - ec (a - 1) * tt (a - 1 - 1) x z y = -(tt (a - 1) (x + 1) y z + tt (a - 1) (dn x) y z + (tt (a - 1) x y (z + 1) + tt (a - 1) x y (dn z)) + (tt (a - 1) x (y + 1) z + tt (a - 1) x (dn y) z)) / 3 - ec (a - 1) * tt (a - 1 - 1) x z y -/ ring
  unfold perm at h; /-> h : (if x = u ∧ y = v ∧ z = w ∨ x = u ∧ z = v ∧ y = w ∨ y = u ∧ x = v ∧ z = w ∨ y = u ∧ z = v ∧ x = w ∨ z = u ∧ x = v ∧ y = w ∨ z = u ∧ y = v ∧ x = w then 1 else 0) = 1 -/ grind

section
variable {n R S : Type} [Fintype n] [DecidableEq n] [CommRing R] [CommRing S] (g Y Z : Matrix n n R)
def BM (A : Finset n) := fromBlocks (of fun i j => if i ∈ A ∧ j ∈ A then g i j + Y i j else if i = j then 1 else 0)
  (of fun i j => if i ∈ A then Y i j else 0) (of fun i j => if j ∈ A then Z i j else 0) (1 + Z)
def XB (u : R) := ∑ A, u ^ #A * det (BM g Y Z A) ^ 2
lemma map_XB (f : R →+* S) (u) : f (XB g Y Z u) = XB (g.map f) (Y.map f) (Z.map f) (f u) := by
  simp [XB, f.map_det]; congr! 4; /-> x✝ : Finset n;  a✝ : x✝ ∈ univ  ⊢ (BM g Y Z x✝).map ⇑f = BM (g.map ⇑f) (Y.map ⇑f) (Z.map ⇑f) x✝ -/ ext (i | i) (j | j) <;> simp [BM, apply_ite f, one_apply]
lemma XB_eq (g K Z : Matrix n n ℂ) (u) : XB g (K * (1 + Z)) Z u = det (1 + Z) ^ 2 * Xi (g + K) (g + K) u := by
  rw [Xi, Finset.mul_sum]; refine sum_congr rfl fun A _ => ?_
  --> A : Finset n;  x✝ : A ∈ univ
  --> ⊢ u ^ #A * (BM g (K * (1 + Z)) Z A).det ^ 2 = (1 + Z).det ^ 2 * (u ^ #A * (pmin (g + K) A * pmin (g + K) A))
  rw [show BM _ _ _ _ = fromBlocks 1 (of fun i j => if i ∈ A then K i j else 0) 0 1 * fromBlocks (msk (g + K) A) 0 (of fun i j => if j ∈ A then Z i j else 0) (1 + Z) by
    rw [fromBlocks_multiply, BM]; congr 1 <;> simp [mul_add] <;> ext i j <;> simp [Matrix.mul_apply, msk] <;> grind]
  --> ⊢ u ^ #A * (fromBlocks 1 (of fun i j => if i ∈ A then K i j else 0) 0 1 * fromBlocks (msk (g + K) A) 0 (of fun i j => if j ∈ A then Z i j else 0) (1 + Z)).det ^ 2 = …
  simp [pmin_msk]; /-> ⊢ u ^ #A * ((msk (g + K) A).det * (1 + Z).det) ^ 2 = (1 + Z).det ^ 2 * (u ^ #A * ((msk (g + K) A).det * (msk (g + K) A).det)) -/ ring
end
lemma fold_max (F : ℕ → ℝ) {t : ℕ → ℝ} (h : ∀ i, F i = if i = 0 then t i else max (F (i - 1)) (t i)) {i n} (k : i ≤ n) : t i ≤ F n := by
  induction k <;> rw [h] <;> split_ifs <;> simp_all only [Nat.succ_ne_zero, le_refl, le_max_iff, Nat.succ_sub_one, or_true, true_or, -h]

variable (h : Facts) (E : Eig L)
lemma Eig.le (i) : |E.ε i| ≤ 6 := by
  have u := E.orth.unit i
  --> u : E.U i ⬝ᵥ E.U i = 1
  rw [← E.orth.eig E.ε, ← E.eq]
  --> ⊢ |qf (hmat L) (E.U i)| ≤ 6
  generalize E.U i = v at u
  --> v : Site L → ℝ;  u : v ⬝ᵥ v = 1  ⊢ |qf (hmat L) v| ≤ 6
  have k (f : Site L ≃ Site L) : |∑ x, v x * v (f x)| ≤ 1 := by
    grw [← sq_le_one_iff_abs_le_one, sum_mul_sq_le_sq_mul_sq, f.sum_comp (v · ^ 2)]
    --> ⊢ (∑ i, v i ^ 2) * ∑ i, v i ^ 2 ≤ 1
    simp [pow_two, show ∑ x, v x * v x = 1 from u]
  simp only [qf, mulVec, dotProduct, hmat_vec, mul_neg, sum_neg_distrib, abs_neg, Finset.mul_sum, mul_add]
  --> ⊢ |∑ x, ∑ x_1, (v x * v (x + Pi.single x_1 1) + v x * v (x - Pi.single x_1 1))| ≤ 6
  grw [sum_comm, abs_sum_le_sum_abs]; simp only [sum_add_distrib]
  --> ⊢ ∑ x, |∑ x_1, v x_1 * v (x_1 + Pi.single x 1) + ∑ x_1, v x_1 * v (x_1 - Pi.single x 1)| ≤ 6
  exact (sum_le_sum fun i _ => (abs_add_le _ _).trans (add_le_add (k (.addRight _)) (k (.subRight _)))).trans (by norm_num)

lemma Eig.cheb : ∀ a < D, ∀ x y, spc E.U (fun k => chb (E.ε k) a) x y = ds3 (tt a) x y
  | 0, _, x, y => by rw [ds3, tt]; simp only [Nat.pos_iff_ne_zero, Ne, ab_sum]; simp [chb, spc, E.orth.2, one_apply]
  | a + 1, k, x, y => by
    --> ⊢ spc E.U (fun k => chb (E.ε k) (a + 1)) x y = ds3 (tt (a + 1)) x y
    trans (hmat L * spc E.U fun k => chb (E.ε k) a) x y / 3 - ec a * spc E.U (fun k => chb (E.ε k) (a - 1)) x y
    --> ⊢ … = (hmat L * spc E.U fun k => chb (E.ε k) a) x y / 3 - ec a * spc E.U (fun k => chb (E.ε k) (a - 1)) x y
    · simp only [E.eq, E.orth.mul, spc_apply, sum_div, Finset.mul_sum, ← sum_sub_distrib, chb, Pi.mul_apply]; congr! 1; /-> a✝ : x✝ ∈ univ  ⊢ (E.ε x✝ / 3 * chb (E.ε x✝) a - ec a * chb (E.ε x✝) (a - 1)) * (E.U x✝ x * E.U x✝ y) = E.ε x✝ * chb (E.ε x✝) a * (E.U x✝ x * E.U x✝ y) / 3 - ec a * (chb (E.ε x✝) (a - 1) * (E.U x✝ x * E.U x✝ y)) -/ ring
    --> ⊢ (hmat L * spc E.U fun k => chb (E.ε k) a) x y / 3 - ec a * spc E.U (fun k => chb (E.ε k) (a - 1)) x y = ds3 (tt (a + 1)) x y
    simp only [Matrix.mul_apply, hmat_vec, Eig.cheb a (by omega), Eig.cheb (a - 1) (by omega), Fin.sum_univ_three]
    --> ⊢ -(ds3 (tt a) (x + Pi.single 0 1) y + ds3 (tt a) (x - Pi.single 0 1) y + (ds3 (tt a) (x + Pi.single 1 1) y + ds3 (tt a) (x - Pi.single 1 1) y) + (ds3 (tt a) (x + Pi.single 2 1) y + ds3 (tt a) (x - Pi.single 2 1) y)) / 3 - ec a * ds3 (tt (a - 1)) x y = ds3 (tt (a + 1)) x y
    simp [ds3, ← sub_sub, ← sub_add]
    generalize y 0 - x 0 = p, y 1 - x 1 = q, y 2 - x 2 = r
    --> p q r : ZMod L
    --> ⊢ (-tt a (ab p) (ab q) (ab (r + 1)) + -tt a (ab p) (ab q) (ab (r - 1)) + (-tt a (ab p) (ab (q + 1)) (ab r) + -tt a (ab p) (ab (q - 1)) (ab r) + (-tt a (ab (p + 1)) (ab q) (ab r) + -tt a (ab (p - 1)) (ab q) (ab r)))) / 3 - ec a * tt (a - 1) (ab p) (ab q) (ab r) = tt (a + 1) (ab p) (ab q) (ab r)
    rw [D] at k
    --> k : a + 1 < 60
    have e1 := ab_nb E.big (tt a · (ab q) (ab r)) (fun _ _ => tt_zero (by omega)) p
    --> e1 : tt a (ab (p - 1)) (ab q) (ab r) + tt a (ab (p + 1)) (ab q) (ab r) = tt a (ab p + 1) (ab q) (ab r) + tt a (dn (ab p)) (ab q) (ab r)
    have e2 := ab_nb E.big (tt a (ab p) · (ab r)) (fun _ _ => tt_zero (by omega)) q
    --> e2 : tt a (ab p) (ab (q - 1)) (ab r) + tt a (ab p) (ab (q + 1)) (ab r) = tt a (ab p) (ab q + 1) (ab r) + tt a (ab p) (dn (ab q)) (ab r)
    have e3 := ab_nb E.big (tt a (ab p) (ab q)) (fun _ _ => tt_zero (by omega)) r
    --> e3 : tt a (ab p) (ab q) (ab (r - 1)) + tt a (ab p) (ab q) (ab (r + 1)) = tt a (ab p) (ab q) (ab r + 1) + tt a (ab p) (ab q) (dn (ab r))
    rw [tt.eq_1 (a + 1), if_neg a.succ_ne_zero, Nat.add_sub_cancel]
    --> ⊢ … = if a + 1 < ab p + ab q + ab r then 0 else -(tt a (ab p + 1) (ab q) (ab r) + tt a (dn (ab p)) (ab q) (ab r) + (tt a (ab p) (ab q + 1) (ab r) + tt a (ab p) (dn (ab q)) (ab r)) + (tt a (ab p) (ab q) (ab r + 1) + tt a (ab p) (ab q) (dn (ab r)))) / 3 - ec a * tt (a - 1) (ab p) (ab q) (ab r)
    split_ifs with c
    --> c : a + 1 < ab p + ab q + ab r
    --> ⊢ (-tt a (ab p) (ab q) (ab (r + 1)) + -tt a (ab p) (ab q) (ab (r - 1)) + (-tt a (ab p) (ab (q + 1)) (ab r) + -tt a (ab p) (ab (q - 1)) (ab r) + (-tt a (ab (p + 1)) (ab q) (ab r) + -tt a (ab (p - 1)) (ab q) (ab r)))) / 3 - ec a * tt (a - 1) (ab p) (ab q) (ab r) = 0
    · have d (n) : n ≤ dn n + 1 := by grind [dn]
      have := d (ab p); have := d (ab q); have := d (ab r)
      --> this✝¹ : ab p ≤ dn (ab p) + 1;  this✝ : ab q ≤ dn (ab q) + 1;  this : ab r ≤ dn (ab r) + 1
      simp (disch := omega) only [tt_zero] at e1 e2 e3 ⊢; /-> e1 : tt a (ab (p - 1)) (ab q) (ab r) + tt a (ab (p + 1)) (ab q) (ab r) = 0 + 0;  e2 : tt a (ab p) (ab (q - 1)) (ab r) + tt a (ab p) (ab (q + 1)) (ab r) = 0 + 0;  e3 : tt a (ab p) (ab q) (ab (r - 1)) + tt a (ab p) (ab q) (ab (r + 1)) = 0 + 0  ⊢ … - ec a * 0 = 0 -/ linarith
    --> c : ¬a + 1 < ab p + ab q + ab r  ⊢ (long)
    · linarith

lemma Eig.GD (j x y) : cspc E.U (fun k => GD j (E.ε k)) x y = cx (ds3 kh x y j) := by
  simp only [ds3, cx_kh, cspc, Hub.GD, Finset.sum_mul]
  --> ⊢ ∑ k, ∑ i ∈ range (nD j), ↑(chb (E.ε k) i) * cx (cdat j i) * (↑(E.U k x) * ↑(E.U k y)) = ∑ a ∈ range (nD j), ↑(tt a (ab (y 0 - x 0)) (ab (y 1 - x 1)) (ab (y 2 - x 2))) * cx (cdat j a)
  refine sum_comm.trans (sum_congr rfl fun a k => ?_)
  --> a : ℕ;  k : a ∈ range (nD j)
  --> ⊢ ∑ x_1, ↑(chb (E.ε x_1) a) * cx (cdat j a) * (↑(E.U x_1 x) * ↑(E.U x_1 y)) = …
  rw [← ds3.eq_1 (tt a), ← E.cheb a ((mem_range.1 k).trans_le (nD_le j).2), spc_apply]; push_cast [Finset.sum_mul]; congr! 1; /-> a✝ : x✝ ∈ univ  ⊢ ↑(chb (E.ε x✝) a) * cx (cdat j a) * (↑(E.U x✝ x) * ↑(E.U x✝ y)) = ↑(chb (E.ε x✝) a) * (↑(E.U x✝ x) * ↑(E.U x✝ y)) * cx (cdat j a) -/ ring

def Eig.G (s η : ℂ) := opm E.U fun k (j : Fin M) => Gf s η j (E.ε k)
def Eig.Y (m : FM → ℂ) (s η) := opm E.U fun k j => m j * Yf s η j (E.ε k)
def Eig.Xi (s η) := XB (siteD fun _ => gK) (E.Y 1 s η) (E.Y (-TT · / M) s η) (-uu)
lemma Eig.Xi_eq {s η} (d : ∀ k (j : FM), Df s η j (E.ε k) ≠ 0) : E.Xi s η = (∏ k, ∏ j : FM, Df s η j (E.ε k)) ^ 2 * Hub.Xi (E.G s η) (E.G s η) (-uu) := by
  obtain ⟨Φ, -, q, -, p⟩ := exists_diag (M := M) E.orth.2
  --> Φ : (Site L × Fin M → ℂ) →ₐ[ℂ] Matrix (Site L × Fin M) (Site L × Fin M) ℂ
  --> q : ∀ (f : Site L × Fin M → ℂ), (Φ f).det = ∏ i, f i
  --> p : ∀ (f : Site L → Fin M → ℂ), opm E.U f = Φ fun i => ↑M * f i.1 i.2
  have m := NeZero.ne (M : ℂ)
  --> m : ↑M ≠ 0
  have z : 1 + E.Y (-TT · / M) s η = Φ fun i => Df s η i.2 (E.ε i.1) := by
    rw [Y, p, ← map_one Φ, ← map_add]; congr 1; ext; dsimp [Df, TT]; field_simp; /-> x✝ : Site L × Fin M  ⊢ 1 + -(cx (Tt ↑x✝.2) * Yf s η (↑x✝.2) (E.ε x✝.1)) = 1 - cx (Tt ↑x✝.2) * Yf s η (↑x✝.2) (E.ε x✝.1) -/ ring
  have := XB_eq (opm E.U fun _ j => cx (gh j)) (opm E.U fun k j => Yf s η j (E.ε k) / Df s η j (E.ε k)) (E.Y (-TT · / M) s η) (-uu)
  rw [Xi, ← Fintype.prod_prod_type', gK, ← opm_const E.orth.2]
  --> ⊢ XB (opm E.U fun x j => cx (gh ↑j)) (E.Y 1 s η) (E.Y (fun x => -TT x / ↑M) s η) (-↑uu) = (∏ x, Df s η (↑x.2) (E.ε x.1)) ^ 2 * Hub.Xi (E.G s η) (E.G s η) (-↑uu)
  simp only [z, q, p, G, Y.eq_1 _ 1, ← map_mul, ← map_add] at this ⊢
  --> ⊢ XB (Φ fun i => ↑M * cx (gh ↑i.2)) (Φ fun i => ↑M * (1 i.2 * Yf s η (↑i.2) (E.ε i.1))) (E.Y (fun x => -TT x / ↑M) s η) (-↑uu) = (∏ x, Df s η (↑x.2) (E.ε x.1)) ^ 2 * Hub.Xi (Φ fun i => ↑M * Gf s η (↑i.2) (E.ε i.1)) (Φ fun i => ↑M * Gf s η (↑i.2) (E.ε i.1)) (-↑uu)
  convert this <;> dsimp [Gf] <;> field_simp [d]

include h
lemma wt_pos (n) : 0 < wt n := by have := h.model.2.1; have := M_pos; unfold wt; /-> this✝ : 0 < uu;  this : 0 < ↑M  ⊢ 0 < (uu * ↑M) ^ n / ↑n.factorial -/ positivity
lemma sum_wt (f : ℕ → ℝ) (k : ∀ n, 0 ≤ f n) : ∑ A : Finset (Fin M), uu ^ #A * f #A ≤ ∑ n ∈ range (M + 1), wt n * f n := by
  rw [← powerset_univ, sum_powerset_apply_card fun n => uu ^ n * f n, card_fin]
  --> ⊢ ∑ m ∈ range (M + 1), M.choose m • (uu ^ m * f m) ≤ ∑ n ∈ range (M + 1), wt n * f n
  gcongr with n
  --> n : ℕ;  a✝ : n ∈ range (M + 1)  ⊢ M.choose n • (uu ^ n * f n) ≤ wt n * f n
  have := h.model.2.1; have := k n
  --> this✝ : 0 < uu;  this : 0 ≤ f n
  grw [nsmul_eq_mul, Nat.choose_le_pow_div, wt]; apply Eq.le; /-> ⊢ ↑M ^ n / ↑n.factorial * (uu ^ n * f n) = (uu * ↑M) ^ n / ↑n.factorial * f n -/ ring

lemma kh_rev (x y z) (j : Fin M) : cx (kh x y z j.rev) = conj (cx (kh x y z j)) := by
  simp only [cx_kh, revs h, map_sum, map_mul, Complex.conj_ofReal]
lemma oo_rev (x y z j) : oo x y z (.rev j) = conj (oo x y z j) := by
  simp only [oo, kh_rev h, revs h]; /-> ⊢ (if x + y + z = 0 then 0 else (starRingEnd ℂ) (cx (kh x y z ↑j)) / ↑(wdat ↑j)) = (starRingEnd ℂ) (if x + y + z = 0 then 0 else cx (kh x y z ↑j) / ↑(wdat ↑j)) -/ split_ifs <;> simp

lemma oo_le (x y z j) : ‖oo x y z j‖ ≤ beta x y z ∧ beta x y z ≤ 1 := by
  rw [oo, beta]
  --> ⊢ (‖if x + y + z = 0 then 0 else cx (kh x y z ↑j) / ↑(wdat ↑j)‖ ≤ if 0 < x + y + z ∧ x + y + z < D then bdat x y z else 0) ∧ (if 0 < x + y + z ∧ x + y + z < D then bdat x y z else 0) ≤ 1
  split_ifs with a b b
  --> a : x + y + z = 0;  b : 0 < x + y + z ∧ x + y + z < D  ⊢ ‖0‖ ≤ bdat x y z ∧ bdat x y z ≤ 1
  · omega
  --> a : x + y + z = 0;  b : ¬(0 < x + y + z ∧ x + y + z < D)  ⊢ ‖0‖ ≤ 0 ∧ 0 ≤ 1
  · simp
  swap; /-> a : ¬x + y + z = 0;  b : ¬(0 < x + y + z ∧ x + y + z < D)  ⊢ ‖cx (kh x y z ↑j) / ↑(wdat ↑j)‖ ≤ 0 ∧ 0 ≤ 1 -/ · rw [cx_kh, sum_eq_zero fun i _ => by rw [tt_zero (by grind [nD_le j])]; simp]; /-> ⊢ ‖0 / ↑(wdat ↑j)‖ ≤ 0 ∧ 0 ≤ 1 -/ simp
  --> a : ¬x + y + z = 0;  b : 0 < x + y + z ∧ x + y + z < D
  --> ⊢ ‖cx (kh x y z ↑j) / ↑(wdat ↑j)‖ ≤ bdat x y z ∧ bdat x y z ≤ 1
  obtain ⟨c, d⟩ := (h.beta x (by omega) y (by omega) z (by omega)).neg_resolve_left b
  --> c : bdat x y z ≤ 1
  --> d : ∑ a ∈ range D, |tt a x y z| * cmax 0 a ≤ bdat x y z ∨ ∑ a ∈ range D, |tt a x y z| * cmax 1 a ≤ bdat x y z ∧ ∀ j < M, 128 ≤ fo j ∨ √(Numerics.sq (kh x y z j 0) (kh x y z j 1)) ≤ bdat x y z * wdat j
  have w := w_pos h j
  --> w : 0 < wdat ↑j
  rw [norm_div, Complex.norm_of_nonneg w.le, div_le_iff₀ w]
  --> ⊢ ‖cx (kh x y z ↑j)‖ ≤ bdat x y z * wdat ↑j ∧ bdat x y z ≤ 1
  have this (i) (e : i < if fo j < 128 then 1 else 2) (d : ∑ a ∈ range D, |tt a x y z| * cmax i a ≤ bdat x y z) : ‖cx (kh x y z j)‖ ≤ bdat x y z * wdat j := by
    grw [← d, cx_kh, ← sum_le_sum_of_subset_of_nonneg (range_mono (nD_le j).2) fun a k _ => mul_nonneg (abs_nonneg _) (h.cmax.1 i (by split_ifs at e <;> omega) a (mem_range.1 k)), Finset.sum_mul]
    --> ⊢ ‖∑ a ∈ range (nD ↑j), ↑(tt a x y z) * cx (cdat (↑j) a)‖ ≤ ∑ i_1 ∈ range (nD ↑j), |tt i_1 x y z| * cmax i i_1 * wdat ↑j
    refine norm_sum_le_of_le _ fun a k => ?_
    --> a : ℕ;  k : a ∈ range (nD ↑j)
    --> ⊢ ‖↑(tt a x y z) * cx (cdat (↑j) a)‖ ≤ |tt a x y z| * cmax i a * wdat ↑j
    rw [mul_assoc]
    --> ⊢ ‖↑(tt a x y z) * cx (cdat (↑j) a)‖ ≤ |tt a x y z| * (cmax i a * wdat ↑j)
    exact norm_mul_le_of_le (by simp) (h.cmax.2 j j.2 a (mem_range.1 k) i e)
  exact ⟨d.elim (this 0 (by positivity)) fun d => (d.2 j j.2).elim (fun e => this 1 (by simp [e.not_gt]) d.1) id, c⟩
lemma beta_nonneg (x y z) : 0 ≤ beta x y z := (norm_nonneg _).trans (oo_le h x y z 0).1

lemma line_eq (z t s) : line z t s = ∑ j, z j * (aw j t * conj (aw j s)) := by
  rw [line, kern, of_apply]; refine sum_congr rfl fun j _ => ?_
  --> j : Fin M;  x✝ : j ∈ univ
  --> ⊢ z j * ↑(wdat ↑j) * (ew M ↑j ↑t * (starRingEnd ℂ) (ew M ↑j ↑s)) = z j * (aw j t * (starRingEnd ℂ) (aw j s))
  have : (wdat j : ℂ) = √(wdat j) ^ 2 := by rw [← Complex.ofReal_pow, Real.sq_sqrt (w_pos h j).le]
  simp only [this, aw, map_mul, Complex.conj_ofReal]; /-> ⊢ z j * ↑√(wdat ↑j) ^ 2 * … = z j * (↑√(wdat ↑j) * ew M ↑j ↑t * (↑√(wdat ↑j) * (starRingEnd ℂ) (ew M ↑j ↑s))) -/ ring
omit h in
lemma kn_pair {a} {f g : FM → ℂ} (k : ∀ j, f j.rev = conj (f j) ∧ g j.rev = conj (g j) ∧ cx (fsym a j) = f j + Complex.I * g j) (t s) :
    kern f t s = kn a t s 0 ∧ kern g t s = kn a t s 1 := by
  have : cx (kn a t s) = kern f t s + Complex.I * kern g t s := by simp [kn_eq, k, kern, add_mul, sum_add_distrib, Finset.mul_sum, mul_assoc]
  rw [← kern_real (k · |>.1), ← kern_real (k · |>.2.1)] at this ⊢
  --> this : cx (kn a ↑t ↑s) = ↑(kern f t s).re + Complex.I * ↑(kern g t s).re
  --> ⊢ ↑(kern f t s).re = ↑(kn a (↑t) (↑s) 0) ∧ ↑(kern g t s).re = ↑(kn a (↑t) (↑s) 1)
  simpa [Complex.ext_iff] using this.symm
lemma gK_eq (t s) : gK t s = kn 0 t s 0 ∧ kern TT t s = kn 0 t s 1 :=
  kn_pair (fun j => by simp only [TT, revs h]; simp [Complex.ext_iff, fsym, cm]) t s
def Kl (a : ℕ) (o : FM → ℂ) := ∀ t s, line o t s = kn a t s 0 ∧ line (TT * o) t s = kn a t s 1
lemma kl_of {a o} (p : a ≠ 0 ∧ a < 40) (k : ∀ j : FM, o j.rev = conj (o j : ℂ) ∧ o j * wdat j = cx (ksym a j)) : Kl a o :=
  kn_pair fun j => by simp only [Pi.mul_apply, TT, revs h, (k j).1, map_mul, Complex.conj_ofReal, true_and]; simp [mul_assoc, k, Complex.ext_iff, fsym, cm, p]; /-> ⊢ ksym a (↑j) 0 * (1 - Tt (↑j) 1) - ksym a (↑j) 1 * Tt (↑j) 0 = ksym a (↑j) 0 + (-(Tt (↑j) 1 * ksym a (↑j) 0) + -(Tt (↑j) 0 * ksym a (↑j) 1)) ∧ ksym a (↑j) 0 * Tt (↑j) 0 + ksym a (↑j) 1 * (1 - Tt (↑j) 1) = ksym a (↑j) 1 + (Tt (↑j) 0 * ksym a (↑j) 0 - Tt (↑j) 1 * ksym a (↑j) 1) -/ constructor <;> ring
def osy (t) (j : FM) := cx (osym t j)
omit h in
lemma osy_eq (t j) : osy t j = if t = 1 then (ew M j 1 ^ 2) ^ (4096 * M0) else if t = 0 ∨ t = if 1 - 9 / M / M < (ew M j 1).re then 2 else 3 then 1 else 0 := by
  unfold osy osym; by_cases e : t = 1; simp only [e, if_true, cx_rot, ew]; erw [one_mul]; /-> e : t = 1  ⊢ zt M ^ ((2 * ↑j + 1) * (8192 * M0)) = ((zt M ^ ((2 * ↑j + 1) * 1)) ^ 2) ^ (4096 * M0) -/ ring
  --> e : ¬t = 1
  --> ⊢ (cx fun p => if t = 1 then rot 1 0 ((2 * ↑j + 1) * (8192 * M0)) p else ↑(if p = 0 ∧ (t = 0 ∨ t = if 1 - 9 / ↑M / ↑M < ze (2 * ↑j + 1) 0 then 2 else 3) then 1 else 0)) = …
  simp only [e, if_false, ew, mul_one, ← cx_ze, cx_re]; /-> ⊢ (cx fun p => …) = if t = 0 ∨ t = if 1 - 9 / ↑M / ↑M < ze (2 * ↑j + 1) 0 then 2 else 3 then 1 else 0 -/ apply Complex.ext <;> simp [apply_ite Complex.re, apply_ite Complex.im]
lemma kl_osy {t} (e : t < 4) : Kl (2 * t + 1) (osy t) ∧ Kl (2 * t + 2) (osy t * star TT) := by
  have this (j : FM) : osy t j.rev = conj (osy t j) := by simp [osy_eq, ew_rev, -Fin.val_rev, apply_ite conj]
  constructor <;> refine kl_of h (by omega) fun j => ⟨by simp [this, TT, revs h, -Fin.val_rev], ?_⟩ <;> rw [mul_comm] <;> interval_cases t <;> simp [Complex.ext_iff, ksym, cm, osy, TT]
lemma kl_one : Kl 1 1 ∧ Kl 2 (star TT) := by simpa [show osy 0 = 1 by ext; simp [osy_eq]] using kl_osy h four_pos
def Cls (a o) := Kl a o ∧ 8 < a ∧ a < 40 ∧ ∀ j, ‖o j‖ ≤ bc a
lemma cls_oo {x y z} (k : cls x y z ≠ 0 ∨ near x y z = 1) : Cls (cls x y z) (oo x y z) := by
  have : x < 6 ∧ y < 6 ∧ z < 6 := k.elim (ite_ne_right_iff.1 · |>.1) (by rw [near]; /-> ⊢ max x (max y z) = 1 → x < 6 ∧ y < 6 ∧ z < 6 -/ omega)
  obtain ⟨a, b, c⟩ := (h.cls x this.1 y this.2.1 z this.2.2).resolve_left (by rw [near] at k; /-> k : cls x y z ≠ 0 ∨ max x (max y z) = 1  ⊢ ¬(cls x y z = 0 ∧ max x (max y z) ≠ 1) -/ omega)
  --> a : 8 < cls x y z;  b : cls x y z < 40
  --> c : perm x y z (rep0 (cls x y z)) (rep1 (cls x y z)) (rep2 (cls x y z)) = 1
  have p := tt_perm c
  --> p : ∀ (a : ℕ), tt a x y z = tt a (rep0 (cls x y z)) (rep1 (cls x y z)) (rep2 (cls x y z)) ∧ x + y + z = rep0 (cls x y z) + rep1 (cls x y z) + rep2 (cls x y z)
  have d := (h.lev.2.2.2 _ b 0 (NeZero.pos M)).1
  --> d : 0 < bc (cls x y z)
  rw [Cls]; simp only [bc, Nat.mod_eq_of_lt b, show ¬ cls x y z < 9 by omega, if_false] at d ⊢
  --> d : 0 < beta (rep0 (cls x y z)) (rep1 (cls x y z)) (rep2 (cls x y z))
  --> ⊢ Kl (cls x y z) (oo x y z) ∧ 8 < cls x y z ∧ cls x y z < 40 ∧ ∀ (j : FM), ‖oo x y z j‖ ≤ beta (rep0 (cls x y z)) (rep1 (cls x y z)) (rep2 (cls x y z))
  refine ⟨kl_of h (by omega) fun j => ⟨oo_rev h .., ?_⟩, a, b, fun j => le_trans (by simp only [oo, cx_kh, p, p 0]; rfl) (oo_le h _ _ _ j).1⟩
  --> j : FM  ⊢ oo x y z j * ↑(wdat ↑j) = cx (ksym (cls x y z) ↑j)
  rw [oo, (p 0).2, if_neg (ite_ne_right_iff.1 d.ne').1.1.ne', div_mul_cancel₀ _ (mod_cast (w_pos h j).ne')]
  --> ⊢ cx (kh x y z ↑j) = cx (ksym (cls x y z) ↑j)
  unfold ksym kh; /-> ⊢ (cx fun p => ∑ a ∈ range (nD ↑j), tt a x y z * cdat (↑j) a p) = cx fun p => if cls x y z < 9 then wdat ↑j * if cls x y z % 2 = 1 then osym (cls x y z / 2) (↑j) p else cm (osym (cls x y z / 2 - 1) (↑j) 0) (osym (cls x y z / 2 - 1) (↑j) 1) (Tt (↑j) 0) (-Tt (↑j) 1) p else ∑ a ∈ range (nD ↑j), tt a (rep0 (cls x y z)) (rep1 (cls x y z)) (rep2 (cls x y z)) * cdat (↑j) a p -/ simp [Nat.not_lt.2 a, p]

lemma Eig.full (s) : E.Xi s 0 = ∑ A : Site L → _, (∏ x, (ρ0 (A x) : ℂ)) * det ((sys L).full A s) ^ 2 := by
  have this (m x t y r) : E.Y m s 0 (x, t) (y, r) = line (fun j => s * ds3 oo x y j * m j) t r := by
    refine congrArg (kern · t r) (funext fun j => ?_)
    --> j : Fin M
    --> ⊢ cspc E.U (fun x => (fun k j => m j * Yf s 0 (↑j) (E.ε k)) x j) (x, t).1 (y, r).1 = (fun j => s * ds3 oo x y j * m j) j * ↑(wdat ↑j)
    trans s * m j * (cx (ds3 kh x y j) - if x = y then cx (kh 0 0 0 j) else 0)
    --> ⊢ … = s * m j * (cx (ds3 kh x y ↑j) - if x = y then cx (kh 0 0 0 ↑j) else 0)
    · simp only [← E.GD, ← cspc_const E.orth.2, cspc, Yf, Finset.mul_sum, ← sum_sub_distrib]; congr! 1; /-> a✝ : x✝ ∈ univ  ⊢ m j * (s * (Hub.GD (↑j) (E.ε x✝) - cx (kh 0 0 0 ↑j)) + 0 * (Yt (↑j) (E.ε x✝) - Hub.GD (↑j) (E.ε x✝) + cx (kh 0 0 0 ↑j))) * (↑(E.U x✝ x) * ↑(E.U x✝ y)) = s * m j * (Hub.GD (↑j) (E.ε x✝) * (↑(E.U x✝ x) * ↑(E.U x✝ y)) - cx (kh 0 0 0 ↑j) * (↑(E.U x✝ x) * ↑(E.U x✝ y))) -/ ring
    --> ⊢ s * m j * (cx (ds3 kh x y ↑j) - if x = y then cx (kh 0 0 0 ↑j) else 0) = …
    simp only [ds3.eq_1 oo, oo, ab_sum]; split_ifs with e; /-> e : x = y  ⊢ s * m j * (cx (ds3 kh x y ↑j) - cx (kh 0 0 0 ↑j)) = s * 0 * m j * ↑(wdat ↑j) -/ simp [e, ds3_self]
    --> e : ¬x = y
    --> ⊢ s * m j * (cx (ds3 kh x y ↑j) - 0) = s * (cx (kh (ab (y 0 - x 0)) (ab (y 1 - x 1)) (ab (y 2 - x 2)) ↑j) / ↑(wdat ↑j)) * m j * ↑(wdat ↑j)
    rw [sub_zero, ds3]; /-> ⊢ s * m j * … = s * (cx (kh (ab (y 0 - x 0)) (ab (y 1 - x 1)) (ab (y 2 - x 2)) ↑j) / ↑(wdat ↑j)) * m j * ↑(wdat ↑j) -/ field_simp [Complex.ofReal_ne_zero.2 (w_pos h j).ne']
  refine Fintype.sum_equiv slices _ _ fun A => congrArg₂ (· * · ^ 2) (by simp [ρ0, sgn_eq, ← mul_pow, ← pow_slices]) ?_
  --> A : Finset (Site L × Fin M)
  --> ⊢ (BM (siteD fun x => gK) (E.Y 1 s 0) (E.Y (fun x => -TT x / ↑M) s 0) A).det = ((sys L).full (slices A) s).det
  rw [← det_submatrix_equiv_self (Equiv.prodSumDistrib ..)]; congr 1
  --> ⊢ ….submatrix ⇑(Equiv.prodSumDistrib (Site L) (Fin M) (Fin M)) ⇑(Equiv.prodSumDistrib (Site L) (Fin M) (Fin M)) = (sys L).full (slices A) s
  ext ⟨x, t | t⟩ ⟨y, r | r⟩ <;> simp [BM, Sys.full, sys, siteD, this, line_eq h, aA, apply_ite conj, mul_assoc, one_apply, msk] <;> clear this h <;> grind

lemma Eig.Xi_le {s η} (a : ‖s‖ ≤ smax) (b : ‖η‖ ≤ 1 / wL) : ‖E.Xi s η‖ ≤ Real.exp (L ^ 3 * CC) := by
  let f (k) (j : Fin M) := Gf s η j (E.ε k) - ⟨eta / M, -(1 / Om j)⟩
  have k := (vario h (a := 16) (by rw [NR]; omega)).bound (fun _ => eta) (fun _ => h.model.2.2.2.2)
    (fun j => of (cspc E.U (f · j))) (fun j x => by
      --> j : Fin M;  x : Site L  ⊢ ∑ y, ‖of (cspc E.U fun x => f x j) x y‖ ^ 2 ≤ rad 16 ↑j ^ 2
      have e (d) : ∑ y, spc E.U d x y ^ 2 = spc E.U (d * d) x x := by
        rw [← E.orth.mul]; /-> ⊢ ∑ y, spc E.U d x y ^ 2 = (spc E.U d * spc E.U d) x x -/ simp [Matrix.mul_apply, pow_two, spc_apply, mul_comm]
      trans ∑ y, (spc E.U (fun k => (f k j).re) x y ^ 2 + spc E.U (fun k => (f k j).im) x y ^ 2)
      --> ⊢ … ≤ ∑ y, (spc E.U (fun k => (f k j).re) x y ^ 2 + spc E.U (fun k => (f k j).im) x y ^ 2)
      · simp [Complex.sq_norm, Complex.normSq_apply, cspc, spc_apply, ← pow_two]
      --> ⊢ ∑ y, (spc E.U (fun k => (f k j).re) x y ^ 2 + spc E.U (fun k => (f k j).im) x y ^ 2) ≤ rad 16 ↑j ^ 2
      let c : ℂ := ⟨gh j 0 - eta / M, gh j 1 + 1 / Om j⟩; let κ := 2 * conj c * s + smax ^ 2 * cx (yka j)
      trans (cspc E.U (fun k => yq j - κ * cx (kh 0 0 0 j) + κ * Hub.GD j (E.ε k)) x x).re; swap
      --> ⊢ (cspc E.U (fun k => ↑(yq ↑j) - κ * cx (kh 0 0 0 ↑j) + κ * Hub.GD (↑j) (E.ε k)) x x).re ≤ rad 16 ↑j ^ 2
      · rw [cspc]; simp only [add_mul, sum_add_distrib, mul_assoc κ, ← Finset.mul_sum _ _ κ]
        --> ⊢ (∑ x_1, (↑(yq ↑j) - κ * cx (kh 0 0 0 ↑j)) * (↑(E.U x_1 x) * ↑(E.U x_1 x)) + κ * ∑ i, Hub.GD (↑j) (E.ε i) * (↑(E.U i x) * ↑(E.U i x))).re ≤ rad 16 ↑j ^ 2
        rw [← cspc, ← cspc, cspc_const E.orth.2, E.GD]; /-> ⊢ ((if x = x then ↑(yq ↑j) - κ * cx (kh 0 0 0 ↑j) else 0) + κ * cx (ds3 kh x x ↑j)).re ≤ rad 16 ↑j ^ 2 -/ simp [ds3_self, rad, Real.sq_sqrt']
      --> ⊢ … ≤ (cspc E.U (fun k => ↑(yq ↑j) - κ * cx (kh 0 0 0 ↑j) + κ * Hub.GD (↑j) (E.ε k)) x x).re
      rw [sum_add_distrib, e, e]; simp only [spc_apply, ← sum_add_distrib, ← add_mul, cspc, Complex.re_sum, ← Complex.ofReal_mul, Complex.re_mul_ofReal]
      --> ⊢ ∑ x_1, (((fun k => (f k j).re) * fun k => (f k j).re) x_1 + ((fun k => (f k j).im) * fun k => (f k j).im) x_1) * (E.U x_1 x * E.U x_1 x) ≤ ∑ x_1, (↑(yq ↑j) - κ * cx (kh 0 0 0 ↑j) + κ * Hub.GD (↑j) (E.ε x_1)).re * (E.U x_1 x * E.U x_1 x)
      refine sum_le_sum fun k _ => mul_le_mul_of_nonneg_right ((f k j).sq_norm.ge.trans ?_) (mul_self_nonneg _)
      --> k : Site L;  x✝ : k ∈ univ
      --> ⊢ ‖f k j‖ ^ 2 ≤ (↑(yq ↑j) - κ * cx (kh 0 0 0 ↑j) + κ * Hub.GD (↑j) (E.ε k)).re
      have l := E.le k; dsimp only [f]; generalize E.ε k = e at l
      --> e : ℝ;  l : |e| ≤ 6
      --> ⊢ ‖Gf s η (↑j) e - { re := eta / ↑M, im := -(1 / Om ↑j) }‖ ^ 2 ≤ (↑(yq ↑j) - κ * cx (kh 0 0 0 ↑j) + κ * Hub.GD (↑j) e).re
      have D := Df_le h j l a b; have z := zz2_ne h j e; have s0 := (norm_nonneg _).trans a; have g : gx j = ‖c‖ := rfl
      --> D : Df s η (↑j) e ≠ 0 ∧ ‖Df s η (↑j) e‖ ≤ Real.exp (yt ↑j) ∧ ‖Yf s η (↑j) e / Df s η (↑j) e‖ ≤ ym ↑j / (1 - yt ↑j)
      --> z : cx (zz2 ↑j) - ↑e ≠ 0;  s0 : 0 ≤ smax
      have d : ‖Yf s η j e - s * Yt j e + cx (Tt j) * Yf s η j e * (Yf s η j e / Df s η j e)‖ ≤ yd j := norm_add_le_of_le (by simpa using Gf_near h j l (c := s) a b le_rfl)
        (norm_mul_le_of_le (norm_mul_le_of_le le_rfl (by simpa [ym] using Gf_near h j l (c := 0) (d := smax) a b (by simpa))) D.2.2)
      have d0 := (norm_nonneg _).trans d
      --> d0 : 0 ≤ yd ↑j
      have p : ‖c + s * Yt j e‖ ≤ gx j + smax * dev j := norm_add_le_of_le g.ge (norm_mul_le_of_le a (by simpa using fits_le (s := 1) (c := 0) (h.dev j j.2).1 l z))
      have q := (Complex.re_le_norm _).trans (norm_mul_le_of_le (show ‖κ‖ ≤ 2 * gx j * smax + smax ^ 2 * ‖cx (yka j)‖ from norm_add_le_of_le (norm_mul_le_of_le (by simp [g]) a) (by simp)) (err_le h j l))
      --> q : (κ * (Yt (↑j) e - Hub.GD (↑j) e + cx (kh 0 0 0 ↑j))).re ≤ (2 * gx ↑j * smax + smax ^ 2 * ‖cx (yka ↑j)‖) * err ↑j
      have r : (Yt j e).normSq = (cx (al2 j)).normSq + (cx (yka j) * (Yt j e - cx (al2 j))).re := by
        have := (h.sym j j.2).2.2.2.2
        --> this : zz2 (↑j) 1 ≠ 0
        rw [cx_yka, Yt]; generalize y : cx (ga2 j) / _ = w; rw [(div_eq_iff z).1 y]; simp [Complex.normSq_apply]; field_simp; /-> w : ℂ;  y : cx (ga2 ↑j) / (cx (zz2 ↑j) - ↑e) = w  ⊢ ((al2 (↑j) 0 + w.re) ^ 2 + (al2 (↑j) 1 + w.im) ^ 2) * zz2 (↑j) 1 = (al2 (↑j) 0 ^ 2 + al2 (↑j) 1 ^ 2) * zz2 (↑j) 1 + (w.re * (al2 (↑j) 0 * 2 * zz2 (↑j) 1 + (w.im * (zz2 (↑j) 0 - e) + w.re * zz2 (↑j) 1)) - w.im * (-(al2 (↑j) 1 * 2 * zz2 (↑j) 1) + (w.re * (zz2 (↑j) 0 - e) - w.im * zz2 (↑j) 1))) -/ ring
      grw [show ‖Gf s η j e - _‖ ≤ ‖c + s * Yt j e‖ + yd j from le_trans (congrArg norm (by
        --> ⊢ … = c + s * Yt (↑j) e + (Yf s η (↑j) e - s * Yt (↑j) e + cx (Tt ↑j) * Yf s η (↑j) e * (Yf s η (↑j) e / Df s η (↑j) e))
        rw [Gf, add_sub_right_comm, show cx (gh j) - _ = c by simp [c, Complex.ext_iff]]; linear_combination div_mul_cancel₀ (Yf s η j e) D.1 - Yf s η j e / Df s η j e * Df.eq_1 s η j e)).le (norm_add_le_of_le le_rfl d)]
      --> ⊢ (‖c + s * Yt (↑j) e‖ + yd ↑j) ^ 2 ≤ (↑(yq ↑j) - κ * cx (kh 0 0 0 ↑j) + κ * Hub.GD (↑j) e).re
      have := Complex.normSq_add c (s * Yt j e); rw [map_mul, ← Complex.sq_norm, ← c.sq_norm, ← s.sq_norm, ← g] at this
      --> this : ‖c + s * Yt (↑j) e‖ ^ 2 = gx ↑j ^ 2 + ‖s‖ ^ 2 * Complex.normSq (Yt (↑j) e) + 2 * (c * (starRingEnd ℂ) (s * Yt (↑j) e)).re
      replace this := this.le; grw [a, r] at this; swap; /-> this : ‖c + s * Yt (↑j) e‖ ^ 2 ≤ …  ⊢ 0 ≤ Complex.normSq (Yt (↑j) e) -/ apply Complex.normSq_nonneg
      --> this : ‖c + s * Yt (↑j) e‖ ^ 2 ≤ gx ↑j ^ 2 + smax ^ 2 * (Complex.normSq (cx (al2 ↑j)) + (cx (yka ↑j) * (Yt (↑j) e - cx (al2 ↑j))).re) + …
      rw [yq, show √(Numerics.sq (yka j 0) (yka j 1)) = ‖cx (yka j)‖ from rfl]; simp [κ, ← Complex.ofReal_pow, Complex.normSq_apply, Numerics.sq, cm] at this q ⊢; linear_combination this + q + 2 * yd j * p) (E.G s η) fun x y t r => by
    --> x y : Site L;  t r : Fin M
    --> ⊢ E.G s η (x, t) (y, r) = (if x = y then Sm M t r + if t = r then ↑eta else 0 else 0) + kern (fun x_1 => of (cspc E.U fun x => f x x_1) x y) t r
    rw [← kern_S h]
    --> ⊢ E.G s η (x, t) (y, r) = (if x = y then kern (fun j => { re := eta / ↑M, im := -(1 / Om ↑j) }) t r else 0) + …
    refine Eq.trans ?_ (congrArg (· (x, t) (y, r) + _) (opm_const E.orth.2 _))
    --> ⊢ E.G s η (x, t) (y, r) = opm E.U (fun x j => …) (x, t) (y, r) + …
    simp [G, opm, kern, cspc, f, sub_mul]
  --> k : ∀ (A : Finset (Site L × Fin M)), ‖pmin (E.G s η) A‖ ≤ ∏ x, db 16 #(slices A x)
  have u := h.model.2.1
  --> u : 0 < uu
  have d (k j) := Df_le h j (E.le k) a b
  --> d : ∀ (k : Site L) (j : Fin M), Df s η (↑j) (E.ε k) ≠ 0 ∧ ‖Df s η (↑j) (E.ε k)‖ ≤ Real.exp (yt ↑j) ∧ ‖Yf s η (↑j) (E.ε k) / Df s η (↑j) (E.ε k)‖ ≤ ym ↑j / (1 - yt ↑j)
  rw [E.Xi_eq (d · · |>.1), CC, mul_add, Real.exp_add, mul_comm]
  --> ⊢ ‖Hub.Xi (E.G s η) (E.G s η) (-↑uu) * (∏ k, ∏ j, Df s η (↑j) (E.ε k)) ^ 2‖ ≤ Real.exp (↑L ^ 3 * Real.log (∑ n ∈ range (M + 1), wt n * db 16 n ^ 2)) * Real.exp (↑L ^ 3 * (2 * ∑ j ∈ range M, (yt j ^ 2 / 2 + √(Numerics.sq (Tt j 0) (Tt j 1)) * (1 / wL * err j))))
  refine norm_mul_le_of_le ?_ ?_
  swap
  --> ⊢ ‖(∏ k, ∏ j, Df s η (↑j) (E.ε k)) ^ 2‖ ≤ …
  · have z (j : FM) : ∑ k, (Hub.GD j (E.ε k) - cx (kh 0 0 0 j)) = 0 := by
      have o (k) : ∑ x, E.U k x * E.U k x = 1 := E.orth.unit k
      have := Fintype.sum_congr _ _ fun x => E.GD (j := j) x x
      --> this : ∑ a, cspc E.U (fun k => Hub.GD (↑j) (E.ε k)) a a = ∑ a, cx (ds3 kh a a ↑j)
      simp only [cspc] at this; rw [sum_comm] at this
      --> this : ∑ y, ∑ x, Hub.GD (↑j) (E.ε y) * (↑(E.U y x) * ↑(E.U y x)) = ∑ a, cx (ds3 kh a a ↑j)
      simpa [← Finset.mul_sum, ← Complex.ofReal_mul, ← Complex.ofReal_sum, o, ds3_self, sub_eq_zero] using this
    trans (∏ j : FM, ∏ k, Real.exp (yt j ^ 2 / 2 + ‖cx (Tt j)‖ * (1 / wL * err j) - (cx (Tt j) * s * (Hub.GD j (E.ε k) - cx (kh 0 0 0 j))).re)) ^ 2
    --> ⊢ … ≤ (∏ j, ∏ k, Real.exp (yt ↑j ^ 2 / 2 + ‖cx (Tt ↑j)‖ * (1 / wL * err ↑j) - (cx (Tt ↑j) * s * (Hub.GD (↑j) (E.ε k) - cx (kh 0 0 0 ↑j))).re)) ^ 2
    · rw [prod_comm]; simp only [norm_pow, norm_prod]; gcongr with j _ k
      --> j : FM;  a✝¹ : j ∈ univ;  k : Site L;  a✝ : k ∈ univ  ⊢ ‖Df s η (↑j) (E.ε k)‖ ≤ …
      have p : ‖cx (Tt j) * Yf s η j (E.ε k)‖ ≤ yt j := norm_mul_le_of_le le_rfl (by simpa [ym] using Gf_near h j (E.le k) (c := 0) (d := smax) a b (by simpa))
      have q := (abs_le.1 ((Complex.abs_re_le_norm _).trans (norm_mul_le_of_le (le_refl ‖cx (Tt j)‖) (norm_mul_le_of_le b (err_le h j (E.le k)))))).1
      --> q : -(‖cx (Tt ↑j)‖ * (1 / wL * err ↑j)) ≤ (cx (Tt ↑j) * (η * (Yt (↑j) (E.ε k) - Hub.GD (↑j) (E.ε k) + cx (kh 0 0 0 ↑j)))).re
      have this (z : ℂ) : ‖1 - z‖ ≤ 1 - z.re + ‖z‖ ^ 2 / 2 := by
        have := Complex.normSq_sub 1 z; simp [← Complex.sq_norm] at this; /-> this : ‖1 - z‖ ^ 2 = 1 + ‖z‖ ^ 2 - 2 * z.re -/ linarith only [this, sq_nonneg (‖1 - z‖ - 1)]
      grw [← Real.add_one_le_exp, Df, this, p, Yf]; simp at q ⊢; /-> q : Tt (↑j) 1 * (η.re * ((Yt (↑j) (E.ε k)).im - (Hub.GD (↑j) (E.ε k)).im + kh 0 0 0 (↑j) 1) + η.im * ((Yt (↑j) (E.ε k)).re - (Hub.GD (↑j) (E.ε k)).re + kh 0 0 0 (↑j) 0)) ≤ Tt (↑j) 0 * (η.re * ((Yt (↑j) (E.ε k)).re - (Hub.GD (↑j) (E.ε k)).re + kh 0 0 0 (↑j) 0) - η.im * ((Yt (↑j) (E.ε k)).im - (Hub.GD (↑j) (E.ε k)).im + kh 0 0 0 (↑j) 1)) + ‖cx (Tt ↑j)‖ * (wL⁻¹ * err ↑j)  ⊢ (long) -/ linarith only [q]
    --> ⊢ (∏ j, ∏ k, Real.exp (yt ↑j ^ 2 / 2 + ‖cx (Tt ↑j)‖ * (1 / wL * err ↑j) - (cx (Tt ↑j) * s * (Hub.GD (↑j) (E.ε k) - cx (kh 0 0 0 ↑j))).re)) ^ 2 ≤ …
    simp only [← Real.exp_sum, sum_sub_distrib (G := ℝ), ← Complex.re_sum, ← Finset.mul_sum, z]
    --> ⊢ Real.exp (∑ x, ∑ x_1, (yt ↑x ^ 2 / 2 + ‖cx (Tt ↑x)‖ * (1 / wL * err ↑x)) - (∑ i, cx (Tt ↑i) * s * 0).re) ^ 2 ≤ …
    simp [← Real.exp_nat_mul, sum_range, ← Finset.mul_sum, -smul_add]; /-> ⊢ 2 * (↑L ^ 3 * ∑ i, (yt ↑i ^ 2 / 2 + ‖cx (Tt ↑i)‖ * (wL⁻¹ * err ↑i))) ≤ ↑L ^ 3 * (2 * ∑ i, (yt ↑i ^ 2 / 2 + √(Numerics.sq (Tt (↑i) 0) (Tt (↑i) 1)) * (wL⁻¹ * err ↑i))) -/ exact (mul_left_comm ..).le
  --> ⊢ ‖Hub.Xi (E.G s η) (E.G s η) (-↑uu)‖ ≤ Real.exp (↑L ^ 3 * Real.log (∑ n ∈ range (M + 1), wt n * db 16 n ^ 2))
  trans ∏ _x : Site L, ∑ A : Finset (Fin M), uu ^ #A * db 16 #A ^ 2
  --> ⊢ ‖Hub.Xi (E.G s η) (E.G s η) (-↑uu)‖ ≤ ∏ _x, ∑ A, uu ^ #A * db 16 #A ^ 2
  · rw [Fintype.prod_sum, ← slices.sum_comp]
    --> ⊢ ‖Hub.Xi (E.G s η) (E.G s η) (-↑uu)‖ ≤ ∑ i, ∏ i_1, uu ^ #(slices i i_1) * db 16 #(slices i i_1) ^ 2
    refine norm_sum_le_of_le _ fun A _ => ?_
    --> A : Finset (Site L × Fin M);  x✝ : A ∈ univ
    --> ⊢ ‖(-↑uu) ^ #A * (pmin (E.G s η) A * pmin (E.G s η) A)‖ ≤ ∏ i, uu ^ #(slices A i) * db 16 #(slices A i) ^ 2
    simp only [prod_mul_distrib, pow_two, ← pow_slices]
    --> ⊢ … ≤ uu ^ #A * ((∏ x, db 16 #(slices A x)) * ∏ x, db 16 #(slices A x))
    exact norm_mul_le_of_le (by simp [abs_of_pos u]) (norm_mul_le_of_le (k A) (k A))
  --> ⊢ ∏ _x, ∑ A, uu ^ #A * db 16 #A ^ 2 ≤ Real.exp (↑L ^ 3 * Real.log (∑ n ∈ range (M + 1), wt n * db 16 n ^ 2))
  grw [prod_const, (sum_wt h (db 16 · ^ 2) fun _ => sq_nonneg _).trans (Real.le_exp_log _), ← Real.exp_nat_mul]
  --> ⊢ Real.exp (↑(#univ) * …) ≤ Real.exp (↑L ^ 3 * Real.log (∑ n ∈ range (M + 1), wt n * db 16 n ^ 2))
  simp

omit h in
lemma abs_le_sum {ι : Type} {s : Finset ι} {f g : ι → ℝ} {x y} (h : ∀ i ∈ s, |f i| ≤ g i) (k : y = ∑ i ∈ s, g i) (e : x = ∑ i ∈ s, f i) : |x| ≤ y :=
  e ▸ k ▸ (abs_sum_le_sum_abs ..).trans (sum_le_sum h)
lemma Eig.lg {j} (k : j < M + 1) : |∑ k, Real.log ‖cx (zl j) - E.ε k‖ - L ^ 3 * lg j| ≤ L ^ 3 * lge j := by
  refine abs_le_sum (s := univ) (fun i _ => (lg_le h (E.le i) k).2) (by simp) ?_
  --> ⊢ … = ∑ i, (Real.log ‖cx (zl j) - ↑(E.ε i)‖ - (-Real.log (‖cx (ql j)‖ / 3) - ∑ a ∈ range (nD j), qp j a 0 / ↑a * chb (E.ε i) a))
  simp only [sum_sub_distrib, Numerics.lg, mul_sub]; congr 2; /-> ⊢ ↑L ^ 3 * -Real.log (√(Numerics.sq (ql j 0) (ql j 1)) / 3) = ∑ x, -Real.log (‖cx (ql j)‖ / 3) -/ simp [sq_norm, cx]
  --> ⊢ (↑L ^ 3 * ∑ a ∈ range (nD j), if a ≠ 0 then qp j a 0 / ↑a * tt a 0 0 0 else 0) = ∑ x, ∑ a ∈ range (nD j), qp j a 0 / ↑a * chb (E.ε x) a
  rw [sum_comm, Finset.mul_sum]; congr! 1 with a k
  --> a : ℕ;  k : a ∈ range (nD j)
  --> ⊢ (↑L ^ 3 * if a ≠ 0 then qp j a 0 / ↑a * tt a 0 0 0 else 0) = ∑ x, qp j a 0 / ↑a * chb (E.ε x) a
  rw [← Finset.mul_sum, ← E.orth.trace]; simp [trace, E.cheb a ((mem_range.1 k).trans_le (nD_le j).2), ds3_self]; cases a <;> simp; /-> k : n✝ + 1 ∈ range (nD j)  ⊢ ↑L ^ 3 * (qp j (n✝ + 1) 0 / (↑n✝ + 1) * tt (n✝ + 1) 0 0 0) = qp j (n✝ + 1) 0 / (↑n✝ + 1) * (↑L ^ 3 * tt (n✝ + 1) 0 0 0) -/ ring
lemma Eig.free : ∃ P : ℝ, P ≠ 0 ∧ P * ∏ k, ∏ j : FM, Df 1 1 j (E.ε k) = (∏ k, (1 + Bc (E.ε k) ^ M) : ℝ) ∧ |Real.log P - L ^ 3 * free| ≤ L ^ 3 * ferr := by
  have a (j : FM) : cx (de j) ≠ 0 ∧ 1 - Complex.I * ta j ≠ 0 := by simp [Complex.ext_iff, h.sym j j.2]
  have b (k) := (lg_le h (E.le k) M.lt_succ_self).1
  --> b : ∀ (k : Site L), cx (zl M) - ↑(E.ε k) ≠ 0
  let F (k) (j : FM) := 2 * cx (de j) / (1 - Complex.I * ta j) * (cx (zz2 j) - E.ε k) / (cx (zl M) - E.ε k)
  have f (k j) : F k j ≠ 0 := by simp [F, a, b, zz2_ne h]
  have e : (∏ k, ∏ j, F k j) * ∏ k, ∏ j : FM, Df 1 1 j (E.ε k) = (∏ k, (1 + Bc (E.ε k) ^ M) : ℝ) := by
    push_cast [← prod_mul_distrib]; congr! 1 with k
    --> k : Site L;  a✝ : k ∈ univ  ⊢ ∏ x, F k x * Df 1 1 (↑x) (E.ε k) = 1 + ↑(Bc (E.ε k)) ^ M
    have := congrArg (Polynomial.eval 1) (X_pow_sub_C_eq_prod (Complex.isPrimitiveRoot_exp M (NeZero.ne M)) (α := Bc (E.ε k) * zt M) (NeZero.pos M) rfl)
    --> this : Polynomial.eval 1 (Polynomial.X ^ M - Polynomial.C ((↑(Bc (E.ε k)) * zt M) ^ M)) = Polynomial.eval 1 (∏ i ∈ range M, (Polynomial.X - Polynomial.C (Complex.exp (2 * ↑Real.pi * Complex.I / ↑M) ^ i * (↑(Bc (E.ε k)) * zt M))))
    simp only [Polynomial.eval_prod, Polynomial.eval_sub, Polynomial.eval_C] at this
    --> this : Polynomial.eval 1 (Polynomial.X ^ M) - (↑(Bc (E.ε k)) * zt M) ^ M = ∏ x ∈ range M, (Polynomial.eval 1 Polynomial.X - … ^ x * (↑(Bc (E.ε k)) * zt M))
    simp [mul_pow, prod_range, show Complex.exp (2 * Real.pi * Complex.I / M) = zt M ^ 2 by rw [zt, ← Complex.exp_nat_mul]; push_cast; ring_nf] at this
    --> this : 1 + ↑(Bc (E.ε k)) ^ M = ∏ i, (1 - (zt M ^ 2) ^ ↑i * (↑(Bc (E.ε k)) * zt M))
    rw [this]; congr! 1 with j
    --> j : FM;  a✝ : j ∈ univ  ⊢ F k j * Df 1 1 (↑j) (E.ε k) = 1 - (zt M ^ 2) ^ ↑j * (↑(Bc (E.ε k)) * zt M)
    rw [show (zt M ^ 2) ^ j.1 * (Bc (E.ε k) * zt M) = Bc (E.ε k) * ew M j 1 by rw [ew]; ring, eq_div_of_mul_eq (a j).2 (ew_ta h j), div_mul_eq_mul_div, div_eq_iff (b k),
      show cx (zl M) = -mu - 2 * M by simp [Complex.ext_iff, zl], Bc]
    --> ⊢ 2 * cx (de ↑j) / (1 - Complex.I * ↑(ta ↑j)) * (cx (zz2 ↑j) - ↑(E.ε k)) * Df 1 1 (↑j) (E.ε k) = (1 - ↑((1 - (E.ε k + mu) / (2 * ↑M)) / (1 + (E.ε k + mu) / (2 * ↑M))) * ((1 + Complex.I * ↑(ta ↑j)) / (1 - Complex.I * ↑(ta ↑j)))) * (-↑mu - 2 * ↑M - ↑(E.ε k))
    have m := NeZero.ne (M : ℂ)
    --> m : ↑M ≠ 0
    have : 2 * M + (E.ε k + mu : ℂ) ≠ 0 := fun e => (Bc_le h (E.le k)).1 (by field_simp [M_pos.ne']; norm_cast at e; /-> e : ↑(2 * M) + (E.ε k + mu) = 0  ⊢ 2 * ↑M + (E.ε k + mu) = 2 * ↑M * 0 -/ simpa using e)
    have d := (Df_one h j (e := E.ε k)).1
    --> d : Df 1 1 (↑j) (E.ε k) * (cx (de ↑j) * (cx (zz2 ↑j) - ↑(E.ε k))) = zz ↑j - ↑(E.ε k)
    push_cast [zz, Complex.mk_eq_add_mul_I, Om] at d ⊢; field_simp [(a j).2]; /-> d : … = -↑mu + 2 * ↑M * ↑(ta ↑j) * Complex.I - ↑(E.ε k)  ⊢ 2 * cx (de ↑j) * (cx (zz2 ↑j) - ↑(E.ε k)) * Df 1 1 (↑j) (E.ε k) * (2 * ↑M + (↑(E.ε k) + ↑mu)) = ((1 - Complex.I * ↑(ta ↑j)) * (2 * ↑M + (↑(E.ε k) + ↑mu)) - (2 * ↑M - (↑(E.ε k) + ↑mu)) * (1 + Complex.I * ↑(ta ↑j))) * (-↑mu - 2 * ↑M - ↑(E.ε k)) -/ linear_combination 2 * (2 * M + E.ε k + mu) * d
  have n := prod_ne_zero_iff (s := univ).2 fun k _ => prod_ne_zero_iff (s := univ).2 fun j _ => left_ne_zero_of_mul ((Df_one h j).1.trans_ne (zz_ne h j (E.ε k)))
  --> n : ∏ x, ∏ x_1, Df 1 1 (↑x_1) (E.ε x) ≠ 0
  obtain ⟨P, p⟩ : ∃ P : ℝ, ∏ k, ∏ j, F k j = P := Complex.conj_eq_iff_real.1 (by
    --> ⊢ (starRingEnd ℂ) (∏ k, ∏ j, F k j) = ∏ k, ∏ j, F k j
    simp only [eq_div_of_mul_eq n e, map_div₀, Complex.conj_ofReal, map_prod]; congr! 2
    --> x✝ : Site L;  a✝ : x✝ ∈ univ
    --> ⊢ ∏ x, (starRingEnd ℂ) (Df 1 1 (↑x) (E.ε x✝)) = ∏ x, Df 1 1 (↑x) (E.ε x✝)
    exact Fintype.prod_equiv Fin.revPerm _ _ fun j => by simp [Df, show ∀ j e, Yf 1 1 j e = Yt j e by intros; rw [Yf]; ring, revs h, -Fin.val_rev])
  refine ⟨P, by simp [← Complex.ofReal_inj, ← p, prod_eq_zero_iff, f], p ▸ e, ?_⟩
  --> ⊢ |Real.log P - ↑L ^ 3 * Numerics.free| ≤ ↑L ^ 3 * ferr
  rw [← Real.log_abs, ← Real.norm_eq_abs P, ← Complex.norm_real, ← p]
  --> ⊢ |Real.log ‖∏ k, ∏ j, F k j‖ - ↑L ^ 3 * Numerics.free| ≤ ↑L ^ 3 * ferr
  simp only [norm_prod]
  --> ⊢ |Real.log (∏ x, ∏ b, ‖F x b‖) - ↑L ^ 3 * Numerics.free| ≤ ↑L ^ 3 * ferr
  rw [Real.log_prod (by simp [prod_eq_zero_iff, f]), sum_congr rfl fun _ _ => Real.log_prod (by simp [f]), sum_comm]
  --> ⊢ |∑ y, ∑ x, Real.log ‖F x y‖ - ↑L ^ 3 * Numerics.free| ≤ ↑L ^ 3 * ferr
  refine abs_le_sum (s := univ) (fun (j : FM) _ => (abs_sub _ _).trans (add_le_add (E.lg h (j := j) (by omega)) (E.lg h M.lt_succ_self))) ?_ ?_
  --> ⊢ ↑L ^ 3 * ferr = ∑ i, (↑L ^ 3 * lge ↑i + ↑L ^ 3 * lge M)
  · simp [ferr, sum_range, mul_add, sum_add_distrib, Finset.mul_sum, mul_left_comm]
  --> ⊢ … = ∑ i, (∑ k, Real.log ‖cx (zl ↑i) - ↑(E.ε k)‖ - ↑L ^ 3 * Numerics.lg ↑i - (∑ k, Real.log ‖cx (zl M) - ↑(E.ε k)‖ - ↑L ^ 3 * Numerics.lg M))
  rw [Numerics.free, ← nsmul_eq_mul M, ← Fin.sum_const, sum_range, ← sum_sub_distrib, Finset.mul_sum, ← sum_sub_distrib]; congr! 1 with j
  --> j : FM;  a✝ : j ∈ univ
  --> ⊢ ∑ x, Real.log ‖F x j‖ - ↑L ^ 3 * (Real.log (2 * √(Numerics.sq (de (↑j) 0) (de (↑j) 1)) / √(Numerics.sq 1 (-ta ↑j))) + Numerics.lg ↑j - Numerics.lg M) = ∑ k, Real.log ‖cx (zl ↑j) - ↑(E.ε k)‖ - ↑L ^ 3 * Numerics.lg ↑j - …
  simp [F, Real.log_div, Real.log_mul, a, b, zz2_ne h, sum_add_distrib, sq_norm, Complex.mk_eq_add_mul_I 1, ← sub_eq_add_neg, mul_comm _ Complex.I, ← cx.eq_1,
    show zl j = zz2 j from funext fun _ => if_pos j.2]; ring

lemma Eig.model : ∃ X : ℝ, 0 < X ∧ E.Xi 1 1 = X ∧
    |Real.log (partition L) - L ^ 3 * (2 * Numerics.free - M * Real.log kap - 10 / M ^ 2) - Real.log X| ≤ (L : ℝ) ^ 3 * (2 * ferr + 17.5 / M ^ 2) := by
  choose n y y1 y2 using fun k => Bc_le h (E.le k)
  --> n : ∀ (k : Site L), 1 + (E.ε k + mu) / (2 * ↑M) ≠ 0;  y : Site L → ℝ
  --> y1 : ∀ (k : Site L), |y k| ≤ 0.566 * (E.ε k + mu) ^ 2 / ↑M ^ 2
  --> y2 : ∀ (k : Site L), Bc (E.ε k) = Real.exp ((y k - E.ε k - mu) / ↑M)
  obtain ⟨k, k1, k2⟩ : ∃ k, 7 ≤ k ∧ 2 ^ k = M := ⟨mex + 14, by omega, by rw [M, M0]; /-> ⊢ 2 ^ (mex + 14) = 16384 * 2 ^ mex -/ ring⟩
  obtain ⟨O, o1, o2, o3⟩ := fock E.orth E.eq k k1 y (a := 3.75 / M ^ 2) (by
    --> ⊢ ∑ i, |y i| ≤ ↑L ^ 3 * (3.75 / ↑M ^ 2)
    have this (a) (k : a < D := by decide) : ∑ i, chb (E.ε i) a = L ^ 3 * tt a 0 0 0 := by rw [← E.orth.trace]; /-> ⊢ (spc E.U fun i => chb (E.ε i) a).trace = ↑L ^ 3 * tt a 0 0 0 -/ simp [trace, E.cheb a k, ds3_self]
    trans ∑ i, 0.566 / M ^ 2 * (9 * chb (E.ε i) 2 + 6 * mu * chb (E.ε i) 1 + (18 + |mu| ^ 2))
    --> ⊢ ∑ i, |y i| ≤ ∑ i, 0.566 / ↑M ^ 2 * (9 * chb (E.ε i) 2 + 6 * mu * chb (E.ε i) 1 + (18 + |mu| ^ 2))
    · gcongr with i; grw [y1]; apply Eq.le; simp [chb, ec]; /-> i : Site L;  a✝ : i ∈ univ  ⊢ 0.566 * (E.ε i + mu) ^ 2 / ↑M ^ 2 = 0.566 / ↑M ^ 2 * (9 * (E.ε i / 3 * (E.ε i / 3) - 2) + 6 * mu * (E.ε i / 3) + (18 + mu ^ 2)) -/ ring
    --> ⊢ ∑ i, 0.566 / ↑M ^ 2 * (9 * chb (E.ε i) 2 + 6 * mu * chb (E.ε i) 1 + (18 + |mu| ^ 2)) ≤ ↑L ^ 3 * (3.75 / ↑M ^ 2)
    grw [h.model.2.2.2.1]; simp only [← Finset.mul_sum, sum_add_distrib, this 1, this 2]
    --> ⊢ 0.566 / ↑M ^ 2 * (9 * (↑L ^ 3 * tt 2 0 0 0) + 6 * mu * (↑L ^ 3 * tt 1 0 0 0) + (∑ x, 18 + ∑ x, 0.78 ^ 2)) ≤ ↑L ^ 3 * (3.75 / ↑M ^ 2)
    simp [tt.eq_1 2, tt.eq_1 1, tt.eq_1 0, dn, ec]; have := M_pos; have := NeZero.pos L; field_simp; /-> this✝ : 0 < ↑M;  this : 0 < L  ⊢ 0.566 * (9 * ((1 + 1) * (1 + (1 + 1)) - 3 ^ 2 * 2) + 3 ^ 2 * (18 + 0.78 ^ 2)) ≤ 3 ^ 2 * 3.75 -/ norm_num)
  --> O : Operator L;  o1 : Impl O 1 fun x => spc E.U fun i => Real.exp ((y i - E.ε i) / 2 ^ k)
  --> o2 : 0 < ((ex (2 ^ k)⁻¹ (diagonal pot) * O) ^ 2 ^ k).trace
  --> o3 : |Real.log (partition L) - Real.log ((ex (2 ^ k)⁻¹ (diagonal pot) * O) ^ 2 ^ k).trace + 20 * (↑L ^ 3 * (2 ^ k)⁻¹ ^ 2) / 2| ≤ 20 * (↑L ^ 3 * (2 ^ k)⁻¹ ^ 2) / 2 + 2 * (↑L ^ 3 * (3.75 / ↑M ^ 2))
  rw [show (2:ℝ) ^ k = M from mod_cast k2] at o1 o2 o3
  --> o1 : Impl O 1 fun x => spc E.U fun i => Real.exp ((y i - E.ε i) / ↑M)
  --> o2 : 0 < ((ex (↑M)⁻¹ (diagonal pot) * O) ^ 2 ^ k).trace
  --> o3 : |Real.log (partition L) - Real.log ((ex (↑M)⁻¹ (diagonal pot) * O) ^ 2 ^ k).trace + 20 * (↑L ^ 3 * (↑M)⁻¹ ^ 2) / 2| ≤ 20 * (↑L ^ 3 * (↑M)⁻¹ ^ 2) / 2 + 2 * (↑L ^ 3 * (3.75 / ↑M ^ 2))
  rw [k2] at o2 o3
  --> o2 : 0 < ((ex (↑M)⁻¹ (diagonal pot) * O) ^ M).trace
  --> o3 : |Real.log (partition L) - Real.log ((ex (↑M)⁻¹ (diagonal pot) * O) ^ M).trace + 20 * (↑L ^ 3 * (↑M)⁻¹ ^ 2) / 2| ≤ …
  obtain ⟨d0, u0, k0, -⟩ := h.model
  --> d0 : 0 < disc;  u0 : 0 < uu;  k0 : 0 < kap
  have y0 : 0 < yy := by unfold yy; /-> ⊢ 0 < 2 / (1 + √disc) -/ positivity
  have e : 1 + uu * nu * (1 - nu) = yy := by
    rw [uu, yy]; field_simp; /-> ⊢ (1 + √disc) ^ 2 + ee * 2 ^ 2 * nu * (1 - nu) = 2 * (1 + √disc) -/ linear_combination (Real.sq_sqrt d0.le).trans disc.eq_1
  have b (k) : kap / yy * Real.exp ((y k - E.ε k) / M) = Bc (E.ε k) := by
    rw [y2, sub_div _ mu, Real.exp_sub, mu, mul_div_cancel_left₀ _ M_pos.ne', Real.exp_log (by positivity)]; /-> ⊢ kap / yy * Real.exp ((y k - E.ε k) / ↑M) = Real.exp ((y k - E.ε k) / ↑M) / (yy / kap) -/ field_simp
  have t := trace_Xi E.orth o1 (M : ℝ)⁻¹ uu nu (kap / yy) u0.le k0.ne' (by rw [e, ← kap]; field_simp) (by
    --> ⊢ (kap / yy) ^ 2 * (1 - uu * (1 - nu) ^ 2) = (1 - uu * nu ^ 2) * Real.exp ((↑M)⁻¹ * -(9 / 5))
    rw [← kap, inv_mul_eq_div, show Real.exp _ = 1 - ee by simp [ee]]; field_simp
    --> ⊢ kap * (1 - uu * (1 - nu) ^ 2) = yy ^ 2 * (1 - ee)
    rw [kap]; linear_combination (1 + uu * nu * (1 - nu) + yy) * e - uu.eq_1) (fun k (j : Fin M) => Gf 1 1 j (E.ε k))
    fun k j => by rw [← Complex.ofReal_mul, b]; /-> k1 : 7 ≤ k✝;  k2 : 2 ^ k✝ = M;  k : Site L;  j : Fin M  ⊢ (1 - ↑nu - ↑M * Gf 1 1 (↑j) (E.ε k)) * (1 - ↑(Bc (E.ε k)) * ew M (↑j) 1) = 1 -/ simpa [Df_one h] using Gt_eq h j (n k)
  --> t : ↑((1 - uu * nu ^ 2) ^ (L ^ 3 * M) * ((ex (↑M)⁻¹ (diagonal pot) * O) ^ M).trace) = ↑(∏ k, (1 + (kap / yy * Real.exp ((y k - E.ε k) / ↑M)) ^ M)) ^ 2 * Hub.Xi (opm E.U fun k j => Gf 1 1 (↑j) (E.ε k)) (opm E.U fun k j => Gf 1 1 (↑j) (E.ε k)) (-↑uu)
  generalize trace ((ex (M : ℝ)⁻¹ (diagonal pot) * O) ^ M) = T at o2 o3 t
  --> T : ℝ;  o2 : 0 < T;  o3 : |Real.log (partition L) - Real.log T + 20 * (↑L ^ 3 * (↑M)⁻¹ ^ 2) / 2| ≤ …
  --> t : ↑((1 - uu * nu ^ 2) ^ (L ^ 3 * M) * T) = …
  simp only [b, ← kap.eq_1] at t
  --> t : ↑(kap ^ (L ^ 3 * M) * T) = ↑(∏ x, (1 + Bc (E.ε x) ^ M)) ^ 2 * …
  obtain ⟨P, q, p, f⟩ := E.free h
  --> P : ℝ;  q : P ≠ 0;  p : ↑P * ∏ k, ∏ j, Df 1 1 (↑j) (E.ε k) = ↑(∏ k, (1 + Bc (E.ε k) ^ M))
  --> f : |Real.log P - ↑L ^ 3 * Numerics.free| ≤ ↑L ^ 3 * ferr
  refine ⟨kap ^ (L ^ 3 * M) * T / P ^ 2, by positivity, by
    --> ⊢ E.Xi 1 1 = ↑(kap ^ (L ^ 3 * M) * T / P ^ 2)
    rw [Complex.ofReal_div, t, ← p, E.Xi_eq fun k j => left_ne_zero_of_mul ((Df_one h j).1.trans_ne (zz_ne h j _))]; simp [q, mul_pow, mul_assoc, G], ?_⟩
  --> ⊢ |… - Real.log (kap ^ (L ^ 3 * M) * T / P ^ 2)| ≤ ↑L ^ 3 * (2 * ferr + 17.5 / ↑M ^ 2)
  rw [Real.log_div (by positivity) (by positivity), Real.log_mul (by positivity) o2.ne', Real.log_pow, Real.log_pow]
  --> ⊢ |… - (↑(L ^ 3 * M) * Real.log kap + Real.log T - ↑2 * Real.log P)| ≤ ↑L ^ 3 * (2 * ferr + 17.5 / ↑M ^ 2)
  have : (0:ℝ) ≤ L ^ 3 / M ^ 2 := by positivity
  simp only [abs_le, div_eq_mul_inv, inv_pow] at o3 f this ⊢
  --> o3 : -(20 * (↑L ^ 3 * (↑M ^ 2)⁻¹) * 2⁻¹ + 2 * (↑L ^ 3 * (3.75 * (↑M ^ 2)⁻¹))) ≤ Real.log (partition L) - Real.log T + 20 * (↑L ^ 3 * (↑M ^ 2)⁻¹) * 2⁻¹ ∧ Real.log (partition L) - Real.log T + 20 * (↑L ^ 3 * (↑M ^ 2)⁻¹) * 2⁻¹ ≤ 20 * (↑L ^ 3 * (↑M ^ 2)⁻¹) * 2⁻¹ + 2 * (↑L ^ 3 * (3.75 * (↑M ^ 2)⁻¹))
  --> f : -(↑L ^ 3 * ferr) ≤ Real.log P - ↑L ^ 3 * Numerics.free ∧ Real.log P - ↑L ^ 3 * Numerics.free ≤ ↑L ^ 3 * ferr
  --> this : 0 ≤ ↑L ^ 3 * (↑M ^ 2)⁻¹
  --> ⊢ -(↑L ^ 3 * (2 * ferr + 17.5 * (↑M ^ 2)⁻¹)) ≤ Real.log (partition L) - ↑L ^ 3 * (… - 10 * (↑M ^ 2)⁻¹) - … ∧ Real.log (partition L) - ↑L ^ 3 * (2 * Numerics.free - ↑M * Real.log kap - 10 * (↑M ^ 2)⁻¹) - (↑(L ^ 3 * M) * Real.log kap + Real.log T - ↑2 * Real.log P) ≤ ↑L ^ 3 * (2 * ferr + 17.5 * (↑M ^ 2)⁻¹)
  push_cast; /-> ⊢ … ≤ … - (↑L ^ 3 * ↑M * Real.log kap + Real.log T - 2 * Real.log P) ∧ … - (↑L ^ 3 * ↑M * Real.log kap + Real.log T - 2 * Real.log P) ≤ … -/ constructor <;> linarith [o3.1, o3.2, f.1, f.2]

end Hub
end
end

section -- H.Zero

noncomputable section
namespace Hub
open Finset Matrix
open scoped BigOperators ComplexConjugate
set_option autoImplicit false
set_option maxHeartbeats 400000
open Numerics Problem Chance
def times (n) (d) (i : Fin n) := rfin M d i
lemma unif_times (n) : Unif (times n) := unif M Fin.val_injective
def lift {E : Type} [Zero E] {n} (G : Finset FM → E) (t : Fin n → FM) : E := if t.Injective then G (univ.image t) else 0
lemma lift_sum (G : Finset FM → ℝ) (n) : ∑ A ∈ powersetCard n univ, uu ^ #A * G A = wt n * 𝔼 t : Fin n → FM, lift G t := by
  rw [Fintype.expect_eq_sum_div_card, sum_tuples n (lift G) G (fun _ k => if_neg k) (fun _ k => if_pos k),
    sum_congr rfl fun A k => by rw [(mem_powersetCard.1 k).2], ← Finset.mul_sum]
  --> ⊢ uu ^ n * ∑ i ∈ powersetCard n univ, G i = wt n * ((↑n.factorial * ∑ S ∈ powersetCard n univ, G S) / ↑(Fintype.card (Fin n → FM)))
  have := M_pos
  --> this : 0 < ↑M
  simp [wt, mul_pow]; /-> ⊢ … = uu ^ n * ↑M ^ n / ↑n.factorial * ((↑n.factorial * ∑ i ∈ powersetCard n univ, G i) / ↑M ^ n) -/ field_simp
lemma lift_all (G : Finset FM → ℝ) : ∑ A, uu ^ #A * G A = ∑ n ∈ range (M + 1), wt n * 𝔼 t : Fin n → FM, lift G t := by
  rw [sum_by_card (N := M + 1) _ (by simp)]; /-> ⊢ ∑ k ∈ range (M + 1), ∑ S ∈ powersetCard k univ, uu ^ #S * G S = ∑ n ∈ range (M + 1), wt n * 𝔼 t, lift G t -/ simp only [lift_sum]
lemma lift_card {n} (f : ℕ → ℝ) (G : Finset FM → ℝ) (t : Fin n → FM) : lift (fun A => f #A * G A) t = f n * lift G t := by
  unfold lift; /-> ⊢ (if Function.Injective t then (fun A => f #A * G A) (image t univ) else 0) = f n * if Function.Injective t then G (image t univ) else 0 -/ split_ifs with k <;> simp [card_image_of_injective, k]
lemma lift_det {n} (X Y : Matrix FM FM ℂ) (t : Fin n → FM) :
    lift (fun A => (pmin X A * pmin Y A).re) t = (det (X.submatrix t t) * det (Y.submatrix t t)).re := by
  unfold lift; split_ifs with k
  --> k : Function.Injective t
  --> ⊢ (fun A => (pmin X A * pmin Y A).re) (image t univ) = ((X.submatrix t t).det * (Y.submatrix t t).det).re
  · simp only [det_inj _ k (S := univ.image t) (by simp)]
  --> k : ¬Function.Injective t  ⊢ 0 = ((X.submatrix t t).det * (Y.submatrix t t).det).re
  · simp [det_noninj _ _ k]

lemma two_exact (f g : FM → ℂ) : 𝔼 t : Fin 2 → FM, (det ((kern f).submatrix t t) * det ((kern g).submatrix t t)).re =
    (∑ t, ((kern f 0 0 * kern f 0 0 - kern f t 0 * kern f 0 t) * (kern g 0 0 * kern g 0 0 - kern g t 0 * kern g 0 t)).re) / M := by
  have a (f : FM → ℂ) (t) : kern f t t = ∑ j, f j := by simp [kern]
  have b (f : FM → ℂ) (t s) : kern f t s * kern f s t = kern f (s - t) 0 * kern f 0 (s - t) := by
    have e : (s - t).1 = if t.1 ≤ s then s.1 - t else s + M - t := by have := Fin.coe_int_sub_eq_ite s t; /-> this : ↑↑(s - t) = if t ≤ s then ↑↑s - ↑↑t else ↑↑s - ↑↑t + ↑M -/ grind
    obtain k | k | k := lt_trichotomy t.1 s
    --> k : ↑t < ↑s
    · simp [kern_eq, e, k.le, k.not_ge, show s.1 - t ≠ 0 by omega, show M - (s.1 - t) = t + M - s by omega, mul_comm, -Fin.val_fin_le]
    --> k : ↑t = ↑s
    · simp [Fin.ext k, a]
    --> k : ↑s < ↑t
    · simp [kern_eq, e, k.le, k.not_ge, show s.1 + M - t ≠ 0 by omega, show M - (s.1 + M - t) = t - s by omega, mul_comm, -Fin.val_fin_le]
  rw [← Fintype.expect_equiv (finTwoArrowEquiv _).symm _ _ fun _ => rfl, ← univ_product_univ, expect_product]
  --> ⊢ 𝔼 i, 𝔼 j, (((kern f).submatrix ((finTwoArrowEquiv FM).symm (i, j)) ((finTwoArrowEquiv FM).symm (i, j))).det * ((kern g).submatrix ((finTwoArrowEquiv FM).symm (i, j)) ((finTwoArrowEquiv FM).symm (i, j))).det).re = …
  refine (expect_congr rfl fun t _ => ?_).trans (Fintype.expect_const _)
  --> t : FM;  x✝ : t ∈ univ
  --> ⊢ 𝔼 j, (((kern f).submatrix ((finTwoArrowEquiv FM).symm (t, j)) ((finTwoArrowEquiv FM).symm (t, j))).det * ((kern g).submatrix ((finTwoArrowEquiv FM).symm (t, j)) ((finTwoArrowEquiv FM).symm (t, j))).det).re = …
  rw [Fintype.expect_eq_sum_div_card, Fintype.card_fin]; congr 1
  --> ⊢ ∑ i, (((kern f).submatrix ((finTwoArrowEquiv FM).symm (t, i)) ((finTwoArrowEquiv FM).symm (t, i))).det * ((kern g).submatrix ((finTwoArrowEquiv FM).symm (t, i)) ((finTwoArrowEquiv FM).symm (t, i))).det).re = ∑ t, …
  exact Fintype.sum_equiv (.subRight t) _ _ fun s => congrArg _ (by simp only [det_fin_two, submatrix_apply]; /-> s : FM  ⊢ (long) -/ simp [a, b _ t])

lemma site_bound {a} (h : Facts) (k : a < NR) {η : ℝ} (e : |η| ≤ 0.1) {f : FM → ℂ} (b : ∀ j : FM, ‖f j - ⟨η / M, -(1 / Om j)⟩‖ ≤ rad a j) (A) :
    ‖pmin (kern f) A‖ ≤ db a #A := by
  convert (vario h k).bound (fun _ : Unit => η) (fun _ => e) (fun j => of fun _ _ => f j - ⟨η / M, -(1 / Om j)⟩)
    (fun j _ => by simp only [Fintype.sum_unique, of_apply]; grw [b]) ((kern f).submatrix (·.2) (·.2))
    (fun _ _ t s => by rw [← kern_S h]; simp [kern, sub_mul]) (slices.symm fun _ => A) using 2
  --> ⊢ pmin (kern f) A = pmin ((kern f).submatrix (fun x => x.2) fun x => x.2) (slices.symm fun x => A)
  · exact (det_inj (kern f) (Prod.snd_injective.comp Subtype.val_injective) (by simp [slices])).symm
  --> ⊢ db a #A = ∏ x, db a #(slices (slices.symm fun x => A) x)
  · simp

lemma same_iff (N : ℕ) (P : ℕ → ℕ → Prop) [∀ i j, Decidable (P i j)] {α : Type} (f : Fin N → α) (k : ∀ i j : Fin N, P i j ↔ f i = f j) :
    ∑ i ∈ range N, ∑ j ∈ range i, (if P i j then 1 else 0) = 0 ↔ f.Injective := by
  simp only [sum_eq_zero_iff, mem_range, ite_eq_right_iff, one_ne_zero]
  --> ⊢ (∀ i < N, ∀ i_1 < i, P i i_1 → False) ↔ Function.Injective f
  exact ⟨fun e => .of_lt_imp_ne fun i j c d => e j j.2 i c ((k _ _).2 d.symm),
    fun e i a j b c => b.ne' (congrArg Fin.val (e ((k ⟨i, a⟩ ⟨j, b.trans a⟩).1 c)))⟩

lemma qsamp_eq (R b n) : ∃ F : (Fin n → FM) → ℝ, (∀ d, qsamp d R b n = F (times n d)) ∧ ∀ t, F t = R ∨
    F t = -wt n * (det ((kern fun j => qdat (2 * b) j).submatrix t t) * det ((kern fun j => qdat (2 * b + 1) j).submatrix t t)).re := by
  let X (a) (t : Fin n → FM) := ldet ((kern fun j => qdat (2 * b + a) j).submatrix t t)
  refine ⟨fun t => if ¬ t.Injective then 0 else if (X 0 t * X 1 t).re = 0 then R else -wt n * (X 0 t * X 1 t).re, fun d => ?_, fun t => ?_⟩
  --> d : Draw
  --> ⊢ qsamp d R b n = (fun t => if ¬Function.Injective t then 0 else if (X 0 t * X 1 t).re = 0 then R else -wt n * (X 0 t * X 1 t).re) (times n d)
  · let l := qsamp.lu b (randint d · M)
    have e (a) : ∏ i ∈ range n, cx (l a i i 0) = X a (times n d) := by
      refine Eq.trans (by simp) (LU.eq (T := fun i j => cx (l a i j (if j < i then 1 else 0))) fun i hi j hj => ?_)
      --> i : ℕ;  hi : i < n;  j : ℕ;  hj : j < n
      --> ⊢ (fun i j => cx (l a i j (if j < i then 1 else 0))) i j = ((kern fun j => ↑(qdat (2 * b + a) ↑j)).submatrix (times n d) (times n d) ⟨i, hi⟩ ⟨j, hj⟩ - ∑ k ∈ range (min i j), (fun i j => cx (l a i j (if j < i then 1 else 0))) i k * (fun i j => cx (l a i j (if j < i then 1 else 0))) k j) / if j < i then (fun i j => cx (l a i j (if j < i then 1 else 0))) j j else 1
      have : cx (l a i j 0) = cx (qK (2 * b + a) (randint d i M) (randint d j M)) - ∑ k ∈ range (min i j), cx (l a i k 1) * cx (l a k j 0) := by
        simp [Complex.ext_iff, l, qsamp.lu.eq_1 _ _ a i j 0, cm]
      rw [submatrix_apply, ← qK_eq, sum_congr rfl (g := fun k => cx (l a i k 1) * cx (l a k j 0)) (by clear this; /-> ⊢ ∀ x ∈ range (min i j), … i x * … x j = cx (l a i x 1) * cx (l a x j 0) -/ grind)]
      --> ⊢ … = (cx (qK (2 * b + a) ↑(times n d ⟨i, hi⟩) ↑(times n d ⟨j, hj⟩)) - ∑ k ∈ range (min i j), cx (l a i k 1) * cx (l a k j 0)) / …
      erw [← this]
      --> ⊢ … = cx (l a i j 0) / …
      by_cases k : j < i <;> simp only [k, lt_irrefl, if_true, if_false, div_one]
      --> k : j < i  ⊢ cx (l a i j 1) = cx (l a i j 0) / cx (l a j j 0)
      simp [Complex.ext_iff, l, qsamp.lu.eq_1 _ _ a i j 1, cm, k, Complex.div_re, Complex.div_im, Complex.normSq_apply, Numerics.sq]
      constructor <;> ring
    have p (n) : cx (qsamp.pr b (randint d · M) n) = ∏ i ∈ range n, cx (l 0 i i 0) * cx (l 1 i i 0) := by
      induction n with
      --> X : ℕ → (Fin n → FM) → ℂ;  e : ∀ (a : ℕ), ∏ i ∈ range n, cx (l a i i 0) = X a (times n d)
      --> ⊢ cx (qsamp.pr b (fun x => randint d x M) 0) = ∏ i ∈ range 0, cx (l 0 i i 0) * cx (l 1 i i 0)
      | zero => simp [Complex.ext_iff, qsamp.pr.eq_1 _ _ 0]
      --> ih : cx (qsamp.pr b (fun x => randint d x M) n) = ∏ i ∈ range n, cx (l 0 i i 0) * cx (l 1 i i 0)
      --> ⊢ cx (qsamp.pr b (fun x => randint d x M) (n + 1)) = ∏ i ∈ range (n + 1), cx (l 0 i i 0) * cx (l 1 i i 0)
      | succ n ih => rw [prod_range_succ, ← ih]; /-> ⊢ … = cx (qsamp.pr b (fun x => randint d x M) n) * (cx (l 0 n n 0) * cx (l 1 n n 0)) -/ simp [Complex.ext_iff, qsamp.pr.eq_1 _ _ (n + 1), cm, l]
    simp only [← e, ← prod_mul_distrib, ← p]
    --> ⊢ qsamp d R b n = if ¬Function.Injective (times n d) then 0 else if (cx (qsamp.pr b (fun x => randint d x M) n)).re = 0 then R else -wt n * (cx (qsamp.pr b (fun x => randint d x M) n)).re
    exact if_congr (same_iff _ _ _ fun _ _ => (Fin.ext_iff (a := times n d _) (b := times n d _)).symm).not rfl rfl
  --> t : Fin n → FM
  --> ⊢ (fun t => if ¬Function.Injective t then 0 else if (X 0 t * X 1 t).re = 0 then R else -wt n * (X 0 t * X 1 t).re) t = R ∨ (fun t => if ¬Function.Injective t then 0 else if (X 0 t * X 1 t).re = 0 then R else -wt n * (X 0 t * X 1 t).re) t = …
  dsimp only; split_ifs with i k
  --> i : Function.Injective t;  k : (X 0 t * X 1 t).re = 0  ⊢ R = R ∨ R = …
  · simp
  --> i : Function.Injective t;  k : ¬(X 0 t * X 1 t).re = 0
  --> ⊢ -wt n * (X 0 t * X 1 t).re = R ∨ -wt n * (X 0 t * X 1 t).re = …
  · obtain ⟨p, q⟩ := mul_ne_zero_iff.1 (ne_of_apply_ne Complex.re (y := 0) k)
    --> p : X 0 t ≠ 0;  q : X 1 t ≠ 0
    exact .inr (by simp only [X, ldet_eq p, ldet_eq q]; /-> ⊢ -wt n * (((kern fun j => ↑(qdat (2 * b + 0) ↑j)).submatrix t t).det * …).re = -wt n * (((kern fun j => ↑(qdat (2 * b) ↑j)).submatrix t t).det * ((kern fun j => ↑(qdat (2 * b + 1) ↑j)).submatrix t t).det).re -/ rfl)
  --> i : ¬Function.Injective t  ⊢ 0 = R ∨ 0 = …
  · simp [det_noninj _ _ i]

lemma le_clip {R x y : ℝ} (k : x = R ∨ x = y) (e : y ≤ R) : y ≤ clip R x := by grind [clip]
variable (h : Facts) {L : ℕ} [NeZero L] (E : Eig L)
include h

omit h in
lemma Low.ub {f g : Draw → ℝ} {v R l c : ℝ} {n : ℕ} (e : ∀ d, g d = if n = 0 ∨ n ≤ l * (R - c) then R else
    c - Real.log (∏ i ∈ range n, (1 + l / n * c - l / n * f (part d i))) / l) (h : Low f v) (le : ∀ d, f d ≤ R) (l0 : 0 < l) : Ub l g v := funext e ▸ h.blk le l0
lemma q_pos {b} (hb : b < NB) (t : ℝ) (ht : t ∈ Set.Icc 0 1) :
    0 < (Xi (kern fun j : FM => qdat (2 * b) j) (kern fun j => qdat (2 * b + 1) j) (t * uu)).re := by
  let G (A : Finset FM) := (pmin (kern fun j => qdat (2 * b) j) A * pmin (kern fun j => qdat (2 * b + 1) j) A).re
  let μ (n) := 𝔼 t : Fin n → FM, -wt n * lift G t
  have d (a) (k : a < 2 * NB) (A : Finset FM) : ‖pmin (kern fun j => qdat a j) A‖ ≤ db (a + 17) #A := by
    have := site_bound (a := a + 17) h (by rw [NR]; omega) (η := 0) (by norm_num) (f := fun j => Complex.I * qdat a j)
      (fun j => by simp [rad, show ¬ a + 17 < 16 by omega, Complex.norm_eq_sqrt_sq_add_sq, Real.sqrt_sq_eq_abs]) A
    --> this : ‖pmin (kern fun j => Complex.I * ↑(qdat a ↑j)) A‖ ≤ db (a + 17) #A
    rw [show kern _ = Complex.I • kern fun j : FM => qdat a j by ext; simp [kern, Finset.mul_sum, mul_assoc]] at this
    --> this : ‖pmin (Complex.I • kern fun j => ↑(qdat a ↑j)) A‖ ≤ db (a + 17) #A
    simpa [pmin, submatrix_smul] using this
  have r (n) (k : n ≤ M) (t : Fin n → FM) : -wt n * lift G t ≤ qR b n := by
    have c (A) := (Complex.abs_re_le_norm _).trans (norm_mul_le_of_le (d (2 * b) (by omega) A) (d (2 * b + 1) (by omega) A))
    --> c : ∀ (A : Finset FM), |(pmin (kern fun j => ↑(qdat (2 * b) ↑j)) A * pmin (kern fun j => ↑(qdat (2 * b + 1) ↑j)) A).re| ≤ db (2 * b + 17) #A * db (2 * b + 1 + 17) #A
    rw [neg_mul_comm]; refine mul_le_mul_of_nonneg_left ((neg_le_abs _).trans ?_) (wt_pos h n).le
    --> ⊢ |lift G t| ≤ db (2 * b + 17) n * db (2 * b + 1 + 17) n
    unfold lift; split_ifs with i
    --> i : Function.Injective t  ⊢ |G (image t univ)| ≤ db (2 * b + 17) n * db (2 * b + 1 + 17) n
    · simpa only [card_image_of_injective _ i, card_fin] using c (univ.image t)
    --> i : ¬Function.Injective t  ⊢ |0| ≤ db (2 * b + 17) n * db (2 * b + 1 + 17) n
    · obtain ⟨A, -, rfl⟩ := exists_subset_card_eq (k.trans (card_fin M).ge); /-> A : Finset (Fin M);  k : #A ≤ M;  t : Fin #A → FM  ⊢ |0| ≤ db (2 * b + 17) #A * db (2 * b + 1 + 17) #A -/ exact le_trans (by simp) (c A)
  have T := h.q.mono fun d k => (ite_ne_right_iff.1 (ne_zero_of_eq_one (a := qtest d b)
    (by simpa [Nat.div_add_mod, hb.not_ge] using k (b / 4) (by omega) (b % 4) (by omega)))).1
  have l0 := T.elim fun _ => And.left
  --> l0 : 0 < qlam b
  have m := M_ge
  --> m : 8192 ≤ M
  have U (n) (k : n ∈ range 16) : Ub (qlam b) (fun d => if n = 2 then Q2x b else qblk d (qlam b) 0.999 (qex b n) (qmid b n) (qR b n) b n) (μ n) := by
    split_ifs with e
    --> e : n = 2  ⊢ Ub (qlam b) (fun d => Q2x b) (μ n)
    · convert Ub.const (Q2x b); subst e
      --> k : 2 ∈ range 16  ⊢ μ 2 = Q2x b
      simp only [μ, G, ← mul_expect, lift_det, two_exact, ← qK_eq, Q2x, sum_range, div_mul_eq_mul_div, mul_div_assoc]; /-> ⊢ -wt 2 * ((∑ x, ((cx (qK (2 * b) ↑0 ↑0) * cx (qK (2 * b) ↑0 ↑0) - cx (qK (2 * b) ↑x ↑0) * cx (qK (2 * b) ↑0 ↑x)) * (cx (qK (2 * b + 1) ↑0 ↑0) * cx (qK (2 * b + 1) ↑0 ↑0) - cx (qK (2 * b + 1) ↑x ↑0) * cx (qK (2 * b + 1) ↑0 ↑x))).re) / ↑M) = -wt 2 * ((∑ i, cm (q2 (2 * b) (↑i) 0) (q2 (2 * b) (↑i) 1) (q2 (2 * b + 1) (↑i) 0) (q2 (2 * b + 1) (↑i) 1) 0) / ↑M) -/ rfl
    --> e : ¬n = 2  ⊢ Ub (qlam b) (fun d => qblk d (qlam b) 0.999 (qex b n) (qmid b n) (qR b n) b n) (μ n)
    obtain ⟨F, f1, f2⟩ := qsamp_eq (qR b n) b n
    --> F : (Fin n → FM) → ℝ;  f1 : ∀ (d : Draw), qsamp d (qR b n) b n = F (times n d)
    --> f2 : ∀ (t : Fin n → FM), F t = qR b n ∨ F t = -wt n * (((kern fun j => ↑(qdat (2 * b) ↑j)).submatrix t t).det * ((kern fun j => ↑(qdat (2 * b + 1) ↑j)).submatrix t t).det).re
    have := (unif_times n).mean fun t => clip (qR b n) (F t)
    --> this : Mean (fun d => clip (qR b n) (F (times n d))) (𝔼 t, clip (qR b n) (F t))
    simp only [← f1] at this
    --> this : Mean (fun d => clip (qR b n) (qsamp d (qR b n) b n)) (𝔼 t, clip (qR b n) (F t))
    exact Low.ub (f := fun d => clip (qR b n) (qsamp d (qR b n) b n)) (fun _ => qblk.eq_1 ..) ⟨_, this, expect_le_expect fun t _ => le_clip (by rw [lift_det]; exact f2 t) (r n (by grind) t)⟩ (fun _ => min_le_right ..) l0
  have := (Ub.sum (s := range 8) fun _ _ => Ub.sum fun n k => (U n k).smul (pow_nonneg ht.1 n) (pow_le_one₀ ht.1 ht.2)).le l0
    (c := -0.000001 - 8 * ∑ n ∈ range (M + 1 - 16), qR b (16 + n)) <| T.mono fun d k => by
      --> d : Draw
      --> ⊢ ∑ i ∈ range 8, ∑ i_1 ∈ range 16, (if i_1 = 2 then Q2x b else qblk (part (part d i) i_1) (qlam b) 0.999 (qex b i_1) (qmid b i_1) (qR b i_1) b i_1) * t ^ i_1 + 20.76 / qlam b ≤ -1e-6 - 8 * ∑ n ∈ range (M + 1 - 16), qR b (16 + n)
      have t0 := ht.1
      --> t0 : 0 ≤ t
      have b := Nat.floor_le (a := 50000 * t) (by positivity)
      --> hb : b✝ < NB;  r : ∀ n ≤ M, ∀ (t : Fin n → FM), -wt n * lift G t ≤ qR b✝ n;  l0 : 0 < qlam b✝
      --> U : ∀ n ∈ range 16, Ub (qlam b✝) (fun d => if n = 2 then Q2x b✝ else qblk d (qlam b✝) 0.999 (qex b✝ n) (qmid b✝ n) (qR b✝ n) b✝ n) (μ n)
      --> b : ↑⌊50000 * t⌋₊ ≤ 50000 * t
      --> ⊢ ∑ i ∈ range 8, ∑ i_1 ∈ range 16, (if i_1 = 2 then Q2x b✝ else qblk (part (part d i) i_1) (qlam b✝) 0.999 (qex b✝ i_1) (qmid b✝ i_1) (qR b✝ i_1) b✝ i_1) * t ^ i_1 + 20.76 / qlam b✝ ≤ -1e-6 - 8 * ∑ n ∈ range (M + 1 - 16), qR b✝ (16 + n)
      have c := Nat.lt_floor_add_one (50000 * t)
      --> c : 50000 * t < ↑⌊50000 * t⌋₊ + 1
      generalize ⌊50000 * t⌋₊ = i at b c
      --> i : ℕ;  b : ↑i ≤ 50000 * t;  c : 50000 * t < ↑i + 1
      grw [le_sub_iff_add_le, add_right_comm, add_assoc, sum_comm, ← k.2 i (by rify; /-> ⊢ ↑i < 50001 -/ linarith [ht.2])]
      gcongr 2 with n
      --> n : ℕ;  a✝ : n ∈ range 16  ⊢ (long)
      rw [← Finset.sum_mul, le_max_iff]
      exact (le_total _ 0).imp (mul_le_mul_of_nonpos_left (by gcongr; linarith)) (mul_le_mul_of_nonneg_left (by gcongr; /-> ⊢ t ≤ ↑i * 2e-5 + 2e-5 -/ linarith))
  --> this : ∑ i ∈ range 8, ∑ i ∈ range 16, μ i * t ^ i ≤ -1e-6 - 8 * ∑ n ∈ range (M + 1 - 16), qR b (16 + n)
  have e := lift_all fun A => t ^ #A * G A
  --> e : ∑ A, uu ^ #A * (t ^ #A * G A) = ∑ n ∈ range (M + 1), wt n * 𝔼 t_1, lift (fun A => t ^ #A * G A) t_1
  simp only [lift_card (t ^ ·), ← mul_expect] at e
  --> e : ∑ A, uu ^ #A * (t ^ #A * G A) = ∑ x ∈ range (M + 1), wt x * (t ^ x * 𝔼 i, lift G i)
  rw [← sum_range_add_sum_Ico _ (show 16 ≤ M + 1 by omega), sum_Ico_eq_sum_range] at e
  --> e : ∑ A, uu ^ #A * (t ^ #A * G A) = ∑ k ∈ range 16, wt k * (t ^ k * 𝔼 i, lift G i) + ∑ k ∈ range (M + 1 - 16), wt (16 + k) * (t ^ (16 + k) * 𝔼 i, lift G i)
  have f : ∑ n ∈ range (M + 1 - 16), μ (16 + n) * t ^ (16 + n) ≤ ∑ n ∈ range (M + 1 - 16), qR b (16 + n) := by
    gcongr with n k
    --> n : ℕ;  k : n ∈ range (M + 1 - 16)  ⊢ μ (16 + n) * t ^ (16 + n) ≤ qR b (16 + n)
    have c := r (16 + n) (by grind)
    --> c : ∀ (t : Fin (16 + n) → FM), -wt (16 + n) * lift G t ≤ qR b (16 + n)
    have : 0 ≤ qR b (16 + n) := le_trans (by rw [lift, if_neg fun i => (by cases @i ⟨0, by omega⟩ ⟨1, by omega⟩ rfl), mul_zero]) (c 0)
    exact (mul_le_mul (expect_le univ_nonempty fun t _ => c t) (pow_le_one₀ ht.1 ht.2) (pow_nonneg ht.1 _) this).trans (by simp)
  rw [show Complex.re _ = ∑ A, uu ^ #A * (t ^ #A * G A) by
    rw [Xi, Complex.re_sum]; congr! 1; norm_cast; rw [Complex.re_ofReal_mul]; simp only [G]; ring, e]
  --> ⊢ 0 < ∑ k ∈ range 16, wt k * (t ^ k * 𝔼 i, lift G i) + ∑ k ∈ range (M + 1 - 16), wt (16 + k) * (t ^ (16 + k) * 𝔼 i, lift G i)
  simp only [μ, ← mul_expect, sum_const] at this f
  --> this : #(range 8) • ∑ x ∈ range 16, (-wt x * 𝔼 i, lift G i) * t ^ x ≤ …
  --> f : ∑ x ∈ range (M + 1 - 16), (-wt (16 + x) * 𝔼 i, lift G i) * t ^ (16 + x) ≤ …
  simp [mul_assoc, mul_comm (t ^ _)] at this f ⊢
  --> this : 1e-6 + 8 * ∑ x ∈ range (M - 15), qR b (16 + x) ≤ 8 * ∑ x ∈ range 16, wt x * ((𝔼 i, lift G i) * t ^ x)
  --> f : -∑ x ∈ range (M - 15), wt (16 + x) * ((𝔼 i, lift G i) * t ^ (16 + x)) ≤ ∑ x ∈ range (M - 15), qR b (16 + x)
  --> ⊢ 0 < ∑ x ∈ range 16, wt x * ((𝔼 i, lift G i) * t ^ x) + ∑ x ∈ range (M - 15), wt (16 + x) * ((𝔼 i, lift G i) * t ^ (16 + x))
  linarith

lemma Eig.Xi_ne {w η : ℂ} (a : ‖w‖ = 1) (k : 0 ≤ w.im) (b : ‖η‖ ≤ 1 / wL) {t : ℝ} (ht : t ∈ Set.Icc 0 1) : E.Xi (t * sw0 w) (t * η) ≠ 0 := by
  obtain ⟨b, hb, c⟩ := Gf_ball h a k b ht
  --> b : ℕ;  hb : b < NB
  --> c : ∀ (j : Fin M) (e : ℝ), |e| ≤ 6 → ‖Yf (↑t * sw0 w) (↑t * η) (↑j) e + cx (yc b ↑j)‖ ≤ ys b ↑j
  have this (z : ℂ) : ‖t * z‖ ≤ ‖z‖ := by grw [norm_mul, Complex.norm_of_nonneg ht.1, ht.2, one_mul]
  have e (k j) := (Df_le h j (E.le k) ((this _).trans (sw0_le a)) ((this η).trans ‹_›)).1
  --> e : ∀ (k : Site L) (j : Fin M), Df (↑t * sw0 w) (↑t * η) (↑j) (E.ε k) ≠ 0
  have d (k j) := Gf_lt h j hb (e k j) (c j _ (E.le k))
  --> d : ∀ (k : Site L) (j : Fin M), 0 < rr b ↑j ∧ ‖Gf (↑t * sw0 w) (↑t * η) (↑j) (E.ε k) - ↑ba - Complex.I * ↑(mce b (↑j) 1) * (1 - ↑bk * Gf (↑t * sw0 w) (↑t * η) (↑j) (E.ε k))‖ < rr b ↑j * ‖1 - ↑bk * Gf (↑t * sw0 w) (↑t * η) (↑j) (E.ε k)‖
  rw [E.Xi_eq e]
  --> ⊢ (∏ k, ∏ j, Df (↑t * sw0 w) (↑t * η) (↑j) (E.ε k)) ^ 2 * Hub.Xi (E.G (↑t * sw0 w) (↑t * η)) (E.G (↑t * sw0 w) (↑t * η)) (-↑uu) ≠ 0
  refine mul_ne_zero (by simp [prod_eq_zero_iff, e]) (game_op E.orth.2 _ (mce b · 1) (rr b ·) eta h.model.2.1.le (d 0 · |>.1) (fun k j => ?_) fun t ht e => (q_pos h hb t ht).ne' ?_)
  --> k : Site L;  j : Fin M
  --> ⊢ ‖Gf (↑t * sw0 w) (↑t * η) (↑j) (E.ε k) - ↑eta / ↑M - Complex.I * ↑(mce b (↑j) 1) * (1 - ↑uu * ↑M * ↑eta * Gf (↑t * sw0 w) (↑t * η) (↑j) (E.ε k))‖ < rr b ↑j * ‖1 - ↑uu * ↑M * ↑eta * Gf (↑t * sw0 w) (↑t * η) (↑j) (E.ε k)‖
  · simpa [ba, bk] using (d k j).2
  --> ht✝ : t✝ ∈ Set.Icc 0 1
  --> c : ∀ (j : Fin M) (e : ℝ), |e| ≤ 6 → ‖Yf (↑t✝ * sw0 w) (↑t✝ * η) (↑j) e + cx (yc b ↑j)‖ ≤ ys b ↑j
  --> this : ∀ (z : ℂ), ‖↑t✝ * z‖ ≤ ‖z‖
  --> e✝ : ∀ (k : Site L) (j : Fin M), Df (↑t✝ * sw0 w) (↑t✝ * η) (↑j) (E.ε k) ≠ 0
  --> d : ∀ (k : Site L) (j : Fin M), 0 < rr b ↑j ∧ ‖Gf (↑t✝ * sw0 w) (↑t✝ * η) (↑j) (E.ε k) - ↑ba - Complex.I * ↑(mce b (↑j) 1) * (1 - ↑bk * Gf (↑t✝ * sw0 w) (↑t✝ * η) (↑j) (E.ε k))‖ < rr b ↑j * ‖1 - ↑bk * Gf (↑t✝ * sw0 w) (↑t✝ * η) (↑j) (E.ε k)‖
  --> e : Hub.Xi (kern fun j => ↑(mce b (↑j) 1) + ↑(rr b ↑j)) (kern fun j => ↑(mce b (↑j) 1) - ↑(rr b ↑j)) (↑t * ↑uu) = 0
  --> ⊢ (Hub.Xi (kern fun j => ↑(qdat (2 * b) ↑j)) (kern fun j => ↑(qdat (2 * b + 1) ↑j)) (↑t * ↑uu)).re = 0
  · refine Eq.trans ?_ (congrArg Complex.re e); /-> ⊢ … = (Hub.Xi (kern fun j => ↑(mce b (↑j) 1) + ↑(rr b ↑j)) (kern fun j => ↑(mce b (↑j) 1) - ↑(rr b ↑j)) (↑t * ↑uu)).re -/ congr! 4 <;> simp [qdat, sgn, Nat.mul_add_div, sub_eq_add_neg]

end Hub
end
end

section -- H.Net

noncomputable section
namespace Hub
open Finset Matrix
open scoped BigOperators ComplexConjugate
set_option autoImplicit false
set_option maxHeartbeats 400000
variable {α V T : Type} [Fintype α] [DecidableEq α] [Fintype V] [LinearOrder V] [Fintype T] [DecidableEq T] [Nonempty T]
def mix (o : α → V) (x : V) (η ω : α → T) (i) := if o i = x then η i else ω i
lemma expect_mix (o : α → V) (x) (F : (α → T) → ℝ) : 𝔼 ω, 𝔼 η, F (mix o x η ω) = 𝔼 ω, F ω := by
  rw [← expect_product', univ_product_univ, Fintype.expect_bijective (fun p => (mix o x p.2 p.1, mix o x p.1 p.2))
    (Function.Involutive.bijective fun p => by ext <;> simp +contextual [mix]) (fun p : _ × _ => F (mix o x p.2 p.1)) (fun p => F p.1) fun _ => rfl,
    ← univ_product_univ, expect_product]
  --> ⊢ 𝔼 i, 𝔼 j, F (i, j).1 = 𝔼 ω, F ω
  simp
lemma seq_le (o : α → V) {P : V → (α → T) → ℝ} {c : V → ℝ} (P0 : ∀ x ω, 0 ≤ P x ω) (d : ∀ x y η ω, x < y → P x (mix o y η ω) = P x ω)
    (h : ∀ x ω, 𝔼 η, P x (mix o x η ω) ≤ c x) (S : Finset V) : 𝔼 ω, ∏ x ∈ S, P x ω ≤ ∏ x ∈ S, c x := by
  inhabit T
  --> inhabited_h : Inhabited T
  induction S using Finset.induction_on_max with
  --> ⊢ 𝔼 ω, ∏ x ∈ ∅, P x ω ≤ ∏ x ∈ ∅, c x
  | empty => simp
  | insert x S k ih =>
    --> x : V;  k : ∀ x_1 ∈ S, x_1 < x;  ih : 𝔼 ω, ∏ x ∈ S, P x ω ≤ ∏ x ∈ S, c x
    --> ⊢ 𝔼 ω, ∏ x ∈ insert x S, P x ω ≤ ∏ x ∈ insert x S, c x
    have := (expect_nonneg fun _ _ => P0 ..).trans (h x default)
    --> this : 0 ≤ c x
    rw [← expect_mix o x]
    --> ⊢ 𝔼 ω, 𝔼 η, ∏ x_1 ∈ insert x S, P x_1 (mix o x η ω) ≤ ∏ x ∈ insert x S, c x
    simp +contextual only [prod_insert fun e => (k x e).false, d, k, ← expect_mul]
    --> ⊢ 𝔼 i, (𝔼 i_1, P x (mix o x i_1 i)) * ∏ x ∈ S, P x i ≤ c x * ∏ x ∈ S, c x
    grw [← ih, mul_expect]; gcongr; /-> i : α → T;  a✝ : i ∈ univ  ⊢ 0 ≤ ∏ x ∈ S, P x i -/ exacts [prod_nonneg fun _ _ => P0 .., h ..]
lemma schur0 {s t : α → V} (hs : ∀ i, s i < t i) {f χ : V → (α → T) → ℝ} {c : V → ℝ} (f0 : ∀ x ω, 0 ≤ f x ω ∧ 0 ≤ χ x ω ∧ f x ω * χ x ω = f x ω)
    (d : ∀ x ω η, (∀ i, s i = x ∨ t i = x → ω i = η i) → f x ω = f x η ∧ χ x ω = χ x η)
    (h : ∀ x ω, 𝔼 η, f x η * χ x (mix t x η ω) ≤ c x) : (𝔼 ω, ∏ x, √(f x ω)) ^ 2 ≤ ∏ x, c x := by
  let r (x ω) := 𝔼 η, f x (mix s x η ω)
  have r0 (x ω) : 0 ≤ r x ω := expect_nonneg fun _ _ => (f0 ..).1
  have r1 (x ω η) (k : ∀ i, t i = x → ω i = η i) : r x ω = r x η := expect_congr rfl fun _ _ => (d _ _ _ (by clear * - k; grind [mix])).1
  have p (x ω) := div_nonneg (f0 x ω).1 (r0 x ω)
  --> p : ∀ (x : V) (ω : α → T), 0 ≤ f x ω / r x ω
  have q (x ω) := mul_nonneg (r0 x ω) (f0 x ω).2.1
  --> q : ∀ (x : V) (ω : α → T), 0 ≤ r x ω * χ x ω
  have a := seq_le s (c := 1) p (fun x y η ω k => by rw [r1 x _ ω, (d x _ ω _).1] <;> clear * - hs k <;> grind [mix]) (fun x ω => by
    --> x : V;  ω : α → T  ⊢ 𝔼 η, f x (mix s x η ω) / r x (mix s x η ω) ≤ 1 x
    rw [expect_congr rfl fun η _ => by rw [r1 x _ ω (by clear * - hs; grind [mix])], ← expect_div]; exact div_self_le_one _) univ
  --> a : 𝔼 ω, ∏ x, f x ω / r x ω ≤ ∏ x, 1 x
  have b : 𝔼 ω, ∏ x, r x ω * χ x ω ≤ ∏ x, c x := seq_le (V := Vᵒᵈ) t q (fun (x y : V) η ω (k : y < x) => by
    --> x y : V;  η ω : α → T;  k : y < x  ⊢ r x (mix t y η ω) * χ x (mix t y η ω) = r x ω * χ x ω
    change r x (mix t y η ω) * χ x (mix t y η ω) = _
    rw [r1 x _ ω, (d x _ ω _).2] <;> clear * - hs k <;> grind [mix]) (fun (x : V) ω => le_trans (Eq.le (by
      --> x : V;  ω : α → T  ⊢ 𝔼 η, r x (mix t x η ω) * χ x (mix t x η ω) = 𝔼 η, f x η * χ x (mix t x η ω)
      change 𝔼 η, r x (mix t x η ω) * χ x (mix t x η ω) = _
      conv_rhs => rw [← expect_mix s x]
      --> ⊢ 𝔼 η, r x (mix t x η ω) * χ x (mix t x η ω) = 𝔼 ω_1, 𝔼 η, f x (mix s x η ω_1) * χ x (mix t x (mix s x η ω_1) ω)
      congr! 1 with η; rw [r1 x (mix t x η ω) η fun _ k => if_pos k, expect_mul]; congr! 3; clear * - hs; ext; grind [mix])) (h x ω)) univ
  grw [← b, ← mul_le_of_le_one_left (expect_nonneg fun _ _ => prod_nonneg fun _ _ => q ..) (a.trans (by simp))]
  --> ⊢ (𝔼 ω, ∏ x, √(f x ω)) ^ 2 ≤ (𝔼 ω, ∏ x, f x ω / r x ω) * 𝔼 i, ∏ i_1, r i_1 i * χ i_1 i
  simp only [Fintype.expect_eq_sum_div_card, div_pow, div_mul_div_comm, ← pow_two]; gcongr
  --> ⊢ (∑ ω, ∏ x, √(f x ω)) ^ 2 ≤ (∑ ω, ∏ x, f x ω / r x ω) * ∑ i, ∏ i_1, r i_1 i * χ i_1 i
  refine sum_sq_le_sum_mul_sum_of_sq_eq_mul _ (fun _ _ => prod_nonneg fun _ _ => p ..) (fun _ _ => prod_nonneg fun _ _ => q ..) fun ω _ => ?_
  --> ω : α → T;  x✝ : ω ∈ univ  ⊢ (∏ x, √(f x ω)) ^ 2 = (∏ x, f x ω / r x ω) * ∏ i, r i ω * χ i ω
  rw [← prod_pow, ← prod_mul_distrib]; congr! 1 with x
  --> x : V;  a✝ : x ∈ univ  ⊢ √(f x ω) ^ 2 = f x ω / r x ω * (r x ω * χ x ω)
  rw [← mul_assoc, div_mul_cancel_of_imp fun k => Eq.trans (by unfold mix; simp) ((expect_eq_zero_iff_of_nonneg fun _ _ => (f0 ..).1).1 k ω (by simp))]
  --> ⊢ √(f x ω) ^ 2 = f x ω * χ x ω
  simp [f0]
lemma sum_mix (i : α) (F : (α → T) → ℂ) : ∑ ω, ∑ v, F (Function.update ω i v) = Fintype.card T * ∑ ω, F ω := by
  rw [← Fintype.sum_prod_type', Fintype.sum_bijective (fun p => (Function.update p.1 i p.2, p.1 i))
    (Function.Involutive.bijective fun p => by simp) (fun p : _ × T => F (Function.update p.1 i p.2)) (fun p => F p.1) fun _ => rfl, Fintype.sum_prod_type_right]
  --> ⊢ ∑ y, ∑ x, F (x, y).1 = ↑(Fintype.card T) * ∑ ω, F ω
  simp

def sp1 {k} (z : ℂ) : Fin k ⊕ Fin k → ℂ := Sum.elim (fun _ => z) fun _ => conj z
def sp2 {k j} (z : ℂ) : Lg k j → ℂ := Sum.elim (sp1 z) (sp1 z)
def Sec {k j} (z : T → ℂ) (F : Ten T (Lg k j)) (g) (c : ℝ) := ∀ I : Finset _, #I = g → ∀ ζ, ∑ η, ‖F η‖ ^ 2 * (if (∏ l ∈ I, sp2 (z (η l)) l) * ζ = 1 then 1 else 0) ≤ c ^ 2
namespace Wire
variable [DecidableEq V] {e : α → Ed V} {k : V × Fin 2 → ℕ} (w : Wire e k) {o : α → T → ℂ} {b : α → ℝ} {F G : ∀ x, Ten T (Lg (k (x, 0)) (k (x, 1)))}
def Eff (o : T → ℂ) (F : ∀ x, Ten T (Lg (k (x, 0)) (k (x, 1)))) (i) (b : ℝ) := ∃ u : T → ℂ, (∀ v, ‖u v‖ ≤ b) ∧
  ∀ ω, ∑ v, o v * ∏ x, F x (Function.update ω i v ∘ w.leg x) = ∑ v, u v * ∏ x, F x (Function.update ω i v ∘ w.leg x)
lemma N_le {c} (h : ∀ i, w.Eff (o i) F i (b i)) (hc : ∑ ω : α → T, ∏ x, ‖F x (ω ∘ w.leg x)‖ ≤ c) : ‖w.N o F‖ ≤ (∏ i, b i) * c := by
  choose u p q using h
  --> u : α → T → ℂ;  p : ∀ (i : α) (v : T), ‖u i v‖ ≤ b i
  --> q : ∀ (i : α) (ω : α → T), ∑ v, o i v * ∏ x, (F x).ofLp (Function.update ω i v ∘ w.leg x) = ∑ v, u i v * ∏ x, (F x).ofLp (Function.update ω i v ∘ w.leg x)
  have this (S : Finset α) : w.N o F = w.N (fun i => if i ∈ S then u i else o i) F := by
    induction S using Finset.induction with
    --> ⊢ (w.N o) F = (w.N fun i => if i ∈ ∅ then u i else o i) F
    | empty => rfl
    | insert i S k ih =>
      --> w : Wire e k✝;  F : (x : V) → Ten T (Lg (k✝ (x, 0)) (k✝ (x, 1)));  i : α;  k : i ∉ S
      --> ih : (w.N o) F = (w.N fun i => if i ∈ S then u i else o i) F
      --> ⊢ (w.N o) F = (w.N fun i_1 => if i_1 ∈ insert i S then u i_1 else o i_1) F
      rw [ih, N_eq, N_eq]; congr 1
      --> ⊢ ∑ ω, (∏ i, (if i ∈ S then u i else o i) (ω i)) * ∏ x, (F x).ofLp (ω ∘ w.leg x) = ∑ ω, (∏ i_1, (if i_1 ∈ insert i S then u i_1 else o i_1) (ω i_1)) * ∏ x, (F x).ofLp (ω ∘ w.leg x)
      refine mul_left_cancel₀ (a := (Fintype.card T : ℂ)) (by simp) ?_
      --> ⊢ ↑(Fintype.card T) * … = ↑(Fintype.card T) * …
      simp only [← sum_mix i, ← prod_erase_mul _ _ (mem_univ i)]
      --> ⊢ ∑ ω, ∑ v, (∏ i_1 ∈ univ.erase i, (if i_1 ∈ S then u i_1 else o i_1) (Function.update ω i v i_1)) * (if i ∈ S then u i else o i) (Function.update ω i v i) * ∏ x, (F x).ofLp (Function.update ω i v ∘ w.leg x) = ∑ ω, ∑ v, (∏ i_1 ∈ univ.erase i, … (Function.update ω i v i_1)) * (if i ∈ insert i S then u i else o i) (Function.update ω i v i) * ∏ x, (F x).ofLp (Function.update ω i v ∘ w.leg x)
      simp only [← filter_ne', prod_filter]
      --> ⊢ ∑ x, ∑ x_1, (∏ a, if a ≠ i then (if a ∈ S then u a else o a) (Function.update x i x_1 a) else 1) * (if i ∈ S then u i else o i) (Function.update x i x_1 i) * ∏ x_2, (F x_2).ofLp (Function.update x i x_1 ∘ w.leg x_2) = ∑ x, ∑ x_1, (∏ a, if a ≠ i then (if a ∈ insert i S then u a else o a) (Function.update x i x_1 a) else 1) * … (Function.update x i x_1 i) * ∏ x_2, (F x_2).ofLp (Function.update x i x_1 ∘ w.leg x_2)
      simp +contextual [k, mul_assoc, ← Finset.mul_sum, q]
  inhabit T
  --> inhabited_h : Inhabited T
  have b0 := prod_nonneg (s := univ) fun i _ => (norm_nonneg _).trans (p i default)
  --> b0 : 0 ≤ ∏ i, b i
  grw [this univ, N_eq, norm_mul, Complex.norm_intCast, abs_unit_intCast, one_mul, norm_sum_le, ← hc, Finset.mul_sum]
  --> ⊢ ∑ i, ‖(∏ i_1, (if i_1 ∈ univ then u i_1 else o i_1) (i i_1)) * ∏ x, (F x).ofLp (i ∘ w.leg x)‖ ≤ ∑ i, (∏ i, b i) * ∏ x, ‖(F x).ofLp (i ∘ w.leg x)‖
  simp; gcongr; /-> p : ∀ (i : α) (v : T), ‖u i v‖ ≤ b✝ i;  b0 : 0 ≤ ∏ i, b✝ i;  x : α → T;  a✝¹ : x ∈ univ;  b : α;  a✝ : b ∈ univ  ⊢ ‖u b (x b)‖ ≤ b✝ b -/ apply p
variable (hs : ∀ i, (e i).2.1 ≠ (e i).2.2)
include hs
lemma N_fin (h : ∀ i, w.Eff (o i) F i (b i)) {c : V → ℝ} (k : ∀ x, ‖F x‖ ≤ c x) : ‖w.N o F‖ ≤ (∏ i, b i) * ∏ x, c x :=
  w.N_le h ((finner _ _ hs _ (w.leg_inj hs) w.leg_range (F · ·)).trans (by gcongr; rw [← EuclideanSpace.norm_eq]; /-> x : V;  a✝ : x ∈ univ  ⊢ ‖F x‖ ≤ c x -/ apply k))
lemma N_sub (h : ∀ i v, ‖o i v‖ ≤ b i) {c d : V → ℝ} (k : ∀ x, ‖G x‖ ≤ c x ∧ ‖F x - G x‖ ≤ d x) :
    ‖w.N o F - w.N o G‖ ≤ (∏ i, b i) * (∏ x, (c x + d x) - ∏ x, c x) := by
  rw [← add_sub_cancel G F, MultilinearMap.map_add_univ, Fintype.prod_add]
  --> ⊢ ‖∑ s, (w.N o) (s.piecewise G (F - G)) - (w.N o) G‖ ≤ (∏ i, b i) * (∑ t, (∏ a ∈ t, c a) * ∏ a ∈ tᶜ, d a - ∏ x, c x)
  simp only [← add_sum_erase _ _ (mem_univ (univ : Finset V)), piecewise_univ, compl_univ, prod_empty, mul_one, add_sub_cancel_left, Finset.mul_sum]
  --> ⊢ ‖∑ s ∈ univ.erase univ, (w.N o) (s.piecewise G (F - G))‖ ≤ ∑ i ∈ univ.erase univ, (∏ i, b i) * ((∏ a ∈ i, c a) * ∏ a ∈ iᶜ, d a)
  refine norm_sum_le_of_le _ fun S _ => (w.N_fin hs (fun i => ⟨_, h i, fun _ => rfl⟩) (c := S.piecewise c d) fun x => ?_).trans (by simp [prod_piecewise, compl_eq_univ_sdiff])
  --> S : Finset V;  x✝ : S ∈ univ.erase univ;  x : V  ⊢ ‖S.piecewise G (F - G) x‖ ≤ S.piecewise c d x
  by_cases a : x ∈ S <;> simp [a, k]
lemma N_op (h : ∀ i v, ‖o i v‖ ≤ b i) (z : T → ℂ) {c : V → ℝ} (f1 : ∀ x, Sec z (F x) #{i | max (e i).2.1 (e i).2.2 = x} (c x)) (c0 : ∀ x, 0 ≤ c x) (f2 : ∀ x η, ∏ l, sp2 (z (η l)) l = 1 ∨ F x η = 0) :
    ‖w.N o F‖ ≤ (∏ i, b i) * ∏ x, c x := by
  refine w.N_le (fun i => ⟨_, h i, fun _ => rfl⟩) ((sq_le_sq₀ (by positivity) (prod_nonneg fun _ _ => c0 _)).1 ?_)
  --> ⊢ (∑ ω, ∏ x, ‖(F x).ofLp (ω ∘ w.leg x)‖) ^ 2 ≤ (∏ i, c i) ^ 2
  let t (i) := max (e i).2.1 (e i).2.2
  have := schur0 (t := t) (fun i => min_lt_max.2 (hs i)) (f := fun x ω => ‖F x (ω ∘ w.leg x)‖ ^ 2) (χ := fun x ω => if ∏ l, sp2 (z ((ω ∘ w.leg x) l)) l = 1 then 1 else 0)
    (c := fun x => c x ^ 2 / Fintype.card (Lg (k (x, 0)) (k (x, 1)) → T))
    (fun x ω => ⟨by simp, by positivity, by rcases f2 x (ω ∘ w.leg x) with k | k <;> simp only [k] <;> simp⟩)
    (fun x ω η k => by simp only [show ω ∘ w.leg x = η ∘ w.leg x from funext fun l => k _ (by have := (w.leg_range x _).1 ⟨l, rfl⟩; clear * - this; grind), and_self]) fun x ω => ?_
  --> this : (𝔼 ω, ∏ x, √(‖(F x).ofLp (ω ∘ w.leg x)‖ ^ 2)) ^ 2 ≤ ∏ x, c x ^ 2 / ↑(Fintype.card (Lg (k (x, 0)) (k (x, 1)) → T))
  · have c : ∑ x, Fintype.card (Lg (k (x, 0)) (k (x, 1))) = Fintype.card α * 2 := by
      rw [← card_univ, card_eq_sum_card_fiberwise (f := fun i => tgt (e i)) (t := univ) (by simp), Fintype.sum_prod_type, Finset.sum_mul]
      --> ⊢ ∑ x, Fintype.card (Lg (k (x, 0)) (k (x, 1))) = ∑ i, (∑ y, #{a | tgt (e a) = (i, y)}) * 2
      simp only [w.f2, univ_filter_exists, card_image_of_injective _ (w.f1 _)]; congr! 1; simp; /-> x✝ : V;  a✝ : x✝ ∈ univ  ⊢ k (x✝, 0) + k (x✝, 0) + (k (x✝, 1) + k (x✝, 1)) = (k (x✝, 0) + k (x✝, 1)) * 2 -/ ring
    --> ⊢ (∑ ω, ∏ x, ‖(F x).ofLp (ω ∘ w.leg x)‖) ^ 2 ≤ (∏ i, c✝ i) ^ 2
    simp only [Fintype.expect_eq_sum_div_card, ← EuclideanSpace.norm_sq_eq, div_mul_eq_mul_div, prod_div_distrib, Fintype.card_fun, Nat.cast_pow,
      prod_pow_eq_pow_sum, c, div_pow, pow_mul, ← mul_pow, prod_pow, Real.sqrt_sq (norm_nonneg _)] at this
    --> this : (∑ i, ∏ x, ‖(F x).ofLp (i ∘ w.leg x)‖) ^ 2 / (↑(Fintype.card T) ^ Fintype.card α) ^ 2 ≤ (∏ x, c✝ x) ^ 2 / (↑(Fintype.card T) ^ Fintype.card α) ^ 2
    rwa [div_le_div_iff_of_pos_right (by positivity)] at this
  --> x : V;  ω : α → T
  --> ⊢ (𝔼 η, ‖(F x).ofLp (η ∘ w.leg x)‖ ^ 2 * if ∏ l, sp2 (z ((mix t x η ω ∘ w.leg x) l)) l = 1 then 1 else 0) ≤ c x ^ 2 / ↑(Fintype.card (Lg (k (x, 0)) (k (x, 1)) → T))
  grw [← f1 x {l | t (w.leg x l) = x} ?_ (∏ l with t (w.leg x l) ≠ x, sp2 (z (ω (w.leg x l))) l), ← Fintype.expect_eq_sum_div_card, ← expect_inj (w.leg_inj hs x)]
  --> ⊢ … ≤ 𝔼 ω_1, ‖(F x).ofLp (ω_1 ∘ w.leg x)‖ ^ 2 * if (∏ l with t (w.leg x l) = x, sp2 (z ((ω_1 ∘ w.leg x) l)) l) * ∏ l with t (w.leg x l) ≠ x, sp2 (z (ω (w.leg x l))) l = 1 then 1 else 0
  · apply Eq.le; simp only [← prod_ite]; congr! 5; simp only [Function.comp, mix]; /-> a✝¹ : i✝ ∈ univ;  x✝ : Lg (k (x, 0)) (k (x, 1));  a✝ : x✝ ∈ univ  ⊢ sp2 (z (if t (w.leg x x✝) = x then i✝ (w.leg x x✝) else ω (w.leg x x✝))) x✝ = if t (w.leg x x✝) = x then sp2 (z (i✝ (w.leg x x✝))) x✝ else sp2 (z (ω (w.leg x x✝))) x✝ -/ split_ifs <;> rfl
  --> ⊢ #{l | t (w.leg x l) = x} = #{i | max (e i).2.1 (e i).2.2 = x}
  rw [← card_image_of_injective _ (w.leg_inj hs x)]; congr 1
  --> ⊢ image (w.leg x) {l | t (w.leg x l) = x} = {i | max (e i).2.1 (e i).2.2 = x}
  ext i; have := w.leg_range x i; simp only [mem_image, mem_filter_univ]; clear * - this; /-> i : α;  this : (∃ l, w.leg x l = i) ↔ (e i).2.1 = x ∨ (e i).2.2 = x  ⊢ (∃ a, t (w.leg x a) = x ∧ w.leg x a = i) ↔ max (e i).2.1 (e i).2.2 = x -/ grind
lemma rank_one (i) {u v : T → ℂ} (p : ∃ c, ∀ η, F (e i).2.1 η = c * ∏ l, sp2 (u (η l)) l) (q : ∃ c, ∀ η, F (e i).2.2 η = c * ∏ l, sp2 (v (η l)) l) (ω) :
    ∃ c, ∀ t, ∏ x, F x (Function.update ω i t ∘ w.leg x) = u t * conj (v t) * c := by
  have a {x} {u : T → ℂ} (p : ∃ c, ∀ η, F x η = c * ∏ l, sp2 (u (η l)) l) (k : (e i).2.1 = x ∨ (e i).2.2 = x) :
      ∃ c, ∀ t, F x (Function.update ω i t ∘ w.leg x) = (if (e i).2.1 = x then u t else conj (u t)) * c := by
    obtain ⟨c, z⟩ := p
    --> p : ∃ c, ∀ (η : Lg (k✝ ((e i).2.1, 0)) (k✝ ((e i).2.1, 1)) → T), (F (e i).2.1).ofLp η = c * ∏ l, sp2 (u✝ (η l)) l
    --> c : ℂ;  z : ∀ (η : Lg (k✝ (x, 0)) (k✝ (x, 1)) → T), (F x).ofLp η = c * ∏ l, sp2 (u (η l)) l
    obtain ⟨l, rfl⟩ := (w.leg_range _ _).2 k
    --> l : Lg (k✝ (x, 0)) (k✝ (x, 1))
    --> p : ∃ c, ∀ (η : Lg (k✝ ((e (w.leg x l)).2.1, 0)) (k✝ ((e (w.leg x l)).2.1, 1)) → T), (F (e (w.leg x l)).2.1).ofLp η = c * ∏ l_1, sp2 (u✝ (η l_1)) l_1
    --> q : ∃ c, ∀ (η : Lg (k✝ ((e (w.leg x l)).2.2, 0)) (k✝ ((e (w.leg x l)).2.2, 1)) → T), (F (e (w.leg x l)).2.2).ofLp η = c * ∏ l_1, sp2 (v (η l_1)) l_1
    --> k : (e (w.leg x l)).2.1 = x ∨ (e (w.leg x l)).2.2 = x
    --> ⊢ ∃ c, ∀ (t : T), (F x).ofLp (Function.update ω (w.leg x l) t ∘ w.leg x) = (if (e (w.leg x l)).2.1 = x then u t else (starRingEnd ℂ) (u t)) * c
    refine ⟨c * ∏ m ∈ univ.erase l, sp2 (u (ω (w.leg x m))) m, fun t => ?_⟩
    --> t : T  ⊢ … = … * (c * ∏ m ∈ univ.erase l, sp2 (u (ω (w.leg x m))) m)
    rw [z, ← mul_prod_erase _ _ (mem_univ l), mul_left_comm]; congr 1
    --> ⊢ sp2 (u (… l)) l = if (e (w.leg x l)).2.1 = x then u t else (starRingEnd ℂ) (u t)
    · have := hs (w.leg x l); /-> this : (e (w.leg x l)).2.1 ≠ (e (w.leg x l)).2.2 -/ rcases l with (_ | _) | (_ | _) <;> simp [leg, w.f3] at this <;> simp [leg, w.f3, this, sp2, sp1]
    --> ⊢ c * ∏ x_1 ∈ univ.erase l, sp2 (u (… x_1)) x_1 = c * …
    · congr! 4 with m k; simp [(w.leg_inj hs x).ne (ne_of_mem_erase k)]
  obtain ⟨c, p⟩ := a p (by simp); obtain ⟨d, q⟩ := a q (by simp)
  --> c : ℂ
  --> p : ∀ (t : T), (F (e i).2.1).ofLp (Function.update ω i t ∘ w.leg (e i).2.1) = (if (e i).2.1 = (e i).2.1 then u t else (starRingEnd ℂ) (u t)) * c
  --> d : ℂ
  --> q : ∀ (t : T), (F (e i).2.2).ofLp (Function.update ω i t ∘ w.leg (e i).2.2) = (if (e i).2.1 = (e i).2.2 then v t else (starRingEnd ℂ) (v t)) * d
  refine ⟨c * d * ∏ x ∈ {(e i).2.1, (e i).2.2}ᶜ, F x (ω ∘ w.leg x), fun t => ?_⟩
  --> t : T
  --> ⊢ … = u t * (starRingEnd ℂ) (v t) * (c * d * ∏ x ∈ {(e i).2.1, (e i).2.2}ᶜ, (F x).ofLp (ω ∘ w.leg x))
  rw [← prod_mul_prod_compl {(e i).2.1, (e i).2.2}, prod_pair (hs i), p, q, prod_congr rfl fun x k => by
    --> w : Wire e k✝;  F : (x : V) → Ten T (Lg (k✝ (x, 0)) (k✝ (x, 1)))
    --> p✝ : ∃ c, ∀ (η : Lg (k✝ ((e i).2.1, 0)) (k✝ ((e i).2.1, 1)) → T), (F (e i).2.1).ofLp η = c * ∏ l, sp2 (u (η l)) l
    --> q✝ : ∃ c, ∀ (η : Lg (k✝ ((e i).2.2, 0)) (k✝ ((e i).2.2, 1)) → T), (F (e i).2.2).ofLp η = c * ∏ l, sp2 (v (η l)) l
    --> a : ∀ {x : V} {u : T → ℂ}, (∃ c, ∀ (η : Lg (k✝ (x, 0)) (k✝ (x, 1)) → T), …) → …;  x : V
    --> k : x ∈ {(e i).2.1, (e i).2.2}ᶜ  ⊢ (F x).ofLp (Function.update ω i t ∘ w.leg x) = ?m.625 x
    rw [Function.update_comp_eq_of_forall_ne _ _ (not_exists.1 (by rw [w.leg_range]; /-> ⊢ ¬((e i).2.1 = x ∨ (e i).2.2 = x) -/ simpa [eq_comm] using k))]]
  --> ⊢ (if (e i).2.1 = (e i).2.1 then u t else (starRingEnd ℂ) (u t)) * c * ((if (e i).2.1 = (e i).2.2 then v t else (starRingEnd ℂ) (v t)) * d) * … = u t * (starRingEnd ℂ) (v t) * (c * d * ∏ x ∈ {(e i).2.1, (e i).2.2}ᶜ, (F x).ofLp (ω ∘ w.leg x))
  simp [hs]; /-> ⊢ u t * c * ((starRingEnd ℂ) (v t) * d) * ∏ x ∈ {(e i).2.2}ᶜ.erase (e i).2.1, (F x).ofLp (ω ∘ w.leg x) = u t * (starRingEnd ℂ) (v t) * (c * d * ∏ x ∈ {(e i).2.2}ᶜ.erase (e i).2.1, (F x).ofLp (ω ∘ w.leg x)) -/ ring
end Wire

lemma det_last {n} (A : Matrix (Fin (n + 1)) (Fin (n + 1)) ℂ) : det A = A (.last n) (.last n) * det (A.submatrix Fin.castSucc Fin.castSucc) -
    ∑ f : Fin n, A f.castSucc (.last n) * det ((A.submatrix Fin.castSucc Fin.castSucc).updateRow f fun j => A (.last n) j.castSucc) := by
  have this (A : Matrix (Fin (n + 1)) _ ℂ) : adjugate A (.last n) (.last n) = det (A.submatrix Fin.castSucc Fin.castSucc) := by simp [adjugate_fin_succ_eq_det_submatrix]
  rw [det_eq_sum_mul_adjugate_col A (.last n), Fin.sum_univ_castSucc, this, sub_eq_neg_add, ← sum_neg_distrib]
  --> ⊢ ∑ i, A i.castSucc (Fin.last n) * A.adjugate (Fin.last n) i.castSucc + … = ∑ x, -(A x.castSucc (Fin.last n) * (… x fun j => A (Fin.last n) j.castSucc).det) + A (Fin.last n) (Fin.last n) * (A.submatrix Fin.castSucc Fin.castSucc).det
  congr! 2 with f; rw [← mul_neg]; congr 1
  --> f : Fin n;  a✝ : f ∈ univ
  --> ⊢ A.adjugate (Fin.last n) f.castSucc = -(… f fun j => A (Fin.last n) j.castSucc).det
  have e := det_permute (.swap f.castSucc (.last n)) (A.updateRow f.castSucc (Pi.single (.last n) 1))
  --> e : ((A.updateRow f.castSucc (Pi.single (Fin.last n) 1)).submatrix (⇑(Equiv.swap f.castSucc (Fin.last n))) id).det = ↑↑(Equiv.Perm.sign (Equiv.swap f.castSucc (Fin.last n))) * (A.updateRow f.castSucc (Pi.single (Fin.last n) 1)).det
  simp [← neg_eq_iff_eq_neg] at e
  --> e : -((A.updateRow f.castSucc (Pi.single (Fin.last n) 1)).submatrix (⇑(Equiv.swap f.castSucc (Fin.last n))) id).det = (A.updateRow f.castSucc (Pi.single (Fin.last n) 1)).det
  rw [adjugate_apply, ← e]; congr 1
  --> ⊢ ((A.updateRow f.castSucc (Pi.single (Fin.last n) 1)).submatrix (⇑(Equiv.swap f.castSucc (Fin.last n))) id).det = …
  convert (adjugate_apply ..).symm.trans (this (A.submatrix (Equiv.swap f.castSucc (.last n)) id)) using 2 <;> ext i j <;>
    simp [updateRow_apply, Equiv.swap_apply_def] <;> grind

section
variable (sn sz : ℕ → ℕ) (A : ℕ → ℕ → T → ℂ)
def MD (l) (tg : ℕ → ℕ) (P : ℕ → T → ℕ → ℂ) := ∑ ω : Fin l → T, det (of fun e f : Fin l =>
  if tg e = sn f then ∑ b ∈ range (sz (sn f)), P e (ω e) b * A (sn f) b (ω f) else 0)
lemma MD_succ (l tg P) : MD sn sz A (l + 1) tg P = (if tg l = sn l then (∑ b ∈ range (sz (sn l)), ∑ v, A (sn l) b v * P l v b) * MD sn sz A l tg P else 0) -
    ∑ f ∈ range l, if tg f = sn l then MD sn sz A l (Function.update tg f (tg l))
      (Function.update P f fun u b => ∑ c ∈ range (sz (sn l)), P f u c * ∑ v, A (sn l) c v * P l v b) else 0 := by
  rw [MD, ← (Fin.snocEquiv _).sum_comp, Fintype.sum_prod_type_right, sum_range (n := l)]
  --> ⊢ ∑ y, ∑ x, (of fun e f => if tg ↑e = sn ↑f then ∑ b ∈ range (sz (sn ↑f)), P (↑e) ((Fin.snocEquiv fun i => T) (x, y) e) b * A (sn ↑f) b ((Fin.snocEquiv fun i => T) (x, y) f) else 0).det = … - ∑ i, if tg ↑i = sn l then MD sn sz A l (Function.update tg (↑i) (tg l)) (Function.update P ↑i fun u b => ∑ c ∈ range (sz (sn l)), P (↑i) u c * ∑ v, A (sn l) c v * P l v b) else 0
  simp only [det_last, sum_sub_distrib, MD, submatrix, of_apply, Fin.snocEquiv_apply, Fin.snoc_last, Fin.snoc_castSucc, Fin.val_last, Fin.val_castSucc]
  congr 1
  --> ⊢ ∑ x, ∑ x_1, (if tg l = sn l then ∑ x ∈ range (sz (sn l)), P l x_1 x * A (sn l) x x_1 else 0) * (of fun i j => if tg ↑i = sn ↑j then ∑ x_2 ∈ range (sz (sn ↑j)), P (↑i) (x i) x_2 * A (sn ↑j) x_2 (x j) else 0).det = if tg l = sn l then … * ∑ ω, (of fun e f => if tg ↑e = sn ↑f then ∑ b ∈ range (sz (sn ↑f)), P (↑e) (ω e) b * A (sn ↑f) b (ω f) else 0).det else 0
  · simp only [← Finset.sum_mul, ← Finset.mul_sum]; split_ifs; rw [sum_comm]; /-> h✝ : tg l = sn l  ⊢ (∑ y ∈ range (sz (sn l)), ∑ x, P l x y * A (sn l) y x) * ∑ i, (of fun i_1 j => if tg ↑i_1 = sn ↑j then ∑ x ∈ range (sz (sn ↑j)), P (↑i_1) (i i_1) x * A (sn ↑j) x (i j) else 0).det = … * ∑ i, (of fun i_1 j => if tg ↑i_1 = sn ↑j then ∑ x ∈ range (sz (sn ↑j)), P (↑i_1) (i i_1) x * A (sn ↑j) x (i j) else 0).det -/ all_goals simp [mul_comm (A ..)]
  rw [sum_comm_cycle]; congr! 1 with f
  --> f : Fin l;  a✝ : f ∈ univ  ⊢ (long)
  split_ifs; swap; /-> h✝ : ¬tg ↑f = sn l  ⊢ ∑ x, ∑ x_1, 0 * ((of fun i j => if tg ↑i = sn ↑j then ∑ x_2 ∈ range (sz (sn ↑j)), P (↑i) (x i) x_2 * A (sn ↑j) x_2 (x j) else 0).updateRow f fun j => if tg l = sn ↑j then ∑ x_2 ∈ range (sz (sn ↑j)), P l x_1 x_2 * A (sn ↑j) x_2 (x j) else 0).det = 0 -/ simp
  --> h✝ : tg ↑f = sn l  ⊢ (long)
  congr! 1 with ω
  --> ω : Fin l → T;  a✝ : ω ∈ univ  ⊢ (long)
  simp only [← det_updateRow_smul]
  refine (show ∀ (X : Matrix _ _ ℂ) (g : T → _), ∑ v, det (X.updateRow f (g v)) = det (X.updateRow f (∑ v, g v)) from
    fun X g => (detRowAlternating.map_update_sum univ f g X).symm) _ _ |>.trans (congrArg det ?_)
  ext i j
  --> i j : Fin l  ⊢ (long)
  by_cases k : i = f <;> simp [k, Fin.val_inj]
  --> k : i = f
  --> ⊢ (if tg l = sn ↑j then ∑ x, (∑ x_1 ∈ range (sz (sn l)), P (↑f) (ω f) x_1 * A (sn l) x_1 x) * ∑ x_1 ∈ range (sz (sn ↑j)), P l x x_1 * A (sn ↑j) x_1 (ω j) else 0) = if tg l = sn ↑j then ∑ x ∈ range (sz (sn ↑j)), (∑ c ∈ range (sz (sn l)), P (↑f) (ω f) c * ∑ v, A (sn l) c v * P l v x) * A (sn ↑j) x (ω j) else 0
  congr 1; simp only [Finset.mul_sum, Finset.sum_mul]
  --> ⊢ ∑ x, ∑ x_1 ∈ range (sz (sn ↑j)), ∑ i ∈ range (sz (sn l)), P (↑f) (ω f) i * A (sn l) i x * (P l x x_1 * A (sn ↑j) x_1 (ω j)) = ∑ x ∈ range (sz (sn ↑j)), ∑ x_1 ∈ range (sz (sn l)), ∑ i, P (↑f) (ω f) x_1 * (A (sn l) x_1 i * P l i x) * A (sn ↑j) x (ω j)
  iterate 2 refine sum_comm.trans (sum_congr rfl fun _ _ => ?_)
  --> x✝² : x✝³ ∈ range (sz (sn ↑j));  x✝ : x✝¹ ∈ range (sz (sn l))
  --> ⊢ ∑ x, P (↑f) (ω f) x✝¹ * A (sn l) x✝¹ x * (P l x x✝³ * A (sn ↑j) x✝³ (ω j)) = ∑ i, P (↑f) (ω f) x✝¹ * (A (sn l) x✝¹ i * P l i x✝³) * A (sn ↑j) x✝³ (ω j)
  congr! 1; /-> x✝³ : x✝⁴ ∈ range (sz (sn ↑j));  x✝¹ : x✝² ∈ range (sz (sn l));  x✝ : T;  a✝ : x✝ ∈ univ  ⊢ P (↑f) (ω f) x✝² * A (sn l) x✝² x✝ * (P l x✝ x✝⁴ * A (sn ↑j) x✝⁴ (ω j)) = P (↑f) (ω f) x✝² * (A (sn l) x✝² x✝ * P l x✝ x✝⁴) * A (sn ↑j) x✝⁴ (ω j) -/ ring
end
lemma Wire.det [DecidableEq V] {e : α → Ed V} {k} (w : Wire e k) (X : α → α → ℂ) : det (of fun i j => if tgt (e i) = src (e j) then X i j else 0) =
    w.π.sign * ∏ p, det (of fun i j => X (w.f p i) (w.π (w.f p j))) := by
  have := det_permute' w.π (of fun i j => if tgt (e i) = src (e j) then X i j else 0)
  --> this : ((of fun i j => if tgt (e i) = src (e j) then X i j else 0).submatrix id ⇑w.π).det = ↑↑(Equiv.Perm.sign w.π) * (of fun i j => if tgt (e i) = src (e j) then X i j else 0).det
  rw [det_fiber _ (fun i => tgt (e i)) (by simp +contextual [w.hπ]) w.f w.f1 w.f2] at this
  --> this : ∏ x, (….submatrix (w.f x) (w.f x)).det = …
  simp only [submatrix, of_apply, id, w.hπ, fun p i => (w.f2 p _).2 ⟨i, rfl⟩, if_true] at this
  --> this : ∏ x, (of fun i j => X (w.f x i) (w.π (w.f x j))).det = …
  rw [this, ← mul_assoc]; norm_cast; /-> ⊢ … = ↑↑(Equiv.Perm.sign w.π * Equiv.Perm.sign w.π) * (of fun i j => if tgt (e i) = src (e j) then X i j else 0).det -/ simp

end Hub
end
end

section -- H.Vert


noncomputable section
namespace Hub
open Finset Matrix
open scoped BigOperators ComplexConjugate
set_option autoImplicit false
set_option maxHeartbeats 400000
open Numerics Chance
macro "zap" : tactic => `(tactic| all_goals first | with_reducible rfl | ring1 | omega | positivity | linarith | (simp; done) | (field_simp <;> ring1) | (simp_all; done) | grind)
variable {I J α β E : Type} [Fintype I] [DecidableEq I] [Fintype J] [DecidableEq J] [Fintype α] [DecidableEq α] [Fintype β] [DecidableEq β]
  [AddCommGroup E] [Module ℝ E] [Module ℚ≥0 E] {k j n r g : ℕ} {A : Finset FM}
lemma ex_eq (F : α → E) : 𝔼 i, F i = (Fintype.card α : ℝ)⁻¹ • ∑ i, F i := by rw [Finset.expect, ← NNRat.cast_smul_eq_nnqsmul ℝ]; /-> ⊢ ↑(↑(#univ))⁻¹ • ∑ i, F i = (↑(Fintype.card α))⁻¹ • ∑ i, F i -/ simp
@[simp] lemma ex_app (F : α → Ten FM β) (η) : (𝔼 i, F i) η = 𝔼 i, F i η := by simp [ex_eq]
lemma ex_norm {F : α → Ten FM β} {f : α → ℝ} (h : ∀ i, ‖F i‖ ≤ f i) : ‖𝔼 i, F i‖ ≤ 𝔼 i, f i := by
  grw [ex_eq, ex_eq, norm_smul, norm_sum_le_of_le _ fun i _ => h i]; /-> ⊢ ‖(↑(Fintype.card α))⁻¹‖ * ∑ b, f b ≤ (↑(Fintype.card α))⁻¹ • ∑ i, f i -/ simp
lemma sum_arr (F : (α ⊕ β → FM) → E) : ∑ η, F η = ∑ p, ∑ q, F (Sum.elim p q) :=
  ((Equiv.sumArrowEquivProdArrow ..).symm.sum_comp F).symm.trans (Fintype.sum_prod_type _)
lemma ex_arr (F : (α ⊕ β → FM) → E) : 𝔼 η, F η = 𝔼 p, 𝔼 q, F (Sum.elim p q) := by simp [ex_eq, sum_arr, ← Finset.smul_sum, smul_smul, pow_add, mul_comm]
lemma rho_sum (N) (G : Finset FM → E) (h : ∀ A, N ≤ #A → G A = 0) : ∑ A, ρ0 A • G A = ∑ n ∈ range N, (sgn n * wt n) • 𝔼 t : Fin n → FM, lift G t := by
  rw [sum_by_card (N := N + (M + 1)) _ (by simp; omega), eventually_constant_sum (N := N) (fun n _ => sum_eq_zero fun A e => by rw [h A (by simp_all), smul_zero]) (by simp)]
  --> ⊢ ∑ k ∈ range N, ∑ x ∈ powersetCard k univ, ρ0 x • G x = ∑ n ∈ range N, (sgn n * wt n) • 𝔼 t, lift G t
  refine sum_congr rfl fun n _ => Module.eval_apply_injective ℝ (LinearMap.ext fun f => ?_)
  --> n : ℕ;  x✝ : n ∈ range N;  f : Module.Dual ℝ E
  --> ⊢ ((Module.Dual.eval ℝ E) (∑ x ∈ powersetCard n univ, ρ0 x • G x)) f = ((Module.Dual.eval ℝ E) ((sgn n * wt n) • 𝔼 t, lift G t)) f
  have := lift_sum (f <| G ·) n
  --> this : ∑ A ∈ powersetCard n univ, uu ^ #A * f (G A) = wt n * 𝔼 t, lift (fun x => f (G x)) t
  simp [ex_eq, lift, apply_ite f, mul_assoc] at this ⊢
  --> this : … = wt n * ((↑M ^ n)⁻¹ * ∑ t, if Function.Injective t then f (G (image t univ)) else 0)
  --> ⊢ ∑ c ∈ powersetCard n univ, ρ0 c * f (G c) = sgn n * (wt n * ((↑M ^ n)⁻¹ * ∑ c, if Function.Injective c then f (G (image c univ)) else 0))
  rw [← this, Finset.mul_sum]; congr! 1 with A e; simp_all [ρ0]; /-> A : Finset FM;  x✝ : n < N;  e : #A = n  ⊢ uu ^ n * sgn n * f (G A) = sgn n * (uu ^ n * f (G A)) -/ ring
def tp : Ten FM α →ₗ[ℝ] Ten FM β →ₗ[ℝ] Ten FM (α ⊕ β) := by
  refine .mk₂ ℝ (fun x y => .toLp 2 fun η => x (η ∘ .inl) * y (η ∘ .inr)) ?_ ?_ ?_ ?_ <;> intros <;> ext <;> simp <;> ring
@[simp] lemma tp_app (x : Ten FM α) (y : Ten FM β) (η) : tp x y η = x (η ∘ .inl) * y (η ∘ .inr) := rfl
lemma tp_inner (a c : Ten FM α) (b d : Ten FM β) : inner ℂ (tp a b) (tp c d) = inner ℂ a c * inner ℂ b d := by
  simp [PiLp.inner_apply, sum_arr, sum_mul_sum]; congr! 2; /-> x✝¹ : α → FM;  a✝¹ : x✝¹ ∈ univ;  x✝ : β → FM;  a✝ : x✝ ∈ univ  ⊢ c.ofLp x✝¹ * d.ofLp x✝ * ((starRingEnd ℂ) (a.ofLp x✝¹) * (starRingEnd ℂ) (b.ofLp x✝)) = c.ofLp x✝¹ * (starRingEnd ℂ) (a.ofLp x✝¹) * (d.ofLp x✝ * (starRingEnd ℂ) (b.ofLp x✝)) -/ ring
@[simp] lemma tp_norm (a : Ten FM α) (b : Ten FM β) : ‖tp a b‖ = ‖a‖ * ‖b‖ := by
  rw [EuclideanSpace.norm_eq]; /-> ⊢ √(∑ i, ‖((tp a) b).ofLp i‖ ^ 2) = ‖a‖ * ‖b‖ -/ simp [sum_arr, mul_pow, ← sum_mul_sum, ← EuclideanSpace.norm_sq_eq]

lemma bd_zero (X) {a b : Fin k → I → ℂ} (S : Finset I) (h : #S < k) (z : ∀ e i, a e i ≠ 0 → i ∈ S) : bd X a b = 0 := by
  rw [bd, det_apply']
  --> ⊢ ∑ σ, ↑↑(Equiv.Perm.sign σ) * ∏ i, bmat X a b (σ i) i = 0
  refine sum_eq_zero fun σ _ => mul_eq_zero_of_right _ (by_contra fun e => h.not_ge ?_)
  --> σ : Equiv.Perm (I ⊕ Fin k);  x✝ : σ ∈ univ;  e : ¬∏ i, bmat X a b (σ i) i = 0  ⊢ k ≤ #S
  simpa using card_le_card_of_injOn (s := univ) (t := S.map .inl) (σ ∘ .inr) (fun i _ => by
    --> i : Fin k;  x✝ : i ∈ ↑univ  ⊢ (⇑σ ∘ Sum.inr) i ∈ ↑(Finset.map Function.Embedding.inl S)
    have := prod_ne_zero_iff.1 e (.inr i) (mem_univ _)
    --> this : bmat X a b (σ (Sum.inr i)) (Sum.inr i) ≠ 0
    dsimp; generalize σ _ = p at this; cases p <;> simp [bmat] at this; simp [z _ _ this]) (σ.injective.comp Sum.inr_injective).injOn
lemma det_emb {X : Matrix I I ℂ} {f : J → I} (h : f.Injective) (z : ∀ i, (¬ ∃ a, f a = i) → ∀ j, X i j = if i = j then 1 else 0) : det X = det (X.submatrix f f) := by
  rw [det_inj X h (S := univ.image f) (by simp), pmin_eq]; congr 1; ext; simp [one_apply]; /-> i✝ j✝ : I  ⊢ (∀ (x : J), ¬f x = i✝) → X i✝ j✝ = if i✝ = j✝ then 1 else 0 -/ grind
lemma det_rank (X : Matrix I I ℂ) (b a : I → ℂ) : det (of fun i j => X i j + b i * a j) = det X + ∑ e, ∑ f, b e * a f * adjugate X f e := by
  suffices ∀ S, det (of fun i j => X i j + (if i ∈ S then b i else 0) * a j) = det X + ∑ e ∈ S, b e * det (X.updateRow e a) by
    --> this : ∀ (S : Finset I), (of fun i j => X i j + (if i ∈ S then b i else 0) * a j).det = X.det + ∑ e ∈ S, b e * (X.updateRow e a).det
    simpa [← cramer_transpose_apply, cramer_eq_adjugate_mulVec, ← adjugate_transpose, mulVec_transpose, vecMul, dotProduct, Finset.mul_sum, mul_assoc] using this univ
  intro S; induction S using Finset.induction with
  --> ⊢ (of fun i j => X i j + (if i ∈ ∅ then b i else 0) * a j).det = X.det + ∑ e ∈ ∅, b e * (X.updateRow e a).det
  | empty => simp; /-> ⊢ (of fun i j => X i j).det = X.det -/ rfl
  | insert e S k ih =>
    --> e : I;  S : Finset I;  k : e ∉ S
    --> ih : (of fun i j => X i j + (if i ∈ S then b i else 0) * a j).det = X.det + ∑ e ∈ S, b e * (X.updateRow e a).det
    --> ⊢ (of fun i j => X i j + (if i ∈ insert e S then b i else 0) * a j).det = X.det + ∑ e ∈ insert e S, b e * (X.updateRow e a).det
    rw [sum_insert k, add_left_comm, ← ih]
    --> ⊢ … = b e * (X.updateRow e a).det + (of fun i j => X i j + (if i ∈ S then b i else 0) * a j).det
    set Y := of fun i j => X i j + (if i ∈ S then b i else 0) * a j with y
    --> ⊢ (of fun i j => X i j + (if i ∈ insert e S then b i else 0) * a j).det = b e * (X.updateRow e a).det + Y.det
    rw [← det_eq_of_forall_row_eq_smul_add_const (A := Y.updateRow e a) (B := X.updateRow e a) (fun i => if i ∈ S then b i else 0) e (if_neg k)
      (by intro i; by_cases i = e <;> simp [*, -ih]), ← det_updateRow_smul, ← congrArg det (Y.updateRow_eq_self e), ← det_updateRow_add]
    --> ⊢ (of fun i j => X i j + (if i ∈ insert e S then b i else 0) * a j).det = (Y.updateRow e (b e • a + Y e)).det
    congr 1; ext i; /-> i : I  ⊢ of (fun i j => X i j + (if i ∈ insert e S then b i else 0) * a j) i j✝ = Y.updateRow e (b e • a + Y e) i j✝ -/ by_cases z : i = e <;> simp [y, z, k, add_comm]
lemma cr_sum (q m) : ∑ r ∈ range q, cr q r * (r.choose m * zeta ^ m) = if m < q then (m.factorial : ℝ)⁻¹ else 0 := by
  simp only [cr, Finset.sum_mul, ← sum_range_diag_flip]
  --> ⊢ ∑ m_1 ∈ range q, ∑ k ∈ range (m_1 + 1), sgn (m_1 - k) / (↑k.factorial * ↑(m_1 - k).factorial * ↑zeta ^ (k + (m_1 - k))) * (↑(k.choose m) * ↑zeta ^ m) = …
  trans ∑ s ∈ range q, ((if s = m then 1 else 0 : ℤ) : ℝ) * (zeta ^ m / zeta ^ s / s.factorial)
  swap; /-> ⊢ ∑ s ∈ range q, ↑(if s = m then 1 else 0) * (↑zeta ^ m / ↑zeta ^ s / ↑s.factorial) = … -/ simp [zeta]
  --> ⊢ … = ∑ s ∈ range q, ↑(if s = m then 1 else 0) * (↑zeta ^ m / ↑zeta ^ s / ↑s.factorial)
  simp only [← fwdDiff_iter_choose_zero, fwdDiff_iter_eq_sum_shift]; push_cast [Finset.sum_mul]; congr! 2 with s _ r e
  --> s : ℕ;  a✝ : s ∈ range q;  r : ℕ;  e : r ∈ range (s + 1)
  --> ⊢ sgn (s - r) / (↑r.factorial * ↑(s - r).factorial * ↑zeta ^ (r + (s - r))) * (↑(r.choose m) * ↑zeta ^ m) = ↑(((-1) ^ (s - r) * ↑(s.choose r)) • ↑((0 + r • 1).choose m)) * …
  rw [mem_range_succ_iff] at e; simp [Nat.cast_choose ℝ e, e, sgn_eq]; /-> e : r ≤ s  ⊢ (-1) ^ (s - r) / (↑r.factorial * ↑(s - r).factorial * ↑zeta ^ s) * (↑(r.choose m) * ↑zeta ^ m) = (-1) ^ (s - r) * (↑s.factorial / (↑r.factorial * ↑(s - r).factorial)) * ↑(r.choose m) * … -/ field_simp
lemma dummy (B) (a b : FM → I → ℂ) (z : ∀ m, k < m → ∀ u : Fin m → FM, bd B (a ∘ u) (b ∘ u) = 0) : ∑ r ∈ range (k + 1), cr (k + 1) r *
    𝔼 u : Fin r → FM, det (B + of fun i j => ∑ e, zeta * (a (u e) i * b (u e) j)) = det (B + of fun i j => ∑ e, (M : ℂ)⁻¹ * (a e i * b e j)) := by
  let q (m) := 𝔼 u : Fin m → FM, bd B (a ∘ u) (b ∘ u)
  trans ∑ m ∈ range (k + M + 1), (∑ r ∈ range (k + 1), cr (k + 1) r * (r.choose m * zeta ^ m) : ℝ) * q m
  --> ⊢ … = ∑ m ∈ range (k + M + 1), ↑(∑ r ∈ range (k + 1), cr (k + 1) r * (↑(r.choose m) * ↑zeta ^ m)) * q m
  · push_cast [Finset.sum_mul]; rw [sum_comm]; congr! 1 with r e
    --> r : ℕ;  e : r ∈ range (k + 1)
    --> ⊢ … = ∑ x ∈ range (k + M + 1), ↑(cr (k + 1) r) * (↑(r.choose x) * ↑zeta ^ x) * q x
    rw [expect_congr rfl fun u _ => bd_expand (N := k + M + 1) _ _ _ _ (by simp at e ⊢; omega), expect_sum_comm, Finset.mul_sum]; congr! 1 with m
    --> m : ℕ;  a✝ : m ∈ range (k + M + 1)
    --> ⊢ ↑(cr (k + 1) r) * 𝔼 i, (↑m.factorial)⁻¹ * ∑ f, (∏ i, ↑zeta) * bd B ((fun e => a (i e)) ∘ f) ((fun e => b (i e)) ∘ f) = ↑(cr (k + 1) r) * (↑(r.choose m) * ↑zeta ^ m) * q m
    simp only [← mul_expect, expect_sum_comm, ← Finset.mul_sum]
    --> ⊢ ↑(cr (k + 1) r) * ((↑m.factorial)⁻¹ * ((∏ i, ↑zeta) * ∑ j, 𝔼 i, bd B ((fun e => a (i e)) ∘ j) ((fun e => b (i e)) ∘ j))) = …
    erw [sum_tuples m _ (fun _ => q m) (fun f e => expect_eq_zero fun u _ => ?_) fun f e => expect_inj e fun u => bd B (a ∘ u) (b ∘ u)]
    --> ⊢ ↑(cr (k + 1) r) * ((↑m.factorial)⁻¹ * ((∏ i, ↑zeta) * (↑m.factorial * ∑ S ∈ powersetCard m univ, q m))) = …
    · simp [-mul_eq_mul_left_iff]; /-> ⊢ ↑(cr (k + 1) r) * ((↑m.factorial)⁻¹ * (↑zeta ^ m * (↑m.factorial * (↑(r.choose m) * q m)))) = … -/ field_simp [show (m.factorial : ℂ) ≠ 0 from mod_cast m.factorial_ne_zero]
    --> f : Fin m → Fin r;  e : ¬Function.Injective f;  u : Fin r → FM;  x✝ : u ∈ univ
    --> ⊢ bd B (a ∘ u ∘ f) (b ∘ u ∘ f) = 0
    obtain ⟨F, -, h⟩ := bd_sets B 1 (a ∘ u) (b ∘ u)
    --> F : Finset (Fin r) → ℂ
    --> h : ∀ (β : Type) [inst : Fintype β] [inst_1 : DecidableEq β] (f : β → Fin r), (∏ i, 1 (f i)) * bd B ((a ∘ u) ∘ f) ((b ∘ u) ∘ f) = if Function.Injective f then F (image f univ) else 0
    simpa [e] using! h _ f
  --> ⊢ ∑ m ∈ range (k + M + 1), ↑(∑ r ∈ range (k + 1), cr (k + 1) r * (↑(r.choose m) * ↑zeta ^ m)) * q m = …
  rw [bd_expand (N := k + M + 1) _ _ _ _ (by simp)]; congr! 1 with m
  --> m : ℕ;  a✝ : m ∈ range (k + M + 1)
  --> ⊢ … = (↑m.factorial)⁻¹ * ∑ f, (∏ i, (↑M)⁻¹) * bd B (a ∘ f) (b ∘ f)
  rw [cr_sum]; split_ifs; /-> h✝ : m < k + 1  ⊢ ↑(↑m.factorial)⁻¹ * q m = (↑m.factorial)⁻¹ * ∑ f, (∏ i, (↑M)⁻¹) * bd B (a ∘ f) (b ∘ f) -/ exacts [by simp [q, ex_eq, ← Finset.mul_sum], by simp [z m (by omega)]]

def VB (X : Matrix I I ℂ) (a c : FM → I → ℂ) (k) : Ten FM (Fin k ⊕ Fin k) := .toLp 2 fun η => bd X (a ∘ η ∘ .inl) (star (c ∘ η ∘ .inr))
lemma VB_emb {X : Matrix I I ℂ} {a c} {f : J → I} (h : f.Injective) (z : ∀ i, (¬ ∃ a, f a = i) → (∀ j, X i j = if i = j then 1 else 0) ∧ ∀ e, (a : FM → I → ℂ) e i = 0) :
    VB X a c k = VB (X.submatrix f f) (a · ∘ f) (c · ∘ f) k := by
  ext; refine (det_emb (h.sumMap Function.injective_id) (by simp +contextual [bmat, z])).trans (congrArg det ?_); /-> i✝ : Fin k ⊕ Fin k → FM  ⊢ (bmat X (a ∘ i✝ ∘ Sum.inl) (star (c ∘ i✝ ∘ Sum.inr))).submatrix (Sum.map f id) (Sum.map f id) = bmat (X.submatrix f f) ((fun x => a x ∘ f) ∘ i✝ ∘ Sum.inl) (star ((fun x => c x ∘ f) ∘ i✝ ∘ Sum.inr)) -/ ext (_ | _) (_ | _) <;> rfl
def B2 (X Y : Matrix I I ℂ) (a c a' c' : FM → I → ℂ) (z y : ℂ) :=
  fromBlocks X (of fun i j => ∑ e, z * (a e i * conj (a' e j))) (of fun i j => ∑ e, -y * (c' e i * conj (c e j))) Yᴴ
lemma VB_zero {X : Matrix I I ℂ} {a c} (h : Fintype.card I < k) : VB X a c k = 0 := by ext; /-> i✝ : Fin k ⊕ Fin k → FM  ⊢ (VB X a c k).ofLp i✝ = WithLp.ofLp 0 i✝ -/ exact bd_zero _ univ h (by simp)
def e2 : I ⊕ I ≃ Fin 2 × I := (Equiv.boolProdEquivSum I).symm.trans (finTwoEquiv.symm.prodCongr (.refl _))
@[simp] lemma e2_eq (i : I) : e2 (.inl i) = (0, i) ∧ e2 (.inr i) = (1, i) := ⟨rfl, rfl⟩
lemma VB_poly (X Y : Matrix I I ℂ) (a c a' c' z y) : det (B2 X Y a c a' c' z y) = ∑ k ∈ range (Fintype.card I + 1), inner ℂ (VB Y a' c' k) (VB X a c k) / k.factorial ^ 2 * (z * y) ^ k := by
  have := bd_two X Yᴴ (fun _ => z) (fun _ => -y) a (star c) c' (star a') (N := M + Fintype.card I + 1) (by simp)
  --> this : (two2 X (of fun i j => ∑ e, z * (a e i * star a' e j)) (of fun i j => ∑ e, -y * (c' e i * star c e j)) Yᴴ).det = ∑ k ∈ range (M + Fintype.card I + 1), (-1) ^ k / ↑k.factorial ^ 2 * ∑ f, ∑ g, (∏ i, z * -y) * (bd X (a ∘ f) (star c ∘ g) * bd Yᴴ (c' ∘ g) (star a' ∘ f))
  rw [← det_submatrix_equiv_self e2] at this
  --> this : (….submatrix ⇑e2 ⇑e2).det = …
  refine (Eq.trans (congrArg det (by ext (_ | _) (_ | _) <;> rfl)) this).trans ((sum_congr rfl fun k _ => ?_).trans (eventually_constant_sum (fun _ e => by simp [VB_zero e]) (by simp)))
  --> k : ℕ;  x✝ : k ∈ range (M + Fintype.card I + 1)
  --> ⊢ (-1) ^ k / ↑k.factorial ^ 2 * ∑ f, ∑ g, (∏ i, z * -y) * (bd X (a ∘ f) (star c ∘ g) * bd Yᴴ (c' ∘ g) (star a' ∘ f)) = …
  simp only [PiLp.inner_apply, sum_arr, VB, RCLike.inner_apply, bd_star, Finset.mul_sum, Finset.sum_mul, sum_div]; congr! 2
  --> x✝¹ : Fin k → FM;  a✝¹ : x✝¹ ∈ univ;  x✝ : Fin k → FM;  a✝ : x✝ ∈ univ
  --> ⊢ (-1) ^ k / ↑k.factorial ^ 2 * ((∏ i, z * -y) * (bd X (a ∘ x✝¹) (star c ∘ x✝) * bd Yᴴ (c' ∘ x✝) (star a' ∘ x✝¹))) = bd X (a ∘ (x✝¹ ⊕ᵥ x✝) ∘ Sum.inl) (star (c ∘ (x✝¹ ⊕ᵥ x✝) ∘ Sum.inr)) * bd Yᴴ (c' ∘ (x✝¹ ⊕ᵥ x✝) ∘ Sum.inr) (star (a' ∘ (x✝¹ ⊕ᵥ x✝) ∘ Sum.inl)) / ↑k.factorial ^ 2 * (z * y) ^ k
  rw [← mul_assoc, Fin.prod_const, div_mul_eq_mul_div, ← mul_pow, div_mul_comm]; congr 2; /-> ⊢ -1 * (z * -y) = z * y -/ ring
lemma VB_iv (h : Facts) (hg : g < 12) (hk : k ≤ g) {X Y : Matrix (Fin g) (Fin g) ℂ} {a c a' c'} {dt : ℕ → ℝ} (e : ∀ i : ℕ, ∃ z y : ℂ, z * y = i ∧ dt i = det (B2 X Y a c a' c' z y)) :
    inner ℂ (VB Y a' c' k) (VB X a c k) = (k.factorial ^ 2 * ((∑ i ∈ range (g + 1), iv g k i * dt i) / g.factorial) : ℝ) := by
  choose z y p q using e
  --> z y : ℕ → ℂ;  p : ∀ (i : ℕ), z i * y i = ↑i
  --> q : ∀ (i : ℕ), ↑(dt i) = (B2 X Y a c a' c' (z i) (y i)).det
  push_cast [q, VB_poly, p, Finset.mul_sum, mul_left_comm (iv .. : ℂ), Fintype.card_fin]
  --> ⊢ inner ℂ (VB Y a' c' k) (VB X a c k) = ↑k.factorial ^ 2 * ((∑ x ∈ range (g + 1), ∑ x_1 ∈ range (g + 1), inner ℂ (VB Y a' c' x_1) (VB X a c x_1) / ↑x_1.factorial ^ 2 * (↑(iv g k x) * ↑x ^ x_1)) / ↑g.factorial)
  rw [sum_comm, sum_congr rfl fun j e => by have := congrArg Complex.ofReal (h.iv g hg k (by omega) j (mem_range.1 e)); push_cast at this; /-> j : ℕ;  e : j ∈ range (g + 1);  this : ∑ x ∈ range (g + 1), ↑(iv g k x) * ↑x ^ j = ↑(if j = k then ↑g.factorial else 0)  ⊢ ∑ x ∈ range (g + 1), inner ℂ (VB Y a' c' j) (VB X a c j) / ↑j.factorial ^ 2 * (↑(iv g k x) * ↑x ^ j) = ?m.105 j -/ rw [← Finset.mul_sum, this]]
  --> ⊢ inner ℂ (VB Y a' c' k) (VB X a c k) = ↑k.factorial ^ 2 * ((∑ j ∈ range (g + 1), inner ℂ (VB Y a' c' j) (VB X a c j) / ↑j.factorial ^ 2 * ↑(if j = k then ↑g.factorial else 0)) / ↑g.factorial)
  simp [apply_ite Complex.ofReal, hk, mul_div_assoc, Nat.factorial_ne_zero, mul_div_cancel₀]
lemma ndet_c (g A) : ndet g A = det (of fun i j : Fin g => (A i j : ℂ)) := Complex.ofRealHom.map_det _
lemma ndet_two {A} {B : Matrix (Fin g ⊕ Fin g) _ ℂ} (h : ∀ i j, (A (finSumFinEquiv i).1 (finSumFinEquiv j).1 : ℝ) = B i j) : ndet (g + g) A = det B := by
  rw [ndet_c, ← det_submatrix_equiv_self finSumFinEquiv]; /-> ⊢ ((of fun i j => ↑(A ↑i ↑j)).submatrix ⇑finSumFinEquiv ⇑finSumFinEquiv).det = B.det -/ exact congrArg det (ext h)

def MX (A) (D : FM → FM → ℂ) (η : Fin k ⊕ Fin k → FM) := fromBlocks (msk gK A) (of fun i f => aA A (η (.inl f)) i) (of fun e i => -conj (aA A (η (.inr e)) i))
  (of fun e f => D (η (.inr e)) (η (.inl f)))
def VX (A : Finset FM) (D : FM → FM → ℂ) (k) : Ten FM (Fin k ⊕ Fin k) := .toLp 2 fun η => det (MX A D η)
lemma VX_aux (a c : FM → J → ℂ) : VX A (fun e f => ∑ i, conj (c e i) * a f i) k =
    VB (fromBlocks (msk gK A) 0 0 1) (fun e => Sum.elim (aA A e) (a e)) (fun e => Sum.elim (aA A e) (c e)) k := by
  ext η
  --> η : Fin k ⊕ Fin k → FM
  --> ⊢ (VX A … k).ofLp η = (VB (fromBlocks (msk gK A) 0 0 1) (fun e => aA A e ⊕ᵥ a e) (fun e => aA A e ⊕ᵥ c e) k).ofLp η
  refine Eq.trans ?_ (det_submatrix_equiv_self ((Equiv.sumAssoc ..).trans (((Equiv.refl _).sumCongr (.sumComm ..)).trans (Equiv.sumAssoc ..).symm)) _)
  refine ((congrArg det ?_).trans (det_fromBlocks_one₂₂ (MX A 0 η) (of (Sum.elim 0 fun e => -star (c (η (.inr e))))) (of fun i => Sum.elim 0 fun f => a (η (.inl f)) i)).symm).trans (congrArg det ?_)
  --> ⊢ MX A … η = MX A 0 η - of (0 ⊕ᵥ fun e => -star (c (η (Sum.inr e)))) * of fun i => 0 ⊕ᵥ fun f => a (η (Sum.inl f)) i
  · ext (_ | _) (_ | _) <;> simp [MX, Matrix.mul_apply]
  · ext ((_ | _) | _) ((_ | _) | _) <;> rfl
def n2 (a : FM → ℂ) := √(∑ i, ‖a i‖ ^ 2)
lemma adj_norm (D) (b a : FM → ℂ) (e f : Fin (k + 1)) : ‖WithLp.toLp 2 fun η => b (η (.inr e)) * a (η (.inl f)) * adjugate (MX A D η) (.inr f) (.inr e)‖ = n2 b * n2 a * ‖VX A D k‖ := by
  let σ (e : Fin (k + 1)) : (FM ⊕ Fin k) ⊕ Unit ≃ FM ⊕ Fin (k + 1) := (Equiv.sumAssoc ..).trans ((Equiv.refl _).sumCongr ((finSuccEquiv' e).trans (.optionEquivSumPUnit _)).symm)
  have this (η) : ‖adjugate (MX A D η) (.inr f) (.inr e)‖ = ‖VX A D k (η ∘ Sum.map f.succAbove e.succAbove)‖ := by
    have this (X : Matrix _ _ ℂ) : ‖det X‖ = ‖det (X.submatrix (σ e) (σ f))‖ := by erw [det_reindex (σ e).symm (σ f).symm]; /-> ⊢ ‖X.det‖ = ‖↑↑(Equiv.Perm.sign ((σ f).symm.trans (σ e).symm.symm)) * X.det‖ -/ simp [abs_unit_intCast]
    rw [adjugate_apply, this, ← fromBlocks_toBlocks (submatrix _ _ _), show toBlocks₂₁ _ = 0 by ext _ (_ | _) <;> simp [toBlocks₂₁, σ], det_fromBlocks_zero₂₁,
      show toBlocks₂₂ _ = 1 by ext; simp [toBlocks₂₂, σ], det_one, mul_one]
    --> ⊢ ‖(((MX A D η).updateRow (Sum.inr e) (Pi.single (Sum.inr f) 1)).submatrix ⇑(σ e) ⇑(σ f)).toBlocks₁₁.det‖ = …
    refine congrArg (‖det ·‖) ?_; /-> ⊢ (((MX A D η).updateRow (Sum.inr e) (Pi.single (Sum.inr f) 1)).submatrix ⇑(σ e) ⇑(σ f)).toBlocks₁₁ = MX A D (η ∘ Sum.map f.succAbove e.succAbove) -/ ext (_ | _) (_ | _) <;> simp [toBlocks₁₁, σ, MX]
  rw [n2, n2, EuclideanSpace.norm_eq, EuclideanSpace.norm_eq, ← Real.sqrt_mul (by positivity), ← Real.sqrt_mul (by positivity), sum_arr, sum_arr, ← (f.insertNthEquiv _).sum_comp]
  --> ⊢ √(∑ i, ∑ q, ‖(WithLp.toLp 2 …).ofLp ((Fin.insertNthEquiv (fun i => FM) f) i ⊕ᵥ q)‖ ^ 2) = √(((∑ i, ‖b i‖ ^ 2) * ∑ i, ‖a i‖ ^ 2) * ∑ p, ∑ q, ‖(VX A D k).ofLp (p ⊕ᵥ q)‖ ^ 2)
  simp [← (e.insertNthEquiv _).sum_comp, Fintype.sum_prod_type, this, Sum.elim_comp_map, mul_pow, ← Finset.mul_sum, ← Finset.sum_mul, Function.comp_def (Fin.insertNthEquiv (fun _ => FM) _ _)]
lemma VX_rank (D) (b a : FM → ℂ) : VX A (fun e f => D e f + b e * a f) k = VX A D k + ∑ e, ∑ f, .toLp 2 fun η => b (η (.inr e)) * a (η (.inl f)) * adjugate (MX A D η) (.inr f) (.inr e) := by
  ext η; refine ((congrArg det ?_).trans (det_rank (MX A D η) (Sum.elim 0 (b ∘ η ∘ .inr)) (Sum.elim 0 (a ∘ η ∘ .inl)))).trans (by simp [VX])
  --> η : Fin k ⊕ Fin k → FM
  --> ⊢ MX A (fun e f => D e f + b e * a f) η = of fun i j => MX A D η i j + (0 ⊕ᵥ b ∘ η ∘ Sum.inr) i * (0 ⊕ᵥ a ∘ η ∘ Sum.inl) j
  ext (_ | _) (_ | _) <;> simp [MX]
def VD (A) (u : Fin r → FM) := VX A fun e f => ∑ i, conj (aw e (u i)) * (-zeta * TT f * aw f (u i))
@[simp] lemma VD_zero (u : Fin 0 → FM) : VD A u = VX A 0 := rfl
def D0 (e f) := ∑ t, conj (aw e t) * (-TT f / M * aw f t)
def VV (A q k) := ∑ r ∈ range q, cr q r • 𝔼 u : Fin r → FM, VD A u k
lemma VV_eq : VV A (k + 1) k = VX A D0 k := by
  ext η
  --> η : Fin k ⊕ Fin k → FM  ⊢ (VV A (k + 1) k).ofLp η = (VX A D0 k).ofLp η
  have := dummy (k := k) (MX A 0 η) (fun t => Sum.elim 0 fun e => conj (aw (η (.inr e)) t)) (fun t => Sum.elim 0 fun f => -TT (η (.inl f)) * aw (η (.inl f)) t)
    fun m e u => bd_zero _ (univ.map .inr) (by simpa) (by simp)
  --> this : ∑ r ∈ range (k + 1), ↑(cr (k + 1) r) * 𝔼 u, (MX A 0 η + of fun i j => ∑ e, ↑zeta * ((0 ⊕ᵥ fun e_1 => (starRingEnd ℂ) (aw (η (Sum.inr e_1)) (u e))) i * (0 ⊕ᵥ fun f => -TT (η (Sum.inl f)) * aw (η (Sum.inl f)) (u e)) j)).det = (MX A 0 η + of fun i j => ∑ e, (↑M)⁻¹ * ((0 ⊕ᵥ fun e_1 => (starRingEnd ℂ) (aw (η (Sum.inr e_1)) e)) i * (0 ⊕ᵥ fun f => -TT (η (Sum.inl f)) * aw (η (Sum.inl f)) e) j)).det
  simp [VV, VD, VX, -sum_neg_distrib]
  --> ⊢ ∑ x ∈ range (k + 1), ↑(cr (k + 1) x) * 𝔼 i, (MX A (fun e f => ∑ x, -((starRingEnd ℂ) (aw e (i x)) * (↑zeta * TT f * aw f (i x)))) η).det = (MX A D0 η).det
  convert! this using 0; congr! 1; congr! 4; rotate_left; congr 1
  --> ⊢ MX A D0 η = MX A 0 η + of fun i j => ∑ e, (↑M)⁻¹ * ((0 ⊕ᵥ fun e_1 => (starRingEnd ℂ) (aw (η (Sum.inr e_1)) e)) i * (0 ⊕ᵥ fun f => -TT (η (Sum.inl f)) * aw (η (Sum.inl f)) e) j)
  all_goals ext (_ | _) (_ | _) <;> simp [MX, D0, -sum_neg_distrib]; congr! 1; ring
lemma Fv_eq {L} (ρ k j) : .toLp 2 ((sys L).Fv ρ k j) = ∑ A, ρ A • tp (VX A D0 k) (VX A D0 j) := by
  have this (A k η) : (sys L).vtx A η = VX A D0 k η := by erw [VX_aux]; refine congrArg (bd _ _) ?_; /-> ⊢ (fun i => (sys L).b A (η (Sum.inr i))) = star ((fun e => aA A e ⊕ᵥ aw e) ∘ η ∘ Sum.inr) -/ ext _ (_ | _) <;> rfl
  ext; /-> i✝ : (Fin k ⊕ Fin k) ⊕ Fin j ⊕ Fin j → FM  ⊢ (WithLp.toLp 2 ((sys L).Fv ρ k j)).ofLp i✝ = (∑ A, ρ A • (tp (VX A D0 k)) (VX A D0 j)).ofLp i✝ -/ simp [Sys.Fv, this]

lemma VX_shift {D : FM → FM → ℂ} (z : ∀ e f, e ≠ f → D e f = 0) (η) : VX (A.image (· + 1)) D k η = (∏ l, sp1 (ew M (η l) 1) l) * VX A D k η := by
  let ε (t : FM) : ℂ := if t.1 + 1 = M then -1 else 1
  have a (t) : ε t * ε t = 1 ∧ conj (ε t) = ε t := by simp only [ε]; /-> ⊢ ((if ↑t + 1 = M then -1 else 1) * if ↑t + 1 = M then -1 else 1) = 1 ∧ (starRingEnd ℂ) (if ↑t + 1 = M then -1 else 1) = if ↑t + 1 = M then -1 else 1 -/ split_ifs <;> simp
  have b (j) (t : FM) : ew M j (t + 1).1 = ε t * ew M j 1 * ew M j t := by
    rw [mul_assoc, ← ew_add, add_comm 1]; obtain e | e := (Nat.add_one_le_of_lt t.2).eq_or_lt; /-> e : ↑t + 1 = M  ⊢ ew M j ↑(t + 1) = ε t * ew M j (↑t + 1) -/ exacts [by simp [ε, Fin.val_add, e], by simp [ε, Fin.val_add, e.ne, Nat.mod_eq_of_lt e]]
  clear_value ε
  have c (t s) : gK (t + 1) (s + 1) = ε t * gK t s * ε s := by
    simp only [gK, kern, of_apply, b, map_mul, a, Finset.mul_sum, Finset.sum_mul]; congr! 1 with j; have := ew_conj (M := M) j 1; clear * - this; /-> j : Fin M;  this : ew M (↑j) 1 * (starRingEnd ℂ) (ew M (↑j) 1) = 1  ⊢ cx (gh ↑j) * (ε t * ew M (↑j) 1 * ew M ↑j ↑t * (ε s * (starRingEnd ℂ) (ew M (↑j) 1) * (starRingEnd ℂ) (ew M ↑j ↑s))) = ε t * (cx (gh ↑j) * (ew M ↑j ↑t * (starRingEnd ℂ) (ew M ↑j ↑s))) * ε s -/ grind
  refine (det_submatrix_equiv_self ((Equiv.addRight 1).sumCongr (.refl _)) _).symm.trans ((congrArg det (?_ : _ =
    diagonal (Sum.elim ε fun e => conj (ew M (η (.inr e)) 1)) * MX A D η * diagonal (Sum.elim ε fun f => ew M (η (.inl f)) 1))).trans ?_)
  --> ⊢ (MX (image (fun x => x + 1) A) D η).submatrix ⇑((Equiv.addRight 1).sumCongr (Equiv.refl (Fin k))) ⇑((Equiv.addRight 1).sumCongr (Equiv.refl (Fin k))) = diagonal (ε ⊕ᵥ fun e => (starRingEnd ℂ) (ew M (↑(η (Sum.inr e))) 1)) * MX A D η * diagonal (ε ⊕ᵥ fun f => ew M (↑(η (Sum.inl f))) 1)
  · ext (t | e) (s | f) <;> simp [MX, msk, aA, aw, b, c, apply_ite conj, a] <;> (try have := ew_conj (M := M) (η (.inr e)) 1) <;> clear b c <;> grind
  --> ⊢ (diagonal (ε ⊕ᵥ fun e => (starRingEnd ℂ) (ew M (↑(η (Sum.inr e))) 1)) * MX A D η * diagonal (ε ⊕ᵥ fun f => ew M (↑(η (Sum.inl f))) 1)).det = …
  have : (∏ t, ε t) * ∏ t, ε t = 1 := by simp [← prod_mul_distrib, a]
  simp [sp1, VX]; clear * - this; /-> ⊢ ((∏ a₁, ε a₁) * ∏ e, …) * (MX A D η).det * ((∏ a₁, ε a₁) * ∏ f, ew M (↑(η (Sum.inl f))) 1) = ((∏ f, ew M (↑(η (Sum.inl f))) 1) * ∏ e, (starRingEnd ℂ) (ew M (↑(η (Sum.inr e))) 1)) * (MX A D η).det -/ grind
lemma ew_orth2 (e f : FM) : ∑ t : FM, conj (ew M e t) * ew M f t = if e = f then (M : ℂ) else 0 := by
  have := (mul_eq_one_comm (a := of fun t j : FM => ew M j t) (b := (M : ℂ)⁻¹ • of fun j t : FM => conj (ew M j t))).1 (by
    --> ⊢ ((of fun t j => ew M ↑j ↑t) * (↑M)⁻¹ • of fun j t => (starRingEnd ℂ) (ew M ↑j ↑t)) = 1
    rw [Matrix.mul_smul]; ext; /-> ⊢ ((↑M)⁻¹ • ((of fun t j => ew M ↑j ↑t) * of fun j t => (starRingEnd ℂ) (ew M ↑j ↑t))) i✝ j✝ = 1 i✝ j✝ -/ simp [Matrix.mul_apply, ew_orth, one_apply, NeZero.ne M])
  --> this : (((↑M)⁻¹ • of fun j t => (starRingEnd ℂ) (ew M ↑j ↑t)) * of fun t j => ew M ↑j ↑t) = 1
  rw [Matrix.smul_mul, inv_smul_eq_iff₀ (NeZero.ne _)] at this
  --> this : ((of fun j t => (starRingEnd ℂ) (ew M ↑j ↑t)) * of fun t j => ew M ↑j ↑t) = ↑M • 1
  simpa [Matrix.mul_apply, one_apply] using congrFun₂ this e f
lemma D0_diag (e f) (h : e ≠ f) : D0 e f = 0 := by
  rw [← mul_zero (√(wdat e) * √(wdat f) * -TT f / M), ← (ew_orth2 e f).trans (if_neg h), Finset.mul_sum, D0]; congr! 1; simp [aw]; /-> a✝ : x✝ ∈ univ  ⊢ ↑√(wdat ↑e) * (starRingEnd ℂ) (ew M ↑e ↑x✝) * (-TT f / ↑M * (↑√(wdat ↑f) * ew M ↑f ↑x✝)) = -(↑√(wdat ↑e) * ↑√(wdat ↑f) * TT f) / ↑M * ((starRingEnd ℂ) (ew M ↑e ↑x✝) * ew M ↑f ↑x✝) -/ ring
lemma Fv_shift {L} (k j η) : ∏ l, sp2 (ew M (η l : FM) 1) l = 1 ∨ (sys L).Fv ρ0 k j η = 0 := by
  rw [← mul_eq_mul_right_iff, one_mul, show (sys L).Fv ρ0 k j η = _ from congrArg (· η) (Fv_eq ρ0 k j)]
  --> ⊢ (∏ l, sp2 (ew M (↑(η l)) 1) l) * (∑ A, ρ0 A • (tp (VX A D0 k)) (VX A D0 j)).ofLp η = (∑ A, ρ0 A • (tp (VX A D0 k)) (VX A D0 j)).ofLp η
  conv_rhs => rw [← (Equiv.addRight 1).finsetCongr.sum_comp]
  --> ⊢ … = (∑ i, ρ0 ((Equiv.finsetCongr (Equiv.addRight 1)) i) • (tp (VX ((Equiv.finsetCongr (Equiv.addRight 1)) i) D0 k)) (VX ((Equiv.finsetCongr (Equiv.addRight 1)) i) D0 j)).ofLp η
  simp [map_eq_image, VX_shift D0_diag, Finset.mul_sum, -image_add_right, ρ0, card_image_of_injective _ (add_left_injective _), sp2]; congr! 1; /-> x✝ : Finset FM;  a✝ : x✝ ∈ univ  ⊢ (long) -/ ring

def gm (n : ℕ) (t : ℕ → FM) : Matrix (Fin g) (Fin g) ℂ := of fun a b => if a.1 < n ∧ b.1 < n then gK (t a) (t b) else if a.1 = b then 1 else 0
def cv1 (N) (t : ℕ → FM) (e) (a : Fin g) := if a.1 < N then aw e (t a) else 0
def av1 (n N t e) (a : Fin g) := (if a.1 < n then 1 else -zeta * TT e) * cv1 N t e a
lemma VD_eq {t : ℕ → FM} {p : Fin n → FM} {u : Fin r → FM} (i : p.Injective) (hg : n + r ≤ g) (a : ∀ i : Fin n, t i = p i) (b : ∀ i : Fin r, t (n + i) = u i) :
    VD (univ.image p) u k = VB (gm (g := g) n t) (av1 n (n + r) t) (cv1 (n + r) t) k := by
  rw [VD, VX_aux, VB_emb (i.sumMap Function.injective_id) (by simp +contextual [msk, aA]), VB_emb ((Fin.castLE_injective hg).comp finSumFinEquiv.injective) fun x e => ?_]
  · congr 1
    --> ⊢ (fromBlocks (msk gK (image p univ)) 0 0 1).submatrix (Sum.map p id) (Sum.map p id) = (gm n t).submatrix (Fin.castLE hg ∘ ⇑finSumFinEquiv) (Fin.castLE hg ∘ ⇑finSumFinEquiv)
    · ext (_ | _) (_ | _) <;> simp [gm, msk, a, one_apply, Fin.ext_iff]; /-> val✝¹ : Fin n;  val✝ : Fin r  ⊢ ¬↑val✝¹ = n + ↑val✝ -/ zap
    --> ⊢ (fun x => (aA (image p univ) x ⊕ᵥ fun i => -↑zeta * TT x * aw x (u i)) ∘ Sum.map p id) = fun x => av1 n (n + r) t x ∘ Fin.castLE hg ∘ ⇑finSumFinEquiv
    all_goals ext _ (_ | _) <;> simp [av1, cv1, aA, a, b, Nat.lt_add_right]
  --> x : Fin g;  e : ¬∃ a, (Fin.castLE hg ∘ ⇑finSumFinEquiv) a = x
  --> ⊢ (∀ (j : Fin g), gm n t x j = if x = j then 1 else 0) ∧ ∀ (e : FM), av1 n (n + r) t e x = 0
  have : ¬ x.1 < n + r := fun k => e ⟨finSumFinEquiv.symm ⟨_, k⟩, by simp⟩
  simp [gm, av1, cv1, this, Fin.val_inj, show ¬ x.1 < n by omega]

end Hub
end
end

section -- H.One

noncomputable section
namespace Hub
open Finset Matrix
open scoped BigOperators ComplexConjugate
set_option autoImplicit false
set_option maxHeartbeats 400000
open Numerics Chance
seal randint cvt fl
variable {α E : Type} [Fintype α] [DecidableEq α] [AddCommGroup E] [Module ℝ E] [Module ℚ≥0 E] {k j n r a : ℕ} {A : Finset FM} {X : Draw → ℝ} {v R l : ℝ}
@[simp] lemma abs_sgn (n) : |sgn n| = 1 := by simp [sgn_eq]
lemma sum_dm (a b) (f : ℕ → E) : ∑ c ∈ range (a * b), f c = ∑ y ∈ range a, ∑ x ∈ range b, f (y * b + x) := by
  induction a <;> simp [add_mul, sum_range_add, *]
lemma dm_eq {x b : ℕ} (y) (h : x < b) : (y * b + x) / b = y ∧ x % b = x := by simp [add_comm, Nat.add_mul_div_right, h.pos, h, Nat.mod_eq_of_lt]
@[simp] lemma rfin_tl (d i) : (rfin M (tl d) i).1 = randint d (i + 1) M := by simp [rfin, randint, uniform, tl]
def tms (v) (d) (x : Fin v) (i : Fin 36) := rfin M d (i + 36 * x)
lemma unif_tms (v) : Unif (tms v) := (unif M (j := fun p : Fin v × Fin 36 => p.2 + 36 * p.1) fun _ _ _ => by grind).equiv (.curry ..)
lemma tim_eq (v) [NeZero v] (d x i) : tim d v x i = tms v (tl d) (.ofNat v x) (.ofNat 36 i) := by simp [tim, tms]
def Lo1 (X : Draw → ℝ) (v R : ℝ) := (∃ Y, Low Y v ∧ ∀ d, X d = Y (tl d)) ∧ ∀ d, X d ≤ R
lemma Unif.lo1 {p : Draw → α} (h : Unif p) {G : α → ℝ} (e : ∀ d d', p (tl d) = p (tl d') → X d = X d') (k : ∀ d, G (p (tl d)) ≤ X d ∧ X d ≤ R) : Lo1 X (𝔼 t, G t) R :=
  have ⟨F, a, b⟩ := factor_le e (k · |>.1)
  ⟨⟨_, ⟨_, h.mean F, expect_le_expect fun _ _ => a _⟩, congrFun b⟩, (k · |>.2)⟩
lemma Lo1.low (h : Lo1 X v R) : Low X v := have ⟨_, ⟨_, a, b⟩, c⟩ := h.1; ⟨_, funext c ▸ a.comp hd_tl.r, b⟩
lemma Lo1.ub (h : Lo1 X v R) (l0 : 0 < l) {c : ℝ} : Ub l (fun d => if n = 0 ∨ n ≤ l * (R - c) then R else
    c - Real.log (∏ i ∈ range n, (1 + l / n * c - l / n * X (part d i))) / l) v := h.low.blk h.2 l0
lemma ex_cons (F : (Fin (n + 1) → α) → E) : 𝔼 t, F t = 𝔼 x, 𝔼 t, F (vecCons x t) :=
  (Fintype.expect_equiv (Fin.consEquiv _) _ F fun _ => rfl).symm.trans (expect_product ..)
lemma ex_div {w} {F : (Fin (n + 1) → FM) → ℝ} {f : ℕ → ℝ} (h : M % w = 0) (k : ∀ x, 𝔼 t, F (vecCons x t) = f (x / w)) : 𝔼 t, F t = 𝔼 c ∈ range (M / w), f c := by
  simp only [ex_cons F, k]; rw [ex_eq, ← sum_range (f <| · / w), Fintype.card_fin, expect_eq_sum_div_card]
  --> ⊢ (↑M)⁻¹ • ∑ i ∈ range M, f (i / w) = (∑ i ∈ range (M / w), f i) / ↑(#(range (M / w)))
  have : w ≠ 0 := by rintro rfl; /-> h : M % 0 = 0;  k : ∀ (x : FM), 𝔼 t, F (vecCons x t) = f (↑x / 0)  ⊢ False -/ simp [NeZero.ne] at h
  conv_lhs => rw [← Nat.div_mul_cancel (Nat.dvd_of_mod_eq_zero h), sum_dm]
  --> ⊢ (↑(M / w * w))⁻¹ • ∑ y ∈ range (M / w), ∑ x ∈ range w, f ((y * w + x) / w) = …
  simp [sum_range (n := w), dm_eq, ← Finset.mul_sum]; /-> ⊢ (↑w)⁻¹ * (↑(M / w))⁻¹ * (↑w * ∑ i ∈ range (M / w), f i) = (∑ i ∈ range (M / w), f i) / ↑(M / w) -/ zap
lemma Lo1.cvx (H : Lo1 X v R) (h : Facts) (c) (ha : a < 4096) : Lo1 (fun d => cvx d (X d) c a) v (R + |c| * (cvj a + 1 : ℕ) * 65535) := by
  unfold Numerics.cvx; split_ifs; /-> h✝ : a = 0  ⊢ Lo1 (fun d => X d) v (R + |c| * ↑(cvj a + 1) * 65535) -/ exact ⟨H.1, fun d => le_add_of_le_of_nonneg (H.2 d) (by positivity)⟩
  --> h✝ : ¬a = 0  ⊢ Lo1 (fun d => X d - cv d c a) v (R + |c| * ↑(cvj a + 1) * 65535)
  let F (t : Fin 6 → FM) : ℝ := let f (i) := t i / cvw a i; cvt a (f 0) (f 1) (f 2) (f 3) (f 4) (f 5)
  have b (t) : F t ≤ 65535 := by simp [F, cvt]
  have e : 𝔼 t, F t = cva a := by
    let S (i) := range (M / cvw a i)
    trans 𝔼 p ∈ S 0, 𝔼 q ∈ S 1, 𝔼 r ∈ S 2, 𝔼 s ∈ S 3, 𝔼 t ∈ S 4, 𝔼 u ∈ S 5, (cvt a p q r s t u : ℝ)
    --> ⊢ 𝔼 t, F t = 𝔼 p ∈ S 0, 𝔼 q ∈ S 1, 𝔼 r ∈ S 2, 𝔼 s ∈ S 3, 𝔼 t ∈ S 4, 𝔼 u ∈ S 5, ↑(cvt a p q r s t u)
    · iterate 6 refine ex_div (h.cv a ha _ (by simp)).1 fun _ => ?_
      --> x✝⁵ x✝⁴ x✝³ x✝² x✝¹ x✝ : FM
      --> ⊢ 𝔼 t, F (vecCons x✝⁵ (vecCons x✝⁴ (vecCons x✝³ (vecCons x✝² (vecCons x✝¹ (vecCons x✝ t)))))) = ↑(cvt a (↑x✝⁵ / cvw a 0) (↑x✝⁴ / cvw a 1) (↑x✝³ / cvw a 2) (↑x✝² / cvw a 3) (↑x✝¹ / cvw a 4) (↑x✝ / cvw a 5))
      simp [F]
    --> ⊢ 𝔼 p ∈ S 0, 𝔼 q ∈ S 1, 𝔼 r ∈ S 2, 𝔼 s ∈ S 3, 𝔼 t ∈ S 4, 𝔼 u ∈ S 5, ↑(cvt a p q r s t u) = cva a
    simp [S, cva, expect_eq_sum_div_card, ← sum_div]; zap
  have m := (unif M (j := fun i : Fin 6 => cvi a i) (.of_lt_imp_ne fun i j e => (h.cv a ha j j.2).2 i e)).mean
    fun t => ∑ i ∈ range (cvj a + 1), F (t + fun _ => .ofNat M (i * (cvm a / (cvj a + 1)))) - (cvj a + 1 : ℕ) * cva a
  --> m : Mean (fun d => ∑ i ∈ range (cvj a + 1), F ((fun i => rfin M d (cvi a ↑i)) + fun x => Fin.ofNat M (i * (cvm a / (cvj a + 1)))) - ↑(cvj a + 1) * cva a) (𝔼 t, (∑ i ∈ range (cvj a + 1), F (t + fun x => Fin.ofNat M (i * (cvm a / (cvj a + 1)))) - ↑(cvj a + 1) * cva a))
  simp only [expect_sub_distrib, expect_sum_comm, show ∀ c, 𝔼 t, F (t + c) = _ from fun c => Fintype.expect_equiv (.addRight c) _ F fun _ => rfl, e] at m
  --> m : Mean … (∑ x ∈ range (cvj a + 1), cva a - 𝔼 i, ↑(cvj a + 1) * cva a)
  obtain ⟨Y, ⟨μ, p, q⟩, r⟩ := H.1
  --> Y : Draw → ℝ;  r : ∀ (d : Draw), X d = Y (tl d);  μ : ℝ;  p : Mean Y μ;  q : v ≤ μ
  refine ⟨⟨_, ⟨_, p.add (m.mul (-c)), by simpa⟩, fun d => ?_⟩, fun d => ?_⟩
  --> d : Draw
  --> ⊢ (fun d => X d - cv d c a) d = Y (tl d) + -c * (∑ i ∈ range (cvj a + 1), F ((fun i => rfin M (tl d) (cvi a ↑i)) + fun x => Fin.ofNat M (i * (cvm a / (cvj a + 1)))) - ↑(cvj a + 1) * cva a)
  · simp [r, cv, F, Fin.val_add, ← sub_eq_add_neg, -mul_eq_mul_left_iff]
  --> d : Draw  ⊢ (fun d => X d - cv d c a) d ≤ R + |c| * ↑(cvj a + 1) * 65535
  beta_reduce; grw [H.2, sub_eq_add_neg, neg_le_abs, cv]; simp only [abs_mul, mul_assoc]; gcongr
  rw [← e, Nat.cast_sum]
  exact abs_sub_le_of_nonneg_of_le (by positivity) ((sum_le_card_nsmul _ _ (65535 : ℝ) (by simp [cvt])).trans (by simp)) (by positivity) (by grw [expect_le univ_nonempty fun t _ => b t])

def dA (A) := (pmin gK A).re
def F0 := ∑ A, ρ0 A * dA A ^ 2
def gd (A : Finset FM) := #A < 12 ∧ ∀ k, ‖VX A 0 k‖ ≤ k.factorial * th #A k
open Classical in
def bad (A : Finset FM) : ℝ := if gd A then 0 else 1
def eps (n) := 𝔼 t : Fin n → FM, lift bad t
def et1 := ∑ n ∈ range 9, gw (3 + n) * eps (3 + n)
lemma eps_mem (n) : 0 ≤ eps n ∧ eps n ≤ 1 :=
  ⟨expect_nonneg fun _ _ => by unfold lift bad; positivity, expect_le univ_nonempty fun _ _ => by unfold lift bad; /-> ⊢ (if Function.Injective x✝¹ then if gd (image x✝¹ univ) then 0 else 1 else 0) ≤ 1 -/ grind⟩
lemma card_im {t : Fin n → FM} (i : t.Injective) : #(univ.image t) = n := by simp [card_image_of_injective _ i]
lemma big_null (G : Finset FM → E) (A) (h : M + 1 ≤ #A) : G A = 0 := by have := A.card_le_univ; simp at this; /-> this : #A ≤ M -/ omega
variable (h : Facts)
include h
lemma dA_eq (A) : pmin gK A = dA A := by rw [eq_comm, dA, ← Complex.conj_eq_iff_re, map_pmin]; congr 1; ext; /-> i✝ j✝ : Fin M  ⊢ gK.map (⇑(starRingEnd ℂ)) i✝ j✝ = gK i✝ j✝ -/ simp [gK_eq h]
lemma gk_c (t s : FM) : gk (t + M - s) = gK t s := by rw [gk_eq, (gK_eq h t s).1]
lemma db_pos (e : a < 16) (n) : 0 ≤ db a n := by obtain ⟨_, _, -⟩ := h.vario a (by rw [NR]; omega) (min n 8) (by omega); rw [db]; /-> left✝¹ : 0 ≤ va a (min n 8);  left✝ : 0 ≤ vb a (min n 8)  ⊢ 0 ≤ if n = 0 then 1 else ((if n = 1 then 0.4 else if n = 2 then 1.02 else 0.749) + va a (min n 8) + vb a (min n 8) * ↑M / ↑n) ^ n / 4 -/ positivity
lemma Lb_pos (a r k) : 0 ≤ Lb a r k := by
  induction r generalizing k with
  --> ⊢ 0 ≤ Lb a 0 k
  | zero => rw [Lb, if_pos rfl, th]; split_ifs; have := h.yv a ‹_›; /-> h✝ : a < 16;  this : 0 < yv a  ⊢ 0 ≤ ↑k.factorial * (1 / yv a ^ k) -/ zap
  --> ih : ∀ (k : ℕ), 0 ≤ Lb a r k  ⊢ 0 ≤ Lb a (r + 1) k
  | succ r ih => rw [Lb, Tn]; have := ih k; have := ih (k - 1); simp; /-> this✝ : 0 ≤ Lb a r k;  this : 0 ≤ Lb a r (k - 1)  ⊢ 0 ≤ Lb a r k + ↑zeta * (√W0 * √(∑ j ∈ range M, Numerics.sq (Tt j 0) (Tt j 1) * wdat j)) * ↑k ^ 2 * Lb a r (k - 1) -/ positivity
lemma VX_db (ha : a < 16) (k) : ‖VX A 0 k‖ ≤ db a #A * Lb a 0 k := by
  have y := h.yv a ha; have := db_pos h ha #A
  --> y : 0 < yv a;  this : 0 ≤ db a #A
  rw [Lb, if_pos rfl, if_pos ha, show VX A 0 k = VB (msk gK A) (aA A) (aA A) k from rfl]
  --> ⊢ ‖VB (msk gK A) (aA A) (aA A) k‖ ≤ db a #A * (↑k.factorial * (1 / yv a ^ k))
  by_cases hk : Fintype.card FM < k; rw [VB_zero hk, norm_zero]; /-> hk : Fintype.card FM < k  ⊢ 0 ≤ db a #A * (↑k.factorial * (1 / yv a ^ k)) -/ positivity
  --> hk : ¬Fintype.card FM < k
  let f (j : FM) := cx (gh j) - ⟨eta / M, -(1 / Om j)⟩
  let G := two2 gK ((yv a : ℂ) • line 1) ((-yv a : ℂ) • line 1) gKᴴ
  have b := (vario h (a := a) (by rw [NR]; omega)).bound ![eta, -eta] (by simp [h.model]) (fun j => !![f j, yv a * wdat j; yv a * wdat j, -conj (f j)])
    (fun j i => by rw [rad, if_pos ha, sq_norm, Complex.sq_norm, show gx j = ‖f j‖ by rw [gx, ← sub_neg_eq_add]; /-> j : Fin M;  i : Fin (Nat.succ 0).succ  ⊢ √(Numerics.sq (gh (↑j) 0 - eta / ↑M) (gh (↑j) 1 - -(1 / Om ↑j))) = ‖f j‖ -/ rfl]
                   --> j : Fin M;  i : Fin (Nat.succ 0).succ
                   --> ⊢ ∑ y, ‖!![f j, ↑(yv a) * ↑(wdat ↑j); ↑(yv a) * ↑(wdat ↑j), -(starRingEnd ℂ) (f j)] i y‖ ^ 2 ≤ Complex.normSq { re := ‖f j‖, im := yv a * wdat ↑j }
                   fin_cases i <;> simp [← pow_two, mul_pow, add_comm]) (of fun i j => (-1) ^ i.1.1 * G i j) (fun i j t s => by
      --> i j : Fin (Nat.succ 0).succ;  t s : Fin M
      --> ⊢ of (fun i j => (-1) ^ ↑i.1 * G i j) (i, t) (j, s) = (if i = j then Sm M t s + if t = s then ↑(![eta, -eta] i) else 0 else 0) + kern (fun x => !![f x, ↑(yv a) * ↑(wdat ↑x); ↑(yv a) * ↑(wdat ↑x), -(starRingEnd ℂ) (f x)] i j) t s
      rw [← kern_S h]
      --> ⊢ … = (if i = j then kern (fun j => { re := ![eta, -eta] i / ↑M, im := -(1 / Om ↑j) }) t s else 0) + …
      fin_cases i <;> fin_cases j <;> simp [G, two2, line, gK, kern, ← sum_add_distrib, Finset.mul_sum, ← sum_neg_distrib, -sum_neg_distrib] <;>
        congr! 1 <;> (try simp [f, Complex.mk_eq_add_mul_I]) <;> ring) (slices.symm ![A, A])
  --> b : ‖pmin (of fun i j => (-1) ^ ↑i.1 * G i j) (slices.symm ![A, A])‖ ≤ ∏ x, db a #(slices (slices.symm ![A, A]) x)
  erw [pmin, det_mul_column (fun i : slices.symm ![A, A] => (-1) ^ i.1.1.1) (G.submatrix _ _), ← pmin.eq_1, pmin_msk, ← det_submatrix_equiv_self e2] at b
  --> b : ‖(∏ i, (-1) ^ ↑(↑i).1) * ((msk G (slices.symm ![A, A])).submatrix ⇑e2 ⇑e2).det‖ ≤ …
  rw [show submatrix _ _ _ = B2 (msk gK A) (msk gK A) (aA A) (aA A) (aA A) (aA A) (yv a) (yv a) by
    ext (t | t) (s | s) <;> by_cases p : t ∈ A <;> by_cases q : s ∈ A <;> simp [G, B2, msk, two2, slices, line_eq h, aA, Finset.mul_sum, p, q, eq_comm], VB_poly] at b
  --> b : ‖(∏ i, (-1) ^ ↑(↑i).1) * ∑ k ∈ range (Fintype.card (Fin M) + 1), inner ℂ (VB (msk gK A) (aA A) (aA A) k) (VB (msk gK A) (aA A) (aA A) k) / ↑k.factorial ^ 2 * (↑(yv a) * ↑(yv a)) ^ k‖ ≤ …
  simp [-RCLike.ofReal_eq_complex_ofReal] at b; norm_cast at b
  --> b : ‖∑ i ∈ range (M + 1), ‖VB (msk gK A) (aA A) (aA A) i‖ ^ 2 / ↑(i.factorial ^ 2) * (yv a * yv a) ^ i‖ ≤ db a #A * db a #A
  grw [← Real.le_norm_self, ← single_le_sum (a := k) (by intros; positivity) (by simpa using hk)] at b
  --> b : ‖VB (msk gK A) (aA A) (aA A) k‖ ^ 2 / ↑(k.factorial ^ 2) * (yv a * yv a) ^ k ≤ db a #A * db a #A
  rw [← sq_le_sq₀ (norm_nonneg _) (by positivity)]; grw [mul_pow, pow_two (db ..), ← b]; push_cast [mul_pow]; apply Eq.le; /-> ⊢ ‖VB (msk gK A) (aA A) (aA A) k‖ ^ 2 = ‖VB (msk gK A) (aA A) (aA A) k‖ ^ 2 / ↑k.factorial ^ 2 * (yv a ^ k * yv a ^ k) * (↑k.factorial ^ 2 * (1 / yv a ^ k) ^ 2) -/ zap
lemma aw_sq (e t) : ‖aw e t‖ ^ 2 = wdat e := by simp [aw, (w_pos h e).le]
lemma n2_eq (t) : n2 (aw · t) = √W0 ∧ n2 (conj <| aw · t) = √W0 ∧ ∀ c, √W0 * n2 (fun e => c * TT e * aw e t) = ‖c‖ * Tn := by
  simp [n2, mul_pow, aw_sq h, W0, Tn, sum_range, mul_assoc, ← Finset.mul_sum]; simp only [Complex.sq_norm]; /-> ⊢ ∀ (c : ℂ), √(∑ i, wdat ↑i) * (‖c‖ * √(∑ x, Complex.normSq (TT x) * wdat ↑x)) = ‖c‖ * (√(∑ i, wdat ↑i) * √(∑ i, Numerics.sq (Tt (↑i) 0) (Tt (↑i) 1) * wdat ↑i)) -/ exact fun _ => mul_left_comm ..
lemma VD_le (e : ∀ k, ‖VX A 0 k‖ ≤ v * Lb a 0 k) (u : Fin r → FM) (k) : ‖VD A u k‖ ≤ v * Lb a r k := by
  induction r generalizing k with
  --> u : Fin 0 → FM  ⊢ ‖VD A u k‖ ≤ v * Lb a 0 k
  | zero => exact e k
  | succ r ih =>
    --> ih : ∀ (u : Fin r → FM) (k : ℕ), ‖VD A u k‖ ≤ v * Lb a r k;  u : Fin (r + 1) → FM
    --> ⊢ ‖VD A u k‖ ≤ v * Lb a (r + 1) k
    simp only [VD, Fin.sum_univ_castSucc] at ih ⊢
    --> ih : ∀ (u : Fin r → FM) (k : ℕ), ‖VX A (fun e f => ∑ i, (starRingEnd ℂ) (aw e (u i)) * (-↑zeta * TT f * aw f (u i))) k‖ ≤ v * Lb a r k
    --> ⊢ ‖VX A (fun e f => ∑ i, (starRingEnd ℂ) (aw e (u i.castSucc)) * (-↑zeta * TT f * aw f (u i.castSucc)) + (starRingEnd ℂ) (aw e (u (Fin.last r))) * (-↑zeta * TT f * aw f (u (Fin.last r)))) k‖ ≤ v * Lb a (r + 1) k
    grw [VX_rank, norm_add_le, ih, Lb.eq_1 a (r + 1)]
    --> ⊢ v * Lb a r k + ‖∑ e, ∑ f, WithLp.toLp 2 fun η => (starRingEnd ℂ) (aw (η (Sum.inr e)) (u (Fin.last r))) * (-↑zeta * TT (η (Sum.inl f)) * aw (η (Sum.inl f)) (u (Fin.last r))) * (MX A (fun e f => …) η).adjugate (Sum.inr f) (Sum.inr e)‖ ≤ v * if r + 1 = 0 then ↑k.factorial * if a < 16 then 1 / yv a ^ k else th (a - 16) k else Lb a (r + 1 - 1) k + ↑zeta * Tn * ↑k ^ 2 * Lb a (r + 1 - 1) (k - 1)
    cases k; /-> ⊢ v * Lb a r 0 + … ≤ v * if r + 1 = 0 then ↑(Nat.factorial 0) * if a < 16 then 1 / yv a ^ 0 else th (a - 16) 0 else Lb a (r + 1 - 1) 0 + ↑zeta * Tn * ↑0 ^ 2 * Lb a (r + 1 - 1) (0 - 1) -/ simp
    --> ⊢ v * Lb a r (n✝ + 1) + … ≤ v * if r + 1 = 0 then ↑(n✝ + 1).factorial * if a < 16 then 1 / yv a ^ (n✝ + 1) else th (a - 16) (n✝ + 1) else Lb a (r + 1 - 1) (n✝ + 1) + ↑zeta * Tn * ↑(n✝ + 1) ^ 2 * Lb a (r + 1 - 1) (n✝ + 1 - 1)
    grw [norm_sum_le_of_le _ fun _ _ => norm_sum_le_of_le _ fun _ _ => (adj_norm _ (conj <| aw · _) (fun e => _ * TT e * aw e _) ..).trans_le (mul_le_mul_of_nonneg_left (ih ..) (by unfold n2; /-> x✝³ : Fin (n✝ + 1);  x✝² : x✝³ ∈ univ;  x✝¹ : Fin (n✝ + 1);  x✝ : x✝¹ ∈ univ  ⊢ 0 ≤ √(∑ i, ‖(fun x => (starRingEnd ℂ) (aw x (u (Fin.last r)))) i‖ ^ 2) * √(∑ i, ‖(fun e => -↑zeta * TT e * aw e (u (Fin.last r))) i‖ ^ 2) -/ positivity))]
    --> ⊢ v * Lb a r (n✝ + 1) + ∑ b, ∑ b, ((n2 fun x => (starRingEnd ℂ) (aw x (u (Fin.last r)))) * n2 fun e => -↑zeta * TT e * aw e (u (Fin.last r))) * (v * Lb a r n✝) ≤ …
    simp only [n2_eq h]; simp; /-> ⊢ v * Lb a r (n✝ + 1) + (↑n✝ + 1) * ((↑n✝ + 1) * (↑zeta * Tn * (v * Lb a r n✝))) ≤ v * (Lb a r (n✝ + 1) + ↑zeta * Tn * (↑n✝ + 1) ^ 2 * Lb a r n✝) -/ zap
lemma VV_le (A k j) : ‖VV A (kk k j) k‖ ≤ sb #A k j := by
  simp only [sb, Th, Finset.mul_sum]; refine norm_sum_le_of_le _ fun r _ => ?_
  --> r : ℕ;  x✝ : r ∈ range (kk k j)
  --> ⊢ ‖cr (kk k j) r • 𝔼 u, VD A u k‖ ≤ db (ya (min (#A) 63) k % 16) #A * (|cr (kk k j) r| * Lb (ya (min (#A) 63) k % 16) r k)
  grw [norm_smul, ex_norm (VD_le h (VX_db h (Nat.mod_lt (ya (min #A 63) k) (by simp))) · k)]; /-> ⊢ ‖cr (kk k j) r‖ * 𝔼 i, db (ya (min (#A) 63) k % 16) #A * Lb (ya (min (#A) 63) k % 16) r k ≤ … -/ simp [mul_left_comm]

lemma gchk_gd {d T} (hn : n < 12) (z : gchk d n T = 0) (t : ℕ → FM) (e : ∀ i : Fin n, (if T = M then tim d 1 0 i else i * T) = t i) : lift bad (fun i : Fin n => t i) = 0 := by
  refine ite_eq_right_iff.2 fun i => if_pos ⟨by rwa [card_im i], fun k => ?_⟩
  --> i : Function.Injective fun i => t ↑i;  k : ℕ
  --> ⊢ ‖VX (image (fun i => t ↑i) univ) 0 k‖ ≤ ↑k.factorial * th (#(image (fun i => t ↑i) univ)) k
  rw [card_im i, ← VD_zero ![], VD_eq (g := n) (t := t) i (by rfl) (by simp) (by simp)]
  --> ⊢ ‖VB (gm n t) (av1 n (n + 0) t) (cv1 (n + 0) t) k‖ ≤ ↑k.factorial * th n k
  obtain hk | hk := lt_or_ge n k; rw [VB_zero (by simpa), norm_zero, th]; /-> hk : n < k  ⊢ 0 ≤ ↑k.factorial * if k ≤ n then |thd n k| else 0 -/ positivity
  --> hk : k ≤ n
  unfold gchk at z; extract_lets tm same dt at z
  --> tm : ℕ → ℕ;  same : ℕ;  dt : ℕ → ℝ
  --> z : (if same ≠ 0 then 0 else if ∏ i ∈ range n, gchk.su n tm i i = 0 then 1 else ∑ k ∈ range (n + 1), if (∏ i ∈ range n, gchk.su n tm i i) * ∑ a ∈ range (n + 1), iv n k a * dt a ≤ ↑n.factorial * th n k ^ 2 then 0 else 1) = 0
  change ∀ i : Fin n, tm i = _ at e
  --> e : ∀ (i : Fin n), tm ↑i = ↑(t ↑i)
  rw [if_neg (not_not.2 ((same_iff _ _ _ (by simp [e, Fin.val_inj])).2 i))] at z
  --> z : (if ∏ i ∈ range n, gchk.su n tm i i = 0 then 1 else …) = 0
  split_ifs at z with p
  --> p : ¬∏ i ∈ range n, gchk.su n tm i i = 0;  z : (∑ k ∈ range (n + 1), …) = 0
  replace z := sum_eq_zero_iff.1 z k (by simpa)
  --> z : (if … then 0 else 1) = 0
  simp only [ite_eq_left_iff, one_ne_zero, imp_false, not_not, Finset.mul_sum, mul_left_comm _ (iv ..)] at z
  --> z : ∑ x ∈ range (n + 1), iv n k x * ((∏ i ∈ range n, gchk.su n tm i i) * dt x) ≤ ↑n.factorial * th n k ^ 2
  rw [← sq_le_sq₀ (norm_nonneg _) (by rw [th]; positivity), ← inner_self_eq_norm_sq (𝕜 := ℂ), VB_iv h hn hk (dt := fun a => (∏ i ∈ range n, gchk.su n tm i i) * dt a) fun a => ⟨1, a, one_mul _, ?_⟩]
  --> ⊢ RCLike.re ↑(↑k.factorial ^ 2 * ((∑ i ∈ range (n + 1), iv n k i * ((∏ i ∈ range n, gchk.su n tm i i) * dt i)) / ↑n.factorial)) ≤ (↑k.factorial * th n k) ^ 2
  · rw [RCLike.re_to_complex, Complex.ofReal_re]; grw [z]; apply Eq.le; /-> ⊢ ↑k.factorial ^ 2 * (↑n.factorial * th n k ^ 2 / ↑n.factorial) = (↑k.factorial * th n k) ^ 2 -/ zap
  --> a : ℕ
  --> ⊢ ↑((∏ i ∈ range n, gchk.su n tm i i) * dt a) = (B2 (gm n t) (gm n t) (av1 n (n + 0) t) (cv1 (n + 0) t) (av1 n (n + 0) t) (cv1 (n + 0) t) 1 ↑a).det
  let W (i j) := if n ≤ i ∧ n ≤ j then a * kn 1 (tm (i - n)) (tm (j - n)) 0 else 0
  have := ndet_lu (n := n) (m := n) (T := fun i j => W i j + gchk.su n tm i j) (A := fun i j => W i j + if i < n then if j < n then kn 1 (tm i) (tm j) 0 else
    -gk (tm i + M - tm (j - n)) else if j < n then gk (tm j + M - tm (i - n)) else 0) (fun i j => by
      --> i j : ℕ
      --> ⊢ W i j + gchk.su n tm i j = have s := (W i j + if i < n then if j < n then kn 1 (tm i) (tm j) 0 else -gk (tm i + M - tm (j - n)) else if j < n then gk (tm j + M - tm (i - n)) else 0) - ∑ k ∈ range (min (min i j) n), (W i k + gchk.su n tm i k) * (W k j + gchk.su n tm k j); if j < min i n then s / (W j j + gchk.su n tm j j) else s
      rw [gchk.su, sum_congr rfl fun k e => show _ = (W i k + gchk.su n tm i k) * (W k j + gchk.su n tm k j) by simp [W, show ¬ n ≤ k by simp at e; /-> e : k < i ∧ k < j ∧ k < n -/ omega]]
      clear * -; simp only [W]; grind) (by simpa [prod_range, W, not_le.2] using p)
  --> this : (ndet (n + n) fun i j => W i j + if i < n then if j < n then kn 1 (tm i) (tm j) 0 else -gk (tm i + M - tm (j - n)) else if j < n then gk (tm j + M - tm (i - n)) else 0) = (∏ i ∈ range n, (W i i + gchk.su n tm i i)) * ndet n fun i j => W (n + i) (n + j) + gchk.su n tm (n + i) (n + j)
  rw [show ndet n _ = dt a from .trans (by simp [W]) (let en (i j) := a * kn 1 (tm i) (tm j) 0 + gchk.su n tm (n + i) (n + j); (ndet_eq n (A := en) (gchk.lu.eq_1 en)).symm)] at this
  --> this : (ndet (n + n) fun i j => W i j + if i < n then if j < n then kn 1 (tm i) (tm j) 0 else -gk (tm i + M - tm (j - n)) else if j < n then gk (tm j + M - tm (i - n)) else 0) = (∏ i ∈ range n, (W i i + gchk.su n tm i i)) * dt a
  simp only [prod_congr rfl fun i (e : i ∈ range n) => show W i i + gchk.su n tm i i = gchk.su n tm i i by simp [W, (mem_range.1 e).not_ge]] at this
  --> this : … = (∏ i ∈ range n, gchk.su n tm i i) * dt a
  rw [← this, ndet_two (B := B2 (gm n t) (gm n t) (av1 n n t) (cv1 n t) (av1 n n t) (cv1 n t) 1 a * fromBlocks 1 (-1) 1 0 * fromBlocks 1 0 1 1)]; /-> ⊢ (B2 (gm n t) (gm n t) (av1 n n t) (cv1 n t) (av1 n n t) (cv1 n t) 1 ↑a * fromBlocks 1 (-1) 1 0 * fromBlocks 1 0 1 1).det = … -/ simp
  rintro (i | i) (j | j) <;> simp [W, B2, fromBlocks_multiply, not_le.2, e, gm, av1, cv1, gk_eq, gK_eq h, ← ((kl_one h).1 _ _).1, line_eq h, Finset.mul_sum]
lemma gd_small (e : #A < 3) : gd A := h.small.elim fun d z => by
  --> ⊢ gd A
  have this (n) (e : n < 3) (t : FM) := gchk_gd h (by omega) (z.2 t t.2 n e) (if · = 0 then 0 else t) fun i => by
    --> n : ℕ;  e : n < 3;  t : FM;  i : Fin n
    --> ⊢ (if ↑t = M then tim d 1 0 ↑i else ↑i * ↑t) = ↑(if ↑i = 0 then 0 else t)
    obtain k | k : i.1 = 0 ∨ i.1 = 1 := by omega
    all_goals simp [k, t.2.ne]
  --> this : ∀ n < 3, ∀ (t : FM), (lift bad fun i => if ↑i = 0 then 0 else t) = 0
  simp only [lift, bad, ite_eq_right_iff, ite_eq_left_iff, one_ne_zero, imp_false, not_not] at this
  --> this : ∀ n < 3, ∀ (t : FM), (Function.Injective fun i => if ↑i = 0 then 0 else t) → gd (image (fun i => if ↑i = 0 then 0 else t) univ)
  have s {A : Finset FM} (g : gd A) (t) : gd (A.image (· + Fin.ofNat M t)) := by
    induction t with
    --> ⊢ gd (image (fun x => x + Fin.ofNat M 0) A)
    | zero => simpa
    | succ t ih =>
      --> ih : gd (image (fun x => x + Fin.ofNat M t) A)  ⊢ gd (image (fun x => x + Fin.ofNat M (t + 1)) A)
      rw [show A.image _ = (A.image (· + Fin.ofNat M t)).image (· + 1) by rw [image_image]; congr 1; ext; /-> x✝ : FM  ⊢ ↑(x✝ + Fin.ofNat M (t + 1)) = ↑(((fun x => x + 1) ∘ fun x => x + Fin.ofNat M t) x✝) -/ simp [Fin.val_add, add_assoc]]
      --> ⊢ gd (image (fun x => x + 1) (image (fun x => x + Fin.ofNat M t) A))
      generalize A.image (· + Fin.ofNat M t) = A at ih
      --> e : #A✝¹ < 3;  g : gd A✝;  A : Finset (Fin M);  ih : gd A  ⊢ gd (image (fun x => x + 1) A)
      simpa [gd, -image_add_right, card_image_of_injective _ (add_left_injective _), EuclideanSpace.norm_eq, VX_shift (D := 0), sp1] using ih
  interval_cases c : #A
  --> c : #A = 0;  e : 0 < 3
  · exact card_eq_zero.1 c ▸ this 0 e 0 nofun
  --> c : #A = 1;  e : 1 < 3
  · obtain ⟨t, rfl⟩ := card_eq_one.1 c; /-> t : FM;  c : #{t} = 1  ⊢ gd {t} -/ simpa [-image_add_right] using s (this 1 e 0 (Function.injective_of_subsingleton _)) t
  --> c : #A = 2;  e : 2 < 3
  obtain ⟨t, u, k, rfl⟩ := card_eq_two.1 c
  --> t u : FM;  k : t ≠ u;  c : #{t, u} = 2  ⊢ gd {t, u}
  simpa [-image_add_right, univ_fin2] using s (this 2 e (u - t) (.of_lt_imp_ne (by simpa [eq_sub_iff_add_eq]))) t
lemma bad_small (e : n < 3) (t : Fin n → FM) : lift bad t = 0 := ite_eq_right_iff.2 fun i => if_pos (gd_small h (by rwa [card_im i]))
lemma gw_pos (e : n < 12) : 0 < gw n := h.small.elim fun _ k => k.1 n e
lemma gblk_ub (l0 : 0 < l) (c) (e : n < 12) : Ub l (gblk · l c 0 0 (gw n) n) (gw n * eps n) := by
  have g := gw_pos h e
  --> g : 0 < gw n
  have := (unif_tms 1).lo1 (X := fun d => if gchk d n M = 0 then 0 else gw n) (R := gw n) (G := fun t => gw n * lift bad (t 0 ∘ Fin.castLE (n := n) (by omega)))
    (fun d d' k => by unfold gchk; rw [show tim d 1 0 = tim d' 1 0 by ext; rw [tim_eq, tim_eq, k]]) fun d => by
      --> d : Draw
      --> ⊢ (gw n * lift bad (tms 1 (tl d) 0 ∘ Fin.castLE ⋯) ≤ if gchk d n M = 0 then 0 else gw n) ∧ (if gchk d n M = 0 then 0 else gw n) ≤ gw n
      split_ifs with z; swap; unfold lift bad; /-> z : ¬gchk d n M = 0  ⊢ (gw n * if Function.Injective (tms 1 (tl d) 0 ∘ Fin.castLE ⋯) then if gd (image (tms 1 (tl d) 0 ∘ Fin.castLE ⋯) univ) then 0 else 1 else 0) ≤ gw n ∧ gw n ≤ gw n -/ split_ifs <;> zap
      --> z : gchk d n M = 0  ⊢ gw n * lift bad (tms 1 (tl d) 0 ∘ Fin.castLE ⋯) ≤ 0 ∧ 0 ≤ gw n
      rw [show lift bad (_ ∘ _) = 0 from gchk_gd h e z (fun i => rfin M (tl d) (i + 36 * (0 : Fin 1))) fun i => by simp [tim, Nat.mod_eq_of_lt (show i.1 < 36 by omega)]]; /-> ⊢ gw n * 0 ≤ 0 ∧ 0 ≤ gw n -/ simp [g.le]
  --> this : Lo1 (fun d => if gchk d n M = 0 then 0 else gw n) (𝔼 t, gw n * lift bad (t 0 ∘ Fin.castLE ⋯)) (gw n)
  rw [ex_cons] at this; simp only [cons_val_zero, Fintype.expect_const] at this
  --> this : Lo1 (fun d => if gchk d n M = 0 then 0 else gw n) (𝔼 x, gw n * lift bad (x ∘ Fin.castLE ⋯)) (gw n)
  rw [← mul_expect, expect_inj (Fin.castLE_injective _)] at this
  --> this : Lo1 (fun d => if gchk d n M = 0 then 0 else gw n) (gw n * 𝔼 η, lift bad η) (gw n)
  simp only [gblk, eps]; /-> ⊢ Ub l (fun x => if fl 40 (l * ((gw n - 0) * 1.02 + 0) + c) = 0 ∨ ↑(fl 40 (l * ((gw n - 0) * 1.02 + 0) + c)) ≤ l * (gw n - 0) then gw n else 0 - Real.log (∏ i ∈ range (fl 40 (l * ((gw n - 0) * 1.02 + 0) + c)), (1 + l / ↑(fl 40 (l * ((gw n - 0) * 1.02 + 0) + c)) * 0 - l / ↑(fl 40 (l * ((gw n - 0) * 1.02 + 0) + c)) * if gchk (part x i) n M = 0 then 0 else gw n)) / l) (gw n * 𝔼 t, lift bad t) -/ with_reducible exact this.ub l0

lemma lift_dA (t : Fin n → FM) : lift (dA · ^ 2) t = (det (gK.submatrix t t) * det (gK.submatrix t t)).re := by rw [← lift_det]; /-> ⊢ lift (fun x => dA x ^ 2) t = lift (fun A => (pmin gK A * pmin gK A).re) t -/ simp [dA_eq h, pow_two]
lemma fsum_ub (c m) (l0 : 0 < l) : Ub l (fsum · l c m) (m * (F0 - Fc)) := by
  let μ (n) := 𝔼 t : Fin n → FM, m * (sgn n * wt n) * lift (dA · ^ 2) t
  have b (n w) (t : Fin n → FM) : w * lift (dA · ^ 2) t ≤ max w 0 * db 0 n ^ 2 := by
    rw [lift]; split_ifs with i; swap; rw [mul_zero]; /-> i : ¬Function.Injective t  ⊢ 0 ≤ max w 0 * db 0 n ^ 2 -/ positivity
    --> i : Function.Injective t  ⊢ w * dA (image t univ) ^ 2 ≤ max w 0 * db 0 n ^ 2
    have := site_bound h (a := 0) (by simp [NR]) h.model.2.2.2.2 (f := fun j => cx (gh j)) (fun j => le_trans (by dsimp [gx]; rw [← sub_neg_eq_add]; rfl) (Complex.re_le_norm ⟨gx j, _⟩)) (univ.image t)
    --> this : ‖pmin (kern fun j => cx (gh ↑j)) (image t univ)‖ ≤ db 0 #(image t univ)
    rw [← gK, dA_eq h, card_im i] at this; grw [le_max_left w 0, ← this]; /-> this : ‖↑(dA (image t univ))‖ ≤ db 0 n  ⊢ max w 0 * dA (image t univ) ^ 2 ≤ max w 0 * ‖↑(dA (image t univ))‖ ^ 2 -/ simp
  have u (n) : Ub l (fblk · l c m n) (μ n) := by
    have := ((unif_times n).lo1 (G := (m * (sgn n * wt n) * lift (dA · ^ 2) ·)) (X := fun d => m * (sgn n * wt n) * lift (dA · ^ 2) (times n (tl d))) (by simp +contextual) fun _ => ⟨le_rfl, b _ _ _⟩).cvx h (m * csc (fid n % 4096)) (Nat.mod_lt (fid n) (by simp))
    --> this : Lo1 (fun d => cvx d (m * (sgn n * wt n) * lift (fun x => dA x ^ 2) (times n (tl d))) (m * csc (fid n % 4096)) (fid n % 4096)) (𝔼 t, m * (sgn n * wt n) * lift (fun x => dA x ^ 2) t) (max (m * (sgn n * wt n)) 0 * db 0 n ^ 2 + |m * csc (fid n % 4096)| * ↑(cvj (fid n % 4096) + 1) * 65535)
    rw [show (fun d => _) = (fsamp · (max (m * (sgn n * wt n)) 0 * db 0 n ^ 2) (m * (sgn n * wt n)) (m * csc (fid n % 4096)) n (fid n % 4096)) from funext fun d => ?_] at this
    --> this : Lo1 (fun x => fsamp x (max (m * (sgn n * wt n)) 0 * db 0 n ^ 2) (m * (sgn n * wt n)) (m * csc (fid n % 4096)) n (fid n % 4096)) … …
    simp only [fblk]; with_reducible exact this.ub l0
    --> d : Draw
    --> ⊢ cvx d (m * (sgn n * wt n) * lift (fun x => dA x ^ 2) (times n (tl d))) (m * csc (fid n % 4096)) (fid n % 4096) = fsamp d (max (m * (sgn n * wt n)) 0 * db 0 n ^ 2) (m * (sgn n * wt n)) (m * csc (fid n % 4096)) n (fid n % 4096)
    unfold fsamp; extract_lets tm dt; rw [lift, mul_ite, mul_zero]; congr 1
    --> tm : ℕ → ℕ;  dt : ℕ → ℝ
    --> ⊢ (if Function.Injective (times n (tl d)) then m * (sgn n * wt n) * dA (image (times n (tl d)) univ) ^ 2 else 0) = if (∑ i ∈ range n, ∑ j ∈ range i, if tm i = tm j then 1 else 0) = 0 then m * (sgn n * wt n) * dt 0 ^ 2 else 0
    have e (i) : tm i.1 = times n (tl d) i := (rfin_tl ..).symm
    have s := same_iff n (tm · = tm ·) (times n (tl d)) (by simp [e, Fin.val_inj])
    --> s : (∑ i ∈ range n, ∑ j ∈ range i, if tm i = tm j then 1 else 0) = 0 ↔ Function.Injective (times n (tl d))
    refine if_ctx_congr s.symm (fun i => ?_) (by simp)
    --> i : (∑ i ∈ range n, ∑ j ∈ range i, if tm i = tm j then 1 else 0) = 0
    --> ⊢ m * (sgn n * wt n) * dA (image (times n (tl d)) univ) ^ 2 = m * (sgn n * wt n) * dt 0 ^ 2
    rw [show dt 0 = _ from ndet_eq n (A := fun i j => gk (tm i + M - tm j)) (fsamp.lu.eq_1 tm)]; congr 2
    --> ⊢ dA (image (times n (tl d)) univ) = ndet n fun i j => gk (tm i + M - tm j)
    rw [← Complex.ofReal_inj, ndet_c, ← dA_eq h, ← det_inj _ (s.1 i) (by simp)]
    --> ⊢ (gK.submatrix (times n (tl d)) (times n (tl d))).det = (of fun i j => ↑(gk (tm ↑i + M - tm ↑j))).det
    exact congrArg det (ext fun _ _ => by simp [e, gk_c h])
  refine ((Ub.sum (s := range 13) fun n _ => u (3 + n)).add _).mono l0 ?_
  --> ⊢ m * (F0 - Fc) ≤ ∑ i ∈ range 13, μ (3 + i) + (m * (F2 - Fc) + |m| * ftail)
  have e : m * F0 = ∑ n ∈ range (3 + 13 + (M + 1 - 16)), μ n := by
    rw [Nat.add_sub_cancel' (by linarith [M_ge]), show F0 = _ from rho_sum _ (dA · ^ 2) (big_null _)]; /-> ⊢ m * ∑ n ∈ range (M + 1), (sgn n * wt n) • 𝔼 t, lift (fun x => dA x ^ 2) t = ∑ n ∈ range (M + 1), μ n -/ simp [μ, ← mul_expect, mul_assoc, Finset.mul_sum]
  have f : ∑ n ∈ range 3, μ n = m * F2 := by
    simp only [sum_range_succ, μ, ← mul_expect, lift_dA h, gK, two_exact]
    have this (t) : gK t t = gK 0 0 := by simp [gK, kern]
    simp only [← gK.eq_1, det_unique, submatrix_apply, this]
    --> ⊢ ∑ x ∈ range 0, m * (sgn x * wt x) * 𝔼 i, ((gK.submatrix i i).det * (gK.submatrix i i).det).re + m * (sgn 0 * wt 0) * 𝔼 i, ((gK.submatrix i i).det * (gK.submatrix i i).det).re + m * (sgn 1 * wt 1) * 𝔼 i, (gK 0 0 * gK 0 0).re + m * (sgn 2 * wt 2) * ((∑ x, ((gK 0 0 * gK 0 0 - gK x 0 * gK 0 x) * (gK 0 0 * gK 0 0 - gK x 0 * gK 0 x)).re) / ↑M) = m * F2
    simp [F2, g00, dd2, gK_eq h, sgn, wt.eq_1 0, sum_range, pow_two]; /-> ⊢ m + -(m * wt 1 * (kn 0 0 0 0 * kn 0 0 0 0)) + m * wt 2 * ((∑ x, (kn 0 0 0 0 * kn 0 0 0 0 - kn 0 (↑x) 0 0 * kn 0 0 (↑x) 0) * (kn 0 0 0 0 * kn 0 0 0 0 - kn 0 (↑x) 0 0 * kn 0 0 (↑x) 0)) / ↑M) = m * (1 - wt 1 * (kn 0 0 0 0 * kn 0 0 0 0) + wt 2 / ↑M * ∑ i, (kn 0 0 0 0 * kn 0 0 0 0 - kn 0 (↑i) 0 0 * kn 0 0 (↑i) 0) * (kn 0 0 0 0 * kn 0 0 0 0 - kn 0 (↑i) 0 0 * kn 0 0 (↑i) 0)) -/ ring
  have : ∑ n ∈ range (M + 1 - 16), μ (3 + 13 + n) ≤ |m| * ftail := by
    rw [ftail, Finset.mul_sum]; gcongr; refine expect_le univ_nonempty fun _ _ => ?_
    --> n : ℕ;  a✝ : n ∈ range (M + 1 - 16);  x✝¹ : Fin (3 + 13 + n) → FM;  x✝ : x✝¹ ∈ univ
    --> ⊢ m * (sgn (3 + 13 + n) * wt (3 + 13 + n)) * lift (fun x => dA x ^ 2) x✝¹ ≤ |m| * fR (16 + n)
    grw [b, max_le (le_abs_self _) (abs_nonneg _)]; /-> ⊢ |m * (sgn (3 + 13 + n) * wt (3 + 13 + n))| * db 0 (3 + 13 + n) ^ 2 ≤ |m| * fR (16 + n) -/ simp [fR, abs_of_pos (wt_pos h _), mul_assoc]
  rw [sum_range_add, sum_range_add] at e; /-> e : m * F0 = ∑ x ∈ range 3, μ x + ∑ x ∈ range 13, μ (3 + x) + ∑ x ∈ range (M + 1 - 16), μ (3 + 13 + x) -/ linarith
lemma F0_mem : |F0 - Fc| ≤ dF ∧ 1 ≤ F0 ∧ 1 ≤ Fc ∧ 0 ≤ dF := by
  have e (s e) := (h.one.mono fun _ k => k s e).test (fsum_ub h _ _)
  --> e : ∀ s < 2, sgn s * (F0 - Fc) ≤ dF
  have a := e 0; have b := e 1; have c := h.ks.2.1; simp [sgn] at a b; clear e; /-> c : 1 + dF ≤ Fc;  a : F0 ≤ dF + Fc;  b : Fc ≤ dF + F0 -/ grind

end Hub
end
end

section -- H.Good

noncomputable section
namespace Hub
open Finset Matrix
open scoped BigOperators ComplexConjugate
set_option autoImplicit false
set_option maxHeartbeats 400000
open Numerics Chance
seal randint cvt fl
variable {E : Type} [AddCommGroup E] [Module ℝ E] [Module ℚ≥0 E] {k j n v c g : ℕ} {A : Finset FM}
lemma nmul {X Y : Type} [NormedAddGroup X] [NormedAddGroup Y] {x : X} {y : Y} {a b} (p : ‖x‖ ≤ a) (q : ‖y‖ ≤ b) : ‖x‖ * ‖y‖ ≤ a * b := mul_le_mul p q (by simp) (le_trans (by simp) p)
lemma kn_sh (t s : FM) : ∃ c : ℝ, (c = 1 ∨ c = -1) ∧ ∀ a p, kn a t s p = c * kn a (t - s).1 0 p ∧ kn a s t p = c * kn a 0 (t - s).1 p := by
  refine ⟨if s ≤ t then 1 else -1, ite_eq_or_eq .., fun a p => ?_⟩
  --> a p : ℕ
  --> ⊢ kn a (↑t) (↑s) p = (if s ≤ t then 1 else -1) * kn a (↑(t - s)) 0 p ∧ kn a (↑s) (↑t) p = (if s ≤ t then 1 else -1) * kn a 0 (↑(t - s)) p
  have := t.coe_int_sub_eq_ite s; generalize t - s = u at this
  --> u : FM;  this : ↑↑u = if s ≤ t then ↑↑t - ↑↑s else ↑↑t - ↑↑s + ↑M
  --> ⊢ kn a (↑t) (↑s) p = (if s ≤ t then 1 else -1) * kn a (↑u) 0 p ∧ kn a (↑s) (↑t) p = (if s ≤ t then 1 else -1) * kn a 0 (↑u) p
  simp only [kn]; /-> ⊢ ((if ↑s ≤ ↑t then ff0 a (↑t - ↑s) p else -ff0 a (↑t + M - ↑s) p) = (if s ≤ t then 1 else -1) * if 0 ≤ ↑u then ff0 a (↑u - 0) p else -ff0 a (↑u + M - 0) p) ∧ (if ↑t ≤ ↑s then ff0 a (↑s - ↑t) p else -ff0 a (↑s + M - ↑t) p) = (if s ≤ t then 1 else -1) * if ↑u ≤ 0 then ff0 a (0 - ↑u) p else -ff0 a (0 + M - ↑u) p -/ constructor <;> split_ifs at * <;> first | omega | simp <;> congr 1 <;> omega
def VF (k j A) := (if k + j = 1 ∧ #A < 3 then 0 else Fc⁻¹) • tp (VV A (kk k j) k) (VV A (kk j k) j)
def Fg (k j) := ∑ A, ρ0 A • (1 - bad A) • VF k j A
def ρ1 (A) := F0⁻¹ * ρ0 A
def FT (k j) : Ten FM (Lg k j) := .toLp 2 ((sys 1).Fv ρ1 k j)
def rl (n o : ℕ) (τ : Fin 36 → FM) (i : Fin n) := τ (.ofNat 36 (o + i))
def nr (k j c s : ℕ) := if s = 0 then c / 12 % kk k j else c / 12 / kk k j
def VT (k j c s τ q) := lift (VD · (rl (nr k j c s) (12 * (s + 1)) τ) q) (rl (c % 12) 0 τ)
def VS (k j c τ) := cw k j c • tp (VT k j c 0 τ k) (VT k j c 1 τ j)
def bd1 (c τ) := lift bad (rl (c % 12) 0 τ)
def tq (c s) (τ : Fin 36 → FM) (i) := τ (.ofNat 36 (slot (c % 12) s i))
lemma VT_eq {s τ} (i : (rl (c % 12) 0 τ).Injective) (e : siz k j c s ≤ g) (q) :
    VT k j c s τ q = VB (gm (g := g) (c % 12) (tq c s τ)) (av1 (c % 12) (siz k j c s) (tq c s τ)) (cv1 (siz k j c s) (tq c s τ)) q :=
  (if_pos i).trans (VD_eq i e (by simp [tq, slot, rl]) (by simp [tq, slot, rl]))
lemma Fg_eq (e : max k j < 12) : Fg k j = ∑ c ∈ range (ncl k j), 𝔼 τ, (1 - bd1 c τ) • VS k j c τ := by
  rw [Fg, rho_sum 12 _ fun A e => by simp [bad, gd, e.not_gt], ncl, sum_dm, sum_comm]; congr! 1 with n a
  --> n : ℕ;  a : n ∈ range 12
  --> ⊢ (sgn n * wt n) • 𝔼 t, lift (fun A => (1 - bad A) • VF k j A) t = ∑ x ∈ range (kk j k * kk k j), 𝔼 τ, (1 - bd1 (x * 12 + n) τ) • VS k j (x * 12 + n) τ
  rw [mem_range] at a
  --> a : n < 12
  let G (x y) (t : Fin n → FM) (p : Fin x → FM) (q : Fin y → FM) := (if t.Injective then sgn n * wt n * (1 - bad (univ.image t)) * (if k + j = 1 ∧ n < 3 then 0 else Fc⁻¹) else 0) •
    cr (kk j k) y • cr (kk k j) x • tp (VD (univ.image t) p k) (VD (univ.image t) q j)
  trans ∑ y ∈ range (kk j k), ∑ x ∈ range (kk k j), 𝔼 t, 𝔼 q, 𝔼 p, G x y t p q
  --> ⊢ … = ∑ y ∈ range (kk j k), ∑ x ∈ range (kk k j), 𝔼 t, 𝔼 q, 𝔼 p, G x y t p q
  · simp only [← expect_sum_comm (univ (α := Fin n → FM)), smul_expect]; congr! 1 with t
    --> t : Fin n → FM;  a✝ : t ∈ univ
    --> ⊢ (sgn n * wt n) • … = ∑ j_1 ∈ range (kk j k), ∑ j_2 ∈ range (kk k j), 𝔼 q, 𝔼 p, G j_2 j_1 t p q
    by_cases i : t.Injective; swap; /-> i : ¬Function.Injective t -/ simp [G, lift, i]
    --> i : Function.Injective t
    simp only [G, lift, i, if_true, VF, card_im, VV, ex_eq, map_sum, map_smul, LinearMap.sum_apply, LinearMap.smul_apply, Finset.smul_sum, smul_smul]
    refine sum_congr rfl fun _ _ => sum_comm.trans ?_; congr! 4; ring
  --> ⊢ ∑ y ∈ range (kk j k), ∑ x ∈ range (kk k j), 𝔼 t, 𝔼 q, 𝔼 p, G x y t p q = …
  rw [sum_dm]; congr! 2 with y b x c
  --> y : ℕ;  b : y ∈ range (kk j k);  x : ℕ;  c : x ∈ range (kk k j)
  --> ⊢ 𝔼 t, 𝔼 q, 𝔼 p, G x y t p q = 𝔼 τ, (1 - bd1 ((y * kk k j + x) * 12 + n) τ) • VS k j ((y * kk k j + x) * 12 + n) τ
  rw [mem_range] at b c
  --> b : y < kk j k;  c : x < kk k j
  have u : nr k j ((y * kk k j + x) * 12 + n) 0 = x ∧ nr k j ((y * kk k j + x) * 12 + n) 1 = y ∧ ((y * kk k j + x) * 12 + n) % 12 = n := by simp [nr, dm_eq, a, c, Nat.mod_eq_of_lt]
  generalize _ * 12 + n = z at u
  --> z : ℕ;  u : nr k j z 0 = x ∧ nr k j z 1 = y ∧ z % 12 = n
  --> ⊢ 𝔼 t, 𝔼 q, 𝔼 p, G x y t p q = 𝔼 τ, (1 - bd1 z τ) • VS k j z τ
  have : x ≤ 12 ∧ y ≤ 12 := by clear * - b c e; grind [kk]
  have := expect_inj (α := Fin 36) (j := Sum.elim (fun i : Fin n => .ofNat 36 (0 + i)) (Sum.elim (fun i : Fin y => .ofNat 36 (24 + i)) fun i : Fin x => .ofNat 36 (12 + i)))
    (by clear * - a this; rintro (_ | _ | _) (_ | _ | _) <;> simp [Fin.ext_iff] <;> omega) fun t => G x y (t ∘ .inl) ((t ∘ .inr) ∘ .inr) ((t ∘ .inr) ∘ .inl)
  simp only [ex_arr, Sum.elim_comp_inl, Sum.elim_comp_inr] at this; rw [← this]; congr! 1 with τ
  --> τ : Fin 36 → FM;  a✝ : τ ∈ univ  ⊢ (long)
  change G x y (rl n 0 τ) (rl x 12 τ) (rl y 24 τ) = _
  --> ⊢ G x y (rl n 0 τ) (rl x 12 τ) (rl y 24 τ) = (1 - bd1 z τ) • VS k j z τ
  obtain ⟨rfl, rfl, rfl⟩ := u
  --> c : nr k j z 0 < kk k j;  b : nr k j z 1 < kk j k;  this✝ : nr k j z 0 ≤ 12 ∧ nr k j z 1 ≤ 12
  --> a : z % 12 < 12
  --> G : (x y : ℕ) → (Fin (z % 12) → FM) → (Fin x → FM) → (Fin y → FM) → Ten FM ((Fin k ⊕ Fin k) ⊕ Fin j ⊕ Fin j)
  --> ⊢ G (nr k j z 0) (nr k j z 1) (rl (z % 12) 0 τ) (rl (nr k j z 0) 12 τ) (rl (nr k j z 1) 24 τ) = (1 - bd1 z τ) • VS k j z τ
  simp only [G, bd1, VS, VT, lift, cw, cw0, smul_smul]; split_ifs <;> first | (simp; done) | (congr 1; simp only [nr, if_true, one_ne_zero, if_false]; ring)
lemma Fg_inner (k j) : ‖Fg k j‖ = ‖Fg j k‖ := by
  simp only [norm_eq_sqrt_re_inner (𝕜 := ℂ) (Fg ..), Fg, VF, sum_inner, inner_sum, inner_smul_left_eq_smul, inner_smul_right_eq_smul, tp_inner, mul_comm, add_comm, @norm_eq_sqrt_re_inner ℂ]
def lowb {k j : Fin v → ℕ} (Λ : MultilinearMap ℝ (fun x => Ten FM (Lg (k x) (j x))) ℝ) (lo : ℝ) (c : Fin v → ℕ) (τ : Fin v → _) :=
  Λ (fun x => (1 - bd1 (c x) (τ x)) • VS _ _ (c x) (τ x)) - lo * (∏ x, Rc (k x) (j x) (c x) * (1 + bd1 (c x) (τ x)) - ∏ x, Rc (k x) (j x) (c x))
lemma ml_ex {X : Fin v → Type} [∀ x, AddCommGroup (X x)] [∀ x, Module ℝ (X x)] [∀ x, Module ℚ≥0 (X x)] (Λ : MultilinearMap ℝ X ℝ) (S) (F : ∀ x, ℕ → (Fin 36 → FM) → X x) :
    ∑ c ∈ Fintype.piFinset S, 𝔼 τ : Fin v → _, Λ (fun x => F x (c x) (τ x)) = Λ fun x => ∑ c ∈ S x, 𝔼 τ, F x c τ := by
  simp only [Λ.map_sum_finset, ex_eq, Λ.map_smul_univ]; /-> ⊢ (∑ x ∈ Fintype.piFinset S, (↑(Fintype.card (Fin v → Fin 36 → FM)))⁻¹ • ∑ τ, Λ fun x_1 => F x_1 (x x_1) (τ x_1)) = ∑ x ∈ Fintype.piFinset S, (∏ i, (↑(Fintype.card (Fin 36 → FM)))⁻¹) • ∑ r ∈ Fintype.piFinset fun i => univ, Λ fun i => F i (x i) (r i) -/ simp
variable (h : Facts)
include h
lemma W0_pos : 0 ≤ W0 := sum_nonneg fun j k => (w_pos h ⟨j, mem_range.1 k⟩).le
lemma VX_nil (D η) : VX A D 0 η = dA A := by rw [← dA_eq h, pmin_msk]; /-> ⊢ (VX A D 0).ofLp η = (msk gK A).det -/ exact det_emb Sum.inl_injective (by simp)
lemma tadpole : ‖∑ A, ρ0 A • dA A • (VX A D0 1 - if #A < 3 then 0 else VX A 0 1)‖ ≤ terr + dF * Tn := by
  let P (c : FM → ℂ) (t s) : Ten FM (Fin 1 ⊕ Fin 1) := .toLp 2 fun η => conj (aw (η (.inr 0)) t) * (c (η (.inl 0)) * aw (η (.inl 0)) s)
  have n (c t s) : ‖P c t s‖ = √W0 * n2 fun e => c e * aw e s := by
    rw [← (n2_eq h t).1, n2, n2, ← Real.sqrt_mul (by positivity), EuclideanSpace.norm_eq, sum_mul_sum, sum_arr, sum_comm]
    --> ⊢ √(∑ y, ∑ x, ‖(P c t s).ofLp (x ⊕ᵥ y)‖ ^ 2) = √(∑ i, ∑ j, ‖aw i t‖ ^ 2 * ‖c j * aw j s‖ ^ 2)
    simp [P, ← (Equiv.funUnique (Fin 1) FM).symm.sum_comp, mul_pow]
  have := (F0_mem h).2.2.2
  --> this : 0 ≤ dF
  let dd (t s : FM) := g00 * g00 - kn 0 t s 0 * kn 0 s t 0
  let S (t s : FM) := (if t = s then tdiag else 0) - 2 * wt 2 * dd t s * kn 0 t s 0 - Fc * kn 0 t s 1
  have sh (t s) : dd t s = dd2 (t - s).1 ∧ |S t s| = |S (t - s) 0| := by
    by_cases e : t = s; simp [e, S, dd, dd2, kn]; obtain ⟨c, a, b⟩ := kn_sh t s; simp only [S, dd, dd2, b, sub_eq_zero, Fin.val_zero, abs_eq_abs]
    --> e : ¬t = s;  c : ℝ;  a : c = 1 ∨ c = -1
    --> b : ∀ (a p : ℕ), kn a (↑t) (↑s) p = c * kn a (↑(t - s)) 0 p ∧ kn a (↑s) (↑t) p = c * kn a 0 (↑(t - s)) p
    --> ⊢ (long)
    clear n b; grind
  have su (s) (f : FM → ℝ) : ∑ t, f (t - s) = ∑ t, f t := (Equiv.subRight s).sum_comp f
  rw [show ∑ A, _ = 𝔼 s, 𝔼 t, S t s • P 1 t s + (F0 - Fc) • 𝔼 t, P (-1 * TT ·) t t from ?_]
  --> ⊢ ‖𝔼 s, 𝔼 t, S t s • P 1 t s + (F0 - Fc) • 𝔼 t, P (fun x => -1 * TT x) t t‖ ≤ terr + dF * Tn
  · grw [norm_add_le, norm_smul, Real.norm_eq_abs, (F0_mem h).1, ex_norm fun _ => ex_norm fun _ => (norm_smul ..).le, ex_norm fun t => (n (-1 * TT ·) t t).le]
    --> ⊢ (𝔼 i, 𝔼 i_1, ‖S i_1 i‖ * ‖P 1 i_1 i‖ + dF * 𝔼 i, √W0 * n2 fun e => -1 * TT e * aw e i) ≤ terr + dF * Tn
    simp only [n, Pi.one_apply, one_mul, n2_eq h, Real.norm_eq_abs, ← expect_mul, show ∀ s, 𝔼 t, |S t s| = 𝔼 t, |S t 0| from fun s => Fintype.expect_equiv (.subRight s) _ _ (sh · s |>.2)]
    --> ⊢ (𝔼 i, 𝔼 t, |S t 0|) * (√W0 * √W0) + dF * ((𝔼 i, ‖-1‖) * Tn) ≤ terr + dF * Tn
    simp [terr, expect_eq_sum_div_card, sum_range, S, dd, dd2, mul_comm W0, NeZero.ne M]; /-> ⊢ (∑ i, |(if i = 0 then tdiag else 0) - 2 * wt 2 * (g00 * g00 - kn 0 (↑i) 0 0 * kn 0 0 (↑i) 0) * kn 0 (↑i) 0 0 - Fc * kn 0 (↑i) 0 1|) / ↑M * (√W0 * √W0) ≤ (∑ x, |(if x = 0 then tdiag else 0) - 2 * wt 2 * (g00 * g00 - kn 0 (↑x) 0 0 * kn 0 0 (↑x) 0) * kn 0 (↑x) 0 0 - Fc * kn 0 (↑x) 0 1|) / ↑M * W0 -/ simp [W0_pos h]
  --> ⊢ … = 𝔼 s, 𝔼 t, S t s • P 1 t s + (F0 - Fc) • 𝔼 t, P (fun x => -1 * TT x) t t
  ext η
  --> η : Fin 1 ⊕ Fin 1 → FM  ⊢ (∑ A, …).ofLp η = (𝔼 s, 𝔼 t, S t s • P 1 t s + …).ofLp η
  let p (t s) := P 1 t s η
  let G (t s) := dd t s * (g00 * p s s - kn 0 t s 0 * p t s)
  have a (A) : VX A D0 1 η = VX A 0 1 η + D0 (η (.inr 0)) (η (.inl 0)) * dA A := by
    convert! congrArg (· η) (VX_rank (A := A) 0 (fun _ => D0 (η (.inr 0)) (η (.inl 0))) 1) using 1
    --> ⊢ (VX A D0 1).ofLp η = (VX A (fun e f => 0 e f + D0 (η (Sum.inr 0)) (η (Sum.inl 0)) * 1 f) 1).ofLp η
    · simp [VX, MX, Fin.eq_zero]
    --> ⊢ … = (VX A 0 1 + ∑ e, ∑ f, WithLp.toLp 2 fun η_1 => D0 (η (Sum.inr 0)) (η (Sum.inl 0)) * 1 (η_1 (Sum.inl f)) * (MX A 0 η_1).adjugate (Sum.inr f) (Sum.inr e)).ofLp η
    simp [adjugate_apply, ← dA_eq h, pmin_msk]; left; rw [det_emb Sum.inl_injective (by simp)]; /-> ⊢ (msk gK A).det = (((MX A 0 η).updateRow (Sum.inr 0) (Pi.single (Sum.inr 0) 1)).submatrix Sum.inl Sum.inl).det -/ rfl
  have b : ∑ s : FM, ∑ t : FM, kn 0 t s 1 * p t s = -M ^ 2 * D0 (η (.inr 0)) (η (.inl 0)) := by
    rw [sum_comm, D0, Finset.mul_sum]; congr! 1 with t
    --> t : FM;  a✝ : t ∈ univ
    --> ⊢ ∑ x, ↑(kn 0 (↑t) (↑x) 1) * p t x = -↑M ^ 2 * ((starRingEnd ℂ) (aw (η (Sum.inr 0)) t) * (-TT (η (Sum.inl 0)) / ↑M * aw (η (Sum.inl 0)) t))
    trans ∑ j, conj (aw (η (.inr 0)) t) * TT j * ew M j t * √(wdat (η (.inl 0))) * ∑ s : FM, conj (ew M j s) * ew M (η (.inl 0)) s
    --> ⊢ ∑ x, ↑(kn 0 (↑t) (↑x) 1) * p t x = ∑ j, … * TT j * ew M ↑j ↑t * ↑√(wdat ↑(η (Sum.inl 0))) * ∑ s, (starRingEnd ℂ) (ew M ↑j ↑s) * ew M ↑(η (Sum.inl 0)) ↑s
    · simp [← (gK_eq h _ _).2, kern, p, P, aw, Finset.mul_sum, Finset.sum_mul]; rw [sum_comm]; congr! 2; ring
    --> ⊢ ∑ j, … * TT j * ew M ↑j ↑t * ↑√(wdat ↑(η (Sum.inl 0))) * ∑ s, (starRingEnd ℂ) (ew M ↑j ↑s) * ew M ↑(η (Sum.inl 0)) ↑s = -↑M ^ 2 * ((starRingEnd ℂ) (aw (η (Sum.inr 0)) t) * …)
    simp [ew_orth2, aw]; /-> ⊢ ↑√(wdat ↑(η (Sum.inr 0))) * (starRingEnd ℂ) (ew M ↑(η (Sum.inr 0)) ↑t) * TT (η (Sum.inl 0)) * ew M ↑(η (Sum.inl 0)) ↑t * ↑√(wdat ↑(η (Sum.inl 0))) * ↑M = -(↑M ^ 2 * (↑√(wdat ↑(η (Sum.inr 0))) * (starRingEnd ℂ) (ew M ↑(η (Sum.inr 0)) ↑t) * (-TT (η (Sum.inl 0)) / ↑M * (↑√(wdat ↑(η (Sum.inl 0))) * ew M ↑(η (Sum.inl 0)) ↑t)))) -/ zap
  have c (n) (t : Fin n → FM) : lift (fun A => if #A < 3 then dA A * VX A 0 1 η else 0) t = if n < 3 then det (gK.submatrix t t) *
      det ((bmat (gK.submatrix t t) (fun _ : Fin 1 => aw (η (.inl 0)) ∘ t) fun _ => star (aw (η (.inr 0)) ∘ t)).submatrix finSumFinEquiv.symm finSumFinEquiv.symm) else 0 := by
    by_cases i : t.Injective; swap; simp [lift, i, det_noninj]
    --> i : Function.Injective t
    rw [lift, if_pos i, card_im i, det_inj _ i (S := univ.image t) (by simp), dA_eq h, det_submatrix_equiv_self]; congr 2
    --> ⊢ (VX (image t univ) 0 1).ofLp η = ….det
    refine (det_emb (i.sumMap Function.injective_id) (by simp +contextual [MX, msk, aA])).trans (congrArg det ?_)
    --> ⊢ (MX (image t univ) 0 η).submatrix (Sum.map t id) (Sum.map t id) = bmat (gK.submatrix t t) (fun x => aw (η (Sum.inl 0)) ∘ t) …
    ext (_ | _) (_ | _) <;> simp [MX, bmat, msk, aA, Fin.eq_zero]
  --> c : ∀ (n : ℕ) (t : Fin n → FM), lift (fun A => if #A < 3 then ↑(dA A) * (VX A 0 1).ofLp η else 0) t = if n < 3 then (gK.submatrix t t).det * ((bmat (gK.submatrix t t) (fun x => aw (η (Sum.inl 0)) ∘ t) fun x => star (aw (η (Sum.inr 0)) ∘ t)).submatrix ⇑finSumFinEquiv.symm ⇑finSumFinEquiv.symm).det else 0
  have g (t) : kn 0 t t 0 = g00 := by simp [kn, g00]
  have d : ∑ A, ρ0 A • (if #A < 3 then dA A * VX A 0 1 η else 0) = -wt 1 * 𝔼 t, g00 * p t t + wt 2 * 𝔼 s, 𝔼 t, (G t s + G s t) := by
    rw [rho_sum 3 _ fun _ e => if_neg e.not_gt]; simp only [sum_range_succ, c, ex_cons (n := 0), ex_cons (n := 1)]
    simp [det_fin_three, det_fin_two, -det_submatrix_equiv_self, -submatrix_cons_row, bmat, finSumFinEquiv, Fin.addCases, Fin.castLT, sgn, gK_eq h, g, G, dd, p, P, -mul_eq_mul_left_iff]; congr! 4 <;> ring
  simp only [expect_add_distrib] at d; rw [expect_comm _ _ G] at d
  --> d : (∑ x, ρ0 x • if #x < 3 then ↑(dA x) * (VX x 0 1).ofLp η else 0) = -↑(wt 1) * 𝔼 i, ↑g00 * p i i + ↑(wt 2) * (𝔼 i, 𝔼 i_1, G i_1 i + 𝔼 j, 𝔼 i, G i j)
  have e : ∑ s, ∑ t, G t s = (∑ t : FM, dd2 t : ℝ) * (g00 * ∑ s, p s s) - ∑ s, ∑ t, dd t s * (kn 0 t s 0 * p t s) := by
    simp only [G, mul_sub, sum_sub_distrib, ← Finset.sum_mul, ← Complex.ofReal_sum, (sh _ _).1, su _ (dd2 ·), Finset.mul_sum]
  have f : (𝔼 t, P (-1 * TT ·) t t) η = D0 (η (.inr 0)) (η (.inl 0)) := by rw [ex_app, expect_eq_sum_div_card, sum_div]; /-> ⊢ ∑ i, (P (fun x => -1 * TT x) i i).ofLp η / ↑(#univ) = D0 (η (Sum.inr 0)) (η (Sum.inl 0)) -/ exact sum_congr rfl fun _ _ => by simp only [P, card_fin]; /-> x✝¹ : FM;  x✝ : x✝¹ ∈ univ  ⊢ (starRingEnd ℂ) (aw (η (Sum.inr 0)) x✝¹) * (-1 * TT (η (Sum.inl 0)) * aw (η (Sum.inl 0)) x✝¹) / ↑M = (starRingEnd ℂ) (aw (η (Sum.inr 0)) x✝¹) * (-TT (η (Sum.inl 0)) / ↑M * aw (η (Sum.inl 0)) x✝¹) -/ ring
  trans ∑ A, ρ0 A • (if #A < 3 then dA A * VX A 0 1 η else 0) + F0 * D0 (η (.inr 0)) (η (.inl 0))
  --> ⊢ … = (∑ A, ρ0 A • if #A < 3 then ↑(dA A) * (VX A 0 1).ofLp η else 0) + ↑F0 * D0 (η (Sum.inr 0)) (η (Sum.inl 0))
  · simp [F0, Finset.sum_mul, ← sum_add_distrib, a]; congr! 1; /-> x✝ : Finset FM;  a✝ : x✝ ∈ univ  ⊢ ↑(ρ0 x✝) * (↑(dA x✝) * ((VX x✝ 0 1).ofLp η + D0 (η (Sum.inr 0)) (η (Sum.inl 0)) * ↑(dA x✝) - (if #x✝ < 3 then 0 else VX x✝ 0 1).ofLp η)) = (if #x✝ < 3 then ↑(ρ0 x✝) * (↑(dA x✝) * (VX x✝ 0 1).ofLp η) else 0) + ↑(ρ0 x✝) * ↑(dA x✝) ^ 2 * D0 (η (Sum.inr 0)) (η (Sum.inl 0)) -/ split_ifs <;> simp <;> ring
  --> ⊢ (∑ A, ρ0 A • if #A < 3 then ↑(dA A) * (VX A 0 1).ofLp η else 0) + ↑F0 * D0 (η (Sum.inr 0)) (η (Sum.inl 0)) = …
  rw [d, PiLp.add_apply, PiLp.smul_apply, f]
  --> ⊢ -↑(wt 1) * 𝔼 i, ↑g00 * p i i + ↑(wt 2) * (𝔼 i, 𝔼 i_1, G i_1 i + 𝔼 j, 𝔼 i, G i j) + … = (𝔼 s, 𝔼 t, S t s • P 1 t s).ofLp η + (F0 - Fc) • D0 (η (Sum.inr 0)) (η (Sum.inl 0))
  simp [ex_eq, ← Finset.mul_sum, e, S, sub_mul, apply_ite Complex.ofReal, mul_assoc, show ∀ t s, P 1 t s η = p t s from fun _ _ => rfl, b, tdiag, sum_range]
  field_simp [NeZero.ne (M : ℂ)]; ring

lemma Fc_pos : 0 < Fc := by linarith [(F0_mem h).2.2.1]
lemma et1_pos : 0 ≤ et1 := sum_nonneg fun n _ => mul_nonneg (gw_pos h (by grind)).le (eps_mem _).1
lemma sw_pos (k j n) : 0 ≤ sw k j n :=
  have this (k j) : 0 ≤ sb n k j := mul_nonneg (db_pos h (by omega) _) (sum_nonneg fun _ _ => mul_nonneg (abs_nonneg _) (Lb_pos h ..))
  mul_nonneg (div_pos (wt_pos h n) (Fc_pos h)).le (mul_nonneg (this ..) (this ..))
lemma Em_le (k j) {n} (e : n ≤ 8) : sw k j (3 + n) ≤ Emax 8 k j * gw (3 + n) := (div_le_iff₀ (gw_pos h (by omega))).1 (fold_max (Emax · k j) (Emax.eq_1 · k j) e)
lemma he1_pos (k j) : 0 ≤ he1 k j := mul_nonneg (by linarith [(F0_mem h).2.2.2]) (nonneg_of_mul_nonneg_left ((sw_pos h ..).trans (Em_le h k j le_rfl)) (gw_pos h (by simp)))
lemma FT_sub (e : ‖Fg k j‖ ≤ hs k j) : ‖FT k j - Fg k j‖ ≤ he0 k j + he1 k j * et1 := by
  obtain ⟨f1, f2, -, f3⟩ := F0_mem h; have f := Fc_pos h
  --> f1 : |F0 - Fc| ≤ dF;  f2 : 1 ≤ F0;  f3 : 0 ≤ dF;  f : 0 < Fc
  let X := Fc⁻¹ • ∑ A, ρ0 A • tp (VX A D0 k) (VX A D0 j)
  have a : ‖X - ∑ A, ρ0 A • VF k j A‖ ≤ if k + j = 1 then (terr + dF * Tn) / Fc else 0 := by
    split_ifs with c; swap; /-> c : ¬k + j = 1  ⊢ ‖X - ∑ A, ρ0 A • VF k j A‖ ≤ 0 -/ simp [X, VF, kk, add_comm j k, c, VV_eq, Finset.smul_sum, smul_comm Fc⁻¹]
    --> c : k + j = 1  ⊢ ‖X - ∑ A, ρ0 A • VF k j A‖ ≤ (terr + dF * Tn) / Fc
    let o : Ten FM (Fin 0 ⊕ Fin 0) := .toLp 2 fun _ => Fc⁻¹
    grw [← tadpole h, div_eq_mul_inv, show Fc⁻¹ = ‖o‖ by simp [o, EuclideanSpace.norm_eq, f.le]]
    --> ⊢ ‖X - ∑ A, ρ0 A • VF k j A‖ ≤ ‖∑ A, ρ0 A • dA A • (VX A D0 1 - if #A < 3 then 0 else VX A 0 1)‖ * ‖o‖
    obtain ⟨rfl, rfl⟩ | ⟨rfl, rfl⟩ := Nat.add_eq_one_iff.1 c; rw [mul_comm]
    --> e : ‖Fg 0 1‖ ≤ hs 0 1;  X : Ten FM ((Fin 0 ⊕ Fin 0) ⊕ Fin 1 ⊕ Fin 1);  c : 0 + 1 = 1
    --> ⊢ ‖X - ∑ A, ρ0 A • VF 0 1 A‖ ≤ ‖o‖ * ‖∑ A, ρ0 A • dA A • (VX A D0 1 - if #A < 3 then 0 else VX A 0 1)‖
    all_goals
      refine (congrArg _ ?_).trans_le (tp_norm ..).le
      ext; simp [X, Finset.mul_sum, Finset.sum_mul]; rw [← sum_sub_distrib]; congr! 1 with A
      by_cases e : #A < 3 <;> simp [VF, e, kk, VV, cr, sgn, VX_nil h] <;> ring
  have b : ‖∑ A, ρ0 A • VF k j A - Fg k j‖ ≤ ∑ n ∈ range (3 + 9 + 51 + (M + 1 - 63)), sw k j n * eps n := by
    simp only [Fg, sub_smul, smul_sub, sum_sub_distrib, one_smul, sub_sub_cancel]
    --> ⊢ ‖∑ x, ρ0 x • bad x • VF k j x‖ ≤ ∑ n ∈ range (3 + 9 + 51 + (M + 1 - 63)), sw k j n * eps n
    rw [Nat.add_sub_cancel' (by linarith [M_ge]), rho_sum _ _ (big_null _)]
    --> ⊢ ‖∑ n ∈ range (M + 1), (sgn n * wt n) • 𝔼 t, lift (fun x => bad x • VF k j x) t‖ ≤ ∑ n ∈ range (M + 1), sw k j n * eps n
    refine norm_sum_le_of_le _ fun n _ => ?_
    --> n : ℕ;  x✝ : n ∈ range (M + 1)
    --> ⊢ ‖(sgn n * wt n) • 𝔼 t, lift (fun x => bad x • VF k j x) t‖ ≤ sw k j n * eps n
    rw [smul_expect, eps, mul_expect]; refine ex_norm fun t => ?_
    --> t : Fin n → FM  ⊢ ‖(sgn n * wt n) • lift (fun x => bad x • VF k j x) t‖ ≤ sw k j n * lift bad t
    have := wt_pos h n
    --> this : 0 < wt n
    simp only [lift, bad, VF]; split_ifs with i <;> simp [sw_pos h, norm_smul, abs_of_pos, this, f]
    --> i : Function.Injective t;  h✝¹ : ¬gd (image t univ);  h✝ : ¬(k + j = 1 ∧ #(image t univ) < 3)
    --> ⊢ wt n * (Fc⁻¹ * (‖VV (image t univ) (kk k j) k‖ * ‖VV (image t univ) (kk j k) j‖)) ≤ sw k j n
    grw [nmul (VV_le h _ k j) (VV_le h _ j k), card_im i, sw]; /-> ⊢ wt n * (Fc⁻¹ * (sb n k j * sb n j k)) ≤ wt n / Fc * (sb n k j * sb n j k) -/ zap
  have c := sum_le_sum (s := range 9) fun n e => mul_le_mul_of_nonneg_right (Em_le h k j (mem_range_succ_iff.1 e)) (eps_mem (3 + n)).1
  --> c : ∑ i ∈ range 9, sw k j (3 + i) * eps (3 + i) ≤ ∑ i ∈ range 9, Emax 8 k j * gw (3 + i) * eps (3 + i)
  have d (a b) := sum_le_sum (s := range a) fun n _ => mul_le_of_le_one_right (sw_pos h k j (b + n)) (eps_mem (b + n)).2
  --> d : ∀ (a b : ℕ), ∑ i ∈ range a, sw k j (b + i) * eps (b + i) ≤ ∑ i ∈ range a, sw k j (b + i)
  simp only [mul_assoc, ← Finset.mul_sum] at c
  --> c : ∑ i ∈ range 9, sw k j (3 + i) * eps (3 + i) ≤ Emax 8 k j * ∑ i ∈ range 9, gw (3 + i) * eps (3 + i)
  grw [sum_range_add, sum_range_add _ (3 + 9), sum_range_add _ 3, c, d, d, sum_eq_zero (s := range 3) (by simp +contextual [eps, bad_small h]), ← et1] at b
  --> b : ‖∑ A, ρ0 A • VF k j A - Fg k j‖ ≤ 0 + Emax 8 k j * et1 + ∑ i ∈ range 51, sw k j (3 + 9 + i) + ∑ i ∈ range (M + 1 - 63), sw k j (3 + 9 + 51 + i)
  have g : ∑ n ∈ range (M + 1 - 63), sw k j (63 + n) = far (ya 63 k % 16) (ya 63 j % 16) * (Th (ya 63 k % 16) (kk k j) k * Th (ya 63 j % 16) (kk j k) j) := by
    rw [far, Finset.sum_mul]; congr! 1; simp [sw, sb]; /-> a✝ : x✝ ∈ range (M + 1 - 63)  ⊢ wt (63 + x✝) / Fc * (db (ya 63 k % 16) (63 + x✝) * Th (ya 63 k % 16) (kk k j) k * (db (ya 63 j % 16) (63 + x✝) * Th (ya 63 j % 16) (kk j k) j)) = wt (63 + x✝) / Fc * (db (ya 63 k % 16) (63 + x✝) * db (ya 63 j % 16) (63 + x✝)) * … -/ ring
  have i : ‖Fc / F0 - 1‖ ≤ dF := by grw [div_sub_one (by positivity), norm_div, ← Real.le_norm_self F0, Real.norm_eq_abs, abs_sub_comm, f1, ← f2]; /-> ⊢ dF / 1 ≤ dF -/ simp
  rw [show FT k j - Fg k j = X - Fg k j + (Fc / F0 - 1) • (X - Fg k j + Fg k j) by
    simp only [FT, Fv_eq, ρ1, mul_smul, ← Finset.smul_sum, X]; /-> ⊢ F0⁻¹ • ∑ x, ρ0 x • (tp (VX x D0 k)) (VX x D0 j) - Fg k j = Fc⁻¹ • ∑ A, ρ0 A • (tp (VX A D0 k)) (VX A D0 j) - Fg k j + (Fc / F0 - 1) • (Fc⁻¹ • ∑ A, ρ0 A • (tp (VX A D0 k)) (VX A D0 j) - Fg k j + Fg k j) -/ match_scalars <;> zap]
  --> ⊢ ‖X - Fg k j + (Fc / F0 - 1) • (X - Fg k j + Fg k j)‖ ≤ he0 k j + he1 k j * et1
  grw [norm_add_le, norm_smul, i, norm_add_le, e, norm_sub_le_norm_sub_add_norm_sub X (∑ A, ρ0 A • VF k j A), a, b, he0, he1, ← g]; zap
lemma VS_le {τ} (e : bd1 c τ = 0) : ‖VS k j c τ‖ ≤ Rc k j c := by
  have this (s q) : ‖VT k j c s τ q‖ ≤ Lb (16 + c % 12) (nr k j c s) q := by
    rw [VT, lift]; split_ifs with i; swap; /-> i : ¬Function.Injective (rl (c % 12) 0 τ)  ⊢ ‖0‖ ≤ Lb (16 + c % 12) (nr k j c s) q -/ simp [Lb_pos h]
    --> i : Function.Injective (rl (c % 12) 0 τ)
    --> ⊢ ‖VD (image (rl (c % 12) 0 τ) univ) (rl (nr k j c s) (12 * (s + 1)) τ) q‖ ≤ Lb (16 + c % 12) (nr k j c s) q
    simp [bd1, lift, i, bad] at e
    --> e : gd (image (rl (c % 12) 0 τ) univ)
    simpa using VD_le h (v := 1) (a := 16 + c % 12) (fun k => (e.2 k).trans (by rw [Lb]; simp [card_im i])) _ q
  grw [VS, norm_smul, tp_norm, nmul (this ..) (this ..)]; /-> ⊢ ‖cw k j c‖ * (Lb (16 + c % 12) (nr k j c 0) k * Lb (16 + c % 12) (nr k j c 1) j) ≤ Rc k j c -/ rfl
lemma Rc_pos (k j c) : 0 ≤ Rc k j c := mul_nonneg (abs_nonneg _) (mul_nonneg (Lb_pos h ..) (Lb_pos h ..))
lemma Fm_pos (k j) : 0 ≤ Fm k j ∧ 0 ≤ rs k j := ⟨sum_nonneg fun c _ => mul_nonneg (Rc_pos h ..) (by have := gw_pos h (n := c % 12) (by omega); positivity), sum_nonneg fun _ _ => Rc_pos h ..⟩
lemma Fg_le (k j) : ‖Fg k j‖ ≤ rs k j := by
  rw [Fg, rho_sum 12 _ fun A e => by simp [bad, gd, e.not_gt], rs, ncl, sum_dm, sum_comm]; refine norm_sum_le_of_le _ fun n a => ?_
  --> n : ℕ;  a : n ∈ range 12
  --> ⊢ ‖(sgn n * wt n) • 𝔼 t, lift (fun A => (1 - bad A) • VF k j A) t‖ ≤ ∑ x ∈ range (kk j k * kk k j), Rc0 k j (x * 12 + n)
  rw [smul_expect]; refine (ex_norm fun t => ?_).trans (Fintype.expect_const _).le
  --> t : Fin n → FM  ⊢ ‖(sgn n * wt n) • …‖ ≤ …
  simp only [lift, bad, VF]; split_ifs with i g z
  --> i : Function.Injective t;  g : gd (image t univ);  z : k + j = 1 ∧ #(image t univ) < 3
  --> ⊢ ‖(sgn n * wt n) • (1 - 0) • 0 • (tp (VV (image t univ) (kk k j) k)) (VV (image t univ) (kk j k) j)‖ ≤ …
  any_goals refine le_trans ?_ (sum_nonneg fun _ _ => Rc_pos h ..); simp; done
  --> i : Function.Injective t;  g : gd (image t univ);  z : ¬(k + j = 1 ∧ #(image t univ) < 3)
  --> ⊢ ‖(sgn n * wt n) • (1 - 0) • Fc⁻¹ • (tp (VV (image t univ) (kk k j) k)) (VV (image t univ) (kk j k) j)‖ ≤ …
  have this (q k) : ‖VV (univ.image t) q k‖ ≤ ∑ r ∈ range q, |cr q r| * (1 * Lb (16 + n) r k) := norm_sum_le_of_le _ fun r _ => by
    --> z : ¬(k✝ + j = 1 ∧ #(image t univ) < 3);  q r : ℕ;  x✝ : r ∈ range q
    --> ⊢ ‖cr q r • 𝔼 u, VD (image t univ) u k‖ ≤ |cr q r| * (1 * Lb (16 + n) r k)
    grw [norm_smul, ex_norm (VD_le h (v := 1) (a := 16 + n) (fun k => (g.2 k).trans (by rw [Lb]; simp [card_im i])) · k)]; /-> ⊢ ‖cr q r‖ * 𝔼 i, 1 * Lb (16 + n) r k ≤ |cr q r| * (1 * Lb (16 + n) r k) -/ simp
  simp only [norm_smul]; grw [tp_norm, nmul (this ..) (this ..), sum_dm, sum_mul_sum, sum_comm]
  --> ⊢ ‖sgn n * wt n‖ * (‖1 - 0‖ * (‖Fc⁻¹‖ * ∑ y ∈ range (kk j k), ∑ x ∈ range (kk k j), |cr (kk k j) x| * (1 * Lb (16 + n) x k) * (|cr (kk j k) y| * (1 * Lb (16 + n) y j)))) ≤ ∑ y ∈ range (kk j k), ∑ x ∈ range (kk k j), Rc0 k j ((y * kk k j + x) * 12 + n)
  simp only [Finset.mul_sum]; gcongr with y b x c
  --> y : ℕ;  b : y ∈ range (kk j k);  x : ℕ;  c : x ∈ range (kk k j)
  --> ⊢ ‖sgn n * wt n‖ * (‖1 - 0‖ * (‖Fc⁻¹‖ * (… * …))) ≤ Rc0 k j ((y * kk k j + x) * 12 + n)
  rw [mem_range] at a b c; rw [card_im i] at z; simp [Rc0, cw0, dm_eq, Nat.mod_eq_of_lt, a, c, z, abs_div]; /-> a : n < 12;  z : ¬(k + j = 1 ∧ n < 3);  b : y < kk j k;  c : x < kk k j  ⊢ |wt n| * (|Fc|⁻¹ * (|cr (kk k j) x| * Lb (16 + n) x k * (|cr (kk j k) y| * Lb (16 + n) y j))) ≤ |wt n| / |Fc| * (|cr (kk k j) x| * |cr (kk j k) y|) * (Lb (16 + n) x k * Lb (16 + n) y j) -/ zap
variable {k j c : Fin v → ℕ} (Λ : MultilinearMap ℝ (fun x => Ten FM (Lg (k x) (j x))) ℝ) {lo y : ℝ} (l0 : 0 ≤ lo)
include l0
lemma lowb_sum (e : ∀ x, max (k x) (j x) < 12) (b : et1 ≤ y) : Λ (fun _ => Fg ..) - lo * (∏ x, (rs (k x) (j x) + Fm (k x) (j x) * y) - ∏ x, rs (k x) (j x)) ≤
    ∑ c ∈ Fintype.piFinset fun x => range (ncl (k x) (j x)), 𝔼 τ, lowb Λ lo c τ := by
  have := fun S => ml_ex (.mkPiAlgebra ℝ _ ℝ) S fun x c τ => Rc (k x) (j x) c * (1 + bd1 c τ)
  --> this : ∀ (S : Fin v → Finset ℕ), (∑ c ∈ Fintype.piFinset S, 𝔼 τ, (MultilinearMap.mkPiAlgebra ℝ (Fin v) ℝ) fun x => Rc (k x) (j x) (c x) * (1 + bd1 (c x) (τ x))) = (MultilinearMap.mkPiAlgebra ℝ (Fin v) ℝ) fun x => ∑ c ∈ S x, 𝔼 τ, Rc (k x) (j x) c * (1 + bd1 c τ)
  simp only [MultilinearMap.mkPiAlgebra_apply] at this
  --> this : ∀ (S : Fin v → Finset ℕ), ∑ c ∈ Fintype.piFinset S, 𝔼 τ, ∏ x, … = ∏ x, …
  simp only [lowb, expect_sub_distrib, sum_sub_distrib, ml_ex Λ _ fun _ c τ => (1 - bd1 c τ) • VS _ _ c τ, ← Fg_eq, e, ← mul_expect, ← Finset.mul_sum, this,
    Fintype.expect_const, ← prod_univ_sum, expect_add_distrib, show ∀ c, 𝔼 τ, bd1 c τ = eps (c % 12) from fun c =>
      expect_inj (j := fun i : Fin (c % 12) => Fin.ofNat 36 (0 + i)) (fun _ _ => by simp [Fin.ext_iff]; omega) (lift bad)]
  --> ⊢ … ≤ (Λ fun x => Fg (k x) (j x)) - lo * (∏ x, ∑ x_1 ∈ range (ncl (k x) (j x)), Rc (k x) (j x) x_1 * (1 + eps (x_1 % 12)) - ∏ i, ∑ j_1 ∈ range (ncl (k i) (j i)), Rc (k i) (j i) j_1)
  refine sub_le_sub_left (mul_le_mul_of_nonneg_left (sub_le_sub_right (prod_le_prod (fun _ _ => sum_nonneg fun _ _ => mul_nonneg (Rc_pos h ..) (add_nonneg zero_le_one (eps_mem _).1)) fun x _ => ?_) _) l0) _
  --> x : Fin v;  x✝ : x ∈ univ
  --> ⊢ ∑ i ∈ range (ncl (k x) (j x)), Rc (k x) (j x) i * (1 + eps (i % 12)) ≤ rs (k x) (j x) + Fm (k x) (j x) * y
  rw [rs, Fm, Finset.sum_mul, ← sum_add_distrib]; gcongr with c
  --> c : ℕ;  a✝ : c ∈ range (ncl (k x) (j x))
  --> ⊢ Rc (k x) (j x) c * (1 + eps (c % 12)) ≤ Rc0 (k x) (j x) c + (Rc0 (k x) (j x) c * if c % 12 < 3 then 0 else 1 / gw (c % 12)) * y
  rw [mul_assoc, ← mul_one_add]; refine mul_le_mul_of_nonneg_left ?_ (Rc_pos h ..)
  --> ⊢ 1 + eps (c % 12) ≤ 1 + (if c % 12 < 3 then 0 else 1 / gw (c % 12)) * y
  split_ifs with a; /-> a : c % 12 < 3  ⊢ 1 + eps (c % 12) ≤ 1 + 0 * y -/ simp [eps, bad_small h a]
  --> a : ¬c % 12 < 3  ⊢ 1 + eps (c % 12) ≤ 1 + 1 / gw (c % 12) * y
  obtain ⟨n, z⟩ := Nat.exists_eq_add_of_le (not_lt.1 a)
  --> n : ℕ;  z : c % 12 = 3 + n
  have := gw_pos h (n := 3 + n) (by omega)
  --> this : 0 < gw (3 + n)
  grw [z, ← b, et1, ← single_le_sum (a := n) (fun _ _ => mul_nonneg (gw_pos h (by grind)).le (eps_mem _).1) (by simp; omega)]; /-> ⊢ 1 + eps (3 + n) ≤ 1 + 1 / gw (3 + n) * (gw (3 + n) * eps (3 + n)) -/ simp [this.ne']
lemma lowb_le {τ : Fin v → _} (p : (∀ x, ‖VS (k x) (j x) (c x) (τ x)‖ ≤ Rc (k x) (j x) (c x)) → Λ (fun x => VS _ _ (c x) (τ x)) ≤ y)
    (q : ∀ x, 3 ≤ c x % 12 → -(lo * ∏ x, Rc (k x) (j x) (c x)) ≤ y) : lowb Λ lo c τ ≤ y := by
  by_cases! e : ∀ x, bd1 (c x) (τ x) = 0; /-> e : ∀ (x : Fin v), bd1 (c x) (τ x) = 0 -/ simpa [lowb, e] using p (VS_le h <| e ·)
  --> e : ∃ x, bd1 (c x) (τ x) ≠ 0
  obtain ⟨x, e⟩ := e
  --> x : Fin v;  e : bd1 (c x) (τ x) ≠ 0
  have b (c τ) : bd1 c τ = 0 ∨ bd1 c τ = 1 := by unfold bd1 lift bad; /-> ⊢ (if Function.Injective (rl (c % 12) 0 τ) then if gd (image (rl (c % 12) 0 τ) univ) then 0 else 1 else 0) = 0 ∨ (if Function.Injective (rl (c % 12) 0 τ) then if gd (image (rl (c % 12) 0 τ) univ) then 0 else 1 else 0) = 1 -/ split_ifs <;> simp
  have a := (b ..).resolve_left e
  --> a : bd1 (c x) (τ x) = 1
  have := prod_nonneg (s := univ) fun x _ => Rc_pos h (k x) (j x) (c x)
  --> this : 0 ≤ ∏ i, Rc (k i) (j i) (c i)
  grw [← q x (not_lt.1 fun k => e (bad_small h k _)), lowb, Λ.map_coord_zero x (by simp [a]), prod_mul_distrib,
    ← prod_le_prod (f := fun i => if i = x then 2 else 1) (g := fun x => 1 + bd1 (c x) (τ x)) (by intros; positivity) (by clear * - a b; /-> ⊢ ∀ i ∈ univ, (if i = x then 2 else 1) ≤ 1 + bd1 (c i) (τ i) -/ grind)]
  --> ⊢ 0 - lo * (((∏ x, Rc (k x) (j x) (c x)) * ∏ i, if i = x then 2 else 1) - ∏ x, Rc (k x) (j x) (c x)) ≤ -(lo * ∏ x, Rc (k x) (j x) (c x))
  simp; /-> ⊢ lo * ∏ x, Rc (k x) (j x) (c x) ≤ lo * ((∏ x, Rc (k x) (j x) (c x)) * 2 - ∏ x, Rc (k x) (j x) (c x)) -/ zap

end Hub
end
end

section -- H.Route

noncomputable section
namespace Hub
open Finset Matrix
open scoped BigOperators ComplexConjugate
set_option autoImplicit false
set_option maxHeartbeats 400000
open Numerics Chance
seal randint cvt fl
variable {l v : ℕ}
lemma rank_lt {O : Finset ℕ} {i} (h : i ∈ O) : #{j ∈ O | j < i} < #O := card_lt_card (filter_ssubset.2 ⟨i, h, by simp⟩)
lemma pivot (J : Finset ℕ) : ∃ π : ℕ → ℕ, (∀ r < #J, ∀ i, i ∈ J ∧ #{j ∈ J | j < i} = r ↔ i = π r) ∧
    ∀ F : ℕ → ℂ, ∑ i ∈ J, F i = ∑ r ∈ range #J, F (π r) := by
  have a : Set.InjOn (fun i => #{j ∈ J | j < i}) J := StrictMonoOn.injOn fun i a j b c =>
    card_lt_card ((ssubset_iff_of_subset (by grind)).2 ⟨i, by grind⟩)
  have b : J.image (fun i => #{j ∈ J | j < i}) = range #J :=
    eq_of_subset_of_card_le (by simp +contextual [image_subset_iff, rank_lt]) (by simp [card_image_of_injOn a])
  have c := a.leftInvOn_invFunOn
  --> c : Set.LeftInvOn (Function.invFunOn (fun i => #({j ∈ J | j < i})) ↑J) (fun i => #({j ∈ J | j < i})) ↑J
  generalize Function.invFunOn (fun i => #{j ∈ J | j < i}) J = π at c
  --> π : ℕ → ℕ;  c : Set.LeftInvOn π (fun i => #({j ∈ J | j < i})) ↑J
  refine ⟨π, fun r h i => ?_, fun F => by rw [← b, sum_image a]; /-> F : ℕ → ℂ  ⊢ ∑ i ∈ J, F i = ∑ x ∈ J, F (π #({j ∈ J | j < x})) -/ exact sum_congr rfl fun i k => congrArg F (c k).symm⟩
  --> r : ℕ;  h : r < #J;  i : ℕ  ⊢ i ∈ J ∧ #({j ∈ J | j < i}) = r ↔ i = π r
  obtain ⟨l, k, rfl⟩ := mem_image.1 (b ▸ mem_range.2 h)
  --> l : ℕ;  k : l ∈ J;  h : #({j ∈ J | j < l}) < #J
  --> ⊢ i ∈ J ∧ #({j ∈ J | j < i}) = #({j ∈ J | j < l}) ↔ i = π #({j ∈ J | j < l})
  rw [show π _ = l from c k]; /-> ⊢ i ∈ J ∧ #({j ∈ J | j < i}) = #({j ∈ J | j < l}) ↔ i = l -/ exact ⟨fun e => a e.1 k e.2, by rintro rfl; /-> k : i ∈ J;  h : #({j ∈ J | j < i}) < #J  ⊢ i ∈ J ∧ #({j ∈ J | j < i}) = #({j ∈ J | j < i}) -/ exact ⟨k, rfl⟩⟩
def mab (l sn tn sz ln rd c q a b) := if q < l then (ln : ℕ → ℕ → ℕ → ℝ) q a b else net.ma l sn tn sz ln rd c (q - l) a b
lemma dot_eq {f : ℕ → ℝ} {a b n} (p : a = f 0 := by rfl) (q : b = f 1 := by rfl) : (if n = 1 then a else if n = 2 then a + b else ∑ c ∈ range n, f c) = ∑ c ∈ range n, f c := by split_ifs <;> simp [*, sum_range_succ]
def rte (l) (sn tn sz rd : ℕ → ℕ) (ln c s) := if net.tg l sn tn rd c (s + 1) 0 = l - 1 - s then
  ∑ a ∈ range (sz (sn (l - 1 - s))), mab l sn tn sz ln rd c (net.pt l sn tn rd c s (l - 1 - s)) a a else -1
lemma route_eq {sn tn sz rd : ℕ → ℕ} {ln} (A : ℕ → ℕ → FM → ℂ) (hr : ∀ e, rd e = #{i ∈ range (e + 1) | sn i = sn e}) (e s K T P) (hl : e + s = l)
    (B : ∀ p, ∑ i ∈ range e, (if (T : ℕ → ℕ) i = p then 1 else 0) = ∑ i ∈ range e, if sn i = p then 1 else 0)
    (I : ∀ c, c / ∏ j ∈ range e, rd j = K → ∀ f < e, net.tg l sn tn rd c s (f + 1) = T f ∧ net.pt l sn tn rd c s f < l + s ∧
      ∀ a < sz (sn f), ∀ b < sz (T f), mab l sn tn sz ln rd c (net.pt l sn tn rd c s f) a b = ∑ v, A (sn f) a v * (P : ℕ → FM → ℕ → ℂ) f v b) :
    ∑ c ∈ range (∏ j ∈ range e, rd j), ∏ i ∈ range e, (rte l sn tn sz rd ln (K * ∏ j ∈ range e, rd j + c) (s + i) : ℂ) = MD sn sz A e T P := by
  induction e generalizing s K T P with
  --> hl : 0 + s = l
  --> B : ∀ (p : ℕ), (∑ i ∈ range 0, if T i = p then 1 else 0) = ∑ i ∈ range 0, if sn i = p then 1 else 0
  --> I : ∀ (c : ℕ), c / ∏ j ∈ range 0, rd j = K → ∀ f < 0, …
  --> ⊢ ∑ c ∈ range (∏ j ∈ range 0, rd j), ∏ i ∈ range 0, ↑(rte l sn tn sz rd ln (K * ∏ j ∈ range 0, rd j + c) (s + i)) = MD sn sz A 0 T P
  | zero => simp [MD]
  | succ e ih =>
  --> hl : e + 1 + s = l
  --> B : ∀ (p : ℕ), (∑ i ∈ range (e + 1), if T i = p then 1 else 0) = ∑ i ∈ range (e + 1), if sn i = p then 1 else 0
  --> I : ∀ (c : ℕ), c / ∏ j ∈ range (e + 1), rd j = K → ∀ f < e + 1, …
  --> ⊢ ∑ c ∈ range (∏ j ∈ range (e + 1), rd j), ∏ i ∈ range (e + 1), ↑(rte l sn tn sz rd ln (K * ∏ j ∈ range (e + 1), rd j + c) (s + i)) = MD sn sz A (e + 1) T P
  obtain ⟨π, p1, p2⟩ := pivot {i ∈ range (e + 1) | T i = sn e}
  --> π : ℕ → ℕ
  --> p1 : ∀ r < #({i ∈ range (e + 1) | T i = sn e}), ∀ (i : ℕ), i ∈ {i ∈ range (e + 1) | T i = sn e} ∧ #({j ∈ {i ∈ range (e + 1) | T i = sn e} | j < i}) = r ↔ i = π r
  --> p2 : ∀ (F : ℕ → ℂ), ∑ i ∈ range (e + 1) with T i = sn e, F i = ∑ r ∈ range #({i ∈ range (e + 1) | T i = sn e}), F (π r)
  rw [card_filter, B, ← card_filter, ← hr] at p1 p2
  --> p1 : ∀ r < rd e, …
  --> p2 : ∀ (F : ℕ → ℂ), ∑ i ∈ range (e + 1) with T i = sn e, F i = ∑ r ∈ range (rd e), F (π r)
  have N : 0 < ∏ j ∈ range e, rd j := prod_pos fun j _ => hr j ▸ card_pos.2 ⟨j, by simp⟩
  let W (f) := if f = e then ∑ b ∈ range (sz (sn e)), ∑ v, A (sn e) b v * P e v b else -1
  let Q (f) := Function.update P f fun u b => ∑ c ∈ range (sz (sn e)), P f u c * ∑ v, A (sn e) c v * P e v b
  trans ∑ f ∈ range (e + 1) with T f = sn e, MD sn sz A e (Function.update T f (T e)) (Q f) * W f
  swap
  --> ⊢ ∑ f ∈ range (e + 1) with T f = sn e, MD sn sz A e (Function.update T f (T e)) (Q f) * W f = MD sn sz A (e + 1) T P
  · rw [MD_succ, sum_filter, sum_range_succ, sub_eq_neg_add, ← sum_neg_distrib]; congr 1
    --> ⊢ (∑ x ∈ range e, if T x = sn e then MD sn sz A e (Function.update T x (T e)) (Q x) * W x else 0) = ∑ x ∈ range e, -if T x = sn e then MD sn sz A e (Function.update T x (T e)) (Function.update P x fun u b => ∑ c ∈ range (sz (sn e)), P x u c * ∑ v, A (sn e) c v * P e v b) else 0
    · congr! 1 with f k; /-> f : ℕ;  k : f ∈ range e  ⊢ (if T f = sn e then MD sn sz A e (Function.update T f (T e)) (Q f) * W f else 0) = -if T f = sn e then MD sn sz A e (Function.update T f (T e)) (Function.update P f fun u b => ∑ c ∈ range (sz (sn e)), P f u c * ∑ v, A (sn e) c v * P e v b) else 0 -/ simp [W, Q, (mem_range.1 k).ne, neg_ite]
    --> ⊢ (if T e = sn e then MD sn sz A e (Function.update T e (T e)) (Q e) * W e else 0) = if T e = sn e then (∑ b ∈ range (sz (sn e)), ∑ v, A (sn e) b v * P e v b) * MD sn sz A e T P else 0
    · simp [W, Q, MD, (Fin.is_lt _).ne, mul_comm]
  --> ⊢ … = ∑ f ∈ range (e + 1) with T f = sn e, MD sn sz A e (Function.update T f (T e)) (Q f) * W f
  rw [p2, prod_range_succ_comm, sum_dm]; congr! 1 with r k
  --> r : ℕ;  k : r ∈ range (rd e)
  --> ⊢ ∑ x ∈ range (∏ x ∈ range e, rd x), ∏ i ∈ range (e + 1), ↑(rte l sn tn sz rd ln (K * (rd e * ∏ x ∈ range e, rd x) + (r * ∏ x ∈ range e, rd x + x)) (s + i)) = MD sn sz A e (Function.update T (π r) (T e)) (Q (π r)) * W (π r)
  rw [mem_range] at k; specialize p1 r k; generalize π r = f at p1
  --> k : r < rd e;  f : ℕ;  p1 : ∀ (i : ℕ), … ↔ i = f
  --> ⊢ … = MD sn sz A e (Function.update T f (T e)) (Q f) * W f
  have f1 := ((p1 f).2 rfl).1; simp at f1
  --> f1 : f ≤ e ∧ T f = sn e
  have J (c) (z : c / ∏ j ∈ range e, rd j = K * rd e + r) := I c (by rw [prod_range_succ, ← Nat.div_div_eq_div_mul, z, (dm_eq _ k).1])
  --> J : ∀ (c : ℕ), c / ∏ j ∈ range e, rd j = K * rd e + r → ∀ f < e + 1, net.tg l sn tn rd c s (f + 1) = T f ∧ net.pt l sn tn rd c s f < l + s ∧ ∀ a < sz (sn f), ∀ b < sz (T f), ↑(mab l sn tn sz ln rd c (net.pt l sn tn rd c s f) a b) = ∑ v, A (sn f) a v * P f v b
  have l1 : l - 1 - s = e ∧ l - (s + 1) = e := by omega
  have G (c) (z : c / ∏ j ∈ range e, rd j = K * rd e + r) : net.tg l sn tn rd c (s + 1) 0 = f := by
    rw [net.tg, if_neg (by simp), if_pos rfl, ← sum_filter, show filter _ _ = {f} from ?_, sum_singleton]
    --> ⊢ {a ∈ range (l - (s + 1) + 1) | net.tg l sn tn rd c (s + 1 - 1) (a + 1) = sn (l - (s + 1)) ∧ (∑ j ∈ range a, if net.tg l sn tn rd c (s + 1 - 1) (j + 1) = sn (l - (s + 1)) then 1 else 0) = (c / ∏ j ∈ range (l - (s + 1)), rd j) % rd (l - (s + 1))} = {f}
    ext i; rw [mem_singleton, ← p1, mem_filter, mem_filter, and_assoc, ← card_filter, l1.2, z, Nat.mul_add_mod_of_lt k]
    --> i : ℕ
    --> ⊢ i ∈ range (e + 1) ∧ net.tg l sn tn rd c (s + 1 - 1) (i + 1) = sn e ∧ #({i ∈ range i | net.tg l sn tn rd c (s + 1 - 1) (i + 1) = sn e}) = r ↔ i ∈ range (e + 1) ∧ T i = sn e ∧ #({j ∈ {i ∈ range (e + 1) | T i = sn e} | j < i}) = r
    have := (J c z · · |>.1); clear * - this
    --> this : ∀ x1 < e + 1, net.tg l sn tn rd c s (x1 + 1) = T x1
    refine and_congr_right fun e => ?_
    --> this : ∀ x1 < e✝ + 1, net.tg l sn tn rd c s (x1 + 1) = T x1;  e : i ∈ range (e✝ + 1)
    --> ⊢ … = sn e✝ ∧ #({i ∈ range i | … = sn e✝}) = r ↔ T i = sn e✝ ∧ #({j ∈ {i ∈ range (e✝ + 1) | T i = sn e✝} | j < i}) = r
    rw [Nat.add_sub_cancel, this i (by grind)]; congr! 3; ext; /-> ⊢ a✝ ∈ {i ∈ range i | net.tg l sn tn rd c s (i + 1) = sn e✝} ↔ a✝ ∈ {j ∈ {i ∈ range (e✝ + 1) | T i = sn e✝} | j < i} -/ grind
  clear p1 p2 I hr
  rw [← ih (s + 1) (K * rd e + r) _ _ (by omega) (fun p => ?_) fun c z g k => ?_, Finset.sum_mul] <;> clear ih
  --> ⊢ … = ∑ i ∈ range (∏ j ∈ range e, rd j), (∏ i_1 ∈ range e, ↑(rte l sn tn sz rd ln ((K * rd e + r) * ∏ j ∈ range e, rd j + i) (s + 1 + i_1))) * W f
  · congr! 1 with c z
    --> c : ℕ;  z : c ∈ range (∏ j ∈ range e, rd j)
    --> ⊢ ∏ i ∈ range (e + 1), ↑(rte l sn tn sz rd ln (K * (rd e * ∏ x ∈ range e, rd x) + (r * ∏ x ∈ range e, rd x + c)) (s + i)) = (∏ i ∈ range e, ↑(rte l sn tn sz rd ln (… + c) (s + 1 + i))) * W f
    replace z := (dm_eq (K * rd e + r) (mem_range.1 z)).1
    --> z : ((K * rd e + r) * ∏ j ∈ range e, rd j + c) / ∏ j ∈ range e, rd j = K * rd e + r
    rw [← add_assoc, ← mul_assoc, ← add_mul, prod_range_succ']; congr 1; congr! 3; /-> a✝ : x✝ ∈ range e  ⊢ s + (x✝ + 1) = s + 1 + x✝ -/ ring
    --> ⊢ ↑(rte l sn tn sz rd ln ((K * rd e + r) * ∏ x ∈ range e, rd x + c) (s + 0)) = W f
    simp only [rte, add_zero, G _ z, l1, W]; split_ifs with a <;> push_cast; swap; /-> a : ¬f = e  ⊢ -1 = -1 -/ rfl
    --> a : f = e
    --> ⊢ ∑ i ∈ range (sz (sn e)), ↑(mab l sn tn sz ln rd … (net.pt l sn tn rd ((K * rd e + r) * ∏ x ∈ range e, rd x + c) s e) i i) = ∑ b ∈ range (sz (sn e)), ∑ v, A (sn e) b v * P e v b
    subst a; exact sum_congr rfl fun a k => have k := mem_range.1 k; (J _ z f (by simp)).2.2 a k a (f1.2 ▸ k)
  --> p : ℕ
  --> ⊢ (∑ i ∈ range e, if Function.update T f (T e) i = p then 1 else 0) = ∑ i ∈ range e, if sn i = p then 1 else 0
  · specialize B p; rw [← (Equiv.swap f e).sum_comp _ _ (by clear * - f1; intro; simp; grind)] at B
    --> B : (∑ x ∈ range (e + 1), if T ((Equiv.swap f e) x) = p then 1 else 0) = …
    simp only [sum_range_succ, Equiv.swap_apply_right, f1, add_left_inj] at B
    --> B : (∑ x ∈ range e, if T ((Equiv.swap f e) x) = p then 1 else 0) = ∑ i ∈ range e, if sn i = p then 1 else 0
    rw [← B]; clear * -; congr! 3; /-> a✝ : x✝ ∈ range e  ⊢ Function.update T f (T e) x✝ = T ((Equiv.swap f e) x✝) -/ grind
  --> c : ℕ;  z : c / ∏ j ∈ range e, rd j = K * rd e + r;  g : ℕ;  k : g < e
  --> ⊢ net.tg l sn tn rd c (s + 1) (g + 1) = Function.update T f (T e) g ∧ net.pt l sn tn rd c (s + 1) g < l + (s + 1) ∧ ∀ a < sz (sn g), ∀ b < sz (Function.update T f (T e) g), ↑(mab l sn tn sz ln rd c (net.pt l sn tn rd c (s + 1) g) a b) = ∑ v, A (sn g) a v * Q f g v b
  have a := J c z g (by omega); have b := J c z e (by simp)
  --> a : net.tg l sn tn rd c s (g + 1) = T g ∧ net.pt l sn tn rd c s g < l + s ∧ ∀ a < sz (sn g), ∀ b < sz (T g), ↑(mab l sn tn sz ln rd c (net.pt l sn tn rd c s g) a b) = ∑ v, A (sn g) a v * P g v b
  --> b : net.tg l sn tn rd c s (e + 1) = T e ∧ net.pt l sn tn rd c s e < l + s ∧ ∀ a < sz (sn e), ∀ b < sz (T e), ↑(mab l sn tn sz ln rd c (net.pt l sn tn rd c s e) a b) = ∑ v, A (sn e) a v * P e v b
  rw [net.tg, net.pt]; simp only [G c z]
  by_cases! u : g ≠ f; /-> u : g ≠ f  ⊢ (long) -/ simpa [u, Q, a.1, ← add_assoc, a.2.1.le] using a.2.2
  --> u : g = f  ⊢ (long)
  subst u; simp [b.1, l1, Q, ← add_assoc]; intro x p y q
  --> f1 : g ≤ e ∧ T g = sn e
  --> G : ∀ (c : ℕ), c / ∏ j ∈ range e, rd j = K * rd e + r → net.tg l sn tn rd c (s + 1) 0 = g;  x : ℕ
  --> p : x < sz (sn g);  y : ℕ;  q : y < sz (T e)
  --> ⊢ ↑(mab l sn tn sz ln rd c (l + s) x y) = ∑ x_1, A (sn g) x x_1 * ∑ c ∈ range (sz (sn e)), P g x_1 c * ∑ v, A (sn e) c v * P e v y
  rw [mab, if_neg (by omega), Nat.add_sub_cancel_left, net.ma]; simp only [ G c z, l1, b.1, k, p, q, and_self, if_true]
  have this {q} (k : q < l + s) : (q < l ∨ s = 0 ↔ q < l) ∧ min (q - l) (s - 1) = q - l := by omega
  rw [dot_eq]; simp only [this a.2.1, this b.2.1, ← mab.eq_1]; push_cast; simp only [Finset.mul_sum (range _)]; rw [sum_comm]; congr! 1 with i k
  --> i : ℕ;  k : i ∈ range (sz (sn e))
  --> ⊢ ↑(mab l sn tn sz ln rd c (net.pt l sn tn rd c s g) x i) * ↑(mab l sn tn sz ln rd c (net.pt l sn tn rd c s e) i y) = ∑ x_1, A (sn g) x x_1 * (P g x_1 i * ∑ v, A (sn e) i v * P e v y)
  rw [mem_range] at k; rw [a.2.2 _ p _ (f1.2 ▸ k), b.2.2 _ k _ q, Finset.sum_mul]; /-> k : i < sz (sn e)  ⊢ ∑ i_1, A (sn g) x i_1 * P g i_1 i * ∑ v, A (sn e) i v * P e v y = … -/ simp only [mul_assoc]

def tmz (v sh d) := if sh = 0 then tms v d else tms v d + fun (x : Fin v) (i : Fin 36) => .ofNat M (lat sh x i)
lemma unif_tmz (v sh) : Unif (tmz v sh) := by cases sh; /-> ⊢ Unif (tmz v 0) -/ exacts [unif_tms v, (unif_tms v).equiv (.addRight _)]
lemma tiz_eq (v) [NeZero v] (sh d x i) : tiz (tim d v x i) sh v x i = tmz v sh (tl d) (.ofNat v x) (.ofNat 36 i) := by cases sh <;> simp [tiz, tmz, tim_eq, Fin.val_add]
def sca {γ : Type} [Fintype γ] (o : γ → FM → ℂ) : Ten FM γ →ₗ[ℝ] Ten FM γ := by
  refine ⟨⟨fun F => .toLp 2 fun η => (∏ l, o l (η l)) * F η, ?_⟩, ?_⟩ <;> intros <;> ext <;> simp <;> ring
def oy (a s : ℕ) : Fin l ⊕ Fin l → FM → ℂ := Sum.elim (fun _ => osy (pu a (2 * s))) fun _ => star (osy (pu a (2 * s + 1)))
lemma sca_VB (X : Matrix (Fin v) _ ℂ) (a c u s) : sca (oy u s) (VB X a c l) = VB X (osy (pu u (2 * s)) • a) (osy (pu u (2 * s + 1)) • c) l := by
  ext η; trans (diagonal (Sum.elim 1 fun e => oy u s (.inr e) (η (.inr e))) * bmat X (a ∘ η ∘ .inl) (star (c ∘ η ∘ .inr)) * diagonal (Sum.elim 1 fun e => oy u s (.inl e) (η (.inl e)))).det
  --> η : Fin l ⊕ Fin l → FM
  --> ⊢ ((sca (oy u s)) (VB X a c l)).ofLp η = (diagonal (1 ⊕ᵥ fun e => oy u s (Sum.inr e) (η (Sum.inr e))) * bmat X (a ∘ η ∘ Sum.inl) (star (c ∘ η ∘ Sum.inr)) * diagonal (1 ⊕ᵥ fun e => oy u s (Sum.inl e) (η (Sum.inl e)))).det
  simp [sca, VB, bd]; ring; refine congrArg det ?_; /-> η : Fin l ⊕ Fin l → FM  ⊢ diagonal (1 ⊕ᵥ fun e => oy u s (Sum.inr e) (η (Sum.inr e))) * bmat X (a ∘ η ∘ Sum.inl) (star (c ∘ η ∘ Sum.inr)) * diagonal (1 ⊕ᵥ fun e => oy u s (Sum.inl e) (η (Sum.inl e))) = bmat X ((osy (pu u (2 * s)) • a) ∘ η ∘ Sum.inl) (star ((osy (pu u (2 * s + 1)) • c) ∘ η ∘ Sum.inr)) -/ ext (_ | _) (_ | _) <;> simp [bmat, oy, mul_comm]
def Smp (v) (X : Draw → ℝ) (R) (Φ : (Fin v → Fin 36 → FM) → ℝ) (p := tms v) := (∀ d d', p (tl d) = p (tl d') → X d = X d') ∧ ∀ d, X d = R ∨ X d = clip R (Φ (p (tl d)))
def netF (sh R m l v) (q c : ℕ → ℕ) (d) := net d sh R m l v (q 0) (q 1) (q 2) (q 3) (q 4) (q 5) (q 6) (q 7) (q 8) (q 9) (q 10) (q 11) (q 12) (q 13) (q 14) (q 15) (q 16) (q 17) (q 18) (q 19) (q 20) (q 21) (q 22) (q 23) (c 0) (c 1) (c 2) (c 3) (c 4) (c 5) (c 6) (c 7) (c 8) (c 9) (c 10) (c 11) (c 12) (c 13) (c 14) (c 15)
def cd (p : Fin v × Fin 2) : ℕ := 2 * p.1 + p.2
@[simp] lemma cd_eq (p : Fin v × _) : cd p / 2 = p.1 ∧ cd p % 2 = p.2 ∧ ∀ q, cd p = cd q ↔ p = q := by simp [cd, Prod.ext_iff, -Prod.forall]; /-> ⊢ (2 * ↑p.1 + ↑p.2) / 2 = ↑p.1 ∧ ↑p.2 ≤ 1 ∧ ∀ (q : Fin v × Fin 2), 2 * ↑p.1 + ↑p.2 = 2 * ↑q.1 + ↑q.2 ↔ p.1 = q.1 ∧ p.2 = q.2 -/ grind
def WG (q : ℕ → ℕ) (e : Fin l → Ed (Fin v)) (o : Fin l → _) := l ≤ 24 ∧ v ≤ 16 ∧ ∀ i : Fin l, q i % 128 = cd (src (e i)) ∧ q i / 128 % 128 = cd (tgt (e i)) ∧ Cls (q i / 16384) (o i)
variable {e : Fin l → Ed (Fin v)} {k : Fin v × Fin 2 → ℕ} (w : Wire e k) {q c : ℕ → ℕ} {o : Fin l → FM → ℂ}
def Wire.R (m : ℝ) (o : _ → FM → ℂ) := m • Complex.reLm.compMultilinearMap ((w.N o).restrictScalars ℝ)
@[simp] lemma Wire.R_eq (m o F) : w.R m o F = m * (w.N o F).re := rfl
include w in
lemma Wire.dgs {t : ℕ → ℕ} (a : ∀ i : Fin l, t i = cd (tgt (e i))) (D : ℕ → ℕ) (b : ∀ p, D p = ∑ i ∈ range l, if t i = p then 1 else 0) (x : Fin v) : D (2 * x) = k (x, 0) ∧ D (2 * x + 1) = k (x, 1) :=
  have this (p) : D (cd p) = k p := by rw [b, sum_range]; /-> ⊢ (∑ i, if t ↑i = cd p then 1 else 0) = k p -/ simp only [a, cd_eq, ← card_filter, w.f2, univ_filter_exists, card_image_of_injective _ (w.f1 _), card_fin]
  ⟨this (x, 0), this (x, 1)⟩
lemma adj_nat {n} (G : ℕ → ℕ → ℝ) (z : ndet n G ≠ 0) {a b} (p : a < n) (q : b < n) : ∑ c ∈ range n, G a c *
    (sgn (b + c) * ndet (n - 1) (fun i j => G (if i < b then i else i + 1) (if j < c then j else j + 1)) / ndet n G) = if a = b then 1 else 0 := by
  obtain _ | n := n; /-> z : ndet 0 G ≠ 0;  p : a < 0;  q : b < 0  ⊢ ∑ c ∈ range 0, G a c * ((sgn (b + c) * ndet (0 - 1) …) / ndet 0 G) = if a = b then 1 else 0 -/ omega
  --> z : ndet (n + 1) G ≠ 0;  p : a < n + 1;  q : b < n + 1
  --> ⊢ ∑ c ∈ range (n + 1), G a c * ((sgn (b + c) * ndet (n + 1 - 1) …) / ndet (n + 1) G) = if a = b then 1 else 0
  have := congrFun₂ (mul_adjugate (of fun i j : Fin (n + 1) => G i j)) ⟨a, p⟩ ⟨b, q⟩
  --> this : ((of fun i j => G ↑i ↑j) * (of fun i j => G ↑i ↑j).adjugate) ⟨a, p⟩ ⟨b, q⟩ = ((of fun i j => G ↑i ↑j).det • 1) ⟨a, p⟩ ⟨b, q⟩
  simp only [← mul_div_assoc, ← sum_div, div_eq_iff z]
  --> ⊢ ∑ i ∈ range (n + 1), G a i * (sgn (b + i) * ndet (n + 1 - 1) fun i_1 j => G (if i_1 < b then i_1 else i_1 + 1) (if j < i then j else j + 1)) = (if a = b then 1 else 0) * ndet (n + 1) G
  simpa [Matrix.mul_apply, adjugate_fin_succ_eq_det_submatrix, sum_range, sgn_eq, ndet, submatrix, Fin.succAbove, apply_ite Fin.val, Fin.lt_def, one_apply] using this
lemma VB_inv {n N} (e : n ≤ N) (t : ℕ → FM) {X : ℕ → ℕ → ℂ} (z : ∀ a < n, ∀ b < n, ∑ c ∈ range n, gK (t a) (t c) * X c b = if a = b then 1 else 0) (k η) :
    VB (gm (g := N) n t) (av1 n N t) (cv1 N t) k η = det (of fun i j : Fin n => gK (t i) (t j)) * det (of fun e f => ∑ b ∈ range N,
      (if b < n then ∑ c ∈ range n, conj (aw (η (.inr e)) (t c)) * X c b else conj (aw (η (.inr e)) (t b)) * -zeta) * ((if n ≤ b then TT (η (.inl f)) else 1) * aw (η (.inl f)) (t b))) := by
  let Y := of fun c b : Fin N => if b.1 < n then if c.1 < n then X c b else 0 else if c = b then 1 else 0
  have s (f : ℕ → ℂ) : ∑ c ∈ range n, f c = ∑ c : Fin N, if c.1 < n then f c else 0 := by rw [← sum_range fun c => ite (c < n) (f c) 0, ← sum_filter]; congr 1; clear z; /-> ⊢ range n = {a ∈ range N | a < n} -/ grind
  letI := invertibleOfRightInverse (gm n t) Y (by
    --> ⊢ gm n t * Y = 1
    ext a b; by_cases p : a.1 < n <;> by_cases q : b.1 < n <;> simp +contextual [Matrix.mul_apply, Y, gm, p, q, one_apply, Fin.val_inj]
    --> a b : Fin N;  p : ↑a < n;  q : ↑b < n
    --> ⊢ (∑ x, if ↑x < n then gK (t ↑a) (t ↑x) * X ↑x ↑b else 0) = if a = b then 1 else 0
    · simpa only [s, Fin.val_inj] using z a p b q
    --> a b : Fin N;  p : ¬↑a < n;  q : ↑b < n
    --> ⊢ (∑ x, if ↑x < n then if a = x then X ↑x ↑b else 0 else 0) = if a = b then 1 else 0
    · rw [sum_eq_zero (by grind)]; /-> ⊢ 0 = if a = b then 1 else 0 -/ grind)
  refine (det_fromBlocks₁₁ ..).trans (congrArg₂ _ ((det_emb (Fin.castLE_injective e) fun i k => ?_).trans (by simp [gm, submatrix])) (congrArg det ?_))
  --> η : Fin k✝ ⊕ Fin k✝ → FM;  i : Fin N;  k : ¬∃ a, Fin.castLE e a = i
  --> ⊢ ∀ (j : Fin N), gm n t i j = if i = j then 1 else 0
  · simp [gm, Fin.val_inj, show ¬ i.1 < n from fun e => k ⟨⟨i, e⟩, rfl⟩]
  --> ⊢ (0 - (of fun e i => -star (cv1 N t ∘ η ∘ Sum.inr) e i) * ⅟(gm n t) * of fun i e => (av1 n N t ∘ η ∘ Sum.inl) e i) = of …
  rw [show ⅟ _ = Y from rfl]; ext; simp only [Matrix.mul_apply, sum_range (n := N), zero_sub, Matrix.neg_apply, of_apply, ← sum_neg_distrib, s]; congr! 1 with b
  --> i✝ j✝ : Fin k;  b : Fin N;  a✝ : b ∈ univ
  --> ⊢ -((∑ j, -star (cv1 N t ∘ η ∘ Sum.inr) i✝ j * Y j b) * (av1 n N t ∘ η ∘ Sum.inl) j✝ b) = (if ↑b < n then ∑ c, if ↑c < n then (starRingEnd ℂ) (aw (η (Sum.inr i✝)) (t ↑c)) * X ↑c ↑b else 0 else (starRingEnd ℂ) (aw (η (Sum.inr i✝)) (t ↑b)) * -↑zeta) * ((if n ≤ ↑b then TT (η (Sum.inl j✝)) else 1) * aw (η (Sum.inl j✝)) (t ↑b))
  by_cases p : b.1 < n <;> simp [p, not_le.2, not_lt.1, av1, cv1, Y, Finset.sum_mul, ← sum_filter]; /-> p : ¬↑b < n  ⊢ … * (↑zeta * TT (η (Sum.inl j✝)) * aw (η (Sum.inl j✝)) (t ↑b)) = (starRingEnd ℂ) (aw (η (Sum.inr i✝)) (t ↑b)) * ↑zeta * (TT (η (Sum.inl j✝)) * aw (η (Sum.inl j✝)) (t ↑b)) -/ zap
lemma tim_congr [NeZero v] {d d'} (k : tms v (tl d) = tms v (tl d')) : tim d v = tim d' v := by ext; /-> ⊢ tim d v x✝¹ x✝ = tim d' v x✝¹ x✝ -/ rw [tim_eq, tim_eq, k]
variable {R : ℝ} (h : Facts) (R0 : 0 ≤ R)
include h R0
set_option maxHeartbeats 2000000 in
lemma WG.net [NeZero v] (G : WG q e o) (sh m c) : Smp v (netF sh R m l v q c) R (fun τ => w.R m o fun x => VS _ _ (c x) (τ x)) (tmz v sh) := by
  refine ⟨fun d d' k => by unfold netF Numerics.net; rw [tim_congr (d' := d') (by cases sh; exacts [k, add_right_cancel k])], fun d => ?_⟩
  --> d : Draw  ⊢ netF sh R m l v q c d = R ∨ netF sh R m l v q c d = clip R (… (tmz v sh (tl d)))
  have t0 := tiz_eq v sh d; generalize tmz v sh _ = τ at t0
  --> τ : Fin v → Fin 36 → Fin M
  --> t0 : ∀ (x i : ℕ), tiz (tim d v x i) sh v x i = ↑(τ (Fin.ofNat v x) (Fin.ofNat 36 i))
  --> ⊢ netF sh R m l v q c d = R ∨ netF sh R m l v q c d = clip R (… τ)
  obtain ⟨l1, v1, G⟩ := G
  --> l1 : l ≤ 24;  v1 : v ≤ 16
  --> G : ∀ (i : Fin l), q ↑i % 128 = cd (src (e i)) ∧ q ↑i / 128 % 128 = cd (tgt (e i)) ∧ Cls (q ↑i / 16384) (o i)
  generalize hy : netF .. = y; unfold netF Numerics.net at hy
  --> y : ℝ  ⊢ y = R ∨ y = clip R ((fun τ => (w.R m o) fun x => VS (k (x, 0)) (k (x, 1)) (c ↑x) (τ x)) τ)
  extract_lets gg cl sn tn dg nn sz tm minor same dt xx kl ln rd route at hy
  --> gg cl sn tn dg nn sz : ℕ → ℕ;  tm : ℕ → ℕ → ℕ;  minor : ℕ → ℕ → ℕ → ℕ → ℝ;  same : ℕ;  dt : ℕ → ℝ
  --> xx kl ln : ℕ → ℕ → ℕ → ℝ;  rd : ℕ → ℕ;  route : ℕ → ℝ
  --> hy : (if same ≠ 0 then 0 else if ∏ x ∈ range v, dt x = 0 then R else clip R (m * ((∏ x ∈ range v, cw (dg (2 * x)) (dg (2 * x + 1)) (cl x) * (dt x * dt x)) * ∑ c ∈ range (∏ j ∈ range l, rd j), route c))) = y
  have g : ∀ i : Fin l, gg i = q i := fun ⟨i, _⟩ => by have : i < 24 := (by omega); /-> x✝ : Fin l;  i : ℕ;  isLt✝ : i < l  ⊢ gg ↑⟨i, isLt✝⟩ = q ↑⟨i, isLt✝⟩ -/ interval_cases i <;> rfl
  have c1 : ∀ i : Fin v, cl i = c i := fun ⟨i, _⟩ => by have : i < 16 := (by omega); /-> x✝ : Fin v;  i : ℕ;  isLt✝ : i < v  ⊢ cl ↑⟨i, isLt✝⟩ = c ↑⟨i, isLt✝⟩ -/ interval_cases i <;> rfl
  replace G (i : Fin l) : sn i = cd (src (e i)) ∧ tn i = cd (tgt (e i)) ∧ Cls (gg i / 16384) (o i) := by simp only [sn, tn, g]; /-> ⊢ q ↑i % 128 = cd (src (e i)) ∧ q ↑i / 128 % 128 = cd (tgt (e i)) ∧ Cls (q ↑i / 16384) (o i) -/ exact G i
  have d1 := w.dgs (G · |>.2.1) dg fun _ => rfl
  --> d1 : ∀ (x : Fin v), dg (2 * ↑x) = k (x, 0) ∧ dg (2 * ↑x + 1) = k (x, 1)
  have m1 (p n a b) : minor p n a b = _ := let f (a i) := tm p (if i < a then i else i + 1); ndet_eq n (A := fun i j => gk (f a i + M - f b j)) (net.lu.eq_1 (f a) (f b))
  --> m1 : ∀ (p n a b : ℕ), minor p n a b = ndet n fun i j => gk ((fun a i => tm p (if i < a then i else i + 1)) a i + M - (fun a i => tm p (if i < a then i else i + 1)) b j)
  clear_value gg cl sn tn dg minor
  let t (p) := tq (cl (p / 2)) (p % 2) (τ (.ofNat v (p / 2)))
  have t1 (p i) (k : i < sz p) : tm p i = t p i := (if_pos k).trans (t0 ..)
  have n1 (p) : nn p ≤ sz p := le_self_add
  have t2 (x : Fin v) (s i) (k : i < c x % 12) : tm (2 * x) i = t (cd (x, s)) i := by rw [t1 _ _ (lt_of_lt_of_le (by simpa [nn, c1]) (n1 _))]; /-> ⊢ ↑(t (2 * ↑x) i) = ↑(t (cd (x, s)) i) -/ simp [t, tq, slot, c1, k]
  have s1 : same = 0 ↔ ∀ x : Fin v, (rl (c x % 12) 0 (τ x)).Injective := by
    simp only [same, sum_range (n := v), sum_eq_zero_iff (s := univ), mem_univ, true_imp_iff, c1]
    --> ⊢ (∀ (i : Fin v), (∑ x ∈ range (c ↑i % 12), ∑ j ∈ range x, if tm (2 * ↑i) x = tm (2 * ↑i) j then 1 else 0) = 0) ↔ …
    exact forall_congr' fun x => same_iff _ _ _ (by simp [t2 x 0, t, tq, slot, c1, rl, Fin.val_inj])
  subst y; split_ifs with i z
  --> i : same ≠ 0
  --> ⊢ 0 = R ∨ 0 = clip R ((fun τ => (w.R m o) fun x => VS (k (x, 0)) (k (x, 1)) (c ↑x) (τ x)) τ)
  · obtain ⟨x, i⟩ := not_forall.1 (mt s1.2 i)
    --> x : Fin v;  i : ¬Function.Injective (rl (c ↑x % 12) 0 (τ x))
    beta_reduce; rw [MultilinearMap.map_coord_zero _ x (by simp [VS, VT, lift, i])]; /-> ⊢ 0 = R ∨ 0 = clip R 0 -/ simp [clip, R0]
  --> i : ¬same ≠ 0;  z : ∏ x ∈ range v, dt x = 0
  --> ⊢ R = R ∨ R = clip R ((fun τ => (w.R m o) fun x => VS (k (x, 0)) (k (x, 1)) (c ↑x) (τ x)) τ)
  · simp
  --> i : ¬same ≠ 0;  z : ¬∏ x ∈ range v, dt x = 0
  --> ⊢ clip R (m * ((∏ x ∈ range v, cw (dg (2 * x)) (dg (2 * x + 1)) (cl x) * (dt x * dt x)) * ∑ c ∈ range (∏ j ∈ range l, rd j), route c)) = R ∨ clip R (m * ((∏ x ∈ range v, cw (dg (2 * x)) (dg (2 * x + 1)) (cl x) * (dt x * dt x)) * ∑ c ∈ range (∏ j ∈ range l, rd j), route c)) = …
  refine .inr (congrArg (clip R <| m * ·) (Eq.symm (congrArg Complex.re (a₂ := Complex.ofReal _) ?_)))
  --> ⊢ ((MultilinearMap.restrictScalars ℝ (w.N o)) …) = ↑((∏ x ∈ range v, cw (dg (2 * x)) (dg (2 * x + 1)) (cl x) * (dt x * dt x)) * ∑ c ∈ range (∏ j ∈ range l, rd j), route c)
  let A (p b u) := (if nn p ≤ b then TT u else 1) * aw u (t p b)
  let P (p u b) := if b < nn p then ∑ c ∈ range (nn p), conj (aw u (t p c)) * xx (p / 2) c b else conj (aw u (t p b)) * -zeta
  have V (x s n η) : VT (k (x, 0)) (k (x, 1)) (c x) s.1 (τ x) n η = dt x * det (of fun e f => ∑ b ∈ range (sz (cd (x, s))), P (cd (x, s)) (η (.inr e)) b * A (cd (x, s)) b (η (.inl f))) := by
    have a : dt x = ndet (c x % 12) fun i j => gk (tm (2 * x) i + M - tm (2 * x) j) := by
      simp only [dt, m1, c1]; /-> ⊢ (ndet (c ↑x % 12) fun i j => gk (tm (2 * ↑x) (if i < 12 then i else i + 1) + M - tm (2 * ↑x) (if j < 12 then j else j + 1))) = … -/ simp only [ndet, show ∀ i : Fin (c x % 12), i.1 < 12 by omega, if_true]
    rw [VT_eq (s1.1 (not_not.1 i) x) le_rfl, VB_inv (X := (xx x · ·)) (by simp [siz]) _ fun u p v q => ?_]
    · congr 1; /-> ⊢ (of fun i j => gK (tq (c ↑x) (↑s) (τ x) ↑i) (tq (c ↑x) (↑s) (τ x) ↑j)).det = ↑(dt ↑x) -/ exacts [by simp [a, ndet_c, t2 x s, gk_c h, t, c1], by simp only [P, A, sz, nn, t, cd_eq, d1, c1, Fin.ofNat_val_eq_self]]
    --> e : Fin l → Ed (Fin v✝);  k : Fin v✝ × Fin 2 → ℕ;  τ : Fin v✝ → Fin 36 → Fin M
    --> t0 : ∀ (x i : ℕ), tiz (tim d v✝ x i) sh v✝ x i = ↑(τ (Fin.ofNat v✝ x) (Fin.ofNat 36 i));  v1 : v✝ ≤ 16
    --> g : ∀ (i : Fin l), gg ↑i = q✝ ↑i;  c1 : ∀ (i : Fin v✝), cl ↑i = c ↑i
    --> d1 : ∀ (x : Fin v✝), dg (2 * ↑x) = k (x, 0) ∧ dg (2 * ↑x + 1) = k (x, 1)
    --> t2 : ∀ (x : Fin v✝) (s : Fin 2), ∀ i < c ↑x % 12, tm (2 * ↑x) i = ↑(t (cd (x, s)) i)
    --> s1 : same = 0 ↔ ∀ (x : Fin v✝), Function.Injective (rl (c ↑x % 12) 0 (τ x))
    --> z : ¬∏ x ∈ range v✝, dt x = 0;  x : Fin v✝;  u : ℕ;  p : u < c ↑x % 12;  q : v < c ↑x % 12
    --> ⊢ ∑ c_1 ∈ range (c ↑x % 12), gK (tq (c ↑x) (↑s) (τ x) u) (tq (c ↑x) (↑s) (τ x) c_1) * ↑(xx (↑x) c_1 v) = if u = v then 1 else 0
    have := congrArg Complex.ofReal (adj_nat _ (a ▸ prod_ne_zero_iff.1 z x (by simp)) p q)
    --> this : ↑(∑ c_1 ∈ range (c ↑x % 12), gk (tm (2 * ↑x) u + M - tm (2 * ↑x) c_1) * ((sgn (v + c_1) * ndet (c ↑x % 12 - 1) fun i j => gk (tm (2 * ↑x) (if i < v then i else i + 1) + M - tm (2 * ↑x) (if j < c_1 then j else j + 1))) / ndet (c ↑x % 12) fun i j => gk (tm (2 * ↑x) i + M - tm (2 * ↑x) j))) = ↑(if u = v then 1 else 0)
    push_cast [apply_ite Complex.ofReal] at this; rw [← this]; congr! 2 with j k j k <;> rw [mem_range] at k
    --> w : Wire e k✝;  d1 : ∀ (x : Fin v✝), dg (2 * ↑x) = k✝ (x, 0) ∧ dg (2 * ↑x + 1) = k✝ (x, 1)
    --> this : ∑ x_1 ∈ range (c ↑x % 12), ↑(gk (tm (2 * ↑x) u + M - tm (2 * ↑x) x_1)) * (↑(sgn (v + x_1)) * ↑(ndet (c ↑x % 12 - 1) fun i j => gk (… - tm (2 * ↑x) (if j < x_1 then j else j + 1))) / ↑(ndet (c ↑x % 12) …)) = if u = v then 1 else 0
    --> j : ℕ;  k : j < c ↑x % 12
    --> ⊢ gK (tq (c ↑x) (↑s) (τ x) u) (tq (c ↑x) (↑s) (τ x) j) = ↑(gk (tm (2 * ↑x) u + M - tm (2 * ↑x) j))
    exacts [by simp [t2 x s, p, k, gk_c h, t, c1], by simp [xx, c1, k, q, m1, a]]
  have := route_eq (l := l) (sn := sn) (tn := tn) (sz := sz) (rd := rd) (ln := ln) A (fun _ => (card_filter ..).symm) l 0 0 tn
    (fun i u b => (if k : i < l then o ⟨i, k⟩ u else 0) * P (tn i) u b) rfl (fun p => by
      --> p : ℕ  ⊢ (∑ i ∈ range l, if tn i = p then 1 else 0) = ∑ i ∈ range l, if sn i = p then 1 else 0
      simp only [sum_range, G, ← w.hπ]; exact Fintype.sum_equiv w.π _ _ fun _ => rfl) fun _ _ f k => by
    --> w : Wire e k✝;  d1 : ∀ (x : Fin v), dg (2 * ↑x) = k✝ (x, 0) ∧ dg (2 * ↑x + 1) = k✝ (x, 1)
    --> V : ∀ (x : Fin v) (s : Fin 2) (n : ℕ) (η : Fin n ⊕ Fin n → FM), (VT (k✝ (x, 0)) (k✝ (x, 1)) (c ↑x) (↑s) (τ x) n).ofLp η = …
    --> x✝ : x✝¹ / ∏ j ∈ range l, rd j = 0;  f : ℕ;  k : f < l
    --> ⊢ net.tg l sn tn rd x✝¹ 0 (f + 1) = tn f ∧ net.pt l sn tn rd x✝¹ 0 f < l + 0 ∧ ∀ a < sz (sn f), ∀ b < sz (tn f), ↑(mab l sn tn sz ln rd x✝¹ (net.pt l sn tn rd x✝¹ 0 f) a b) = ∑ v, A (sn f) a v * ((if k : f < l then o ⟨f, k⟩ v else 0) * P (tn f) v b)
    rw [net.tg, net.pt]; simp [k]; intro a p b q; rw [mab, if_pos k]
    --> g : ∀ (i : Fin l), gg ↑i = q✝ ↑i;  a : ℕ;  p : a < sz (sn f);  b : ℕ;  q : b < sz (tn f)
    --> ⊢ ↑(ln f a b) = ∑ x, A (sn f) a x * (o ⟨f, ⋯⟩ x * P (tn f) x b)
    have this (b) (q : b < sz (tn f)) : kl f a b = ∑ u, A (sn f) a u * (o ⟨f, k⟩ u * conj (aw u (t (tn f) b))) := by
      have := (G ⟨f, k⟩).2.2.1 (t (sn f) a) (t (tn f) b)
      --> this : line (o ⟨f, k⟩) (t (sn f) a) (t (tn f) b) = ↑(kn (gg ↑⟨f, k⟩ / 16384) (↑(t (sn f) a)) (↑(t (tn f) b)) 0) ∧ line (TT * o ⟨f, k⟩) (t (sn f) a) (t (tn f) b) = ↑(kn (gg ↑⟨f, k⟩ / 16384) (↑(t (sn f) a)) (↑(t (tn f) b)) 1)
      simp only [kl, t1 _ _ p, t1 (tn f) b q, A]; /-> ⊢ ↑(kn (gg f / 16384) (↑(t (sn f) a)) (↑(t (tn f) b)) (if nn (sn f) ≤ a then 1 else 0)) = ∑ x, (if nn (sn f) ≤ a then TT x else 1) * aw x (t (sn f) a) * (o ⟨f, k⟩ x * (starRingEnd ℂ) (aw x (t (tn f) b))) -/ split_ifs <;> simp only [← this.1, ← this.2, line_eq h, Pi.mul_apply] <;> congr! 1 <;> ring
    simp only [ln, P, p, q, and_self, if_true]; rw [dot_eq]; split_ifs <;> push_cast
    --> h✝ : b < nn (tn f)
    --> ⊢ ∑ x ∈ range (nn (tn f)), ↑(kl f a x) * ↑(xx (tn f / 2) x b) = ∑ x, A (sn f) a x * (o ⟨f, ⋯⟩ x * ∑ c ∈ range (nn (tn f)), (starRingEnd ℂ) (aw x (t (tn f) c)) * ↑(xx (tn f / 2) c b))
    · simp only [Finset.mul_sum]; rw [sum_comm]; congr! 1 with c k; simp only [this c ((mem_range.1 k).trans_le (n1 _)), Finset.sum_mul, mul_assoc]
    --> h✝ : ¬b < nn (tn f)
    --> ⊢ ↑(kl f a b) * -↑zeta = ∑ x, A (sn f) a x * (o ⟨f, ⋯⟩ x * ((starRingEnd ℂ) (aw x (t (tn f) b)) * -↑zeta))
    · simp only [this b q, Finset.sum_mul, mul_assoc]
  --> this : ∑ c ∈ range (∏ j ∈ range l, rd j), ∏ i ∈ range l, ↑(rte l sn tn sz rd ln (0 * ∏ j ∈ range l, rd j + c) (0 + i)) = MD sn sz A l tn fun i u b => (if k : i < l then o ⟨i, k⟩ u else 0) * P (tn i) u b
  simp only [zero_mul, zero_add] at this
  --> this : ∑ x ∈ range (∏ j ∈ range l, rd j), ∏ x_1 ∈ range l, ↑(rte l sn tn sz rd ln x x_1) = …
  push_cast [show ∀ c, route c = ∏ s ∈ range l, rte l sn tn sz rd ln c s from fun _ => rfl]
  --> ⊢ … = (∏ x ∈ range v, ↑(cw (dg (2 * x)) (dg (2 * x + 1)) (cl x)) * (↑(dt x) * ↑(dt x))) * ∑ x ∈ range (∏ j ∈ range l, rd j), ∏ i ∈ range l, ↑(rte l sn tn sz rd ln x i)
  rw [this, MultilinearMap.coe_restrictScalars, w.N_eq, MD, Finset.mul_sum, Finset.mul_sum]; congr! 1 with ω
  --> ω : Fin l → FM;  a✝ : ω ∈ univ
  --> ⊢ ↑↑(Equiv.Perm.sign w.π) * ((∏ i, o i (ω i)) * ∏ x, (VS (k (x, 0)) (k (x, 1)) (c ↑x) (τ x)).ofLp (ω ∘ w.leg x)) = … * (of fun e f => if tn ↑e = sn ↑f then ∑ b ∈ range (sz (sn ↑f)), (if k : ↑e < l then o ⟨↑e, k⟩ (ω e) else 0) * P (tn ↑e) (ω e) b * A (sn ↑f) b (ω f) else 0).det
  trans (∏ x : Fin v, cw (k (x, 0)) (k (x, 1)) (c x) * (dt x * dt x : ℂ)) * ((∏ i, o i (ω i)) * det (of fun i j => if tgt (e i) = src (e j) then ∑ b ∈ range (sz (sn j)), P (tn i) (ω i) b * A (sn j) b (ω j) else 0))
  swap; /-> ⊢ (∏ x, ↑(cw (k (x, 0)) (k (x, 1)) (c ↑x)) * (↑(dt ↑x) * ↑(dt ↑x))) * ((∏ i, o i (ω i)) * (of fun i j => if tgt (e i) = src (e j) then ∑ b ∈ range (sz (sn ↑j)), P (tn ↑i) (ω i) b * A (sn ↑j) b (ω j) else 0).det) = … -/ · rw [← det_mul_column]; /-> ⊢ … * (of fun i j => o i (ω i) * of (fun i j => …) i j).det = … -/ simp [prod_range, d1, c1, G, Finset.mul_sum, mul_assoc]
  --> ⊢ … = (∏ x, ↑(cw (k (x, 0)) (k (x, 1)) (c ↑x)) * (↑(dt ↑x) * ↑(dt ↑x))) * ((∏ i, o i (ω i)) * (of fun i j => if tgt (e i) = src (e j) then ∑ b ∈ range (sz (sn ↑j)), P (tn ↑i) (ω i) b * A (sn ↑j) b (ω j) else 0).det)
  rw [w.det, Fintype.prod_prod_type, show ∀ a b c d : ℂ, a * (b * (c * d)) = c * (b * (a * d)) by intros; ring, ← prod_mul_distrib]; congr! 3 with x
  --> x : Fin v;  a✝ : x ∈ univ
  --> ⊢ … = … * ∏ y, (of fun i j => ∑ b ∈ range (sz (sn ↑(w.π (w.f (x, y) j)))), P (tn ↑(w.f (x, y) i)) (ω (w.f (x, y) i)) b * A (sn ↑(w.π (w.f (x, y) j))) b (ω (w.π (w.f (x, y) j)))).det
  have a := V x 0; have b := V x 1; simp only [Fin.val_zero, Fin.val_one] at a b
  --> a : ∀ (n : ℕ) (η : Fin n ⊕ Fin n → FM), (VT (k (x, 0)) (k (x, 1)) (c ↑x) 0 (τ x) n).ofLp η = ↑(dt ↑x) * (of fun e f => ∑ b ∈ range (sz (cd (x, 0))), P (cd (x, 0)) (η (Sum.inr e)) b * A (cd (x, 0)) b (η (Sum.inl f))).det
  --> b : ∀ (n : ℕ) (η : Fin n ⊕ Fin n → FM), (VT (k (x, 0)) (k (x, 1)) (c ↑x) 1 (τ x) n).ofLp η = ↑(dt ↑x) * (of fun e f => ∑ b ∈ range (sz (cd (x, 1))), P (cd (x, 1)) (η (Sum.inr e)) b * A (cd (x, 1)) b (η (Sum.inl f))).det
  simp [VS, a, b, Wire.leg, G, w.hπ, fun p i => (w.f2 p _).2 ⟨i, rfl⟩]; ring
omit R0 in
lemma pair_eq {k j c0 c1 s} (d u) (z : max (siz k j c0 s) (siz k j c1 s) < 12) :
    inner ℂ (VT k j c1 s (tms 2 (tl d) 1) (if s = 0 then k else j)) (sca (oy u s) (VT k j c0 s (tms 2 (tl d) 0) _)) = pair d k j c0 c1 s u := by
  have t0 := tim_eq 2 d; generalize tms 2 _ = τ at t0
  --> τ : Fin 2 → Fin 36 → Fin M;  t0 : ∀ (x i : ℕ), tim d 2 x i = ↑(τ (Fin.ofNat 2 x) (Fin.ofNat 36 i))
  --> ⊢ inner ℂ (VT k j c1 s (τ 1) (if s = 0 then k else j)) ((sca (oy u s)) (VT k j c0 s (τ 0) (if s = 0 then k else j))) = ↑(pair d k j c0 c1 s u)
  unfold pair; extract_lets cl g n q tm gm' wm dt
  --> cl : ℕ → ℕ;  g n q : ℕ;  tm : ℕ → ℕ → ℕ;  gm' : ℕ → ℕ → ℕ → ℝ;  wm : ℕ → ℕ → ℝ;  dt : ℕ → ℝ
  --> ⊢ … = ↑(if g < q ∨ (∑ x ∈ range 2, ∑ a ∈ range (cl x % 12), ∑ b ∈ range a, if tm x a = tm x b then 1 else 0) ≠ 0 then 0 else ↑q.factorial ^ 2 * ((∑ a ∈ range (g + 1), iv g q a * dt a) / ↑g.factorial))
  have s1 (x : ℕ) := same_iff (cl x % 12) (tm x · = tm x ·) (rl _ 0 (τ (.ofNat 2 x))) (by simp [tm, t0, slot, rl, Fin.val_inj])
  --> s1 : ∀ (x : ℕ), (∑ i ∈ range (cl x % 12), ∑ j ∈ range i, if tm x i = tm x j then 1 else 0) = 0 ↔ Function.Injective (rl (cl x % 12) 0 (τ (Fin.ofNat 2 x)))
  simp only [sum_range_succ _ 1, sum_range_one, Ne, Nat.add_eq_zero_iff, s1]
  --> ⊢ … = ↑(if g < q ∨ ¬(Function.Injective (rl (cl 0 % 12) 0 (τ (Fin.ofNat 2 0))) ∧ Function.Injective (rl (cl 1 % 12) 0 (τ (Fin.ofNat 2 1)))) then 0 else …)
  by_cases a : (rl (c0 % 12) 0 (τ 0)).Injective; swap; /-> a : ¬Function.Injective (rl (c0 % 12) 0 (τ 0)) -/ simp [cl, VT, lift, a]
  --> a : Function.Injective (rl (c0 % 12) 0 (τ 0))
  by_cases b : (rl (c1 % 12) 0 (τ 1)).Injective; swap; /-> b : ¬Function.Injective (rl (c1 % 12) 0 (τ 1)) -/ simp [cl, VT, lift, b]
  --> b : Function.Injective (rl (c1 % 12) 0 (τ 1))
  rw [VT_eq (g := g) a (le_max_left ..), VT_eq (g := g) b (le_max_right ..), sca_VB]
  --> ⊢ inner ℂ (VB (gm (c1 % 12) (tq c1 s (τ 1))) (av1 (c1 % 12) (siz k j c1 s) (tq c1 s (τ 1))) (cv1 (siz k j c1 s) (tq c1 s (τ 1))) (if s = 0 then k else j)) (VB (gm (c0 % 12) (tq c0 s (τ 0))) (osy (pu u (2 * s)) • av1 (c0 % 12) (siz k j c0 s) (tq c0 s (τ 0))) (osy (pu u (2 * s + 1)) • cv1 (siz k j c0 s) (tq c0 s (τ 0))) (if s = 0 then k else j)) = …
  by_cases e : g < q; rw [VB_zero (by simpa)]; /-> e : g < q  ⊢ inner ℂ 0 … = … -/ simp [e]
  --> e : ¬g < q
  rw [if_neg (t := (0 : ℝ)) (by exact not_or.2 ⟨e, not_not.2 ⟨a, b⟩⟩)]
  --> ⊢ … = ↑(↑q.factorial ^ 2 * …)
  refine VB_iv h z (dt := dt) (not_lt.1 e) fun a => ⟨a, 1, mul_one _, ?_⟩
  --> a : ℕ
  --> ⊢ ↑(dt a) = (B2 (gm (c0 % 12) (tq c0 s (τ 0))) (gm (c1 % 12) (tq c1 s (τ 1))) … … (av1 (c1 % 12) (siz k j c1 s) (tq c1 s (τ 1))) (cv1 (siz k j c1 s) (tq c1 s (τ 1))) (↑a) 1).det
  unfold dt; extract_lets en; refine (congrArg Complex.ofReal (ndet_eq n (A := en) (pair.lu.eq_1 en))).trans (ndet_two ?_)
  --> en : ℕ → ℕ → ℝ
  --> ⊢ ∀ (i j_1 : Fin g ⊕ Fin g), ↑(en ↑(finSumFinEquiv i) ↑(finSumFinEquiv j_1)) = B2 (gm (c0 % 12) (tq c0 s (τ 0))) (gm (c1 % 12) (tq c1 s (τ 1))) … … … … (↑a) 1 i j_1
  choose k1 k2 using fun i => kl_osy h (show pu u i < 4 from Nat.mod_lt _ four_pos)
  --> k1 : ∀ (i : ℕ), Kl (2 * pu u i + 1) (osy (pu u i))
  --> k2 : ∀ (i : ℕ), Kl (2 * pu u i + 2) (osy (pu u i) * star TT)
  have k3 (t r) := (congrArg conj (k1 (2 * s + 1) t r).1).trans (Complex.conj_ofReal _); specialize k1 (2 * s); specialize k2 (2 * s)
  --> k1 : Kl (2 * pu u (2 * s) + 1) (osy (pu u (2 * s)))
  --> k2 : Kl (2 * pu u (2 * s) + 2) (osy (pu u (2 * s)) * star TT)
  --> k3 : ∀ (t r : Fin M), (starRingEnd ℂ) (line (osy (pu u (2 * s + 1))) t r) = ↑(kn (2 * pu u (2 * s + 1) + 1) (↑t) (↑r) 0)
  rintro (x | x) (y | y) <;> simp [en, B2, gm', wm, gm, av1, cv1, tm, t0, cl, tq, -sum_neg_distrib, -mul_ite, -ite_mul] <;> split_ifs <;> (try omega) <;>
    simp [gk_eq, gK_eq h, ← k3, ← (k1 _ _).1, ← (k1 _ _).2, ← (k2 _ _).1, ← (k2 _ _).2, line_eq h, Finset.mul_sum] <;> congr! 1 <;> ring

end Hub
end
end

section -- H.Pick


noncomputable section
namespace Hub
open Finset Matrix
open scoped BigOperators ComplexConjugate
set_option autoImplicit false
set_option maxHeartbeats 400000
open Numerics Chance
variable {O A J U : Finset ℕ} {i n a p c k j : ℕ} {b B κ v x : ℝ} {f : Draw → ℝ} {F : ℕ → Draw → ℝ}
lemma fl_mem (p : 0 ≤ x) (q : x < 2 ^ n) : fl n x ≤ x ∧ x < fl n x + 1 := by
  suffices ∀ a : ℕ, a ≤ x → x < a + 2 ^ n → fl0 n a x ≤ x ∧ x < fl0 n a x + 1 by unfold fl; split; /-> this : ∀ (a : ℕ), ↑a ≤ x → x < ↑a + 2 ^ n → ↑(fl0 n a x) ≤ x ∧ x < ↑(fl0 n a x) + 1;  h✝ : x < 1  ⊢ ↑0 ≤ x ∧ x < ↑0 + 1 -/ exacts [by simp [*], this 0 (by simpa) (by simpa)]
  clear p q; induction n with
  --> ⊢ ∀ (a : ℕ), ↑a ≤ x → x < ↑a + 2 ^ 0 → ↑(fl0 0 a x) ≤ x ∧ x < ↑(fl0 0 a x) + 1
  | zero => intro a; rw [fl0]; /-> a : ℕ  ⊢ ↑a ≤ x → x < ↑a + 2 ^ 0 → ↑(if 0 = 0 then a else fl0 (0 - 1) (if x < ↑(a + p2 (0 - 1)) then a else a + p2 (0 - 1)) x) ≤ x ∧ x < ↑(if 0 = 0 then a else fl0 (0 - 1) (if x < ↑(a + p2 (0 - 1)) then a else a + p2 (0 - 1)) x) + 1 -/ simp +contextual
  --> ih : ∀ (a : ℕ), ↑a ≤ x → x < ↑a + 2 ^ n → ↑(fl0 n a x) ≤ x ∧ x < ↑(fl0 n a x) + 1
  --> ⊢ ∀ (a : ℕ), ↑a ≤ x → x < ↑a + 2 ^ (n + 1) → ↑(fl0 (n + 1) a x) ≤ x ∧ x < ↑(fl0 (n + 1) a x) + 1
  | succ n ih => intros; rw [fl0]; /-> a✝¹ : ↑a✝² ≤ x;  a✝ : x < ↑a✝² + 2 ^ (n + 1)  ⊢ ↑(if n + 1 = 0 then a✝² else fl0 (n + 1 - 1) (if x < ↑(a✝² + p2 (n + 1 - 1)) then a✝² else a✝² + p2 (n + 1 - 1)) x) ≤ x ∧ x < ↑(if n + 1 = 0 then a✝² else fl0 (n + 1 - 1) (if x < ↑(a✝² + p2 (n + 1 - 1)) then a✝² else a✝² + p2 (n + 1 - 1)) x) + 1 -/ apply ih <;> simp [p2, pow_succ] at * <;> split <;> linarith
lemma Est.comp (h : Est b f B v) {a} (k : MeasureTheory.MeasurePreserving a law law) : Est b (f <| a ·) B v := h.imp fun _ e => ⟨e.1, fun z => ⟨(e.2 z).1.comp k, fun _ => (e.2 z).2 _⟩⟩
def Pk (P : Draw → ℕ) (w : ℕ → ℝ) (n B) := (∀ i ∈ range n, 0 ≤ w i ∧ w i ≤ B) → P = pk w n B
lemma is_pk {w : ℕ → ℝ} {S : ℕ → ℕ → ℝ → ℕ} {T : ℕ → ℕ} {G : ℕ → ℕ → ℕ → ℕ} {P : Draw → ℕ → ℕ} {ok} [Decidable ok]
    (s : ∀ f i r, S f i r = if f = 0 ∨ r - w i < 0 then i else S (f - 1) (i + 1) (r - w i)) (t : ∀ i, T i = if ok ∧ 0 < B then fl 21 (w i / B * 1048576 + 0.3) else 0)
    (g : ∀ f i r, G f i r = let y := if f = 0 then 0 else T i; if f = 0 then 0 else if r + (i + 2) < y then i + 1 else if r < y + (i + 2) then 0 else G (f - 1) (i + 1) (r - y))
    (p : ∀ d i, P d i = let r := randint d i 1048576; let c := G (min k n) 0 r; if 0 < r ∧ 0 < c then c - 1 else S n 0 (uniform d i * B)) : Pk (P · 0) w n B := fun h => by
  --> ⊢ (fun x => P x 0) = pk w n B
  simp +contextual only [if_false] at g
  --> g : ∀ (f i r : ℕ), G f i r = if f = 0 then 0 else if r + (i + 2) < T i then i + 1 else if r < T i + (i + 2) then 0 else G (f - 1) (i + 1) (r - T i)
  obtain rfl : S = scan w := by ext f i r; /-> f i : ℕ;  r : ℝ  ⊢ S f i r = scan w f i r -/ induction f generalizing i r <;> rw [s] <;> clear s <;> simp [scan, *]
  ext d; rw [p]; refine ite_eq_right_iff.2 fun ⟨a, b⟩ => ?_; clear s p
  --> d : Draw;  x✝ : 0 < randint d 0 1048576 ∧ 0 < G (min k n) 0 (randint d 0 1048576)
  --> a : 0 < randint d 0 1048576;  b : 0 < G (min k n) 0 (randint d 0 1048576)
  --> ⊢ G (min k n) 0 (randint d 0 1048576) - 1 = scan w n 0 (uniform d 0 * B)
  suffices ∀ f m i (r : ℕ) (u : ℝ), f ≤ m → i + m = n → |1048576 * u - r| ≤ i + 1 → 0 < G f i r → (ok ∧ 0 < B) ∧ G f i r - 1 = scan w m i (u * B) from
    (this _ _ _ _ _ (by simp) (by simp) (by have := rand_mem a; clear * - this; grind) b).2
  --> ⊢ ∀ (f m i r : ℕ) (u : ℝ), f ≤ m → i + m = n → |1048576 * u - ↑r| ≤ ↑i + 1 → 0 < G f i r → (ok ∧ 0 < B) ∧ G f i r - 1 = scan w m i (u * B)
  intro f; induction f with
  --> ⊢ ∀ (m i r : ℕ) (u : ℝ), 0 ≤ m → i + m = n → |1048576 * u - ↑r| ≤ ↑i + 1 → 0 < G 0 i r → (ok ∧ 0 < B) ∧ G 0 i r - 1 = scan w m i (u * B)
  | zero => simp [g 0]
  | succ f ih =>
    --> f : ℕ
    --> ih : ∀ (m i r : ℕ) (u : ℝ), f ≤ m → i + m = n → |1048576 * u - ↑r| ≤ ↑i + 1 → 0 < G f i r → (ok ∧ 0 < B) ∧ G f i r - 1 = scan w m i (u * B)
    --> ⊢ ∀ (m i r : ℕ) (u : ℝ), f + 1 ≤ m → i + m = n → |1048576 * u - ↑r| ≤ ↑i + 1 → 0 < G (f + 1) i r → (ok ∧ 0 < B) ∧ G (f + 1) i r - 1 = scan w m i (u * B)
    rintro (_ | m) i r u a b c; /-> i r : ℕ;  u : ℝ;  a : f + 1 ≤ 0;  b : i + 0 = n;  c : |1048576 * u - ↑r| ≤ ↑i + 1  ⊢ 0 < G (f + 1) i r → (ok ∧ 0 < B) ∧ G (f + 1) i r - 1 = scan w 0 i (u * B) -/ omega
    --> m i r : ℕ;  u : ℝ;  a : f + 1 ≤ m + 1;  b : i + (m + 1) = n;  c : |1048576 * u - ↑r| ≤ ↑i + 1
    --> ⊢ 0 < G (f + 1) i r → (ok ∧ 0 < B) ∧ G (f + 1) i r - 1 = scan w (m + 1) i (u * B)
    rw [g, if_neg (by simp), scan]; rw [abs_le] at c; have z := t; specialize t i
    --> t : T i = if ok ∧ 0 < B then fl 21 (w i / B * 1048576 + 0.3) else 0
    --> c : -(↑i + 1) ≤ 1048576 * u - ↑r ∧ 1048576 * u - ↑r ≤ ↑i + 1
    --> z : ∀ (i : ℕ), T i = if ok ∧ 0 < B then fl 21 (w i / B * 1048576 + 0.3) else 0
    --> ⊢ (0 < if r + (i + 2) < T i then i + 1 else if r < T i + (i + 2) then 0 else G (f + 1 - 1) (i + 1) (r - T i)) → (ok ∧ 0 < B) ∧ (if r + (i + 2) < T i then i + 1 else if r < T i + (i + 2) then 0 else G (f + 1 - 1) (i + 1) (r - T i)) - 1 = if u * B - w i < 0 then i else scan w m (i + 1) (u * B - w i)
    split_ifs at t with o; swap
    --> o : ¬(ok ∧ 0 < B);  t : T i = 0
    · suffices ∀ f i r, G f i r = 0 by simp [t, this]
      intro f; /-> ih : ∀ (m i r : ℕ) (u : ℝ), f✝ ≤ m → i + m = n → |1048576 * u - ↑r| ≤ ↑i + 1 → 0 < G f✝ i r → (ok ∧ 0 < B) ∧ G f✝ i r - 1 = scan w m i (u * B);  a : f✝ + 1 ≤ m + 1  ⊢ ∀ (i r : ℕ), G f i r = 0 -/ induction f <;> intros <;> rw [g] <;> simp [z, *, -g]
    --> o : ok ∧ 0 < B;  t : T i = fl 21 (w i / B * 1048576 + 0.3)
    obtain ⟨p, q⟩ := h i (by simp; omega); have B0 := o.2; rw [← div_le_one B0] at q
    --> p : 0 ≤ w i;  q : w i / B ≤ 1;  B0 : 0 < B
    have := t ▸ fl_mem (by positivity) (by linarith)
    --> this : ↑(T i) ≤ w i / B * 1048576 + 0.3 ∧ w i / B * 1048576 + 0.3 < ↑(T i) + 1
    rw [show u * B - w i = (u - w i / B) * B by zap]; simp only [← lt_div_iff₀ B0, zero_div]
    --> ⊢ … → (ok ∧ 0 < B) ∧ … = if u - w i / B < 0 then i else scan w m (i + 1) ((u - w i / B) * B)
    specialize ih m (i + 1) (r - T i) (u - w i / B) (by omega) (by omega)
    --> ih : |1048576 * (u - w i / B) - ↑(r - T i)| ≤ ↑(i + 1) + 1 → 0 < G f (i + 1) (r - T i) → (ok ∧ 0 < B) ∧ G f (i + 1) (r - T i) - 1 = scan w m (i + 1) ((u - w i / B) * B)
    split; rename_i k; rify at k; /-> x✝ : 0 < randint d 0 1048576 ∧ 0 < G (min k✝ n) 0 (randint d 0 1048576);  b✝ : 0 < G (min k✝ n) 0 (randint d 0 1048576);  k : ↑r + (↑i + 2) < ↑(T i)  ⊢ 0 < i + 1 → (ok ∧ 0 < B) ∧ i + 1 - 1 = if u - w i / B < 0 then i else scan w m (i + 1) ((u - w i / B) * B) -/ simp [o, show u < w i / B by linarith]
    --> h✝ : ¬r + (i + 2) < T i
    --> ⊢ (0 < …) → (ok ∧ 0 < B) ∧ (if r < T i + (i + 2) then 0 else G (f + 1 - 1) (i + 1) (r - T i)) - 1 = …
    split; /-> h✝ : r < T i + (i + 2)  ⊢ 0 < 0 → (ok ∧ 0 < B) ∧ 0 - 1 = if u - w i / B < 0 then i else scan w m (i + 1) ((u - w i / B) * B) -/ simp
    --> h✝ : ¬r < T i + (i + 2)
    --> ⊢ 0 < G (f + 1 - 1) (i + 1) (r - T i) → (ok ∧ 0 < B) ∧ G (f + 1 - 1) (i + 1) (r - T i) - 1 = …
    rename_i k; rw [Nat.cast_sub (by omega), abs_le] at ih; rify at k ih ⊢
    --> x✝ : 0 < randint d 0 1048576 ∧ 0 < G (min k✝ n) 0 (randint d 0 1048576)
    --> b✝ : 0 < G (min k✝ n) 0 (randint d 0 1048576);  k : ¬↑r < ↑(T i) + (↑i + 2)
    --> ih : -(↑i + 1 + 1) ≤ 1048576 * (u - w i / B) - (↑r - ↑(T i)) ∧ 1048576 * (u - w i / B) - (↑r - ↑(T i)) ≤ ↑i + 1 + 1 → 0 < ↑(G f (i + 1) (r - T i)) → (ok ∧ 0 < B) ∧ ↑(G f (i + 1) (r - T i) - 1) = ↑(scan w m (i + 1) ((u - w i / B) * B))
    --> ⊢ 0 < ↑(G (f + 1 - 1) (i + 1) (r - T i)) → (ok ∧ 0 < B) ∧ ↑(G (f + 1 - 1) (i + 1) (r - T i) - 1) = ↑(if u - w i / B < 0 then ↑i else ↑(scan w m (i + 1) ((u - w i / B) * B)))
    rw [if_neg (by linarith)]; /-> ⊢ … → (ok ∧ 0 < B) ∧ … = ↑… -/ exact ih ⟨by linarith, by linarith⟩
lemma Pk.est {P w} {V : ℕ → ℝ} {B'} (H : Pk P w n B) (κ) (e : B' = κ * B) (hB : ∑ i ∈ range n, w i ≤ B) (w0 : ∀ i ∈ range n, 0 ≤ w i) (z : Bet (F n) b)
    (k : ∀ i < n, Est b (F i) (κ * w i) (V i)) : Est b (bnd P F) B' (∑ i ∈ range n, V i) :=
  e ▸ H (fun i k => ⟨w0 i k, (single_le_sum w0 k).trans hB⟩) ▸ .pk k hB w0 z
@[simp] lemma tl_eq (d i) : part (tl d) i = part d (i + 1) ∧ uniform (tl d) i = uniform d (i + 1) ∧ randint (tl d) i = randint d (i + 1) := ⟨rfl, rfl, by unfold randint uniform; rfl⟩
@[simp] lemma subm_tl (d i) : subm (tl d) i = subm d (i + 1) ∧ rnd (tl d) i = rnd d (i + 1) := by unfold subm rnd; simp
def pkx_is (g) := is_pk (pkxs.eq_1 g) (pkxt.eq_1 g) (pkxf.eq_1 g) (pkx.eq_1 · · g)
@[simp] lemma pkx_tl (d i) : pkx (tl d) i = pkx d (i + 1) := by unfold pkx; /-> ⊢ (fun g => have r := randint (tl d) i 1048576; have c := pkxf g (min (if 0 < g then 60 else 0) (2 * D)) 0 r; if 0 < r ∧ 0 < c then c - 1 else pkxs g (2 * D) 0 (uniform (tl d) i * Nd g)) = fun g => have r := randint d (i + 1) 1048576; have c := pkxf g (min (if 0 < g then 60 else 0) (2 * D)) 0 r; if 0 < r ∧ 0 < c then c - 1 else pkxs g (2 * D) 0 (uniform d (i + 1) * Nd g) -/ simp only [tl_eq]
def pky_is (g x) := is_pk (pkys.eq_1 g x) (pkyt.eq_1 g x) (pkyf.eq_1 g x) (pky.eq_1 · · g x)
@[simp] lemma pky_tl (d i) : pky (tl d) i = pky d (i + 1) := by unfold pky; /-> ⊢ (fun g x => have r := randint (tl d) i 1048576; have c := pkyf g x (min (if g < 8 then 60 else 0) (2 * D)) 0 r; if 0 < r ∧ 0 < c then c - 1 else pkys g x (2 * D) 0 (uniform (tl d) i * bx g x)) = fun g x => have r := randint d (i + 1) 1048576; have c := pkyf g x (min (if g < 8 then 60 else 0) (2 * D)) 0 r; if 0 < r ∧ 0 < c then c - 1 else pkys g x (2 * D) 0 (uniform d (i + 1) * bx g x) -/ simp only [tl_eq]
def pkz_is (g x y) := is_pk (pkzs.eq_1 g x y) (pkzt.eq_1 g x y) (pkzf.eq_1 g x y) (pkz.eq_1 · · g x y)
@[simp] lemma pkz_tl (d i) : pkz (tl d) i = pkz d (i + 1) := by unfold pkz; simp only [tl_eq]
def pk0_is (e p t m n) := is_pk (pk0s.eq_1 e p t m n) (pk0t.eq_1 e p t m n) (pk0f.eq_1 e p t m n) (pk0.eq_1 · · e p t m n)
@[simp] lemma pk0_tl (d i) : pk0 (tl d) i = pk0 d (i + 1) := by unfold pk0; simp only [tl_eq]
def pk1_is (e p t m n k g) := is_pk (pk1s.eq_1 e p t m n k g) (pk1t.eq_1 e p t m n k g) (pk1f.eq_1 e p t m n k g) (pk1.eq_1 · · e p t m n k g)
@[simp] lemma pk1_tl (d i) : pk1 (tl d) i = pk1 d (i + 1) := by unfold pk1; simp only [tl_eq]
def mk (O : Finset ℕ) := ∑ i ∈ O, 2 ^ i
lemma ch_eq : ch = Nat.choose := by ext m a; /-> m a : ℕ  ⊢ ch m a = m.choose a -/ induction m generalizing a <;> cases a <;> rw [ch] <;> simp [Nat.choose, *]
lemma mk_bit : mk O / 2 ^ i % 2 = if i ∈ O then 1 else 0 := by
  have := Finset.ext_iff.1 (equivBitIndices.apply_symm_apply O) i
  --> this : i ∈ equivBitIndices (equivBitIndices.symm O) ↔ i ∈ O
  simp only [equivBitIndices_apply, List.mem_toFinset, Nat.mem_bitIndices, Nat.testBit_eq_decide_div_mod_eq, equivBitIndices_symm_apply] at this; /-> this : decide ((∑ i ∈ O, 2 ^ i) / 2 ^ i % 2 = 1) = true ↔ i ∈ O -/ grind [mk]
lemma mk_le (h : i ∈ O) : 2 ^ i ≤ mk O := single_le_sum (by simp) h
lemma hi_mem (h : O ⊆ range 51) (e : O.Nonempty) : hi (mk O) ∈ O ∧ ∀ i, 2 ^ i ≤ mk O → i ≤ hi (mk O) := by
  have l (n) : lg2 n = Nat.log 2 n := by fun_induction lg2 n <;> simp [Nat.log_of_lt, Nat.log_pos, Nat.one_le_iff_ne_zero, *]
  have this (n) (e : ¬ n < 2 ^ 17) : Nat.log 2 (n / 2 ^ 17) + 17 = Nat.log 2 n := by rw [Nat.log_div_base_pow, Nat.sub_add_cancel (Nat.le_log_of_pow_le (by simp) (not_lt.1 e))]
  rw [show ∀ n, hi n = Nat.log 2 n by intro; simp only [hi, l, Nat.reducePow] at *; /-> this : ∀ (n : ℕ), ¬n < 131072 → Nat.log 2 (n / 131072) + 17 = Nat.log 2 n;  n✝ : ℕ;  l : ∀ (n : ℕ), True  ⊢ (if n✝ < 131072 then Nat.log 2 n✝ else if n✝ / 131072 < 131072 then Nat.log 2 (n✝ / 131072) + 17 else Nat.log 2 (n✝ / 131072 / 131072) + 17 + 17) = Nat.log 2 n✝ -/ split_ifs <;> simp only [this, not_false_iff, *]]
  --> ⊢ Nat.log 2 (mk O) ∈ O ∧ ∀ (i : ℕ), 2 ^ i ≤ mk O → i ≤ Nat.log 2 (mk O)
  refine ⟨?_, fun _ => Nat.le_log_of_pow_le (by simp)⟩
  --> ⊢ Nat.log 2 (mk O) ∈ O
  rw [Nat.log_eq_of_pow_le_of_lt_pow (mk_le (O.max'_mem e)) (Nat.geomSum_lt le_rfl fun _ k => Nat.lt_succ_of_le (O.le_max' _ k))]; /-> ⊢ O.max' e ∈ O -/ apply max'_mem
lemma mk_ind (h : O ⊆ range 51) (e : #O = n + 1) : ∃ i A, i ∉ A ∧ A ⊆ range 51 ∧ #A = n ∧ hi (mk O) = i ∧ mk O - p2 i = mk A ∧ O = insert i A :=
  have k := (hi_mem h (card_pos.1 (by omega))).1
  ⟨_, O.erase _, notMem_erase _ _, (erase_subset ..).trans h, by simp [k, e], rfl, Nat.sub_eq_of_eq_add (sum_erase_add _ _ k).symm, (insert_erase k).symm⟩
lemma sum_nth (h : O ⊆ range 51) (F : ℕ → ℝ) : ∑ r ∈ range #O, F (nth r (mk O)) = ∑ i ∈ O, F i ∧ ∏ r ∈ range #O, F (nth r (mk O)) = ∏ i ∈ O, F i := by
  generalize e : #O = n; induction n generalizing O with
  --> e : #O = 0
  --> ⊢ ∑ r ∈ range 0, F (nth r (mk O)) = ∑ i ∈ O, F i ∧ ∏ r ∈ range 0, F (nth r (mk O)) = ∏ i ∈ O, F i
  | zero => simp_all
  --> n : ℕ
  --> ih : ∀ {O : Finset ℕ}, O ⊆ range 51 → #O = n → ∑ r ∈ range n, F (nth r (mk O)) = ∑ i ∈ O, F i ∧ ∏ r ∈ range n, F (nth r (mk O)) = ∏ i ∈ O, F i
  --> e : #O = n + 1
  --> ⊢ ∑ r ∈ range (n + 1), F (nth r (mk O)) = ∑ i ∈ O, F i ∧ ∏ r ∈ range (n + 1), F (nth r (mk O)) = ∏ i ∈ O, F i
  | succ n ih => obtain ⟨i, A, a, b, c, d, e, rfl⟩ := mk_ind h e; unfold nth; simp [sum_range_succ', prod_range_succ', a, d, e, ih b c]; /-> i : ℕ;  A : Finset ℕ;  a : i ∉ A;  b : A ⊆ range 51;  c : #A = n;  h : insert i A ⊆ range 51;  e✝ : #(insert i A) = n + 1;  d : hi (mk (insert i A)) = i;  e : mk (insert i A) - p2 i = mk A  ⊢ ∑ i ∈ A, F i + F i = F i + ∑ i ∈ A, F i ∧ (∏ i ∈ A, F i) * F i = F i * ∏ i ∈ A, F i -/ constructor <;> ring
lemma sum_ins (h : i ∉ O) (F : _ → ℝ) : ∑ A ∈ (insert i O).powersetCard (a + 1), F A = ∑ A ∈ O.powersetCard (a + 1), F A + ∑ A ∈ O.powersetCard a, F (insert i A) := by
  rw [powersetCard_succ_insert h, sum_union (by grind [disjoint_left]), sum_image (insert_erase_invOn.2.injOn.mono (by grind))]
lemma sum_sel (h : O ⊆ range 51) (e : #O = n) (a) (F : ℕ → ℝ) : ∑ r ∈ range (n.choose a), F (sel n (mk O) a r) = ∑ A ∈ O.powersetCard a, F (mk A) := by
  induction n generalizing O a F with
  --> e : #O = 0  ⊢ ∑ r ∈ range (Nat.choose 0 a), F (sel 0 (mk O) a r) = ∑ A ∈ powersetCard a O, F (mk A)
  | zero => unfold sel; /-> ⊢ ∑ x ∈ range (Nat.choose 0 a), F (have b := p2 (hi (mk O)); if a = 0 ∨ 0 = 0 then 0 else if x < ch (0 - 1) a then sel (0 - 1) (mk O - b) a x else b + sel (0 - 1) (mk O - b) (a - 1) (x - ch (0 - 1) a)) = ∑ A ∈ powersetCard a O, F (mk A) -/ cases a <;> simp_all [mk, powersetCard_eq_filter, filter_singleton]
  | succ n ih =>
    --> ih : ∀ {O : Finset ℕ}, O ⊆ range 51 → #O = n → ∀ (a : ℕ) (F : ℕ → ℝ), ∑ r ∈ range (n.choose a), F (sel n (mk O) a r) = ∑ A ∈ powersetCard a O, F (mk A)
    --> e : #O = n + 1
    --> ⊢ ∑ r ∈ range ((n + 1).choose a), F (sel (n + 1) (mk O) a r) = ∑ A ∈ powersetCard a O, F (mk A)
    unfold sel; cases a; /-> ⊢ ∑ x ∈ range ((n + 1).choose 0), F (have b := p2 (hi (mk O)); if 0 = 0 ∨ n + 1 = 0 then 0 else if x < ch (n + 1 - 1) 0 then sel (n + 1 - 1) (mk O - b) 0 x else b + sel (n + 1 - 1) (mk O - b) (0 - 1) (x - ch (n + 1 - 1) 0)) = ∑ A ∈ powersetCard 0 O, F (mk A) -/ simp [mk]
    --> ⊢ ∑ x ∈ range ((n + 1).choose (n✝ + 1)), F (have b := p2 (hi (mk O)); if n✝ + 1 = 0 ∨ n + 1 = 0 then 0 else if x < ch (n + 1 - 1) (n✝ + 1) then sel (n + 1 - 1) (mk O - b) (n✝ + 1) x else b + sel (n + 1 - 1) (mk O - b) (n✝ + 1 - 1) (x - ch (n + 1 - 1) (n✝ + 1))) = ∑ A ∈ powersetCard (n✝ + 1) O, F (mk A)
    obtain ⟨i, A, a, b, c, d, e, rfl⟩ := mk_ind h e
    --> i : ℕ;  A : Finset ℕ;  a : i ∉ A;  b : A ⊆ range 51;  c : #A = n;  h : insert i A ⊆ range 51
    --> e✝ : #(insert i A) = n + 1;  d : hi (mk (insert i A)) = i;  e : mk (insert i A) - p2 i = mk A
    --> ⊢ ∑ x ∈ range ((n + 1).choose (n✝ + 1)), F (have b := p2 (hi (mk (insert i A))); if n✝ + 1 = 0 ∨ n + 1 = 0 then 0 else if x < ch (n + 1 - 1) (n✝ + 1) then sel (n + 1 - 1) (mk (insert i A) - b) (n✝ + 1) x else b + sel (n + 1 - 1) (mk (insert i A) - b) (n✝ + 1 - 1) (x - ch (n + 1 - 1) (n✝ + 1))) = ∑ A ∈ powersetCard (n✝ + 1) (insert i A), F (mk A)
    rw [sum_ins a, ← ih b c, Nat.choose_succ_succ', add_comm (Nat.choose ..), sum_range_add]; congr 1; /-> ⊢ ∑ x ∈ range (n.choose (n✝ + 1)), … = ∑ r ∈ range (n.choose (n✝ + 1)), F (sel n (mk A) (n✝ + 1) r) -/ simp [sum_range, d, e, ch_eq]
    --> ⊢ ∑ x ∈ range (n.choose n✝), F (have b := p2 (hi (mk (insert i A))); if n✝ + 1 = 0 ∨ n + 1 = 0 then 0 else if n.choose (n✝ + 1) + x < ch (n + 1 - 1) (n✝ + 1) then sel (n + 1 - 1) (mk (insert i A) - b) (n✝ + 1) (n.choose (n✝ + 1) + x) else b + sel (n + 1 - 1) (mk (insert i A) - b) (n✝ + 1 - 1) (n.choose (n✝ + 1) + x - ch (n + 1 - 1) (n✝ + 1))) = ∑ A ∈ powersetCard n✝ A, F (mk (insert i A))
    simp [d, e, ch_eq, ih b c _ (F <| p2 i + ·)]; congr! 2; /-> a✝ : x✝ ∈ powersetCard n✝ A  ⊢ p2 i + mk x✝ = mk (insert i x✝) -/ exact (sum_insert (by clear ih; grind)).symm
def Fam (p c : ℕ) (O : Finset ℕ) (a) := {A ∈ O.powersetCard a | p = c → hi (mk O) ∈ A}
lemma sum_fam (h : O ⊆ range 51) (p c a) (F : ℕ → ℝ) : ∑ r ∈ range (cn p c #O a), F (if p ≠ c then if a = 0 then 0 else sel #O (mk O) a r else
    p2 (hi (mk O)) + sel (#O - 1) (mk O - p2 (hi (mk O))) (a - 1) r) = ∑ A ∈ Fam p c O a, F (mk A) := by
  rw [Fam, sum_filter, cn]; cases a; /-> ⊢ ∑ r ∈ range (if p ≠ c then ch (#O) 0 else if 0 = 0 ∨ #O = 0 then 0 else ch (#O - 1) (0 - 1)), F (if p ≠ c then if 0 = 0 then 0 else sel (#O) (mk O) 0 r else p2 (hi (mk O)) + sel (#O - 1) (mk O - p2 (hi (mk O))) (0 - 1) r) = ∑ a ∈ powersetCard 0 O, if p = c → hi (mk O) ∈ a then F (mk a) else 0 -/ by_cases p = c <;> simp [*, ch_eq, mk]
  --> ⊢ ∑ r ∈ range (if p ≠ c then ch (#O) (n✝ + 1) else if n✝ + 1 = 0 ∨ #O = 0 then 0 else ch (#O - 1) (n✝ + 1 - 1)), F (if p ≠ c then if n✝ + 1 = 0 then 0 else sel (#O) (mk O) (n✝ + 1) r else p2 (hi (mk O)) + sel (#O - 1) (mk O - p2 (hi (mk O))) (n✝ + 1 - 1) r) = ∑ a ∈ powersetCard (n✝ + 1) O, if p = c → hi (mk O) ∈ a then F (mk a) else 0
  by_cases e : p = c; swap; /-> e : ¬p = c -/ simp [e, ch_eq, sum_sel h]
  --> e : p = c
  rcases z : #O with _ | n; /-> z : #O = 0  ⊢ ∑ r ∈ range (if p ≠ c then ch 0 (n✝ + 1) else if n✝ + 1 = 0 ∨ 0 = 0 then 0 else ch (0 - 1) (n✝ + 1 - 1)), F (if p ≠ c then if n✝ + 1 = 0 then 0 else sel 0 (mk O) (n✝ + 1) r else p2 (hi (mk O)) + sel (0 - 1) (mk O - p2 (hi (mk O))) (n✝ + 1 - 1) r) = … -/ simp_all [powersetCard_eq_filter, filter_singleton]
  --> n : ℕ;  z : #O = n + 1
  --> ⊢ ∑ r ∈ range (if p ≠ c then ch (n + 1) (n✝ + 1) else if n✝ + 1 = 0 ∨ n + 1 = 0 then 0 else ch (n + 1 - 1) (n✝ + 1 - 1)), F (if p ≠ c then if n✝ + 1 = 0 then 0 else sel (n + 1) (mk O) (n✝ + 1) r else p2 (hi (mk O)) + sel (n + 1 - 1) (mk O - p2 (hi (mk O))) (n✝ + 1 - 1) r) = …
  obtain ⟨i, A, a, b, c, d, f, rfl⟩ := mk_ind h z
  --> e : p = c✝;  i : ℕ;  A : Finset ℕ;  a : i ∉ A;  b : A ⊆ range 51;  c : #A = n
  --> h : insert i A ⊆ range 51;  z : #(insert i A) = n + 1;  d : hi (mk (insert i A)) = i
  --> f : mk (insert i A) - p2 i = mk A
  --> ⊢ ∑ r ∈ range (if p ≠ c✝ then ch (n + 1) (n✝ + 1) else …), F (if p ≠ c✝ then if n✝ + 1 = 0 then 0 else sel (n + 1) (mk (insert i A)) (n✝ + 1) r else p2 (hi (mk (insert i A))) + sel (n + 1 - 1) (mk (insert i A) - p2 (hi (mk (insert i A)))) (n✝ + 1 - 1) r) = ∑ a ∈ powersetCard (n✝ + 1) (insert i A), if p = c✝ → hi (mk (insert i A)) ∈ a then F (mk a) else 0
  rw [sum_ins a, sum_eq_zero (s := powersetCard ..) (by grind)]
  --> ⊢ … = 0 + ∑ A_1 ∈ powersetCard n✝ A, if p = c✝ → hi (mk (insert i A)) ∈ insert i A_1 then F (mk (insert i A_1)) else 0
  simp [d, e, f, ch_eq, sum_sel b c _ (F <| p2 i + ·)]; congr! 2; exact (sum_insert (by grind)).symm
lemma mem_of_sum {α : Type} {S : Finset α} {f : ℕ → ℕ} {g : α → ℕ} (h : ∀ F : ℕ → ℝ, ∑ r ∈ range n, F (f r) = ∑ A ∈ S, F (g A)) (k : i < n) : ∃ A ∈ S, f i = g A := by
  by_contra! e; specialize h (if f i = · then 1 else 0)
  --> h : (∑ r ∈ range n, if f i = f r then 1 else 0) = ∑ A ∈ S, if f i = g A then 1 else 0
  --> e : ∀ A ∈ S, f i ≠ g A  ⊢ False
  rw [sum_eq_zero fun A k => if_neg (e A k), sum_boole] at h; simp at h; /-> h : ∀ ⦃x : ℕ⦄, x < n → ¬f i = f x -/ exact h k rfl
lemma Est.subm {V : _ → ℝ} (h : O ⊆ range 51) (e : #O = n) (k : ∀ A ∈ Fam p c O a, Est b (F (mk A)) κ (V A)) : Est b (bnd (subm · 0 p c (mk O) n a) F) (κ * cn p c n a) (∑ A ∈ Fam p c O a, V A) := by
  have z (A) : equivBitIndices (mk A) = A := equivBitIndices.apply_symm_apply A
  have := sum_fam h p c a (V <| equivBitIndices ·); simp only [z] at this; rw [← this, ← e]
  --> this : ∑ r ∈ range (cn p c (#O) a), V (equivBitIndices (if p ≠ c then if a = 0 then 0 else sel (#O) (mk O) a r else p2 (hi (mk O)) + sel (#O - 1) (mk O - p2 (hi (mk O))) (a - 1) r)) = ∑ x ∈ Fam p c O a, V x
  --> ⊢ Est b (bnd (fun x => Numerics.subm x 0 p c (mk O) (#O) a) F) (κ * ↑(cn p c (#O) a)) (∑ r ∈ range (cn p c (#O) a), V (equivBitIndices (if p ≠ c then if a = 0 then 0 else sel (#O) (mk O) a r else p2 (hi (mk O)) + sel (#O - 1) (mk O - p2 (hi (mk O))) (a - 1) r)))
  refine Est.rand (F := fun r => F (if p ≠ c then if a = 0 then 0 else sel #O (mk O) a r else p2 (hi (mk O)) + sel (#O - 1) (mk O - p2 (hi (mk O))) (a - 1) r)) fun i e => ?_
  --> i : ℕ;  e : i < cn p c (#O) a
  --> ⊢ Est b (F (if p ≠ c then if a = 0 then 0 else sel (#O) (mk O) a i else p2 (hi (mk O)) + sel (#O - 1) (mk O - p2 (hi (mk O))) (a - 1) i)) κ (V (equivBitIndices (if p ≠ c then if a = 0 then 0 else sel (#O) (mk O) a i else p2 (hi (mk O)) + sel (#O - 1) (mk O - p2 (hi (mk O))) (a - 1) i)))
  obtain ⟨A, a, b⟩ := mem_of_sum (sum_fam h p c a) e; rw [b, z]; exact k A a
lemma sum_spin (O U : Finset ℕ) (p c d k) (F : _ → _ → ℝ) : ∑ A ∈ O.powerset, ∑ B ∈ U.powerset, (if (#A ≤ k ∧ (p = c → hi (mk O) ∈ A)) ∧ #B ≤ k ∧ (p = d → hi (mk U) ∈ B) then F A B else 0) =
    ∑ a ∈ range (k + 1), ∑ b ∈ range (k + 1), ∑ A ∈ Fam p c O a, ∑ B ∈ Fam p d U b, F A B := by
  have this (c O) (F : _ → ℝ) : ∑ a ∈ range (k + 1), ∑ A ∈ Fam p c O a, F A = ∑ A ∈ O.powerset, if #A ≤ k ∧ (p = c → hi (mk O) ∈ A) then F A else 0 := by
    simp only [Fam, powersetCard_eq_filter, sum_filter]; rw [sum_comm]; /-> ⊢ (∑ y ∈ O.powerset, ∑ x ∈ range (k + 1), if #y = x then if p = c → hi (mk O) ∈ y then F y else 0 else 0) = … -/ simp [ite_and]
  simp only [sum_comm (t := Fam p c O _), this, ite_sum_zero, ite_and]
namespace Cfg
variable {Λ : Type} [Fintype Λ] [DecidableEq Λ] {s : Cfg Λ}
def oc (s : Cfg Λ) (U : Finset ℕ) (c) := {i ∈ U | s.C i = c}
lemma oc_union {A B C D a0 a1 a2 a3} (a : A ∈ Fam p 0 (s.oc U 0) a0) (b : B ∈ Fam p 1 (s.oc U 1) a1) (c : C ∈ Fam p 2 (s.oc U 2) a2) (d : D ∈ Fam p 3 (s.oc U 3) a3) :
    ∃ J ⊆ U, A ∪ B ∪ (C ∪ D) = J ∧ (s.cnt J 0 = a0 ∧ s.cnt J 1 = a1 ∧ s.cnt J 2 = a2 ∧ s.cnt J 3 = a3) ∧ A = s.oc J 0 ∧ B = s.oc J 1 ∧ C = s.oc J 2 ∧ D = s.oc J 3 := by
  simp only [Fam, mem_powersetCard, mem_filter] at *; simp only [subset_iff, oc, cnt, mem_filter] at *
  --> a : ((∀ ⦃x : ℕ⦄, x ∈ A → x ∈ U ∧ s.C x = 0) ∧ #A = a0) ∧ (p = 0 → hi (Hub.mk ({i ∈ U | s.C i = 0})) ∈ A)
  --> b : ((∀ ⦃x : ℕ⦄, x ∈ B → x ∈ U ∧ s.C x = 1) ∧ #B = a1) ∧ (p = 1 → hi (Hub.mk ({i ∈ U | s.C i = 1})) ∈ B)
  --> c : ((∀ ⦃x : ℕ⦄, x ∈ C → x ∈ U ∧ s.C x = 2) ∧ #C = a2) ∧ (p = 2 → hi (Hub.mk ({i ∈ U | s.C i = 2})) ∈ C)
  --> d : ((∀ ⦃x : ℕ⦄, x ∈ D → x ∈ U ∧ s.C x = 3) ∧ #D = a3) ∧ (p = 3 → hi (Hub.mk ({i ∈ U | s.C i = 3})) ∈ D)
  --> ⊢ ∃ J, (∀ ⦃x : ℕ⦄, x ∈ J → x ∈ U) ∧ A ∪ B ∪ (C ∪ D) = J ∧ (#({i ∈ J | s.C i = 0}) = a0 ∧ #({i ∈ J | s.C i = 1}) = a1 ∧ #({i ∈ J | s.C i = 2}) = a2 ∧ #({i ∈ J | s.C i = 3}) = a3) ∧ A = {i ∈ J | s.C i = 0} ∧ B = {i ∈ J | s.C i = 1} ∧ C = {i ∈ J | s.C i = 2} ∧ D = {i ∈ J | s.C i = 3}
  refine ⟨_, by grind, rfl, (and_iff_right_of_imp fun k => by rw [← k.1, ← k.2.1, ← k.2.2.1, ← k.2.2.2]; omega).2 ⟨?_, ?_, ?_, ?_⟩⟩ <;> ext <;> grind
lemma WF.subsets (w : s.WF) (u : U ⊆ s.opn) (e : hi (Hub.mk (s.oc U p)) ∈ s.oc U p) (k j) (F : _ → ℝ) : ∑ J ∈ U.powerset, (if hi (Hub.mk (s.oc U p)) ∈ J ∧ s.Fit J k j then F J else 0) =
    ∑ a ∈ range (k + 1), ∑ b ∈ range (k + 1), ∑ c ∈ range (j + 1), ∑ d ∈ range (j + 1),
    ∑ A ∈ Fam p 0 (s.oc U 0) a, ∑ B ∈ Fam p 1 (s.oc U 1) b, ∑ C ∈ Fam p 2 (s.oc U 2) c, ∑ D ∈ Fam p 3 (s.oc U 3) d, F (A ∪ B ∪ (C ∪ D)) := by
  simp only [sum_comm (s := range (j + 1)) (t := Fam p 0 _ _), sum_comm (s := range (j + 1)) (t := Fam p 1 _ _)]
  --> ⊢ … = ∑ x ∈ range (k + 1), ∑ x_1 ∈ range (k + 1), ∑ x ∈ Fam p 0 (s.oc U 0) x, ∑ y ∈ Fam p 1 (s.oc U 1) x_1, ∑ x_2 ∈ range (j + 1), ∑ x_3 ∈ range (j + 1), ∑ C ∈ Fam p 2 (s.oc U 2) x_2, ∑ D ∈ Fam p 3 (s.oc U 3) x_3, F (x ∪ y ∪ (C ∪ D))
  rw [sum_pow_split _ (s.C · < 2)]
  --> ⊢ (∑ A ∈ {x ∈ U | s.C x < 2}.powerset, ∑ B ∈ {x ∈ U | ¬s.C x < 2}.powerset, if hi (Hub.mk (s.oc U p)) ∈ A ∪ B ∧ s.Fit (A ∪ B) k j then F (A ∪ B) else 0) = …
  simp only [← sum_spin, sum_pow_split (U.filter _) (s.C · % 2 = 0), ite_sum_zero]
  have w (i) (k : i ∈ U) := (w i (mem_range.1 (mem_filter.1 (u k)).1)).1
  --> w : ∀ i ∈ U, s.C i < 4  ⊢ (long)
  iterate 4 refine sum_congr (by congr 1; ext i; simp [oc]; clear * - w; grind) fun _ _ => ?_
  --> x✝⁶ : x✝⁷ ∈ (s.oc U 0).powerset;  x✝⁴ : x✝⁵ ∈ (s.oc U 1).powerset;  x✝² : x✝³ ∈ (s.oc U 2).powerset
  --> x✝ : x✝¹ ∈ (s.oc U 3).powerset
  --> ⊢ (if hi (Hub.mk (s.oc U p)) ∈ x✝⁷ ∪ x✝⁵ ∪ (x✝³ ∪ x✝¹) ∧ s.Fit (x✝⁷ ∪ x✝⁵ ∪ (x✝³ ∪ x✝¹)) k j then F (x✝⁷ ∪ x✝⁵ ∪ (x✝³ ∪ x✝¹)) else 0) = if (#x✝⁷ ≤ k ∧ (p = 0 → hi (Hub.mk (s.oc U 0)) ∈ x✝⁷)) ∧ #x✝⁵ ≤ k ∧ (p = 1 → hi (Hub.mk (s.oc U 1)) ∈ x✝⁵) then if (#x✝³ ≤ j ∧ (p = 2 → hi (Hub.mk (s.oc U 2)) ∈ x✝³)) ∧ #x✝¹ ≤ j ∧ (p = 3 → hi (Hub.mk (s.oc U 3)) ∈ x✝¹) then F (x✝⁷ ∪ x✝⁵ ∪ (x✝³ ∪ x✝¹)) else 0 else 0
  have f {A c} (k : A ∈ (s.oc U c).powerset) (e : 4 ≠ c := by simp) : A ∈ Fam 4 c (s.oc U c) #A := by simpa [Fam, e] using k
  obtain ⟨J, -, a, -, b⟩ := oc_union (f ‹_›) (f ‹_›) (f ‹_›) (f ‹_›)
  --> J : Finset ℕ;  a : x✝⁷ ∪ x✝⁵ ∪ (x✝³ ∪ x✝¹) = J
  --> b : x✝⁷ = s.oc J 0 ∧ x✝⁵ = s.oc J 1 ∧ x✝³ = s.oc J 2 ∧ x✝¹ = s.oc J 3
  rw [a, ← ite_and]; congr 1; simp only [b, Fit, cnt]; replace e := mem_filter.1 e
  --> e : hi (Hub.mk (s.oc U p)) ∈ U ∧ s.C (hi (Hub.mk (s.oc U p))) = p
  --> ⊢ (hi (Hub.mk (s.oc U p)) ∈ J ∧ (#({i ∈ J | s.C i = 0}) ≤ k ∧ #({i ∈ J | s.C i = 1}) ≤ k) ∧ #({i ∈ J | s.C i = 2}) ≤ j ∧ #({i ∈ J | s.C i = 3}) ≤ j) = (((#(s.oc J 0) ≤ k ∧ (p = 0 → hi (Hub.mk (s.oc U 0)) ∈ s.oc J 0)) ∧ #(s.oc J 1) ≤ k ∧ (p = 1 → hi (Hub.mk (s.oc U 1)) ∈ s.oc J 1)) ∧ (#(s.oc J 2) ≤ j ∧ (p = 2 → hi (Hub.mk (s.oc U 2)) ∈ s.oc J 2)) ∧ #(s.oc J 3) ≤ j ∧ (p = 3 → hi (Hub.mk (s.oc U 3)) ∈ s.oc J 3))
  have := e.2 ▸ w _ e.1; replace e := e.2; clear * - e this
  --> this : p < 4;  e : s.C (hi (Hub.mk (s.oc U p))) = p
  interval_cases p <;> simp_all [oc] <;> tauto
end Cfg

end Hub
end
end

section -- H.Geo

noncomputable section
namespace Hub
open Finset Matrix
open scoped BigOperators ComplexConjugate
set_option autoImplicit false
set_option maxHeartbeats 400000
open Numerics Chance Problem
variable {L : ℕ} [NeZero L] (r : Site L) {f : ℕ}
def dgt (p : ℕ) : Fin 3 → ℕ := ![p % 8192, p / 8192 % 8192, p / 67108864]
def dec (p : ℕ) : Site L := fun i => r i + (dgt p i - 4096)
def Box (f p : ℕ) : Prop := ∀ i, 4096 ≤ dgt p i + 60 * f ∧ dgt p i ≤ 4096 + 60 * f
def ofs (i : ℕ) : ℤ := if i % 2 = 0 then i / 2 else -((i + 1) / 2)
def off3 (x y z : ℕ) : Site L := ![ofs x, ofs y, ofs z]
lemma all3 {P : Fin 3 → Prop} : (∀ i, P i) ↔ P 0 ∧ P 1 ∧ P 2 := by simp [Fin.forall_fin_succ]
lemma Box.mono {p g} (h : Box f p) (k : f ≤ g := by omega) : Box g p := fun i => by have := h i; /-> this : 4096 ≤ dgt p i + 60 * f ∧ dgt p i ≤ 4096 + 60 * f  ⊢ 4096 ≤ dgt p i + 60 * g ∧ dgt p i ≤ 4096 + 60 * g -/ omega
lemma box_org : Box 0 org := by unfold Box; /-> ⊢ ∀ (i : Fin 3), 4096 ≤ dgt org i + 60 * 0 ∧ dgt org i ≤ 4096 + 60 * 0 -/ decide
lemma dec_org : dec r org = r := by ext i; /-> i : Fin 3  ⊢ dec r org i = r i -/ simp [dec, show dgt org i = 4096 by revert i; /-> ⊢ ∀ (i : Fin 3), dgt org i = 4096 -/ decide]
lemma dec_move {p x y z} (h : Box f p) (f0 : f < 60) (k : x ≤ 120 ∧ y ≤ 120 ∧ z ≤ 120) : Box (f + 1) (move p x y z) ∧ dec r (move p x y z) = dec r p + off3 x y z := by
  have this (i) : (dgt (move p x y z) i : ℤ) = dgt p i + ofs (![x, y, z] i) ∧ (ofs (![x, y, z] i)).natAbs ≤ 60 := by
    have e (i x) (k : x ≤ 120) : mv (dgt p i) x = dgt p i + ofs x ∧ (ofs x).natAbs ≤ 60 ∧ mv (dgt p i) x < 8192 := by
      have := h i; unfold mv ofs; /-> this : 4096 ≤ dgt p i + 60 * f ∧ dgt p i ≤ 4096 + 60 * f  ⊢ (↑(if x % 2 = 0 then dgt p i + x / 2 else dgt p i - (x + 1) / 2) = ↑(dgt p i) + if x % 2 = 0 then ↑x / 2 else -((↑x + 1) / 2)) ∧ (if x % 2 = 0 then ↑x / 2 else -((↑x + 1) / 2)).natAbs ≤ 60 ∧ (if x % 2 = 0 then dgt p i + x / 2 else dgt p i - (x + 1) / 2) < 8192 -/ split_ifs <;> omega
    have a := e 0 x k.1; have b := e 1 y k.2.1; have c := e 2 z k.2.2
    --> a : ↑(mv (dgt p 0) x) = ↑(dgt p 0) + ofs x ∧ (ofs x).natAbs ≤ 60 ∧ mv (dgt p 0) x < 8192
    --> b : ↑(mv (dgt p 1) y) = ↑(dgt p 1) + ofs y ∧ (ofs y).natAbs ≤ 60 ∧ mv (dgt p 1) y < 8192
    --> c : ↑(mv (dgt p 2) z) = ↑(dgt p 2) + ofs z ∧ (ofs z).natAbs ≤ 60 ∧ mv (dgt p 2) z < 8192
    fin_cases i <;> dsimp [dgt, move] at a b c ⊢ <;> omega
  refine ⟨fun i => by have := this i; have := h i; omega, funext fun i => ?_⟩
  --> i : Fin 3  ⊢ dec r (move p x y z) i = (dec r p + off3 x y z) i
  rw [dec, ← Int.cast_natCast, (this i).1]; /-> ⊢ r i + (↑(↑(dgt p i) + ofs (![x, y, z] i)) - 4096) = (dec r p + off3 x y z) i -/ fin_cases i <;> simp [dec, off3] <;> ring

def sum3 (n) (f : ℕ → ℕ → ℕ → ℝ) := ∑ x ∈ range n, ∑ y ∈ range n, ∑ z ∈ range n, f x y z
def hf {α : Type} (f : ℕ → ℕ → ℕ → α) (x y z : ℕ) := f ((x + 1) / 2) ((y + 1) / 2) ((z + 1) / 2)
def keepF (g : ℕ) (u : ℕ → ℕ) (b : ℕ → ℝ) (d) := let r := randint d 0 16384; let u (i) := if i < g then u i else 0
  let lo (i) := (if i ≤ 2 then if i ≤ 1 then if i ≤ 0 then u 0 else u 1 else u 2 else if i ≤ 4 then if i ≤ 3 then u 3 else u 4 else u 5) / if g < 5 then 1 else 16
  if g < 7 ∧ 16384 * g * ∏ i ∈ range g, (lo i + 1) ≤ r * ∑ i ∈ range g, lo i ^ g then 1 else if g < 7 ∧ 0 < r ∧ (r + 1) * ∑ i ∈ range g, (lo i + 1) ^ g < 16384 * g * ∏ i ∈ range g, lo i then 0 else
  if uniform d 0 * ∑ i ∈ range g, b i ^ g - g * ∏ i ∈ range g, b i < 0 then 0 else 1
def place (g) (p : ℕ → ℕ) (K : ℕ → Draw → ℝ) (A : Draw → ℝ) := bnd (rnd · 0 g) fun r => bnd (pkx · 0 g) fun a => bnd (pky · 0 g ((a + 1) / 2)) fun b =>
  bnd (pkz · 0 g ((a + 1) / 2) ((b + 1) / 2)) fun c d => let x := move (p r) a b c
  if a < 2 * D ∧ b < 2 * D ∧ c < 2 * D ∧ (g = 1 ∨ keepF g (fun i => bit (p i) x) (fun i => bet (p i) x) d = 0) then K x (part d 1) else A (part d 1)
lemma keep_eq {g u b} (g0 : 0 < g) (h : ∀ i, (u : ℕ → ℕ) i ≤ (b : ℕ → ℝ) i * 2048 ∧ b i * 2048 < u i + 1) : keepF g u b = pk (fun _ => g * ∏ i ∈ range g, b i) 1 (∑ i ∈ range g, b i ^ g) := by
  ext d; unfold keepF; extract_lets r v lo; simp only [pk, scan]
  --> d : Draw;  r : ℕ;  v lo : ℕ → ℕ
  --> ⊢ (if g < 7 ∧ 16384 * g * ∏ i ∈ range g, (lo i + 1) ≤ r * ∑ i ∈ range g, lo i ^ g then 1 else if g < 7 ∧ 0 < r ∧ (r + 1) * ∑ i ∈ range g, (lo i + 1) ^ g < 16384 * g * ∏ i ∈ range g, lo i then 0 else if uniform d 0 * ∑ i ∈ range g, b i ^ g - ↑g * ∏ i ∈ range g, b i < 0 then 0 else 1) = if uniform d 0 * ∑ i ∈ range g, b i ^ g - ↑g * ∏ i ∈ range g, b i < 0 then 0 else 0 + 1
  by_cases e : g < 7; swap; /-> e : ¬g < 7 -/ simp [e]
  --> e : g < 7
  obtain ⟨c, c0, a⟩ : ∃ c > 0, ∀ i ∈ range g, lo i ≤ c * b i ∧ c * b i ≤ lo i + 1 := ⟨if g < 5 then 2048 else 128, by positivity, fun i k => by
    --> i : ℕ;  k : i ∈ range g
    --> ⊢ ↑(lo i) ≤ (if g < 5 then 2048 else 128) * b i ∧ (if g < 5 then 2048 else 128) * b i ≤ ↑(lo i) + 1
    rw [mem_range] at k; rw [show lo i = u i / if g < 5 then 1 else 16 by have : i < 6 := (by omega); /-> k : i < g -/ interval_cases i <;> simp [lo, v, k]]
    --> k : i < g
    --> ⊢ ↑(u i / if g < 5 then 1 else 16) ≤ (if g < 5 then 2048 else 128) * b i ∧ (if g < 5 then 2048 else 128) * b i ≤ ↑(u i / if g < 5 then 1 else 16) + 1
    have : 16 * (u i / 16) ≤ u i ∧ u i ≤ 16 * (u i / 16) + 15 := by omega
    simp only [← Nat.cast_le (α := ℝ)] at this; push_cast at this; /-> this : 16 * ↑(u i / 16) ≤ ↑(u i) ∧ ↑(u i) ≤ 16 * ↑(u i / 16) + 15 -/ split <;> simp only [Nat.div_one, mul_comm] <;> constructor <;> linarith [h i]⟩
  have z (i k) := (lo i).cast_nonneg.trans (a i k).1
  --> z : ∀ i ∈ range g, 0 ≤ c * b i
  have p := sum_le_sum fun i k => pow_le_pow_left₀ (lo i).cast_nonneg (a i k).1 g; have q := sum_le_sum fun i k => pow_le_pow_left₀ (z i k) (a i k).2 g
  --> p : ∑ i ∈ range g, ↑(lo i) ^ g ≤ ∑ i ∈ range g, (c * b i) ^ g
  --> q : ∑ i ∈ range g, (c * b i) ^ g ≤ ∑ i ∈ range g, (↑(lo i) + 1) ^ g
  have s := prod_le_prod (by simp) (a · · |>.1); have t := prod_le_prod z (a · · |>.2)
  --> s : ∏ i ∈ range g, ↑(lo i) ≤ ∏ i ∈ range g, c * b i
  --> t : ∏ i ∈ range g, c * b i ≤ ∏ i ∈ range g, (↑(lo i) + 1)
  simp only [mul_pow, prod_mul_distrib, ← Finset.mul_sum, ← pow_eq_prod_const] at p q s t
  --> p : ∑ i ∈ range g, ↑(lo i) ^ g ≤ c ^ g * ∑ i ∈ range g, b i ^ g
  --> q : c ^ g * ∑ i ∈ range g, b i ^ g ≤ ∑ i ∈ range g, (↑(lo i) + 1) ^ g
  --> s : ∏ i ∈ range g, ↑(lo i) ≤ c ^ g * ∏ x ∈ range g, b x
  --> t : c ^ g * ∏ x ∈ range g, b x ≤ ∏ i ∈ range g, (↑(lo i) + 1)
  have u0 : 0 ≤ uniform d 0 := (d _).2.1; have := pow_pos c0 g; clear_value lo
  --> this : 0 < c ^ g
  split; rename_i k; have m := (rand_mem (pos_of_mul_pos_left (lt_of_lt_of_le (by positivity) k.2) (by simp))).1; rify at k
  --> m : ↑(randint d 0 16384) ≤ ↑16384 * uniform d 0
  --> k : ↑g < 7 ∧ 16384 * ↑g * ∏ x ∈ range g, (↑(lo x) + 1) ≤ ↑r * ∑ x ∈ range g, ↑(lo x) ^ g
  --> ⊢ 1 = if uniform d 0 * ∑ i ∈ range g, b i ^ g - ↑g * ∏ i ∈ range g, b i < 0 then 0 else 0 + 1
  · have := k.2.trans (mul_le_mul m p (by positivity) (by positivity)); rw [if_neg]; grw [← t] at this; push_cast at this; /-> this : 16384 * ↑g * (c ^ g * ∏ x ∈ range g, b x) ≤ 16384 * uniform d 0 * (c ^ g * ∑ i ∈ range g, b i ^ g)  ⊢ ¬uniform d 0 * ∑ i ∈ range g, b i ^ g - ↑g * ∏ i ∈ range g, b i < 0 -/ nlinarith
  --> h✝ : ¬(g < 7 ∧ 16384 * g * ∏ i ∈ range g, (lo i + 1) ≤ r * ∑ i ∈ range g, lo i ^ g)
  --> ⊢ (if … then 0 else …) = …
  split; swap; /-> h✝ : ¬(g < 7 ∧ 0 < r ∧ (r + 1) * ∑ i ∈ range g, (lo i + 1) ^ g < 16384 * g * ∏ i ∈ range g, lo i)  ⊢ (if … then 0 else 1) = … -/ rfl
  --> h✝ : g < 7 ∧ 0 < r ∧ (r + 1) * ∑ i ∈ range g, (lo i + 1) ^ g < 16384 * g * ∏ i ∈ range g, lo i
  --> ⊢ 0 = if uniform d 0 * ∑ i ∈ range g, b i ^ g - ↑g * ∏ i ∈ range g, b i < 0 then 0 else 0 + 1
  rename_i k; have m := (rand_mem k.2.1).2.le; rify at k
  --> m : ↑16384 * uniform d 0 ≤ ↑(randint d 0 16384) + 1
  --> k : ↑g < 7 ∧ 0 < ↑r ∧ (↑r + 1) * ∑ x ∈ range g, (↑(lo x) + 1) ^ g < 16384 * ↑g * ∏ x ∈ range g, ↑(lo x)
  have := (mul_le_mul m q (le_trans (by positivity) p) (by positivity)).trans_lt k.2.2; rw [if_pos]; grw [s] at this; push_cast at this; /-> this : 16384 * uniform d 0 * (c ^ g * ∑ i ∈ range g, b i ^ g) < 16384 * ↑g * (c ^ g * ∏ x ∈ range g, b x)  ⊢ uniform d 0 * ∑ i ∈ range g, b i ^ g - ↑g * ∏ i ∈ range g, b i < 0 -/ nlinarith
lemma sum_inj_le {α : Type} {s : Finset α} {f g} (e : α → Site L) (a : Set.InjOn e s) (b : ∀ i ∈ s, (f : α → ℝ) i ≤ (g : _ → ℝ) (e i)) (c : ∀ i, 0 ≤ g i) : ∑ i ∈ s, f i ≤ ∑ i, g i := by
  grw [sum_le_sum b, ← sum_image a, sum_le_univ_sum_of_nonneg c]
lemma amgm2 {J : Finset ℕ} {b : ℕ → ℝ} (h : ∀ i, 0 ≤ b i) : #J * ∏ i ∈ J, b i ≤ ∑ i ∈ J, b i ^ #J := by
  obtain rfl | n := J.eq_empty_or_nonempty; /-> ⊢ ↑(#∅) * ∏ i ∈ ∅, b i ≤ ∑ i ∈ ∅, b i ^ #∅ -/ simp
  --> n : J.Nonempty
  have p (i) (_ : i ∈ J) := pow_nonneg (h i) #J
  --> p : ∀ i ∈ J, 0 ≤ b i ^ #J
  rw [← le_div_iff₀' (by simpa), ← pow_le_pow_iff_left₀ (prod_nonneg fun _ _ => h _) (div_nonneg (sum_nonneg p) (by simp)) n.card_ne_zero, ← prod_pow]
  --> ⊢ ∏ x ∈ J, b x ^ #J ≤ ((∑ i ∈ J, b i ^ #J) / ↑(#J)) ^ #J
  exact amgm _ _ p (mul_div_cancel₀ _ (by simp [n.ne_empty])).ge
variable {r} (hL : 20000 ≤ L) (h : Facts)
include hL
lemma ds3_dec {p q} (a : Box 60 p) (b : Box 60 q) : (∀ {α : Type} (F : ℕ → ℕ → ℕ → α), ds3 F (dec r p) (dec r q) =
    F (ad (dgt p 0) (dgt q 0)) (ad (dgt p 1) (dgt q 1)) (ad (dgt p 2) (dgt q 2))) ∧ (dec r p = dec r q ↔ p = q) := by
  have e (i) : ab (dec r q i - dec r p i) = ad (dgt p i) (dgt q i) := by
    have := a i; have := b i
    --> this✝ : 4096 ≤ dgt p i + 60 * 60 ∧ dgt p i ≤ 4096 + 60 * 60
    --> this : 4096 ≤ dgt q i + 60 * 60 ∧ dgt q i ≤ 4096 + 60 * 60
    convert ab_int (L := L) (dgt q i - dgt p i) (by omega) using 1; /-> ⊢ ab (dec r q i - dec r p i) = ab ↑(↑(dgt q i) - ↑(dgt p i)) -/ exacts [by simp [dec], by rw [ad]; /-> ⊢ max (dgt p i) (dgt q i) - min (dgt p i) (dgt q i) = (↑(dgt q i) - ↑(dgt p i)).natAbs -/ omega]
  refine ⟨by simp [ds3, e], fun k => ?_, congrArg _⟩
  --> k : dec r p = dec r q  ⊢ p = q
  simp only [← ab_sum, e] at k; dsimp [ad, dgt] at k; have a := p.div_div_eq_div_mul 8192 8192; have b := q.div_div_eq_div_mul 8192 8192; clear * - a b k; /-> k : max (p % 8192) (q % 8192) - min (p % 8192) (q % 8192) + (max (p / 8192 % 8192) (q / 8192 % 8192) - min (p / 8192 % 8192) (q / 8192 % 8192)) + (max (p / 67108864) (q / 67108864) - min (p / 67108864) (q / 67108864)) = 0;  a : p / 8192 / 8192 = p / (8192 * 8192);  b : q / 8192 / 8192 = q / (8192 * 8192) -/ lia
lemma ds3_off {α : Type} (F : ℕ → ℕ → ℕ → α) (r : Site L) {x y z} (k : x ≤ 120 ∧ y ≤ 120 ∧ z ≤ 120) : ds3 F r (r + off3 x y z) = hf F x y z := by
  simp [ds3, hf, off3]; /-> ⊢ F (ab ↑(ofs x)) (ab ↑(ofs y)) (ab ↑(ofs z)) = F ((x + 1) / 2) ((y + 1) / 2) ((z + 1) / 2) -/ congr 1 <;> rw [ab_int] <;> grind [ofs]
lemma sum_off (r : Site L) (G : Site L → ℝ) (N) (k : ∀ x, G x ≠ 0 → 2 * ds3 near r x < N) (n1 : N < 122 := by decide) : ∑ x, G x = sum3 N fun x y z => G (r + off3 x y z) := by
  simp only [sum3, ← sum_product']; symm
  --> ⊢ ∑ x ∈ range N ×ˢ range N ×ˢ range N, G (r + off3 x.1 x.2.1 x.2.2) = ∑ x, G x
  refine sum_bij_ne_zero (fun p _ _ => r + off3 p.1 p.2.1 p.2.2) (by simp) (fun p a _ q b _ e => ?_) (fun x _ e => ?_) (by simp)
  --> p : ℕ × ℕ × ℕ;  a : p ∈ range N ×ˢ range N ×ˢ range N;  x✝¹ : G (r + off3 p.1 p.2.1 p.2.2) ≠ 0
  --> q : ℕ × ℕ × ℕ;  b : q ∈ range N ×ˢ range N ×ˢ range N;  x✝ : G (r + off3 q.1 q.2.1 q.2.2) ≠ 0
  --> e : r + off3 p.1 p.2.1 p.2.2 = r + off3 q.1 q.2.1 q.2.2  ⊢ p = q
  · have i (x y) (a : x ≤ 120) (b : y ≤ 120) (e : (ofs x : ZMod L) = ofs y) : x = y := by
      have := ab_int (L := L) (ofs x - ofs y); rw [Int.cast_sub, e] at this; simp [ab] at this; clear * - a b this hL; /-> this : 2 * (ofs x - ofs y).natAbs < L → 0 = (ofs x - ofs y).natAbs -/ grind [ofs]
    simp [off3, D] at a b e; /-> a : p.1 < N ∧ p.2.1 < N ∧ p.2.2 < N;  b : q.1 < N ∧ q.2.1 < N ∧ q.2.2 < N;  e : ↑(ofs p.1) = ↑(ofs q.1) ∧ ↑(ofs p.2.1) = ↑(ofs q.2.1) ∧ ↑(ofs p.2.2) = ↑(ofs q.2.2) -/ ext <;> apply i <;> first | omega | simp only [e]
  --> x : Site L;  x✝ : x ∈ univ;  e : G x ≠ 0
  --> ⊢ ∃ a, ∃ (_ : a ∈ range N ×ˢ range N ×ˢ range N) (_ : G (r + off3 a.1 a.2.1 a.2.2) ≠ 0), r + off3 a.1 a.2.1 a.2.2 = x
  have b := k x e; rw [ds3, near] at b
  --> b : 2 * max (ab (x 0 - r 0)) (max (ab (x 1 - r 1)) (ab (x 2 - r 2))) < N
  have this (i) : ∃ n, ofs n = x i - r i ∧ n ≤ 2 * ab (x i - r i) := by
    obtain ⟨z, a, b⟩ := ab_ex (x i - r i)
    --> z : ℤ;  a : ↑z = x i - r i;  b : ab (x i - r i) = z.natAbs
    exact ⟨(max (2 * z) (-2 * z - 1)).toNat, (congrArg _ (by unfold ofs; split_ifs <;> omega)).trans a, by omega⟩
  choose n a c using this
  --> n : Fin 3 → ℕ;  a : ∀ (i : Fin 3), ↑(ofs (n i)) = x i - r i
  --> c : ∀ (i : Fin 3), n i ≤ 2 * ab (x i - r i)
  have : r + off3 (n 0) (n 1) (n 2) = x := by ext i; /-> i : Fin 3  ⊢ (r + off3 (n 0) (n 1) (n 2)) i = x i -/ fin_cases i <;> simp only [Pi.add_apply] <;> simp [off3, a]
  exact ⟨(n 0, n 1, n 2), by rw [all3] at c; simp; omega, by rwa [this], this⟩

include h
lemma sum_bz (r : Site L) {g} (e : g ≠ 0) : ∑ x, ds3 beta r x ^ g = Nd g := by
  rw [sum_off hL r _ 121 fun x k => by have := (ite_ne_right_iff.1 (ne_zero_pow e k)).1; /-> x : Site L;  k : ds3 beta r x ^ g ≠ 0;  this : 0 < ab (x 0 - r 0) + ab (x 1 - r 1) + ab (x 2 - r 2) ∧ ab (x 0 - r 0) + ab (x 1 - r 1) + ab (x 2 - r 2) < D  ⊢ 2 * ds3 near r x < 121 -/ grind [ds3, near, D]]
  --> ⊢ (sum3 121 fun x y z => ds3 beta r (r + off3 x y z) ^ g) = Nd g
  iterate 3 refine sum_congr rfl fun _ _ => ?_
  --> x✝⁴ : x✝⁵ ∈ range (2 * D + 1);  x✝² : x✝³ ∈ range (2 * D + 1);  x✝ : x✝¹ ∈ range (2 * D + 1)
  --> ⊢ (fun x y z => ds3 beta r (r + off3 x y z) ^ g) x✝⁵ x✝³ x✝¹ = bz g ((x✝⁵ + 1) / 2) ((x✝³ + 1) / 2) ((x✝¹ + 1) / 2)
  exact ds3_off hL (bz g) r (by grind [D])
lemma place_est {g p K A b c} {G : Site L → ℝ} (g0 : 0 < g) (f0 : f < 60) (a : Bet A b) (B : ∀ i ∈ range g, Box f ((p : ℕ → ℕ) i))
    (k : ∀ x, Box (f + 1) x → Est b ((K : ℕ → _) x) (c * ∏ i ∈ range g, ds3 beta (dec r (p i)) (dec r x)) (G (dec r x)))
    (z : ∀ x, ∏ i ∈ range g, ds3 beta (dec r (p i)) x = 0 → G x = 0) : Est b (place g p K A) (c * Nd g) (∑ x, G x) := by
  let S (x) := ∑ i ∈ range g, ds3 beta (dec r (p i)) x ^ g
  have b0 := beta_nonneg h; have b1 (x y z) : 0 ≤ bz g x y z := pow_nonneg (b0 ..) _
  --> b0 : ∀ (x y z : ℕ), 0 ≤ beta x y z
  have b2 (x) : S x = 0 → _ := (sum_eq_zero_iff_of_nonneg fun _ _ => b1 ..).1
  --> b2 : ∀ (x : Site L), S x = 0 → ∀ i ∈ range g, bz g (ab (x 0 - dec r (p i) 0)) (ab (x 1 - dec r (p i) 1)) (ab (x 2 - dec r (p i) 2)) = 0
  refine (Est.rand (c := c / g * Nd g) (V := fun i => ∑ x, ds3 beta (dec r (p i)) x ^ g / S x * G x) fun i e => ?_).mono (by zap) ?_
  swap
  --> ⊢ ∑ x, G x ≤ ∑ i ∈ range g, ∑ x, ds3 beta (dec r (p i)) x ^ g / S x * G x
  · rw [sum_comm]; simp only [← Finset.sum_mul, ← sum_div]; gcongr with x
    --> x : Site L;  a✝ : x ∈ univ  ⊢ G x ≤ (∑ i ∈ range g, ds3 beta (dec r (p i)) x ^ g) / S x * G x
    have := mem_range.2 g0
    --> this : 0 ∈ range g
    by_cases e : S x = 0; /-> e : S x = 0 -/ exacts [by simp [z x (prod_eq_zero this (eq_zero_of_pow_eq_zero (b2 x e _ this)))], by rw [div_self e, one_mul]]
  --> i : ℕ;  e : i < g
  --> ⊢ Est b (bnd (fun x => pkx x 0 g) fun a => bnd (fun x => pky x 0 g ((a + 1) / 2)) fun b => bnd (fun x => pkz x 0 g ((a + 1) / 2) ((b + 1) / 2)) fun c d => have x := move (p i) a b c; if a < 2 * D ∧ b < 2 * D ∧ c < 2 * D ∧ (g = 1 ∨ keepF g (fun i => bit (p i) x) (fun i => bet (p i) x) d = 0) then K x (part d 1) else A (part d 1)) (c / ↑g * Nd g) (∑ x, ds3 beta (dec r (p i)) x ^ g / S x * G x)
  rw [← mem_range] at e
  --> e : i ∈ range g
  rw [sum_off hL (dec r (p i)) _ (2 * D) fun x k => by have := (ite_ne_right_iff.1 (ne_zero_pow g0.ne' (left_ne_zero_of_mul (left_ne_zero_of_mul k)))).1; clear * - this; /-> x : Site L;  this : 0 < ab (x 0 - dec r (p i) 0) + ab (x 1 - dec r (p i) 1) + ab (x 2 - dec r (p i) 2) ∧ ab (x 0 - dec r (p i) 0) + ab (x 1 - dec r (p i) 1) + ab (x 2 - dec r (p i) 2) < D  ⊢ 2 * ds3 near (dec r (p i)) x < 2 * D -/ grind [ds3, near]]
  --> ⊢ Est b … (c / ↑g * Nd g) (sum3 (2 * D) fun x y z => ds3 beta (dec r (p i)) (dec r (p i) + off3 x y z) ^ g / S (dec r (p i) + off3 x y z) * G (dec r (p i) + off3 x y z))
  have P {P w F V} (H : Pk P w (2 * D) (∑ i ∈ range (2 * D + 1), w i)) (w0 : ∀ i, 0 ≤ w i) := H.est (F := F) (V := V) (b := b) (c / g) rfl (by simp [sum_range_succ, w0]) fun _ _ => w0 _
  --> P : ∀ {P : Draw → ℕ} {w : ℕ → ℝ} {F : ℕ → Draw → ℝ} {V : ℕ → ℝ}, Pk P w (2 * D) (∑ i ∈ range (2 * D + 1), w i) → (∀ (i : ℕ), 0 ≤ w i) → Bet (F (2 * D)) b → (∀ i < 2 * D, Est b (F i) (c / ↑g * w i) (V i)) → Est b (bnd P F) (c / ↑g * ∑ i ∈ range (2 * D + 1), w i) (∑ i ∈ range (2 * D), V i)
  have b3 (x y) : 0 ≤ bxy g x y := sum_nonneg fun _ _ => b1 ..
  refine P (pkx_is g) (fun _ => sum_nonneg fun _ _ => b3 ..) (by unfold bnd; simpa using a.part _) fun x x1 => P (pky_is g _) (fun _ => b3 ..) (by unfold bnd; simpa using a.part _) fun y y1 =>
    P (pkz_is g _ _) (fun _ => b1 ..) (by simpa using a.part _) fun z z1 => ?_
  --> x : ℕ;  x1 : x < 2 * D;  y : ℕ;  y1 : y < 2 * D;  z : ℕ;  z1 : z < 2 * D
  --> ⊢ Est b (fun d => have x_1 := move (p i) x y z; if x < 2 * D ∧ y < 2 * D ∧ z < 2 * D ∧ (g = 1 ∨ keepF g (fun i => bit (p i) x_1) (fun i => bet (p i) x_1) d = 0) then K x_1 (part d 1) else A (part d 1)) (c / ↑g * bz g ((x + 1) / 2) ((y + 1) / 2) ((z + 1) / 2)) ((fun x y z => …) x y z)
  have m := And.intro x1.le (And.intro y1.le z1.le)
  --> m : x ≤ 2 * D ∧ y ≤ 2 * D ∧ z ≤ 2 * D
  obtain ⟨u, v⟩ := dec_move r (B i e) f0 m
  --> u : Box (f + 1) (move (p i) x y z);  v : dec r (move (p i) x y z) = dec r (p i) + off3 x y z
  rw [show bz .. = _ from (ds3_off hL (bz g) (dec r (p i)) m).symm]; simp only [x1, y1, z1, true_and, ← v]
  --> ⊢ Est b (fun d => if g = 1 ∨ keepF g (fun i_1 => bit (p i_1) (move (p i) x y z)) (fun i_1 => bet (p i_1) (move (p i) x y z)) d = 0 then K (move (p i) x y z) (part d 1) else A (part d 1)) (c / ↑g * ds3 (bz g) (dec r (p i)) (dec r (move (p i) x y z))) (ds3 beta (dec r (p i)) (dec r (move (p i) x y z)) ^ g / S (dec r (move (p i) x y z)) * G (dec r (move (p i) x y z)))
  generalize move .. = x at u; specialize k x u
  --> x1 : x✝ < 2 * D;  m : x✝ ≤ 2 * D ∧ y ≤ 2 * D ∧ z ≤ 2 * D
  --> v : dec r (move (p i) x✝ y z) = dec r (p i) + off3 x✝ y z
  --> k : Est b (K x) (c * ∏ i ∈ range g, ds3 beta (dec r (p i)) (dec r x)) (G (dec r x))
  --> u : Box (f + 1) x
  --> ⊢ Est b (fun d => if g = 1 ∨ keepF g (fun i => bit (p i) x) (fun i => bet (p i) x) d = 0 then K x (part d 1) else A (part d 1)) (c / ↑g * ds3 (bz g) (dec r (p i)) (dec r x)) (ds3 beta (dec r (p i)) (dec r x) ^ g / S (dec r x) * G (dec r x))
  refine .smul (B := c / g * S (dec r x)) ?_ (div_nonneg (b1 ..) (sum_nonneg fun _ _ => b1 ..)) (by rw [mul_left_comm]; exact congrArg _ (div_mul_cancel_of_imp (b2 _ · i e)).symm) le_rfl
  --> ⊢ Est b … (c / ↑g * S (dec r x)) (G (dec r x))
  by_cases g1 : g = 1; /-> g1 : g = 1 -/ simpa [g1, S] using k.comp (law_part 1)
  --> g1 : ¬g = 1
  have s (i k) : ds3 beta (dec r (p i)) (dec r x) = bet (p i) x := (ds3_dec hL (B i k).mono u.mono).1 _
  rw [keep_eq g0 fun i => by
    --> e : i✝ ∈ range g;  v : dec r (move (p i✝) x✝ y z) = dec r (p i✝) + off3 x✝ y z
    --> ⊢ ↑(bit (p i) x) ≤ bet (p i) x * 2048 ∧ bet (p i) x * 2048 < ↑(bit (p i) x) + 1
    unfold bit bet bi; split; /-> h✝ : ad (p i % 8192) (x % 8192) + ad (p i / 8192 % 8192) (x / 8192 % 8192) + ad (p i / 67108864) (x / 67108864) < D  ⊢ (long) -/ exacts [fl_mem (by simp [b0]) (by grw [(oo_le h _ _ _ 0).2]; norm_num), by simp [beta, ‹¬ _ < D›]]]
  --> ⊢ Est b (fun d => if g = 1 ∨ pk (fun x_1 => ↑g * ∏ i ∈ range g, bet (p i) x) 1 (∑ i ∈ range g, bet (p i) x ^ g) d = 0 then K x (part d 1) else A (part d 1)) (c / ↑g * S (dec r x)) (G (dec r x))
  simp +contextual only [S, s, g1, false_or] at k ⊢
  --> k : Est b (K x) (c * ∏ x_1 ∈ range g, bet (p x_1) x) (G (dec r x))
  --> ⊢ Est b (fun d => if … then K x (part d 1) else A (part d 1)) (c / ↑g * ∑ x_1 ∈ range g, bet (p x_1) x ^ g) (G (dec r x))
  refine (Est.pk (n := 1) (V := fun _ => G (dec r x)) (F := fun i d => if i = 0 then K x (part d 0) else A (part d 0)) ?_ ?_ (fun _ _ => mul_nonneg (by simp) (prod_nonneg fun _ _ => b0 ..)) (a.part 0)).mono rfl (by simp)
  --> ⊢ ∀ i < 1, Est b (fun d => if i = 0 then K x (part d 0) else A (part d 0)) (c / ↑g * (↑g * ∏ i ∈ range g, beta (ad (p i % 8192) (x % 8192)) (ad (p i / 8192 % 8192) (x / 8192 % 8192)) (ad (p i / 67108864) (x / 67108864)))) (G (dec r x))
  exacts [by simpa [← mul_assoc, g0.ne'] using! k.comp (law_part 0), by simpa using! amgm2 (J := range g) (b := fun i => bet (p i) x) fun _ => b0 ..]
lemma conv_le {x y : Site L} (e : x ≠ y) {i j} (a : i < 3) (b : j < 3) : ∑ z, ds3 beta x z ^ (i + 1) * ds3 beta y z ^ (j + 1) ≤ cvb i j := by
  have this (d : ZMod L) : ∃ u : ℕ → ZMod L, ∀ a < 5, (∀ b < 5, u a = u b → a = b) ∧ ab (u a) = (a + 1) / 2 ∧ min 6 (ab (u a - d)) = min 6 (ad (min 8 (ab d) + 2) (mv 2 a)) := by
    wlog k : d = ab d
    --> this : ∀ {L : ℕ} [NeZero L], 20000 ≤ L → Facts → ∀ {x y : Site L}, x ≠ y → ∀ {i j : ℕ}, i < 3 → j < 3 → ∀ (d : ZMod L), d = ↑(ab d) → ∃ u, ∀ a < 5, (∀ b < 5, u a = u b → a = b) ∧ ab (u a) = (a + 1) / 2 ∧ min 6 (ab (u a - d)) = min 6 (ad (min 8 (ab d) + 2) (mv 2 a))
    --> k : ¬d = ↑(ab d)
    · obtain ⟨u, p⟩ := this hL h e a b (-d) (by simp only [ab, d.natAbs_valMinAbs_neg, d.natCast_natAbs_valMinAbs] at k ⊢; clear * - k; /-> k : ¬d = if d.val ≤ L / 2 then d else -d  ⊢ -d = if d.val ≤ L / 2 then d else -d -/ grind)
      --> u : ℕ → ZMod L
      --> p : ∀ a < 5, (∀ b < 5, u a = u b → a = b) ∧ ab (u a) = (a + 1) / 2 ∧ min 6 (ab (u a - -d)) = min 6 (ad (min 8 (ab (-d)) + 2) (mv 2 a))
      exact ⟨-u, by simpa [ab, ← neg_add', ZMod.natAbs_valMinAbs_neg, -neg_add_rev] using p⟩
    --> k : d = ↑(ab d)
    refine ⟨(ofs ·), fun a p => ⟨fun b q e => ?_, by rw [ab_int] <;> grind [ofs], ?_⟩⟩
    --> a : ℕ;  p : a < 5;  b : ℕ;  q : b < 5;  e : (fun x => ↑(ofs x)) a = (fun x => ↑(ofs x)) b  ⊢ a = b
    · have := ab_int (L := L) (ofs a - ofs b); simp [e, ab] at this; clear * - p q this hL; /-> this : 2 * (ofs a - ofs b).natAbs < L → 0 = (ofs a - ofs b).natAbs -/ grind [ofs]
    --> a : ℕ;  p : a < 5  ⊢ min 6 (ab ((fun x => ↑(ofs x)) a - d)) = min 6 (ad (min 8 (ab d) + 2) (mv 2 a))
    have l : ab d ≤ _ := d.natAbs_valMinAbs_le; have s := ab_int (L := L) (ofs a - ab d)
    --> l : ab d ≤ L / 2
    --> s : 2 * (ofs a - ↑(ab d)).natAbs < L → ab ↑(ofs a - ↑(ab d)) = (ofs a - ↑(ab d)).natAbs
    have t : ab ((ofs a : ZMod L) + (d - (ofs a : ZMod L))) ≤ ab (ofs a : ZMod L) + ab (d - (ofs a : ZMod L)) := (ZMod.natAbs_valMinAbs_add_le ..).trans (Int.natAbs_add_le ..)
    rw [ab_comm, ab_int _ (by grind [ofs])] at t
    --> t : ab (↑(ofs a) + (d - ↑(ofs a))) ≤ (ofs a).natAbs + ab (↑(ofs a) - d)
    simp [← k] at s t; clear * - s t l p hL; /-> s : 2 * (ofs a - ↑(ab d)).natAbs < L → ab (↑(ofs a) - d) = (ofs a - ↑(ab d)).natAbs;  t : ab d ≤ (ofs a).natAbs + ab (↑(ofs a) - d) -/ grind [ofs, mv, ad]
  choose u p using fun i => this (y i - x i)
  --> u : Fin 3 → ℕ → ZMod L
  --> p : ∀ (i : Fin 3), ∀ a < 5, (∀ b < 5, u i a = u i b → a = b) ∧ ab (u i a) = (a + 1) / 2 ∧ min 6 (ab (u i a - (y i - x i))) = min 6 (ad (min 8 (ab (y i - x i)) + 2) (mv 2 a))
  grw [← (h.conv.2.1 (min 8 (ab (y 0 - x 0))) (by omega) (min 8 (ab (y 1 - x 1))) (by omega) (min 8 (ab (y 2 - x 2))) (by omega) i a j b).resolve_left (by rw [Ne, ← ab_sum] at e; /-> e : ¬ab (y 0 - x 0) + ab (y 1 - x 1) + ab (y 2 - x 2) = 0  ⊢ ¬min 8 (ab (y 0 - x 0)) + min 8 (ab (y 1 - x 1)) + min 8 (ab (y 2 - x 2)) = 0 -/ omega)]
  --> ⊢ … ≤ conv (i + 1) (j + 1) (min 8 (ab (y 0 - x 0))) (min 8 (ab (y 1 - x 1))) (min 8 (ab (y 2 - x 2)))
  unfold Numerics.conv; extract_lets f; rw [le_sub_iff_add_le]
  --> f : ℝ → ℝ → ℝ
  --> ⊢ … + ∑ a ∈ range 5, ∑ b ∈ range 5, ∑ c ∈ range 5, f (beta ((a + 1) / 2) ((b + 1) / 2) ((c + 1) / 2)) (bh (min 6 (ad (min 8 (ab (y 0 - x 0)) + 2) (mv 2 a))) (min 6 (ad (min 8 (ab (y 1 - x 1)) + 2) (mv 2 b))) (min 6 (ad (min 8 (ab (y 2 - x 2)) + 2) (mv 2 c)))) ≤ Nd (i + 1 + (j + 1))
  trans ∑ z, (ds3 beta x z ^ (i + 1) * ds3 beta y z ^ (j + 1) + f (ds3 beta x z) (ds3 beta y z))
  --> ⊢ … ≤ ∑ z, (ds3 beta x z ^ (i + 1) * ds3 beta y z ^ (j + 1) + f (ds3 beta x z) (ds3 beta y z))
  · simp only [sum_add_distrib, ← sum_product']; gcongr _ + ?_
    --> ⊢ ∑ x_1 ∈ range 5 ×ˢ range 5 ×ˢ range 5, f (beta ((x_1.1 + 1) / 2) ((x_1.2.1 + 1) / 2) ((x_1.2.2 + 1) / 2)) (bh (min 6 (ad (min 8 (ab (y 0 - x 0)) + 2) (mv 2 x_1.1))) (min 6 (ad (min 8 (ab (y 1 - x 1)) + 2) (mv 2 x_1.2.1))) (min 6 (ad (min 8 (ab (y 2 - x 2)) + 2) (mv 2 x_1.2.2)))) ≤ ∑ x_1, f (ds3 beta x x_1) (ds3 beta y x_1)
    refine sum_inj_le (fun a i => x i + u i (![a.1, a.2.1, a.2.2] i)) (fun a s b t e => ?_) (fun a s => ?_) (by intros; /-> ⊢ 0 ≤ f (ds3 beta x i✝) (ds3 beta y i✝) -/ positivity)
    --> a : ℕ × ℕ × ℕ;  s : a ∈ ↑(range 5 ×ˢ range 5 ×ˢ range 5);  b : ℕ × ℕ × ℕ
    --> t : b ∈ ↑(range 5 ×ˢ range 5 ×ˢ range 5)
    --> e : (fun a i => x i + u i (![a.1, a.2.1, a.2.2] i)) a = (fun a i => x i + u i (![a.1, a.2.1, a.2.2] i)) b
    --> ⊢ a = b
    · simp [funext_iff, all3] at s t e; /-> s : a.1 < 5 ∧ a.2.1 < 5 ∧ a.2.2 < 5;  t : b.1 < 5 ∧ b.2.1 < 5 ∧ b.2.2 < 5;  e : u 0 a.1 = u 0 b.1 ∧ u 1 a.2.1 = u 1 b.2.1 ∧ u 2 a.2.2 = u 2 b.2.2 -/ ext <;> [apply (p 0 _ _).1; apply (p 1 _ _).1; apply (p 2 _ _).1] <;> simp [s, t, e]
    --> a : ℕ × ℕ × ℕ;  s : a ∈ range 5 ×ˢ range 5 ×ˢ range 5
    --> ⊢ f (beta ((a.1 + 1) / 2) ((a.2.1 + 1) / 2) ((a.2.2 + 1) / 2)) (bh (min 6 (ad (min 8 (ab (y 0 - x 0)) + 2) (mv 2 a.1))) (min 6 (ad (min 8 (ab (y 1 - x 1)) + 2) (mv 2 a.2.1))) (min 6 (ad (min 8 (ab (y 2 - x 2)) + 2) (mv 2 a.2.2)))) ≤ f (ds3 beta x fun i => x i + u i (![a.1, a.2.1, a.2.2] i)) (ds3 beta y fun i => x i + u i (![a.1, a.2.1, a.2.2] i))
    have this (x y z) : beta x y z ≤ bh (min 6 x) (min 6 y) (min 6 z) := by
      convert h.conv.1 (min 60 x) (by simp [D]) (min 60 y) (by simp [D]) (min 60 z) (by simp [D]) using 1; clear * -; grind [beta, D]; /-> ⊢ bh (min 6 x) (min 6 y) (min 6 z) = bh (min 6 (min 60 x)) (min 6 (min 60 y)) (min 6 (min 60 z)) -/ simp [← min_assoc]
    simp at s; replace := this (ab (u 0 a.1 - (y 0 - x 0))) (ab (u 1 a.2.1 - (y 1 - x 1))) (ab (u 2 a.2.2 - (y 2 - x 2)))
    --> s : a.1 < 5 ∧ a.2.1 < 5 ∧ a.2.2 < 5
    --> this : beta (ab (u 0 a.1 - (y 0 - x 0))) (ab (u 1 a.2.1 - (y 1 - x 1))) (ab (u 2 a.2.2 - (y 2 - x 2))) ≤ bh (min 6 (ab (u 0 a.1 - (y 0 - x 0)))) (min 6 (ab (u 1 a.2.1 - (y 1 - x 1)))) (min 6 (ab (u 2 a.2.2 - (y 2 - x 2))))
    simp only [fun i a e => (p i a e).2, s] at this
    --> this : … ≤ bh (min 6 (ad (min 8 (ab (y 0 - x 0)) + 2) (mv 2 a.1))) (min 6 (ad (min 8 (ab (y 1 - x 1)) + 2) (mv 2 a.2.1))) (min 6 (ad (min 8 (ab (y 2 - x 2)) + 2) (mv 2 a.2.2)))
    simp [f, ds3, fun i a e => (p i a e).2, s, add_comm (x _), ← sub_sub_eq_add_sub]; gcongr <;> apply beta_nonneg h
  --> ⊢ ∑ z, (… + f (ds3 beta x z) (ds3 beta y z)) ≤ Nd (i + 1 + (j + 1))
  have s (F : ℝ → ℝ → ℝ) : ∑ z, F (ds3 beta x z) (ds3 beta y z) = ∑ z, F (ds3 beta y z) (ds3 beta x z) :=
    Fintype.sum_equiv (.subLeft (x + y)) _ _ fun z => by rw [ds3_comm _ x z, ds3_comm _ y z]; simp only [ds3]; /-> F : ℝ → ℝ → ℝ;  z : Site L  ⊢ F (beta (ab (x 0 - z 0)) (ab (x 1 - z 1)) (ab (x 2 - z 2))) (beta (ab (y 0 - z 0)) (ab (y 1 - z 1)) (ab (y 2 - z 2))) = F (beta (ab ((Equiv.subLeft (x + y)) z 0 - y 0)) (ab ((Equiv.subLeft (x + y)) z 1 - y 1)) (ab ((Equiv.subLeft (x + y)) z 2 - y 2))) (beta (ab ((Equiv.subLeft (x + y)) z 0 - x 0)) (ab ((Equiv.subLeft (x + y)) z 1 - x 1)) (ab ((Equiv.subLeft (x + y)) z 2 - x 2))) -/ congr 3 <;> simp <;> ring
  have t (s t : ℝ) (a : 0 ≤ s) (b : 0 ≤ t) : s ^ (i + 1) * t ^ (j + 1) + f s t + (t ^ (i + 1) * s ^ (j + 1) + f t s) = s ^ (i + 1 + (j + 1)) + t ^ (i + 1 + (j + 1)) := by
    obtain k | k := le_total s t <;> simp [f, pow_le_pow_left₀ ‹_› k] <;> ring
  have := Fintype.sum_congr _ _ fun z => t (ds3 beta x z) (ds3 beta y z) (beta_nonneg h ..) (beta_nonneg h ..)
  --> this : ∑ a, (ds3 beta x a ^ (i + 1) * ds3 beta y a ^ (j + 1) + f (ds3 beta x a) (ds3 beta y a) + (ds3 beta y a ^ (i + 1) * ds3 beta x a ^ (j + 1) + f (ds3 beta y a) (ds3 beta x a))) = ∑ a, (ds3 beta x a ^ (i + 1 + (j + 1)) + ds3 beta y a ^ (i + 1 + (j + 1)))
  simp [sum_add_distrib, sum_bz hL h] at this ⊢; /-> this : ∑ x_1, ds3 beta x x_1 ^ (i + 1) * ds3 beta y x_1 ^ (j + 1) + ∑ x_1, f (ds3 beta x x_1) (ds3 beta y x_1) + (∑ x_1, ds3 beta y x_1 ^ (i + 1) * ds3 beta x x_1 ^ (j + 1) + ∑ x_1, f (ds3 beta y x_1) (ds3 beta x x_1)) = Nd (i + 1 + (j + 1)) + Nd (i + 1 + (j + 1))  ⊢ ∑ x_1, ds3 beta x x_1 ^ (i + 1) * ds3 beta y x_1 ^ (j + 1) + ∑ x_1, f (ds3 beta x x_1) (ds3 beta y x_1) ≤ Nd (i + 1 + (j + 1)) -/ linarith [s f, s (· ^ (i + 1) * · ^ (j + 1))]
lemma mass_le {J : Finset ℕ} (P : ℕ → Site L) {i} (e : i ∈ J) (l : #J < 51) : ∑ x, ∏ j ∈ J, ds3 beta (P j) x ≤ Nn 1 #J + if ∀ j ∈ J, P j = P i then Nn 2 #J else 0 := by
  have A {J : Finset ℕ} (n : J.Nonempty) (a B) (k : ∀ j ∈ J, ∑ x, ds3 beta (P i) x ^ (a : ℕ) * ds3 beta (P j) x ^ #J ≤ B) : ∑ x, ds3 beta (P i) x ^ a * ∏ j ∈ J, ds3 beta (P j) x ≤ B := by
    grw [← mul_le_mul_iff_right₀ (a := (#J : ℝ)) (by simpa), ← nsmul_eq_mul _ B, ← sum_le_card_nsmul _ _ _ k, sum_comm, Finset.mul_sum]; gcongr
    --> e : i✝ ∈ J✝;  k : ∀ j ∈ J, ∑ x, ds3 beta (P i✝) x ^ a * ds3 beta (P j) x ^ #J ≤ B;  i : Site L
    --> a✝ : i ∈ univ
    --> ⊢ ↑(#J) * (ds3 beta (P i✝) i ^ a * ∏ j ∈ J, ds3 beta (P j) i) ≤ ∑ x ∈ J, ds3 beta (P i✝) i ^ a * ds3 beta (P x) i ^ #J
    rw [← Finset.mul_sum, mul_left_comm]; /-> ⊢ ds3 beta (P i✝) i ^ a * (↑(#J) * ∏ j ∈ J, ds3 beta (P j) i) ≤ ds3 beta (P i✝) i ^ a * ∑ i_1 ∈ J, ds3 beta (P i_1) i ^ #J -/ exact mul_le_mul_of_nonneg_left (amgm2 fun _ => beta_nonneg h ..) (pow_nonneg (beta_nonneg h ..) _)
  have := A ⟨i, e⟩ 0 (Nd #J) (by simp [sum_bz hL h, card_ne_zero_of_mem e])
  --> this : ∑ x, ds3 beta (P i) x ^ 0 * ∏ j ∈ J, ds3 beta (P j) x ≤ Nd #J
  simp only [pow_zero, one_mul] at this; split_ifs with k <;> simp [Nn, this]; clear * - this; /-> this : ∑ x, ∏ j ∈ J, ds3 beta (P j) x ≤ Nd #J  ⊢ ∑ x, ∏ j ∈ J, ds3 beta (P j) x ≤ min (Nx #J) (Nd #J) + max (Nd #J - Nx #J) 0 -/ grind
  --> this : ∑ x, ∏ j ∈ J, ds3 beta (P j) x ≤ Nd #J;  k : ¬∀ j ∈ J, P j = P i
  --> ⊢ ∑ x, ∏ j ∈ J, ds3 beta (P j) x ≤ Nx #J
  have n : {j ∈ J | ¬ P j = P i}.Nonempty := by simpa [Finset.Nonempty] using k
  obtain ⟨a, p⟩ := Nat.exists_eq_add_one.2 (card_pos (s := {j ∈ J | P j = P i}).2 ⟨i, by simpa⟩); obtain ⟨b, q⟩ := Nat.exists_eq_add_one.2 n.card_pos
  --> a : ℕ;  p : #({j ∈ J | P j = P i}) = a + 1;  b : ℕ;  q : #({j ∈ J | ¬P j = P i}) = b + 1
  have s := J.card_filter_add_card_filter_not (P · = P i)
  --> s : #({x ∈ J | P x = P i}) + #({a ∈ J | ¬P a = P i}) = #J
  refine le_trans (sum_le_sum fun x _ => ?_) (A n (a + 1) _ fun j k => ?_)
  --> x : Site L;  x✝ : x ∈ univ
  --> ⊢ ∏ j ∈ J, ds3 beta (P j) x ≤ ds3 beta (P i) x ^ (a + 1) * ∏ j ∈ J with ¬P j = P i, ds3 beta (P j) x
  · rw [← prod_filter_mul_prod_filter_not J (P · = P i), ← p, prod_eq_pow_card (b := ds3 beta (P i) x) (by simp +contextual)]
  --> j : ℕ;  k : j ∈ {j ∈ J | ¬P j = P i}
  --> ⊢ ∑ x, ds3 beta (P i) x ^ (a + 1) * ds3 beta (P j) x ^ #({j ∈ J | ¬P j = P i}) ≤ Nx #J
  grw [show #J = a + b + 2 by omega, ← h.conv.2.2.2 a (by omega) b (by omega), ← conv_le hL h (Ne.symm (mem_filter.1 k).2) (by omega) (by omega), q]
  --> ⊢ ∑ x, ds3 beta (P i) x ^ (a + 1) * ds3 beta (P j) x ^ (b + 1) ≤ ∑ z, ds3 beta (P i) z ^ (min a 2 + 1) * ds3 beta (P j) z ^ (min b 2 + 1)
  have this (x y z a) := pow_le_pow_of_le_one (beta_nonneg h x y z) (oo_le h _ _ _ 0).2 (Nat.succ_le_succ (min_le_left a 2))
  --> this : ∀ (x y z a : ℕ), beta x y z ^ a.succ ≤ beta x y z ^ (min a 2).succ
  exact sum_le_sum fun _ _ => mul_le_mul (this ..) (this ..) (pow_nonneg (beta_nonneg h ..) _) (pow_nonneg (beta_nonneg h ..) _)

end Hub
end
end

section -- H.Two

noncomputable section
namespace Hub
open Finset Matrix
open scoped BigOperators ComplexConjugate
set_option autoImplicit false
set_option maxHeartbeats 400000
open Numerics Chance
seal cvt fl net pair Fg
variable {l v k j a : ℕ} {X : Draw → ℝ} {μ R m la : ℝ}
lemma Lo1.thin (H : Lo1 X μ R) (R0 : 0 ≤ R) (n) : let Y (d) := if randint d 0 (n + 1) < 1 then (n + 1 : ℕ) * X d else 0; Low Y μ ∧ ∀ d, Y d ≤ (n + 1 : ℕ) * R := by
  obtain ⟨Y, ⟨ν, a, b⟩, c⟩ := H.1
  --> Y : Draw → ℝ;  c : ∀ (d : Draw), X d = Y (tl d);  ν : ℝ;  a : Mean Y ν;  b : μ ≤ ν
  refine ⟨⟨ν, ?_, b⟩, fun d => by beta_reduce; split_ifs; grw [H.2]; /-> d : Draw;  h✝ : ¬randint d 0 (n + 1) < 1  ⊢ 0 ≤ ↑(n + 1) * R -/ positivity⟩
  --> ⊢ Mean (fun d => if randint d 0 (n + 1) < 1 then ↑(n + 1) * X d else 0) ν
  convert (law_rand 0 n.add_one_pos).bind hd_tl (f := fun i d => if i < 1 then (n + 1 : ℕ) * Y d else 0) (μ := (if · < 1 then (n + 1 : ℕ) * ν else 0)) (fun _ => by split_ifs; /-> x✝ : Draw;  h✝ : randint x✝ 0 (n + 1) < 1  ⊢ Mean (fun d => ↑(n + 1) * Y d) (↑(n + 1) * ν) -/ exacts [a.mul _, .const _])
  --> x✝ : Draw;  a✝ : randint x✝ 0 (n + 1) < 1  ⊢ X x✝ = Y (tl x✝)
  apply c; rw [sum_thin (by simp)]; /-> ⊢ ν = ↑1 / ↑(n + 1) * (↑(n + 1) * ν) -/ zap
lemma Smp.le {Φ p} (S : Smp v X R Φ p) (R0 : 0 ≤ R) (d) : -R ≤ X d ∧ X d ≤ R ∧ (Φ (p (tl d)) ≤ R → Φ (p (tl d)) ≤ X d) := by have := S.2 d; /-> this : X d = R ∨ X d = clip R (Φ (p (tl d))) -/ grind [clip]
def oz (a : ℕ) : Lg k j → FM → ℂ := Sum.elim (oy a 0) (oy a 1)
lemma sca_le (a) (F : Ten FM (Lg k j)) : ‖sca (oz a) F‖ ≤ ‖F‖ := by
  have this (t j) : ‖osy t j‖ ≤ 1 := by rw [osy_eq]; /-> ⊢ ‖if t = 1 then (ew M (↑j) 1 ^ 2) ^ (4096 * M0) else if t = 0 ∨ t = if 1 - 9 / ↑M / ↑M < (ew M (↑j) 1).re then 2 else 3 then 1 else 0‖ ≤ 1 -/ split_ifs <;> simp
  simp only [EuclideanSpace.norm_eq]; gcongr; refine (norm_mul_le_of_le ?_ le_rfl).trans (one_mul _).le
  --> x : Lg k j → FM;  a✝ : x ∈ univ  ⊢ ‖∏ l, oz a l (x l)‖ ≤ 1
  rw [norm_prod]; /-> ⊢ ∏ b, ‖oz a b (x b)‖ ≤ 1 -/ exact prod_le_one (by simp) (by simp [oz, oy, this])
lemma ip_le {F G : Ten FM (Lg k j)} (p : ‖F‖ ≤ R) (q : ‖G‖ ≤ m) : (inner ℂ F (sca (oz a) G)).re ≤ R * m := (re_inner_le_norm (𝕜 := ℂ) ..).trans (nmul p ((sca_le ..).trans q))
def ipm (k j a : ℕ) : MultilinearMap ℝ (fun _ : Fin 2 => Ten FM (Lg k j)) ℝ := by
  refine .mk' (fun F => (inner ℂ (F 1) (sca (oz a) (F 0))).re) ?_ ?_ <;> simp [inner_add_left, inner_add_right, inner_smul_left_eq_smul, inner_smul_right_eq_smul]
def e4 : Fin 4 → Ed (Fin 2) := ![(0, 0, 1), (0, 1, 0), (1, 0, 1), (1, 1, 0)]
def w4 : Wire e4 fun _ => 1 := (Wire.nonempty (by decide) (by decide)).some
def bv (x y z) := if near x y z = 1 then (w4.N (fun _ => oo x y z) fun _ => FT 1 1).re else 0
lemma re_le {z : ℂ} (h : ‖z‖ ≤ R) : m * z.re ≤ |m| * R := by grw [← h, ← Complex.abs_re_le_norm, ← abs_mul, ← le_abs_self]
variable (h : Facts)
include h
lemma bc_pos (e : a < 40) : 0 < bc a := (h.lev.2.2.2 a e 0 (NeZero.pos M)).1
lemma cvy_low (H : Low X μ ∧ ∀ d, X d ≤ R) (r m k) : let Y (d) := if find k = 0 then X d else X d + cvy d |r| m (find k); Low Y μ ∧ ∀ d, Y d ≤ R + |r| := by
  unfold cvy; split_ifs with a e; /-> a : find k = 0  ⊢ have Y := fun d => X d; Low Y μ ∧ ∀ (d : Draw), Y d ≤ R + |r| -/ any_goals simpa using H.imp_right fun k d => le_add_of_le_of_nonneg (k d) (abs_nonneg r)
  --> a : ¬find k = 0;  e : |m| * ↑(cvj (find k) + 1) * 65535 < |r|
  --> ⊢ have Y := fun d => X d + cvx d 0 m (find k); Low Y μ ∧ ∀ (d : Draw), Y d ≤ R + |r|
  obtain ⟨⟨Y, ⟨_, a, b⟩, c⟩, p⟩ := (show Lo1 (fun _ => 0) 0 0 from ⟨⟨_, ⟨_, .const 0, le_rfl⟩, fun _ => rfl⟩, by simp⟩).cvx h m (a := find k) (Nat.mod_lt _ (by simp))
  --> p : ∀ (d : Draw), (fun d => cvx d 0 m (find k)) d ≤ 0 + |m| * ↑(cvj (find k) + 1) * 65535
  --> Y : Draw → ℝ;  c : ∀ (d : Draw), (fun d => cvx d 0 m (find k)) d = Y (tl d);  a : Mean Y w✝
  --> b : 0 ≤ w✝
  obtain ⟨⟨_, x, y⟩, z⟩ := H
  --> a : Mean Y w✝¹;  b : 0 ≤ w✝¹;  z : ∀ (d : Draw), X d ≤ R;  x : Mean X w✝;  y : μ ≤ w✝
  exact ⟨⟨_, by simpa only [c] using x.add (a.comp hd_tl.2), by linarith⟩, fun d => by linarith [p d, z d]⟩
lemma tsum_ub (Λ : MultilinearMap ℝ (fun _ : Fin 2 => Ten FM (Lg k j)) ℝ) (e : max k j < 12) (l0 : 0 < la) (cut q)
    (b : ∀ F (c : _ → ℝ), (∀ x, ‖F x‖ ≤ c x) → Λ F ≤ |m| * bc a ^ 4 * (c 0 * c 1))
    (H : ∀ c : Fin 2 → ℕ, (∀ x s, siz k j (c x) s < 12) → ∀ R ≥ 0, ∃ X, Smp 2 X R (fun τ => Λ fun x => VS k j (c x) (τ x)) ∧ ∀ d s b, tsamp d R m s k j a (c 0) (c 1) b = cvx d (X d) s b) (g : et1 ≤ et0) :
    Ub la (tsum · la cut m q k j a) (Λ (fun _ => Fg k j) - |m| * bc a ^ 4 * (Fx k j * et1)) := by
  have p : 0 ≤ |m| * bc a ^ 4 := by positivity
  refine (Ub.sum fun c0 u => Ub.sum (f := fun c1 d => tblk d la cut m q k j a c0 c1) (μ := fun c1 => 𝔼 τ, lowb Λ (|m| * bc a ^ 4) ![c0, c1] τ) fun c1 v => ?_).mono l0 ?_
  swap
  --> ⊢ (Λ fun x => Fg k j) - |m| * bc a ^ 4 * (Fx k j * et1) ≤ ∑ i ∈ range (ncl k j), ∑ i_1 ∈ range (ncl k j), 𝔼 τ, lowb Λ (|m| * bc a ^ 4) ![i, i_1] τ
  · refine le_trans ?_ ((lowb_sum h Λ p (fun _ => e) le_rfl).trans_eq ?_)
    --> ⊢ … ≤ (Λ fun x => Fg k j) - |m| * bc a ^ 4 * (∏ x, (rs k j + Fm k j * et1) - ∏ x, rs k j)
    · have := (Fm_pos h k j).1; have := et1_pos h; gcongr; grw [Fx, ← g]; simp; /-> this✝ : 0 ≤ Fm k j;  this : 0 ≤ et1  ⊢ (rs k j + Fm k j * et1) ^ 2 ≤ (2 * rs k j + Fm k j * et1) * Fm k j * et1 + rs k j ^ 2 -/ zap
    --> ⊢ ∑ c ∈ Fintype.piFinset fun x => range (ncl k j), 𝔼 τ, lowb Λ (|m| * bc a ^ 4) c τ = …
    rw [← sum_product']; /-> ⊢ … = ∑ x ∈ range (ncl k j) ×ˢ range (ncl k j), 𝔼 τ, lowb Λ (|m| * bc a ^ 4) ![x.1, x.2] τ -/ exact (sum_equiv (finTwoArrowEquiv _).symm (by simp) (by simp)).symm
  --> c0 : ℕ;  u : c0 ∈ range (ncl k j);  c1 : ℕ;  v : c1 ∈ range (ncl k j)
  --> ⊢ Ub la (fun d => tblk d la cut m q k j a c0 c1) (𝔼 τ, lowb Λ (|m| * bc a ^ 4) ![c0, c1] τ)
  have r := mul_nonneg p (mul_nonneg (Rc_pos h k j c0) (Rc_pos h k j c1))
  --> r : 0 ≤ |m| * bc a ^ 4 * (Rc k j c0 * Rc k j c1)
  unfold tblk; extract_lets i cs R top; change 0 ≤ R at r
  --> i : ℕ;  cs R top : ℝ
  --> ⊢ Ub la (fun d => have go := fun n => tthin d la 0.999 more✝ (m * tmid q (c0 % 108) (c1 % 108)) (↑n * top) R m cs n k j a c0 c1 i; if la * top < cut ∨ 11 < max (c0 % 12) (c1 % 12) + max k j then top else go (fl 24 (0.97 / (la * (top + more✝))) - 1 + 1)) …
  have L {τ y} (a : -R ≤ y) (e : Λ (fun x => VS k j (![c0, c1] x) ((τ : Fin 2 → _) x)) ≤ R → _) := lowb_le h Λ p (y := y) (c := ![c0, c1]) (τ := τ) (e <| b _ _ ·) fun _ _ => by rwa [Fin.prod_univ_two]
  --> L : ∀ {τ : Fin 2 → Fin 36 → FM} {y : ℝ}, -R ≤ y → ((Λ fun x => VS k j (![c0, c1] x) (τ x)) ≤ R → (Λ fun x => VS k j (![c0, c1] x) (τ x)) ≤ y) → lowb Λ (|m| * bc a ^ 4) ![c0, c1] τ ≤ y
  split_ifs with z
  --> z : la * top < cut ∨ 11 < max (c0 % 12) (c1 % 12) + max k j  ⊢ Ub la (fun d => have go := …; top) …
  · exact (Ub.const _).mono l0 (expect_le univ_nonempty fun _ _ => le_add_of_le_of_nonneg (L (neg_le_self r) id) (by positivity))
  --> z : ¬(la * top < cut ∨ 11 < max (c0 % 12) (c1 % 12) + max k j)  ⊢ Ub la (fun d => have go := …; …) …
  obtain ⟨X, S, x⟩ := H ![c0, c1] (fun x s => by
    --> x : Fin 2;  s : ℕ  ⊢ siz k j (![c0, c1] x) s < 12
    have this (c) (e : c ∈ range (ncl k j)) : siz k j c s ≤ c % 12 + max k j := by
      have := Nat.div_lt_of_lt_mul (show c / 12 < kk k j * kk j k by rw [mul_comm]; simp [ncl] at e; /-> e : c < kk j k * kk k j * 12  ⊢ c / 12 < kk j k * kk k j -/ omega)
      --> this : c / 12 / kk k j < kk j k
      have := Nat.mod_lt (y := kk k j) (c / 12); unfold siz kk at *; split_ifs at * <;> omega
    have a := this _ u; have b := this _ v; fin_cases x <;> dsimp <;> omega) R r
  --> X : Draw → ℝ;  S : Smp 2 X R fun τ => Λ fun x => VS k j (![c0, c1] x) (τ x)
  --> x : ∀ (d : Draw) (s : ℝ) (b : ℕ), tsamp d R m s k j a (![c0, c1] 0) (![c0, c1] 1) b = cvx d (X d) s b
  have := (((unif_tms 2).lo1 S.1 fun d => have S := S.le r d; ⟨L S.1 S.2.2, S.2.1⟩).cvx h cs (a := i) (Nat.mod_lt _ (by simp))).thin (R := top) (by positivity)
  --> this : ∀ (n : ℕ), have Y := fun d => if randint d 0 (n + 1) < 1 then ↑(n + 1) * cvx d (X d) cs i else 0; Low Y (𝔼 t, lowb Λ (|m| * bc a ^ 4) ![c0, c1] t) ∧ ∀ (d : Draw), Y d ≤ ↑(n + 1) * top
  dsimp at x; simp only [tthin, x]; /-> x : ∀ (d : Draw) (s : ℝ) (b : ℕ), tsamp d R m s k j a c0 c1 b = cvx d (X d) s b  ⊢ (long) -/ exact (this _).1.blk (this _).2 l0
variable (g : et1 ≤ et0)
include g
lemma ip_ub (e : max k j < 12) (z : a % 40 = 1) (cut q) (l0 : 0 < la) : Ub la (tsum · la cut 1 q k j a) ((inner ℂ (Fg k j) (sca (oz a) (Fg k j))).re - Fx k j * et1) := by
  refine (tsum_ub h (ipm k j a) e l0 _ _ (fun F c e => (ip_le (e 1) (e 0)).trans (by simp [bc, z, mul_comm])) (fun c e R _ =>
    ⟨_, ⟨fun d d' k => by rw [k], fun _ => .inr rfl⟩, fun d _ _ => ?_⟩) g).mono l0 (by simp [bc, z, ipm])
  --> c : Fin 2 → ℕ;  e : ∀ (x : Fin 2) (s : ℕ), siz k j (c x) s < 12;  R : ℝ;  x✝² : R ≥ 0;  d : Draw
  --> ⊢ tsamp d R 1 x✝¹ k j a (c 0) (c 1) x✝ = cvx d (clip R ((fun τ => (ipm k j a) fun x => VS k j (c x) (τ x)) (tms 2 (tl d)))) x✝¹ x✝
  have := fun s => pair_eq h d a (max_lt (e 0 s) (e 1 s))
  --> this : ∀ (s : ℕ), inner ℂ (VT k j (c 1) s (tms 2 (tl d) 1) (if s = 0 then k else j)) ((sca (oy a s)) (VT k j (c 0) s (tms 2 (tl d) 0) (if s = 0 then k else j))) = ↑(pair d k j (c 0) (c 1) s a)
  have p := this 0; have b := this 1; dsimp at p b
  --> p : inner ℂ (VT k j (c 1) 0 (tms 2 (tl d) 1) k) ((sca (oy a 0)) (VT k j (c 0) 0 (tms 2 (tl d) 0) k)) = ↑(pair d k j (c 0) (c 1) 0 a)
  --> b : inner ℂ (VT k j (c 1) 1 (tms 2 (tl d) 1) j) ((sca (oy a 1)) (VT k j (c 0) 1 (tms 2 (tl d) 0) j)) = ↑(pair d k j (c 0) (c 1) 1 a)
  have this (x y) : sca (oz (k := k) (j := j) a) (tp x y) = tp (sca (oy a 0) x) (sca (oy a 1) y) := by ext; simp [sca, oz]; /-> i✝ : Lg k j → FM  ⊢ (long) -/ ring
  simp [tsamp, ipm, VS, inner_smul_left_eq_smul, inner_smul_right_eq_smul, tp_inner, p, b, z, this, mul_assoc]
lemma hs_le (k j) : ‖Fg k j‖ ≤ hs k j := by
  rw [hs]; split_ifs with e; swap; /-> e : ¬(0 < k + j ∧ max k j < 6)  ⊢ ‖Fg k j‖ ≤ rs k j -/ exact Fg_le h ..
  --> e : 0 < k + j ∧ max k j < 6  ⊢ ‖Fg k j‖ ≤ √(nb (max k j) (min k j) + Fx (max k j) (min k j) * et0)
  wlog z : j ≤ k; /-> this : Facts → et1 ≤ et0 → ∀ (k j : ℕ), 0 < k + j ∧ max k j < 6 → j ≤ k → ‖Fg k j‖ ≤ √(nb (max k j) (min k j) + Fx (max k j) (min k j) * et0);  z : ¬j ≤ k -/ simpa only [Fg_inner k, max_comm k, min_comm k] using this h g j k (by omega) (by omega)
  --> z : j ≤ k
  obtain _ | k := k; /-> e : 0 < 0 + j ∧ max 0 j < 6;  z : j ≤ 0  ⊢ ‖Fg 0 j‖ ≤ √(nb (max 0 j) (min 0 j) + Fx (max 0 j) (min 0 j) * et0) -/ omega
  --> e : 0 < k + 1 + j ∧ max (k + 1) j < 6;  z : j ≤ k + 1
  --> ⊢ ‖Fg (k + 1) j‖ ≤ √(nb (max (k + 1) j) (min (k + 1) j) + Fx (max (k + 1) j) (min (k + 1) j) * et0)
  have := h.norm.mono fun _ p => p k (by omega) j (by omega)
  --> this : Likely fun x => 0 < nlam (k + 1) j ∧ ∑ rep ∈ range 8, Numerics.tsum (part x rep) (nlam (k + 1) j) 3e-5 1 (if k < 2 then 4 * k + j + 4 else 0) (k + 1) j 1 + 20.76 / nlam (k + 1) j ≤ 8 * nb (k + 1) j
  replace := this.test (f := (tsum · (nlam (k + 1) j) 0.00003 1 (if k < 2 then 4 * k + j + 4 else 0) (k + 1) j 1)) (ip_ub h g (by omega) (by simp) _ _)
  --> this : (inner ℂ (Fg (k + 1) j) ((sca (oz 1)) (Fg (k + 1) j))).re - Fx (k + 1) j * et1 ≤ nb (k + 1) j
  simp [show sca (oz 1) (Fg (k + 1) j) = Fg (k + 1) j by ext; simp [sca, oz, oy, pu, osy_eq], ← Complex.ofReal_pow] at this; simp only [max_eq_left z, min_eq_right z]
  --> this : ‖Fg (k + 1) j‖ ^ 2 ≤ nb (k + 1) j + Fx (k + 1) j * et1
  --> ⊢ ‖Fg (k + 1) j‖ ≤ √(nb (k + 1) j + Fx (k + 1) j * et0)
  obtain ⟨_, _⟩ := Fm_pos h (k + 1) j; have e := (et1_pos h).trans g
  --> left✝ : 0 ≤ Fm (k + 1) j;  right✝ : 0 ≤ rs (k + 1) j;  e : 0 ≤ et0
  exact Real.le_sqrt_of_sq_le (this.trans (by unfold Fx; /-> ⊢ nb (k + 1) j + (2 * rs (k + 1) j + Fm (k + 1) j * et0) * Fm (k + 1) j * et1 ≤ nb (k + 1) j + (2 * rs (k + 1) j + Fm (k + 1) j * et0) * Fm (k + 1) j * et0 -/ gcongr))
lemma he_le (k j) : ‖FT k j - Fg k j‖ ≤ he0 k j + he1 k j * et0 := by have := he1_pos h k j; /-> this : 0 ≤ he1 k j -/ grw [FT_sub h (hs_le h g ..), g]
lemma hn_le (k j) : ‖FT k j‖ ≤ hn k j := (norm_le_insert' ..).trans (add_le_add (hs_le h g ..) (he_le h g ..))
lemma sec_le (I : Finset (Lg 1 1)) (t) (e : t < 3) (k : #I = 2 - min t 1) : ∑ η, ‖FT 1 1 η‖ ^ 2 * (∏ l ∈ I, sp2 (osy (t + 1) (η l)) l).re ≤ obe t := by
  obtain ⟨a, b, c, d, p, q⟩ : ∃ a b c d : Fin 2, a.1 + b + (c + d) = #I ∧ ∀ l : Lg 1 1, pu (oa t a b c d) (l.elim (Sum.elim 0 1) (Sum.elim 2 3)) = if l ∈ I then t + 1 else 0 := by clear * - e; revert I t; /-> ⊢ ∀ (I : Finset (Lg 1 1)), ∀ t < 3, … -/ decide +kernel
  have := h.sec.mono fun _ z => (z t e a a.2 b b.2 c c.2 d d.2).neg_resolve_left (p.trans k)
  --> this : Likely fun x => 0 < olam t ∧ ∑ rep ∈ range 8, Numerics.tsum (part x rep) (olam t) 3e-5 1 (12 + t) 1 1 (oa t ↑a ↑b ↑c ↑d) + 20.76 / olam t ≤ 8 * obd (min t 1)
  have z : oa t a b c d % 40 = 1 := Nat.mul_add_mod ..
  generalize oa .. = u at this q z
  --> u : ℕ
  --> this : Likely fun x => 0 < olam t ∧ ∑ rep ∈ range 8, Numerics.tsum (part x rep) (olam t) 3e-5 1 (12 + t) 1 1 u + 20.76 / olam t ≤ 8 * obd (min t 1)
  --> q : ∀ (l : Lg 1 1), pu u ((0 ⊕ᵥ 1 ⊕ᵥ (2 ⊕ᵥ 3)) l) = if l ∈ I then t + 1 else 0;  z : u % 40 = 1
  replace := this.test (f := (tsum · (olam t) 0.00003 1 (12 + t) 1 1 u)) (ip_ub h g (by simp) z _ _)
  --> this : (inner ℂ (Fg 1 1) ((sca (oz u)) (Fg 1 1))).re - Fx 1 1 * et1 ≤ obd (min t 1)
  trans (inner ℂ (FT 1 1) (sca (oz u) (FT 1 1))).re
  --> ⊢ … ≤ (inner ℂ (FT 1 1) ((sca (oz u)) (FT 1 1))).re
  · rw [PiLp.inner_apply, Complex.re_sum]; gcongr 1 with η
    --> η : Lg 1 1 → FM;  a✝ : η ∈ univ
    --> ⊢ … ≤ (inner ℂ ((FT 1 1).ofLp η) (((sca (oz u)) (FT 1 1)).ofLp η)).re
    have this (l j) : oz u l j = if l ∈ I then sp2 (osy (t + 1) j) l else 1 := by
      specialize q l; /-> q : pu u ((0 ⊕ᵥ 1 ⊕ᵥ (2 ⊕ᵥ 3)) l) = if l ∈ I then t + 1 else 0 -/ rcases l with (_ | _) | (_ | _) <;> dsimp at q <;> simp [oz, oy, q, sp2, sp1] <;> split <;> simp [osy_eq 0]
    rw [← Fintype.prod_ite_mem]; simp [sca, ← this, -Fintype.prod_sum_type, Complex.sq_norm, Complex.normSq_apply]; /-> ⊢ (((FT 1 1).ofLp η).re * ((FT 1 1).ofLp η).re + ((FT 1 1).ofLp η).im * ((FT 1 1).ofLp η).im) * (∏ x, oz u x (η x)).re ≤ ((∏ x, oz u x (η x)).re * ((FT 1 1).ofLp η).re - (∏ x, oz u x (η x)).im * ((FT 1 1).ofLp η).im) * ((FT 1 1).ofLp η).re + ((∏ x, oz u x (η x)).re * ((FT 1 1).ofLp η).im + (∏ x, oz u x (η x)).im * ((FT 1 1).ofLp η).re) * ((FT 1 1).ofLp η).im -/ linarith
  --> ⊢ (inner ℂ (FT 1 1) ((sca (oz u)) (FT 1 1))).re ≤ obe t
  have x := ip_le (a := u) (he_le h g 1 1) (hn_le h g ..); have y := ip_le (a := u) (R := hn 1 1) (le_add_of_le_of_nonneg (hs_le h g ..) ((norm_nonneg _).trans (he_le h g ..))) (he_le h g 1 1)
  --> x : (inner ℂ (FT 1 1 - Fg 1 1) ((sca (oz u)) (FT 1 1))).re ≤ (he0 1 1 + he1 1 1 * et0) * hn 1 1
  --> y : (inner ℂ (Fg 1 1) ((sca (oz u)) (FT 1 1 - Fg 1 1))).re ≤ hn 1 1 * (he0 1 1 + he1 1 1 * et0)
  simp only [map_sub, inner_sub_left, inner_sub_right, Complex.sub_re] at x y
  --> x : (inner ℂ (FT 1 1) ((sca (oz u)) (FT 1 1))).re - (inner ℂ (Fg 1 1) ((sca (oz u)) (FT 1 1))).re ≤ (he0 1 1 + he1 1 1 * et0) * hn 1 1
  --> y : (inner ℂ (Fg 1 1) ((sca (oz u)) (FT 1 1))).re - (inner ℂ (Fg 1 1) ((sca (oz u)) (Fg 1 1))).re ≤ hn 1 1 * (he0 1 1 + he1 1 1 * et0)
  obtain ⟨_, _⟩ := Fm_pos h 1 1; have e := (et1_pos h).trans g; have f : 0 ≤ Fx 1 1 := by unfold Fx; /-> left✝ : 0 ≤ Fm 1 1;  right✝ : 0 ≤ rs 1 1;  e : 0 ≤ et0  ⊢ 0 ≤ (2 * rs 1 1 + Fm 1 1 * et0) * Fm 1 1 -/ positivity
  --> left✝ : 0 ≤ Fm 1 1;  right✝ : 0 ≤ rs 1 1;  e : 0 ≤ et0
  grw [obe, ← le_abs_self]; /-> ⊢ … ≤ obd (min t 1) + Fx 1 1 * et0 + 2 * hn 1 1 * (he0 1 1 + he1 1 1 * et0) -/ linear_combination this + x + y + Fx 1 1 * g
lemma bsum_ub (c m x y z) (l0 : 0 < la) : Ub la (bsum · la c m x y z) (m * bv x y z - |m| * b4 x y z * (se0 + se1 * et1)) := by
  unfold bsum bv b4 near; split_ifs with e; swap; /-> e : ¬max x (max y z) = 1  ⊢ Ub la (fun x => 0) (m * 0 - |m| * 0 * (se0 + se1 * et1)) -/ simpa using Ub.const 0
  --> e : max x (max y z) = 1
  --> ⊢ Ub la (fun x_1 => Numerics.tsum x_1 la c m (15 + x + y + z) 1 1 (cls x y z)) (m * ((w4.N fun x_1 => oo x y z) fun x => FT 1 1).re - |m| * bc (cls x y z) ^ 4 * (se0 + se1 * et1))
  have C := cls_oo h (.inr e); generalize cls x y z = a, oo x y z = o at C
  --> a : ℕ;  o : Fin M → ℂ;  C : Cls a o
  --> ⊢ Ub la (fun x_1 => Numerics.tsum x_1 la c m (15 + x + y + z) 1 1 a) (m * ((w4.N fun x => o) fun x => FT 1 1).re - |m| * bc a ^ 4 * (se0 + se1 * et1))
  have s := hs_le h g 1 1
  --> s : ‖Fg 1 1‖ ≤ hs 1 1
  refine (tsum_ub h (w4.R m fun _ => o) (by simp) l0 _ _ (fun F c e => (re_le (w4.N_fin (by decide) (fun _ => ⟨o, C.2.2.2, fun _ => rfl⟩) e)).trans (by simp [mul_assoc]))
    (fun c _ R r => ⟨_, by simpa only [Fin.ofNat_val_eq_self] using! (WG.net w4 h r (q := (([256, 2, 385, 131].map (· + 16384 * a)).getD · 0)) (o := fun _ => o) ⟨by simp, by simp, fun i => by
      --> c : Fin 2 → ℕ;  x✝ : ∀ (x : Fin 2) (s : ℕ), siz 1 1 (c x) s < 12;  R : ℝ;  r : R ≥ 0;  i : Fin 4
      --> ⊢ (fun x => (List.map (fun x => x + 16384 * a) [256, 2, 385, 131]).getD x 0) ↑i % 128 = cd (src (e4 i)) ∧ (fun x => (List.map (fun x => x + 16384 * a) [256, 2, 385, 131]).getD x 0) ↑i / 128 % 128 = cd (tgt (e4 i)) ∧ Cls ((fun x => (List.map (fun x => x + 16384 * a) [256, 2, 385, 131]).getD x 0) ↑i / 16384) ((fun x => o) i)
      fin_cases i <;> simp [e4, cd, src, tgt, Nat.add_mul_div_left, C] <;> omega⟩ 0 m fun i => c ⟨min i 1, by omega⟩).imp_right fun k => by simpa only [min_eq_left (Fin.is_le _)] using! k, fun _ _ _ => by
      --> c : Fin 2 → ℕ;  x✝³ : ∀ (x : Fin 2) (s : ℕ), siz 1 1 (c x) s < 12;  R : ℝ;  r : R ≥ 0;  x✝² : Draw
      --> ⊢ tsamp x✝² R m x✝¹ 1 1 a (c 0) (c 1) x✝ = cvx x✝² (netF 0 R m 4 2 (fun x => (List.map (fun x => x + 16384 * a) [256, 2, 385, 131]).getD x 0) (fun i => c ⟨min i 1, ⋯⟩) x✝²) x✝¹ x✝
      rw [tsamp, if_neg (by have := C.2; omega)]; rfl⟩) g).mono l0 ?_
  --> ⊢ … - |m| * bc a ^ 4 * (se0 + se1 * et1) ≤ ((w4.R m fun x => o) fun x => Fg 1 1) - |m| * bc a ^ 4 * (Fx 1 1 * et1)
  have := re_le (m := m) (w4.N_sub (by decide) (fun _ => C.2.2.2) fun _ => ⟨s, FT_sub h s⟩)
  --> this : m * (((w4.N fun x => o) fun x => FT 1 1) - (w4.N fun x => o) fun x => Fg 1 1).re ≤ |m| * ((∏ i, bc a) * (∏ x, (hs 1 1 + (he0 1 1 + he1 1 1 * et1)) - ∏ x, hs 1 1))
  have b : (hs 1 1 + (he0 1 1 + he1 1 1 * et1)) ^ 2 - hs 1 1 ^ 2 ≤ 2 * hn 1 1 * (he0 1 1 + he1 1 1 * et1) := by
    have := (norm_nonneg _).trans (FT_sub h s); have := he1_pos h 1 1; grw [hn, ← g]; /-> this✝ : 0 ≤ he0 1 1 + he1 1 1 * et1;  this : 0 ≤ he1 1 1  ⊢ … ≤ 2 * (hs 1 1 + (he0 1 1 + he1 1 1 * et1)) * (he0 1 1 + he1 1 1 * et1) -/ nlinarith
  simp only [Fin.prod_const] at this; grw [b] at this; simp [se0, se1] at this ⊢; /-> this : m * (((w4.N fun x => o) fun x => FT 1 1).re - ((w4.N fun x => o) fun x => Fg 1 1).re) ≤ |m| * (bc a ^ 4 * (2 * hn 1 1 * (he0 1 1 + he1 1 1 * et1)))  ⊢ … ≤ m * ((w4.N fun x => o) fun x => Fg 1 1).re - |m| * bc a ^ 4 * (Fx 1 1 * et1) + |m| * bc a ^ 4 * (2 * hn 1 1 * he0 1 1 + (2 * hn 1 1 * he1 1 1 + Fx 1 1) * et1) -/ linarith
lemma bv_le {x y z} (a : x < 2) (b : y < 2) (c : z < 2) : |bv x y z - bb x y z| ≤ bee x y z := by
  have e (s e) := have T := h.two.mono fun _ k => k x a y b z c s e; T.test (f := (bsum · (blam (x + y + z)) 0.00000001 (sgn s) x y z)) (bsum_ub h g 0.00000001 (sgn s) x y z)
  --> e : ∀ s < 2, sgn s * bv x y z - |sgn s| * b4 x y z * (se0 + se1 * et1) ≤ sgn s * bb x y z + be (x + y + z)
  have p := e 0; have q := e 1; simp [sgn] at p q
  --> p : bv x y z ≤ bb x y z + be (x + y + z) + b4 x y z * (se0 + se1 * et1)
  --> q : bb x y z + (-bv x y z - b4 x y z * (se0 + se1 * et1)) ≤ be (x + y + z)
  obtain ⟨_, _⟩ := Fm_pos h 1 1; have := (et1_pos h).trans g; have := he1_pos h 1 1; have := (norm_nonneg _).trans (hn_le h g 1 1)
  --> left✝ : 0 ≤ Fm 1 1;  right✝ : 0 ≤ rs 1 1;  this✝¹ : 0 ≤ et0;  this✝ : 0 ≤ he1 1 1;  this : 0 ≤ hn 1 1
  grw [bee, ← g, abs_le]; /-> ⊢ -(be (x + y + z) + b4 x y z * (se0 + se1 * et1)) ≤ bv x y z - bb x y z ∧ bv x y z - bb x y z ≤ be (x + y + z) + b4 x y z * (se0 + se1 * et1) -/ constructor <;> linarith
  --> ⊢ 0 ≤ se1
  all_goals simp only [b4, se1, Fx]; positivity
end Hub
namespace Hub
open Finset Numerics Chance ComplexConjugate BigOperators
seal fl net
variable {l v : ℕ} [NeZero v] {e : Fin l → Ed (Fin v)} {k : Fin v × Fin 2 → ℕ} (w : Wire e k) {q : ℕ → ℕ} {c : Fin v → ℕ} {o : Fin l → FM → ℂ} {m : ℝ}
lemma VS_one (k j τ) : ∃ c, ∀ η, VS k j 1 τ η = c * ∏ l, sp2 (aw (η l) (τ 0)) l := by
  have this (s q) : ∃ c, ∀ η, VT k j 1 s τ q η = c * ∏ l, sp1 (aw (η l) (τ 0)) l := ⟨bd (α := Fin q) (gm (g := 1) 1 (tq 1 s τ)) 1 1, fun η => by
    --> s q : ℕ;  η : Fin q ⊕ Fin q → FM
    --> ⊢ (VT k j 1 s τ q).ofLp η = bd (gm 1 (tq 1 s τ)) 1 1 * ∏ l, sp1 (aw (η l) (τ 0)) l
    rw [VT_eq (g := 1) (Function.injective_of_subsingleton (α := Fin 1) _) (by simp [siz])]
    --> ⊢ (VB (gm (1 % 12) (tq 1 s τ)) (av1 (1 % 12) (siz k j 1 s) (tq 1 s τ)) (cv1 (siz k j 1 s) (tq 1 s τ)) q).ofLp η = …
    trans (Matrix.diagonal (Sum.elim 1 fun e => conj (aw (η (.inr e)) (τ 0))) * bmat (gm (g := 1) 1 (tq 1 s τ)) 1 1 * Matrix.diagonal (Sum.elim 1 fun e => aw (η (.inl e)) (τ 0))).det
    --> ⊢ … = (Matrix.diagonal (Sum.elim 1 fun e => (starRingEnd ℂ) (aw (η (Sum.inr e)) (τ 0))) * bmat (gm 1 (tq 1 s τ)) 1 1 * Matrix.diagonal (Sum.elim 1 fun e => aw (η (Sum.inl e)) (τ 0))).det
    · refine congrArg Matrix.det ?_; /-> ⊢ bmat (gm (1 % 12) (tq 1 s τ)) (av1 (1 % 12) (siz k j 1 s) (tq 1 s τ) ∘ η ∘ Sum.inl) (star (cv1 (siz k j 1 s) (tq 1 s τ) ∘ η ∘ Sum.inr)) = … * … -/ ext (_ | _) (_ | _) <;> simp [bmat, av1, cv1, tq, siz, slot]
    --> ⊢ (Matrix.diagonal (Sum.elim 1 fun e => (starRingEnd ℂ) (aw (η (Sum.inr e)) (τ 0))) * bmat (gm 1 (tq 1 s τ)) 1 1 * Matrix.diagonal (Sum.elim 1 fun e => aw (η (Sum.inl e)) (τ 0))).det = …
    simp [bd, sp1]; /-> ⊢ (∏ e, …) * (bmat (gm 1 (tq 1 s τ)) 1 1).det * ∏ e, aw (η (Sum.inl e)) (τ 0) = (bmat (gm 1 (tq 1 s τ)) 1 1).det * ((∏ e, aw (η (Sum.inl e)) (τ 0)) * ∏ e, (starRingEnd ℂ) (aw (η (Sum.inr e)) (τ 0))) -/ ring⟩
  choose c a using this; /-> c : ℕ → ℕ → ℂ;  a : ∀ (s q : ℕ) (η : Fin q ⊕ Fin q → FM), (VT k j 1 s τ q).ofLp η = c s q * ∏ l, sp1 (aw (η l) (τ 0)) l -/ exact ⟨cw k j 1 * c 0 k * c 1 j, fun _ => by simp [VS, a, sp2]; /-> x✝ : (Fin k ⊕ Fin k) ⊕ Fin j ⊕ Fin j → FM  ⊢ (long) -/ ring⟩
def lvl (e : Fin l → Ed (Fin v)) (q : ℕ → ℕ) (c : Fin v → ℕ) (τ : Fin v → Fin 36 → FM) (i : Fin l) := let f (x) := if c x = 1 then (τ x 0).1 else M; levl (q i / 16384) (f (e i).2.1) (f (e i).2.2)
def ac (e q) (c : Fin v → ℕ) (τ) := acc (min 255 (∑ i : Fin l, lvl e q c τ i - lv0 l))
lemma prod_conv {a b : Fin v → ℝ} {t y} (p : ∀ i, 0 ≤ a i) (q : ∀ i, 0 ≤ b i) (t0 : 0 ≤ t) (t1 : t ≤ 1) (y0 : 0 ≤ y) :
    ∏ i, (a i + b i * (t * y)) ≤ t * ∏ i, (a i + b i * y) + (1 - t) * ∏ i, (a i + b i * 0) := by
  simp only [Fintype.prod_add, mul_sum, ← sum_add_distrib, prod_mul_distrib, prod_const]; gcongr with S
  --> S : Finset (Fin v);  a✝ : S ∈ univ
  --> ⊢ (∏ a_1 ∈ S, a a_1) * ((∏ x ∈ Sᶜ, b x) * (t ^ #Sᶜ * y ^ #Sᶜ)) ≤ t * ((∏ a_1 ∈ S, a a_1) * ((∏ x ∈ Sᶜ, b x) * y ^ #Sᶜ)) + (1 - t) * ((∏ a_1 ∈ S, a a_1) * ((∏ x ∈ Sᶜ, b x) * 0 ^ #Sᶜ))
  have := prod_nonneg (s := S) fun i _ => p i; have := prod_nonneg (s := Sᶜ) fun i _ => q i
  --> this✝ : 0 ≤ ∏ i ∈ S, a i;  this : 0 ≤ ∏ i ∈ Sᶜ, b i
  cases #Sᶜ; linarith; grw [pow_le_of_le_one t0 t1 (by simp)]; simp; /-> ⊢ (∏ a_1 ∈ S, a a_1) * ((∏ x ∈ Sᶜ, b x) * (t * y ^ (n✝ + 1))) ≤ t * ((∏ a_1 ∈ S, a a_1) * ((∏ x ∈ Sᶜ, b x) * y ^ (n✝ + 1))) -/ linarith
lemma inner_eq : @signed.lu = @net.lu ∧ @signed.tg = @net.tg ∧ @signed.pt = @net.pt ∧ ∀ l a b c d e, signed.ma l a b c d e = net.ma l a b d e c := by with_unfolding_all exact ⟨rfl, rfl, rfl, fun _ _ _ _ _ _ => rfl⟩
def tri (sh) (e : Fin l → _) (q) (k : Fin v × Fin 2 → ℕ) (lo I : ℝ) (c : Fin v → ℕ) (m : ℝ) (d) := let a := ac e q c (tmz v sh (tl d))
  let R := |m| * (∏ i : Fin l, bc (q i / 16384)) * (a / M) * ∏ x, Rc (k (x, 0)) (k (x, 1)) (c x); if randint d 0 M < a then M / a * I *
  max (-(R * if ∑ x, (c x % 12 - 2) = 0 then 1 else min 1 (lo * M / a))) (netF sh R m l v q (fun x => if x < v then c (.ofNat v x) else 0) d) else 0
variable (h : Facts) (G : WG q e o) (ne : ∀ i, (e i).2.1 ≠ (e i).2.2)
include h G ne
lemma WG.le {τ} {r : _ → ℝ} (b : ∀ x, ‖VS (k (x, 0)) (k (x, 1)) (c x) ((τ : Fin v → _) x)‖ ≤ r x) :
    w.R m o (fun x => VS _ _ (c x) (τ x)) ≤ |m| * (∏ i : Fin l, bc (q i / 16384)) * (ac e q c τ / M) * ∏ x, r x := by
  obtain ⟨r0, r1, A, B⟩ := h.lev
  --> r0 : 0 ≤ rho;  r1 : rho ≤ 1;  A : ∀ i < 256, 0 < acc i ∧ acc i ≤ M ∧ ↑M * rp i ≤ ↑(acc i)
  --> B : ∀ a < 40, ∀ t < M, 0 < bc a ∧ (lev a (t / 256) = 0 ∨ |ff0 a t 0| ≤ bc a * rp (lev a (t / 256)) * W0)
  have C := (G.2.2 · |>.2.2)
  --> C : ∀ (x : Fin l), Cls (q ↑x / 16384) (o x)
  have := prod_nonneg (s := univ) fun x _ => (norm_nonneg _).trans (b x)
  --> this : 0 ≤ ∏ i, r i
  have := prod_pos (s := univ) fun i _ => bc_pos h (C i).2.2.1
  --> this : 0 < ∏ i, bc (q ↑i / 16384)
  grw [ac, ← (A _ (by omega)).2.2, rp, ← pow_le_pow_of_le_one r0 r1 ((min_le_right ..).trans tsub_le_self), ← prod_pow_eq_pow_sum]
  --> ⊢ … ≤ (|m| * ∏ i, bc (q ↑i / 16384)) * ((↑M * ∏ i, rho ^ lvl e q c τ i) / ↑M) * ∏ x, r x
  refine (re_le (w.N_fin ne (b := fun i => bc (q i / 16384) * rho ^ lvl e q c τ i) (fun i => ?_) b)).trans (by simp [prod_mul_distrib, NeZero.ne M, mul_assoc])
  --> i : Fin l
  --> ⊢ w.Eff (o i) (fun x => VS (k (x, 0)) (k (x, 1)) (c x) (τ x)) i (bc (q ↑i / 16384) * rho ^ lvl e q c τ i)
  by_cases z : lvl e q c τ i = 0; /-> z : lvl e q c τ i = 0 -/ exact ⟨o i, by simpa [z] using (C i).2.2.2, fun _ => rfl⟩
  --> z : ¬lvl e q c τ i = 0
  have p : c (e i).2.1 = 1 ∧ c (e i).2.2 = 1 := by clear * - z; grind [lvl, levl]
  have K := w.rank_one (F := fun x => VS _ _ (c x) (τ x)) ne i (u := (aw · (τ (e i).2.1 0))) (v := (aw · (τ (e i).2.2 0))) (by simp only [p.1]; apply VS_one) (by simp only [p.2]; /-> ⊢ ∃ c, ∀ (η : Lg (k ((e i).2.2, 0)) (k ((e i).2.2, 1)) → FM), (VS (k ((e i).2.2, 0)) (k ((e i).2.2, 1)) 1 (τ (e i).2.2)).ofLp η = c * ∏ l, sp2 (aw (η l) (τ (e i).2.2 0)) l -/ apply VS_one)
  --> K : ∀ (ω : Fin l → FM), ∃ c_1, ∀ (t : FM), ∏ x, (VS (k (x, 0)) (k (x, 1)) (c x) (τ x)).ofLp (Function.update ω i t ∘ w.leg x) = aw t (τ (e i).2.1 0) * (starRingEnd ℂ) (aw t (τ (e i).2.2 0)) * c_1
  simp [lvl, levl, p, -Fin.val_fin_le] at z ⊢; specialize C i
  --> C : Cls (q ↑i / 16384) (o i)
  --> z : ¬lev (q ↑i / 16384) ((if ↑(τ (e i).2.2 0) ≤ ↑(τ (e i).2.1 0) then ↑(τ (e i).2.1 0) - ↑(τ (e i).2.2 0) else ↑(τ (e i).2.1 0) + M - ↑(τ (e i).2.2 0)) / 256) = 0
  --> ⊢ w.Eff (o i) … i (bc (q ↑i / 16384) * rho ^ lev (q ↑i / 16384) ((if ↑(τ (e i).2.2 0) ≤ ↑(τ (e i).2.1 0) then ↑(τ (e i).2.1 0) - ↑(τ (e i).2.2 0) else ↑(τ (e i).2.1 0) + M - ↑(τ (e i).2.2 0)) / 256))
  generalize τ (e i).2.1 0 = t, τ (e i).2.2 0 = s, q i / 16384 = a at *
  --> t s : FM;  a : ℕ;  C : Cls a (o i)
  --> K : ∀ (ω : Fin l → FM), ∃ c_1, ∀ (t_1 : FM), ∏ x, … (Function.update ω i t_1 ∘ w.leg x) = aw t_1 t * (starRingEnd ℂ) (aw t_1 s) * c_1
  --> z : ¬lev a ((if ↑s ≤ ↑t then ↑t - ↑s else ↑t + M - ↑s) / 256) = 0
  --> ⊢ w.Eff (o i) … i (bc a * rho ^ lev a ((if ↑s ≤ ↑t then ↑t - ↑s else ↑t + M - ↑s) / 256))
  have W : 0 < W0 := sum_pos (fun j k => w_pos h ⟨j, mem_range.1 k⟩) (by simp [NeZero.ne M])
  refine ⟨fun j => kn a t s 0 / W0 * (conj (ew M j t) * ew M j s), fun _ => ?_, fun ω => ?_⟩
  --> ⊢ ‖(fun j => ↑(kn a (↑t) (↑s) 0) / ↑W0 * ((starRingEnd ℂ) (ew M ↑j ↑t) * ew M ↑j ↑s)) x✝‖ ≤ bc a * …
  · simp [abs_of_pos W, div_le_iff₀ W]; rw [if_congr (show s ≤ t ↔ s.1 ≤ t from .rfl) rfl rfl]; grw [← rp, ← (B a C.2.2.1 _ (by split_ifs <;> omega)).2.resolve_left z, kn]; /-> ⊢ |if ↑s ≤ ↑t then ff0 a (↑t - ↑s) 0 else -ff0 a (↑t + M - ↑s) 0| ≤ |ff0 a … 0| -/ split_ifs <;> simp
  --> ω : Fin l → FM
  --> ⊢ ∑ v_1, o i v_1 * ∏ x, (… x).ofLp (Function.update ω i v_1 ∘ w.leg x) = ∑ v_1, (fun j => ↑(kn a (↑t) (↑s) 0) / ↑W0 * ((starRingEnd ℂ) (ew M ↑j ↑t) * ew M ↑j ↑s)) v_1 * ∏ x, ((fun x => VS (k (x, 0)) (k (x, 1)) (c x) (τ x)) x).ofLp (Function.update ω i v_1 ∘ w.leg x)
  obtain ⟨x, K⟩ := K ω; simp only [K, ← mul_assoc _ _ x, ← Finset.sum_mul, ← line_eq h, (C.1 t s).1]; congr 1
  --> x : ℂ;  K : ∀ (t_1 : FM), … = … * x  ⊢ ↑(kn a (↑t) (↑s) 0) = line … t s
  trans kn a t s 0 / W0 * (∑ j : FM, wdat j : ℝ); rw [← sum_range wdat, ← W0]; /-> ⊢ ↑(kn a (↑t) (↑s) 0) = ↑(kn a (↑t) (↑s) 0) / ↑W0 * ↑W0 -/ simp [W.ne']
  --> ⊢ ↑(kn a (↑t) (↑s) 0) / ↑W0 * ↑(∑ j, wdat ↑j) = …
  push_cast [Finset.mul_sum]; refine sum_congr rfl fun j _ => ?_
  --> j : FM;  x✝ : j ∈ univ
  --> ⊢ ↑(kn a (↑t) (↑s) 0) / ↑W0 * ↑(wdat ↑j) = (fun j => … j * ↑(wdat ↑j)) j * (ew M ↑j ↑t * (starRingEnd ℂ) (ew M ↑j ↑s))
  have a := ew_conj (M := M) j t; have b := ew_conj (M := M) j s; have c := congrArg Complex.ofReal (Real.mul_self_sqrt (w_pos h j).le)
  --> b✝ : ∀ (x : Fin v), ‖VS (k (x, 0)) (k (x, 1)) (c✝ x) (τ x)‖ ≤ r x
  --> p : c✝ (e i).2.1 = 1 ∧ c✝ (e i).2.2 = 1;  C : Cls a✝ (o i)
  --> K✝ : ∀ (ω : Fin l → FM), ∃ c, ∀ (t_1 : FM), ∏ x, (VS (k (x, 0)) (k (x, 1)) (c✝ x) (τ x)).ofLp (Function.update ω i t_1 ∘ w.leg x) = aw t_1 t * (starRingEnd ℂ) (aw t_1 s) * c
  --> z : ¬lev a✝ ((if ↑s ≤ ↑t then ↑t - ↑s else ↑t + M - ↑s) / 256) = 0
  --> K : ∀ (t_1 : FM), ∏ x, (VS (k (x, 0)) (k (x, 1)) (c✝ x) (τ x)).ofLp (Function.update ω i t_1 ∘ w.leg x) = …
  --> a : ew M ↑j ↑t * (starRingEnd ℂ) (ew M ↑j ↑t) = 1;  b : ew M ↑j ↑s * (starRingEnd ℂ) (ew M ↑j ↑s) = 1
  --> c : ↑(√(wdat ↑j) * √(wdat ↑j)) = ↑(wdat ↑j)
  --> ⊢ ↑(kn a✝ (↑t) (↑s) 0) / ↑W0 * ↑(wdat ↑j) = (fun j => (fun j => ↑(kn a✝ (↑t) (↑s) 0) / ↑W0 * …) j * ↑(wdat ↑j)) j * …
  simp only [aw, map_mul, Complex.conj_ofReal]; push_cast at c; clear * - a b c; /-> c : ↑√(wdat ↑j) * ↑√(wdat ↑j) = ↑(wdat ↑j)  ⊢ … = … * ↑(wdat ↑j) * … -/ grind
lemma WG.tri {lo I} (sh) (l0 : 0 ≤ lo) (I0 : 0 ≤ I) (c) (m : ℝ) : let A := |m| * ∏ i : Fin l, bc (q i / 16384); let r := ∏ x, Rc (k (x, 0)) (k (x, 1)) ((c : Fin v → ℕ) x)
    let X := tri sh e q k lo I c m; Low X (I * 𝔼 τ, lowb (w.R m o) (A * min 1 lo) c τ) ∧ ∀ d, X d ≤ A * (I * r) := by
  intro A r X
  --> A r : ℝ;  X : Draw → ℝ
  --> ⊢ Low X (I * 𝔼 τ, lowb (w.R m o) (A * min 1 lo) c τ) ∧ ∀ (d : Draw), X d ≤ A * (I * r)
  have A0 : 0 ≤ A := mul_nonneg (by simp) (prod_pos fun i _ => bc_pos h (G.2.2 i).2.2.2.2.1).le
  have r0 : 0 ≤ r := prod_nonneg fun _ _ => Rc_pos h ..
  have a (τ) : 0 < ac e q c τ ∧ ac e q c τ ≤ M := (h.lev.2.2.1 _ (by omega)).imp_right (·.1)
  have M0 := M_pos; have R0 (a : ℕ) : 0 ≤ A * (a / M) * r := by positivity
  --> M0 : 0 < ↑M
  have S (a) := G.net w h (R0 a) sh m fun x => if x < v then c (.ofNat v x) else 0
  --> S : ∀ (a : ℕ), Smp v (netF sh (A * (↑a / ↑M) * r) m l v q fun x => if x < v then c (Fin.ofNat v x) else 0) (A * (↑a / ↑M) * r) (fun τ => (w.R m o) fun x => VS (k (x, 0)) (k (x, 1)) (if ↑x < v then c (Fin.ofNat v ↑x) else 0) (τ x)) (tmz v sh)
  simp only [Fin.is_lt, if_true, Fin.ofNat_val_eq_self] at S
  --> S : ∀ (a : ℕ), Smp v … (A * (↑a / ↑M) * r) (fun τ => (w.R m o) fun x => VS (k (x, 0)) (k (x, 1)) (c x) (τ x)) (tmz v sh)
  refine ⟨?_, fun d => ?_⟩; swap
  --> d : Draw
  · unfold X Hub.tri; extract_lets n; split; swap; /-> n : ℕ;  h✝ : ¬randint d 0 M < n  ⊢ 0 ≤ A * (I * r) -/ positivity
    --> n : ℕ;  h✝ : randint d 0 M < n
    --> ⊢ ↑M / ↑n * I * max (-(R✝ * if ∑ x, (c x % 12 - 2) = 0 then 1 else min 1 (lo * ↑M / ↑n))) (netF sh R✝ m l v q (fun x => if x < v then c (Fin.ofNat v x) else 0) d) ≤ A * (I * r)
    have : 0 < n := by omega
    grw [show max _ _ ≤ _ from max_le ((neg_nonpos.2 (by positivity)).trans (R0 n)) ((S n).le (R0 n) d).2.1]; apply Eq.le; /-> ⊢ ↑M / ↑n * I * (A * (↑n / ↑M) * r) = A * (I * r) -/ zap
  --> ⊢ Low X (I * 𝔼 τ, lowb (w.R m o) (A * min 1 lo) c τ)
  suffices ∃ F ≥ (M / ac e q c · * I) * lowb (w.R m o) (A * min 1 lo) c, ∀ d, X d = if randint d 0 M < ac e q c (tmz v sh (tl d)) then F (tmz v sh (tl d)) else 0 by
    --> this : ∃ F ≥ (fun x => ↑M / ↑(ac e q c x) * I) * lowb (w.R m o) (A * min 1 lo) c, ∀ (d : Draw), X d = if randint d 0 M < ac e q c (tmz v sh (tl d)) then F (tmz v sh (tl d)) else 0
    obtain ⟨F, f, x⟩ := this
    --> F : (Fin v → Fin 36 → FM) → ℝ
    --> f : F ≥ (fun x => ↑M / ↑(ac e q c x) * I) * lowb (w.R m o) (A * min 1 lo) c
    --> x : ∀ (d : Draw), X d = if randint d 0 M < ac e q c (tmz v sh (tl d)) then F (tmz v sh (tl d)) else 0
    refine ⟨_, funext x ▸ (law_rand 0 (NeZero.pos M)).bind hd_tl (f := fun i d => if i < ac e q c (tmz v sh d) then F (tmz v sh d) else 0) (μ := fun i => 𝔼 t, if i < ac e q c t then F t else 0)
      fun d => (unif_tmz v sh).mean fun t => if _ < ac e q c t then F t else 0, ?_⟩
    --> ⊢ I * 𝔼 τ, lowb (w.R m o) (A * min 1 lo) c τ ≤ ∑ i ∈ range M, 1 / ↑M * 𝔼 t, if i < ac e q c t then F t else 0
    simp only [mul_expect, ← expect_sum_comm, sum_thin (a _).2]; gcongr 1 with t
    --> t : Fin v → Fin 36 → FM;  a✝ : t ∈ univ
    --> ⊢ I * lowb (w.R m o) (A * min 1 lo) c t ≤ ↑(ac e q c t) / ↑M * F t
    have := (a t).1; grw [← f t]; apply Eq.le; dsimp; /-> this : 0 < ac e q c t  ⊢ … = ↑(ac e q c t) / ↑M * (↑M / ↑(ac e q c t) * I * lowb (w.R m o) (A * min 1 lo) c t) -/ zap
  refine (factor_le (p := (tmz v sh <| tl ·)) ?_ ?_).imp fun F x => ⟨x.1, fun d => if_congr .rfl (congrFun (f := fun d => M / ac e q c (tmz v sh (tl d)) * I * _) x.2 d) rfl⟩
  · intro d d' k; /-> w : Wire e k✝;  S : ∀ (a : ℕ), Smp v … (A * (↑a / ↑M) * r) (fun τ => (w.R m o) fun x => VS (k✝ (x, 0)) (k✝ (x, 1)) (c x) (τ x)) (tmz v sh);  d d' : Draw;  k : tmz v sh (tl d) = tmz v sh (tl d')  ⊢ (long) -/ rw [k, (S _).1 d d' k]
  intro d; have := (a (tmz v sh (tl d))).1; have S := (S (ac e q c (tmz v sh (tl d)))).le (R0 _) d
  --> d : Draw;  this : 0 < ac e q c (tmz v sh (tl d))  ⊢ (long)
  refine mul_le_mul_of_nonneg_left (lowb_le h _ (by positivity) (fun b => le_max_of_le_right (S.2.2 (G.le w h ne b))) fun x b => le_max_of_le_left (neg_le_neg ?_)) (by positivity)
  --> x : Fin v;  b : 3 ≤ c x % 12
  --> ⊢ (((|m| * ∏ i, bc (q ↑i / 16384)) * (↑(ac e q c (tmz v sh (tl d))) / ↑M) * ∏ x, Rc (k (x, 0)) (k (x, 1)) (c x)) * if ∑ x, (c x % 12 - 2) = 0 then 1 else min 1 (lo * ↑M / ↑(ac e q c (tmz v sh (tl d))))) ≤ A * min 1 lo * ∏ x, Rc (k (x, 0)) (k (x, 1)) (c x)
  rw [if_neg fun k => by have := sum_eq_zero_iff.1 k x (by simp); omega, mul_right_comm, mul_assoc A, mul_min_of_nonneg _ _ (by positivity)]
  --> ⊢ A * min (↑(ac e q c (tmz v sh (tl d))) / ↑M * 1) (↑(ac e q c (tmz v sh (tl d))) / ↑M * …) * ∏ x, Rc (k (x, 0)) (k (x, 1)) (c x) ≤ …
  refine mul_le_mul_of_nonneg_right ?_ r0; gcongr <;> field_simp; /-> ⊢ ↑(ac e q c (tmz v sh (tl d))) ≤ ↑M -/ exacts [mod_cast (a _).2, le_rfl]
def signF (un cr m l v) (q : ℕ → ℕ) (d) := signed d un cr m l v (q 0) (q 1) (q 2) (q 3) (q 4) (q 5) (q 6) (q 7) (q 8) (q 9) (q 10) (q 11) (q 12) (q 13) (q 14) (q 15) (q 16) (q 17) (q 18) (q 19) (q 20) (q 21) (q 22) (q 23)
set_option maxHeartbeats 600000 in
lemma WG.signed (g : et1 ≤ et0) {un cr} (cr0 : 0 ≤ cr) (b : |w.R m o fun _ => FT ..| ≤ un) (u1 : un < 1) : ∃ μ ≥ w.R m o (fun _ => FT ..) - et1 / et0 * cr, Bet (signF un cr m l v q) μ := by
  have e1 := et1_pos h; have e0 := e1.trans g; have t0 := div_nonneg e1 e0; have t1 := div_le_one_of_le₀ g e0
  --> e1 : 0 ≤ et1;  e0 : 0 ≤ et0;  t0 : 0 ≤ et1 / et0;  t1 : et1 / et0 ≤ 1
  unfold signF Numerics.signed; extract_lets gg sn tn dg A full lo bs bias more key top uv ok rd net1 trial K J
  --> gg sn tn dg : ℕ → ℕ;  A full lo : ℝ;  bs : ℝ → ℝ;  bias more : ℝ;  key : ℕ;  top uv : ℝ;  ok : ℕ
  --> rd : ℕ → ℕ
  --> net1 : Draw → ℕ → ℝ → ℝ → ℕ → ℕ → ℕ → ℕ → ℕ → ℕ → ℕ → ℕ → ℕ → ℕ → ℕ → ℕ → ℕ → ℕ → ℕ → ℕ → ℝ
  --> trial : Draw → ℝ;  K J : ℕ
  --> ⊢ ∃ μ ≥ …, Bet (fun d => have go := fun u => if top < ↑K ∧ ok = 1 then 1 - (∏ i ∈ range K, (k2✝ - k1✝ * ∑ j ∈ range (J + 1), trial (part (part d i) j))) * if K = 1 then 1 else Real.exp (-(uv ^ 2 / 2 + uv ^ 3 / (1 - uv))) else un; if ∑ i ∈ range l, (1 - gg i / 16384) = 0 ∧ ∑ p ∈ range (2 * v), (dg p - 3) = 0 then go 0 else un) μ
  have n1 : net1 = (Numerics.net · · · · l v (q 0) (q 1) (q 2) (q 3) (q 4) (q 5) (q 6) (q 7) (q 8) (q 9) (q 10) (q 11) (q 12) (q 13) (q 14) (q 15) (q 16) (q 17) (q 18) (q 19) (q 20) (q 21) (q 22) (q 23)) := by
    unfold net1 Numerics.net; simp -zeta only [inner_eq]; rfl
  have ok1 (k : ok = 1) := (ite_ne_right_iff.1 (ne_zero_of_eq_one k)).1
  --> ok1 : ok = 1 → uv < 1 ∧ top * ↑(∏ p ∈ range (2 * v), hard (dg p)) < un * rmax l
  clear_value ok net1; subst n1
  have g1 : ∀ i : Fin l, gg i = q i := fun ⟨i, k⟩ => by have := k.trans_le G.1; /-> w : Wire e k✝;  b : |(w.R m o) fun x => FT (k✝ (x, 0)) (k✝ (x, 1))| ≤ un;  x✝ : Fin l;  i : ℕ;  k : i < l;  this : i < 24  ⊢ gg ↑⟨i, k⟩ = q ↑⟨i, k⟩ -/ interval_cases i <;> rfl
  have G1 (i : Fin l) : sn i = cd (src (e i)) ∧ tn i = cd (tgt (e i)) := by simp [sn, tn, g1, G.2.2 i]
  have d1 := w.dgs (G1 · |>.2) dg fun _ => rfl
  --> d1 : ∀ (x : Fin v), dg (2 * ↑x) = k (x, 0) ∧ dg (2 * ↑x + 1) = k (x, 1)
  have A1 : |m| * ∏ i : Fin l, bc (q i / 16384) = A := by simp only [A, prod_range, g1]
  have A0 : 0 ≤ A := A1 ▸ mul_nonneg (by simp) (prod_pos fun i _ => bc_pos h (G.2.2 i).2.2.2.2.1).le
  have l0 : 0 ≤ lo := Real.sqrt_nonneg _
  dsimp only; split; rename_i z; split
  any_goals change ∃ μ ≥ _, Bet (fun _ => un) μ; exact ⟨un, (sub_le_self _ (by positivity)).trans (le_of_abs_le b), .const _, fun _ => u1⟩
  --> z : ∑ i ∈ range l, (1 - gg i / 16384) = 0 ∧ ∑ p ∈ range (2 * v), (dg p - 3) = 0
  --> h✝ : top < ↑K ∧ ok = 1  ⊢ ∃ μ ≥ …, Bet (fun d => …) μ
  rename_i y
  --> y : top < ↑K ∧ ok = 1
  have k3 (x) : k (x, 0) < 4 ∧ k (x, 1) < 4 := by simp at z; have := z.2 (2 * x); have := z.2 (2 * x + 1); have := d1 x; /-> z : (∀ i < l, 1 - gg i / 16384 = 0) ∧ ∀ i < 2 * v, dg i - 3 = 0;  this✝¹ : 2 * ↑x < 2 * v → dg (2 * ↑x) - 3 = 0;  this✝ : 2 * ↑x + 1 < 2 * v → dg (2 * ↑x + 1) - 3 = 0;  this : dg (2 * ↑x) = k (x, 0) ∧ dg (2 * ↑x + 1) = k (x, 1) -/ omega
  let C (u : Fin v → FM) (x) := ctb (ct l % 1) (k (x, 0)) (k (x, 1)) (u x)
  have C1 (u x) : C u x < ncl (k (x, 0)) (k (x, 1)) := Nat.mod_lt _ (by unfold ncl kk; /-> u : Fin v → FM;  x : Fin v  ⊢ 0 < ((if k (x, 1) + k (x, 0) = 1 then 1 else k (x, 1) + 1) * if k (x, 0) + k (x, 1) = 1 then 1 else k (x, 0) + 1) * 12 -/ positivity)
  have c2 (x) := h.cnt (ct l % 1) (by omega) _ (k3 x).1 _ (k3 x).2
  --> c2 : ∀ (x : Fin v), ∀ c < ncl (k (x, 0)) (k (x, 1)), (0 < cnt (ct l % 1) (k (x, 0)) (k (x, 1)) c ∨ Rc (k (x, 0)) (k (x, 1)) c = 0) ∧ ipr (ct l % 1) (k (x, 0)) (k (x, 1)) c * Rc (k (x, 0)) (k (x, 1)) c ≤ rm (ct l % 1) (k (x, 0)) (k (x, 1))
  have i0 (e k j c) : 0 ≤ ipr e k j c := by unfold ipr; /-> ⊢ 0 ≤ ↑M / ↑(max 1 (cnt e k j c)) -/ positivity
  let I (c : Fin v → ℕ) := ∏ x, ipr (ct l % 1) (k (x, 0)) (k (x, 1)) (c x)
  let Y (c sh) := Hub.tri sh e q k lo (I c) c m
  let B (c : Fin v → ℕ) := key + ∑ x, c x * hk (24 + x)
  let N (c : Fin v → ℕ) := (if find (B c) = 0 then rule l v (min 255 (∑ x, lwt (k (x, 0)) (k (x, 1)) (c x))) else 0) + 1
  let Z (c d) := if N c = 1 then Y c 0 d else (∑ i ∈ range (N c), Y c (rof v (N c) + i) d) / N c
  have T (c) {a b} (e : ∀ s, Low (Y c s) a ∧ ∀ d, Y c s d ≤ b) : Low (Z c) a ∧ ∀ d, Z c d ≤ b := by
    have n : (0:ℝ) < N c := Nat.cast_pos.2 (Nat.succ_pos _)
    clear_value N Y; by_cases z : N c = 1 <;> simp only [Z, z, if_true, if_false]; /-> z : N c = 1  ⊢ Low (fun d => Y c 0 d) a ∧ ∀ (d : Draw), Y c 0 d ≤ b -/ apply e
    --> z : ¬N c = 1
    --> ⊢ Low (fun d => (∑ i ∈ range (N c), Y c (rof v (N c) + i) d) / ↑(N c)) a ∧ ∀ (d : Draw), (∑ i ∈ range (N c), Y c (rof v (N c) + i) d) / ↑(N c) ≤ b
    choose e f using e; choose μ p e using e; simp only [div_eq_inv_mul]
    --> f : ∀ (s : ℕ) (d : Draw), Y c s d ≤ b;  μ : ℕ → ℝ;  p : ∀ (s : ℕ), Mean (Y c s) (μ s)
    --> e : ∀ (s : ℕ), a ≤ μ s
    --> ⊢ Low (fun d => (↑(N c))⁻¹ * ∑ i ∈ range (N c), Y c (rof v (N c) + i) d) a ∧ ∀ (d : Draw), (↑(N c))⁻¹ * ∑ i ∈ range (N c), Y c (rof v (N c) + i) d ≤ b
    exact ⟨⟨_, (Mean.sum fun _ _ => p _).mul _, by grw [← e]; simp [n.ne']⟩, fun _ => by grw [f]; /-> x✝ : Draw  ⊢ (↑(N c))⁻¹ * ∑ i ∈ range (N c), b ≤ b -/ simp [n.ne']⟩
  replace T (c) := T c fun s => G.tri w h ne s l0 (I := I c) (prod_nonneg fun _ _ => i0 ..) c m
  --> T : ∀ (c : Fin v → ℕ), Low (Z c) (I c * 𝔼 τ, lowb (w.R m o) ((|m| * ∏ i, bc (q ↑i / 16384)) * min 1 lo) c τ) ∧ ∀ (d : Draw), Z c d ≤ (|m| * ∏ i, bc (q ↑i / 16384)) * (I c * ∏ x, Rc (k (x, 0)) (k (x, 1)) (c x))
  replace T (c) := cvy_low h (T c) (cfl l v * full) (m * csc (find (B c)) * I c) (B c)
  --> T : ∀ (c : Fin v → ℕ), have Y := fun d => if find (B c) = 0 then Z c d else Z c d + cvy d |cfl l v * full| (m * csc (find (B c)) * I c) (find (B c)); Low Y … ∧ ∀ (d : Draw), Y d ≤ … + |cfl l v * full|
  let Z (c d) := if find (B c) = 0 then Z c d else Z c d + cvy d more (m * csc (find (B c)) * I c) (find (B c))
  change ∀ c, Low (Z c) _ ∧ ∀ d, Z c d ≤ _ + more at T
  --> T : ∀ (c : Fin v → ℕ), Low (Z c) … ∧ ∀ (d : Draw), Z c d ≤ … + more
  have t : trial = fun d => Z (C (times v d)) (part d 0) := by
    ext d; unfold trial; extract_lets d2 u cl one0 rep b nr y; unfold Z y
    --> d d2 : Draw;  u : ℕ;  cl one0 : ℕ → ℕ;  rep : ℕ → ℝ;  b nr : ℕ;  y : ℝ  ⊢ (long)
    have b1 : find (B (cl ·)) = b := by simp only [b, B, sum_range]
    rw [show ∏ x ∈ range v, _ = I (cl ·) by simp only [I, prod_range, d1]]
    --> ⊢ (if b = 0 then if nr = 1 then rep 0 else (∑ i ∈ range nr, rep (rof v nr + i)) / ↑nr else (if nr = 1 then rep 0 else (∑ i ∈ range nr, rep (rof v nr + i)) / ↑nr) + cvy d2 more (m * csc b * I fun x => cl ↑x) b) = if find (B (C (times v d))) = 0 then Z✝ (C (times v d)) (part d 0) else Z✝ (C (times v d)) (part d 0) + cvy (part d 0) more (m * csc (find (B (C (times v d)))) * I (C (times v d))) (find (B (C (times v d))))
    rw [show C (times v d) = (cl ·.1) by simp only [cl, d1]; rfl, show nr = N (cl ·) by simp only [nr, N, b1, sum_range, d1], b1, show rep = (Y (cl ·) · d2) from ?_]
    --> ⊢ rep = fun x => Y (fun x => cl ↑x) x d2
    ext s; unfold rep Y; extract_lets one a val
    --> s : ℕ;  one : ℕ → ℕ;  a : ℕ;  val : ℝ → ℝ
    --> ⊢ (if u < a then val (A * (↑a / ↑M) * ∏ x ∈ range v, Rc (dg (2 * x)) (dg (2 * x + 1)) (cl x)) else 0) = Hub.tri s e q k lo (I fun x => cl ↑x) (fun x => cl ↑x) m d2
    rw [Hub.tri, show ac .. = a by simp [ac, a, lvl, one, one0, sum_range, g1, G1, tiz_eq, src, tgt, d2], A1,
      show (fun x => ite (x < v) _ 0) = fun x => if x < v then cl x else 0 by simp +contextual [Nat.mod_eq_of_lt]]
    --> ⊢ … = if randint d2 0 M < a then (↑M / ↑a * I fun x => cl ↑x) * max (-((A * (↑a / ↑M) * ∏ x, Rc (k (x, 0)) (k (x, 1)) (cl ↑x)) * if ∑ x, (cl ↑x % 12 - 2) = 0 then 1 else min 1 (lo * ↑M / ↑a))) (netF s (A * (↑a / ↑M) * ∏ x, Rc (k (x, 0)) (k (x, 1)) (cl ↑x)) m l v q (fun x => if x < v then cl x else 0) d2) else 0
    simp only [val, prod_range, sum_range, d1]; rfl
  clear_value Z; simp only [A1] at T; choose u T using T; choose μ u3 u2 using u
  --> T : ∀ (c : Fin v → ℕ) (d : Draw), Z c d ≤ A * (I c * ∏ x, Rc (k (x, 0)) (k (x, 1)) (c x)) + more
  --> μ : (Fin v → ℕ) → ℝ;  u3 : ∀ (c : Fin v → ℕ), Mean (Z c) (μ c)
  --> u2 : ∀ (c : Fin v → ℕ), I c * 𝔼 i, lowb (w.R m o) (A * min 1 lo) c i ≤ μ c
  refine Low.bet (f := trial) (B := full + more) (b := bias) (n := K) ⟨_, t ▸ (unif_times v).bind own_part (f := fun u => Z (C u)) (μ := μ ∘ C) fun _ => u3 _, ?_⟩
    (fun d => t ▸ (T ..).trans (add_le_add (mul_le_mul_of_nonneg_left ?_ A0) le_rfl)) J y.1 (Nat.succ_pos _) (u := uv) (by grw [abs_sub, b, abs_of_nonneg (by positivity), t1, one_mul]) (ok1 y.2).1
  swap; /-> d : Draw  ⊢ I (C (times v d)) * ∏ x, Rc (k (x, 0)) (k (x, 1)) (C (times v d) x) ≤ ∏ x ∈ range v, rm (ct l % 1) (dg (2 * x)) (dg (2 * x + 1)) -/ · simp only [I, ← prod_mul_distrib, prod_range, d1]; /-> ⊢ ∏ x, ipr (ct l % 1) (k (x, 0)) (k (x, 1)) (C (times v d) x) * … ≤ ∏ x, rm (ct l % 1) (k (x, 0)) (k (x, 1)) -/ exact prod_le_prod (fun _ _ => mul_nonneg (i0 ..) (Rc_pos h ..)) fun x _ => (c2 x _ (C1 ..)).2
  --> ⊢ … - bias ≤ ∑ i, (↑(Fintype.card (Fin v → Fin M)))⁻¹ * (μ ∘ C) i
  refine le_trans ?_ ((lowb_sum h (w.R m o) (lo := A * min 1 lo) (by positivity) (fun x => by have := k3 x; omega) le_rfl).trans ?_)
  --> ⊢ … ≤ ((w.R m o) fun x => Fg (k (x, 0)) (k (x, 1))) - A * min 1 lo * (∏ x, (rs (k (x, 0)) (k (x, 1)) + Fm (k (x, 0)) (k (x, 1)) * et1) - ∏ x, rs (k (x, 0)) (k (x, 1)))
  · have := re_le (m := m) (w.N_sub ne (G.2.2 · |>.2.2.2.2.2) fun _ => ⟨hs_le h g .., FT_sub h (hs_le h g ..)⟩)
    --> this : m * (((w.N o) fun x => FT (k (x, 0)) (k (x, 1))) - (w.N o) fun x => Fg (k (x, 0)) (k (x, 1))).re ≤ |m| * ((∏ i, bc (q ↑i / 16384)) * (∏ x, (hs (k (x, 0)) (k (x, 1)) + (he0 (k (x, 0)) (k (x, 1)) + he1 (k (x, 0)) (k (x, 1)) * et1)) - ∏ x, hs (k (x, 0)) (k (x, 1))))
    have p : bs et1 ≤ et1 / et0 * bs et0 + (1 - et1 / et0) * bs 0 := by
      nth_rw 1 [← div_mul_cancel_of_imp (a := et1) (b := et0) fun _ => by linarith]; simp only [bs, prod_range]
      grw [prod_conv (fun _ => abs_nonneg _) (fun _ => he1_pos h ..) t0 t1 e0, prod_conv (fun _ => (Fm_pos h ..).2) (fun _ => (Fm_pos h ..).1) t0 t1 e0]; apply Eq.le; ring
    have t2 := sub_nonneg.2 t1
    --> t2 : 0 ≤ 1 - et1 / et0
    grw [show bs 0 ≤ bias from le_max_left .., show bs et0 ≤ bias + cr from sub_le_iff_le_add.1 (le_max_right ..)] at p
    --> p : bs et1 ≤ et1 / et0 * (bias + cr) + (1 - et1 / et0) * bias
    rw [← mul_assoc, A1, Complex.sub_re] at this; grw [prod_le_prod (fun _ _ => add_nonneg ((norm_nonneg _).trans (hs_le h g ..)) ((norm_nonneg _).trans (FT_sub h (hs_le h g ..)))) fun _ _ => (add_assoc ..).ge.trans (add_le_add (le_abs_self _) le_rfl)] at this; simp only [bs, prod_range, d1, w.R_eq] at p ⊢; linarith only [this, p]
  --> ⊢ ∑ c ∈ Fintype.piFinset fun x => range (ncl (k (x, 0)) (k (x, 1))), 𝔼 τ, lowb (w.R m o) (A * min 1 lo) c τ ≤ …
  rw [← sum_fiberwise_of_maps_to (g := C) (s := univ) fun u _ => Fintype.mem_piFinset.2 fun x => mem_range.2 (C1 u x)]; gcongr 1 with c p
  --> c : Fin v → ℕ;  p : c ∈ Fintype.piFinset fun x => range (ncl (k (x, 0)) (k (x, 1)))
  --> ⊢ 𝔼 τ, lowb (w.R m o) (A * min 1 lo) c τ ≤ ∑ i with C i = c, (↑(Fintype.card (Fin v → Fin M)))⁻¹ * (μ ∘ C) i
  rw [sum_congr rfl fun u k => by rw [Function.comp, (mem_filter.1 k).2], show filter _ _ = Fintype.piFinset fun x => {u : FM | C (fun _ => u) x = c x} by ext; /-> a✝ : Fin v → FM  ⊢ a✝ ∈ {i | C i = c} ↔ a✝ ∈ Fintype.piFinset fun x => {u | C (fun x => u) x = c x} -/ simp [funext_iff, C],
    sum_const, Fintype.card_piFinset, prod_congr rfl fun x _ => show _ = cnt (ct l % 1) (k (x, 0)) (k (x, 1)) (c x) by rw [cnt, sum_range, card_filter]]
  --> ⊢ … ≤ (∏ x, cnt (ct l % 1) (k (x, 0)) (k (x, 1)) (c x)) • ((↑(Fintype.card (Fin v → Fin M)))⁻¹ * μ c)
  by_cases! s : ∀ x, 1 ≤ cnt (ct l % 1) (k (x, 0)) (k (x, 1)) (c x)
  --> s : ∀ (x : Fin v), 1 ≤ cnt (ct l % 1) (k (x, 0)) (k (x, 1)) (c x)
  · have := prod_pos (s := univ) fun x _ => (Nat.cast_pos (α := ℝ)).2 (s x); have := M_pos
    --> this✝ : 0 < ∏ i, ↑(cnt (ct l % 1) (k (i, 0)) (k (i, 1)) (c i));  this : 0 < ↑M
    grw [← u2]; simp [I, ipr, s]; field_simp; /-> ⊢ 𝔼 i, lowb (w.R m o) (A * min 1 lo) c i ≤ 𝔼 i, lowb (w.R m o) (A * min 1 lo) c i -/ rfl
  --> s : ∃ x, cnt (ct l % 1) (k (x, 0)) (k (x, 1)) (c x) < 1
  obtain ⟨x, s⟩ := s
  --> x : Fin v;  s : cnt (ct l % 1) (k (x, 0)) (k (x, 1)) (c x) < 1
  obtain ⟨⟨_, a, b⟩, d⟩ := G.tri w h ne 0 l0 zero_le_one c m
  --> d : ∀ (d : Draw), Hub.tri 0 e q k lo 1 c m d ≤ (|m| * ∏ i, bc (q ↑i / 16384)) * (1 * ∏ x, Rc (k (x, 0)) (k (x, 1)) (c x))
  --> a : Mean (Hub.tri 0 e q k lo 1 c m) w✝
  --> b : 1 * 𝔼 τ, lowb (w.R m o) ((|m| * ∏ i, bc (q ↑i / 16384)) * min 1 lo) c τ ≤ w✝
  rw [prod_eq_zero (mem_univ x) ((c2 x (c x) (by simp at p; apply p)).1.resolve_left (by omega))] at d
  --> d : ∀ (d : Draw), Hub.tri 0 e q k lo 1 c m d ≤ (|m| * ∏ i, bc (q ↑i / 16384)) * (1 * 0)
  rw [prod_eq_zero (mem_univ x) (by omega)]; /-> ⊢ 𝔼 τ, lowb (w.R m o) (A * min 1 lo) c τ ≤ 0 • ((↑(Fintype.card (Fin v → Fin M)))⁻¹ * μ c) -/ simpa [A1] using b.trans (a.mono (.const _) d)

end Hub
end
end

section -- H.Run


noncomputable section
namespace Hub
open Finset Matrix
open scoped BigOperators ComplexConjugate
set_option autoImplicit false
set_option maxHeartbeats 400000
open Numerics Chance Problem
seal final pk0 pk1 pkx pky pkz subm randint Numerics.beta
def runF (f w c e tr z v t m n σ) (O p : ℕ → ℕ) (d) := run f d w c e tr z v t m n σ (O 0) (O 1) (O 2) (O 3) (p 0) (p 1) (p 2) (p 3) (p 4) (p 5) (p 6) (p 7) (p 8) (p 9) (p 10) (p 11) (p 12) (p 13) (p 14) (p 15) (p 16) (p 17) (p 18) (p 19) (p 20) (p 21) (p 22) (p 23) (p 24) (p 25) (p 26) (p 27) (p 28) (p 29) (p 30) (p 31) (p 32) (p 33) (p 34) (p 35) (p 36) (p 37) (p 38) (p 39) (p 40) (p 41) (p 42) (p 43) (p 44) (p 45) (p 46) (p 47) (p 48) (p 49) (p 50)
def finF (w c l v) (p : ℕ → ℕ) (d) := final d w c l v (p 0) (p 1) (p 2) (p 3) (p 4) (p 5) (p 6) (p 7) (p 8) (p 9) (p 10) (p 11) (p 12) (p 13) (p 14) (p 15) (p 16) (p 17) (p 18) (p 19) (p 20) (p 21) (p 22) (p 23) (p 24) (p 25) (p 26) (p 27) (p 28) (p 29) (p 30) (p 31) (p 32) (p 33) (p 34) (p 35) (p 36) (p 37) (p 38) (p 39) (p 40) (p 41) (p 42) (p 43) (p 44) (p 45) (p 46) (p 47) (p 48) (p 49) (p 50)
def stepF (e p t m n) (O E : ℕ → ℕ) (K : ℕ → ℕ → ℕ → ℕ → ℕ → ℕ → ℕ → ℕ → ℕ → ℕ → _) (A : Draw → ℝ) := bnd (pk0 · 0 e p t m n) fun i d => if i < so (t / 2 + m + n + 1) then
  bnd (pk1 · 0 e p t m n (sk i) (sa i + sd i)) (fun q d => if q < so (t / 2 + m + n + 1) then bnd (subm · 0 p 0 (O 0) m (sa i)) (fun a => bnd (subm · 0 p 1 (O 1) m (sd i)) fun b =>
  bnd (subm · 0 p 2 (O 2) n (sa q)) fun c => bnd (subm · 0 p 3 (O 3) n (sd q)) fun d => place (sa i + sd i + (sa q + sd q)) (fun r => E (E (nth r (a + b + (c + d))) / 256 % 64) / 16384)
  (K (sk i) (sa i) (sd i) (sk q) (sa q) (sd q) a b c d) A) d else A (part d 9)) d else A (part d 10)
def hit (v x : ℕ) (E : ℕ → ℕ) : ℕ → ℕ → ℕ | 0, _ => 0 | n + 1, i => if v ≤ i then 0 else if E i / 16384 = x then 1 else hit v x E n (i + 1)
def upd (E : ℕ → ℕ) (z v J a b c x i : ℕ) := E i + (if z ≤ i then 256 else if J / 2 ^ i % 2 = 1 then 4 * v + (a / 2 ^ i % 2 + 2 * (b / 2 ^ i % 2) + 3 * (c / 2 ^ i % 2)) else 0) + if i = v then 16384 * x else 0
lemma gt_eq (p : ℕ → ℕ) : (p <| min · 50) = fun i => if i ≤ 25 then if i ≤ 12 then if i ≤ 6 then if i ≤ 3 then if i ≤ 1 then if i ≤ 0 then p 0 else p 1 else if i ≤ 2 then p 2 else p 3 else if i ≤ 5 then if i ≤ 4 then p 4 else p 5 else p 6 else if i ≤ 9 then if i ≤ 8 then if i ≤ 7 then p 7 else p 8 else p 9 else if i ≤ 11 then if i ≤ 10 then p 10 else p 11 else p 12 else if i ≤ 19 then if i ≤ 16 then if i ≤ 14 then if i ≤ 13 then p 13 else p 14 else if i ≤ 15 then p 15 else p 16 else if i ≤ 18 then if i ≤ 17 then p 17 else p 18 else p 19 else if i ≤ 22 then if i ≤ 21 then if i ≤ 20 then p 20 else p 21 else p 22 else if i ≤ 24 then if i ≤ 23 then p 23 else p 24 else p 25 else if i ≤ 38 then if i ≤ 32 then if i ≤ 29 then if i ≤ 27 then if i ≤ 26 then p 26 else p 27 else if i ≤ 28 then p 28 else p 29 else if i ≤ 31 then if i ≤ 30 then p 30 else p 31 else p 32 else if i ≤ 35 then if i ≤ 34 then if i ≤ 33 then p 33 else p 34 else p 35 else if i ≤ 37 then if i ≤ 36 then p 36 else p 37 else p 38 else if i ≤ 44 then if i ≤ 41 then if i ≤ 40 then if i ≤ 39 then p 39 else p 40 else p 41 else if i ≤ 43 then if i ≤ 42 then p 42 else p 43 else p 44 else if i ≤ 47 then if i ≤ 46 then if i ≤ 45 then p 45 else p 46 else p 47 else if i ≤ 49 then if i ≤ 48 then p 48 else p 49 else p 50 := by
  ext i; obtain k | k := lt_or_ge i 50; /-> i : ℕ;  k : i < 50  ⊢ p (min i 50) = … -/ interval_cases i <;> rfl
  --> i : ℕ;  k : 50 ≤ i  ⊢ p (min i 50) = …
  obtain ⟨i, rfl⟩ := Nat.exists_eq_add_of_le' k; rw [min_eq_right k]; /-> k : 50 ≤ i + 50  ⊢ (long) -/ rfl
set_option maxRecDepth 9999 in
lemma runF_eq (f w c e tr z v t m n σ O E) : runF (f + 1) w c e tr z v t m n σ O E = fun d => let p := piv m n σ (O 0) (O 1) (O 2) (O 3)
    if m + n = 0 then if t = 0 then finF w c z v E d else 0 else stepF e p t m n O (E <| min · 50) (fun k a0 a1 j a2 a3 A B C D x d => if hit v x E 51 0 = 1 then 0 else
      let z1 := z + (k - a1); let z2 := z1 + (k - a0); let z3 := z2 + (j - a3); let z4 := z3 + (j - a2)
      runF f w c e 0 z4 (v + 1) (t + (a0 + a1 + (a2 + a3)) - 2 * (k + j)) (m + k - (a0 + a1)) (n + j - (a2 + a3)) (bun (2 * k - (a0 + a1)) (2 * j - (a2 + a3)))
        ([O 0 - A + (p2 z1 - p2 z), O 1 - B + (p2 z2 - p2 z1), O 2 - C + (p2 z3 - p2 z2), O 3 - D + (p2 z4 - p2 z3)].getD · 0) (upd E z v (A + B + (C + D)) B C D x) d)
      (fun d => if tr < rt e (p / 2) t m n σ then runF f w c e (tr + 1) z v t m n σ O E d else 0) d := by
  ext d; rw [runF, Numerics.run, gt_eq]; simp only [stepF, place, keepF, bnd, tl_eq, subm_tl, pk1_tl, pkx_tl, pky_tl, pkz_tl]; /-> d : Draw  ⊢ (long) -/ rfl
variable {L : ℕ} [NeZero L] {r : Site L} {s : Cfg (Site L)} {E ps ow tg : ℕ → ℕ} {v m n t e p k j σ y : ℕ} {J U : Finset ℕ}
structure Rep (r : Site L) (s : Cfg (Site L)) (v : ℕ) (E ps ow tg : ℕ → ℕ) : Prop where
  X : #s.X = v ∧ s.X = (range v).image (dec r <| ps ·) ∧ ps 0 = org
  P : ∀ i, if i < v then Box v (ps i) else ps i = 0
  W : ∀ i, E i = 16384 * ps i + 256 * ow i + 4 * tg i + (if tg i = 0 then 0 else s.C i) ∧ ow i < v ∧ tg i < v ∧ (tg i = 0 ∨ ow i < tg i ∧ s.C i < 4) ∧ (s.z ≤ i → ow i + 1 = v ∧ tg i = 0)
  Q : ∀ i < s.z, s.P i = dec r (ps (ow i)) ∧ s.Q i = if tg i = 0 then none else some (dec r (ps (tg i)))
lemma Rep.get (R : Rep r s v E ps ow tg) (l : v < 60) (i) : E i / 16384 = ps i ∧ E i / 256 % 64 = ow i ∧ E i / 4 % 64 = tg i ∧ (tg i = 0 ∨ E i % 4 = s.C i) := by have := R.W i; /-> this : (E i = 16384 * ps i + 256 * ow i + 4 * tg i + if tg i = 0 then 0 else s.C i) ∧ ow i < v ∧ tg i < v ∧ (tg i = 0 ∨ ow i < tg i ∧ s.C i < 4) ∧ (s.z ≤ i → ow i + 1 = v ∧ tg i = 0) -/ split at this <;> omega
lemma Rep.next (R : Rep r s v E ps ow tg) (w : s.WF) (u : J ⊆ s.opn) {x} (k : Box (v + 1) x) (z : dec r x ∉ s.X) (a b c d) :
    Rep r (s.next J (dec r x) a b c d) (v + 1) (upd E s.z v (Hub.mk J) (Hub.mk (s.oc J 1)) (Hub.mk (s.oc J 2)) (Hub.mk (s.oc J 3)) x)
      (fun i => if i = v then x else ps i) (fun i => if i < s.z then ow i else v) fun i => if i ∈ J then v else tg i := by
  refine ⟨⟨by simp [Cfg.next, z, R.X.1], ?_, by have := (R.W 0).2.1.pos.ne; simp [R.X, this]⟩, fun i => ?_, fun i => ?_, fun i => ?_⟩
  --> ⊢ (s.next J (dec r x) a b c d).X = image (fun x_1 => dec r (if x_1 = v then x else ps x_1)) (range (v + 1))
  · simp only [Cfg.next, R.X, range_add_one, image_insert, if_true]; /-> ⊢ insert (dec r x) (image (fun x => dec r (ps x)) (range v)) = insert (dec r x) (image … (range v)) -/ exact congrArg _ (image_congr fun _ _ => by grind)
  --> i : ℕ
  --> ⊢ if i < v + 1 then Box (v + 1) (if i = v then x else ps i) else (if i = v then x else ps i) = 0
  · have := R.P i; have := @Box.mono v (ps i) (v + 1); /-> this✝ : if i < v then Box v (ps i) else ps i = 0;  this : Box v (ps i) → autoParam (v ≤ v + 1) Box.mono._auto_1 → Box (v + 1) (ps i) -/ grind
  --> i : ℕ  ⊢ (long)
  all_goals have := R.W i; have := R.Q i; have := R.P i; have := (w i · |>.1); specialize @u i; simp only [Cfg.next, upd, mk_bit, Cfg.oc, Cfg.opn, mem_filter] at u ⊢; grind (splits := 50)
def Bun (s : Cfg (Site L)) (m n σ : ℕ) := (s.cnt s.opn 0 = m ∧ s.cnt s.opn 1 = m ∧ s.cnt s.opn 2 = n ∧ s.cnt s.opn 3 = n) ∧ ∃ x z U, (∀ i < s.z, s.P i = x ↔ z ≤ i) ∧
  U = {i ∈ s.opn | z ≤ i} ∧ σ = bun (s.cnt U 0 + s.cnt U 1) (s.cnt U 2 + s.cnt U 3)
lemma oc_next (u : J ⊆ s.opn) (x a b c d o l n) (e : s.z ≤ l ∧ ∀ i ≥ s.z, i < s.z + (a + b + c + d) ∧ colr (i - s.z) a b c = o ↔ l ≤ i ∧ i < l + n := by clear * -; grind [colr]) :
    let S := s.next J x a b c d; mk (S.oc S.opn o) = mk (s.oc s.opn o) - mk (s.oc J o) + (p2 (l + n) - p2 l) ∧ S.cnt S.opn o + s.cnt J o = s.cnt s.opn o + n ∧ S.cnt {i ∈ S.opn | s.z ≤ i} o = n := by
  intro S
  --> S : Cfg (Site L)
  --> ⊢ mk (S.oc S.opn o) = mk (s.oc s.opn o) - mk (s.oc J o) + (p2 (l + n) - p2 l) ∧ S.cnt S.opn o + s.cnt J o = s.cnt s.opn o + n ∧ S.cnt ({i ∈ S.opn | s.z ≤ i}) o = n
  have this (f : ℕ → ℕ) : ∑ i ∈ S.oc S.opn o, f i = ∑ i ∈ s.oc s.opn o, f i - ∑ i ∈ s.oc J o, f i + ∑ i ∈ Ico l (l + n), f i := by
    rw [← sum_sdiff (s₁ := s.oc J o) (s₂ := s.oc s.opn o) (filter_subset_filter _ u), Nat.add_sub_cancel, ← sum_union (by simp [disjoint_left, Cfg.oc, Cfg.opn]; /-> ⊢ ∀ ⦃a : ℕ⦄, a < s.z → s.Q a = none → s.C a = o → (a ∈ J → ¬s.C a = o) → l ≤ a → l + n ≤ a -/ omega)]
    --> ⊢ ∑ i ∈ S.oc S.opn o, f i = ∑ x ∈ s.oc s.opn o \ s.oc J o ∪ Ico l (l + n), f x
    congr 1; ext i; have := e.2 i; specialize @u i; simp only [Cfg.oc, Cfg.opn, mem_filter, mem_union, mem_sdiff] at u ⊢; dsimp [S, Cfg.next]; /-> i : ℕ;  this : i ≥ s.z → (i < s.z + (a + b + c + d) ∧ colr (i - s.z) a b c = o ↔ l ≤ i ∧ i < l + n);  u : i ∈ J → i ∈ range s.z ∧ s.Q i = none  ⊢ (i ∈ range (s.z + (a + b + c + d)) ∧ (if i < s.z then if i ∈ J then some x else s.Q i else none) = none) ∧ (if i < s.z then s.C i else colr (i - s.z) a b c) = o ↔ ((i ∈ range s.z ∧ s.Q i = none) ∧ s.C i = o) ∧ ¬(i ∈ J ∧ s.C i = o) ∨ i ∈ Ico l (l + n) -/ grind
  refine ⟨(this _).trans (congrArg _ ?_), ?_, (congrArg card ?_).trans ((Nat.card_Ico l (l + n)).trans (by simp))⟩
  --> ⊢ ∑ i ∈ Ico l (l + n), 2 ^ i = p2 (l + n) - p2 l
  · simp [sum_Ico_eq_sum_range, pow_add, ← Finset.mul_sum, Nat.geomSum_eq, p2, Nat.mul_sub]
  --> ⊢ S.cnt S.opn o + s.cnt J o = s.cnt s.opn o + n
  · specialize this 1; have k := card_le_card (filter_subset_filter (s.C · = o) u); simp [Cfg.oc, Cfg.cnt] at this ⊢; /-> k : #({x ∈ J | s.C x = o}) ≤ #({x ∈ s.opn | s.C x = o});  this : #({i ∈ S.opn | S.C i = o}) = #({i ∈ s.opn | s.C i = o}) - #({i ∈ J | s.C i = o}) + n  ⊢ #({i ∈ S.opn | S.C i = o}) + #({i ∈ J | s.C i = o}) = #({i ∈ s.opn | s.C i = o}) + n -/ omega
  --> ⊢ {i ∈ {i ∈ S.opn | s.z ≤ i} | S.C i = o} = Ico l (l + n)
  ext i; have := e.2 i; simp only [Cfg.opn, mem_filter]; dsimp [S, Cfg.next]; clear * - this e; /-> i : ℕ;  this : i ≥ s.z → (i < s.z + (a + b + c + d) ∧ colr (i - s.z) a b c = o ↔ l ≤ i ∧ i < l + n)  ⊢ ((i ∈ range (s.z + (a + b + c + d)) ∧ (if i < s.z then if i ∈ J then some x else s.Q i else none) = none) ∧ s.z ≤ i) ∧ (if i < s.z then s.C i else colr (i - s.z) a b c) = o ↔ i ∈ Ico l (l + n) -/ grind
lemma Cfg.WF.sum4 (w : s.WF) (u : J ⊆ s.opn) : Hub.mk (s.oc J 0) + Hub.mk (s.oc J 1) + (Hub.mk (s.oc J 2) + Hub.mk (s.oc J 3)) = Hub.mk J ∧ s.cnt J 0 + s.cnt J 1 + (s.cnt J 2 + s.cnt J 3) = #J := by
  simp [Hub.mk, w.card u, ← sum_fiberwise_of_maps_to (s := J) (g := s.C) (t := range 4) fun i k => by grind [WF, opn], sum_range_succ, oc, add_assoc]
lemma Bun.piv (B : Bun s m n σ) (l : s.opn ⊆ range 51) (e : m + n ≠ 0) (hp : let O (c) := mk (s.oc s.opn c); piv m n σ (O 0) (O 1) (O 2) (O 3) = p) :
    σ < 25 ∧ p < 4 ∧ spin m n σ = p / 2 ∧ ∃ π ∈ s.oc s.opn p, hi (mk (s.oc s.opn p)) = π ∧ (0 < (if p / 2 = 0 then σ / 5 else σ % 5) →
      ∃ U, U = {i ∈ s.opn | s.P i = s.P π} ∧ hi (mk (s.oc U p)) = π ∧ s.cnt U 0 + s.cnt U 1 = σ / 5 ∧ s.cnt U 2 + s.cnt U 3 = σ % 5) := by
  obtain ⟨a, x, z, U, b, u, c⟩ := B
  --> a : s.cnt s.opn 0 = m ∧ s.cnt s.opn 1 = m ∧ s.cnt s.opn 2 = n ∧ s.cnt s.opn 3 = n;  x : Site L;  z : ℕ
  --> U : Finset ℕ;  b : ∀ i < s.z, s.P i = x ↔ z ≤ i;  u : U = {i ∈ s.opn | z ≤ i}
  --> c : σ = bun (s.cnt U 0 + s.cnt U 1) (s.cnt U 2 + s.cnt U 3)
  have H (c) := hi_mem (O := s.oc s.opn c) ((filter_subset ..).trans l)
  --> H : ∀ (c : ℕ), (s.oc s.opn c).Nonempty → hi (mk (s.oc s.opn c)) ∈ s.oc s.opn c ∧ ∀ (i : ℕ), 2 ^ i ≤ mk (s.oc s.opn c) → i ≤ hi (mk (s.oc s.opn c))
  have S (c i) : i ∈ s.oc U c ↔ i ∈ s.oc s.opn c ∧ z ≤ i := by simp [Cfg.oc, u, and_right_comm]
  have T (c) : (0 < s.cnt s.opn c ↔ 0 < mk (s.oc s.opn c)) ∧ (0 < s.cnt U c ↔ 2 ^ z ≤ mk (s.oc s.opn c)) := by
    simp only [show ∀ U, s.cnt U c = #(s.oc U c) from fun _ => rfl, card_pos, Finset.Nonempty, S]
    --> ⊢ ((∃ x, x ∈ s.oc s.opn c) ↔ 0 < mk (s.oc s.opn c)) ∧ ((∃ x ∈ s.oc s.opn c, z ≤ x) ↔ 2 ^ z ≤ mk (s.oc s.opn c))
    exact ⟨by simp [mk, sum_pos_iff], fun ⟨i, a, b⟩ => (Nat.pow_le_pow_right two_pos b).trans (mk_le a), fun k => ⟨_, (H c (nonempty_of_sum_ne_zero ((z.two_pow_pos).trans_le k).ne')).imp_right (· z k)⟩⟩
  obtain ⟨p0, p1, p2, p3, p4⟩ : σ < 25 ∧ p < 4 ∧ spin m n σ = p / 2 ∧ 0 < s.cnt s.opn p ∧ (0 < (if p / 2 = 0 then σ / 5 else σ % 5) → 0 < s.cnt U p ∧ s.cnt U 0 + s.cnt U 1 = σ / 5 ∧ s.cnt U 2 + s.cnt U 3 = σ % 5) := by
    have := T 0; have := T 1; have := T 2; have := T 3; clear T S H u b l; simp only [Numerics.piv, spin, bun] at *
    --> hp : (if (if σ = 0 then if m < n then 1 else 0 else if σ / 5 = 0 ∨ 0 < σ % 5 ∧ σ % 5 ≤ σ / 5 then 1 else 0) = 0 then if mk (s.oc s.opn 1) < mk (s.oc s.opn 0) then 0 else 1 else if mk (s.oc s.opn 3) < mk (s.oc s.opn 2) then 2 else 3) = p
    --> c : σ = if s.cnt U 0 + s.cnt U 1 < 5 ∧ s.cnt U 2 + s.cnt U 3 < 5 then 5 * (s.cnt U 0 + s.cnt U 1) + (s.cnt U 2 + s.cnt U 3) else 0
    --> this✝² : (0 < s.cnt s.opn 0 ↔ 0 < mk (s.oc s.opn 0)) ∧ (0 < s.cnt U 0 ↔ 2 ^ z ≤ mk (s.oc s.opn 0))
    --> this✝¹ : (0 < s.cnt s.opn 1 ↔ 0 < mk (s.oc s.opn 1)) ∧ (0 < s.cnt U 1 ↔ 2 ^ z ≤ mk (s.oc s.opn 1))
    --> this✝ : (0 < s.cnt s.opn 2 ↔ 0 < mk (s.oc s.opn 2)) ∧ (0 < s.cnt U 2 ↔ 2 ^ z ≤ mk (s.oc s.opn 2))
    --> this : (0 < s.cnt s.opn 3 ↔ 0 < mk (s.oc s.opn 3)) ∧ (0 < s.cnt U 3 ↔ 2 ^ z ≤ mk (s.oc s.opn 3))
    --> ⊢ σ < 25 ∧ p < 4 ∧ (if σ = 0 then if m < n then 1 else 0 else if σ / 5 = 0 ∨ 0 < σ % 5 ∧ σ % 5 ≤ σ / 5 then 1 else 0) = p / 2 ∧ …
    split_ifs at hp c <;> subst p <;> (try contradiction) <;> split_ifs <;> first | omega | contradiction | grind
  obtain ⟨h1, h2⟩ := H p (card_pos.1 p3)
  --> h1 : hi (mk (s.oc s.opn p)) ∈ s.oc s.opn p
  --> h2 : ∀ (i : ℕ), 2 ^ i ≤ mk (s.oc s.opn p) → i ≤ hi (mk (s.oc s.opn p))
  refine ⟨p0, p1, p2, _, h1, rfl, fun k => ⟨U, ?_, ?_, (p4 k).2⟩⟩ <;> have := h2 z ((T p).2.1 (p4 k).1)
  --> k : 0 < if p / 2 = 0 then σ / 5 else σ % 5;  this : z ≤ hi (mk (s.oc s.opn p))
  --> ⊢ U = {i ∈ s.opn | s.P i = s.P (hi (mk (s.oc s.opn p)))}
  · simp only [Cfg.oc, Cfg.opn, mem_filter] at h1 this ⊢; clear * - h1 this b u; ext; grind [Cfg.opn]
  --> k : 0 < if p / 2 = 0 then σ / 5 else σ % 5;  this : z ≤ hi (mk (s.oc s.opn p))
  --> ⊢ hi (mk (s.oc U p)) = hi (mk (s.oc s.opn p))
  obtain ⟨h3, h4⟩ := hi_mem (O := s.oc U p) (fun i k => l (mem_filter.1 ((S ..).1 k).1).1) (card_pos.1 (p4 k).1)
  --> h3 : hi (mk (s.oc U p)) ∈ s.oc U p;  h4 : ∀ (i : ℕ), 2 ^ i ≤ mk (s.oc U p) → i ≤ hi (mk (s.oc U p))
  exact (h2 _ (mk_le ((S ..).1 h3).1)).antisymm (h4 _ (mk_le ((S ..).2 ⟨h1, this⟩)))
def TB (e t m n k g j h : ℕ) := if g ≤ 2 * min k m ∧ h ≤ 2 * min j n ∧ 2 * (k + j) ≤ t + (g + h) ∧ t + 2 * (m + n) ≤ LL then
  HH k j (g + h) * Bd e (t + (g + h) - 2 * (k + j)) (m + k - g) (n + j - h) (bun (2 * k - g) (2 * j - h)) else 0
lemma T3_eq (g h) : T3 y e t m n k g j h = Nn y (g + h) * TB e t m n k g j h := by unfold T3 TB; split <;> ring
def mas (s : Cfg (Site L)) (e t m n k j : ℕ) (J) := ((k - s.cnt J 1).factorial * (k - s.cnt J 0).factorial * (j - s.cnt J 3).factorial * (j - s.cnt J 2).factorial : ℝ)⁻¹ *
  TB e t m n k (s.cnt J 0 + s.cnt J 1) j (s.cnt J 2 + s.cnt J 3)
def SJ (s : Cfg (Site L)) (K) (U : Finset ℕ) (π) (G : ℕ → ℕ → _ → ℝ) := ∑ k ∈ range K, ∑ j ∈ range K, ∑ J ∈ U.powerset, if π ∈ J ∧ s.Fit J k j then G k j J else 0
lemma LL_le : LL ≤ 50 := min_le_left ..
abbrev Ok (x y m : ℕ) := (x = m ∧ y = m ∨ x + y + 26 = m) ∧ x < 26 ∧ y < 26 ∧ m < 31
variable (h : Facts) (g : et1 ≤ et0)
include h
lemma sum_so {K} (l : K ≤ 26) : (∀ i < so K, sk i < K ∧ sa i ≤ sk i ∧ sd i ≤ sk i) ∧ ∀ F : _ → _ → _ → ℝ, ∑ k ∈ range K, ∑ a ∈ range (k + 1), ∑ b ∈ range (k + 1), F k a b = ∑ i ∈ range (so K), F (sk i) (sa i) (sd i) := by
  induction K with
  --> l : 0 ≤ 26
  --> ⊢ (∀ i < so 0, sk i < 0 ∧ sa i ≤ sk i ∧ sd i ≤ sk i) ∧ ∀ (F : ℕ → ℕ → ℕ → ℝ), ∑ k ∈ range 0, … = ∑ i ∈ range (so 0), F (sk i) (sa i) (sd i)
  | zero => simp [h.so.1]
  | succ K ih =>
    --> ih : K ≤ 26 → (∀ i < so K, sk i < K ∧ sa i ≤ sk i ∧ sd i ≤ sk i) ∧ ∀ (F : ℕ → ℕ → ℕ → ℝ), ∑ k ∈ range K, ∑ a ∈ range (k + 1), ∑ b ∈ range (k + 1), F k a b = ∑ i ∈ range (so K), F (sk i) (sa i) (sd i)
    --> l : K + 1 ≤ 26
    --> ⊢ (∀ i < so (K + 1), sk i < K + 1 ∧ sa i ≤ sk i ∧ sd i ≤ sk i) ∧ ∀ (F : ℕ → ℕ → ℕ → ℝ), ∑ k ∈ range (K + 1), … = ∑ i ∈ range (so (K + 1)), F (sk i) (sa i) (sd i)
    obtain ⟨a, b⟩ := ih (by omega); obtain ⟨c, d⟩ := h.so.2 K l
    --> a : ∀ i < so K, sk i < K ∧ sa i ≤ sk i ∧ sd i ≤ sk i
    --> b : ∀ (F : ℕ → ℕ → ℕ → ℝ), ∑ k ∈ range K, ∑ a ∈ range (k + 1), ∑ b ∈ range (k + 1), F k a b = ∑ i ∈ range (so K), F (sk i) (sa i) (sd i)
    --> c : so (K + 1) = so K + (K + 1) * (K + 1)
    --> d : ∀ i < (K + 1) * (K + 1), sk (so K + i) = K ∧ sa (so K + i) = i / (K + 1) ∧ sd (so K + i) = i % (K + 1)
    refine ⟨fun i e => ?_, fun F => ?_⟩
    --> i : ℕ;  e : i < so (K + 1)  ⊢ sk i < K + 1 ∧ sa i ≤ sk i ∧ sd i ≤ sk i
    · obtain k | k := lt_or_ge i (so K); /-> k : i < so K -/ exact (a i k).imp_left (·.step)
      --> k : so K ≤ i
      obtain ⟨i, rfl⟩ := Nat.exists_eq_add_of_le k; simp [c] at e; simp only [d i e, ← Nat.lt_succ_iff]; /-> k : so K ≤ so K + i;  e : i < (K + 1) * (K + 1)  ⊢ K < K + 1 ∧ i / (K + 1) < K.succ ∧ i % (K + 1) < K.succ -/ exact ⟨by simp, Nat.div_lt_of_lt_mul e, Nat.mod_lt _ (by simp)⟩
    --> F : ℕ → ℕ → ℕ → ℝ
    rw [sum_range_succ, b, c, sum_range_add _ (so K)]; congr 1; symm
    --> ⊢ ∑ x ∈ range ((K + 1) * (K + 1)), F (sk (so K + x)) (sa (so K + x)) (sd (so K + x)) = ∑ a ∈ range (K + 1), ∑ b ∈ range (K + 1), F K a b
    rw [sum_congr rfl fun i e => by have := d i (mem_range.1 e); rw [this.1, this.2.1, this.2.2], sum_dm]; /-> ⊢ ∑ y ∈ range (K + 1), ∑ x ∈ range (K + 1), F K ((y * (K + 1) + x) / (K + 1)) ((y * (K + 1) + x) % (K + 1)) = … -/ simp [sum_range, dm_eq _ (Fin.is_lt _), Nat.mod_eq_of_lt (Fin.is_lt _)]
lemma wb_le {x a} (q) (o : Ok x y a) (l : k < 26 ∧ p < 4 ∧ q < 2) {F : ℕ → ℝ} (z : ∀ g, 0 ≤ F g) :
    ∑ i ∈ range (k + 1), ∑ j ∈ range (k + 1), w2 p (2 * q) k x i * w2 p (2 * q + 1) k y j * F (i + j) ≤ ∑ g ∈ range (rg k a + 1), Wb ((p / 2 + q) % 2) k a g * F g := by
  refine le_trans (Eq.le ?_) (sum_le_sum fun g e => mul_le_mul_of_nonneg_right (((h.wb k l.1 a o.2.2.2 g (mem_range.1 e) p l.2.1 q l.2.2).2 x o.2.1 y o.2.2.1).neg_resolve_left o.1) (z g))
  --> ⊢ … = ∑ i ∈ range (rg k a + 1), (∑ a ∈ range (k + 1), ∑ b ∈ range (k + 1), if a + b = i then w2 p (2 * q) k x a * w2 p (2 * q + 1) k y b else 0) * F i
  simp only [Finset.sum_mul, ite_zero_mul]; rw [← sum_comm_cycle]; congr! 2 with i b j c
  --> i : ℕ;  b : i ∈ range (k + 1);  j : ℕ;  c : j ∈ range (k + 1)
  --> ⊢ … = ∑ z ∈ range (rg k a + 1), if i + j = z then w2 p (2 * q) k x i * w2 p (2 * q + 1) k y j * F z else 0
  rw [sum_ite_eq, eq_comm]; refine ite_eq_left_iff.2 fun e => ?_
  --> e : i + j ∉ range (rg k a + 1)  ⊢ 0 = w2 p (2 * q) k x i * w2 p (2 * q + 1) k y j * F (i + j)
  have this (c) {x i} (e : x < i) : w2 p c k x i = 0 := by rw [w2, show cn p c x i = 0 by unfold cn; split_ifs <;> simp [ch_eq, Nat.choose_eq_zero_iff] <;> omega]; /-> ⊢ ↑0 / ↑(k - i).factorial = 0 -/ simp
  obtain e | e : x < i ∨ y < j := by clear * - o b c e; grind [rg]
  all_goals simp [this _ e]
include g
lemma HH_pos (k j i) : 0 ≤ HH k j i := by have := (norm_nonneg _).trans (hn_le h g k j); unfold HH; /-> this : 0 ≤ hn k j  ⊢ 0 ≤ if k = 1 ∧ j = 1 ∧ 0 < i ∧ i < 4 then √((if i = 2 then hn 1 1 ^ 2 + obe 0 else obe 1) / 2) else hn k j * if i % 2 = 0 then 1 else 0.70711 -/ positivity
variable (he : e < 2)
include he
lemma TB_pos (a b) : 0 ≤ TB e t m n k a j b := by
  have := LL_le; unfold TB; split; /-> this : LL ≤ 50;  h✝ : a ≤ 2 * min k m ∧ b ≤ 2 * min j n ∧ 2 * (k + j) ≤ t + (a + b) ∧ t + 2 * (m + n) ≤ LL  ⊢ 0 ≤ HH k j (a + b) * Bd e (t + (a + b) - 2 * (k + j)) (m + k - a) (n + j - b) (bun (2 * k - a) (2 * j - b)) -/ exacts [mul_nonneg (HH_pos h g ..) (h.dp _ (by omega) _ (by omega) _ (by omega) _ (by unfold bun; split <;> omega) e he).1, le_rfl]
lemma T3_pos (a b) : 0 ≤ T3 y e t m n k a j b := by
  by_cases l : a + b < 51; swap; /-> l : ¬a + b < 51 -/ rw [T3, if_neg (by have := LL_le; /-> this : LL ≤ 50  ⊢ ¬(a ≤ 2 * min k m ∧ b ≤ 2 * min j n ∧ 2 * (k + j) ≤ t + (a + b) ∧ t + 2 * (m + n) ≤ LL) -/ omega)]
  --> l : a + b < 51
  have := h.conv.2.2.1 _ l
  --> this : 0 ≤ Nx (a + b)
  have : 0 ≤ Nd (a + b) := sum_nonneg fun _ _ => sum_nonneg fun _ _ => sum_nonneg fun _ _ => pow_nonneg (beta_nonneg h ..) _
  rw [T3_eq, Nn]; /-> ⊢ 0 ≤ (if y = 0 then Nd (a + b) else if y = 1 then min (Nx (a + b)) (Nd (a + b)) else max (Nd (a + b) - Nx (a + b)) 0) * TB e t m n k a j b -/ exact mul_nonneg (by positivity) (TB_pos h g he ..)
lemma w2_pos {p c d k x y a b} {z : ℝ} (e : 0 ≤ z) : 0 ≤ w2 p c k x a * w2 p d k y b * z := by unfold w2; /-> ⊢ 0 ≤ ↑(cn p c x a) / ↑(k - a).factorial * (↑(cn p d y b) / ↑(k - b).factorial) * z -/ positivity
lemma S2_le {x z b} (o : Ok x z b) (l : t / 2 + m + n + 1 ≤ 26) (p0 : p < 4) (y k a) : ∑ j ∈ range (t / 2 + m + n + 1), ∑ c ∈ range (j + 1), ∑ d ∈ range (j + 1),
    w2 p 2 j x c * w2 p 3 j z d * T3 y e t m n k a j (c + d) ∈ Set.Icc 0 (S2 y e (p / 2) t m n k a b) := by
  refine ⟨sum_nonneg fun _ _ => sum_nonneg fun _ _ => sum_nonneg fun _ _ => w2_pos h g he (T3_pos h g he ..),
    (sum_le_sum fun j k => wb_le h 1 o (by rw [mem_range] at k; omega) (T3_pos h g he a)).trans_eq (sum_subset_zero_on_sdiff (by simp) (fun j c => sum_eq_zero fun i d => ?_) fun _ _ => sum_congr rfl fun _ _ => ?_).symm⟩
  --> j : ℕ
  --> c : j ∈ range (t / 2 + m + n + 1) \ range (min (t / 2 + m + n + 1) ((t + a + rg 26 b) / 2 + 1 - k))
  --> i : ℕ;  d : i ∈ range (rg j b + 1)  ⊢ Wb ((p / 2 + 1) % 2) j b i * T3 y e t m n k a j i = 0
  · rw [T3, if_neg (by clear * - c d o; grind [rg]), mul_zero]
  --> x✝² : x✝³ ∈ range (min (t / 2 + m + n + 1) ((t + a + rg 26 b) / 2 + 1 - k))
  --> x✝ : x✝¹ ∈ range (rg x✝³ b + 1)
  --> ⊢ (if 2 * (k + x✝³) ≤ t + (a + x✝¹) then Wb ((p / 2 + 1) % 2) x✝³ b x✝¹ * T3 y e t m n k a x✝³ x✝¹ else 0) = Wb ((p / 2 + 1) % 2) x✝³ b x✝¹ * T3 y e t m n k a x✝³ x✝¹
  exact ite_eq_left_iff.2 fun _ => by rw [T3, if_neg (by omega), mul_zero]
lemma ZZ_le {a b} (w : s.WF) (u : U ⊆ s.opn) (π : hi (mk (s.oc U p)) ∈ s.oc U p) (o : Ok (s.cnt U 0) (s.cnt U 1) a ∧ Ok (s.cnt U 2) (s.cnt U 3) b) (l : t / 2 + m + n + 1 ≤ 26) (p0 : p < 4) (z : s.opn ⊆ range 51) (y) :
    SJ s (t / 2 + m + n + 1) U (hi (mk (s.oc U p))) (fun k j J => mas s e t m n k j J * Nn y #J) ≤ ZZ y e (p / 2) t m n a b := sum_le_sum fun k i => by
  --> ⊢ (∑ j ∈ range (t / 2 + m + n + 1), ∑ J ∈ U.powerset, if hi (mk (s.oc U p)) ∈ J ∧ s.Fit J k j then (fun k j J => mas s e t m n k j J * Nn y #J) k j J else 0) ≤ ∑ g ∈ range (rg k a + 1), Wb (p / 2 % 2) k a g * S2 y e (p / 2) t m n k g b
  refine le_trans ?_ (wb_le h 0 o.1 (by rw [mem_range] at i; omega) fun a => (S2_le h g he o.2 l p0 y k a).elim le_trans)
  --> ⊢ … ≤ ∑ i ∈ range (k + 1), ∑ j ∈ range (k + 1), w2 p (2 * 0) k (s.cnt U 0) i * w2 p (2 * 0 + 1) k (s.cnt U 1) j * S2 y e (p / 2) t m n k (i + j) b
  simp only [w.subsets u π]; rw [← sum_comm_cycle]; gcongr with a _ b
  --> o : Ok (s.cnt U 0) (s.cnt U 1) a✝² ∧ Ok (s.cnt U 2) (s.cnt U 3) b✝;  a✝¹ : a ∈ range (k + 1)
  --> a✝ : b ∈ range (k + 1)
  --> ⊢ ∑ z ∈ range (t / 2 + m + n + 1), ∑ c ∈ range (z + 1), ∑ d ∈ range (z + 1), ∑ A ∈ Fam p 0 (s.oc U 0) a, ∑ B ∈ Fam p 1 (s.oc U 1) b, ∑ C ∈ Fam p 2 (s.oc U 2) c, ∑ D ∈ Fam p 3 (s.oc U 3) d, mas s e t m n k z (A ∪ B ∪ (C ∪ D)) * Nn y #(A ∪ B ∪ (C ∪ D)) ≤ w2 p (2 * 0) k (s.cnt U 0) a * w2 p (2 * 0 + 1) k (s.cnt U 1) b * S2 y e (p / 2) t m n k (a + b) b✝
  refine le_trans (Eq.le ?_) (mul_le_mul_of_nonneg_left (S2_le h g he o.2 l p0 ..).2 (by unfold w2; /-> ⊢ 0 ≤ ↑(cn p (2 * 0) (s.cnt U 0) a) / ↑(k - a).factorial * (↑(cn p (2 * 0 + 1) (s.cnt U 1) b) / ↑(k - b).factorial) -/ positivity))
  --> ⊢ … = … * ∑ j ∈ range (t / 2 + m + n + 1), ∑ c ∈ range (j + 1), ∑ d ∈ range (j + 1), w2 p 2 j (s.cnt U 2) c * w2 p 3 j (s.cnt U 3) d * T3 y e t m n k (a + b) j (c + d)
  simp only [Finset.mul_sum]; congr! 3 with j _ c _ d
  --> o : Ok (s.cnt U 0) (s.cnt U 1) a✝⁵ ∧ Ok (s.cnt U 2) (s.cnt U 3) b✝;  j : ℕ
  --> a✝² : j ∈ range (t / 2 + m + n + 1);  c : ℕ;  a✝¹ : c ∈ range (j + 1);  d : ℕ;  a✝ : d ∈ range (j + 1)
  --> ⊢ ∑ A ∈ Fam p 0 (s.oc U 0) a, ∑ B ∈ Fam p 1 (s.oc U 1) b, ∑ C ∈ Fam p 2 (s.oc U 2) c, ∑ D ∈ Fam p 3 (s.oc U 3) d, mas s e t m n k j (A ∪ B ∪ (C ∪ D)) * Nn y #(A ∪ B ∪ (C ∪ D)) = … * (… * T3 y e t m n k (a + b) j (c + d))
  rw [sum_congr rfl fun _ a => sum_congr rfl fun _ b => sum_congr rfl fun _ c => sum_congr rfl fun _ d => by
    --> o : Ok (s.cnt U 0) (s.cnt U 1) a✝⁶ ∧ Ok (s.cnt U 2) (s.cnt U 3) b✝¹;  a✝⁴ : a✝⁵ ∈ range (k + 1)
    --> a✝³ : b✝ ∈ range (k + 1);  a✝¹ : c✝ ∈ range (j + 1);  a✝ : d✝ ∈ range (j + 1)
    --> a : x✝³ ∈ Fam p 0 (s.oc U 0) a✝⁵;  b : x✝² ∈ Fam p 1 (s.oc U 1) b✝;  c : x✝¹ ∈ Fam p 2 (s.oc U 2) c✝
    --> d : x✝ ∈ Fam p 3 (s.oc U 3) d✝
    --> ⊢ mas s e t m n k j (x✝³ ∪ x✝² ∪ (x✝¹ ∪ x✝)) * Nn y #(x✝³ ∪ x✝² ∪ (x✝¹ ∪ x✝)) = ?m.370 x✝³ x✝² x✝¹ x✝
    have := (Cfg.oc_union a b c d).choose_spec; rw [this.2.1, mas, ← (w.sum4 (this.1.trans u)).2]; replace := this.2.2.1; rw [this.1, this.2.1, this.2.2.1, this.2.2.2]]
  --> ⊢ ∑ x ∈ Fam p 0 (s.oc U 0) a, ∑ x ∈ Fam p 1 (s.oc U 1) b, ∑ x ∈ Fam p 2 (s.oc U 2) c, ∑ x ∈ Fam p 3 (s.oc U 3) d, (↑(k - b).factorial * ↑(k - a).factorial * ↑(j - d).factorial * ↑(j - c).factorial)⁻¹ * TB e t m n k (a + b) j (c + d) * Nn y (a + b + (c + d)) = …
  have this (c a) : #(Fam p c (s.oc U c) a) = cn p c (s.cnt U c) a := by simpa using! (sum_fam (O := s.oc U c) ((filter_subset ..).trans (u.trans z)) p c a 1).symm
  simp only [sum_const, this, w2, T3_eq]; /-> ⊢ cn p 0 (s.cnt U 0) a • cn p 1 (s.cnt U 1) b • cn p 2 (s.cnt U 2) c • cn p 3 (s.cnt U 3) d • (… * Nn y (a + b + (c + d))) = ↑(cn p (2 * 0) (s.cnt U 0) a) / ↑(k - a).factorial * (↑(cn p (2 * 0 + 1) (s.cnt U 1) b) / ↑(k - b).factorial) * (↑(cn p 2 (s.cnt U 2) c) / ↑(j - c).factorial * (↑(cn p 3 (s.cnt U 3) d) / ↑(j - d).factorial) * (Nn y (a + b + (c + d)) * TB e t m n k (a + b) j (c + d))) -/ ring
lemma step_est (hL : 20000 ≤ L) (R : Rep r s v E ps ow tg) (v0 : v < 52) (w : s.WF) (B : Bun s m n σ) (π : hi (mk (s.oc s.opn p)) ∈ s.oc s.opn p) (l : t / 2 + m + n + 1 ≤ 26) (p0 : p < 4) (z : s.opn ⊆ range 51)
    (lv : live e t m n = 1) (Z : Z0 0 e (p / 2) t m n ≤ Zs e (p / 2) t m n) {A b} (a : Bet A b) (κ) (G : _ → _ → _ → _ → ℝ) (G0 : ∀ k j, ∀ J ⊆ s.opn, ∀ x, ∏ i ∈ J, ds3 beta (s.P i) x = 0 → G k j J x = 0)
    {K : _ → _ → _ → _ → _ → _ → _ → _ → _ → _ → _ → _} (H : ∀ k j, ∀ J ⊆ s.opn, J.Nonempty → s.Fit J k j → ∀ x, Box (v + 1) x → let O (c) := mk (s.oc J c)
      Est b (K k (s.cnt J 0) (s.cnt J 1) j (s.cnt J 2) (s.cnt J 3) (O 0) (O 1) (O 2) (O 3) x) (κ * mas s e t m n k j J * ∏ i ∈ J, ds3 beta (s.P i) (dec r x)) (G k j J (dec r x))) :
    Est b (stepF e p t m n (mk <| s.oc s.opn ·) (E <| min · 50) K A) (κ * Zs e (p / 2) t m n) (SJ s (t / 2 + m + n + 1) s.opn (hi (mk (s.oc s.opn p))) fun k j J => ∑ x, G k j J x) := by
  obtain ⟨s1, s2⟩ := sum_so h l
  --> s1 : ∀ i < so (t / 2 + m + n + 1), sk i < t / 2 + m + n + 1 ∧ sa i ≤ sk i ∧ sd i ≤ sk i
  --> s2 : ∀ (F : ℕ → ℕ → ℕ → ℝ), ∑ k ∈ range (t / 2 + m + n + 1), ∑ a ∈ range (k + 1), ∑ b ∈ range (k + 1), F k a b = ∑ i ∈ range (so (t / 2 + m + n + 1)), F (sk i) (sa i) (sd i)
  have S := S2_le h g he (x := n) (z := n) (b := n) (by unfold Ok; omega) l p0 0
  --> S : ∀ (k a : ℕ), ∑ j ∈ range (t / 2 + m + n + 1), ∑ c ∈ range (j + 1), ∑ d ∈ range (j + 1), w2 p 2 j n c * w2 p 3 j n d * T3 0 e t m n k a j (c + d) ∈ Set.Icc 0 (S2 0 e (p / 2) t m n k a n)
  simp only [show ∀ k a, S2 0 e (p / 2) t m n k a n = S1 e (p / 2) t m n k a by simp [S1, S3, lv], s2] at S
  --> S : ∀ (k a : ℕ), ∑ i ∈ range (so (t / 2 + m + n + 1)), w2 p 2 (sk i) n (sa i) * w2 p 3 (sk i) n (sd i) * T3 0 e t m n k a (sk i) (sa i + sd i) ∈ Set.Icc 0 (S1 e (p / 2) t m n k a)
  simp only [SJ, w.subsets subset_rfl π]; rw [sum_congr rfl fun _ _ => sum_comm_cycle.symm]; simp only [s2]
  --> ⊢ Est b … (κ * Zs e (p / 2) t m n) (∑ i ∈ range (so (t / 2 + m + n + 1)), ∑ i_1 ∈ range (so (t / 2 + m + n + 1)), ∑ A ∈ Fam p 0 (s.oc s.opn 0) (sa i), ∑ B ∈ Fam p 1 (s.oc s.opn 1) (sd i), ∑ C ∈ Fam p 2 (s.oc s.opn 2) (sa i_1), ∑ D ∈ Fam p 3 (s.oc s.opn 3) (sd i_1), ∑ x, G (sk i) (sk i_1) (A ∪ B ∪ (C ∪ D)) x)
  refine (pk0_is e p t m n).est κ rfl (le_trans ?_ Z) (fun _ _ => w2_pos h g he ((S ..).1.trans (S ..).2)) (by simpa using a.part _) fun i i1 => ?_
  --> ⊢ ∑ i ∈ range (so (t / 2 + m + n + 1)), pk0w e p t m n i ≤ Z0 0 e (p / 2) t m n
  · rw [Z0, if_pos lv]; /-> ⊢ ∑ i ∈ range (so (t / 2 + m + n + 1)), pk0w e p t m n i ≤ ZZ 0 e (p / 2) t m n m n -/ exact (s2 fun k a b => w2 p 0 k m a * w2 p 1 k m b * S1 e (p / 2) t m n k (a + b)).ge.trans (sum_le_sum fun k i => by simpa only [S1, S3, lv, if_true, ite_self] using! wb_le h (a := m) (p := p) (k := k) (x := m) (y := m) 0 (by unfold Ok; omega) (by rw [mem_range] at i; omega) fun a => (S k a).1.trans (S ..).2)
  --> i : ℕ;  i1 : i < so (t / 2 + m + n + 1)  ⊢ (long)
  simp only [i1, if_true]
  refine (pk1_is e p t m n _ _).est (κ * (w2 p 0 (sk i) m (sa i) * w2 p 1 (sk i) m (sd i))) (mul_assoc ..).symm (S ..).2 (fun _ _ => w2_pos h g he (T3_pos h g he ..)) (by simpa using a.part _) fun q q1 => ?_
  --> q : ℕ;  q1 : q < so (t / 2 + m + n + 1)  ⊢ (long)
  simp only [q1, if_true]
  have z1 {c} : s.oc s.opn c ⊆ _ := (filter_subset ..).trans z
  --> z1 : ∀ {c : ℕ}, s.oc s.opn c ⊆ range 51  ⊢ (long)
  refine .mono (.subm z1 B.1.1 fun _ a0 => .subm z1 B.1.2.1 fun _ a1 => .subm z1 B.1.2.2.1 fun _ a2 => .subm z1 B.1.2.2.2 (κ := κ * (((sk i - sd i).factorial * (sk i - sa i).factorial *
    (sk q - sd q).factorial * (sk q - sa q).factorial : ℝ)⁻¹ * TB e t m n (sk i) (sa i + sd i) (sk q) (sa q + sd q)) * Nd (sa i + sd i + (sa q + sd q))) fun _ a3 => ?_) (by simp only [pk1w, w2, T3_eq, Nn, if_true]; ring) le_rfl
  --> x✝³ : Finset ℕ;  a0 : x✝³ ∈ Fam p 0 (s.oc s.opn 0) (sa i);  x✝² : Finset ℕ
  --> a1 : x✝² ∈ Fam p 1 (s.oc s.opn 1) (sd i);  x✝¹ : Finset ℕ;  a2 : x✝¹ ∈ Fam p 2 (s.oc s.opn 2) (sa q)
  --> x✝ : Finset ℕ;  a3 : x✝ ∈ Fam p 3 (s.oc s.opn 3) (sd q)  ⊢ (long)
  obtain ⟨J, u, j, c, rfl, rfl, rfl, rfl⟩ := Cfg.oc_union a0 a1 a2 a3
  --> J : Finset ℕ;  u : J ⊆ s.opn
  --> c : s.cnt J 0 = sa i ∧ s.cnt J 1 = sd i ∧ s.cnt J 2 = sa q ∧ s.cnt J 3 = sd q
  --> a0 : s.oc J 0 ∈ Fam p 0 (s.oc s.opn 0) (sa i);  a1 : s.oc J 1 ∈ Fam p 1 (s.oc s.opn 1) (sd i)
  --> a2 : s.oc J 2 ∈ Fam p 2 (s.oc s.opn 2) (sa q);  a3 : s.oc J 3 ∈ Fam p 3 (s.oc s.opn 3) (sd q)
  --> j : s.oc J 0 ∪ s.oc J 1 ∪ (s.oc J 2 ∪ s.oc J 3) = J  ⊢ (long)
  have ne : J.Nonempty := ⟨hi (mk (s.oc s.opn p)), (mem_filter (p := (s.C · = p)).1 (by interval_cases p <;> [have := a0; have := a1; have := a2; have := a3] <;> exact (mem_filter.1 this).2 rfl)).1⟩
  specialize H (sk i) (sk q) J u ne (by simp [Cfg.Fit, c, s1, i1, q1]); simp only [mas, c] at H
  --> H : ∀ (x : ℕ), Box (v + 1) x → Est b (K (sk i) (sa i) (sd i) (sk q) (sa q) (sd q) (mk (s.oc J 0)) (mk (s.oc J 1)) (mk (s.oc J 2)) (mk (s.oc J 3)) x) (κ * ((↑(sk i - sd i).factorial * ↑(sk i - sa i).factorial * ↑(sk q - sd q).factorial * ↑(sk q - sa q).factorial)⁻¹ * TB e t m n (sk i) (sa i + sd i) (sk q) (sa q + sd q)) * ∏ i ∈ J, ds3 beta (s.P i) (dec r x)) (G (sk i) (sk q) J (dec r x))
  --> ⊢ (long)
  rw [j, (w.sum4 u).1, show sa i + _ + _ = #J by rw [w.card u]; /-> ⊢ sa i + sd i + (sa q + sd q) = s.cnt J 0 + s.cnt J 1 + s.cnt J 2 + s.cnt J 3 -/ omega]
  --> ⊢ Est b (place (#J) (fun r => E (min (E (min (nth r (mk J)) 50) / 256 % 64) 50) / 16384) (K (sk i) (sa i) (sd i) (sk q) (sa q) (sd q) (mk (s.oc J 0)) (mk (s.oc J 1)) (mk (s.oc J 2)) (mk (s.oc J 3))) A) (κ * ((↑(sk i - sd i).factorial * ↑(sk i - sa i).factorial * ↑(sk q - sd q).factorial * ↑(sk q - sa q).factorial)⁻¹ * TB e t m n (sk i) (sa i + sd i) (sk q) (sa q + sd q)) * Nd #J) (∑ x, G (sk i) (sk q) J x)
  have P (i) (k : i ∈ range #J) : let x := E (min (E (min (nth i (mk J)) 50) / 256 % 64) 50) / 16384; Box v x ∧ dec r x = s.P (nth i (mk J)) := by
    obtain ⟨j, a, b⟩ := mem_of_sum (sum_nth (u.trans z) · |>.1) (mem_range.1 k)
    --> a✝ : Bet A b✝;  H : ∀ (x : ℕ), Box (v + 1) x → Est b✝ … … (G (sk i✝) (sk q) J (dec r x));  j : ℕ
    --> a : j ∈ J;  b : nth i (mk J) = j
    have c := (R.W j).2.1
    --> c : ow j < v
    simpa [b, mem_range_succ_iff.1 (z (u a)), R.get (by omega), show ow j ≤ 50 by omega, R.Q j (mem_range.1 (mem_filter.1 (u a)).1), c] using R.P (ow j)
  refine place_est hL h ne.card_pos (by omega) a (P · · |>.1) (r := r) ?_ ?_ <;> simp +contextual only [(P _ _).2, fun x => (sum_nth (u.trans z) fun i => ds3 beta (s.P i) x).2] <;> intro x
  --> x : ℕ
  --> ⊢ Box (v + 1) x → Est b (K (sk i) (sa i) (sd i) (sk q) (sa q) (sd q) (mk (s.oc J 0)) (mk (s.oc J 1)) (mk (s.oc J 2)) (mk (s.oc J 3)) x) (… * ∏ i ∈ J, ds3 beta (s.P i) (dec r x)) (G (sk i) (sk q) J (dec r x))
  exacts [H x, G0 _ _ _ u x]

end Hub
end
end

section -- H.Op

noncomputable section
namespace Hub
open Finset Matrix
open scoped BigOperators ComplexConjugate
set_option autoImplicit false
set_option maxHeartbeats 400000
open Numerics
set_option synthInstance.maxSize 999
lemma FT_shift {k j} (η) : ∏ l, sp2 (ew M (η l : FM) 1) l = 1 ∨ FT k j η = 0 := (Fv_shift (L := 1) _ _ η).imp_right (by simp +contextual [FT, Sys.Fv, ρ1, mul_assoc, ← Finset.mul_sum])
lemma sp2_eq {k j} (l : Lg k j) : (∀ z, sp2 z l = z) ∨ ∀ z, sp2 z l = conj z := by rcases l with (_ | _) | (_ | _) <;> simp [sp2, sp1]
variable {L : ℕ} [NeZero L] (h : Facts)
include h
lemma sys_rev (A) (j : FM) (i k) : conj ((sys L).g A i k) = (sys L).g A i k ∧ conj ((sys L).a A j i) = (sys L).a A j.rev i ∧ conj ((sys L).b A j i) = (sys L).b A j.rev i := by
  cases i <;> cases k <;> simp [sys, msk, aA, aw, TT, revs h, ew_rev, -Fin.val_rev, gK_eq h, apply_ite conj, one_apply]
lemma sec_HH (g : et1 ≤ et0) (k j n) : Sec (fun j : FM => ew M j 1) (FT k j) n (HH k j n) := by
  rintro I rfl ζ; let S (η : Lg k j → FM) := ∏ l ∈ I, sp2 (ew M (η l) 1) l
  --> I : Finset (Lg k j);  ζ : ℂ
  --> ⊢ (∑ η, ‖(FT k j).ofLp η‖ ^ 2 * if (∏ l ∈ I, sp2 ((fun j => ew M (↑j) 1) (η l)) l) * ζ = 1 then 1 else 0) ≤ HH k j #I ^ 2
  have f (η) : ‖FT k j (.rev ∘ η)‖ = ‖FT k j η‖ := by rw [← Complex.norm_conj]; congr 1; simp [FT, Sys.Fv, Sys.vtx, bd, RingHom.map_det]; congr! 4 <;> ext (i | i) (j | j) <;> simp [bmat, sys_rev h, sys_rev h _ _ _ (.inl 0), (sys_rev h _ 0 _ _).1]
  have H (φ : _ → ℝ) {c} (b : ∑ η, ‖FT k j η‖ ^ 2 * φ η ≤ c) (a : ∀ η, FT k j η ≠ 0 → ‖S η‖ = 1 → 0 ≤ φ η ∧ ((S η).re = ζ⁻¹.re → 1 ≤ φ η) ∧ (S η * ζ = 1 → S η ^ 2 = 1 → 2 ≤ φ η)) :
      ∑ η, ‖FT k j η‖ ^ 2 * (if S η * ζ = 1 then 1 else 0) ≤ c / 2 := by
    grw [← b, le_div_iff₀ two_pos, mul_two]; nth_rw 1 [← (Equiv.piCongrRight fun _ => Fin.revPerm).sum_comp, ← sum_add_distrib]
    --> ⊢ ∑ x, ((‖(FT k j).ofLp ((Equiv.piCongrRight fun x => Fin.revPerm) x)‖ ^ 2 * if S ((Equiv.piCongrRight fun x => Fin.revPerm) x) * ζ = 1 then 1 else 0) + ‖(FT k j).ofLp x‖ ^ 2 * if S x * ζ = 1 then 1 else 0) ≤ ∑ η, ‖(FT k j).ofLp η‖ ^ 2 * φ η
    gcongr with η; by_cases e : FT k j η = 0 <;> erw [f η]; /-> η : Lg k j → Fin M;  a✝ : η ∈ univ;  e : (FT k j).ofLp η = 0  ⊢ ((‖(FT k j).ofLp η‖ ^ 2 * if S (… η) * ζ = 1 then 1 else 0) + ‖(FT k j).ofLp η‖ ^ 2 * if S η * ζ = 1 then 1 else 0) ≤ ‖(FT k j).ofLp η‖ ^ 2 * φ η -/ simp [e]
    --> η : Lg k j → Fin M;  a✝ : η ∈ univ;  e : ¬(FT k j).ofLp η = 0
    --> ⊢ ((‖(FT k j).ofLp η‖ ^ 2 * if S (… η) * ζ = 1 then 1 else 0) + ‖(FT k j).ofLp η‖ ^ 2 * if S η * ζ = 1 then 1 else 0) ≤ ‖(FT k j).ofLp η‖ ^ 2 * φ η
    rw [← mul_add, show S _ = conj (S η) by rw [map_prod]; refine prod_congr rfl fun l _ => ?_; /-> l : Lg k j;  x✝ : l ∈ I  ⊢ sp2 (ew M (↑((Equiv.piCongrRight fun x => Fin.revPerm) η l)) 1) l = (starRingEnd ℂ) (sp2 (ew M (↑(η l)) 1) l) -/ obtain e | e := sp2_eq l <;> simp [e, ew_rev, -Fin.val_rev]]
    --> ⊢ ‖(FT k j).ofLp η‖ ^ 2 * ((if (starRingEnd ℂ) (S η) * ζ = 1 then 1 else 0) + if S η * ζ = 1 then 1 else 0) ≤ ‖(FT k j).ofLp η‖ ^ 2 * φ η
    have n : ‖S η‖ = 1 := by rw [norm_prod]; refine prod_eq_one fun l _ => ?_; /-> l : Lg k j;  x✝ : l ∈ I  ⊢ ‖sp2 (ew M (↑(η l)) 1) l‖ = 1 -/ obtain e | e := sp2_eq l <;> simp [e]
    obtain ⟨a, b, c⟩ := a η e n; gcongr; split_ifs with p q q
    --> b✝ : ∑ η, ‖(FT k j).ofLp η‖ ^ 2 * φ η ≤ c✝;  a : 0 ≤ φ η;  b : (S η).re = ζ⁻¹.re → 1 ≤ φ η
    --> c : S η * ζ = 1 → S η ^ 2 = 1 → 2 ≤ φ η;  p : (starRingEnd ℂ) (S η) * ζ = 1;  q : S η * ζ = 1
    --> ⊢ 1 + 1 ≤ φ η
    · linarith [c q (by rw [pow_two]; nth_rw 1 [← left_inv_eq_right_inv p ((mul_comm ..).trans q)]; /-> ⊢ (starRingEnd ℂ) (S η) * S η = 1 -/ simp [Complex.conj_mul', n])]
    --> b✝ : ∑ η, ‖(FT k j).ofLp η‖ ^ 2 * φ η ≤ c✝;  a : 0 ≤ φ η;  b : (S η).re = ζ⁻¹.re → 1 ≤ φ η
    --> c : S η * ζ = 1 → S η ^ 2 = 1 → 2 ≤ φ η;  p : (starRingEnd ℂ) (S η) * ζ = 1;  q : ¬S η * ζ = 1
    --> ⊢ 1 + 0 ≤ φ η
    iterate 2 simpa using b (by simp only [← eq_inv_of_mul_eq_one_left ‹_›, Complex.conj_re])
    --> b✝ : ∑ η, ‖(FT k j).ofLp η‖ ^ 2 * φ η ≤ c✝;  a : 0 ≤ φ η;  b : (S η).re = ζ⁻¹.re → 1 ≤ φ η
    --> c : S η * ζ = 1 → S η ^ 2 = 1 → 2 ≤ φ η;  p : ¬(starRingEnd ℂ) (S η) * ζ = 1;  q : ¬S η * ζ = 1
    --> ⊢ 0 + 0 ≤ φ η
    simpa
  have O (η) (e : #I % 2 = 1) (s : S η ^ 2 = 1) : False := by
    have this (j) : ew M j 1 ^ M = -1 := by simpa [ew, pow_mul] using ew_M (M := M) j
    apply congrArg (· ^ (8192 * M0)) at s
    --> s : (S η ^ 2) ^ (8192 * M0) = 1 ^ (8192 * M0)
    rw [← pow_mul, show 2 * (8192 * M0) = M by rw [M]; ring, ← prod_pow, prod_eq_pow_card (b := -1) fun l _ => by obtain e | e := sp2_eq l <;> simp [e, ← map_pow, this], (Nat.odd_iff.2 e).neg_one_pow] at s; /-> s : -1 = 1 ^ (8192 * M0) -/ norm_num at s
  have N : ∑ η, ‖FT k j η‖ ^ 2 * 1 ≤ hn k j ^ 2 := by grw [← hn_le h g, EuclideanSpace.norm_sq_eq]; /-> ⊢ ∑ η, ‖(FT k j).ofLp η‖ ^ 2 * 1 ≤ ∑ i, ‖(FT k j).ofLp i‖ ^ 2 -/ simp
  rw [HH]; split; swap
  --> h✝ : ¬(k = 1 ∧ j = 1 ∧ 0 < #I ∧ #I < 4)  ⊢ … ≤ (hn k j * if #I % 2 = 0 then 1 else 0.70711) ^ 2
  · split; grw [mul_one, ← N]; gcongr; /-> h✝ : #I % 2 = 0;  η : Lg k j → FM;  a✝ : η ∈ univ  ⊢ (if (∏ l ∈ I, sp2 ((fun j => ew M (↑j) 1) (η l)) l) * ζ = 1 then 1 else 0) ≤ 1 -/ split <;> simp
    --> h✝ : ¬#I % 2 = 0  ⊢ … ≤ (hn k j * 0.70711) ^ 2
    exact (H 1 N fun η _ _ => by simpa using fun _ => O η (by omega)).trans (by linarith [sq_nonneg (hn k j)])
  --> h✝ : k = 1 ∧ j = 1 ∧ 0 < #I ∧ #I < 4  ⊢ … ≤ √((if #I = 2 then hn 1 1 ^ 2 + obe 0 else obe 1) / 2) ^ 2
  obtain ⟨rfl, rfl, i⟩ := ‹k = 1 ∧ _›; grw [Real.sq_sqrt', ← le_max_left]; split <;> rename_i e
  --> I : Finset (Lg 1 1);  S : (Lg 1 1 → FM) → ℂ
  --> f : ∀ (η : Lg 1 1 → Fin M), ‖(FT 1 1).ofLp (Fin.rev ∘ η)‖ = ‖(FT 1 1).ofLp η‖
  --> H : ∀ (φ : (Lg 1 1 → FM) → ℝ) {c : ℝ}, ∑ η, ‖(FT 1 1).ofLp η‖ ^ 2 * φ η ≤ c → (∀ (η : Lg 1 1 → FM), (FT 1 1).ofLp η ≠ 0 → …) → (∑ η, ‖(FT 1 1).ofLp η‖ ^ 2 * if S η * ζ = 1 then 1 else 0) ≤ c / 2
  --> O : ∀ (η : Lg 1 1 → FM), #I % 2 = 1 → S η ^ 2 = 1 → False
  --> N : ∑ η, ‖(FT 1 1).ofLp η‖ ^ 2 * 1 ≤ hn 1 1 ^ 2;  h✝ : 1 = 1 ∧ 1 = 1 ∧ 0 < #I ∧ #I < 4
  --> i : 0 < #I ∧ #I < 4;  e : #I = 2  ⊢ (∑ η, ‖(FT 1 1).ofLp η‖ ^ 2 * …) ≤ (hn 1 1 ^ 2 + obe 0) / 2
  · by_cases z : ζ ^ 2 = 1; swap
    --> z : ¬ζ ^ 2 = 1
    · exact H 1 (N.trans (by simp [obe])) fun η _ _ => ⟨by simp, by simp, fun a b => (z (by linear_combination (S η * ζ + 1) * a - ζ ^ 2 * b)).elim⟩
    --> z : ζ ^ 2 = 1
    refine H (fun η => 1 + (∏ l ∈ I, sp2 (osy 1 (η l)) l).re) (by simpa only [mul_add, sum_add_distrib] using add_le_add N (sec_le h g I 0 (by simp) e)) fun η _ n => ?_
    --> η : Lg 1 1 → FM;  x✝ : (FT 1 1).ofLp η ≠ 0;  n : ‖S η‖ = 1
    --> ⊢ 0 ≤ 1 + (∏ l ∈ I, sp2 (osy 1 (η l)) l).re ∧ ((S η).re = ζ⁻¹.re → 1 ≤ 1 + (∏ l ∈ I, sp2 (osy 1 (η l)) l).re) ∧ (S η * ζ = 1 → S η ^ 2 = 1 → 2 ≤ 1 + (∏ l ∈ I, sp2 (osy 1 (η l)) l).re)
    rw [show ∏ l ∈ I, _ = (S η ^ 2) ^ (4096 * M0) by simp only [S, ← prod_pow]; congr! 1 with l; /-> l : Lg 1 1;  a✝ : l ∈ I  ⊢ sp2 (osy 1 (η l)) l = (sp2 (ew M (↑(η l)) 1) l ^ 2) ^ (4096 * M0) -/ obtain e | e := sp2_eq l <;> simp [e, osy_eq]]
    --> ⊢ 0 ≤ 1 + ((S η ^ 2) ^ (4096 * M0)).re ∧ ((S η).re = ζ⁻¹.re → 1 ≤ 1 + ((S η ^ 2) ^ (4096 * M0)).re) ∧ (S η * ζ = 1 → S η ^ 2 = 1 → 2 ≤ 1 + ((S η ^ 2) ^ (4096 * M0)).re)
    generalize S η = s at n; refine ⟨neg_le_iff_add_nonneg'.1 (neg_le_of_abs_le ((Complex.abs_re_le_norm _).trans (by simp [n]))), fun a => ?_, fun _ a => by norm_num [a]⟩
    --> s : ℂ;  n : ‖s‖ = 1;  a : s.re = ζ⁻¹.re  ⊢ 1 ≤ 1 + ((s ^ 2) ^ (4096 * M0)).re
    obtain rfl | rfl := sq_eq_one_iff.1 z <;> rw [Complex.ext a (by simpa using Complex.abs_re_eq_norm.1 (by simp [a, n]))] <;> simp
  --> I : Finset (Lg 1 1);  S : (Lg 1 1 → FM) → ℂ
  --> f : ∀ (η : Lg 1 1 → Fin M), ‖(FT 1 1).ofLp (Fin.rev ∘ η)‖ = ‖(FT 1 1).ofLp η‖
  --> H : ∀ (φ : (Lg 1 1 → FM) → ℝ) {c : ℝ}, ∑ η, ‖(FT 1 1).ofLp η‖ ^ 2 * φ η ≤ c → (∀ (η : Lg 1 1 → FM), (FT 1 1).ofLp η ≠ 0 → …) → (∑ η, ‖(FT 1 1).ofLp η‖ ^ 2 * if S η * ζ = 1 then 1 else 0) ≤ c / 2
  --> O : ∀ (η : Lg 1 1 → FM), #I % 2 = 1 → S η ^ 2 = 1 → False
  --> N : ∑ η, ‖(FT 1 1).ofLp η‖ ^ 2 * 1 ≤ hn 1 1 ^ 2;  h✝ : 1 = 1 ∧ 1 = 1 ∧ 0 < #I ∧ #I < 4
  --> i : 0 < #I ∧ #I < 4;  e : ¬#I = 2  ⊢ (∑ η, ‖(FT 1 1).ofLp η‖ ^ 2 * …) ≤ obe 1 / 2
  obtain ⟨l, p, q⟩ : ∃ l, #I % 2 = 1 ∧ (I = {l} ∨ I = {l}ᶜ) := by clear * - e i; revert I; /-> ⊢ ∀ (I : Finset (Lg 1 1)), 0 < #I ∧ #I < 4 → ¬#I = 2 → ∃ l, #I % 2 = 1 ∧ (I = {l} ∨ I = {l}ᶜ) -/ decide +kernel
  let t := if 1 - 9 / M / M < ζ⁻¹.re then 1 else 2; have m : min t 1 = 1 ∧ t < 3 := by unfold t; /-> ⊢ min (if 1 - 9 / ↑M / ↑M < ζ⁻¹.re then 1 else 2) 1 = 1 ∧ (if 1 - 9 / ↑M / ↑M < ζ⁻¹.re then 1 else 2) < 3 -/ split <;> simp
  refine H _ ((sec_le h g {l} t m.2 (by simp [m])).trans (by simp [obe, m])) fun η z _ => ?_
  --> η : Lg 1 1 → FM;  z : (FT 1 1).ofLp η ≠ 0;  x✝ : ‖S η‖ = 1
  --> ⊢ 0 ≤ (∏ l ∈ {l}, sp2 (osy (t + 1) (η l)) l).re ∧ ((S η).re = ζ⁻¹.re → 1 ≤ (∏ l ∈ {l}, sp2 (osy (t + 1) (η l)) l).re) ∧ (S η * ζ = 1 → S η ^ 2 = 1 → 2 ≤ (∏ l ∈ {l}, sp2 (osy (t + 1) (η l)) l).re)
  rw [show (S η).re = (ew M (η l) 1).re from ?_, prod_singleton, ← and_assoc]
  --> ⊢ (0 ≤ (sp2 (osy (t + 1) (η l)) l).re ∧ ((ew M (↑(η l)) 1).re = ζ⁻¹.re → 1 ≤ (sp2 (osy (t + 1) (η l)) l).re)) ∧ (S η * ζ = 1 → S η ^ 2 = 1 → 2 ≤ (sp2 (osy (t + 1) (η l)) l).re)
  · refine ⟨?_, fun _ a => (O η p a).elim⟩; unfold t; generalize ζ⁻¹.re = x
    --> x : ℝ
    --> ⊢ 0 ≤ (sp2 (osy ((if 1 - 9 / ↑M / ↑M < x then 1 else 2) + 1) (η l)) l).re ∧ ((ew M (↑(η l)) 1).re = x → 1 ≤ (sp2 (osy ((if 1 - 9 / ↑M / ↑M < x then 1 else 2) + 1) (η l)) l).re)
    obtain e | e := sp2_eq l <;> split <;> simp [e, osy_eq, apply_ite Complex.re] <;> grind only
  --> ⊢ (S η).re = (ew M (↑(η l)) 1).re
  obtain rfl | rfl := q <;> simp only [S, prod_singleton, eq_inv_of_mul_eq_one_right ((Fintype.prod_eq_mul_prod_compl l _).symm.trans ((FT_shift η).resolve_right z))] <;>
    obtain e | e := sp2_eq l <;> simp [e, ← Complex.sq_norm]

end Hub
end
end

section -- H.Walk


noncomputable section
namespace Hub
open Finset Matrix
open scoped BigOperators ComplexConjugate
set_option autoImplicit false
set_option maxHeartbeats 400000
open Numerics Chance Problem
variable {L : ℕ} [NeZero L] {r : Site L} {s : Cfg (Site L)} {E ps ow tg : ℕ → ℕ} {v m n t σ c l kr f : ℕ} {w : ℝ}
def vl (m : Gr (Site L)) := ((sys L).val ρ1 m).re
def Sp (r : Site L) (m) := ∃ y, cpt m r = {r, y} ∧ ds3 near r y = 1 ∧ deg m r 0 = 1 ∧ deg m r 2 = 1
open Classical in
def cv0 (r : Site L) (m) := if Sp r m then 0 else cval vl r m
def Bs (X : Finset (Site L)) := #X * B1 - (∑ x ∈ X, ∑ y ∈ X, ds3 bb x y) / 2
def cf (r : Site L) (l : ℕ) (m) := rdeg m r / l * (tu l - tu (l + 4) * Bs (cpt m r))
def PX (r : Site L) (m) (F : _ → _ → ℝ) := ∏ x ∈ cpt m r, F (deg m x 0) (deg m x 2)
def qr0 (r : Site L) (l m) := bprod (ds3 beta) m * min (PX r m hl) |Numerics.qf l * (PX r m hn - PX r m hs)|
open Classical in
def QQ (r : Site L) (l m) := if Bal m ∧ ∀ e ∈ m, e.2.1 ∈ cpt m r then if Sp r m then 0 else pay 1 l (rdeg m r) #(cpt m r) * qr0 r l m else 0
def FP (r : Site L) (c l m) := if c = 0 ∨ 24 < l then pay c l (rdeg m r) #(cpt m r) * |cv0 r m| else if c = 2 then QQ r l m else cf r l m * cv0 r m - et1 / et0 / 10 * QQ r l m
lemma bb_pos (x y z) : 0 ≤ bb x y z := by unfold bb; /-> ⊢ 0 ≤ if max x (max y z) = 1 then |bdt (x + y + z)| else 0 -/ positivity
lemma B1_pos : 0 ≤ B1 := sum_nonneg fun _ _ => sum_nonneg fun _ _ => sum_nonneg fun _ _ => bb_pos ..
lemma St_null {F : Gr (Site L) → ℝ} (hF : ∀ m, F m ≠ 0 → ∀ e ∈ m, ds3 beta e.2.1 e.2.2 ≠ 0) {i x} (a : i < s.z) (b : s.Q i = some x)
    (c : ds3 beta (s.P i) x = 0) (t) : ev F (s.St t) = 0 := by
  rw [Cfg.St, ← mul_prod_erase _ _ (mem_range.2 a), b, fac, mul_assoc]
  --> ⊢ (ev F) (mon {edge (s.C i) (s.P i) x} * ((∏ x ∈ (range s.z).erase i, fac s.X (s.C x) (s.P x) (s.Q x)) * dp (ZP (In s.Xᶜ)) t)) = 0
  refine ((Pos.one (P := Eq _) rfl).mul (R := (F · = 0)) (.mul (R := fun _ => True) (prod_induction _ (Pos fun _ => True)
    (fun _ _ a b => a.mul b (by simp)) (by rw [← mon_zero]; exact .one trivial) fun i _ => ?_) (pos_dp _ _) (by simp)) ?_).null fun _ => id
  --> a : i✝ < s.z;  b : s.Q i✝ = some x;  c : ds3 beta (s.P i✝) x = 0;  x✝ : i ∈ (range s.z).erase i✝
  --> ⊢ Pos (fun x => True) (fac s.X (s.C i) (s.P i) (s.Q i))
  · cases s.Q i; /-> ⊢ Pos (fun x => True) (fac s.X (s.C i) (s.P i) none) -/ exacts [.sum fun _ _ => .one trivial, .one trivial]
  --> ⊢ ∀ (m n : Gr (Site L)), {edge (s.C i) (s.P i) x} = m → True → F (m + n) = 0
  rintro _ n rfl -; by_contra k
  --> n : Gr (Site L);  k : ¬F ({edge (s.C i) (s.P i) x} + n) = 0  ⊢ False
  exact hF _ k (edge (s.C i) (s.P i) x) (by simp) (by rw [edge, ← c]; dsimp; split_ifs; /-> h✝ : s.C i % 2 = 0  ⊢ ds3 beta (s.P i, x).1 (s.P i, x).2 = ds3 beta (s.P i) x -/ exacts [rfl, ds3_comm ..])

open Classical in
lemma FP_supp {m} (k : FP r c l m ≠ 0) : Bal m ∧ (∀ e ∈ m, e.2.1 ∈ cpt m r) ∧ ∀ e ∈ m, ds3 beta e.2.1 e.2.2 = 0 → ds3 oo e.2.1 e.2.2 ≠ 0 := by
  by_cases! z : QQ r l m ≠ 0
  --> z : QQ r l m ≠ 0
  · have a := (ite_ne_right_iff.1 z).1; /-> a : Bal m ∧ ∀ e ∈ m, e.2.1 ∈ cpt m r -/ exact ⟨a.1, a.2, fun e p q _ => z (by simp [QQ, qr0, show bprod (ds3 beta) m = 0 from Multiset.prod_eq_zero (Multiset.mem_map.2 ⟨e, p, q⟩)])⟩
  --> z : QQ r l m = 0
  obtain ⟨a, b⟩ := ite_ne_right_iff.1 (show cval vl r m ≠ 0 from fun e => k (by simp [FP, cv0, z, e]))
  --> a : ∀ e ∈ m, e.2.1 ∈ cpt m r;  b : vl m ≠ 0
  refine ⟨by_contra fun e => b (by simp [vl, Sys.val_unbal _ _ e]), a, fun e p _ q => b ?_⟩
  --> e : Ed (Site L);  p : e ∈ m;  x✝ : ds3 beta e.2.1 e.2.2 = 0;  q : ds3 oo e.2.1 e.2.2 = 0  ⊢ vl m = 0
  obtain ⟨α, _, _, f, rfl⟩ := Sys.ms_surj m; obtain ⟨i, -, rfl⟩ := Multiset.mem_map.1 p
  --> α : Type;  w✝¹ : Fintype α;  w✝ : DecidableEq α;  f : α → Ed (Site L);  k : FP r c l (ms f) ≠ 0
  --> z : QQ r l (ms f) = 0;  a : ∀ e ∈ ms f, e.2.1 ∈ cpt (ms f) r;  b : vl (ms f) ≠ 0;  i : α
  --> x✝ : ds3 beta (f i).2.1 (f i).2.2 = 0;  q : ds3 oo (f i).2.1 (f i).2.2 = 0;  p : f i ∈ ms f
  --> ⊢ vl (ms f) = 0
  rw [vl, Sys.val_ms, Sys.valT, sum_eq_zero fun η _ => mul_eq_zero_of_left (prod_eq_zero (f := fun i => (sys L).o (f i).2.1 (f i).2.2 (η i)) (mem_univ i) (congrFun q _)) _]; /-> ⊢ Complex.re 0 = 0 -/ rfl
lemma Bet.thin {f μ} (b : Bet f μ) (n0 : 0 < n) : Bet (fun d => if 0 < randint d 0 n then 0 else f (Chance.part d 0)) ((1 : ℕ) / n * μ) := sum_thin n0 μ ▸
  ⟨(law_rand 0 n0).bind own_part (f := fun i d => if 0 < i then 0 else f d) (μ := (if · < 1 then μ else 0))
    fun d => by cases randint d 0 n; exacts [b.1, .const 0], fun d => by dsimp only; split; /-> h✝ : 0 < randint d 0 n  ⊢ 0 < 1 -/ exacts [one_pos, b.2 _]⟩
variable (h : Facts)
include h
lemma normal : (sys L).Normal ρ1 := ⟨by
  --> ⊢ ∑ A, ↑(ρ1 A) * ((sys L).g A).det ^ 2 = 1
  trans Complex.ofReal (F0⁻¹ * F0); swap; rw [inv_mul_cancel₀ (by linarith [(F0_mem h).2.1])]; /-> ⊢ ↑1 = 1 -/ rfl
  --> ⊢ ∑ A, ↑(ρ1 A) * ((sys L).g A).det ^ 2 = ↑(F0⁻¹ * F0)
  nth_rw 2 [F0]; /-> ⊢ ∑ A, ↑(ρ1 A) * ((sys L).g A).det ^ 2 = ↑(F0⁻¹ * ∑ A, ρ0 A * dA A ^ 2) -/ simp [Finset.mul_sum, sys, ρ1, ← pmin_msk, dA_eq h, mul_assoc]⟩
lemma vl_eq (m) : (sys L).val ρ1 m = vl m := by
  rw [eq_comm, vl, ← Complex.conj_eq_iff_re, Sys.val, Sys.valT, map_sum]
  --> ⊢ ∑ x, (starRingEnd ℂ) ((∏ i, (sys L).o i.fst.2.1 i.fst.2.2 (x i)) * (sys L).avg ρ1 (fun i => i.fst) x) = ∑ ω, (∏ i, (sys L).o i.fst.2.1 i.fst.2.2 (ω i)) * (sys L).avg ρ1 (fun i => i.fst) ω
  refine Fintype.sum_equiv (.piCongrRight fun _ => Fin.revPerm) _ _ fun η => (map_mul ..).trans (congrArg₂ _ (by simp [sys, ds3, oo_rev h]) ?_)
  --> η : m.ToType → Fin M
  --> ⊢ (starRingEnd ℂ) ((sys L).avg ρ1 (fun i => i.fst) η) = (sys L).avg ρ1 (fun i => i.fst) ((Equiv.piCongrRight fun x => Fin.revPerm) η)
  simp [Sys.avg, Sys.big, bd, RingHom.map_det]; congr! 3; ext (i | i) (j | j) <;> simp [bmat, siteD, loc, apply_ite conj, sys_rev h, sys_rev h _ _ _ (.inl 0), (sys_rev h _ 0 _ _).1]
lemma Wire.le {e : Fin l → Ed (Fin v)} {k} (w : Wire e k) (g : et1 ≤ et0) (ne : ∀ i, (e i).2.1 ≠ (e i).2.2) {o : _ → FM → ℂ} {b : _ → ℝ} (a : ∀ i v, ‖o i v‖ ≤ b i) :
    |(w.N o fun _ => FT ..).re| ≤ (∏ i, b i) * ∏ x, HH (k (x, 0)) (k (x, 1)) #{i | max (e i).2.1 (e i).2.2 = x} := by
  have := prod_nonneg (s := univ) fun i _ => (norm_nonneg _).trans (a i 0)
  --> this : 0 ≤ ∏ i, b i
  grw [Complex.abs_re_le_norm, w.N_op ne a (ew M · 1) (fun _ => sec_HH h g _ _ _) (fun _ => HH_pos h g ..) fun _ => FT_shift]
lemma et_pos (e : l ≤ LL) : 0 ≤ et l := (abs_nonneg _).trans (h.et.2.2 l (by omega)).1
lemma pay_pos (e : l ≤ LL) (c k v) : 0 ≤ pay c l k v := by have := et_pos h e; have := h.et.1; have := B1_pos; unfold pay om; /-> this✝¹ : 0 ≤ et l;  this✝ : 0 ≤ aa;  this : 0 ≤ B1  ⊢ 0 ≤ if c = 0 then et l * (max 1 (↑v / 3) * (1 + aa) ^ v) else ↑k / ↑(max 1 l) * (|tu l| + |tu (l + 4)| * (↑v * B1)) -/ positivity
lemma hl_mem (g : et1 ≤ et0) (k j i) : 0 ≤ hl k j ∧ hl k j ≤ HH k j i := ⟨by simp [hl, HH_pos h g], by
  --> ⊢ hl k j ≤ HH k j i
  obtain e | e : (HH k j i = HH k j 1 ∨ i = 2) ∨ HH k j i = HH k j 0 ∨ HH k j i = HH k j 5 := by
    by_cases! e : i < 4; /-> e : i < 4 -/ interval_cases i <;> simp [HH]
    --> e : 4 ≤ i
    obtain p | p := i.mod_two_eq_zero_or_one <;> simp [HH, e.not_gt, p]
  all_goals obtain e | e := e <;> simp [hl, e]⟩
variable (hL : 20000 ≤ L)
include hL
lemma sum_near (r : Site L) (F : _ → _ → _ → ℝ) (e : ∀ x y z, max x (max y z) ≠ 1 → F x y z = 0 := by simp +contextual [bb]) : ∑ y, ds3 F r y = sum3 3 (hf F) := by
  rw [sum_off hL r _ 3 fun x k => by rw [ds3, near, not_imp_comm.1 (e _ _ _) k]; /-> x : Site L;  k : ds3 F r x ≠ 0  ⊢ 2 * 1 < 3 -/ simp]
  --> ⊢ (sum3 3 fun x y z => ds3 F r (r + off3 x y z)) = sum3 3 (hf F)
  iterate 3 refine sum_congr rfl fun _ _ => ?_
  --> x✝⁴ : x✝⁵ ∈ range 3;  x✝² : x✝³ ∈ range 3;  x✝ : x✝¹ ∈ range 3
  --> ⊢ (fun x y z => ds3 F r (r + off3 x y z)) x✝⁵ x✝³ x✝¹ = hf F x✝⁵ x✝³ x✝¹
  exact ds3_off hL F r (by grind)
lemma sum_bb (r : Site L) : ∑ y, ds3 bb r y = B1 := (sum_near h hL r bb).trans B1.eq_1.symm
lemma cf_le (m) : |cf r l m| ≤ pay 1 l (rdeg m r) #(cpt m r) := by
  have : |Bs (cpt m r)| ≤ #(cpt m r) * B1 := by
    generalize cpt m r = X
    --> X : Finset (Site L)  ⊢ |Bs X| ≤ ↑(#X) * B1
    have a := sum_le_card_nsmul X _ _ fun x _ => (sum_le_univ_sum_of_nonneg (s := X) (f := ds3 bb x) fun _ => bb_pos ..).trans (sum_bb h hL x).le
    --> a : ∑ x ∈ X, ∑ x_1 ∈ X, ds3 bb x x_1 ≤ #X • B1
    have : 0 ≤ ∑ x ∈ X, ∑ y ∈ X, ds3 bb x y := sum_nonneg fun _ _ => sum_nonneg fun _ _ => bb_pos ..
    rw [nsmul_eq_mul] at a; rw [Bs, abs_le]; /-> a : ∑ x ∈ X, ∑ x_1 ∈ X, ds3 bb x x_1 ≤ ↑(#X) * B1  ⊢ -(↑(#X) * B1) ≤ ↑(#X) * B1 - (∑ x ∈ X, ∑ y ∈ X, ds3 bb x y) / 2 ∧ ↑(#X) * B1 - (∑ x ∈ X, ∑ y ∈ X, ds3 bb x y) / 2 ≤ ↑(#X) * B1 -/ constructor <;> linarith
  have := B1_pos
  --> this : 0 ≤ B1
  grw [cf, abs_mul, abs_sub, abs_mul, ‹|Bs _| ≤ _›]; cases l <;> simp [pay, abs_div]; positivity; /-> ⊢ ↑(rdeg m r) / |↑n✝ + 1| * (|tu (n✝ + 1)| + |tu (n✝ + 1 + 4)| * (↑(#(cpt m r)) * B1)) ≤ ↑(rdeg m r) / (↑n✝ + 1) * (|tu (n✝ + 1)| + |tu (n✝ + 1 + 4)| * (↑(#(cpt m r)) * B1)) -/ norm_cast
variable (g : et1 ≤ et0) (w0 : 0 ≤ w) (c2 : c < 3) (l1 : l ≤ LL) (hw : ∀ v < 52, (thin l 0 * (c % 2) + 1 : ℕ) * (w * pay c l kr v) < 1)
include g w0 c2 l1 hw
set_option maxHeartbeats 900000 in
lemma Rep.fin (R : Rep r s v E ps ow tg) (C : s.Reach r kr) (o : s.opn = ∅) (v1 : v < 52) (z : s.z = l) : Est 0 (finF w c l v E) (s.wgt (ds3 beta) HH) (w * FP r c l s.gr) := by
  subst z; have l2 := LL_le; have : NeZero v := ⟨(R.W 0).2.1.ne_bot⟩
  --> l1 : s.z ≤ LL;  hw : ∀ v < 52, ↑(thin s.z 0 * (c % 2) + 1) * (w * pay c s.z kr v) < 1;  l2 : LL ≤ 50
  --> ⊢ Est 0 (finF w c s.z v E) (s.wgt (ds3 beta) HH) (w * FP r c s.z s.gr)
  obtain ⟨-, c1, -, c3, -⟩ := C.closed o
  --> c1 : ∀ (x : Site L) (c : ℕ), deg s.gr x c = s.td x c;  c3 : cpt s.gr r = s.X
  let ι (x : Fin v) := dec r (ps x)
  have X : s.X = univ.image ι := by ext; /-> ⊢ a✝ ∈ s.X ↔ a✝ ∈ image ι univ -/ simp [R.X, ι, Fin.exists_iff]
  have I : ι.Injective := by simpa using injOn_of_card_image_eq (s := univ) (f := ι) (by simp [← X, R.X.1])
  have D {α} (F) (x y) : ds3 (α := α) F (ι x) (ι y) = _ := have b (x : Fin v) : Box 60 (ps x) := .mono (f := v) (by simpa using R.P x); (ds3_dec hL (b x) (b y)).1 F
  have Q (i : Fin s.z) : ∃ a b : Fin v, a < b ∧ s.P i = ι a ∧ s.Q i = ι b ∧ E i / 256 % 64 = a ∧ E i / 4 % 64 = b ∧ E i % 2 = s.C i % 2 ∧ E i / 2 % 2 = (if s.C i < 2 then 0 else 1 : Fin 2) := by
    have : tg i ≠ 0 := by simpa [R.Q i i.2] using filter_eq_empty_iff.1 o (mem_range.2 i.2)
    obtain ⟨-, a, b, c, -⟩ := R.W i; have d := R.get (by omega) i
    --> c2 : c✝ < 3;  hw : ∀ v < 52, ↑(thin s.z 0 * (c✝ % 2) + 1) * (w * pay c✝ s.z kr v) < 1;  a : ow ↑i < v
    --> b : tg ↑i < v;  c : tg ↑i = 0 ∨ ow ↑i < tg ↑i ∧ s.C ↑i < 4
    --> d : E ↑i / 16384 = ps ↑i ∧ E ↑i / 256 % 64 = ow ↑i ∧ E ↑i / 4 % 64 = tg ↑i ∧ (tg ↑i = 0 ∨ E ↑i % 4 = s.C ↑i)
    exact ⟨⟨_, a⟩, ⟨_, b⟩, by simp [R.Q i i.2, this, ι]; /-> ⊢ ow ↑i < tg ↑i ∧ E ↑i / 256 % 64 = ow ↑i ∧ E ↑i / 4 % 64 = tg ↑i ∧ E ↑i % 2 = s.C ↑i % 2 ∧ E ↑i / 2 % 2 = ↑(if s.C ↑i ≤ 1 then 0 else 1) -/ split <;> simp <;> omega⟩
  choose a b Q using Q
  --> a b : Fin s.z → Fin v
  --> Q : ∀ (i : Fin s.z), a i < b i ∧ s.P ↑i = ι (a i) ∧ s.Q ↑i = some (ι (b i)) ∧ E ↑i / 256 % 64 = ↑(a i) ∧ E ↑i / 4 % 64 = ↑(b i) ∧ …
  let e (i : Fin s.z) := edge (s.C i) (a i) (b i)
  have e1 (i) : (e i).2.1 ≠ (e i).2.2 ∧ max (e i).2.1 (e i).2.2 = b i ∧ (sys L).o (ι (e i).2.1) (ι (e i).2.2) = ds3 oo (ι (a i)) (ι (b i)) := by
    have := (Q i).1; simp only [e, edge]; /-> this : a i < b i  ⊢ (if s.C ↑i % 2 = 0 then (a i, b i) else (b i, a i)).1 ≠ (if s.C ↑i % 2 = 0 then (a i, b i) else (b i, a i)).2 ∧ max (if s.C ↑i % 2 = 0 then (a i, b i) else (b i, a i)).1 (if s.C ↑i % 2 = 0 then (a i, b i) else (b i, a i)).2 = b i ∧ (sys L).o (ι (if s.C ↑i % 2 = 0 then (a i, b i) else (b i, a i)).1) (ι (if s.C ↑i % 2 = 0 then (a i, b i) else (b i, a i)).2) = ds3 oo (ι (a i)) (ι (b i)) -/ split <;> simp [this.le, this.ne, this.ne', sys, ds3_comm _ (ι (b i))]
  have G : s.gr = ms fun i => ((e i).1, ι (e i).2.1, ι (e i).2.2) := by
    rw [Cfg.gr, sum_range, ← Multiset.sum_map_singleton (ms _), ms, Multiset.map_map]; refine sum_congr rfl fun i _ => ?_
    --> i : Fin s.z;  x✝ : i ∈ univ
    --> ⊢ {edge (s.C ↑i) (s.P ↑i) ((s.Q ↑i).getD (s.P ↑i))} = ((fun a => {a}) ∘ …) i
    simp [Q, e, edge]; /-> ⊢ (if s.C ↑i % 2 = 0 then (ι (a i), ι (b i)) else (ι (b i), ι (a i))) = (ι (if s.C ↑i % 2 = 0 then (a i, b i) else (b i, a i)).1, ι (if s.C ↑i % 2 = 0 then (a i, b i) else (b i, a i)).2) -/ split <;> rfl
  have d (x c) : deg (ms e) x c = s.td (ι x) c := by simp [← c1, G, deg, ms, dg1, I.eq_iff, -Fin.univ_val_map]
  obtain ⟨W⟩ := Wire.nonempty (k := fun p => s.td (ι p.1) (2 * p.2)) (fun p => (deg_src e p).trans (d ..)) fun p => by
    --> p : Fin v × Fin 2  ⊢ #{i | tgt (e i) = p} = s.td (ι p.1) (2 * ↑p.2)
    rw [(bal_iff e).1 fun x => by simpa only [d] using C.bal.2 _ (by simp [X]), deg_src, d]
  --> W : Wire e fun p => s.td (ι p.1) (2 * ↑p.2)
  have V : cval vl r s.gr = (W.N (fun i => ds3 oo (ι (a i)) (ι (b i))) fun _ => FT ..).re := by
    rw [cval, if_pos fun e k => c3 ▸ ((C.closed o).2.2.1 e k).1, vl, G, (normal h).wire W I]; simp only [e1]; /-> ⊢ (… fun x => WithLp.toLp 2 ((sys L).Fv ρ1 (s.td (ι x) (2 * ↑0)) (s.td (ι x) (2 * ↑1)))).re = ((W.N fun i => ds3 oo (ι (a i)) (ι (b i))) fun x => FT (s.td (ι x) (2 * ↑0)) (s.td (ι x) (2 * ↑1))).re -/ rfl
  --> V : cval vl r s.gr = ((W.N fun i => ds3 oo (ι (a i)) (ι (b i))) fun x => FT (s.td (ι (x, 0).1) (2 * ↑(x, 0).2)) (s.td (ι (x, 1).1) (2 * ↑(x, 1).2))).re
  unfold finF final; extract_lets ed ps' gg sn tn dg un inc n crd
  --> ed ps' gg sn tn dg : ℕ → ℕ;  un : ℝ;  inc : ℕ → ℕ;  n : ℕ;  crd : ℝ → ℝ  ⊢ (long)
  have e2 (i) (k : i < 51) : ed i = E i := by clear * - k; interval_cases i <;> rfl
  clear_value ed
  have e3 (i : Fin s.z) := e2 i (by omega)
  --> e3 : ∀ (i : Fin s.z), ed ↑i = E ↑i  ⊢ (long)
  have e4 (i : Fin v) : ps' i = ps i := by simp only [ps', e2 i (by omega), R.get (by omega)]
  have g1 (i : Fin s.z) : gg i % 128 = cd (src (e i)) ∧ gg i / 128 % 128 = cd (tgt (e i)) ∧ gg i / 16384 = ds3 cls (ι (a i)) (ι (b i)) := by
    simp only [gg, e3, Q, e4, D, clt, cd, src, tgt, e, edge]; dsimp [dgt]; clear * - v1
    have this (x y z : ℕ) (_ : x < 128 ∧ y < 128) : let n := x + 128 * y + 16384 * z; n % 128 = x ∧ n / 128 % 128 = y ∧ n / 16384 = z := by grind
    split <;> exact this _ _ _ (by omega)
  have d1 := W.dgs (t := tn) (g1 · |>.2.1) dg fun _ => rfl
  --> d1 : ∀ (x : Fin v), dg (2 * ↑x) = s.td (ι (x, 0).1) (2 * ↑(x, 0).2) ∧ dg (2 * ↑x + 1) = s.td (ι (x, 1).1) (2 * ↑(x, 1).2)
  --> ⊢ (long)
  have i0 : ι 0 = r := by simp [ι, R.X, dec_org]
  have d0 : dg 0 = s.td r 0 ∧ dg 1 = s.td r 2 := i0 ▸ d1 0
  have T : (∏ i, ds3 beta (ι (a i)) (ι (b i))) * ∏ x, HH (s.td (ι x) 0) (s.td (ι x) 2) #{i | b i = x} = s.wgt (ds3 beta) HH := by
    simp only [Cfg.wgt, prod_range, Q, X, prod_image I.injOn, Cfg.inc, card_filter, sum_range, Option.some_inj, I.eq_iff]; /-> ⊢ (∏ i, ds3 beta (ι (a i)) (ι (b i))) * ∏ x, HH (s.td (ι x) 0) (s.td (ι x) 2) (∑ i, if b i = x then 1 else 0) = (∏ x, (some (ι (b x))).elim 1 (ds3 beta (ι (a x)))) * ∏ x, HH (s.td (ι x) 0) (s.td (ι x) 2) (∑ i, if b i = x then 1 else 0) -/ rfl
  have B := W.le h g (e1 · |>.1) (o := fun i => ds3 oo (ι (a i)) (ι (b i))) (b := fun i => ds3 beta (ι (a i)) (ι (b i))) fun _ _ => (oo_le h ..).1
  --> B : |((W.N fun i => ds3 oo (ι (a i)) (ι (b i))) fun x => FT (s.td (ι (x, 0).1) (2 * ↑(x, 0).2)) (s.td (ι (x, 1).1) (2 * ↑(x, 1).2))).re| ≤ (∏ i, ds3 beta (ι (a i)) (ι (b i))) * ∏ x, HH (s.td (ι (x, 0).1) (2 * ↑(x, 0).2)) (s.td (ι (x, 1).1) (2 * ↑(x, 1).2)) #{i | max (e i).2.1 (e i).2.2 = x}
  --> ⊢ (long)
  simp only [e1] at B; rw [← V] at B; replace B := B.trans_eq T
  --> B : |cval vl r s.gr| ≤ s.wgt (ds3 beta) HH  ⊢ (long)
  obtain ⟨ρ, r0, r1, r2, r3⟩ : ∃ ρ, 0 ≤ ρ ∧ ρ ≤ 1 ∧ (∀ u, crd u = u * ρ) ∧ qr0 r s.z s.gr = s.wgt (ds3 beta) HH * ρ := by
    have this (F) : ∏ x ∈ range v, F (dg (2 * x)) (dg (2 * x + 1)) = PX r s.gr F := by simp only [PX, c1, c3, X, prod_image I.injOn, prod_range, d1]; /-> ⊢ ∏ x, F (s.td (ι x) (2 * ↑0)) (s.td (ι x) (2 * ↑1)) = ∏ x, F (s.td (ι x) 0) (s.td (ι x) 2) -/ rfl
    have p := le_min (prod_nonneg (s := range v) fun x _ => (hl_mem h g (dg (2 * x)) (dg (2 * x + 1)) 0).1) (abs_nonneg (Numerics.qf s.z * (PX r s.gr hn - PX r s.gr hs)))
    --> p : 0 ≤ min (∏ i ∈ range v, hl (dg (2 * i)) (dg (2 * i + 1))) |Numerics.qf s.z * (PX r s.gr hn - PX r s.gr hs)|
    have q (y) := (min_le_left _ y).trans (prod_le_prod (s := range v) (fun _ _ => (hl_mem h g _ _ 0).1) fun x _ => (hl_mem h g (dg (2 * x)) (dg (2 * x + 1)) (inc x)).2)
    --> q : ∀ (y : ℝ), min (∏ i ∈ range v, hl (dg (2 * i)) (dg (2 * i + 1))) y ≤ ∏ i ∈ range v, HH (dg (2 * i)) (dg (2 * i + 1)) (inc i)
    simp only [qr0, ← this] at p ⊢; have z := p.trans (q _)
    --> p : 0 ≤ min … |Numerics.qf s.z * (∏ x ∈ range v, hn (dg (2 * x)) (dg (2 * x + 1)) - ∏ x ∈ range v, hs (dg (2 * x)) (dg (2 * x + 1)))|
    --> z : 0 ≤ ∏ i ∈ range v, HH (dg (2 * i)) (dg (2 * i + 1)) (inc i)
    --> ⊢ ∃ ρ, 0 ≤ ρ ∧ ρ ≤ 1 ∧ (∀ (u : ℝ), crd u = u * ρ) ∧ bprod (ds3 beta) s.gr * min (∏ x ∈ range v, hl (dg (2 * x)) (dg (2 * x + 1))) |Numerics.qf s.z * (∏ x ∈ range v, hn (dg (2 * x)) (dg (2 * x + 1)) - ∏ x ∈ range v, hs (dg (2 * x)) (dg (2 * x + 1)))| = s.wgt (ds3 beta) HH * ρ
    refine ⟨_, div_nonneg p z, div_le_one_of_le₀ (q _) z, fun _ => rfl, ?_⟩
    --> ⊢ … = s.wgt (ds3 beta) HH * (min (∏ i ∈ range v, hl (dg (2 * i)) (dg (2 * i + 1))) |Numerics.qf s.z * (∏ x ∈ range v, hn (dg (2 * x)) (dg (2 * x + 1)) - ∏ x ∈ range v, hs (dg (2 * x)) (dg (2 * x + 1)))| / ∏ i ∈ range v, HH (dg (2 * i)) (dg (2 * i + 1)) (inc i))
    nth_rw 1 [← mul_div_cancel_of_imp' fun e => ((q _).trans e.le).antisymm p, ← mul_assoc, ← T]; congr 2
    --> ⊢ bprod (ds3 beta) s.gr = ∏ i, ds3 beta (ι (a i)) (ι (b i))
    · rw [G, bprod, ms, Multiset.map_map]; refine prod_congr rfl fun i _ => ?_; dsimp [e, edge]; split; rfl; /-> i : Fin s.z;  x✝ : i ∈ univ;  h✝ : ¬s.C ↑i % 2 = 0  ⊢ ds3 beta (ι (b i, a i).1) (ι (b i, a i).2) = ds3 beta (ι (a i)) (ι (b i)) -/ apply ds3_comm
    --> ⊢ ∏ i ∈ range v, HH (dg (2 * i)) (dg (2 * i + 1)) (inc i) = ∏ x, HH (s.td (ι x) 0) (s.td (ι x) 2) #{i | b i = x}
    simp only [prod_range, e3, Q, d1, inc, sum_range, card_filter, Fin.val_inj]; /-> ⊢ ∏ x, HH (s.td (ι x) (2 * ↑0)) (s.td (ι x) (2 * ↑1)) (∑ x_1, if b x_1 = x then 1 else 0) = ∏ x, HH (s.td (ι x) 0) (s.td (ι x) 2) (∑ i, if b i = x then 1 else 0) -/ rfl
  have r4 : QQ r s.z s.gr = _ := if_pos ⟨G ▸ (bal_iff _).2 fun p => card_equiv W.π fun i => by rw [mem_filter_univ, mem_filter_univ]; simp [src, tgt, Prod.mk.inj (W.hπ i)], fun e k => c3 ▸ ((C.closed o).2.2.1 e k).1⟩
  --> r4 : QQ r s.z s.gr = if Sp r s.gr then 0 else pay 1 s.z (rdeg s.gr r) #(cpt s.gr r) * qr0 r s.z s.gr
  --> ⊢ (long)
  clear_value crd; have t0 := div_nonneg (et1_pos h) ((et1_pos h).trans g)
  --> t0 : 0 ≤ et1 / et0  ⊢ (long)
  rw [show (∏ i ∈ range s.z, _ : ℝ) * _ = _ from .trans (by simp only [prod_range, e3, Q, e4, d1, inc, sum_range, card_filter, D, Fin.val_inj]; rfl) T,
    show ((dg 0 + dg 1 : ℕ) / s.z * _ : ℝ) = cf r s.z s.gr by rw [cf, Bs, c3, R.X.1]; simp only [d0, rdeg, c1, X, sum_image I.injOn, sum_range, e4, D]; /-> ⊢ ↑(s.td r 0 + s.td r 2) / ↑s.z * (tu s.z - tu (s.z + 4) * (↑v * B1 - (∑ x, ∑ x_1, bbt (ps ↑x) (ps ↑x_1)) / 2)) = ↑(s.td r 0 + s.td r 2) / ↑s.z * (tu s.z - tu (s.z + 4) * (↑v * B1 - (∑ x, ∑ x_1, bb (ad (dgt (ps ↑x) 0) (dgt (ps ↑x_1) 0)) (ad (dgt (ps ↑x) 1) (dgt (ps ↑x_1) 1)) (ad (dgt (ps ↑x) 2) (dgt (ps ↑x_1) 2))) / 2)) -/ rfl]
  have S : (v = 2 ∧ dg 0 = 1 ∧ dg 1 = 1 ∧ nrt (ps' 0) (ps' 1) = 1) ↔ Sp r s.gr := by
    simp only [Sp, c3, c1, d0]
    --> ⊢ v = 2 ∧ s.td r 0 = 1 ∧ s.td r 2 = 1 ∧ nrt (ps' 0) (ps' 1) = 1 ↔ ∃ y, s.X = {r, y} ∧ ds3 near r y = 1 ∧ s.td r 0 = 1 ∧ s.td r 2 = 1
    have y (y) : ds3 near r y = 1 → r ≠ y := by rintro k rfl; /-> k : ds3 near r r = 1  ⊢ False -/ simp [ds3_self, near] at k
    by_cases k : v = 2; swap; /-> k : ¬v = 2 -/ exact iff_of_false (k ·.1) fun ⟨_, a, b, _⟩ => k (by rw [← R.X.1, a, card_pair (y _ b)])
    --> k : v = 2
    subst k; rw [show nrt (ps' 0) (ps' 1) = ds3 near (ι 0) (ι 1) from (congrArg₂ nrt (e4 0) (e4 1)).trans (D ..).symm, X]
    --> R : Rep r s 2 E ps ow tg;  v1 : 2 < 52;  this : NeZero 2;  ι : Fin 2 → Site L
    --> D : ∀ {α : Type} (F : ℕ → ℕ → ℕ → α) (x y : Fin 2), …;  a b : Fin s.z → Fin 2
    --> e : Fin s.z → Ed (Fin 2);  d : ∀ (x : Fin 2) (c : ℕ), deg (ms e) x c = s.td (ι x) c
    --> e4 : ∀ (i : Fin 2), ps' ↑i = ps ↑i;  d1 : ∀ (x : Fin 2), …
    --> ⊢ 2 = 2 ∧ s.td r 0 = 1 ∧ s.td r 2 = 1 ∧ ds3 near (ι 0) (ι 1) = 1 ↔ ∃ y, image ι univ = {r, y} ∧ …
    simp only [univ_fin2, image_insert, image_singleton, i0]; clear * - y
    --> ⊢ True ∧ s.td r 0 = 1 ∧ s.td r 2 = 1 ∧ ds3 near r (ι 1) = 1 ↔ ∃ y, {r, ι 1} = {r, y} ∧ …
    exact ⟨fun k => ⟨_, rfl, by omega⟩, fun ⟨x, a, b⟩ => by have := Finset.ext_iff.1 a x; /-> x✝ : ∃ y, {r, ι 1} = {r, y} ∧ ds3 near r y = 1 ∧ s.td r 0 = 1 ∧ s.td r 2 = 1;  x : Site L;  a : {r, ι 1} = {r, x};  b : ds3 near r x = 1 ∧ s.td r 0 = 1 ∧ s.td r 2 = 1;  this : x ∈ {r, ι 1} ↔ x ∈ {r, x}  ⊢ True ∧ s.td r 0 = 1 ∧ s.td r 2 = 1 ∧ ds3 near r (ι 1) = 1 -/ grind⟩
  have U : w * pay c s.z kr v = un := by simp only [un, d0, C.bal.1]
  have p0 := pay_pos h l1 c kr v; have u0 := U ▸ mul_nonneg w0 p0; specialize hw v v1; have n0 : 0 < n := Nat.succ_pos _
  --> hw : ↑(thin s.z 0 * (c % 2) + 1) * (w * pay c s.z kr v) < 1;  p0 : 0 ≤ pay c s.z kr v;  u0 : 0 ≤ un
  --> ⊢ (long)
  have F := cf_le h hL (r := r) (l := s.z) s.gr; simp only [FP, cv0, r4, r3, c3, R.X.1, rdeg, c1, C.bal.1, U] at F hw ⊢
  --> F : |cf r s.z s.gr| ≤ pay 1 s.z kr v;  hw : ↑(thin s.z 0 * (c % 2) + 1) * un < 1  ⊢ (long)
  generalize s.wgt _ _ = κ at B; have k0 := (abs_nonneg _).trans B; clear_value n un
  --> κ : ℝ;  B : |cval vl r s.gr| ≤ κ;  k0 : 0 ≤ κ  ⊢ (long)
  have SG (u cr m) (z : 0 ≤ cr) (u2 : |m * cval vl r s.gr| ≤ u) (u1 : u < 1) (y : s.z ≤ 24 ∧ v ≤ 16 := by omega) : ∃ μ ≥ m * cval vl r s.gr - et1 / et0 * cr, Bet (signF u cr m s.z v fun i => if i < s.z then gg i else 0) μ := by
    by_cases! k : ∀ i : Fin s.z, gg i / 16384 ≠ 0
    --> k : ∀ (i : Fin s.z), gg ↑i / 16384 ≠ 0
    · rw [V] at u2 ⊢; /-> u2 : |m * ((W.N fun i => ds3 oo (ι (a i)) (ι (b i))) fun x => FT (s.td (ι (x, 0).1) (2 * ↑(x, 0).2)) (s.td (ι (x, 1).1) (2 * ↑(x, 1).2))).re| ≤ u  ⊢ ∃ μ ≥ m * ((W.N fun i => ds3 oo (ι (a i)) (ι (b i))) fun x => FT (s.td (ι (x, 0).1) (2 * ↑(x, 0).2)) (s.td (ι (x, 1).1) (2 * ↑(x, 1).2))).re - et1 / et0 * cr, … -/ exact WG.signed W h ⟨by omega, by omega, fun i => by specialize k i; simp only [i.2, if_true, g1, true_and] at k ⊢; exact cls_oo h (.inl k)⟩ (e1 · |>.1) g z u2 u1
    --> k : ∃ i, gg ↑i / 16384 = 0
    obtain ⟨⟨i, j⟩, k⟩ := k
    --> i : ℕ;  j : i < s.z;  k : gg ↑⟨i, j⟩ / 16384 = 0
    rw [show signF _ _ m s.z v (fun i => if i < s.z then gg i else 0) = fun _ => u from funext fun _ => if_neg fun e => ?_]; /-> ⊢ ∃ μ ≥ m * cval vl r s.gr - et1 / et0 * cr, Bet (fun x => u) μ -/ exact ⟨_, (sub_le_self _ (mul_nonneg t0 z)).trans (le_of_abs_le u2), .const _, fun _ => u1⟩
    --> e1 : ∀ (i : Fin s.z), (e✝ i).2.1 ≠ (e✝ i).2.2 ∧ max (e✝ i).2.1 (e✝ i).2.2 = b i ∧ (sys L).o (ι (e✝ i).2.1) (ι (e✝ i).2.2) = ds3 oo (ι (a i)) (ι (b i))
    --> G : s.gr = ms fun i => ((e✝ i).1, ι (e✝ i).2.1, ι (e✝ i).2.2)
    --> d : ∀ (x : Fin v) (c : ℕ), deg (ms e✝) x c = s.td (ι x) c
    --> W : Wire e✝ fun p => s.td (ι p.1) (2 * ↑p.2)
    --> g1 : ∀ (i : Fin s.z), gg ↑i % 128 = cd (src (e✝ i)) ∧ gg ↑i / 128 % 128 = cd (tgt (e✝ i)) ∧ …
    --> x✝ : Draw  ⊢ False
    have a := sum_eq_zero_iff.1 e.1 i (by simpa); have : i < 24 := by omega
    --> Q : ∀ (i : Fin s.z), a✝ i < b i ∧ s.P ↑i = ι (a✝ i) ∧ s.Q ↑i = some (ι (b i)) ∧ E ↑i / 256 % 64 = ↑(a✝ i) ∧ …
    --> e1 : ∀ (i : Fin s.z), (e✝ i).2.1 ≠ (e✝ i).2.2 ∧ max (e✝ i).2.1 (e✝ i).2.2 = b i ∧ … = ds3 oo (ι (a✝ i)) (ι (b i))
    --> V : cval vl r s.gr = ((W.N fun i => ds3 oo (ι (a✝ i)) (ι (b i))) …).re
    --> g1 : ∀ (i : Fin s.z), gg ↑i % 128 = cd (src (e✝ i)) ∧ gg ↑i / 128 % 128 = cd (tgt (e✝ i)) ∧ gg ↑i / 16384 = ds3 cls (ι (a✝ i)) (ι (b i))
    --> T : (∏ i, ds3 beta (ι (a✝ i)) (ι (b i))) * … = s.wgt (ds3 beta) HH
    clear_value gg; clear * - a k j this; dsimp only at k; /-> k : gg i / 16384 = 0 -/ interval_cases i <;> simp only [Nat.reduceLeDiff, ↓reduceIte, j, k] at a <;> cases a
  by_cases y : Sp r s.gr; simp only [if_pos y, if_pos (S.2 y)]; /-> y : Sp r s.gr  ⊢ Est 0 (fun d => 0) κ (w * if c = 0 ∨ 24 < s.z then pay c s.z kr v * |0| else if c = 2 then 0 else cf r s.z s.gr * 0 - et1 / et0 / 10 * 0) -/ exact .const one_pos (by simp)
  --> y : ¬Sp r s.gr  ⊢ (long)
  simp only [if_neg y, if_neg (mt S.1 y)]; have u3 := (le_mul_of_one_le_left u0 (by simp; positivity)).trans_lt hw
  --> u3 : un < 1  ⊢ (long)
  split; split
  --> h✝¹ : c = 0 ∨ 24 < s.z;  h✝ : s.z < 11 ∧ v < 11  ⊢ (long)
  · have : |un / κ * cval vl r s.gr| ≤ un := by grw [abs_mul, B, abs_of_nonneg (by positivity), div_mul_comm, div_self_le_one, one_mul]
    obtain ⟨_, a, b, c⟩ := SG _ 0 _ le_rfl this u3; obtain ⟨_, d, e, f⟩ := SG un 0 (-un / κ) le_rfl (by rwa [neg_div, neg_mul, abs_neg]) u3
    --> c2 : c✝ < 3
    --> Q : ∀ (i : Fin s.z), a✝ i < b✝ i ∧ s.P ↑i = ι (a✝ i) ∧ s.Q ↑i = some (ι (b✝ i)) ∧ E ↑i / 256 % 64 = ↑(a✝ i) ∧ E ↑i / 4 % 64 = ↑(b✝ i) ∧ …
    --> e1 : ∀ (i : Fin s.z), (e✝ i).2.1 ≠ (e✝ i).2.2 ∧ max (e✝ i).2.1 (e✝ i).2.2 = b✝ i ∧ (sys L).o (ι (e✝ i).2.1) (ι (e✝ i).2.2) = ds3 oo (ι (a✝ i)) (ι (b✝ i))
    --> G : s.gr = ms fun i => ((e✝ i).1, ι (e✝ i).2.1, ι (e✝ i).2.2)
    --> d✝ : ∀ (x : Fin v) (c : ℕ), deg (ms e✝) x c = s.td (ι x) c
    --> W : Wire e✝ fun p => s.td (ι p.1) (2 * ↑p.2)
    --> V : cval vl r s.gr = ((W.N fun i => ds3 oo (ι (a✝ i)) (ι (b✝ i))) …).re
    --> g1 : ∀ (i : Fin s.z), gg ↑i % 128 = cd (src (e✝ i)) ∧ gg ↑i / 128 % 128 = cd (tgt (e✝ i)) ∧ gg ↑i / 16384 = ds3 cls (ι (a✝ i)) (ι (b✝ i))
    --> T : (∏ i, ds3 beta (ι (a✝ i)) (ι (b✝ i))) * ∏ x, HH (s.td (ι x) 0) (s.td (ι x) 2) #{i | b✝ i = x} = s.wgt (ds3 beta) HH
    --> U : w * pay c✝ s.z kr v = un;  p0 : 0 ≤ pay c✝ s.z kr v;  hw : ↑(thin s.z 0 * (c✝ % 2) + 1) * un < 1
    --> h✝¹ : c✝ = 0 ∨ 24 < s.z;  a : w✝¹ ≥ un / κ * cval vl r s.gr - et1 / et0 * 0
    --> b : Mean (signF un 0 (un / κ) s.z v fun i => if i < s.z then gg i else 0) w✝¹
    --> c : ∀ (d : Draw), signF un 0 (un / κ) s.z v (fun i => if i < s.z then gg i else 0) d < 1
    --> d : w✝ ≥ -un / κ * cval vl r s.gr - et1 / et0 * 0
    --> e : Mean (signF un 0 (-un / κ) s.z v fun i => if i < s.z then gg i else 0) w✝
    --> f : ∀ (d : Draw), signF un 0 (-un / κ) s.z v (fun i => if i < s.z then gg i else 0) d < 1  ⊢ (long)
    have m : Mean _ _ := ⟨b.1.max e.1, b.2.sup e.2, rfl⟩
    --> m : Mean (fun a => max (signF un 0 (un / κ) s.z v (fun i => if i < s.z then gg i else 0) a) (signF un 0 (-un / κ) s.z v (fun i => if i < s.z then gg i else 0) a)) (∫ (d : Draw), max (signF un 0 (un / κ) s.z v (fun i => if i < s.z then gg i else 0) d) (signF un 0 (-un / κ) s.z v (fun i => if i < s.z then gg i else 0) d) ∂law)
    --> ⊢ (long)
    refine ⟨_, ?_, fun _ => ⟨m, fun _ => max_lt (c _) (f _)⟩⟩
    --> ⊢ w * (pay c✝ s.z kr v * |cval vl r s.gr|) ≤ κ * (∫ (d : Draw), max (signF un 0 (un / κ) s.z v (fun i => if i < s.z then gg i else 0) d) (signF un 0 (-un / κ) s.z v (fun i => if i < s.z then gg i else 0) d) ∂law - 0)
    grw [b.mono m fun _ => le_max_left ..] at a; grw [e.mono m fun _ => le_max_right ..] at d
    --> a : ∫ (d : Draw), max (signF un 0 (un / κ) s.z v (fun i => if i < s.z then gg i else 0) d) (signF un 0 (-un / κ) s.z v (fun i => if i < s.z then gg i else 0) d) ∂law ≥ …
    --> d : ∫ (d : Draw), max (signF un 0 (un / κ) s.z v (fun i => if i < s.z then gg i else 0) d) (signF un 0 (-un / κ) s.z v (fun i => if i < s.z then gg i else 0) d) ∂law ≥ …
    generalize MeasureTheory.integral (G := ℝ) law _ = z at a d ⊢; rw [← mul_assoc, U]; clear * - a d B k0
    --> this : NeZero v;  z : ℝ;  a : z ≥ un / κ * cval vl r s.gr - et1 / et0 * 0
    --> d : z ≥ -un / κ * cval vl r s.gr - et1 / et0 * 0  ⊢ un * |cval vl r s.gr| ≤ κ * (z - 0)
    obtain rfl | k := k0.eq_or_lt; /-> B : |cval vl r s.gr| ≤ 0;  k0 : 0 ≤ 0;  a : z ≥ un / 0 * cval vl r s.gr - et1 / et0 * 0;  d : z ≥ -un / 0 * cval vl r s.gr - et1 / et0 * 0  ⊢ un * |cval vl r s.gr| ≤ 0 * (z - 0) -/ simp [abs_nonpos_iff.1 B]
    --> k : 0 < κ
    simp only [mul_zero, sub_zero] at a d; field_simp at a d; /-> a : un * cval vl r s.gr ≤ κ * z;  d : -(un * cval vl r s.gr) ≤ κ * z -/ obtain e | e := abs_choice (cval vl r s.gr) <;> rw [e] <;> linarith
  --> h✝¹ : c = 0 ∨ 24 < s.z;  h✝ : ¬(s.z < 11 ∧ v < 11)
  --> ⊢ Est 0 (fun d => un) κ (w * (pay c s.z kr v * |cval vl r s.gr|))
  refine .const u3 ?_; grw [sub_zero, ← B, ← U]; /-> ⊢ w * (pay c s.z kr v * |cval vl r s.gr|) ≤ |cval vl r s.gr| * (w * pay c s.z kr v) -/ linarith only
  --> h✝ : ¬(c = 0 ∨ 24 < s.z)  ⊢ (long)
  split; subst c; refine .const (by rw [r2]; nlinarith only [u3, r0, r1, u0]) ?_; rw [r2, ← U, show pay 2 = pay 1 from rfl]; /-> c2 : 2 < 3;  U : w * pay 2 s.z kr v = un;  p0 : 0 ≤ pay 2 s.z kr v;  hw : ↑(thin s.z 0 * (2 % 2) + 1) * un < 1;  h✝ : ¬(2 = 0 ∨ 24 < s.z)  ⊢ w * (pay 1 s.z kr v * (κ * ρ)) ≤ κ * (w * pay 1 s.z kr v * ρ - 0) -/ linarith only
  --> h✝ : ¬c = 2  ⊢ (long)
  obtain rfl : c = 1 := by omega
  split; refine .const u3 ?_; /-> h✝ : 16 < v ∨ thin s.z 0 + 1 < n  ⊢ w * (cf r s.z s.gr * cval vl r s.gr - et1 / et0 / 10 * (pay 1 s.z kr v * (κ * ρ))) ≤ κ * (un - 0) -/ grw [sub_zero, sub_le_self _ (by positivity), ← B, ← U, mul_comm |_|, ← F, mul_assoc, ← abs_mul, ← le_abs_self]
  --> h✝ : ¬(16 < v ∨ thin s.z 0 + 1 < n)  ⊢ (long)
  have u1 : n * un < 1 := lt_of_le_of_lt (by gcongr; omega) hw
  set m := n * w * cf r s.z s.gr / κ with hm
  have u2 : |m * cval vl r s.gr| ≤ n * un := by
    grw [hm, div_mul_eq_mul_div, mul_div_assoc, abs_mul, abs_div, B, abs_of_nonneg k0, div_self_le_one, abs_mul, F, ← U]; /-> ⊢ |↑n * w| * pay 1 s.z kr v * 1 ≤ ↑n * (w * pay 1 s.z kr v) -/ simp [abs_of_nonneg w0, mul_assoc]
  obtain ⟨μ, m1, m2⟩ : ∃ μ ≥ m * cval vl r s.gr - et1 / et0 * crd (n * un / 10), Bet (signF (n * un) (crd (n * un / 10)) m s.z v (fun i => if i < s.z then gg i else 0)) μ := by
    have z : 0 ≤ crd (n * un / 10) := by rw [r2]; /-> ⊢ 0 ≤ ↑n * un / 10 * ρ -/ positivity
    exact SG _ _ _ z u2 u1
  refine ⟨_, ?_, fun _ => m2.thin n0⟩
  --> ⊢ w * (cf r s.z s.gr * cval vl r s.gr - et1 / et0 / 10 * (pay 1 s.z kr v * (κ * ρ))) ≤ κ * (↑1 / ↑n * μ - 0)
  grw [← m1.le, hm, r2, ← U, sub_zero]; obtain rfl | k := k0.eq_or_lt; simp [abs_nonpos_iff.1 B]; apply Eq.le; push_cast; /-> k : 0 < κ  ⊢ … = κ * (1 / ↑n * (↑n * w * cf r s.z s.gr / κ * cval vl r s.gr - et1 / et0 * (↑n * (w * pay 1 s.z kr v) / 10 * ρ))) -/ field_simp
set_option maxHeartbeats 1000000 in
seal runF stepF in
theorem Rep.run (R : Rep r s v E ps ow tg) (C : s.Reach r kr) (B : Bun s m n σ) (I : s.z + t = l ∧ v + t + 2 * (m + n) ≤ l + 1 ∧ 214 ≤ f + 4 * v) {O} (o : ∀ c < 4, O c = Hub.mk (s.oc s.opn c)) :
    Est 0 (runF f w c (em l) 0 s.z v t m n σ O E) (s.wgt (ds3 beta) HH * Bd (em l) t m n σ) (w * ev (FP r c l) (s.St t)) := by
  induction f using Nat.strong_induction_on generalizing s v E ps ow tg m n σ t O with | _ f ih
  --> ih : ∀ m < f, ∀ {s : Cfg (Site L)} {E ps ow tg : ℕ → ℕ} {v m_1 n t σ : ℕ}, Rep r s v E ps ow tg → Cfg.Reach r kr s → Bun s m_1 n σ → s.z + t = l ∧ v + t + 2 * (m_1 + n) ≤ l + 1 ∧ 214 ≤ m + 4 * v → ∀ {O : ℕ → ℕ}, (∀ c < 4, O c = Hub.mk (s.oc s.opn c)) → Est 0 (runF m w c (Numerics.em l) 0 s.z v t m_1 n σ O E) (s.wgt (ds3 beta) HH * Bd (Numerics.em l) t m_1 n σ) (w * (ev (FP r c l)) (s.St t))
  rw [show runF f w c _ 0 _ v t m n σ O E = runF f w c (em l) 0 s.z v t m n σ (Hub.mk <| s.oc s.opn ·) E by unfold runF; simp [o]]; clear o O
  --> ⊢ Est 0 (runF f w c (Numerics.em l) 0 s.z v t m n σ (fun x => Hub.mk (s.oc s.opn x)) E) … (w * (ev (FP r c l)) (s.St t))
  have l2 := LL_le; have v0 := (R.W 0).2.1.pos
  --> l2 : LL ≤ 50;  v0 : 0 < v
  obtain ⟨he, lv, e1⟩ : em l < 2 ∧ live (em l) t m n = 1 ∧ (0 < em l → 24 < l) := by clear * - I l1 v0; grind [Numerics.em, live]
  generalize em l = e at *
  --> e : ℕ
  --> ih : ∀ m < f, ∀ {s : Cfg (Site L)} {E ps ow tg : ℕ → ℕ} {v m_1 n t σ : ℕ}, Rep r s v E ps ow tg → Cfg.Reach r kr s → Bun s m_1 n σ → … → ∀ {O : ℕ → ℕ}, … → Est 0 (runF m w c e 0 s.z v t m_1 n σ O E) (s.wgt (ds3 beta) HH * Bd e t m_1 n σ) (w * (ev (FP r c l)) (s.St t))
  --> he : e < 2;  lv : live e t m n = 1;  e1 : 0 < e → 24 < l
  --> ⊢ Est 0 (runF f w c e 0 s.z v t m n σ (fun x => Hub.mk (s.oc s.opn x)) E) (s.wgt (ds3 beta) HH * Bd e t m n σ) (w * (ev (FP r c l)) (s.St t))
  have op : #s.opn = 2 * (m + n) := by have := B.1; rw [C.wf.card subset_rfl]; /-> this : s.cnt s.opn 0 = m ∧ s.cnt s.opn 1 = m ∧ s.cnt s.opn 2 = n ∧ s.cnt s.opn 3 = n  ⊢ s.cnt s.opn 0 + s.cnt s.opn 1 + s.cnt s.opn 2 + s.cnt s.opn 3 = 2 * (m + n) -/ omega
  set κ := s.wgt (ds3 beta) HH with hκ
  --> ⊢ Est 0 … (κ * Bd e t m n σ) (w * (ev (FP r c l)) (s.St t))
  have k0 : 0 ≤ κ := mul_nonneg (prod_nonneg fun i _ => by cases s.Q i <;> simp [ds3, beta_nonneg h]) (prod_nonneg fun _ _ => HH_pos h g ..)
  obtain ⟨d0, d1, d2⟩ := h.dp t (by omega) m (by omega) n (by omega) σ (by obtain ⟨-, -, -, _, -, -, rfl⟩ := B; unfold bun; split <;> omega) e he
  --> d0 : 0 ≤ Bd e t m n σ;  d1 : Bd e 0 0 0 σ = 1
  --> d2 : m + n = 0 ∨ need e (spin m n σ) t m n σ ≤ Bd e t m n σ ∧ (0 < e ∧ 0 < Zs e (spin m n σ) t m n ∨ Bd e t m n σ = Zs e (spin m n σ) t m n)
  by_cases z : m + n = 0
  --> z : m + n = 0
  · obtain ⟨rfl, rfl⟩ := Nat.add_eq_zero_iff.1 z; obtain _ | f := f; omega
    --> B : Bun s 0 0 σ;  lv : live e t 0 0 = 1;  op : #s.opn = 2 * (0 + 0);  d0 : 0 ≤ Bd e t 0 0 σ
    --> d2 : 0 + 0 = 0 ∨ need e (spin 0 0 σ) t 0 0 σ ≤ Bd e t 0 0 σ ∧ (0 < e ∧ 0 < Zs e (spin 0 0 σ) t 0 0 ∨ Bd e t 0 0 σ = Zs e (spin 0 0 σ) t 0 0)
    --> z : 0 + 0 = 0;  ih : ∀ m < f + 1, …
    --> I : s.z + t = l ∧ v + t + 2 * (0 + 0) ≤ l + 1 ∧ 214 ≤ f + 1 + 4 * v
    --> ⊢ Est 0 (runF (f + 1) w c e 0 s.z v t 0 0 σ (fun x => Hub.mk (s.oc s.opn x)) E) (κ * Bd e t 0 0 σ) (w * (ev (FP r c l)) (s.St t))
    simp only [runF_eq, if_true]; split <;> rename_i e
    --> he : e✝ < 2;  e1 : 0 < e✝ → 24 < l;  d1 : Bd e✝ 0 0 0 σ = 1;  lv : live e✝ t 0 0 = 1
    --> d0 : 0 ≤ Bd e✝ t 0 0 σ
    --> d2 : 0 + 0 = 0 ∨ need e✝ (spin 0 0 σ) t 0 0 σ ≤ Bd e✝ t 0 0 σ ∧ (0 < e✝ ∧ 0 < Zs e✝ (spin 0 0 σ) t 0 0 ∨ Bd e✝ t 0 0 σ = Zs e✝ (spin 0 0 σ) t 0 0)
    --> ih : ∀ m < f + 1, ∀ {s : Cfg (Site L)} {E ps ow tg : ℕ → ℕ} {v m_1 n t σ : ℕ}, Rep r s v E ps ow tg → Cfg.Reach r kr s → Bun s m_1 n σ → … → ∀ {O : ℕ → ℕ}, … → Est 0 (runF m w c e✝ 0 s.z v t m_1 n σ O E) (s.wgt (ds3 beta) HH * Bd e✝ t m_1 n σ) (w * (ev (FP r c l)) (s.St t))
    --> e : t = 0  ⊢ Est 0 (fun d => finF w c s.z v E d) (κ * Bd e✝ t 0 0 σ) (w * (ev (FP r c l)) (s.St t))
    · simpa [e, d1, (C.closed (card_eq_zero.1 op)).1, show s.z = l by omega] using R.fin h hL g w0 c2 l1 hw C (card_eq_zero.1 op) (by omega) (by omega)
    --> he : e✝ < 2;  e1 : 0 < e✝ → 24 < l;  d1 : Bd e✝ 0 0 0 σ = 1;  lv : live e✝ t 0 0 = 1
    --> d0 : 0 ≤ Bd e✝ t 0 0 σ
    --> d2 : 0 + 0 = 0 ∨ need e✝ (spin 0 0 σ) t 0 0 σ ≤ Bd e✝ t 0 0 σ ∧ (0 < e✝ ∧ 0 < Zs e✝ (spin 0 0 σ) t 0 0 ∨ Bd e✝ t 0 0 σ = Zs e✝ (spin 0 0 σ) t 0 0)
    --> ih : ∀ m < f + 1, ∀ {s : Cfg (Site L)} {E ps ow tg : ℕ → ℕ} {v m_1 n t σ : ℕ}, Rep r s v E ps ow tg → Cfg.Reach r kr s → Bun s m_1 n σ → … → ∀ {O : ℕ → ℕ}, … → Est 0 (runF m w c e✝ 0 s.z v t m_1 n σ O E) (s.wgt (ds3 beta) HH * Bd e✝ t m_1 n σ) (w * (ev (FP r c l)) (s.St t))
    --> e : ¬t = 0  ⊢ Est 0 (fun d => 0) (κ * Bd e✝ t 0 0 σ) (w * (ev (FP r c l)) (s.St t))
    exact .const one_pos (by simp [C.dead (card_eq_zero.1 op) (fun _ => (FP_supp · |>.2.1)) e])
  --> z : ¬m + n = 0
  have u : s.opn ⊆ range 51 := (filter_subset ..).trans (by simp; /-> ⊢ s.z ≤ 51 -/ omega)
  obtain ⟨s0, p0, p1, π, p2, p3, p4⟩ := B.piv u z rfl
  --> s0 : σ < 25
  --> p0 : piv m n σ ((fun c => Hub.mk (s.oc s.opn c)) 0) ((fun c => Hub.mk (s.oc s.opn c)) 1) ((fun c => Hub.mk (s.oc s.opn c)) 2) ((fun c => Hub.mk (s.oc s.opn c)) 3) < 4
  --> p1 : spin m n σ = piv m n σ ((fun c => Hub.mk (s.oc s.opn c)) 0) ((fun c => Hub.mk (s.oc s.opn c)) 1) ((fun c => Hub.mk (s.oc s.opn c)) 2) ((fun c => Hub.mk (s.oc s.opn c)) 3) / 2
  --> π : ℕ
  --> p2 : π ∈ s.oc s.opn (piv m n σ ((fun c => Hub.mk (s.oc s.opn c)) 0) ((fun c => Hub.mk (s.oc s.opn c)) 1) ((fun c => Hub.mk (s.oc s.opn c)) 2) ((fun c => Hub.mk (s.oc s.opn c)) 3))
  --> p3 : hi (Hub.mk (s.oc s.opn (piv m n σ ((fun c => Hub.mk (s.oc s.opn c)) 0) ((fun c => Hub.mk (s.oc s.opn c)) 1) ((fun c => Hub.mk (s.oc s.opn c)) 2) ((fun c => Hub.mk (s.oc s.opn c)) 3)))) = π
  generalize hp : Numerics.piv .. = p at *
  --> p : ℕ
  --> hp : piv m n σ ((fun c => Hub.mk (s.oc s.opn c)) 0) ((fun c => Hub.mk (s.oc s.opn c)) 1) ((fun c => Hub.mk (s.oc s.opn c)) 2) ((fun c => Hub.mk (s.oc s.opn c)) 3) = p
  --> p0 : p < 4;  p1 : spin m n σ = p / 2;  p2 : π ∈ s.oc s.opn p;  p3 : hi (Hub.mk (s.oc s.opn p)) = π
  --> p4 : (0 < if p / 2 = 0 then σ / 5 else σ % 5) → ∃ U, U = {i ∈ s.opn | s.P i = s.P π} ∧ hi (Hub.mk (s.oc U p)) = π ∧ s.cnt U 0 + s.cnt U 1 = σ / 5 ∧ s.cnt U 2 + s.cnt U 3 = σ % 5
  obtain ⟨d2, d3⟩ := d2.resolve_left z; rw [p1] at d2 d3; rw [need] at d2
  --> d2 : Z0 0 e (p / 2) t m n / ∑ i ∈ range (rt e (p / 2) t m n σ + 1), rq e (p / 2) t m n σ ^ i ≤ Bd e t m n σ
  --> d3 : 0 < e ∧ 0 < Zs e (p / 2) t m n ∨ Bd e t m n σ = Zs e (p / 2) t m n
  have q1 (k : 0 < rt e (p / 2) t m n σ) : 0 < rq e (p / 2) t m n σ := by clear * - k; grind [rt]
  have q2 (k) := (ite_ne_right_iff.1 (q1 k).ne').1
  --> q2 : 0 < rt e (p / 2) t m n σ → 0 < e ∧ (0 < if p / 2 = 0 then σ / 5 else σ % 5) ∧ 0 < Z0 0 e (p / 2) t m n
  have Z : Z0 0 e (p / 2) t m n ≤ Zs e (p / 2) t m n := by
    obtain k | k := e.eq_zero_or_pos; /-> k : e = 0 -/ exacts [by simpa [show rt e (p / 2) t m n σ = 0 by omega, d3.resolve_left (by omega)] using d2, (if_neg k.ne').ge]
  let Y := SJ s (t / 2 + m + n + 1) s.opn π fun k j J => mas s e t m n k j J * ∑ x, ∏ i ∈ J, ds3 beta (s.P i) x
  have Y1 (k : 0 < rt e (p / 2) t m n σ) : Y ≤ Zs e (p / 2) t m n * (1 - rq e (p / 2) t m n σ) := by
    obtain ⟨U, a, b, c⟩ := p4 (q2 k).2.1; have o := B.1; have a1 : U ⊆ s.opn := a ▸ filter_subset ..
    --> c2 : c✝ < 3;  hw : ∀ v < 52, ↑(thin l 0 * (c✝ % 2) + 1) * (w * pay c✝ l kr v) < 1
    --> ih : ∀ m < f, ∀ {s : Cfg (Site L)} {E ps ow tg : ℕ → ℕ} {v m_1 n t σ : ℕ}, Rep r s v E ps ow tg → Cfg.Reach r kr s → Bun s m_1 n σ → … → ∀ {O : ℕ → ℕ}, … → Est 0 (runF m w c✝ e 0 s.z v t m_1 n σ O E) … (w * (ev (FP r c✝ l)) (s.St t))
    --> U : Finset ℕ;  a : U = {i ∈ s.opn | s.P i = s.P π};  b : hi (Hub.mk (s.oc U p)) = π
    --> c : s.cnt U 0 + s.cnt U 1 = σ / 5 ∧ s.cnt U 2 + s.cnt U 3 = σ % 5
    --> o : s.cnt s.opn 0 = m ∧ s.cnt s.opn 1 = m ∧ s.cnt s.opn 2 = n ∧ s.cnt s.opn 3 = n
    rw [rq, if_pos (q2 k), Zs, if_neg (q2 k).1.ne', sub_sub_cancel, mul_div_cancel₀ _ (q2 k).2.2.ne', Z0, if_pos lv]
    --> ⊢ Y ≤ ZZ 1 e (p / 2) t m n m n + ZZ 2 e (p / 2) t m n (σ / 5 + 26) (σ % 5 + 26)
    grw [← ZZ_le h g he C.wf subset_rfl (p3 ▸ p2) (by unfold Ok; omega) (by omega) p0 u 1, ← ZZ_le h g he C.wf a1 (by rw [b]; simpa [Cfg.oc, a] using p2) (by unfold Ok; omega) (by omega) p0 u 2]
    --> ⊢ Y ≤ (SJ s (t / 2 + m + n + 1) s.opn (hi (Hub.mk (s.oc s.opn p))) fun k j J => mas s e t m n k j J * Nn 1 #J) + SJ s (t / 2 + m + n + 1) U (hi (Hub.mk (s.oc U p))) fun k j J => mas s e t m n k j J * Nn 2 #J
    simp only [Y, SJ, b, p3]; rw [← inter_eq_right.2 (powerset_mono.2 a1)]; simp only [← sum_ite_mem, ← sum_add_distrib]; gcongr 3 with k _ j _ J z
    --> k : ℕ;  a✝¹ : k ∈ range (t / 2 + m + n + 1);  j : ℕ;  a✝ : j ∈ range (t / 2 + m + n + 1)
    --> J : Finset ℕ;  z : J ∈ s.opn.powerset
    --> ⊢ (if π ∈ J ∧ s.Fit J k j then mas s e t m n k j J * ∑ x, ∏ i ∈ J, ds3 beta (s.P i) x else 0) ≤ (if π ∈ J ∧ s.Fit J k j then mas s e t m n k j J * Nn 1 #J else 0) + if J ∈ U.powerset then if π ∈ J ∧ s.Fit J k j then mas s e t m n k j J * Nn 2 #J else 0 else 0
    rw [mem_powerset] at z; split; swap; /-> z : J ⊆ s.opn;  h✝ : ¬(π ∈ J ∧ s.Fit J k j)  ⊢ 0 ≤ 0 + if J ∈ U.powerset then 0 else 0 -/ simp
    --> z : J ⊆ s.opn;  h✝ : π ∈ J ∧ s.Fit J k j
    --> ⊢ … ≤ mas s e t m n k j J * Nn 1 #J + if J ∈ U.powerset then mas s e t m n k j J * Nn 2 #J else 0
    have : 0 ≤ mas s e t m n k j J := mul_nonneg (by positivity) (TB_pos h g he ..)
    grw [mass_le hL h s.P ‹π ∈ J ∧ _›.1 (by have := card_le_card z; /-> this : #J ≤ #s.opn  ⊢ #J < 51 -/ omega)]
    --> ⊢ mas s e t m n k j J * (Nn 1 #J + if ∀ j ∈ J, s.P j = s.P π then Nn 2 #J else 0) ≤ …
    simp only [show J ∈ U.powerset ↔ ∀ j ∈ J, s.P j = s.P π by simp +contextual [a, subset_iff, subset_iff.1 z], mul_add, mul_ite, mul_zero]; /-> ⊢ (mas s e t m n k j J * Nn 1 #J + if ∀ j ∈ J, s.P j = s.P π then mas s e t m n k j J * Nn 2 #J else 0) ≤ mas s e t m n k j J * Nn 1 #J + if ∀ j ∈ J, s.P j = s.P π then mas s e t m n k j J * Nn 2 #J else 0 -/ rfl
  set V := w * ev (FP r c l) (s.St t) with hV
  --> ⊢ Est 0 (runF f w c e 0 s.z v t m n σ (fun x => Hub.mk (s.oc s.opn x)) E) (κ * Bd e t m n σ) V
  have V0 (k : 0 < e) : 0 ≤ V := mul_nonneg w0 (le_trans (by simp) ((C.wf.pos t).le (f := 0) fun _ _ => by rw [FP, if_pos (.inr (e1 k))]; /-> k : 0 < e;  x✝¹ : Gr (Site L);  x✝ : ∀ x ∈ s.X, ∀ (o : ℕ), deg x✝¹ x o = s.td x o  ⊢ 0 x✝¹ ≤ pay c l (rdeg x✝¹ r) #(cpt x✝¹ r) * |cv0 r x✝¹| -/ exact mul_nonneg (pay_pos h l1 ..) (abs_nonneg _)))
  let T (f tr) := runF f w c e tr s.z v t m n σ (Hub.mk <| s.oc s.opn ·) E
  have S (f' tr b) (k : f' < f ∧ f ≤ f' + 4) (a : Bet (fun d => if tr < rt e (p / 2) t m n σ then T f' (tr + 1) d else 0) b) : Est b (T (f' + 1) tr) (κ * Zs e (p / 2) t m n) (V - b * κ * Y) := by
    simp only [T, runF_eq, hp, if_neg z]
    refine (step_est h g he hL R (by omega) C.wf B (p3 ▸ p2) (by omega) p0 u lv Z a κ (fun k j J x => (if x ∈ s.Xᶜ then w * s.Go (FP r c l) t J x k j else 0) - b * κ * (mas s e t m n k j J * ∏ i ∈ J, ds3 beta (s.P i) x))
      (fun k j J a x b => ?_) fun k j J j1 j2 j3 x x1 => ?_).mono rfl ?_
    --> a✝ : Bet (fun d => if tr < rt e (p / 2) t m n σ then T f' (tr + 1) d else 0) b✝;  k j : ℕ
    --> J : Finset ℕ;  a : J ⊆ s.opn;  x : Site L;  b : ∏ i ∈ J, ds3 beta (s.P i) x = 0
    --> ⊢ (if x ∈ s.Xᶜ then w * s.Go (FP r c l) t J x k j else 0) - b✝ * κ * (mas s e t m n k j J * ∏ i ∈ J, ds3 beta (s.P i) x) = 0
    · obtain ⟨i, c, d⟩ := prod_eq_zero_iff.1 b; have := mem_range.1 (mem_filter.1 (a c)).1
      --> c2 : c✝ < 3;  hw : ∀ v < 52, ↑(thin l 0 * (c✝ % 2) + 1) * (w * pay c✝ l kr v) < 1
      --> ih : ∀ m < f, ∀ {s : Cfg (Site L)} {E ps ow tg : ℕ → ℕ} {v m_1 n t σ : ℕ}, Rep r s v E ps ow tg → Cfg.Reach r kr s → Bun s m_1 n σ → … → ∀ {O : ℕ → ℕ}, … → Est 0 (runF m w c✝ e 0 s.z v t m_1 n σ O E) … (w * (ev (FP r c✝ l)) (s.St t))
      --> hV : V = w * (ev (FP r c✝ l)) (s.St t);  i : ℕ;  c : i ∈ J;  d : ds3 beta (s.P i) x = 0
      --> this : i < s.z  ⊢ (if x ∈ s.Xᶜ then w * s.Go (FP r c✝ l) t J x k j else 0) - … = 0
      rw [b, Cfg.Go, Cfg.Nx, St_null (fun _ k e a b => (FP_supp k).2.2 e a b (funext fun _ => norm_le_zero_iff.1 ((oo_le h ..).1.trans b.le))) (i := i) (x := x)] <;> simp [Cfg.next, this, c, d, Nat.lt_add_right]
    swap
    --> ⊢ V - b * κ * Y ≤ SJ s (t / 2 + m + n + 1) s.opn (hi (Hub.mk (s.oc s.opn p))) fun k j J => ∑ x, ((if x ∈ s.Xᶜ then w * s.Go (FP r c l) t J x k j else 0) - b * κ * (mas s e t m n k j J * ∏ i ∈ J, ds3 beta (s.P i) x))
    · rw [hV, C.wf.step (fun _ => (FP_supp · |>.1)) (K := t / 2 + m + n + 1) (by omega) (mem_filter.1 p2).1]
      --> ⊢ (w * ∑ k ∈ range (t / 2 + m + n + 1), ∑ j ∈ range (t / 2 + m + n + 1), ∑ J ∈ s.opn.powerset, if π ∈ J ∧ s.Fit J k j then ∑ x ∈ s.Xᶜ, s.Go (fun x => FP r c l x) t J x k j else 0) - b * κ * Y ≤ …
      simp only [Y, SJ, p3, Fintype.sum_ite_mem, ← sum_filter (s := powerset _), sum_sub_distrib, Finset.mul_sum]; rfl
    --> k j : ℕ;  J : Finset ℕ;  j1 : J ⊆ s.opn;  j2 : J.Nonempty;  j3 : s.Fit J k j;  x : ℕ
    --> x1 : Box (v + 1) x  ⊢ (long)
    have x2 : hit v x E 51 0 = 1 ↔ dec r x ∈ s.X := by
      have this (n i) : hit v x E n i = 1 ↔ ∃ j < v, i ≤ j ∧ j < i + n ∧ E j / 16384 = x := by clear * -; fun_induction hit <;> grind
      simp [this, R.X, R.get (by omega)]; refine exists_congr fun i => and_congr_right fun k => ?_
      --> j3 : s.Fit J k✝ j;  i : ℕ;  k : i < v  ⊢ i < 51 ∧ ps i = x ↔ dec r (ps i) = dec r x
      rw [(ds3_dec hL (.mono (f := v) (by simpa [k] using R.P i)) x1.mono).2]; /-> ⊢ i < 51 ∧ ps i = x ↔ ps i = x -/ omega
    simp only [x2, mem_compl, ite_not]; split <;> rename_i x3
    --> x3 : dec r x ∈ s.X
    --> ⊢ Est b (fun d => 0) (κ * mas s e t m n k j J * ∏ i ∈ J, ds3 beta (s.P i) (dec r x)) (0 - b * κ * (mas s e t m n k j J * ∏ i ∈ J, ds3 beta (s.P i) (dec r x)))
    exact .const one_pos (by linarith)
    --> x3 : dec r x ∉ s.X  ⊢ (long)
    refine (?_ : Est 0 _ _ (w * s.Go (FP r c l) t J (dec r x) k j)).imp fun _ k => ⟨by linarith only [k.1], k.2⟩
    let z1 := s.z + (k - s.cnt J 1); let z2 := z1 + (k - s.cnt J 0)
    have N (o l n e) := oc_next j1 (dec r x) (k - s.cnt J 1) (k - s.cnt J 0) (j - s.cnt J 3) (j - s.cnt J 2) o l n e
    have N := And.intro (N 0 s.z (k - s.cnt J 1) ?_) (And.intro (N 1 z1 (k - s.cnt J 0) ?_) (And.intro (N 2 z2 (j - s.cnt J 3) ?_) (N 3 (z2 + (j - s.cnt J 3)) (j - s.cnt J 2) ?_)))
    rotate_left; /-> ⊢ s.z ≤ s.z ∧ ∀ i ≥ s.z, i < s.z + (k - s.cnt J 1 + (k - s.cnt J 0) + (j - s.cnt J 3) + (j - s.cnt J 2)) ∧ colr (i - s.z) (k - s.cnt J 1) (k - s.cnt J 0) (j - s.cnt J 3) = 0 ↔ s.z ≤ i ∧ i < s.z + (k - s.cnt J 1) -/ iterate 4 (simp only [z1, z2, colr]; clear * -; grind)
    have j4 (c) : s.cnt J c ≤ s.cnt s.opn c := card_le_card (filter_subset_filter _ j1)
    replace j4 := And.intro (j4 0) (And.intro (j4 1) (And.intro (j4 2) (j4 3))); simp only [B.1, z1, z2] at j4 N
    --> j4 : s.cnt J 0 ≤ m ∧ s.cnt J 1 ≤ m ∧ s.cnt J 2 ≤ n ∧ s.cnt J 3 ≤ n  ⊢ (long)
    have j5 := (C.wf.sum4 j1).2 ▸ j2.card_pos
    --> j5 : 0 < s.cnt J 0 + s.cnt J 1 + (s.cnt J 2 + s.cnt J 3)  ⊢ (long)
    rw [mas, TB, Cfg.Go, Cfg.Nx, (C.wf.sum4 j1).1]; split <;> rename_i y
    swap; /-> y : ¬(s.cnt J 0 + s.cnt J 1 ≤ 2 * min k m ∧ s.cnt J 2 + s.cnt J 3 ≤ 2 * min j n ∧ 2 * (k + j) ≤ t + (s.cnt J 0 + s.cnt J 1 + (s.cnt J 2 + s.cnt J 3)) ∧ t + 2 * (m + n) ≤ LL)  ⊢ (long) -/ exact .zero (by simp) (by rw [if_neg (by clear * - y j3 j4 I l1 v0; omega)]; /-> ⊢ w * 0 ≤ 0 -/ simp)
    --> y : s.cnt J 0 + s.cnt J 1 ≤ 2 * min k m ∧ s.cnt J 2 + s.cnt J 3 ≤ 2 * min j n ∧ 2 * (k + j) ≤ t + (s.cnt J 0 + s.cnt J 1 + (s.cnt J 2 + s.cnt J 3)) ∧ t + 2 * (m + n) ≤ LL
    --> ⊢ (long)
    rw [if_pos (by clear * - y j3; omega), show t - _ = t + (s.cnt J 0 + s.cnt J 1 + (s.cnt J 2 + s.cnt J 3)) - 2 * (k + j) by clear * - y j3; omega, show s.z + _ + _ + _ + _ = (s.go J (dec r x) k j).z by simp only [Cfg.go, Cfg.next, add_assoc]]
    refine (ih f' ‹f' < f ∧ _›.1 (R.next C.wf j1 x1 x3 _ _ _ _) (C.step j1 j2 x3 j3) ⟨?_, dec r x, s.z, _, fun i _ => ?_, rfl, ?_⟩ ?_ fun c _ => ?_).smul (inv_nonneg.2 ?_) ?_ (mul_left_comm ..).le
    · clear * - N j3 j4; omega
    --> i : ℕ
    --> x✝ : i < (s.next J (dec r x) (k - s.cnt J 1) (k - s.cnt J 0) (j - s.cnt J 3) (j - s.cnt J 2)).z
    --> ⊢ (s.next J (dec r x) (k - s.cnt J 1) (k - s.cnt J 0) (j - s.cnt J 3) (j - s.cnt J 2)).P i = dec r x ↔ s.z ≤ i
    · have := C.wf i; clear * - this x3; /-> this : i < s.z → s.C i < 4 ∧ s.P i ∈ s.X ∧ ∀ (y : Site L), s.Q i = some y → y ∈ s.X -/ grind [Cfg.next]
    · simp only [N]; clear * - j3; /-> ⊢ bun (2 * k - (s.cnt J 0 + s.cnt J 1)) (2 * j - (s.cnt J 2 + s.cnt J 3)) = bun (k - s.cnt J 1 + (k - s.cnt J 0)) (j - s.cnt J 3 + (j - s.cnt J 2)) -/ congr 1 <;> omega
    --> ⊢ (s.next J (dec r x) (k - s.cnt J 1) (k - s.cnt J 0) (j - s.cnt J 3) (j - s.cnt J 2)).z + (t + (s.cnt J 0 + s.cnt J 1 + (s.cnt J 2 + s.cnt J 3)) - 2 * (k + j)) = l ∧ v + 1 + (t + (s.cnt J 0 + s.cnt J 1 + (s.cnt J 2 + s.cnt J 3)) - 2 * (k + j)) + 2 * (m + k - (s.cnt J 0 + s.cnt J 1) + (n + j - (s.cnt J 2 + s.cnt J 3))) ≤ l + 1 ∧ 214 ≤ f' + 4 * (v + 1)
    · dsimp only [Cfg.next]; have := ‹f' < f ∧ _›; clear * - y j3 j5 I this; /-> this : f' < f ∧ f ≤ f' + 4  ⊢ s.z + (k - s.cnt J 1 + (k - s.cnt J 0) + (j - s.cnt J 3) + (j - s.cnt J 2)) + … = l ∧ … -/ omega
    --> c2 : c✝ < 3;  hw : ∀ v < 52, ↑(thin l 0 * (c✝ % 2) + 1) * (w * pay c✝ l kr v) < 1
    --> ih : ∀ m < f, ∀ {s : Cfg (Site L)} {E ps ow tg : ℕ → ℕ} {v m_1 n t σ : ℕ}, Rep r s v E ps ow tg → Cfg.Reach r kr s → Bun s m_1 n σ → … → ∀ {O : ℕ → ℕ}, … → Est 0 (runF m w c✝ e 0 s.z v t m_1 n σ O E) … (w * (ev (FP r c✝ l)) (s.St t))
    --> hV : V = w * (ev (FP r c✝ l)) (s.St t);  x✝ : c < 4  ⊢ (long)
    · interval_cases c <;> simp only [N] <;> simp only [Cfg.go, Cfg.next, add_assoc] <;> rfl
    --> ⊢ 0 ≤ ↑(k - s.cnt J 1).factorial * ↑(k - s.cnt J 0).factorial * ↑(j - s.cnt J 3).factorial * ↑(j - s.cnt J 2).factorial
    · positivity
    rw [← Cfg.go, C.wf.wgt_go j1 x3 j3, (C.wf.sum4 j1).2, hκ]; ring
  have K (i) : ∀ tr f', tr + i = rt e (p / 2) t m n σ → f' + tr = f → Est 0 (T f' tr) (κ * Zs e (p / 2) t m n) (V * ∑ j ∈ range (i + 1), rq e (p / 2) t m n σ ^ j) := by
    have r3 : rt e (p / 2) t m n σ < 4 ∧ 4 < f := ⟨by clear * -; grind [rt], by omega⟩
    clear_value T V Y κ; clear * - r3 S V0 Y1 q1 q2 Z k0
    induction i <;> rintro tr (_ | f') a b <;> try omega
    --> tr f' : ℕ;  a : tr + 0 = rt e (p / 2) t m n σ;  b : f' + 1 + tr = f
    --> ⊢ Est 0 (T (f' + 1) tr) (κ * Zs e (p / 2) t m n) (V * ∑ j ∈ range (0 + 1), rq e (p / 2) t m n σ ^ j)
    · simpa using S f' tr 0 (by omega) (by simp [← a, Bet, Mean.const])
    --> a✝ : ∀ (tr f' : ℕ), tr + n✝ = rt e (p / 2) t m n σ → f' + tr = f → Est 0 (T f' tr) (κ * Zs e (p / 2) t m n) (V * ∑ j ∈ range (n✝ + 1), rq e (p / 2) t m n σ ^ j)
    --> tr f' : ℕ;  a : tr + (n✝ + 1) = rt e (p / 2) t m n σ;  b : f' + 1 + tr = f
    --> ⊢ Est 0 (T (f' + 1) tr) (κ * Zs e (p / 2) t m n) (V * ∑ j ∈ range (n✝ + 1 + 1), rq e (p / 2) t m n σ ^ j)
    rename_i i ih; obtain ⟨μ, x, y⟩ := ih (tr + 1) f' (by omega) (by omega)
    --> ih : ∀ (tr f' : ℕ), tr + i = rt e (p / 2) t m n σ → f' + tr = f → Est 0 (T f' tr) (κ * Zs e (p / 2) t m n) (V * ∑ j ∈ range (i + 1), rq e (p / 2) t m n σ ^ j)
    --> a : tr + (i + 1) = rt e (p / 2) t m n σ;  μ : ℝ
    --> x : V * ∑ j ∈ range (i + 1), rq e (p / 2) t m n σ ^ j ≤ κ * Zs e (p / 2) t m n * (μ - 0)
    --> y : κ * Zs e (p / 2) t m n ≠ 0 → Bet (T f' (tr + 1)) μ
    --> ⊢ Est 0 (T (f' + 1) tr) (κ * Zs e (p / 2) t m n) (V * ∑ j ∈ range (i + 1 + 1), rq e (p / 2) t m n σ ^ j)
    have k : 0 < rt e (p / 2) t m n σ := by omega
    have q := q1 k; have v := V0 (q2 k).1; have z := (q2 k).2.2.trans_le Z; have s := geom_sum_pos q.le i.succ_ne_zero
    --> q : 0 < rq e (p / 2) t m n σ;  v : 0 ≤ V;  z : 0 < Zs e (p / 2) t m n
    --> s : 0 < ∑ i ∈ range i.succ, rq e (p / 2) t m n σ ^ i
    obtain rfl | k1 := k0.eq_or_lt; exact .zero (by simp) (by simp [show V = 0 by nlinarith])
    --> k1 : 0 < κ
    obtain ⟨ν, c, d⟩ := S f' tr μ (by omega) (by simpa [← a] using y (by positivity))
    --> ν : ℝ;  c : V - μ * κ * Y ≤ κ * Zs e (p / 2) t m n * (ν - μ)
    --> d : κ * Zs e (p / 2) t m n ≠ 0 → Bet (T (f' + 1) tr) ν
    rw [sub_zero] at x; have := nonneg_of_mul_nonneg_right (le_trans (by positivity) x) (by positivity)
    --> x : V * ∑ j ∈ range (i + 1), rq e (p / 2) t m n σ ^ j ≤ κ * Zs e (p / 2) t m n * μ;  this : 0 ≤ μ
    refine ⟨ν, ?_, d⟩; grw [Y1 k] at c; rw [geom_sum_succ]; /-> c : V - μ * κ * (Zs e (p / 2) t m n * (1 - rq e (p / 2) t m n σ)) ≤ κ * Zs e (p / 2) t m n * (ν - μ)  ⊢ V * (rq e (p / 2) t m n σ * ∑ i ∈ range (i + 1), rq e (p / 2) t m n σ ^ i + 1) ≤ κ * Zs e (p / 2) t m n * (ν - 0) -/ nlinarith only [x, q, c]
  specialize K _ 0 f (zero_add _) rfl
  --> K : Est 0 (T f 0) (κ * Zs e (p / 2) t m n) (V * ∑ j ∈ range (rt e (p / 2) t m n σ + 1), rq e (p / 2) t m n σ ^ j)
  obtain ⟨a, b⟩ | a := d3; swap
  --> a : Bd e t m n σ = Zs e (p / 2) t m n
  · refine K.mono (by rw [a]) ?_
    --> ⊢ V ≤ V * ∑ j ∈ range (rt e (p / 2) t m n σ + 1), rq e (p / 2) t m n σ ^ j
    obtain k | k := (rt e (p / 2) t m n σ).eq_zero_or_pos; /-> k : rt e (p / 2) t m n σ = 0 -/ simp [k]
    --> k : rt e (p / 2) t m n σ > 0
    have := q1 k; /-> this : 0 < rq e (p / 2) t m n σ -/ exact le_mul_of_one_le_right (V0 (q2 k).1) (by simp [sum_range_succ']; /-> ⊢ 0 ≤ ∑ k ∈ range (rt e (p / 2) t m n σ), rq e (p / 2) t m n σ ^ (k + 1) -/ positivity)
  --> a : 0 < e;  b : 0 < Zs e (p / 2) t m n
  obtain ⟨μ, x, y⟩ := K
  --> μ : ℝ
  --> x : V * ∑ j ∈ range (rt e (p / 2) t m n σ + 1), rq e (p / 2) t m n σ ^ j ≤ κ * Zs e (p / 2) t m n * (μ - 0)
  --> y : κ * Zs e (p / 2) t m n ≠ 0 → Bet (T f 0) μ
  have s : 0 < ∑ j ∈ range (rt e (p / 2) t m n σ + 1), rq e (p / 2) t m n σ ^ j := by
    obtain k | k := (rt e (p / 2) t m n σ).eq_zero_or_pos; exacts [by simp [k], geom_sum_pos (q1 k).le (by simp)]
  --> ⊢ Est 0 (runF f w c e 0 s✝.z v t m n σ (fun x => Hub.mk (s✝.oc s✝.opn x)) E) (κ * Bd e t m n σ) V
  refine ⟨μ, ?_, fun k => y (mul_ne_zero (left_ne_zero_of_mul k) b.ne')⟩
  --> ⊢ V ≤ κ * Bd e t m n σ * (μ - 0)
  rw [mul_right_comm κ] at x ⊢; have := nonneg_of_mul_nonneg_left ((mul_nonneg (V0 a) s.le).trans x) b
  --> x : V * ∑ j ∈ range (rt e (p / 2) t m n σ + 1), rq e (p / 2) t m n σ ^ j ≤ κ * (μ - 0) * Zs e (p / 2) t m n
  --> this : 0 ≤ κ * (μ - 0)  ⊢ V ≤ κ * (μ - 0) * Bd e t m n σ
  grw [← d2, ← mul_div_assoc, le_div_iff₀ s, x, Zs, if_neg a.ne']
omit w0 l1 hw in
lemma sl_ub (r : Site L) (e : l ≤ LL) : Ub (slam c) (sl · c l) (ev (FP r c l) (dp (ZP (In univ)) l)) := by
  have P := h.pay c c2; have l0 := (P 0 (by simp) 0 (by simp) 0 (by simp) 0 (by simp)).1
  --> P : ∀ l < LL + 1, ∀ k < 26, ∀ j < 26, ∀ v < 52, 0 < slam c ∧ ↑(thin l 0 * (c % 2) + 1) * (sk0 c l k j * pay c l (k + j) v) < 1
  --> l0 : 0 < slam c
  let X (l k j d) := if R0 l k j ≠ 0 then -Real.log (∏ i ∈ range (sns c l k j), (1 - root (part d i) c l k j)) / slam c else 0
  have l2 := LL_le
  --> l2 : LL ≤ 50
  refine .mono ?_ l0 (le_trans (by simp [Cfg.nil]) ((Cfg.nil_wf r).vertex (F := FP r c l) (fun _ => (FP_supp · |>.1)) (empty_subset _) (notMem_empty r) (K := 26) (t := l) (by simp; omega)).le)
  --> ⊢ Ub (slam c) (fun x => sl x c l) (∑ k ∈ range 26, ∑ j ∈ range 26, if (Cfg.nil r).Fit ∅ k j then (Cfg.nil r).Go (FP r c l) l ∅ r k j else 0)
  refine Ub.sum (f := fun k d => ∑ j ∈ range 26, X l k j (part d j)) fun k a => Ub.sum fun j b => ?_
  --> k : ℕ;  a : k ∈ range 26;  j : ℕ;  b : j ∈ range 26
  --> ⊢ Ub (slam c) (X l k j) (if (Cfg.nil r).Fit ∅ k j then (Cfg.nil r).Go (FP r c l) l ∅ r k j else 0)
  have f : (Cfg.nil r).Fit ∅ k j := by simp [Cfg.Fit, Cfg.cnt]
  have z : k + k + j + j = 2 * (k + j) := by ring
  simp only [if_pos f, Cfg.Go, Cfg.Nx, Cfg.cnt, filter_empty, card_empty, Nat.sub_zero, z, X]; rw [mem_range] at a b
  --> a : k < 26;  b : j < 26
  --> ⊢ Ub (slam c) (fun d => if R0 l k j ≠ 0 then -Real.log (∏ i ∈ range (sns c l k j), (1 - root (part d i) c l k j)) / slam c else 0) (if 2 * (k + j) ≤ l then (↑k.factorial * ↑k.factorial * ↑j.factorial * ↑j.factorial)⁻¹ * (ev (FP r c l)) (((Cfg.nil r).next ∅ r k k j j).St (l - 2 * (k + j))) else 0)
  by_cases y : 2 * (k + j) ≤ l; swap; /-> y : ¬2 * (k + j) ≤ l -/ simpa [R0, y] using Ub.const 0
  --> y : 2 * (k + j) ≤ l
  have r0 : 0 ≤ R0 l k j := by rw [R0, if_pos y]; /-> ⊢ 0 ≤ HH k j 0 * Bd (Numerics.em l) (l - 2 * (k + j)) k j (bun (2 * k) (2 * j)) / (↑k.factorial * ↑j.factorial) ^ 2 -/ exact div_nonneg (mul_nonneg (HH_pos h g ..) (h.dp _ (by omega) k a j b _ (by unfold bun; split <;> omega) _ (by unfold Numerics.em; split <;> omega)).1) (sq_nonneg _)
  have n0 : 0 < sns c l k j := Nat.succ_pos _
  have N (o l n e) := oc_next (s := .nil r) (empty_subset _) r k k j j o l n e
  have N := And.intro (N 0 0 k ?_) (And.intro (N 1 k k ?_) (And.intro (N 2 (k + k) j ?_) (N 3 (k + k + j) j ?_)))
  rotate_left; /-> ⊢ (Cfg.nil r).z ≤ 0 ∧ ∀ i ≥ (Cfg.nil r).z, i < (Cfg.nil r).z + (k + k + j + j) ∧ colr (i - (Cfg.nil r).z) k k j = 0 ↔ 0 ≤ i ∧ i < 0 + k -/ iterate 4 (simp only [Cfg.nil, colr]; clear * -; grind)
  generalize hs : (Cfg.nil r).next ∅ r k k j j = s at N
  --> s : Cfg (Site L);  hs : (Cfg.nil r).next ∅ r k k j j = s
  --> ⊢ Ub (slam c) … (if 2 * (k + j) ≤ l then … * (ev (FP r c l)) (s.St (l - 2 * (k + j))) else 0)
  simp [show (Cfg.nil r).opn = ∅ ∧ (Cfg.nil r).z = 0 from ⟨rfl, rfl⟩, Cfg.oc.eq_1 _ ∅, Cfg.cnt.eq_1 _ ∅, mk.eq_1 ∅] at N
  --> N : (mk (s.oc s.opn 0) = p2 k - p2 0 ∧ s.cnt s.opn 0 = k) ∧ (mk (s.oc s.opn 1) = p2 (k + k) - p2 k ∧ s.cnt s.opn 1 = k) ∧ (mk (s.oc s.opn 2) = p2 (k + k + j) - p2 (k + k) ∧ s.cnt s.opn 2 = j) ∧ mk (s.oc s.opn 3) = p2 (k + k + j + j) - p2 (k + k + j) ∧ s.cnt s.opn 3 = j
  have R : Rep r s 1 (if · = 0 then 16384 * org else 0) (if · = 0 then org else 0) 0 0 := by
    subst s; /-> ⊢ Rep r ((Cfg.nil r).next ∅ r k k j j) 1 … (fun x => if x = 0 then org else 0) 0 0 -/ constructor <;> simp +contextual [Cfg.next, Cfg.nil, dec_org, box_org.mono zero_le_one]
  have this (w w0 hw) := R.run h hL g (w := w) w0 c2 e hw (kr := k + j) (by subst s; exact .root rfl) (m := k) (n := j) (σ := bun (2 * k) (2 * j)) (t := l - 2 * (k + j)) (f := 210)
    ⟨by simp [N], r, 0, _, by simp [← hs, Cfg.next, Cfg.nil], rfl, by simp [N, two_mul]⟩ (by subst s; dsimp [Cfg.next, Cfg.nil]; /-> w : ℝ;  w0 : 0 ≤ w;  hw : ∀ v < 52, ↑(thin l 0 * (c % 2) + 1) * (w * pay c l (k + j) v) < 1;  R : Rep r ((Cfg.nil r).next ∅ r k k j j) 1 … (fun x => if x = 0 then org else 0) 0 0  ⊢ 0 + (k + k + j + j) + (l - 2 * (k + j)) = l ∧ 1 + (l - 2 * (k + j)) + 2 * (k + j) ≤ l + 1 ∧ 214 ≤ 214 -/ omega)
    (O := ([p2 k - 1, p2 (k + k) - p2 k, p2 (k + k + j) - p2 (k + k), p2 (k + k + j + j) - p2 (k + k + j)].getD · 0)) fun c _ => by interval_cases c <;> simp only [N] <;> rfl
  rw [show s.z = k + k + j + j from hs ▸ zero_add _, show s.wgt _ _ = _ from (congrArg (Cfg.wgt · _ _) hs.symm).trans ((Cfg.nil_wf r).wgt_go (empty_subset _) (notMem_empty r) f (ds3 beta) HH)] at this
  replace this (w a b) := (this w a b).smul (c := (k.factorial * k.factorial * j.factorial * j.factorial)⁻¹) (B' := R0 l k j) (by positivity) (by simp [R0, y, Cfg.wgt, Cfg.nil]; ring) le_rfl
  rw [if_pos y]; split <;> rename_i x
  --> x : R0 l k j ≠ 0  ⊢ Ub (slam c) (fun d => …) (… * …)
  · have n1 : 0 < snt c l k j := Nat.succ_pos _
    obtain ⟨μ, p, q⟩ := this (sk0 c l k j) (by unfold sk0; positivity) (P l (by omega) k a j b · · |>.2)
    --> μ : ℝ
    --> p : (↑k.factorial * ↑k.factorial * ↑j.factorial * ↑j.factorial)⁻¹ * (sk0 c l k j * (ev (FP r c l)) (s.St (l - 2 * (k + j)))) ≤ R0 l k j * (μ - 0)
    --> q : R0 l k j ≠ 0 → Bet (runF 210 (sk0 c l k j) c (Numerics.em l) 0 (k + k + j + j) 1 (l - 2 * (k + j)) k j (bun (2 * k) (2 * j)) (fun x => [p2 k - 1, p2 (k + k) - p2 k, p2 (k + k + j) - p2 (k + k), p2 (k + k + j + j) - p2 (k + k + j)].getD x 0) fun x => if x = 0 then 16384 * org else 0) μ
    refine (((q x).thin n1).ub (f := (Numerics.root · c l k j)) l0 _).mono l0 ?_
    --> ⊢ … * … ≤ ↑(sns c l k j) * (↑1 / ↑(snt c l k j) * μ / slam c)
    have := r0.lt_of_ne' x; rw [sk0] at p; push_cast; field_simp at p ⊢; /-> this : 0 < R0 l k j;  p : slam c * ↑(snt c l k j) * … ≤ ↑k.factorial ^ 2 * ↑j.factorial ^ 2 * ↑(sns c l k j) * (μ - 0)  ⊢ slam c * ↑(snt c l k j) * … ≤ ↑k.factorial ^ 2 * ↑j.factorial ^ 2 * ↑(sns c l k j) * μ -/ linarith only [p]
  --> x : ¬R0 l k j ≠ 0  ⊢ Ub (slam c) (fun d => 0) (… * …)
  obtain ⟨w, a, b⟩ := ((range 52).eventually_all.2 fun v _ => ContinuousAt.eventually_lt (x₀ := 0) (f := fun w => (thin l 0 * (c % 2) + 1 : ℕ) * (w * pay c l (k + j) v))
    (g := fun _ => 1) (by fun_prop) (by fun_prop) (by simp)).exists_gt
  --> w : ℝ;  a : 0 < w;  b : ∀ i ∈ range 52, ↑(thin l 0 * (c % 2) + 1) * (w * pay c l (k + j) i) < 1
  obtain ⟨μ, p, -⟩ := this w a.le fun v k => b v (mem_range.2 k)
  --> μ : ℝ
  --> p : (↑k.factorial * ↑k.factorial * ↑j.factorial * ↑j.factorial)⁻¹ * (w * (ev (FP r c l)) (s.St (l - 2 * (k + j)))) ≤ R0 l k j * (μ - 0)
  rw [not_not.1 x, zero_mul, mul_left_comm] at p; /-> p : w * ((↑k.factorial * ↑k.factorial * ↑j.factorial * ↑j.factorial)⁻¹ * (ev (FP r c l)) (s.St (l - 2 * (k + j)))) ≤ 0 -/ exact (Ub.const 0).mono l0 (nonpos_of_mul_nonpos_right p a)
def SP (r : Site L) (c) (a := 0) (n := LL) := ∑ l ∈ range n, ev (FP r c (a + l + 1)) (dp (ZP (In univ)) (a + l + 1))
omit w0 l1 hw
lemma ssum_ub (r : Site L) (e : m + n ≤ LL) : Ub (slam c) (ssum · c m n) (SP r c m n) :=
  Ub.sum (f := fun l d => sl d c (m + l + 1)) fun l k => sl_ub h hL g c2 r (by rw [mem_range] at k; /-> k : l < n  ⊢ m + l + 1 ≤ LL -/ omega)
omit c2 g hL
lemma SP_eq : SP r c = SP r c 0 24 + SP r c 24 (LL - 24) := by simpa only [SP, zero_add, Nat.add_sub_of_le h.ks.1] using sum_range_add (fun l => ev (FP r c (l + 1)) (dp (ZP (In univ)) (l + 1))) 24 (LL - 24)

end Hub
end
end

section -- H.May

noncomputable section
namespace Hub
open Finset Matrix
open scoped BigOperators ComplexConjugate
set_option autoImplicit false
set_option maxHeartbeats 400000
open Numerics Problem PowerSeries
variable {L : ℕ} [NeZero L] {m : Gr (Site L)} {x y : Site L} {S : Finset (Site L)} {v : Gr (Site L) → ℝ}
def Rt (m) (x : Site L) (S) := cpt m x = S ∧ rdeg m x ≠ 0 ∧ ∀ e ∈ m, e.2.1 ∈ S
lemma Rt.move (R : Rt m x S) (b : Bal m) (y) : (Rt m y S ↔ y ∈ S) ∧ (y ∉ S → rdeg m y = 0) := by
  obtain ⟨rfl, a, c⟩ := R; have s := cpt_shut m
  --> a : rdeg m x ≠ 0;  c : ∀ e ∈ m, e.2.1 ∈ cpt m x;  s : ∀ (x : Site L), Shut m (cpt m x)
  --> ⊢ (Rt m y (cpt m x) ↔ y ∈ cpt m x) ∧ (y ∉ cpt m x → rdeg m y = 0)
  refine ⟨⟨(·.1 ▸ cpt_self ..), fun k => ?_⟩, fun k => by simp [rdeg, deg_null (m := m) (x := y) fun e p => by have := s x e p; /-> k : y ∉ cpt m x;  e : Ed (Site L);  p : e ∈ m;  this : e.2.1 ∈ cpt m x ↔ e.2.2 ∈ cpt m x  ⊢ e.2.1 ≠ y ∧ e.2.2 ≠ y -/ grind]⟩
  --> k : y ∈ cpt m x  ⊢ Rt m y (cpt m x)
  have : x ∈ cpt m y := by_contra fun e => mem_compl.1 (cpt_le (fun e p => by simp [s y e p]) (mem_compl.2 e) k) (cpt_self ..)
  refine ⟨(cpt_le (s _) k).antisymm (cpt_le (s _) this), fun e => a ?_, c⟩
  --> e : rdeg m y = 0  ⊢ rdeg m x = 0
  rwa [mem_singleton.1 (cpt_le (fun i p => by simp [b.null e i p]) (mem_singleton_self y) this)]
open Classical in
def PW (v : Gr (Site L) → ℝ) (S) := GF (In univ) fun m => if ∃ x, Rt m x S then v m else 0
def θθ (F : ℝ⟦X⟧) : ℝ⟦X⟧ := .mk fun l => l * coeff l F
lemma θ_GF : θθ (GF (In univ) v) = ∑ x, GF (In univ) fun m => rdeg m x * v m := by
  ext l; rw [← GF_sum, GF_coeff, (pos_dp _ _).congr (g := (l : ℝ) • v) fun m k => by simp [← k.1, ← sum_rdeg, Finset.sum_mul]]; /-> l : ℕ  ⊢ (coeff l) (θθ (GF (In univ) v)) = (ev (↑l • v)) (dp (ZP (In univ)) l) -/ simp [θθ, GF]
lemma Wt_eq (b : ∀ m, v m ≠ 0 → Bal m) (S) : ∑ x, Wt v (↑) x S = θθ (PW v S) ∧ ∀ x, Wt v (if · = 0 then 0 else -1) x S = if x ∈ S then -PW v S else 0 := by
  classical
  have this (φ : ℕ → ℝ) (z : φ 0 = 0) (x) : Wt v φ x S = GF (In univ) fun m => φ (rdeg m x) * if ∃ x, Rt m x S then v m else 0 := GF_congr fun m _ => by
    --> φ : ℕ → ℝ;  z : φ 0 = 0;  x : Site L;  m : Gr (Site L);  x✝ : ∀ e ∈ m, In univ e
    --> ⊢ (if cpt m x = S then φ (rdeg m x) * cval v x m else 0) = φ (rdeg m x) * if ∃ x, Rt m x S then v m else 0
    by_cases e : v m = 0; /-> e : v m = 0 -/ simp [e, cval]
    --> e : ¬v m = 0
    have this (y) (R : Rt m y S) := R.move (b m e) x
    --> this : ∀ (y : Site L), Rt m y S → (Rt m x S ↔ x ∈ S) ∧ (x ∉ S → rdeg m x = 0)
    have : Rt m x S ↔ _ ∧ _ := .rfl; clear b
    --> this : Rt m x S ↔ cpt m x = S ∧ rdeg m x ≠ 0 ∧ ∀ e ∈ m, e.2.1 ∈ S
    by_cases R : Rt m x S; rw [if_pos R.1, cval, R.1, if_pos R.2.2, if_pos ⟨x, R⟩]; /-> R : ¬Rt m x S -/ grind [cval]
  refine ⟨by rw [PW, θ_GF]; congr! 1; convert this _ Nat.cast_zero _, fun x => ?_⟩
  --> x : Site L
  rw [this _ (if_pos rfl), GF_congr (g := (if x ∈ S then -1 else 0 : ℝ) • fun m => if ∃ x, Rt m x S then v m else 0) fun m _ => ?_]
  --> ⊢ GF (In univ) ((if x ∈ S then -1 else 0) • fun m => if ∃ x, Rt m x S then v m else 0) = if x ∈ S then -PW v S else 0
  · ext; /-> ⊢ (coeff n✝) (GF (In univ) …) = (coeff n✝) (if x ∈ S then -PW v S else 0) -/ split <;> simp [GF, PW]
  --> m : Gr (Site L);  x✝ : ∀ e ∈ m, In univ e
  --> ⊢ ((if rdeg m x = 0 then 0 else -1) * if ∃ x, Rt m x S then v m else 0) = ((if x ∈ S then -1 else 0) • fun m => if ∃ x, Rt m x S then v m else 0) m
  clear this; have this (e y) (R : Rt m y S) := R.move (b m e) x; have this (R : Rt m x S) := R.2.1; dsimp; clear b
  --> this✝ : v m ≠ 0 → ∀ (y : Site L), Rt m y S → (Rt m x S ↔ x ∈ S) ∧ (x ∉ S → rdeg m x = 0)
  --> this : Rt m x S → rdeg m x ≠ 0  ⊢ … = (if x ∈ S then -1 else 0) * if ∃ x, Rt m x S then v m else 0
  by_cases e : v m = 0; simp [e]; have := ‹v m ≠ 0 → _› e; /-> e : ¬v m = 0;  this : ∀ (y : Site L), Rt m y S → (Rt m x S ↔ x ∈ S) ∧ (x ∉ S → rdeg m x = 0) -/ grind
def ed4 (x y : Site L) : Fin 4 → Ed (Site L) := ![(0, x, y), (0, y, x), (1, x, y), (1, y, x)]
lemma ms4 : ms (ed4 x y) = {(0, x, y), (0, y, x), (1, x, y), (1, y, x)} := rfl
lemma near_ne (k : ds3 near x y = 1) : x ≠ y := by rintro rfl; /-> k : ds3 near x x = 1  ⊢ False -/ simp [ds3_self, near] at k
lemma ed4_inj (k : x ≠ y) : (ed4 x y).Injective := by simp [Function.Injective, Fin.forall_fin_succ, ed4, k, k.symm]
lemma rt4 (k : x ≠ y) : let m := ms (ed4 x y); Rt m x {x, y} ∧ Bal m ∧ ∀ r ∈ ({x, y} : Finset _), deg m r 0 = 1 ∧ deg m r 2 = 1 := by
  refine ⟨⟨(cpt_le ?_ ?_).antisymm (insert_subset (cpt_self ..) (singleton_subset_iff.2 ((cpt_shut _ x (0, x, y) ?_).1 (cpt_self ..)))), ?_⟩, ?_⟩ <;>
    simp [Shut, ms4, Bal, rdeg, deg, dg1, k, k.symm, add_comm]
def Sq (m : Gr (Site L)) := ∃ x y, ds3 near x y = 1 ∧ m = ms (ed4 x y)
open Classical in
def vl0 (m : Gr (Site L)) := if Sq m then 0 else vl m
lemma GF_emb {α : Type} [Fintype α] {ι : α → Ed (Site L)} (i : ι.Injective) (l) : coeff l (GF (∃ i, ι i = ·) v) = (l.factorial : ℝ)⁻¹ * ∑ e : Fin l → α, v (ms (ι ∘ e)) := by
  rw [GF_coeff, dp, show ZP _ = _ from .trans (sum_congr (by ext; simp) fun _ _ => rfl) (sum_image (f := (mon {·})) (s := univ) i.injOn), Fintype.sum_pow, map_smul, map_sum]
  --> ⊢ (↑l.factorial)⁻¹ • ∑ x, (ev v) (∏ i, mon {ι (x i)}) = (↑l.factorial)⁻¹ * ∑ e, v (ms (ι ∘ e))
  refine congrArg _ (sum_congr rfl fun e _ => .trans (congrArg _ ?_) (ev_mon ..))
  --> e : Fin l → α;  x✝ : e ∈ univ  ⊢ ∏ i, mon {ι (e i)} = mon (ms (ι ∘ e))
  rw [ms]; /-> ⊢ ∏ i, mon {ι (e i)} = mon (Multiset.map (ι ∘ e) univ.val) -/ induction (univ : Finset (Fin l)) using Finset.cons_induction <;> simp [← mon_add, -cons_eq_insert, *]
lemma GF4 (k : x ≠ y) : GF (In univ) (if · = ms (ed4 x y) then 1 else 0) = X ^ 4 := by
  ext l; by_cases e : l = 4; swap
  --> l : ℕ;  e : ¬l = 4
  --> ⊢ (coeff l) (GF (In univ) fun x_1 => if x_1 = ms (ed4 x y) then 1 else 0) = (coeff l) (X ^ 4)
  · rw [GF_coeff, coeff_X_pow, if_neg e, (pos_dp _ _).null fun m k => if_neg (by rintro rfl; /-> k : (ms (ed4 x y)).card = l ∧ ∀ e ∈ ms (ed4 x y), In univ e  ⊢ False -/ exact e k.1.symm)]
  --> l : ℕ;  e : l = 4
  --> ⊢ (coeff l) (GF (In univ) fun x_1 => if x_1 = ms (ed4 x y) then 1 else 0) = (coeff l) (X ^ 4)
  rw [GF_sub (Q := (∃ i, ed4 x y i = ·)) (by rintro _ ⟨i, rfl⟩; fin_cases i <;> simp [In, ed4, k, k.symm]) (fun m k e a _ => by rw [(ite_ne_right_iff.1 k).1] at a; exact (Multiset.mem_map.1 a).imp fun _ => And.right), GF_emb (ed4_inj k), e]
  --> ⊢ ((↑(Nat.factorial 4))⁻¹ * ∑ e, if ms (ed4 x y ∘ e) = ms (ed4 x y) then 1 else 0) = (coeff 4) (X ^ 4)
  simp only [ms, ← Multiset.map_map, (Multiset.map_injective (ed4_inj k)).eq_iff, sum_boole]
  --> ⊢ (↑(Nat.factorial 4))⁻¹ * ↑(#{x | Multiset.map x univ.val = univ.val}) = (coeff 4) (X ^ 4)
  rw [show #_ = 24 by decide +kernel]; /-> ⊢ (↑(Nat.factorial 4))⁻¹ * ↑24 = (coeff 4) (X ^ 4) -/ simp [Nat.factorial]
def PB (f : _ → _ → _ → ℝ) (S : Finset (Site L)) := ∑ x, ∑ y, if {x, y} = S then ds3 f x y / 2 else 0
def ht (S Y : Finset (Site L)) : ℝ := if Disjoint S Y then 0 else 1
lemma ht_pos (Y) : 0 ≤ ht S Y := by unfold ht; /-> ⊢ 0 ≤ if Disjoint S Y then 0 else 1 -/ positivity
lemma ht_comm (F : Finset (Site L) → _ → ℝ) : ∑ S, ∑ Y, ht S Y * F S Y = ∑ S, ∑ Y, ht S Y * F Y S := by rw [sum_comm]; /-> ⊢ ∑ y, ∑ x, ht x y * F x y = ∑ S, ∑ Y, ht S Y * F Y S -/ simp only [ht, disjoint_comm]
lemma sum_PB (f) (G : Finset (Site L) → ℝ) : ∑ S, PB f S * G S = ∑ x, ∑ y, ds3 f x y / 2 * G {x, y} := by
  simp only [PB, Finset.sum_mul]; rw [← sum_comm_cycle]; /-> ⊢ ∑ x, ∑ y, ∑ z, (if {x, y} = z then ds3 f x y / 2 else 0) * G z = ∑ x, ∑ y, ds3 f x y / 2 * G {x, y} -/ simp
lemma hit_PB {f B} (e : ∀ x : Site L, ∑ y, ds3 f x y = B) (S : Finset (Site L)) : ∑ Y, PB f Y * ht S Y = #S * B - (∑ x ∈ S, ∑ y ∈ S, ds3 f x y) / 2 := by
  have this (x y) : ds3 f x y / 2 * ht S {x, y} = ((if y ∈ S then ds3 f y x else 0) + if x ∈ S then ds3 f x y - if y ∈ S then ds3 f x y else 0 else 0) / 2 := by
    simp [ht, ds3_comm f y]; clear e; /-> ⊢ (if x ∉ S ∧ y ∉ S then 0 else ds3 f x y / 2) = ((if y ∈ S then ds3 f x y else 0) + …) / 2 -/ grind
  simp only [sum_PB, this, ← sum_div, sum_add_distrib]; rw [sum_comm]; simp [e]; /-> ⊢ (↑(#S) * B + (↑(#S) * B - ∑ x ∈ S, ∑ x_1 ∈ S, ds3 f x x_1)) / 2 = … -/ ring
def nn := nm et (LL + 1)
def TU : ℝ⟦X⟧ →ₗ[ℝ] ℝ := ∑ l ∈ range (LL + 1), tu l • coeff l
def TJ : ℝ⟦X⟧ →ₗ[ℝ] ℝ := ∑ l ∈ range (LL + 1), (tu l / l) • coeff l
def NN (F : _ → ℝ⟦X⟧) (x : Site L) (w := om) := ∑ S, nn (F S) * (w #S * ht {x} S)
lemma TJ_eq {F} (k : coeff 0 F = 0) (G) : TJ (θθ F * G) + TJ (θθ G * F) = TU (F * G) := by
  simp [TJ, TU, ← sum_add_distrib, ← mul_add, mul_comm _ F]; congr! 1 with l
  --> l : ℕ;  a✝ : l ∈ range (LL + 1)
  --> ⊢ tu l / ↑l * ((coeff l) (θθ F * G) + (coeff l) (F * θθ G)) = tu l * (coeff l) (F * G)
  rw [show coeff l _ + _ = l * coeff l (F * G) by simp only [coeff_mul, ← sum_add_distrib, Finset.mul_sum]; congr! 1 with i e; simp [θθ, ← mem_antidiagonal.1 e]; /-> i : ℕ × ℕ;  e : i ∈ HasAntidiagonal.antidiagonal l  ⊢ ↑i.1 * (coeff i.1) F * (coeff i.2) G + (coeff i.1) F * (↑i.2 * (coeff i.2) G) = (↑i.1 + ↑i.2) * ((coeff i.1) F * (coeff i.2) G) -/ ring]
  --> ⊢ tu l / ↑l * (↑l * (coeff l) (F * G)) = tu l * (coeff l) (F * G)
  cases l; simp_all; /-> a✝ : n✝ + 1 ∈ range (LL + 1)  ⊢ tu (n✝ + 1) / ↑(n✝ + 1) * (↑(n✝ + 1) * (coeff (n✝ + 1)) (F * G)) = tu (n✝ + 1) * (coeff (n✝ + 1)) (F * G) -/ field_simp
lemma TU_sh (F k) : TU (F * X ^ k) = ∑ l ∈ range (LL + 1), tu (l + k) * coeff l F := by
  simp [TU]; rw [sum_subset (s₂ := range (k + (LL + 1))) (by simp) (by simp +contextual [tu, -not_le, -not_lt]), sum_range_add]
  --> ⊢ ∑ x ∈ range k, tu x * (coeff x) (F * X ^ k) + ∑ x ∈ range (LL + 1), tu (k + x) * (coeff (k + x)) (F * X ^ k) = …
  simp [coeff_mul_X_pow', sum_range (n := k), add_comm k, (Fin.is_lt _).not_ge]
variable (h : Facts)
include h
lemma isVal : IsVal (vl (L := L)) := ⟨by simp [vl, (normal h).val_zero], fun m => not_imp_comm.1 fun e => by simp [vl, Sys.val_unbal _ _ e],
  fun X m n a b => by simpa [vl_eq h, ← Complex.ofReal_inj] using (normal h).val_add X a b⟩
lemma cv0_eq (k : ∀ e ∈ m, In univ e) : cv0 x m = cval vl0 x m := by
  by_cases z : cval vl x m = 0; /-> z : cval vl x m = 0 -/ · simp only [cv0, cval, vl0] at z ⊢; /-> z : (if ∀ e ∈ m, e.2.1 ∈ cpt m x then vl m else 0) = 0  ⊢ (if Sp x m then 0 else if ∀ e ∈ m, e.2.1 ∈ cpt m x then vl m else 0) = if ∀ e ∈ m, e.2.1 ∈ cpt m x then if Sq m then 0 else vl m else 0 -/ split_ifs at * <;> simp [*]
  --> z : ¬cval vl x m = 0
  obtain ⟨a, b⟩ := ite_ne_right_iff.1 z; apply (isVal h).bal at b
  --> a : ∀ e ∈ m, e.2.1 ∈ cpt m x;  b : Bal m
  simp only [cv0, cval, if_pos a, vl0]; congr! 1; constructor; swap
  --> ⊢ Sq m → Sp x m
  · rintro ⟨p, q, e, rfl⟩; obtain ⟨R, -, d⟩ := rt4 (near_ne e)
    --> p q : Site L;  e : ds3 near p q = 1;  k : ∀ e ∈ ms (ed4 p q), In univ e
    --> z : ¬cval vl x (ms (ed4 p q)) = 0;  a : ∀ e ∈ ms (ed4 p q), e.2.1 ∈ cpt (ms (ed4 p q)) x
    --> b : Bal (ms (ed4 p q));  R : Rt (ms (ed4 p q)) p {p, q}
    --> d : ∀ r ∈ {p, q}, deg (ms (ed4 p q)) r 0 = 1 ∧ deg (ms (ed4 p q)) r 2 = 1  ⊢ Sp x (ms (ed4 p q))
    have : x ∈ ({p, q} : Finset _) := by_contra fun n => by
      --> n : x ∉ {p, q}  ⊢ False
      have := cpt_le (fun i p => by simp [b.null ((R.move b x).2 n) i p]) (mem_singleton_self x) (a (0, p, q) (by simp [ms4])); clear * - n this; /-> this : (0, p, q).2.1 ∈ {x} -/ simp_all
    --> this : x ∈ {p, q}
    simp only [Sp, ((R.move b x).1.2 this).1, d x this, and_true]; simp at this
    --> this : x = p ∨ x = q  ⊢ ∃ y, {p, q} = {x, y} ∧ ds3 near x y = 1
    obtain rfl | rfl := this; /-> e : ds3 near x q = 1;  k : ∀ e ∈ ms (ed4 x q), In univ e;  z : ¬cval vl x (ms (ed4 x q)) = 0;  a : ∀ e ∈ ms (ed4 x q), e.2.1 ∈ cpt (ms (ed4 x q)) x;  b : Bal (ms (ed4 x q));  R : Rt (ms (ed4 x q)) x {x, q};  d : ∀ r ∈ {x, q}, deg (ms (ed4 x q)) r 0 = 1 ∧ deg (ms (ed4 x q)) r 2 = 1  ⊢ ∃ y, {x, q} = {x, y} ∧ ds3 near x y = 1 -/ exacts [⟨_, rfl, e⟩, ⟨_, pair_comm .., (ds3_comm ..).trans e⟩]
  --> ⊢ Sp x m → Sq m
  rintro ⟨y, c, e, d⟩; use x, y, e; apply near_ne at e; specialize b x
  --> b : deg m x 1 = deg m x 0 ∧ deg m x 3 = deg m x 2;  y : Site L;  c : cpt m x = {x, y}
  --> d : deg m x 0 = 1 ∧ deg m x 2 = 1;  e : x ≠ y  ⊢ m = ms (ed4 x y)
  have s := cpt_shut m x; rw [c] at a s
  --> a : ∀ e ∈ m, e.2.1 ∈ {x, y};  s : Shut m {x, y}
  suffices m = deg m x 0 • {(0, x, y)} + deg m x 1 • {(0, y, x)} + deg m x 2 • {(1, x, y)} + deg m x 3 • {(1, y, x)} from this.trans (by simp only [b, d, one_smul]; /-> this : m = deg m x 0 • {(0, x, y)} + deg m x 1 • {(0, y, x)} + deg m x 2 • {(1, x, y)} + deg m x 3 • {(1, y, x)}  ⊢ {(0, x, y)} + {(0, y, x)} + {(1, x, y)} + {(1, y, x)} = ms (ed4 x y) -/ rfl)
  replace a (i) (p : i ∈ m) : i ∈ ms (ed4 x y) := by specialize a i p; specialize s i p; replace k := (k i p).2.2; clear * - a s k; obtain ⟨j, _, _⟩ := i; simp [ms4] at *; /-> j : Fin 2;  k : ¬fst✝ = snd✝;  s : fst✝ = x ∨ fst✝ = y ↔ snd✝ = x ∨ snd✝ = y;  a : fst✝ = x ∨ fst✝ = y  ⊢ j = 0 ∧ fst✝ = x ∧ snd✝ = y ∨ j = 0 ∧ fst✝ = y ∧ snd✝ = x ∨ j = 1 ∧ fst✝ = x ∧ snd✝ = y ∨ j = 1 ∧ fst✝ = y ∧ snd✝ = x -/ grind
  clear * - a e; induction m using Multiset.induction; /-> a : ∀ i ∈ 0, i ∈ ms (ed4 x y)  ⊢ 0 = deg 0 x 0 • {(0, x, y)} + deg 0 x 1 • {(0, y, x)} + deg 0 x 2 • {(1, x, y)} + deg 0 x 3 • {(1, y, x)} -/ simp
  --> a✝¹ : Ed (Site L);  s✝ : Multiset (Ed (Site L))
  --> a✝ : (∀ i ∈ s✝, i ∈ ms (ed4 x y)) → s✝ = deg s✝ x 0 • {(0, x, y)} + deg s✝ x 1 • {(0, y, x)} + deg s✝ x 2 • {(1, x, y)} + deg s✝ x 3 • {(1, y, x)}
  --> a : ∀ i ∈ a✝¹ ::ₘ s✝, i ∈ ms (ed4 x y)
  --> ⊢ a✝¹ ::ₘ s✝ = deg (a✝¹ ::ₘ s✝) x 0 • {(0, x, y)} + deg (a✝¹ ::ₘ s✝) x 1 • {(0, y, x)} + deg (a✝¹ ::ₘ s✝) x 2 • {(1, x, y)} + deg (a✝¹ ::ₘ s✝) x 3 • {(1, y, x)}
  rename_i i m ih; rw [Multiset.forall_mem_cons] at a; nth_rw 1 [ih a.2]
  --> i : Ed (Site L);  m : Multiset (Ed (Site L))
  --> ih : (∀ i ∈ m, i ∈ ms (ed4 x y)) → m = deg m x 0 • {(0, x, y)} + deg m x 1 • {(0, y, x)} + deg m x 2 • {(1, x, y)} + deg m x 3 • {(1, y, x)}
  --> a : i ∈ ms (ed4 x y) ∧ ∀ x_1 ∈ m, x_1 ∈ ms (ed4 x y)
  --> ⊢ i ::ₘ (deg m x 0 • {(0, x, y)} + deg m x 1 • {(0, y, x)} + deg m x 2 • {(1, x, y)} + deg m x 3 • {(1, y, x)}) = deg (i ::ₘ m) x 0 • {(0, x, y)} + deg (i ::ₘ m) x 1 • {(0, y, x)} + deg (i ::ₘ m) x 2 • {(1, x, y)} + deg (i ::ₘ m) x 3 • {(1, y, x)}
  simp only [← Multiset.singleton_add, deg_add, add_smul]; obtain ⟨j, -, rfl⟩ := Multiset.mem_map.1 a.1
  --> j : Fin 4;  a : ed4 x y j ∈ ms (ed4 x y) ∧ ∀ x_1 ∈ m, x_1 ∈ ms (ed4 x y)
  --> ⊢ {ed4 x y j} + … = deg {ed4 x y j} x 0 • {(0, x, y)} + deg m x 0 • {(0, x, y)} + (deg {ed4 x y j} x 1 • {(0, y, x)} + deg m x 1 • {(0, y, x)}) + (deg {ed4 x y j} x 2 • {(1, x, y)} + deg m x 2 • {(1, x, y)}) + (deg {ed4 x y j} x 3 • {(1, y, x)} + deg m x 3 • {(1, y, x)})
  fin_cases j <;> simp [ed4, deg.eq_1 {_}, dg1, e.symm, -Multiset.singleton_add] <;> abel
lemma PW_eq (S : Finset (Site L)) : PW vl S = PW vl0 S + PB bv S • X ^ 4 := by
  let f (p : Site L × Site L) := (if {p.1, p.2} = S then ds3 bv p.1 p.2 / 2 else 0) • (if · = ms (ed4 p.1 p.2) then (1:ℝ) else 0)
  have z (x y : Site L) : ds3 near x y = 1 ∨ ds3 bv x y = 0 := or_iff_not_imp_left.2 (if_neg ·)
  rw [show PB bv S • X ^ 4 = GF (In univ) (∑ p, f p) by
    simp only [GF_sum, PB, sum_smul]; rw [Fintype.sum_prod_type]; congr! 2 with x _ y
    --> x : Site L;  a✝¹ : x ∈ univ;  y : Site L;  a✝ : y ∈ univ
    --> ⊢ (if {x, y} = S then ds3 bv x y / 2 else 0) • X ^ 4 = GF (In univ) (f (x, y))
    obtain e | e := z x y; rw [← GF4 (near_ne e)]; ext; simp [f, GF, -ite_smul]; /-> e : ds3 bv x y = 0 -/ simp [f, e]]
  --> ⊢ PW vl S = PW vl0 S + GF (In univ) (∑ p, f p)
  ext l; simp only [PW, map_add, GF_coeff]; rw [← LinearMap.add_apply, ← map_add]; congr 2; ext m
  --> l : ℕ;  m : Gr (Site L)
  --> ⊢ (if ∃ x, Rt m x S then vl m else 0) = ((fun m => if ∃ x, Rt m x S then vl0 m else 0) + ∑ p, f p) m
  simp only [Pi.add_apply, Finset.sum_apply, vl0]; by_cases k : Sq m; swap
  --> k : ¬Sq m
  --> ⊢ (if ∃ x, Rt m x S then vl m else 0) = (if ∃ x, Rt m x S then if Sq m then 0 else vl m else 0) + ∑ c, f c m
  · rw [sum_eq_zero fun p _ => by obtain e | e := z p.1 p.2; exacts [mul_eq_zero_of_right _ (if_neg (k ⟨_, _, e, ·⟩)), by simp [f, e]]]; /-> ⊢ (if ∃ x, Rt m x S then vl m else 0) = (if ∃ x, Rt m x S then if Sq m then 0 else vl m else 0) + 0 -/ simp [k]
  --> k : Sq m
  --> ⊢ (if ∃ x, Rt m x S then vl m else 0) = (if ∃ x, Rt m x S then if Sq m then 0 else vl m else 0) + ∑ c, f c m
  rw [if_pos k]; obtain ⟨x, y, e, rfl⟩ := k; have n := near_ne e; obtain ⟨R, b, -⟩ := rt4 n
  --> x y : Site L;  e : ds3 near x y = 1;  n : x ≠ y;  R : Rt (ms (ed4 x y)) x {x, y}
  --> b : Bal (ms (ed4 x y))
  --> ⊢ (if ∃ x_1, Rt (ms (ed4 x y)) x_1 S then vl (ms (ed4 x y)) else 0) = (if ∃ x_1, Rt (ms (ed4 x y)) x_1 S then 0 else 0) + ∑ c, f c (ms (ed4 x y))
  have a : (∃ r, Rt (ms (ed4 x y)) r S) ↔ {x, y} = S := ⟨fun ⟨r, k⟩ => R.1.symm.trans ((k.move b x).1.2 (k.2.2 (0, x, y) (by simp [ms4]))).1, (⟨x, · ▸ R⟩)⟩
  have c : vl (ms (ed4 x y)) = ds3 bv x y := by
    refine .trans (congrArg Complex.re ?_) (if_pos e).symm
    --> ⊢ (sys L).val ρ1 (ms (ed4 x y)) = (w4.N fun x_1 => oo (ab (y 0 - x 0)) (ab (y 1 - x 1)) (ab (y 2 - x 2))) fun x => FT 1 1
    convert! (normal h).wire w4 (ι := ![x, y]) (by simpa) using 3 <;> funext i <;> fin_cases i <;> first | rfl | exact ds3_comm oo x y
  rw [Fintype.sum_eq_add (x, y) (y, x) (by simp [n]) fun p k => by
    --> p : Site L × Site L;  k : p ≠ (x, y) ∧ p ≠ (y, x)  ⊢ f p (ms (ed4 x y)) = 0
    refine mul_eq_zero_of_right _ (if_neg fun e => ?_); /-> e : ms (ed4 x y) = ms (ed4 p.1 p.2)  ⊢ False -/ simpa [ms4, k] using congrArg ((0, p) ∈ ·) e]
  --> ⊢ … = … + (f (x, y) (ms (ed4 x y)) + f (y, x) (ms (ed4 x y)))
  simp [-ite_smul, f, a, c, pair_comm y, ds3_comm bv y, ite_add_ite, show ms (ed4 y x) = ms (ed4 x y) by simp only [ms4, Multiset.insert_eq_cons, ← Multiset.singleton_add]; /-> ⊢ {(0, y, x)} + ({(0, x, y)} + ({(1, y, x)} + {(1, x, y)})) = {(0, x, y)} + ({(0, y, x)} + ({(1, x, y)} + {(1, y, x)})) -/ abel]
lemma om_ge (v) : 1 ≤ (1 + aa) ^ v ∧ (1 + aa) ^ v ≤ om v ∧ v / 3 * (1 + aa) ^ v ≤ om v :=
  have := h.et.1; ⟨one_le_pow₀ (by simpa), le_mul_of_one_le_left (by positivity) (by simp), by unfold om; gcongr; /-> ⊢ ↑v / 3 ≤ max 1 (↑v / 3) -/ simp⟩
lemma om_pos (v) : 0 ≤ om v := by linarith [om_ge h v]
lemma et_mul (i j) (e : i + j < LL + 1) : |et (i + j)| ≤ et i * et j ∧ |tu (i + j)| ≤ et i * et j := by
  have := (h.et.2.2 i (by omega)).2 j (by omega); have a := (h.et.2.2 _ e).1.trans this; rw [Nat.lt_succ_iff] at e; /-> e : i + j ≤ LL;  this : et (i + j) ≤ et i * et j;  a : |tau (i + j)| ≤ et i * et j -/ simp [abs_of_nonneg (et_pos h e), tu, sg, *]
lemma TU_le (F G) : |TU (F * G)| ≤ nn F * nn G ∧ |TJ (θθ F * G)| ≤ nn F * nn G := by
  simp [TU, TJ]; constructor <;> apply (abs_sum_le_sum_abs ..).trans; /-> ⊢ ∑ i ∈ range (LL + 1), |tu i * (coeff i) (F * G)| ≤ nn F * nn G -/ exact nm_mul fun i j e _ _ => ⟨by omega, (et_mul h i j e).2⟩
  --> ⊢ ∑ i ∈ range (LL + 1), |tu i / ↑i * (coeff i) (θθ F * G)| ≤ nn F * nn G
  refine (nm_mul (a := fun i => et i / i) fun i j e k _ => ⟨by omega, ?_⟩).trans (mul_le_mul_of_nonneg_right (sum_le_sum fun i _ => ?_) nm_nonneg) <;> cases i
  --> j : ℕ;  x✝ : (coeff j) G ≠ 0;  e : 0 + j < LL + 1;  k : (coeff 0) (θθ F) ≠ 0
  --> ⊢ |tu (0 + j) / ↑(0 + j)| ≤ et 0 / ↑0 * et j
  · simp [θθ] at k
  --> j : ℕ;  x✝ : (coeff j) G ≠ 0;  n✝ : ℕ;  e : n✝ + 1 + j < LL + 1;  k : (coeff (n✝ + 1)) (θθ F) ≠ 0
  --> ⊢ |tu (n✝ + 1 + j) / ↑(n✝ + 1 + j)| ≤ et (n✝ + 1) / ↑(n✝ + 1) * et j
  · grw [div_mul_eq_mul_div, ← (et_mul h _ j e).2, abs_div, Nat.abs_cast]; gcongr 2; /-> ⊢ n✝ + 1 ≤ n✝ + 1 + j -/ omega
  --> x✝ : 0 ∈ range (LL + 1)  ⊢ |(fun i => et i / ↑i) 0 * (coeff 0) (θθ F)| ≤ |et 0 * (coeff 0) F|
  · simp [-abs_mul]
  --> n✝ : ℕ;  x✝ : n✝ + 1 ∈ range (LL + 1)
  --> ⊢ |(fun i => et i / ↑i) (n✝ + 1) * (coeff (n✝ + 1)) (θθ F)| ≤ |et (n✝ + 1) * (coeff (n✝ + 1)) F|
  simp [θθ, -abs_mul, ← mul_assoc, Nat.cast_add_one_ne_zero]
lemma NN_eq {w} (b : ∀ m, v m ≠ 0 → Bal m) : NN (PW v) x w = ∑ S, nn (Wt v (if · = 0 then 0 else -1) x S) * w #S := sum_congr rfl fun S _ => by
  --> ⊢ nn (PW v S) * (w #S * ht {x} S) = nn (Wt v (fun x => if x = 0 then 0 else -1) x S) * w #S
  by_cases k : x ∈ S <;> simp [Wt_eq b, ht, k, nn, nm]
def RR (S : Finset (Site L)) := GF (In (univ \ S)) vl * (GF (In univ) (vl (L := L)))⁻¹
lemma RR_le (H : ∀ x : Site L, NN (PW vl) x ≤ aa) (S : Finset (Site L)) : nn (RR S - 1 + ∑ Y, ht S Y • PW vl Y) ≤ #S * aa ^ 2 * ((#S + 5) / 2 * (1 + aa) ^ #S) := by
  have V := isVal (L := L) h; have a := h.et.1
  --> V : IsVal vl;  a : 0 ≤ aa
  have ks := V.ks a h.et.2.1 (et_mul h · · · |>.1) (fun x => le_trans (by rw [NN_eq h V.bal, nn]; gcongr; exacts [nm_nonneg, (om_ge h _).2.1]) (H x)) univ
  --> ks : ∀ (X : Finset (Site L)), nm et (LL + 1) (GF (In (univ \ X)) vl * (GF (In univ) vl)⁻¹ - 1) ≤ (1 + aa) ^ #X - 1
  induction S using Finset.induction; /-> ⊢ nn (RR ∅ - 1 + ∑ Y, ht ∅ Y • PW vl Y) ≤ ↑(#∅) * aa ^ 2 * ((↑(#∅) + 5) / 2 * (1 + aa) ^ #∅) -/ simp [RR, ht, PowerSeries.mul_inv_cancel, GF, V.zero, nn]
  --> a✝² : Site L;  a✝¹ : a✝² ∉ s✝
  --> a✝ : nn (RR s✝ - 1 + ∑ Y, ht s✝ Y • PW vl Y) ≤ ↑(#s✝) * aa ^ 2 * ((↑(#s✝) + 5) / 2 * (1 + aa) ^ #s✝)
  --> ⊢ nn (RR (insert a✝² s✝) - 1 + ∑ Y, ht (insert a✝² s✝) Y • PW vl Y) ≤ ↑(#(insert a✝² s✝)) * aa ^ 2 * ((↑(#(insert a✝² s✝)) + 5) / 2 * (1 + aa) ^ #(insert a✝² s✝))
  rename_i x S k ih
  --> x : Site L;  k : x ∉ S
  --> ih : nn (RR S - 1 + ∑ Y, ht S Y • PW vl Y) ≤ ↑(#S) * aa ^ 2 * ((↑(#S) + 5) / 2 * (1 + aa) ^ #S)
  --> ⊢ nn (RR (insert x S) - 1 + ∑ Y, ht (insert x S) Y • PW vl Y) ≤ ↑(#(insert x S)) * aa ^ 2 * ((↑(#(insert x S)) + 5) / 2 * (1 + aa) ^ #(insert x S))
  have {val : Gr (Site L) → ℝ} (h : IsVal val) (S) : GF (In (erase S x)) val = GF (In S) val + GF (In S) fun m => (if rdeg m x = 0 then 0 else -1) * val m := by
      clear * - h
      trans GF (In S) (val + fun m => (if rdeg m x = 0 then 0 else -1) * val m)
      swap; · ext; /-> ⊢ (coeff n✝) (GF (In S) (val + …)) = (coeff n✝) (GF (In S) val + GF (In S) fun m => (if rdeg m x = 0 then 0 else -1) * val m) -/ simp [GF]
      --> ⊢ GF (In (S.erase x)) val = GF (In S) (val + fun m => (if rdeg m x = 0 then 0 else -1) * val m)
      rw [GF_sub (P := In S) (Q := In (S.erase x)) (by grind [In]) fun m k => ?_]
      --> ⊢ GF (In (S.erase x)) val = GF (In (S.erase x)) (val + fun m => (if rdeg m x = 0 then 0 else -1) * val m)
      · exact GF_congr fun m k => by simp [rdeg, deg_null (m := m) (x := x) (by grind [In])]
      --> m : Gr (Site L);  k : (val + fun m => (if rdeg m x = 0 then 0 else -1) * val m) m ≠ 0
      --> ⊢ ∀ e ∈ m, In S e → In (S.erase x) e
      dsimp at k; have := (h.bal m (by grind)).null (x := x) (by grind); grind [In]
  have e : RR (insert x S) - 1 + ∑ Y, ht (insert x S) Y • PW vl Y = RR S - 1 + ∑ Y, ht S Y • PW vl Y + ∑ Y, if Disjoint S Y then Wt vl (if · = 0 then 0 else -1) x Y * (RR (S ∪ Y) - 1) else 0 := by
    simp only [RR, sdiff_insert, this V, V.split (if · = 0 then 0 else -1) (show x ∈ univ \ S by simpa), add_mul, add_sub_right_comm, add_assoc, Finset.sum_mul, ← sum_add_distrib, Wt_eq V.bal, sdiff_sdiff_left]
    congr! 2 with Y; by_cases p : x ∈ Y <;> by_cases q : Disjoint S Y <;> simp [ht, subset_sdiff, disjoint_comm (a := Y), p, q]; /-> Y : Finset (Site L);  a✝ : Y ∈ univ;  p : x ∈ Y;  q : Disjoint S Y  ⊢ -(PW vl Y * GF (In (univ \ (S ∪ Y))) vl * (GF (In univ) vl)⁻¹) + PW vl Y = -(PW vl Y * (GF (In (univ \ (S ∪ Y))) vl * (GF (In univ) vl)⁻¹ - 1)) -/ ring
  grw [e, nn, nm_add, ← nn, ih, nn, nm_sum, sum_le_sum (g := fun Y => nn (Wt vl (if · = 0 then 0 else -1) x Y) * om #Y * ((#S + 3) * aa * (1 + aa) ^ #S)) fun Y _ => ?_,
    ← Finset.sum_mul, ← NN_eq h V.bal, H, card_insert_of_notMem k, ← pow_le_pow_right₀ (by simpa) (#S).le_succ]
  --> ⊢ ↑(#S) * aa ^ 2 * ((↑(#S) + 5) / 2 * (1 + aa) ^ #S) + aa * ((↑(#S) + 3) * aa * (1 + aa) ^ #S) ≤ ↑(#S + 1) * aa ^ 2 * ((↑(#S + 1) + 5) / 2 * (1 + aa) ^ #S)
  · push_cast; /-> ⊢ … ≤ (↑(#S) + 1) * aa ^ 2 * ((↑(#S) + 1 + 5) / 2 * (1 + aa) ^ #S) -/ linarith
  --> Y : Finset (Site L);  x✝ : Y ∈ univ
  --> ⊢ nm et (LL + 1) (if Disjoint S Y then Wt vl (fun x => if x = 0 then 0 else -1) x Y * (RR (S ∪ Y) - 1) else 0) ≤ nn (Wt vl (fun x => if x = 0 then 0 else -1) x Y) * om #Y * ((↑(#S) + 3) * aa * (1 + aa) ^ #S)
  rw [mul_assoc]; split; swap; /-> h✝ : ¬Disjoint S Y  ⊢ nm et (LL + 1) 0 ≤ … * (om #Y * ((↑(#S) + 3) * aa * (1 + aa) ^ #S)) -/ exact nm_zero.trans_le (mul_nonneg nm_nonneg (by have := om_pos h #Y; /-> this : 0 ≤ om #Y  ⊢ 0 ≤ om #Y * ((↑(#S) + 3) * aa * (1 + aa) ^ #S) -/ positivity))
  --> h✝ : Disjoint S Y
  --> ⊢ nm et (LL + 1) (… * (RR (S ∪ Y) - 1)) ≤ … * (om #Y * ((↑(#S) + 3) * aa * (1 + aa) ^ #S))
  refine (nm_mul fun i j e _ _ => ⟨by omega, (et_mul h i j e).1⟩).trans (mul_le_mul_of_nonneg_left ((ks _).trans ?_) nm_nonneg)
  --> ⊢ (1 + aa) ^ #(S ∪ Y) - 1 ≤ om #Y * ((↑(#S) + 3) * aa * (1 + aa) ^ #S)
  have this (n) : (1 + aa) ^ n - 1 ≤ (n : ℕ) * (1 + aa) ^ n * aa := by
    grw [← geom_sum_mul, add_sub_cancel_left, sum_le_card_nsmul _ _ _ fun i e => pow_le_pow_right₀ (by simpa) (mem_range_le e)]; /-> ⊢ #(range n) • (1 + aa) ^ n * aa ≤ ↑n * (1 + aa) ^ n * aa -/ simp
  grw [this, card_union_of_disjoint ‹_›]; push_cast; /-> ⊢ (↑(#S) + ↑(#Y)) * (1 + aa) ^ (#S + #Y) * aa ≤ om #Y * ((↑(#S) + 3) * aa * (1 + aa) ^ #S) -/ linear_combination aa * (1 + aa) ^ #S * ((#S : ℝ) * (om_ge h #Y).2.1 + 3 * (om_ge h #Y).2.2)
def SQ (r : Site L) := SP r 1 + et1 / et0 / 10 * SP r 2 0 24
def XP := tu 8 / 4 * sum3 3 (hf fun x y z => bb x y z * (2 * B1 - bb x y z)) + ep ^ 2 / 2 + 4 * aa ^ 3
lemma SQ_eq : SQ x = SP x 1 + ∑ l ∈ range LL, et1 / et0 / 10 * (if 24 ≤ l then 0 else 1) * ev (FP x 2 (l + 1)) (dp (ZP (In univ)) (l + 1)) := by
  rw [← Nat.add_sub_of_le h.ks.1, sum_range_add, SQ]; congr 1; rw [Nat.add_sub_of_le h.ks.1]; /-> ⊢ et1 / et0 / 10 * SP x 2 0 24 = ∑ x_1 ∈ range 24, (et1 / et0 / 10 * if 24 ≤ x_1 then 0 else 1) * (ev (FP x 2 (x_1 + 1))) (dp (ZP (In univ)) (x_1 + 1)) + ∑ x_1 ∈ range (LL - 24), (et1 / et0 / 10 * if 24 ≤ 24 + x_1 then 0 else 1) * (ev (FP x 2 (24 + x_1 + 1))) (dp (ZP (In univ)) (24 + x_1 + 1)) -/ simp [SP, Finset.mul_sum, sum_range, (Fin.is_lt _).not_ge]
lemma bal0 (m : Gr (Site L)) (k : vl0 m ≠ 0) : Bal m := (isVal h).bal m fun e => k (by simp [vl0, e])
variable (hL : 20000 ≤ L) (g : et1 ≤ et0) (H : ∀ r : Site L, SP r 1 24 (LL - 24)  ≤ hib)
include hL g H
lemma NN_le {f F B} {u : ℝ} {w : ℕ → ℝ} (W : ∀ v, 0 ≤ w v ∧ w v ≤ om v ∧ (v < LL + 1 → w v ≤ u)) (e : ∀ x : Site L, ∑ y, ds3 F x y = B) (z : F 0 0 0 = 0) (k : ∀ x y z, |f x y z| ≤ F x y z) : NN (fun S => PW vl0 S + PB f S • X ^ 4) x w ≤ eb u + et 4 * om 2 * B := by
  have a : NN (PW vl0) x w ≤ eb u := by
    obtain ⟨l0, -, -, -, k0, k1⟩ := h.ks; have u0 := (W 0).1.trans ((W 0).2.2 (by simp))
    --> l0 : 24 ≤ LL;  k0 : 0 ≤ Kh
    --> k1 : ∀ l < LL + 1, ∀ v < l + 1, om l ≤ 19 ∧ (l ≤ 24 ∨ et l ≤ Kh * pay 1 l 1 v);  u0 : 0 ≤ u
    grw [eb, ← H x, ← h.low.test (f := (ssum · 0 0 24)) fun _ => ssum_ub h hL g three_pos x (m := 0) (n := 24) l0, NN_eq h (bal0 h), nn, nm_Wt _ x w (W · |>.1), sum_range_succ', SP, SP, Finset.mul_sum]
    --> ⊢ ∑ k ∈ range LL, (ev fun m => |et (k + 1)| * w #(cpt m x) * |(if rdeg m x = 0 then 0 else -1) * cval vl0 x m|) (dp (ZP (In univ)) (k + 1)) + (ev fun m => |et 0| * w #(cpt m x) * |(if rdeg m x = 0 then 0 else -1) * cval vl0 x m|) (dp (ZP (In univ)) 0) ≤ ∑ l ∈ range 24, (ev (FP x 0 (0 + l + 1))) (dp (ZP (In univ)) (0 + l + 1)) + ∑ i ∈ range (LL - 24), Kh * u * (ev (FP x 1 (24 + i + 1))) (dp (ZP (In univ)) (24 + i + 1))
    nth_rw 1 [← Nat.add_sub_of_le l0, sum_range_add]; simp only [← smul_eq_mul (Kh * u), ← LinearMap.smul_apply, ← map_smul (ev (Λ := Site L))]
    refine add_le_of_le_of_nonpos (add_le_add ?_ ?_) (by simp [rdeg]) <;> refine sum_le_sum fun l e => ?_ <;> rw [mem_range] at e
    --> l : ℕ;  e : l < 24  ⊢ (ev fun m => |et (l + 1)| * w #(cpt m x) * …) (dp (ZP (In univ)) (l + 1)) ≤ …
    · rw [zero_add]; refine (pos_dp _ _).le fun m k => ?_
      --> m : Gr (Site L);  k : Multiset.card m = l + 1 ∧ ∀ e ∈ m, In univ e
      --> ⊢ |et (l + 1)| * w #(cpt m x) * |(if rdeg m x = 0 then 0 else -1) * cval vl0 x m| ≤ FP x 0 (l + 1) m
      have := et_pos h (e.trans_le l0); have p := om_pos h #(cpt m x); grw [(W _).2.1]
      --> this : 0 ≤ et l.succ;  p : 0 ≤ om #(cpt m x)
      --> ⊢ |et (l + 1)| * om #(cpt m x) * |(if rdeg m x = 0 then 0 else -1) * cval vl0 x m| ≤ FP x 0 (l + 1) m
      split <;> simp [FP, pay, cv0_eq h k.2, abs_of_nonneg this]; /-> h✝ : rdeg m x = 0  ⊢ 0 ≤ et (l + 1) * om #(cpt m x) * |cval vl0 x m| -/ positivity
    --> l : ℕ;  e : l < LL - 24
    --> ⊢ (ev fun m => |et (24 + l + 1)| * w #(cpt m x) * …) (dp (ZP (In univ)) (24 + l + 1)) ≤ (ev ((Kh * u) • FP x 1 (24 + l + 1))) (dp (ZP (In univ)) (24 + l + 1))
    obtain ⟨a, b⟩ : 24 < 24 + l + 1 ∧ 24 + l + 1 ≤ LL := by omega
    generalize 24 + l + 1 = l at a b; refine (pos_dp _ _).le fun m k => ?_
    --> e : l✝ < LL - 24;  a : 24 < l;  b : l ≤ LL;  m : Gr (Site L)
    --> k : Multiset.card m = l ∧ ∀ e ∈ m, In univ e
    --> ⊢ |et l| * w #(cpt m x) * |(if rdeg m x = 0 then 0 else -1) * cval vl0 x m| ≤ ((Kh * u) • FP x 1 l) m
    rw [Pi.smul_apply, FP, if_pos (Or.inr a), cv0_eq h k.2, abs_of_nonneg (et_pos h b), smul_eq_mul]
    --> ⊢ et l * w #(cpt m x) * … ≤ Kh * u * (pay 1 l (rdeg m x) #(cpt m x) * |cval vl0 x m|)
    have := pay_pos h b 1 (rdeg m x) #(cpt m x); have := B1_pos
    --> this✝ : 0 ≤ pay 1 l (rdeg m x) #(cpt m x);  this : 0 ≤ B1
    split; simp; positivity; by_cases z : cval vl0 x m = 0; /-> h✝ : ¬rdeg m x = 0;  z : cval vl0 x m = 0  ⊢ et l * w #(cpt m x) * |-1 * cval vl0 x m| ≤ Kh * u * (pay 1 l (rdeg m x) #(cpt m x) * |cval vl0 x m|) -/ simp [z]
    --> h✝ : ¬rdeg m x = 0;  z : ¬cval vl0 x m = 0
    --> ⊢ et l * w #(cpt m x) * |-1 * cval vl0 x m| ≤ Kh * u * (pay 1 l (rdeg m x) #(cpt m x) * |cval vl0 x m|)
    obtain ⟨p, q⟩ := ite_ne_right_iff.1 z
    --> p : ∀ e ∈ m, e.2.1 ∈ cpt m x;  q : vl0 m ≠ 0
    have : #(cpt m x) ≤ l := by
      grw [← k.1, ← sum_rdeg, ← sum_le_sum_of_subset (cpt m x).subset_univ, card_eq_sum_ones]
      --> ⊢ ∑ x ∈ cpt m x, 1 ≤ ∑ x ∈ cpt m x, rdeg m x
      exact sum_le_sum fun y e => ((Rt.move ⟨rfl, ‹_›, p⟩ (bal0 h m q) y).1.2 e).2.1.bot_lt
    have := (W #(cpt m x)).1; have := et_pos h b; grw [(W _).2.2 (by omega), (k1 l (by omega) #(cpt m x) (by omega)).2.resolve_left a.not_ge, mul_right_comm Kh]; simp [pay, ← mul_assoc, -one_div]; gcongr; norm_cast; /-> this✝ : 0 ≤ w #(cpt m x);  this : 0 ≤ et l  ⊢ 1 ≤ rdeg m x -/ omega
  have := hit_PB e {x}; simp [ds3_self, z] at this
  --> this : ∑ Y, PB F Y * ht {x} Y = B
  grw [← a, ← this, NN, NN, Finset.mul_sum, ← sum_add_distrib]; gcongr 1 with S
  --> S : Finset (Site L);  a✝ : S ∈ univ
  --> ⊢ nn (PW vl0 S + PB f S • X ^ 4) * (w #S * ht {x} S) ≤ nn (PW vl0 S) * (w #S * ht {x} S) + et 4 * om 2 * (PB F S * ht {x} S)
  have p := (W #S).1; have q := ht_pos (S := {x}) S; have l : 4 ≤ LL := by have := h.ks.1; /-> p : 0 ≤ w #S;  q : 0 ≤ ht {x} S;  this : 24 ≤ LL -/ omega
  --> p : 0 ≤ w #S;  q : 0 ≤ ht {x} S
  have r := et_pos h l
  --> r : 0 ≤ et 4
  have b : |PB f S| * w #S ≤ PB F S * om 2 := by
    unfold PB; iterate 2 grw [abs_sum_le_sum_abs, Finset.sum_mul, Finset.sum_mul]; refine sum_le_sum fun _ _ => ?_
    --> x✝² : x✝³ ∈ univ;  x✝ : x✝¹ ∈ univ
    --> ⊢ |if {x✝³, x✝¹} = S then ds3 f x✝³ x✝¹ / 2 else 0| * w #S ≤ (if {x✝³, x✝¹} = S then ds3 F x✝³ x✝¹ / 2 else 0) * om 2
    rename_i x _ y _; split; swap; /-> a : NN (PW vl0) x✝² w ≤ eb u;  this : ∑ Y, PB F Y * ht {x✝²} Y = B;  q : 0 ≤ ht {x✝²} S;  x✝¹ : x ∈ univ;  y : Site L;  x✝ : y ∈ univ;  h✝ : ¬{x, y} = S  ⊢ |0| * w #S ≤ 0 * om 2 -/ simp
    --> a : NN (PW vl0) x✝² w ≤ eb u;  this : ∑ Y, PB F Y * ht {x✝²} Y = B;  q : 0 ≤ ht {x✝²} S
    --> x✝¹ : x ∈ univ;  y : Site L;  x✝ : y ∈ univ;  h✝ : {x, y} = S
    --> ⊢ |ds3 f x y / 2| * w #S ≤ ds3 F x y / 2 * om 2
    subst S; grw [(W _).2.1, abs_div, show |ds3 f x y| ≤ ds3 F x y from k ..]; swap; apply om_pos h; /-> a✝ : {x, y} ∈ univ;  p : 0 ≤ w #{x, y};  q : 0 ≤ ht {x✝²} {x, y}  ⊢ ds3 F x y / |2| * om #{x, y} ≤ ds3 F x y / 2 * om 2 -/ by_cases e : x = y <;> simp [e, ds3_self, z]
  grw [nn, nm_add, show nm et (LL + 1) (PB f S • X ^ 4) = et 4 * |PB f S| by simp [nm, coeff_X_pow, apply_ite abs, l, r]]; /-> ⊢ (nm et (LL + 1) (PW vl0 S) + et 4 * |PB f S|) * (w #S * ht {x} S) ≤ nm et (LL + 1) (PW vl0 S) * (w #S * ht {x} S) + et 4 * om 2 * (PB F S * ht {x} S) -/ linear_combination et 4 * ht {x} S * b
theorem mayer : ∃ U, U * GF (In univ) (vl (L := L)) = θθ (GF (In univ) (vl (L := L))) ∧ TJ U ≤ ∑ r : Site L, (SQ r + sum3 3 (hf (bm * bv)) + XP) := by
  have V := isVal (L := L) h; let W := PW (L := L) vl; let δ (S) := W S - PB bb S • X ^ 4; have a0 := h.et.1
  --> V : IsVal vl;  a0 : 0 ≤ aa
  refine ⟨∑ S, θθ (W S) * RR S, ?_, ?_⟩
  --> ⊢ (∑ S, θθ (W S) * RR S) * GF (In univ) vl = θθ (GF (In univ) vl)
  · simp only [θ_GF (v := vl), V.split Nat.cast (mem_univ _)]; rw [sum_comm]
    --> ⊢ … = ∑ y, ∑ x, if y ⊆ univ then Wt vl Nat.cast x y * GF (In (univ \ y)) vl else 0
    simp [W, ← (Wt_eq V.bal _).1, Finset.sum_mul, RR, mul_assoc, PowerSeries.inv_mul_cancel, GF, V.zero]
  --> ⊢ TJ (∑ S, θθ (W S) * RR S) ≤ ∑ r, (SQ r + sum3 3 (hf (bm * bv)) + XP)
  let F := |bv - bb|; have z : F 0 0 0 = 0 := by simp [F, bv, bb, near]
  have f1 (r : Site L) := sum_near h hL r F (by simp +contextual [F, bv, bb, near])
  --> f1 : ∀ (r : Site L), ∑ y, ds3 F r y = sum3 3 (hf F)
  have f2 : eb 1 + et 4 * om 2 * sum3 3 (hf F) ≤ ep := by
    have := om_pos h 2; have := et_pos h (l := 4) (by have := h.ks.1; /-> this✝ : 0 ≤ om 2;  this : 24 ≤ LL  ⊢ 4 ≤ LL -/ omega)
    --> this✝ : 0 ≤ om 2;  this : 0 ≤ et 4
    unfold ep sum3; gcongr with x a y b z c; clear * - a b c h g; /-> x : ℕ;  a : x ∈ range 3;  y : ℕ;  b : y ∈ range 3;  z : ℕ;  c : z ∈ range 3  ⊢ hf F x y z ≤ bee ((x + 1) / 2) ((y + 1) / 2) ((z + 1) / 2) -/ apply bv_le h g <;> grind
  have n1 (x) : NN δ x (fun _ => 1) ≤ ep := by simpa only [δ, W, PW_eq h, add_sub_assoc, ← sub_smul, PB, ← sum_sub_distrib, ite_sub_ite, sub_zero, ← sub_div] using! (NN_le h hL g H (x := x) (f := bv - bb) (w := fun _ => 1) (u := 1) (fun v => ⟨zero_le_one, by linarith only [om_ge h v], fun _ => le_rfl⟩) f1 z fun _ _ _ => le_rfl).trans f2
  --> n1 : ∀ (x : Site L), (NN δ x fun x => 1) ≤ ep
  have n2 (x) : NN W x ≤ aa := by
    have := NN_le h hL g H (x := x) (f := bv) (F := bb + F) (w := om) (u := 19) (fun v => ⟨om_pos h v, le_rfl, (h.ks.2.2.2.2.2 v · 0 v.succ_pos |>.1)⟩) (fun x => sum_add_distrib.trans (congrArg₂ _ (sum_bb h hL x) (f1 x))) (by simp [z, bb]) fun x y z => by simpa [F, abs_of_nonneg (bb_pos ..)] using abs_add_le (bb x y z) (bv x y z - bb x y z)
    --> this : NN (fun S => PW vl0 S + PB bv S • X ^ 4) x ≤ eb 19 + et 4 * om 2 * (B1 + sum3 3 (hf F))
    simp only [← PW_eq h] at this; /-> this : NN (fun S => PW vl S) x ≤ eb 19 + et 4 * om 2 * (B1 + sum3 3 (hf F)) -/ exact this.trans (by linarith only [h.ks.2.2.2.1, f2])
  have w0 {v} (S : Finset (Site L)) : coeff 0 (PW v S) = 0 := by simp [PW, GF, Rt, rdeg]
  have e1 : ∑ S, TJ (θθ (W S) * (RR S - 1 + ∑ Y, ht S Y • W Y)) ≤ ∑ x : Site L, 4 * aa ^ 2 * aa := by
    refine le_trans ?_ (sum_le_sum fun x _ => mul_le_mul_of_nonneg_left (n2 x) (by positivity))
    --> ⊢ ∑ S, TJ (θθ (W S) * (RR S - 1 + ∑ Y, ht S Y • W Y)) ≤ ∑ i, 4 * aa ^ 2 * NN W i
    simp only [NN, Finset.mul_sum]; rw [sum_comm]; gcongr with S; have p : 0 ≤ nn (W S) := nm_nonneg
    --> S : Finset (Site L);  a✝ : S ∈ univ
    --> ⊢ TJ (θθ (W S) * (RR S - 1 + ∑ Y, ht S Y • W Y)) ≤ ∑ x, 4 * aa ^ 2 * (nn (W S) * (om #S * ht {x} S))
    grw [le_abs_self (TJ _), (TU_le h ..).2, show nn (_ + _) ≤ _ from RR_le h n2 S]; simp [ht]
    --> ⊢ nn (W S) * (↑(#S) * aa ^ 2 * ((↑(#S) + 5) / 2 * (1 + aa) ^ #S)) ≤ ↑(#S) * (4 * aa ^ 2 * (nn (W S) * om #S))
    linear_combination nn (W S) * #S * aa ^ 2 * (5 * (om_ge h #S).2.1 + 3 * (om_ge h #S).2.2) / 2
  have e2 : ∑ S, ∑ Y, ht S Y * -TU (δ S * δ Y) ≤ ∑ x : Site L, ep ^ 2 := by
    have p (x S) : 0 ≤ nn (δ S) * ht {x} S := mul_nonneg nm_nonneg (ht_pos _)
    refine le_trans ?_ (sum_le_sum fun x _ => pow_le_pow_left₀ (sum_nonneg' (p x)) ((sum_le_sum fun S _ => ?_).trans (n1 x)) 2)
    swap; /-> x : Site L;  x✝¹ : x ∈ univ;  S : Finset (Site L);  x✝ : S ∈ univ  ⊢ nn (δ S) * ht {x} S ≤ nn (δ S) * ((fun x => 1) #S * ht {x} S) -/ simp
    --> ⊢ ∑ S, ∑ Y, ht S Y * -TU (δ S * δ Y) ≤ ∑ i, (∑ i_1, nn (δ i_1) * ht {i} i_1) ^ 2
    simp only [pow_two, sum_mul_sum]; rw [← sum_comm_cycle]; gcongr with S _ Y
    --> S : Finset (Site L);  a✝¹ : S ∈ univ;  Y : Finset (Site L);  a✝ : Y ∈ univ
    --> ⊢ ht S Y * -TU (δ S * δ Y) ≤ ∑ z, nn (δ S) * ht {z} S * (nn (δ Y) * ht {z} Y)
    have q (x) (_ : x ∈ univ) := mul_nonneg (p x S) (p x Y)
    --> q : ∀ x ∈ univ, 0 ≤ nn (δ S) * ht {x} S * (nn (δ Y) * ht {x} Y)
    rw [ht]; split; /-> h✝ : Disjoint S Y  ⊢ 0 * -TU (δ S * δ Y) ≤ ∑ z, nn (δ S) * ht {z} S * (nn (δ Y) * ht {z} Y) -/ simpa using sum_nonneg q
    --> h✝ : ¬Disjoint S Y  ⊢ 1 * -TU (δ S * δ Y) ≤ ∑ z, nn (δ S) * ht {z} S * (nn (δ Y) * ht {z} Y)
    obtain ⟨x, k⟩ := not_disjoint_iff.1 ‹_›
    --> x : Site L;  k : x ∈ S ∧ x ∈ Y
    grw [← single_le_sum q (mem_univ x), neg_le_abs, (TU_le h ..).1]; /-> ⊢ 1 * (nn (δ S) * nn (δ Y)) ≤ nn (δ S) * ht {x} S * (nn (δ Y) * ht {x} Y) -/ simp [ht, k]
  have e3 (F : Finset (Site L) → ℝ⟦X⟧) : ∑ S, ∑ Y, ht S Y * TU (F S * PB bb Y • X ^ 4) = ∑ S, Bs S * TU (F S * X ^ 4) := by
    simp [Bs, ← hit_PB (sum_bb h hL), Finset.sum_mul, mul_assoc, mul_left_comm (ht ..)]
  have e4 : ∑ S, (TU (PW vl0 S) - Bs (L := L) S * TU (PW vl0 S * X ^ 4)) ≤ ∑ r : Site L, SQ r := by
    simp only [TU_sh]; simp only [TU, LinearMap.sum_apply, Finset.mul_sum, ← sum_sub_distrib, SQ_eq h, SP, ← sum_add_distrib, zero_add, LinearMap.smul_apply]
    --> ⊢ ∑ x, ∑ x_1 ∈ range (LL + 1), (tu x_1 • (coeff x_1) (PW vl0 x) - Bs x * (tu (x_1 + 4) * (coeff x_1) (PW vl0 x))) ≤ ∑ x, ∑ x_1 ∈ range LL, ((ev (FP x 1 (x_1 + 1))) (dp (ZP (In univ)) (x_1 + 1)) + (et1 / et0 / 10 * if 24 ≤ x_1 then 0 else 1) * (ev (FP x 2 (x_1 + 1))) (dp (ZP (In univ)) (x_1 + 1)))
    rw [sum_comm, sum_comm (s := univ), sum_range_succ']; refine add_le_of_le_of_nonpos (sum_le_sum fun l e => ?_) (by simp only [w0]; /-> ⊢ ∑ x, (tu 0 • 0 - Bs x * (tu (0 + 4) * 0)) ≤ 0 -/ simp)
    --> l : ℕ;  e : l ∈ range LL
    --> ⊢ ∑ x, (tu (l + 1) • (coeff (l + 1)) (PW vl0 x) - Bs x * (tu (l + 1 + 4) * (coeff (l + 1)) (PW vl0 x))) ≤ ∑ x, ((ev (FP x 1 (l + 1))) (dp (ZP (In univ)) (l + 1)) + (et1 / et0 / 10 * if 24 ≤ l then 0 else 1) * (ev (FP x 2 (l + 1))) (dp (ZP (In univ)) (l + 1)))
    trans ∑ r : Site L, ev (∑ S, ((tu (l + 1) - tu (l + 1 + 4) * Bs S) / (l + 1)) • fun m => if cpt m r = S then rdeg m r * cval vl0 r m else 0) (dp (ZP (In univ)) (l + 1))
    --> ⊢ … ≤ ∑ r, (ev (∑ S, ((tu (l + 1) - tu (l + 1 + 4) * Bs S) / (↑l + 1)) • fun m => if cpt m r = S then ↑(rdeg m r) * cval vl0 r m else 0)) (dp (ZP (In univ)) (l + 1))
    · simp only [map_sum, map_smul, LinearMap.sum_apply, LinearMap.smul_apply, ← GF_coeff]; rw [sum_comm]; gcongr 1 with S
      --> S : Finset (Site L);  a✝ : S ∈ univ
      --> ⊢ tu (l + 1) • (coeff (l + 1)) (PW vl0 S) - Bs S * (tu (l + 1 + 4) * (coeff (l + 1)) (PW vl0 S)) ≤ ∑ x, … • (coeff (l + 1)) (GF (In univ) fun m => if cpt m x = S then ↑(rdeg m x) * cval vl0 x m else 0)
      erw [← Finset.smul_sum, ← map_sum, (Wt_eq (bal0 h) S).1]; apply Eq.le; simp [θθ]; /-> ⊢ tu (l + 1) * (coeff (l + 1)) (PW vl0 S) - … = … / (↑l + 1) * ((↑l + 1) * (coeff (l + 1)) (PW vl0 S)) -/ field_simp
    --> ⊢ ∑ r, (ev (∑ S, ((tu (l + 1) - tu (l + 1 + 4) * Bs S) / (↑l + 1)) • fun m => if cpt m r = S then ↑(rdeg m r) * cval vl0 r m else 0)) (dp (ZP (In univ)) (l + 1)) ≤ …
    simp only [← smul_eq_mul (et1 / et0 / 10 * _), ← LinearMap.smul_apply, ← map_smul (ev (Λ := Site L)), ← LinearMap.add_apply, ← map_add]
    --> ⊢ … ≤ ∑ x, (ev (FP x 1 (l + 1) + … • FP x 2 (l + 1))) (dp (ZP (In univ)) (l + 1))
    refine sum_le_sum fun r _ => (pos_dp _ _).le fun m k => ?_
    --> r : Site L;  x✝ : r ∈ univ;  m : Gr (Site L);  k : Multiset.card m = l + 1 ∧ ∀ e ∈ m, In univ e
    --> ⊢ … m ≤ (FP r 1 (l + 1) + … • FP r 2 (l + 1)) m
    trans cf r (l + 1) m * cv0 r m; simp [cf, cv0_eq h k.2]; apply Eq.le; /-> ⊢ (tu (l + 1) - tu (l + 1 + 4) * Bs (cpt m r)) / (↑l + 1) * (↑(rdeg m r) * cval vl0 r m) = ↑(rdeg m r) / (↑l + 1) * (tu (l + 1) - tu (l + 1 + 4) * Bs (cpt m r)) * cval vl0 r m -/ ring
    --> ⊢ cf r (l + 1) m * cv0 r m ≤ (FP r 1 (l + 1) + (et1 / et0 / 10 * if 24 ≤ l then 0 else 1) • FP r 2 (l + 1)) m
    skip
    by_cases z : 24 ≤ l <;> simp [FP, z]
    --> z : 24 ≤ l  ⊢ cf r (l + 1) m * cv0 r m ≤ pay 1 (l + 1) (rdeg m r) #(cpt m r) * |cv0 r m|
    grw [← cf_le h hL, ← abs_mul, ← le_abs_self (_ * _)]
  have e5 (f) (z : f 0 0 0 = 0) (a) : ∑ S : Finset (Site L), (a * TU (PB f S • X ^ 4) - Bs S * TU (PB f S • X ^ 4 * X ^ 4)) = ∑ x : Site L, ∑ y, ds3 (fun x y z => (a * tu 4 - tu 8 * (2 * B1 - bb x y z)) / 2 * f x y z) x y := by
    have this (k) : TU (X ^ k) = tu k := by simpa [coeff_one] using TU_sh 1 k
    convert sum_PB f (a * tu 4 - tu 8 * Bs ·) using 2 with S _ x; simp [← pow_add, this]; /-> S : Finset (Site L);  a✝ : S ∈ univ  ⊢ a * (PB f S * tu 4) - Bs S * (PB f S * tu 8) = PB f S * (a * tu 4 - tu 8 * Bs S) -/ ring
    --> x : Site L;  a✝ : x ∈ univ  ⊢ … = ∑ y, ds3 f x y / 2 * (a * tu 4 - tu 8 * Bs {x, y})
    congr! 1 with y; by_cases k : x = y; /-> y : Site L;  a✝ : y ∈ univ;  k : x = y  ⊢ ds3 (fun x y z => (a * tu 4 - tu 8 * (2 * B1 - bb x y z)) / 2 * f x y z) x y = ds3 f x y / 2 * (a * tu 4 - tu 8 * Bs {x, y}) -/ simp [k, ds3_self, z]
    --> y : Site L;  a✝ : y ∈ univ;  k : ¬x = y
    --> ⊢ ds3 (fun x y z => (a * tu 4 - tu 8 * (2 * B1 - bb x y z)) / 2 * f x y z) x y = ds3 f x y / 2 * (a * tu 4 - tu 8 * Bs {x, y})
    simp [Bs, k, ds3_self, bb.eq_1 0, ds3_comm bb y]; unfold ds3; /-> ⊢ … (ab (y 0 - x 0)) (ab (y 1 - x 1)) (ab (y 2 - x 2)) = f (ab (y 0 - x 0)) (ab (y 1 - x 1)) (ab (y 2 - x 2)) / 2 * (a * tu 4 - tu 8 * (2 * B1 - bb (ab (y 0 - x 0)) (ab (y 1 - x 1)) (ab (y 2 - x 2)))) -/ ring
  have e6 := (e5 bv (if_neg (by decide)) 1).trans (sum_congr rfl fun r _ => sum_near h hL r _ (by simp +contextual [bv, near]))
  --> e6 : ∑ S, (1 * TU (PB bv S • X ^ 4) - Bs S * TU (PB bv S • X ^ 4 * X ^ 4)) = ∑ r, sum3 3 (hf fun x y z => (1 * tu 4 - tu 8 * (2 * B1 - bb x y z)) / 2 * bv x y z)
  have e7 := (e5 bb (by simp [bb]) 0).trans (sum_congr (g := fun _ => -tu 8 / 2 * sum3 3 (hf fun x y z => bb x y z * (2 * B1 - bb x y z))) rfl fun r _ => by
    --> r : Site L;  x✝ : r ∈ univ
    --> ⊢ ∑ y, ds3 (fun x y z => (0 * tu 4 - tu 8 * (2 * B1 - bb x y z)) / 2 * bb x y z) r y = -tu 8 / 2 * sum3 3 (hf fun x y z => bb x y z * (2 * B1 - bb x y z))
    rw [sum_near h hL r _]; simp only [sum3, hf, Finset.mul_sum]; congr! 3; /-> a✝² : x✝² ∈ range 3;  a✝¹ : x✝¹ ∈ range 3;  a✝ : x✝ ∈ range 3  ⊢ (0 * tu 4 - tu 8 * (2 * B1 - bb ((x✝² + 1) / 2) ((x✝¹ + 1) / 2) ((x✝ + 1) / 2))) / 2 * bb ((x✝² + 1) / 2) ((x✝¹ + 1) / 2) ((x✝ + 1) / 2) = -tu 8 / 2 * (bb ((x✝² + 1) / 2) ((x✝¹ + 1) / 2) ((x✝ + 1) / 2) * (2 * B1 - bb ((x✝² + 1) / 2) ((x✝¹ + 1) / 2) ((x✝ + 1) / 2))) -/ ring)
  --> e7 : ∑ S, (0 * TU (PB bb S • X ^ 4) - Bs S * TU (PB bb S • X ^ 4 * X ^ 4)) = ∑ x, -tu 8 / 2 * sum3 3 (hf fun x y z => bb x y z * (2 * B1 - bb x y z))
  have e8 (S) : TJ (θθ (W S)) = TU (W S) := by simpa [show θθ 1 = 0 by ext; simp [θθ, coeff_one]] using TJ_eq (w0 S) 1
  have p1 := ht_comm fun S Y => TJ (θθ (W S) * W Y); have p2 := ht_comm fun S Y => TU (W S * PB bb Y • X ^ 4)
  --> p1 : ∑ S, ∑ Y, ht S Y * TJ (θθ (W S) * W Y) = ∑ S, ∑ Y, ht S Y * TJ (θθ (W Y) * W S)
  --> p2 : ∑ S, ∑ Y, ht S Y * TU (W S * PB bb Y • X ^ 4) = ∑ S, ∑ Y, ht S Y * TU (W Y * PB bb S • X ^ 4)
  simp only [mul_add, mul_sub, mul_one, Finset.mul_sum, mul_smul_comm, map_add, map_sub, map_sum, map_smul, e8, sum_add_distrib, sum_sub_distrib, smul_eq_mul] at e1
  --> e1 : ∑ x, TJ (θθ (W x) * RR x) - ∑ x, TU (W x) + ∑ x, ∑ x_1, ht x x_1 * TJ (θθ (W x) * W x_1) ≤ ∑ x, 4 * aa ^ 2 * aa
  simp only [δ, mul_sub, sub_mul, map_sub, mul_neg, mul_comm (_ • X ^ 4) (W _), ← TJ_eq (F := W _) (w0 _) (W _), mul_add, sum_neg_distrib, sum_sub_distrib, sum_add_distrib, ← p1, ← p2, e3] at e2
  --> e2 : -(∑ x, ∑ x_1, ht x x_1 * TJ (θθ (W x) * W x_1) + ∑ S, ∑ Y, ht S Y * TJ (θθ (W S) * W Y) - ∑ S, Bs S * TU (W S * X ^ 4) - (∑ S, Bs S * TU (W S * X ^ 4) - ∑ S, Bs S * TU (PB bb S • X ^ 4 * X ^ 4))) ≤ ∑ x, ep ^ 2
  generalize ∑ S, ∑ Y, ht S Y * TJ (θθ (W S) * W Y) = q at e1 e2
  --> q : ℝ;  e1 : ∑ x, TJ (θθ (W x) * RR x) - ∑ x, TU (W x) + q ≤ ∑ x, 4 * aa ^ 2 * aa
  --> e2 : -(q + q - ∑ S, Bs S * TU (W S * X ^ 4) - …) ≤ ∑ x, ep ^ 2
  simp only [W, PW_eq h, add_mul, map_add, map_sum, mul_add, sum_add_distrib, sum_sub_distrib, one_mul, zero_mul, sum_const, nsmul_eq_mul, XP, Pi.mul_def, bm] at e1 e2 e4 e6 e7 ⊢
  --> e1 : ∑ x, TJ (θθ (PW vl0 x + PB bv x • X ^ 4) * RR x) - (∑ x, TU (PW vl0 x) + ∑ x, TU (PB bv x • X ^ 4)) + q ≤ ↑(#univ) * (4 * aa ^ 2 * aa)
  --> e2 : -(q + q - (∑ x, Bs x * TU (PW vl0 x * X ^ 4) + ∑ x, Bs x * TU (PB bv x • X ^ 4 * X ^ 4)) - (∑ x, Bs x * TU (PW vl0 x * X ^ 4) + ∑ x, Bs x * TU (PB bv x • X ^ 4 * X ^ 4) - …)) ≤ ↑(#univ) * ep ^ 2
  --> e4 : ∑ x, TU (PW vl0 x) - ∑ x, Bs x * TU (PW vl0 x * X ^ 4) ≤ ∑ r, SQ r
  --> e6 : ∑ x, TU (PB bv x • X ^ 4) - ∑ x, Bs x * TU (PB bv x • X ^ 4 * X ^ 4) = ↑(#univ) * sum3 3 (hf fun x y z => (tu 4 - tu 8 * (2 * B1 - bb x y z)) / 2 * bv x y z)
  --> e7 : ↑(#univ) * 0 - ∑ x, Bs x * TU (PB bb x • X ^ 4 * X ^ 4) = ↑(#univ) * (-tu 8 / 2 * …)
  --> ⊢ ∑ x, TJ (θθ (PW vl0 x + PB bv x • X ^ 4) * RR x) ≤ ∑ x, SQ x + ↑(#univ) * sum3 3 (hf fun i i_1 i_2 => (tu 4 - tu 8 * (2 * B1 - bb i i_1 i_2)) / 2 * bv i i_1 i_2) + (↑(#univ) * (tu 8 / 4 * sum3 3 (hf fun x y z => bb x y z * (2 * B1 - bb x y z))) + ↑(#univ) * (ep ^ 2 / 2) + ↑(#univ) * (4 * aa ^ 3))
  linear_combination e1 + e2 / 2 + e4 + e6 - e7 / 2

end Hub
end
end

section -- H.Asm

noncomputable section
namespace Hub
open Finset Matrix
open scoped BigOperators ComplexConjugate
set_option autoImplicit false
set_option maxHeartbeats 400000
open Numerics Problem Polynomial

variable {L : ℕ} [NeZero L] (h : Facts)

def Clu (L : ℕ) [NeZero L] (B : ℝ) := ∃ U, U * GF (In univ) (vl (L := L)) = θθ (GF (In univ) (vl (L := L))) ∧ TJ U ≤ L ^ 3 * B
include h
lemma F0_pos : 0 < F0 := one_pos.trans_le (F0_mem h).2.1
lemma Zc_GF (E : Eig L) (Z : ℝ[X]) (k : ∀ s : ℂ, aeval s Z = E.Xi s 0 / F0 ^ L ^ 3) : GF (In univ) (vl (L := L)) = Z := by
  refine (GF_sub (P := (∃ i, id i = ·)) (by simp) fun m a e b _ => ?_).symm.trans ?_
  --> m : Gr (Site L);  a : vl m ≠ 0;  e : Ed (Site L);  b : e ∈ m;  x✝ : ∃ i, id i = e  ⊢ In univ e
  · refine ⟨mem_univ _, mem_univ _, fun d => a ?_⟩; obtain ⟨α, _, _, f, rfl⟩ := Sys.ms_surj m; obtain ⟨i, p, b⟩ := Multiset.mem_map.1 b
    --> d : e.2.1 = e.2.2;  α : Type;  w✝¹ : Fintype α;  w✝ : DecidableEq α;  f : α → Ed (Site L)
    --> a : vl (ms f) ≠ 0;  b✝ : e ∈ ms f;  i : α;  p : i ∈ univ.val;  b : f i = e  ⊢ vl (ms f) = 0
    rw [vl, Sys.val_ms, Sys.valT, sum_eq_zero fun η _ => by rw [prod_eq_zero p, zero_mul]; simp [sys, b, d, ds3_self, oo]]; rfl
  --> ⊢ GF (fun x => ∃ i, id i = x) vl = ↑Z
  ext l
  --> l : ℕ  ⊢ (PowerSeries.coeff l) (GF (fun x => ∃ i, id i = x) vl) = (PowerSeries.coeff l) ↑Z
  obtain ⟨N, a, b⟩ : ∃ N, Fintype.card (Ed (Site L) × FM) < N ∧ l < N := (exists_gt _).imp fun _ => max_lt_iff.1
  suffices Z = ∑ l ∈ range N, monomial l ((GF (∃ i, id i = ·) (vl (L := L))).coeff l) by simp [this, coeff_monomial, b]
  refine Polynomial.funext fun s => Complex.ofReal_injective ((aeval_algebraMap_apply ℂ s Z).symm.trans ((k s).trans ?_))
  --> s : ℝ  ⊢ E.Xi (↑s) 0 / ↑F0 ^ L ^ 3 = ↑(eval s (∑ l ∈ range N, …))
  simp only [GF_emb Function.injective_id]; convert (sys L).expand (ρ := ρ1) s a using 1
  --> ⊢ E.Xi (↑s) 0 / ↑F0 ^ L ^ 3 = ∑ A, (∏ x, ↑(ρ1 (A x))) * ((sys L).full A ↑s).det ^ 2
  · simp [E.full h, ρ1, ← div_eq_inv_mul, sum_div, div_mul_eq_mul_div]
  --> ⊢ ↑(eval s (∑ x ∈ range N, (monomial x) ((↑x.factorial)⁻¹ * ∑ e, vl (ms (id ∘ e))))) = ∑ l ∈ range N, (↑l.factorial)⁻¹ * ∑ e, ↑s ^ l * (sys L).val ρ1 (ms e)
  simp [eval_finset_sum, vl_eq h, ← Finset.mul_sum]; congr! 1; /-> a✝ : x✝ ∈ range N  ⊢ ((↑x✝.factorial)⁻¹ * ∑ i, ↑(vl (ms i))) * ↑s ^ x✝ = (↑x✝.factorial)⁻¹ * (↑s ^ x✝ * ∑ i, ↑(vl (ms i))) -/ ring
lemma sP_log {Z : ℝ[X]} {U : PowerSeries ℝ} (z : Z.coeff 0 = 1) (k : ∀ l, (U * Z).coeff l = l * Z.coeff l) :
    ∃ V, IsLog LL V (Z.comp sP) ∧ ∀ j ∈ range (LL + 1), V.coeff j = ∑ l ∈ range (LL + 1), U.coeff l / l * sp l j := by
  let V := ∑ l ∈ range (LL + 1), monomial l (U.coeff l / l)
  have a (j) (e : j ≤ LL) : sP.coeff j = sc j := by simp [sP, coeff_monomial, e]
  have b (l) : ∀ j ≤ LL, (sP ^ l).coeff j = sp l j := by
    induction l with
    --> ⊢ ∀ j ≤ LL, (sP ^ 0).coeff j = sp 0 j
    | zero => intros; rw [sp]; /-> a✝ : j✝ ≤ LL  ⊢ (sP ^ 0).coeff j✝ = if 0 = 0 then ↑(if j✝ = 0 then 1 else 0) else ∑ i ∈ range (j✝ + 1), sp (0 - 1) i * sc (j✝ - i) -/ simp [coeff_one]
    | succ l ih =>
      --> ih : ∀ j ≤ LL, (sP ^ l).coeff j = sp l j  ⊢ ∀ j ≤ LL, (sP ^ (l + 1)).coeff j = sp (l + 1) j
      intro j _; rw [sp, pow_succ, coeff_mul, Nat.sum_antidiagonal_eq_sum_range_succ_mk]
      --> j : ℕ;  a✝ : j ≤ LL
      --> ⊢ ∑ k ∈ range j.succ, (sP ^ l).coeff (k, j - k).1 * sP.coeff (k, j - k).2 = if l + 1 = 0 then ↑(if j = 0 then 1 else 0) else ∑ i ∈ range (j + 1), sp (l + 1 - 1) i * sc (j - i)
      exact sum_congr rfl fun i e => congrArg₂ _ (ih i (by grind)) (a _ (by omega))
  refine ⟨V.comp sP, ?_, by simp +contextual [V, b]⟩
  --> ⊢ IsLog LL (V.comp sP) (Z.comp sP)
  obtain ⟨Q, q⟩ : IsLog LL V Z := X_pow_dvd_iff.2 fun d e => by
    --> d : ℕ;  e : d < LL  ⊢ (derivative Z - derivative V * Z).coeff d = 0
    have u : U.coeff 0 = 0 := by simpa [z] using k 0
    rw [coeff_sub, sub_eq_zero, coeff_derivative, mul_comm, ← Nat.cast_succ, ← k, PowerSeries.coeff_mul, Nat.sum_antidiagonal_succ, u, zero_mul, zero_add, coeff_mul]
    --> ⊢ ∑ p ∈ HasAntidiagonal.antidiagonal d, (PowerSeries.coeff (p.1 + 1, p.2).1) U * (PowerSeries.coeff (p.1 + 1, p.2).2) ↑Z = ∑ x ∈ HasAntidiagonal.antidiagonal d, (derivative V).coeff x.1 * Z.coeff x.2
    refine sum_congr rfl fun i c => ?_
    --> i : ℕ × ℕ;  c : i ∈ HasAntidiagonal.antidiagonal d
    --> ⊢ (PowerSeries.coeff (i.1 + 1, i.2).1) U * (PowerSeries.coeff (i.1 + 1, i.2).2) ↑Z = (derivative V).coeff i.1 * Z.coeff i.2
    rw [coeff_derivative]; /-> ⊢ … = V.coeff (i.1 + 1) * (↑i.1 + 1) * Z.coeff i.2 -/ simp [V, coeff_monomial, (Nat.le.intro (mem_antidiagonal.1 c)).trans_lt e, Nat.cast_add_one_ne_zero]
  refine (pow_dvd_pow_of_dvd (X_dvd_iff.2 ((a 0 (by simp)).trans (by simp [sc, h.map]))) _).trans ⟨Q.comp sP * derivative sP, ?_⟩
  --> ⊢ derivative (Z.comp sP) - derivative (V.comp sP) * Z.comp sP = sP ^ LL * (Q.comp sP * derivative sP)
  apply congrArg (·.comp sP) at q
  --> q : (derivative Z - derivative V * Z).comp sP = (X ^ LL * Q).comp sP
  simp only [derivative_comp, sub_comp, mul_comp, X_pow_comp] at q ⊢; /-> q : (derivative Z).comp sP - (derivative V).comp sP * Z.comp sP = sP ^ LL * Q.comp sP  ⊢ derivative sP * (derivative Z).comp sP - derivative sP * (derivative V).comp sP * Z.comp sP = … -/ linear_combination derivative sP * q

lemma Eig.poly (E : Eig L) : ∃ P Z : ℝ[X], GF (In univ) (vl (L := L)) = Z ∧ Z.coeff 0 = 1 ∧ X ^ (LL + 1) ∣ P - Z.comp sP ∧ aeval (0 : ℂ) P = 1 ∧
    (∀ w : ℂ, aeval w P = E.Xi (sw0 w) (w ^ (LL + 1) / wL) / F0 ^ L ^ 3) ∧ ∀ w : ℂ, ‖w‖ ≤ 1 → aeval w P ≠ 0 := by
  have r (m : FM → ℂ) (k : ∀ j, m j.rev = conj (m j)) : ∃ G : Matrix _ _ ℝ[X][X], ∀ s η, G.map (eval₂RingHom (aeval s).toRingHom η) = E.Y m s η := by
    have r (s η : ℝ) (i j) : ((E.Y m s η i j).re : ℂ) = E.Y m s η i j := kern_real (by simp [cspc, Yf, Hub.GD, kh_rev h, revs h, k, -Fin.val_rev]) _ _
    refine ⟨of fun i j => let g (s η : ℝ) := C (E.Y m s η i j).re; C (g 0 0 + X * (g 1 0 - g 0 0)) + X * C (g 0 1 - g 0 0), fun s η => Matrix.ext fun i j => ?_⟩
    --> s η : ℂ;  i j : Site L × Fin M
    --> ⊢ (of fun i j => let g := fun s η => C (E.Y m (↑s) (↑η) i j).re; C (g 0 0 + X * (g 1 0 - g 0 0)) + X * C (g 0 1 - g 0 0)).map (⇑…) i j = E.Y m s η i j
    simp [r, -Complex.ofReal_zero, -Complex.ofReal_one, eval₂_sub]; push_cast
    --> ⊢ E.Y m 0 0 i j + s * (E.Y m 1 0 i j - E.Y m 0 0 i j) + η * (E.Y m 0 1 i j - E.Y m 0 0 i j) = E.Y m s η i j
    simp only [Eig.Y, opm, kern, of_apply, cspc, Yf, Finset.sum_mul, Finset.mul_sum, ← sum_sub_distrib, ← sum_add_distrib]; congr! 2; /-> x✝¹ : Fin M;  a✝¹ : x✝¹ ∈ univ;  x✝ : Site L;  a✝ : x✝ ∈ univ  ⊢ (long) -/ ring
  --> r : ∀ (m : FM → ℂ), (∀ (j : FM), m (Fin.rev j) = (starRingEnd ℂ) (m j)) → ∃ G, ∀ (s η : ℂ), G.map ⇑(eval₂RingHom (aeval s).toRingHom η) = E.Y m s η
  obtain ⟨G, a⟩ := r 1 (by simp); obtain ⟨H, b⟩ := r (-TT · / M) (by simp [TT, revs h, -Fin.val_rev])
  --> G : Matrix (Site L × Fin M) (Site L × Fin M) ℝ[X][X]
  --> a : ∀ (s η : ℂ), G.map ⇑(eval₂RingHom (aeval s).toRingHom η) = E.Y 1 s η
  --> H : Matrix (Site L × Fin M) (Site L × Fin M) ℝ[X][X]
  --> b : ∀ (s η : ℂ), H.map ⇑(eval₂RingHom (aeval s).toRingHom η) = E.Y (fun x => -TT x / ↑M) s η
  obtain ⟨Q, q⟩ : ∃ Q : ℝ[X][X], ∀ s η, Q.eval₂ (aeval s).toRingHom η = E.Xi s η / F0 ^ L ^ 3 := ⟨XB ((siteD fun _ => gK).map (C <| C ·.re)) G H (C (C (-uu))) * C (C (F0 ^ L ^ 3)⁻¹), fun s η => by
    --> s η : ℂ
    --> ⊢ eval₂ (aeval s).toRingHom η (XB ((siteD fun x => gK).map fun x => C (C x.re)) G H (C (C (-uu))) * C (C (F0 ^ L ^ 3)⁻¹)) = E.Xi s η / ↑F0 ^ L ^ 3
    rw [← coe_eval₂RingHom, map_mul, map_XB, a, b]; simp [Eig.Xi, div_eq_mul_inv]; left; congr 1; ext; simp [siteD]; /-> i✝ j✝ : Site L × Fin M  ⊢ ↑(if i✝.1 = j✝.1 then gK i✝.2 j✝.2 else 0).re = if i✝.1 = j✝.1 then gK i✝.2 j✝.2 else 0 -/ split <;> simp [gK_eq h]⟩
  have z := Zc_GF h E (Q.coeff 0) fun s => (eval₂_at_zero _).symm.trans (q s 0)
  --> z : GF (In univ) vl = ↑(Q.coeff 0)
  have z0 : (Q.coeff 0).coeff 0 = 1 := by rw [← coeff_coe, ← z, GF_coeff]; /-> ⊢ (ev vl) (dp (ZP (In univ)) 0) = 1 -/ simp [(isVal h).zero]
  have q0 : Q.eval₂ (aeval (0 : ℂ)).toRingHom 0 = 1 := by simp [← coeff_zero_eq_aeval_zero', z0]
  let P (t : ℝ) := Q.eval₂ (compRingHom (C t * sP)) (X ^ (LL + 1) * C (t / wL))
  have p (t w) : aeval w (P t) = Q.eval₂ (aeval (t * sw0 w)).toRingHom (t * (w ^ (LL + 1) / wL)) := by
    simp [P, eval₂_eq_sum_range, aeval_comp, sP, sw0, div_mul_eq_mul_div, mul_div_assoc]
  refine ⟨P 1, _, z, z0, ?_, by rw [p, ← q0]; simp [sw0, sum_range_succ', sc, h.map], by simp [p, ← q],
    homotopy (fun t w => aeval w (P t)) ?_ (fun _ => Polynomial.differentiable_aeval _) (fun _ _ => by simp only [p, Complex.ofReal_zero, zero_mul, q0]; simp) fun t a w b => ?_⟩
  --> ⊢ X ^ (LL + 1) ∣ P 1 - (Q.coeff 0).comp sP
  · exact dvd_of_mul_right_dvd (b := C (1 / wL)) (by simpa only [eval_map, eval₂_at_zero, sub_zero, coe_compRingHom, P, C_1, one_mul] using sub_dvd_eval_sub (X ^ (LL + 1) * C (1 / wL)) 0 (Q.map (compRingHom sP)))
  --> ⊢ Continuous fun p => (aeval p.2) (P p.1)
  · simp only [p, eval₂_eq_sum_range, sw0, AlgHom.toRingHom_eq_coe, RingHom.coe_coe]; /-> ⊢ Continuous fun p => ∑ i ∈ range (Q.natDegree + 1), (aeval (↑p.1 * ∑ i ∈ range (LL + 1), ↑(sc i) * p.2 ^ i)) (Q.coeff i) * (↑p.1 * (p.2 ^ (LL + 1) / ↑wL)) ^ i -/ fun_prop
  --> t : ℝ;  a : t ∈ Set.Icc 0 1;  w : ℂ;  b : ‖w‖ = 1  ⊢ (aeval w) (P t) ≠ 0
  wlog c : 0 ≤ w.im generalizing w
  --> this : ∀ (w : ℂ), ‖w‖ = 1 → 0 ≤ w.im → (aeval w) (P t) ≠ 0;  c : ¬0 ≤ w.im
  · simpa [aeval_conj] using this (conj w) (by simpa) (by simp; /-> ⊢ w.im ≤ 0 -/ linarith)
  --> c : 0 ≤ w.im
  rw [p, q]; /-> ⊢ E.Xi (↑t * sw0 w) (↑t * (w ^ (LL + 1) / ↑wL)) / ↑F0 ^ L ^ 3 ≠ 0 -/ exact div_ne_zero (E.Xi_ne h b c (by simp [b, abs_of_pos (wL_pos h)]) a) (by simp [(F0_pos h).ne'])

def fbound (B : ℝ) := sg * (2 * free - M * Real.log kap - 10 / M ^ 2 + Real.log F0) + (2 * ferr + 17.5 / M ^ 2) +
  (B + 2 * wL * Numerics.CC * (1 + sg * wL)) / (1 + sg * wL) ^ 2
lemma Clu.le {B} (k : Clu L B) (hL : 20000 ≤ L) (s : side < 2) : sg * (Real.log (partition L) / L ^ 3) ≤ fbound B ∧
    Real.log (partition L) / L ^ 3 ≤ 2 * free - M * Real.log kap - 10 / M ^ 2 + Numerics.CC + (2 * ferr + 17.5 / M ^ 2) := by
  obtain ⟨U, ε, a, b⟩ := spectral (hmat_tr (L := L))
  --> U : Matrix (Site L) (Site L) ℝ;  ε : Site L → ℝ;  a : Orth U;  b : hmat L = spc U ε
  have E := Eig.mk U ε a b hL
  --> E : Eig L
  obtain ⟨P, Z, z, z0, ⟨R, p1⟩, p0, p, p2⟩ := E.poly h
  --> P Z : ℝ[X];  z : GF (In univ) vl = ↑Z;  z0 : Z.coeff 0 = 1;  R : ℝ[X]
  --> p1 : P - Z.comp sP = X ^ (LL + 1) * R;  p0 : (aeval 0) P = 1
  --> p : ∀ (w : ℂ), (aeval w) P = E.Xi (sw0 w) (w ^ (LL + 1) / ↑wL) / ↑F0 ^ L ^ 3
  --> p2 : ∀ (w : ℂ), ‖w‖ ≤ 1 → (aeval w) P ≠ 0
  obtain ⟨U, u1, u2⟩ := k
  --> a : Orth U✝;  b : hmat L = spc U✝ ε;  U : PowerSeries ℝ
  --> u1 : U * GF (In univ) vl = θθ (GF (In univ) vl);  u2 : TJ U ≤ ↑L ^ 3 * B
  obtain ⟨V, ⟨S, v1⟩, v2⟩ := sP_log h (U := U) z0 (by rw [z] at u1; /-> u1 : U * ↑Z = θθ ↑Z  ⊢ ∀ (l : ℕ), (PowerSeries.coeff l) (U * ↑Z) = ↑l * Z.coeff l -/ simp [u1, θθ])
  --> V : ℝ[X]
  --> v2 : ∀ j ∈ range (LL + 1), V.coeff j = ∑ l ∈ range (LL + 1), (PowerSeries.coeff l) U / ↑l * sp l j
  --> S : ℝ[X];  v1 : derivative (Z.comp sP) - derivative V * Z.comp sP = X ^ LL * S
  obtain ⟨Y, y0, y1, y2⟩ := E.model h
  --> Y : ℝ;  y0 : 0 < Y;  y1 : E.Xi 1 1 = ↑Y
  --> y2 : |Real.log (partition L) - ↑L ^ 3 * (2 * free - ↑M * Real.log kap - 10 / ↑M ^ 2) - Real.log Y| ≤ ↑L ^ 3 * (2 * ferr + 17.5 / ↑M ^ 2)
  obtain ⟨s0, -, w0, w2⟩ := h.map
  --> s0 : stot ≠ 0;  w0 : 0 < w1;  w2 : w1 < 1
  have f := F0_pos h; have w := wL_pos h; have N : (0 : ℝ) < L ^ 3 := by positivity
  --> f : 0 < F0;  w : 0 < wL
  have c (z : ℂ) (e : ‖z‖ = 1) : ‖aeval z P‖ ≤ Real.exp (L ^ 3 * Numerics.CC) / F0 ^ L ^ 3 := by
    grw [p, norm_div, E.Xi_le h (sw0_le e) (by simp [e, abs_of_pos w])]; /-> ⊢ Real.exp (↑L ^ 3 * Numerics.CC) / ‖↑F0 ^ L ^ 3‖ ≤ Real.exp (↑L ^ 3 * Numerics.CC) / F0 ^ L ^ 3 -/ simp [abs_of_pos f]
  have e : aeval (w1 : ℂ) P = (Y / F0 ^ L ^ 3 : ℝ) := by
    rw [p]; push_cast [← y1]; congr 2
    --> ⊢ sw0 ↑w1 = 1
    · simp only [sw0, sc]; norm_cast; simp only [div_mul_eq_mul_div, ← sum_div]; /-> ⊢ (∑ i ∈ range (LL + 1), sdat i * w1 ^ i) / stot = 1 -/ exact div_self s0
    --> ⊢ ↑w1 ^ (LL + 1) / ↑wL = 1
    · simp [wL, w0.ne']
  have g : sg = 1 ∨ sg = -1 := by rw [sg, sgn_eq]; /-> ⊢ (-1) ^ side = 1 ∨ (-1) ^ side = -1 -/ apply neg_one_pow_eq_or
  have t := caratheodory LL P V (L ^ 3 * Numerics.CC) w1 sg p2 (fun z e => (c z e).trans (div_le_self (by positivity) (one_le_pow₀ (F0_mem h).2.1))) p0
    ((v2 0 (by simp)).trans (sum_eq_zero fun l _ => by rw [sp]; /-> l : ℕ;  x✝ : l ∈ range (LL + 1)  ⊢ ((PowerSeries.coeff l) U / ↑l * if l = 0 then ↑(if 0 = 0 then 1 else 0) else ∑ i ∈ range (0 + 1), sp (l - 1) i * sc (0 - i)) = 0 -/ cases l <;> simp [sc, h.map]))
    ⟨S + (LL + 1 : ℝ[X]) * R + X * (derivative R - derivative V * R), by rw [eq_add_of_sub_eq p1]; simp; linear_combination v1⟩ w0.le w2.le g
  --> t : sg * Real.log (eval w1 P) * (1 + sg * w1 ^ (LL + 1)) ^ 2 ≤ sg * ∑ j ∈ range (LL + 1), V.coeff j * (w1 ^ j - w1 ^ (LL + 1) * w1 ^ (LL + 1 - j)) + 2 * w1 ^ (LL + 1) * (↑L ^ 3 * Numerics.CC) * (1 + sg * w1 ^ (LL + 1))
  rw [show P.eval w1 = _ from Complex.ofReal_injective ((aeval_algebraMap_apply ℂ w1 P).symm.trans e), ← wL, Real.log_div y0.ne' (by positivity), Real.log_pow] at t
  --> t : sg * (Real.log Y - ↑(L ^ 3) * Real.log F0) * (1 + sg * wL) ^ 2 ≤ sg * ∑ j ∈ range (LL + 1), V.coeff j * (w1 ^ j - wL * w1 ^ (LL + 1 - j)) + 2 * wL * (↑L ^ 3 * Numerics.CC) * (1 + sg * wL)
  grw [show sg * ∑ j ∈ range (LL + 1), _ ≤ _ from le_trans (Eq.le ?_) u2] at t
  swap; /-> ⊢ sg * ∑ j ∈ range (LL + 1), V.coeff j * (w1 ^ j - wL * w1 ^ (LL + 1 - j)) = TJ U -/ · simp +contextual only [TJ, LinearMap.sum_apply, LinearMap.smul_apply, smul_eq_mul, tu, v2, Finset.mul_sum, Finset.sum_mul]; rw [sum_comm]; congr! 1 with l e; simp only [if_pos (mem_range_succ_iff.1 e), tau, Finset.mul_sum, Finset.sum_mul, sum_div]; congr! 1; /-> l : ℕ;  e : l ∈ range (LL + 1);  a✝ : x✝ ∈ range (LL + 1)  ⊢ sg * ((PowerSeries.coeff l) U / ↑l * sp l x✝ * (w1 ^ x✝ - wL * w1 ^ (LL + 1 - x✝))) = sg * (sp l x✝ * (w1 ^ x✝ - wL * w1 ^ (LL + 1 - x✝))) / ↑l * (PowerSeries.coeff l) U -/ ring
  --> t : … ≤ ↑L ^ 3 * B + …
  have m := max_mod (fun _ _ => P.differentiableAt_aeval) c (z := w1) (by simp [abs_of_pos w0, w2.le])
  --> m : ‖(aeval ↑w1) P‖ ≤ Real.exp (↑L ^ 3 * Numerics.CC) / F0 ^ L ^ 3
  rw [e, Complex.norm_of_nonneg (by positivity), div_le_div_iff_of_pos_right (by positivity), ← Real.log_le_iff_le_exp y0] at m
  --> m : Real.log Y ≤ ↑L ^ 3 * Numerics.CC
  rw [← mul_div_assoc, div_le_iff₀ N, div_le_iff₀ N]
  --> ⊢ sg * Real.log (partition L) ≤ fbound B * ↑L ^ 3 ∧ Real.log (partition L) ≤ (… + (2 * ferr + 17.5 / ↑M ^ 2)) * ↑L ^ 3
  refine ⟨?_, by linarith [abs_le.1 y2]⟩
  --> ⊢ sg * Real.log (partition L) ≤ fbound B * ↑L ^ 3
  have : wL < 1 := pow_lt_one₀ w0.le w2 (by simp)
  rw [← le_div_iff₀ (pow_pos (by rcases g with g | g <;> rw [g] <;> linarith) _)] at t

  --> t : … ≤ (↑L ^ 3 * B + …) / (1 + sg * wL) ^ 2
  rw [fbound]; generalize 1 + sg * wL = d at t ⊢
  --> d : ℝ
  --> t : sg * (Real.log Y - ↑(L ^ 3) * Real.log F0) ≤ (↑L ^ 3 * B + 2 * wL * (↑L ^ 3 * Numerics.CC) * d) / d ^ 2
  --> ⊢ sg * Real.log (partition L) ≤ (sg * (2 * free - ↑M * Real.log kap - 10 / ↑M ^ 2 + Real.log F0) + (2 * ferr + 17.5 / ↑M ^ 2) + (B + 2 * wL * Numerics.CC * d) / d ^ 2) * ↑L ^ 3
  simp only [sg, sgn_eq, Nat.cast_pow] at t ⊢
  --> t : (-1) ^ side * (Real.log Y - ↑L ^ 3 * Real.log F0) ≤ (↑L ^ 3 * B + 2 * wL * (↑L ^ 3 * Numerics.CC) * d) / d ^ 2
  --> ⊢ (-1) ^ side * Real.log (partition L) ≤ ((-1) ^ side * … + (2 * ferr + 17.5 / ↑M ^ 2) + …) * ↑L ^ 3
  interval_cases side
  --> s : 0 < 2
  --> t : (-1) ^ 0 * (Real.log Y - ↑L ^ 3 * Real.log F0) ≤ (↑L ^ 3 * B + 2 * wL * (↑L ^ 3 * Numerics.CC) * d) / d ^ 2
  --> ⊢ (-1) ^ 0 * Real.log (partition L) ≤ ((-1) ^ 0 * … + (2 * ferr + 17.5 / ↑M ^ 2) + …) * ↑L ^ 3
  exacts [by linear_combination t + (abs_le.1 y2).2, by linear_combination t + (abs_le.1 y2).1]

theorem assemble {B c} (k : ∀ L [NeZero L], 20000 ≤ L → Clu L B) (e : fbound B ≤ c) : (side = 0 → 0 ≤ c → Upper c) ∧ (side = 1 → Lower (-c)) := by
  have a (s) := (Filter.eventually_ge_atTop 20000).mono fun n e => (k (n + 1) (by omega)).le h (by omega) s
  --> a : side < 2 → ∀ᶠ (x : ℕ) in Filter.atTop, sg * (Real.log (partition (x + 1)) / ↑(x + 1) ^ 3) ≤ fbound B ∧ Real.log (partition (x + 1)) / ↑(x + 1) ^ 3 ≤ 2 * free - ↑M * Real.log kap - 10 / ↑M ^ 2 + Numerics.CC + (2 * ferr + 17.5 / ↑M ^ 2)
  simp only [sg, sgn_eq, Nat.cast_succ] at a
  --> a : side < 2 → ∀ᶠ (x : ℕ) in Filter.atTop, (-1) ^ side * (Real.log (partition (x + 1)) / (↑x + 1) ^ 3) ≤ fbound B ∧ Real.log (partition (x + 1)) / (↑x + 1) ^ 3 ≤ …
  refine ⟨fun s c0 => ?_, fun s => Filter.le_limsup_of_frequently_le ((a (by omega)).mono fun n k => by rw [s] at k; linarith).frequently
    ⟨_, Filter.eventually_map.2 ((a (by omega)).mono fun _ => And.right)⟩⟩
  --> s : side = 0;  c0 : 0 ≤ c  ⊢ Upper c
  have this (S : Set ℝ) (k : c ∈ S) : sInf S ≤ c := by by_cases e : BddBelow S; /-> e : BddBelow S -/ exacts [csInf_le e k, by simpa [e]]
  exact this _ (Filter.eventually_map.2 ((a (by omega)).mono fun n k => by rw [s] at k; /-> n : ℕ;  k : (-1) ^ 0 * (Real.log (partition (n + 1)) / (↑n + 1) ^ 3) ≤ fbound B ∧ Real.log (partition (n + 1)) / (↑n + 1) ^ 3 ≤ 2 * free - ↑M * Real.log kap - 10 / ↑M ^ 2 + Numerics.CC + (2 * ferr + 17.5 / ↑M ^ 2)  ⊢ Real.log (partition (n + 1)) / (↑n + 1) ^ 3 ≤ c -/ linarith))

seal ssum fsum bsum gblk tau in
lemma main_le (hL : 20000 ≤ L) (r : Site L) : et1 ≤ et0 ∧ SP r 1 24 (LL - 24) ≤ hib ∧ SQ r + sum3 3 (hf (bm * bv)) ≤ mb + B4 * se0 - sg * den ^ 2 / Fc * (F0 - Fc) := by
  have l := (h.pay 1 (by simp) 0 (by simp) 0 (by simp) 0 (by simp) 0 (by simp)).1
  --> l : 0 < slam 1
  have R {f μ} (u : Ub (slam 1) f μ) : Ub (slam 1) (fun d => ∑ i ∈ range 32, f (Chance.part d i)) (32 * μ) := by simpa using Ub.sum (s := range 32) fun _ _ => u
  have G := R (μ := et1) (Ub.sum (s := range 9) fun n e => gblk_ub h (n := 3 + n) l 1.001 (by clear * - e; grind) :)
  --> G : Ub (slam 1) (fun d => ∑ i ∈ range 32, ∑ i_1 ∈ range 9, gblk (Chance.part (Chance.part d i) i_1) (slam 1) 1.001 0 0 (gw (3 + i_1)) (3 + i_1)) (32 * et1)
  have m := h.main.mono fun d k => (ite_ne_right_iff.1 (k.trans_ne one_ne_zero)).1
  have g : et1 ≤ et0 := by simpa using (Ub.sum (s := {0}) fun _ _ => G).le (c := 32 * et0) l (m.mono fun _ k => by rw [sum_singleton]; /-> x✝ : Chance.Draw  ⊢ ∑ i ∈ range 32, ∑ i_1 ∈ range 9, gblk (Chance.part (Chance.part (Chance.part x✝ 0) i) i_1) (slam 1) 1.001 0 0 (gw (3 + i_1)) (3 + i_1) + 20.76 / slam 1 ≤ 32 * et0 -/ exact k.1)
  have H := R (ssum_ub h hL g (c := 1) (by simp) r (Nat.add_sub_of_le h.ks.1).le)
  --> H : Ub (slam 1) (fun d => ∑ i ∈ range 32, ssum (Chance.part d i) 1 24 (LL - 24)) (32 * SP r 1 24 (LL - 24))
  refine ⟨g, by simpa using (Ub.sum (s := {2}) fun _ _ => H).le (c := 32 * hib) l (m.mono fun _ k => by rw [sum_singleton]; exact k.2.1), ?_⟩
  --> ⊢ SQ r + sum3 3 (hf (bm * bv)) ≤ mb + B4 * se0 - sg * den ^ 2 / Fc * (F0 - Fc)
  have B := Ub.sum (s := range 3) fun x _ => Ub.sum (s := range 3) fun y _ => Ub.sum (s := range 3) fun z _ => bsum_ub h g 0.00000001 (hf bm x y z) ((x + 1) / 2) ((y + 1) / 2) ((z + 1) / 2) l
  --> B : Ub (slam 1) (fun d => ∑ i ∈ range 3, ∑ i_1 ∈ range 3, ∑ i_2 ∈ range 3, bsum (Chance.part (Chance.part (Chance.part d i) i_1) i_2) (slam 1) 1e-8 (hf bm i i_1 i_2) ((i + 1) / 2) ((i_1 + 1) / 2) ((i_2 + 1) / 2)) (∑ i ∈ range 3, ∑ i_1 ∈ range 3, ∑ i_2 ∈ range 3, (hf bm i i_1 i_2 * bv ((i + 1) / 2) ((i_1 + 1) / 2) ((i_2 + 1) / 2) - |hf bm i i_1 i_2| * b4 ((i + 1) / 2) ((i_1 + 1) / 2) ((i_2 + 1) / 2) * (se0 + se1 * et1)))
  have I {f g μ ν} (a : Ub (slam 1) f μ) (b : Ub (slam 1) g ν) (i j : ℕ) : Ub (slam 1) (fun d => if i = j then f d else g d) (if i = j then μ else ν) := by by_cases e : i = j <;> simpa [e]
  have S := R (f := msum) (Ub.sum (s := range 3) fun i _ => I (fsum_ub h 0.99999 (sg * den ^ 2 / Fc) l) (I (ssum_ub h hL g (c := 1) (by simp) r (m := 0) (n := 24) h.ks.1) B i 1) i 0 :)
  --> S : Ub (slam 1) (fun d => ∑ i ∈ range 32, msum (Chance.part d i)) (32 * ∑ i ∈ range 3, if i = 0 then sg * den ^ 2 / Fc * (F0 - Fc) else if i = 1 then SP r 1 0 24 else ∑ i ∈ range 3, ∑ i_1 ∈ range 3, ∑ i_2 ∈ range 3, (hf bm i i_1 i_2 * bv ((i + 1) / 2) ((i_1 + 1) / 2) ((i_2 + 1) / 2) - |hf bm i i_1 i_2| * b4 ((i + 1) / 2) ((i_1 + 1) / 2) ((i_2 + 1) / 2) * (se0 + se1 * et1)))
  have k := (Ub.sum (s := {0, 1, 2}) fun i _ => I G (I S H i 1) i 0).le (c := mb * 32) l (m.mono fun _ k => by simpa using (div_le_iff₀ (by simp)).1 k.2.2)
  --> k : (∑ i ∈ {0, 1, 2}, if i = 0 then 32 * et1 else if i = 1 then 32 * ∑ i ∈ range 3, if i = 0 then sg * den ^ 2 / Fc * (F0 - Fc) else if i = 1 then SP r 1 0 24 else ∑ i ∈ range 3, ∑ i_1 ∈ range 3, ∑ i_2 ∈ range 3, (hf bm i i_1 i_2 * bv ((i + 1) / 2) ((i_1 + 1) / 2) ((i_2 + 1) / 2) - |hf bm i i_1 i_2| * b4 ((i + 1) / 2) ((i_1 + 1) / 2) ((i_2 + 1) / 2) * (se0 + se1 * et1)) else 32 * SP r 1 24 (LL - 24)) ≤ mb * 32
  rw [show ∑ x ∈ range 3, ∑ y ∈ range 3, ∑ z ∈ range 3, _ = sum3 3 (hf (bm * bv)) - B4 * (se0 + se1 * et1) by simp only [sum_sub_distrib, ← Finset.sum_mul]; rfl] at k
  --> k : (∑ i ∈ {0, 1, 2}, if i = 0 then 32 * et1 else if i = 1 then 32 * ∑ i ∈ range 3, if i = 0 then sg * den ^ 2 / Fc * (F0 - Fc) else if i = 1 then SP r 1 0 24 else sum3 3 (hf (bm * bv)) - B4 * (se0 + se1 * et1) else 32 * SP r 1 24 (LL - 24)) ≤ mb * 32
  simp [sum_range_succ] at k; have := et1_pos h; have e := this.trans g
  --> k : 32 * et1 + (32 * (sg * den ^ 2 / Fc * (F0 - Fc) + SP r 1 0 24 + (sum3 3 (hf (bm * bv)) - B4 * (se0 + se1 * et1))) + 32 * SP r 1 24 (LL - 24)) ≤ mb * 32
  --> this : 0 ≤ et1;  e : 0 ≤ et0
  have a := h.cred.test (f := (ssum · 2 0 24)) fun _ => ssum_ub h hL g (by simp) r h.ks.1
  --> a : SP r 2 0 24 ≤ eb2
  grw [SQ, SP_eq h, a]; /-> ⊢ SP r 1 0 24 + SP r 1 24 (LL - 24) + et1 / et0 / 10 * eb2 + sum3 3 (hf (bm * bv)) ≤ … -/ linear_combination k / 32 + h.ks.2.2.1 * et1
theorem finish {c} (e : Numerics.bound ≤ c) : (side = 0 → 0 ≤ c → Upper c) ∧ (side = 1 → Lower (-c)) := by
  refine assemble h (B := mb + B4 * se0 - sg * den ^ 2 / Fc * (F0 - Fc) + XP) (fun L _ k => (mayer h k (main_le h k 0).1 (main_le h k · |>.2.1)).imp fun U u =>
    ⟨u.1, u.2.trans ((sum_le_sum fun r _ => add_le_add (main_le h k r).2.2 le_rfl).trans (by simp; linarith))⟩) (le_trans ?_ e)
  --> ⊢ fbound (mb + B4 * se0 - sg * den ^ 2 / Fc * (F0 - Fc) + XP) ≤ bound
  obtain ⟨a, b, c, -⟩ := F0_mem h
  --> e : bound ≤ c✝;  a : |F0 - Fc| ≤ dF;  b : 1 ≤ F0;  c : 1 ≤ Fc
  have g : sg = 1 ∨ sg = -1 := by rw [sg, sgn_eq]; apply neg_one_pow_eq_or
  have w : wL < 1 := pow_lt_one₀ h.map.2.2.1.le h.map.2.2.2 (by simp)
  have d : den ≠ 0 := by have := wL_pos h; /-> this : 0 < wL -/ rcases g with g | g <;> rw [den, g] <;> linarith
  have : sg * (Real.log F0 - Real.log Fc) ≤ sg * (F0 - Fc) / Fc + dF ^ 2 := by
    grw [← a, sq_abs, ← div_le_self (sq_nonneg _) (one_le_mul_of_one_le_of_one_le b c)]
    --> ⊢ sg * (Real.log F0 - Real.log Fc) ≤ sg * (F0 - Fc) / Fc + (F0 - Fc) ^ 2 / (F0 * Fc)
    rcases g with g | g <;> simp only [g, one_mul, neg_one_mul, neg_sub] <;> grw [← Real.log_div (by positivity) (by positivity), Real.log_le_sub_one_of_pos (by positivity)] <;> field_simp <;> linarith only [sq_nonneg (F0 - Fc)]
  rw [fbound, Numerics.bound, ← den, XP, sum3]; unfold hf; generalize (∑ x ∈ range 3, _ : ℝ) = z; /-> z : ℝ  ⊢ sg * (2 * free - ↑M * Real.log kap - 10 / ↑M ^ 2 + Real.log F0) + (2 * ferr + 17.5 / ↑M ^ 2) + (… + (tu 8 / 4 * z + ep ^ 2 / 2 + 4 * aa ^ 3) + 2 * wL * Numerics.CC * den) / den ^ 2 ≤ sg * (2 * free - ↑M * Real.log kap - 10 / ↑M ^ 2 + Real.log Fc) + (2 * ferr + 17.5 / ↑M ^ 2 + dF ^ 2) + (mb + B4 * se0 + tu 8 / 4 * z + ep ^ 2 / 2 + 4 * aa ^ 3 + 2 * wL * Numerics.CC * den) / den ^ 2 -/ linear_combination (norm := (apply Eq.le; field_simp; ring)) this

end Hub
end
end

theorem main : Facts → Lower (2.11333214894) :=
  fun h => have k := Hub.finish h h.fin.2; (neg_neg _).ge.trans (k.2 h.fin.1)
```

## Numerical facts for the upper bound

The proof assumes some finite numerical facts, as the proposition `Facts`, with their definitions in the namespace `Numerics`. They were checked in ball arithmetic by a generated program, which isn't shown.

Some assertions are random. `Passes d` says that those hold for a draw `d` of independent uniform numbers, whose law is `Chance.law`. Of them, `Facts` says only that they hold with probability above 10⁻⁹.

## Proof for the upper bound

What is the same as in the lower bound's proof, or nearly so, is left out.

```lean
-- Left out here: 277 repetitive declarations (pmin, det_inj, det_noninj, …, ks).
section
theorem Facts.fin (h : Facts) : (((Numerics.«side») = 0) ∧ (Numerics.bound ≤ 2.11333259964)) := h.2.2.2.2.2.2.2.2.2.2.2.2.2.2.2.2.2.2.2.2.2.2.1

-- Left out here: 668 repetitive declarations (main, cx, cx_re, …, finish).
end

theorem main : Facts → Upper (2.11333259964) :=
  fun h => have k := Hub.finish h h.fin.2; k.1 h.fin.1 (by norm_num)
```
